# Entropy of solid partitions in a four-dimensional box: bounds proved in Lean

## Problem

Let N(L) be the number of L by L by L arrays of whole numbers from 0 to L that are weakly decreasing along each of the three axes. These are the solid partitions that fit in a four-dimensional cube of side L. The number is the limit superior of log N(L) / L³, with the natural logarithm.

## Result

The exact value is between 0.582906757 and 0.582972532. The gap is 0.011% of its size. This result is probabilistic: some of the numerical facts use random numbers, and the proof shows that the chance of a false bound passing is at most 10⁻⁹.

## The claim in Lean 4

```lean
import Mathlib

namespace Problem

noncomputable section

/-- Triples are ordered coordinate by coordinate. -/
def count (L : ℕ) : ℕ := Nat.card {h : Fin L × Fin L × Fin L → Fin (L + 1) // Antitone h}

end

end Problem

noncomputable def value : ℝ :=
  Filter.limsup (fun L : ℕ => Real.log (Problem.count L) / (L : ℝ) ^ 3) Filter.atTop

def Lower (b : ℝ) : Prop := b ≤ value

def Upper (b : ℝ) : Prop := value ≤ b
```

## Numerical facts for the lower bound

The proof assumes some finite numerical facts, as the proposition `Facts`, with their definitions in the namespace `Numerics`. They were checked in ball arithmetic by a generated program, which isn't shown.

Some assertions are random. `Passes d` says that those hold for a draw `d` of independent uniform numbers, whose law is `Chance.law`. Of them, `Facts` says only that they hold with probability above 10⁻⁹.

## Proof for the lower bound

Comments that start with `-->` or `/->` are Lean's own output: what is new in the first goal and its hypotheses before the next tactic, apart from very long entries. In them, … is a subterm that hasn't changed since that goal or hypothesis was last shown.

```lean
run_cmd Lean.Elab.Command.lintersRef.set #[] -- They only cost time.

def Prob.Num.Facts : Prop :=
  (∀ «k» : ℕ, «k» < (9 : ℕ) → (∀ «i» : ℕ, «i» < (Numerics.«prBin» «k») → (∀ «j» : ℕ, «j» < (Numerics.«prBin» «k») → (((Numerics.«prPat» «k» «i») < (256 : ℕ)) ∧ (((Numerics.«prPop» (Numerics.«prPat» «k» «i»)) = «k») ∧ (((Numerics.«prPat» «k» «i») ≠ (Numerics.«prPat» «k» … (the rest restates the numerics in Lean)

def Fast.Tab.Facts : Prop :=
  (∀ «c» : ℕ, «c» < (131072 : ℕ) → (((26 : ℕ) < (((«c» % (64 : ℕ)) + ((«c» / (64 : ℕ)) % (64 : ℕ))) + («c» / (4096 : ℕ)))) ∨ ((Numerics.«fxUnrank» (Numerics.«fxRank» «c»)) = «c»))) ∧
  True

def LMacro.Num.Facts : Prop :=
  (((0 : ℕ) < Numerics.«lmn») ∧ (((0 : ℕ) < (Numerics.«lmHalf»)) ∧ (((Numerics.«lmG» Numerics.«lmn») = ((2 : ℕ) * (Numerics.«lmHalf»))) ∧ (∀ «k» : ℕ, «k» < Numerics.«lmn» → ((Numerics.«lmGrid» «k») < (Numerics.«lmGrid» («k» + (1 : ℕ)))))))) ∧
  (∀ «c» : ℕ, «c» < … (the rest restates the numerics in Lean)

def Fill.Net.Facts : Prop :=
  True

section -- Lang.Base


/-! What the clean definitions are made of. See docs/Lang.md. -/

namespace Lang
variable {α : Type}

def not (x : ℕ) : ℕ := x ^^^ (2 ^ 64 - 1)

@[simp] theorem testBit_not (x l : ℕ) : (not x).testBit l = (x.testBit l ^^ decide (l < 64)) := by
  rw [not, Nat.testBit_xor, Nat.testBit_two_pow_sub_one]

@[simp] theorem not_not (x : ℕ) : not (not x) = x := Nat.xor_xor_cancel_right ..

theorem not_lt {x : ℕ} (h : x < 2 ^ 64) : not x < 2 ^ 64 := Nat.xor_lt_two_pow h (by decide)

theorem not_eq {x : ℕ} (h : x < 2 ^ 64) : not x = 2 ^ 64 - (x + 1) := Nat.eq_of_testBit_eq fun l => by
  --> ⊢ (not x).testBit l = (2 ^ 64 - (x + 1)).testBit l
  rw [testBit_not, Nat.testBit_two_pow_sub_succ h]
  --> ⊢ (x.testBit l ^^ decide (l < 64)) = (decide (l < 64) && !x.testBit l)
  by_cases e : l < 64 <;> simp [e]
  --> e : ¬l < 64  ⊢ x.testBit l = false
  exact Nat.testBit_lt_two_pow (h.trans_le (by gcongr <;> omega))

def fold : ℕ → α → (ℕ → α → α) → α
  | 0, x, _ => x
  | n + 1, x, f => f n (fold n x f)

theorem fold_induction {n : ℕ} {x : α} {f : ℕ → α → α} (P : ℕ → α → Prop) (h : P 0 x)
    (step : ∀ k < n, ∀ y, P k y → P (k + 1) (f k y)) : P n (fold n x f) := by
  induction n <;> grind [fold]

variable [Zero α] {F G : (ℕ → α) → ℕ → α} {S T : ℕ → α} {i j n : ℕ}

def past (S : ℕ → α) (i j : ℕ) : α := if j < i then S j else 0

@[simp] theorem past_lt (h : j < i) : past S i j = S j := if_pos h

theorem past_congr (h : ∀ j < i, S j = T j) : past S i = past T i := funext fun j => ite_congr rfl (h j) fun _ => rfl

def fix (F : (ℕ → α) → ℕ → α) (i : ℕ) : α := F (fun j => if j < i then fix F j else 0) i

theorem fix_eq (F : (ℕ → α) → ℕ → α) (i : ℕ) : fix F i = F (past (fix F) i) i := by rw [fix]; /-> ⊢ F (fun j => if j < i then fix F j else 0) i = F (past (fix F) i) i -/ rfl

theorem fix_induction (P : ℕ → α → Prop) (h : ∀ S i, (∀ j < i, P j (S j)) → P i (F S i)) (i : ℕ) : P i (fix F i) := by
  induction i using Nat.strong_induction_on with | _ i ih => ?_
  --> ih : ∀ m < i, P m (fix F m)
  exact fix_eq F i ▸ h _ i (by simp +contextual [ih])

theorem fix_induction₂ (P : ℕ → α → α → Prop) (h : ∀ S T i, (∀ j < i, P j (S j) (T j)) → P i (F S i) (G T i)) (i : ℕ) :
    P i (fix F i) (fix G i) :=
  fix_induction (fun i x => P i x (fix G i)) (fun S i e => fix_eq G i ▸ h _ _ i (by simp +contextual [e])) i

end Lang

end

section -- Lang.Check


/-! Translation validation. Each program is turned into a tree of closed λ-terms, with its constants at the leaves, where they are
rewritten. A subterm is cut out as `(fun xs k => k e) xs fun y => ..`, so that head reduction restores the program exactly.
The two trees are then equal up to β, ζ and projections, and `compare` has the kernel check that. -/

namespace Lang

def ap (α : Type) (f : α) : α := f

/-- A function so marked is compared once, rather than at each call. -/
theorem cut_rule (α : Type) (f : α) : f = ap α (ap α f) := rfl

theorem fix_rule (α : Type) [Zero α] (F : (ℕ → α) → ℕ → α) : fix F = ap _ (fix F) := by rw [ap]

theorem fix_of (α : Type) [Zero α] (f : ℕ → α) (F G : (ℕ → α) → ℕ → α) (e : f = F f) (h : F = fun T i => G (past T i) i) :
    f = ap _ (fix G) := by
  subst h
  --> e : f = (fun T i => G (past T i) i) f
  funext i
  --> i : ℕ  ⊢ f i = ap (ℕ → α) (fix G) i
  induction i using Nat.strong_induction_on with | _ i ih => rw [ap, fix_eq, congrFun e i]; /-> ih : ∀ m < i, f m = ap (ℕ → α) (fix G) m  ⊢ (fun T i => G (past T i) i) f i = G (past (fix G) i) i -/ exact congrArg (G · i) (past_congr ih)

namespace Check
open Lean Meta

structure Eqn where
  (type lhs rhs pf : Expr)
  deriving Inhabited

structure State where
  (unfold skip cuts : NameSet)
  (rules done : ExprMap Eqn := {})
  patterns : Std.HashMap (Expr × ℕ) (Array (ℕ × Expr × Expr)) := {}
  cut : Expr := default
  lctx : LocalContext := {}
  count : ℕ := 0

abbrev M := StateRefT State MetaM

def heads : NameSet := .ofList [``HAdd.hAdd, ``HSub.hSub, ``HMul.hMul, ``HDiv.hDiv, ``HMod.hMod, ``HPow.hPow, ``HXor.hXor,
  ``HAnd.hAnd, ``HOr.hOr, ``HShiftLeft.hShiftLeft, ``HShiftRight.hShiftRight, ``Min.min, ``Max.max, ``Neg.neg, ``Nat.cast,
  ``abs, ``ite, ``Finset.sum, ``Finset.prod, ``Finset.range, ``Chance.part, ``Chance.uniform, ``Chance.randint,
  ``Real.exp, ``Real.log, ``Real.sqrt, ``Real.sin, ``Real.cos, ``Real.arctan, ``Real.arcsin, ``Nat.factorial, ``Nat.choose,
  ``fix, ``past, ``ap, ``Lang.not, `Passes]

def fresh (c : Name) : M Name := modifyGet fun s => ((`Lang.step ++ c).appendIndexAfter s.count, {s with count := s.count + 1})

def var (n : Name) (t : Expr) : M Expr := do
  let x ← mkFreshFVarId
  modifyGet fun s => (.fvar x, {s with lctx := s.lctx.mkLocalDecl x n t})

def run {α : Type} (x : MetaM α) : M α := do withLCtx' (← get).lctx x
def lam (xs : Array Expr) (e : Expr) : M Expr := return (← get).lctx.mkLambda xs e
def eqn (a b pf : Expr) : MetaM Eqn := return ⟨← inferType a, a, b, pf⟩
def byRfl (a b : Expr) : MetaM Eqn := do eqn a b (← mkEqRefl a)

def Eqn.trans (r s : Eqn) : MetaM Eqn :=
  return {r with rhs := s.rhs, pf := mkApp6 (.const ``Eq.trans [← getLevel r.type]) r.type r.lhs r.rhs s.rhs r.pf s.pf}

def Eqn.symm (r : Eqn) : Eqn := ⟨r.type, r.rhs, r.lhs, mkApp4 (.const ``Eq.symm [1]) r.type r.lhs r.rhs r.pf⟩

def Eqn.app (r s : Eqn) : MetaM Eqn := do
  let t := r.type.bindingBody!
  return ⟨t, r.lhs.app s.lhs, r.rhs.app s.rhs, mkApp8 (.const ``congr [← getLevel s.type, ← getLevel t]) s.type t r.lhs r.rhs s.lhs s.rhs r.pf s.pf⟩

def Eqn.ext (r : Eqn) (xs : Array Expr) : MetaM Eqn := xs.foldrM (init := r) fun x r => do
  let es ← #[r.type, r.lhs, r.rhs, r.pf].mapM (mkLambdaFVars #[x] ·)
  let t ← inferType x
  return ⟨← mkForallFVars #[x] r.type, es[1]!.eta, es[2]!, mkAppN (.const ``funext [← getLevel t, ← getLevel r.type]) (#[t] ++ es)⟩

def Eqn.prop (r : Eqn) : MetaM Expr := return mkApp3 (.const ``Eq [← getLevel r.type]) r.type r.lhs r.rhs

def Eqn.add (r : Eqn) (name : Name) : MetaM Eqn := do
  profileitM Exception name.toString (← getOptions) do addDecl (.thmDecl {name, levelParams := [], type := ← r.prop, value := r.pf})
  return {r with pf := mkConst name}

/-- Replaces the constants, and the subterms that satisfy `p`, by variables. -/
def split (p : Expr → Bool) (e : Expr) : M (Array Expr × Array Expr × Expr) := do
  let (env, skip, found) := (← getEnv, (← get).skip, ← IO.mkRef #[])
  let ours (c : Name) := heads.contains c || (c.getRoot == `Src || c.getRoot == `Numerics) && !skip.contains c &&
    (env.findAsync? c).any (·.kind matches .defn | .opaque)
  e.forEach' (m := IO) fun e =>
    if p e || e.constName?.any ours then found.modifyGet (false, ·.push e) else pure !e.isAppOfArity ``OfNat.ofNat 3
  let es ← found.get
  let xs ← es.mapM fun e => do var `k (← inferType e)
  let map := Std.HashMap.ofArray (es.zip xs)
  return (es, xs, e.replace fun e => if e.isAppOfArity ``OfNat.ofNat 3 then e else map[e]?)

/-- Finds the mismatch after the kernel has refused. -/
partial def explain (a b : Expr) : MonadCacheT (Expr × Expr) Unit MetaM Unit := checkCache (a, b) fun _ => do
  let rec top (n : ℕ) (e : Expr) : MetaM Expr := do
    let e ← whnfCore e
    if e.nat?.isSome then return e
    if n = 0 || e.isLambda then return mkConst `_
    return mkAppN e.getAppFn (← e.getAppArgs.mapM (top (n - 1)))
  if a == b then return
  match ← whnfCore a, ← whnfCore b with
  | .lam n t a _, .lam _ _ b _ | .forallE n t a _, .forallE _ _ b _ =>
    withLocalDeclD n t fun x => explain (a.instantiate1 x) (b.instantiate1 x)
  | a, b =>
    if a.getAppFn != b.getAppFn || a.getAppNumArgs != b.getAppNumArgs || a.nat? != b.nat? then
      throwError "the real program has{indentExpr (← top 4 a)}\nwhere the clean one has{indentExpr (← top 4 b)}"
    if a.nat?.isNone then (a.getAppArgs.zip b.getAppArgs).forM fun (a, b) => explain a b

/-- The kernel must not evaluate anything, and only uses its cache when a head reduces. So each constant becomes `let k := variable`. -/
def compare (c : Name) (a b : Expr) : M Eqn := do
  let r ← byRfl a b
  let (es, xs, v) ← split (fun _ => false) (mkExpectedPropHint r.pf (← r.prop))
  let v ← es.foldrM (fun e v => return .letE `k (← inferType e) (.bvar (es.size - 1)) v false) (v.abstract xs)
  try Eqn.add {r with pf := mkAppN (← lam xs v) es} (← fresh (c ++ `compare))
  catch e => prependError m!"Validating {c}:" (explain a b).run; throw e

def rule (c : Name) : M Eqn := do
  forallTelescope (← getConstVal c).type fun xs t => do
    let some (α, a, b) := t.eq? | throwError "{c} is not an equation"
    let h : Eqn := ⟨α, a, b, mkAppN (mkConst c) xs⟩
    let r ← h.ext xs
    if r.lhs.isConst then return r
    let r ← withLocalDeclD `γ (.sort 1) fun γ => withLocalDeclD `k (.forallE `y α γ .default) fun k => do
      (← (← byRfl k k).app h).ext (#[γ] ++ xs ++ #[k])
    let key := (a.getAppFn, a.getAppNumArgs)
    modify fun s => {s with patterns := s.patterns.insert key ((s.patterns.getD key #[]).push (xs.size, a.abstract xs, r.lhs))}
    r.add (← fresh c)

def matches' (p e : Expr) (σ : Array (Option Expr)) : Option (Array (Option Expr)) :=
  if !p.hasLooseBVars then if p == e then σ else none else match p, e with
    | .bvar k, _ => if σ[k]!.any (· != e) then none else σ.set! k e
    | .app f a, .app g b => matches' f g σ >>= matches' a b
    | _, _ => none

def byUnfolding (d : DefinitionVal) : M Eqn := do
  if d.value.isLambda then return ← byRfl (mkConst d.name) d.value
  -- The kernel would evaluate the value before unfolding the name, unless it is wrapped in a definition of the same height.
  let name ← fresh `wrap
  addDecl (.defnDecl {← getConstInfoDefn ``ap with name, all := [name], hints := d.hints})
  let (w, x) := (mkApp2 (mkConst name) d.type, ← var `x d.type)
  let h ← lam #[x] (← run do return mkExpectedPropHint (← mkEqRefl x) (← mkEq (w x) x))
  (← byRfl (mkConst d.name) (w d.value)).trans ⟨d.type, w d.value, d.value, h.app d.value⟩

/-- The statements so far, and the variables that stand for subterms. -/
abbrev Block := StateRefT (Array (Expr × (Expr → Expr)) × ExprMap Expr) M

def emit (n : Name) (t : Expr) (mk : Expr → Expr) : Block Expr := do
  let x ← var n t
  modifyGet fun (out, seen) => (x, out.push (x, mk), seen)

def resume (n : Name) (t f : Expr) : Block Expr := emit n t fun b => f.app (.lam n t b .default)

mutual

partial def leaf (cut : Expr → Bool) (γ e : Expr) : Block Expr := do
  let patterns := (← getThe State).patterns
  let find (e : Expr) := patterns[(e.getAppFn, e.getAppNumArgs)]? >>= Array.findSome? fun (n, p, L) =>
    (matches' p e (.replicate n none)).map (L, ·.reverse.reduceOption)
  if let some x := (← get).2[e]? then return x
  if (e.find? fun e => cut e || (find e).isSome).isNone then return e
  let x ← match find e, e with
    | some (L, σ), _ => resume `y (← run (inferType e)) (mkAppN (L.app γ) (← σ.mapM (leaf cut γ)))
    | _, .app .. => pure (mkAppN (← leaf cut γ e.getAppFn) (← e.getAppArgs.mapM (leaf cut γ)))
    | _, .mdata d e => .mdata d <$> leaf cut γ e
    | _, .lam .. | _, .letE .. => do
      let (xs, t) := ((collectFVars {} e).fvarIds.map Expr.fvar, ← run (inferType e))
      let k ← var `k (.forallE `y t γ .default)
      let r ← join (← lam (xs.push k) (k.app e)) (← lam (xs.push k) (k.app (← block cut e)))
      modifyThe State fun s => {s with done := s.done.insert r.lhs r}
      resume `y t (mkAppN r.lhs xs)
    | _, _ => throwError "can't rewrite in {e}"
  modifyGet fun (out, seen) => (x, out, seen.insert e x)

partial def block (cut : Expr → Bool) (e : Expr) : M Expr := do
  if let .lam n t b _ := e then
    let x ← var n t
    return ← lam #[x] (← block cut (b.instantiate1 x))
  let (γ, L) := (← run (inferType e), (← get).cut)
  let lets : Block Expr := do
    let mut e := e
    while let e'@(.letE n t v b d) := e.consumeMData do
      let v ← leaf cut γ v
      e := b.instantiate1 (← if cut e' then resume n t (mkApp3 L γ t v) else emit n t (.letE n t v · d))
    leaf cut γ e
  let (e, out, _) ← lets.run (#[], {})
  return out.foldr (fun (x, mk) e => let b := e.abstract #[x]; if b.hasLooseBVars then mk b else b) e

/-- Rewrites `s`, which has the same head normal form as `e`. -/
partial def join (e s : Expr) : M Eqn := do
  let done := (← get).done
  let (es, xs, b) ← split (fun e => e.isLambda && done.contains e || e matches .app (.app (.const ``Prod.fst _) _) _
    | .app (.app (.const ``Prod.snd _) _) _ | .app (.app (.const ``fold _) _) _) s
  let K ← lam xs b
  return {← es.foldlM (fun r e => do r.app (← normal e)) (← byRfl K K) with lhs := e}

partial def unfold (d : DefinitionVal) : M Eqn := do
  let (c, cuts) := (d.name, (← get).cuts)
  let conv (e : Expr) := block (fun e => e.isLet && e.letValue!.isLambda && cuts.contains ((if c.getRoot == `Src then c else `Numerics) ++ e.letName!)) e >>= join e
  unless ← isRecursiveDefinition c do return ← (← byUnfolding d).trans (← conv d.value)
  let eq := (← getUnfoldEqnFor? c).get!
  forallTelescope (← getConstVal eq).type fun xs t => do
    let some (β, a, body) := t.eq? | unreachable!
    let some n := (List.range xs.size).find? fun n => (body.find? fun e => e.isAppOfArity c (n + 1) && e.appArg! != xs[n]!).isSome
      | throwError "no recursion in {c}"
    let (caps, i) := (xs.take n, xs[n]!)
    let f := mkAppN (mkConst c) caps
    let ty ← inferType f
    let α := ty.bindingBody!
    let op (c : Name) := return mkApp2 (mkConst c) α (← synthInstance (.app (.const ``Zero [0]) α))
    withLocalDeclD `T ty fun T => do
    let r ← conv (← mkLambdaFVars (caps.push T ++ xs.drop n) (body.replace fun e => if e == f then T else none))
    let unguarded ← forallBoundedTelescope (← getConstVal ``past).type (some 4) fun ys _ => mkLambdaFVars ys ys[2]!
    let G := r.rhs.replace fun e => if e.isConstOf ``past then unguarded else none
    let r ← r.trans (← compare c r.rhs (← mkLambdaFVars (caps ++ #[T, i]) (mkAppN G (caps ++ #[mkApp2 (← op ``past) T i, i]))))
    let r ← caps.foldlM (fun r x => do r.app (← byRfl x x)) r
    let e ← Eqn.ext ⟨β, a, mkAppN (r.lhs.app f) (xs.drop n), mkAppN (mkConst eq) xs⟩ (xs.drop n)
    let G := mkAppN G caps
    Eqn.ext ⟨ty, f, mkApp2 (mkConst ``ap) ty ((← op ``fix).app G), mkApp5 (← op ``fix_of) f r.lhs G e.pf r.pf⟩ caps

/-- An equation between a leaf and a term without templates or lowering. -/
partial def normal (e : Expr) : M Eqn := do
  if let some r := (← get).done[e]? then return r
  let c := e.getAppFn.constName
  let eta (n : ℕ) (f : Array Expr → Expr) : M Eqn := do
    (← byRfl e (← forallBoundedTelescope (← inferType e) n fun xs _ => mkLambdaFVars xs (f xs))).add (← fresh c)
  let r ← if let some r := (← get).rules[e]? then r.trans (← join r.rhs r.rhs)
    else if let some p ← getProjectionFnInfo? c then
      if p.fromClass then byRfl e e else eta 1 fun xs => .proj p.ctorName.getPrefix p.i xs[0]!
    else if e.isApp then
      let n := (← reduce e.appArg!).rawNatLit?.get!
      eta 2 fun xs => fold n xs[0]! fun k => mkApp2 xs[1]! (mkNatLit k)
    else if (← get).unfold.contains (.fromComponents (c.components.take 2)) then (← unfold (← getConstInfoDefn c)).add (← fresh c)
    else byRfl e e
  modifyGet fun s => (r, {s with done := s.done.insert e r})

end

/-- For each `(real, clean, positions)`, proves `real.clean : real = fun xs => clean xs[positions]`. -/
def validate (rules unfold skip cuts : String) (pairs : List (Name × Name × List ℕ)) : MetaM Unit :=
  let names (s : String) := (s.splitOn " ").map String.toName
  StateRefT'.run' (s := ({unfold := .ofList (names unfold), skip := .ofList (names skip), cuts := .ofList (names cuts)} : State)) do
    let (rules, cut, fix) := (← (names rules).mapM rule, ← rule ``cut_rule, ← rule ``fix_rule)
    modify ({· with rules := .ofList (rules.map fun r => (r.lhs, r)), cut := cut.lhs, done := {(fix.lhs, fix), (cut.lhs, cut)}})
    for r in rules do if r.lhs.isLambda then discard (normal r.lhs)
    for (a, b, pos) in pairs do
      let (r, s) := (← unfold' a, ← unfold' b)
      let wrap ← withLocalDeclD `f s.type fun f => forallTelescope r.type fun xs _ => do
        mkLambdaFVars #[f] (← mkLambdaFVars xs (mkAppN f (pos.toArray.map (xs[·]!)))).eta
      let t ← (← byRfl wrap wrap).app s.symm
      let r ← (← r.trans (← compare a r.rhs t.lhs)).trans {t with rhs := wrap.beta #[s.lhs]}
      let (r, s) := (← r.add (a ++ `clean), ← byRfl s.lhs s.lhs)
      modify fun st => {st with done := (st.done.insert r.lhs r).insert s.lhs s}
    -- The later modules were developed without these names, and may `open Src Numerics`.
    for c in names unfold do
      if c.getRoot == `Numerics && !(← getEnv).isImportedConst c then modifyEnv (addProtected · c)
  where unfold' (c : Name) : M Eqn := getConstInfoDefn c >>= Check.unfold

end Check
end Lang

end

section -- Lang.Std



noncomputable def Src.«word» («x» : ℕ) : ℕ := ((if («x» ≤ (18446744073709551615 : ℕ)) then «x» else («x» % ((2 : ℕ) ^ (64 : ℕ)))))

noncomputable def Src.«shl» («x» : ℕ) («k» : ℕ) : ℕ := ((if ((0 : ℕ) < «k») then (((Src.«word» «x») - (((Src.«word» «x») >>> ((64 : ℕ) - «k»)) <<< ((64 : ℕ) - «k»))) <<< «k») else (Src.«word» «x»)))

noncomputable def Src.«rol» («x» : ℕ) («k» : ℕ) : ℕ := (((Src.«shl» «x» «k») + ((Src.«word» «x») >>> ((64 : ℕ) - «k»))))

noncomputable def Src.«ror» («x» : ℕ) («k» : ℕ) : ℕ := ((Src.«rol» «x» ((64 : ℕ) - «k»)))

def Lang.Std.Facts : Prop :=
  True

-- Left out here: 7 repetitive declarations (wsub, wadd, below, …, rows).

def Fast.Run.Facts : Prop :=
  True

end

section -- Fast.Coin





structure Src.«Words» where
  «fair» : (ℕ → ℕ)
  «biased» : (ℕ → ℕ → ℕ)

-- Left out here: 9 repetitive declarations (Rng, lookup, hashWord, …, source).

def Fast.Coin.Facts : Prop :=
  True

end

section -- Brick.Rule



noncomputable def Src.«bkRoot» («x» : ℝ) : ℝ := ((Real.sqrt (Real.sqrt (Real.sqrt «x»))))

noncomputable def Src.«bkGuess» («k» : ℕ) («w» : (ℕ → ℝ)) : ℝ := (let «top» : (ℕ → ℝ) := (Lang.fix fun («top» : (ℕ → ℝ)) («i» : ℕ) => ((if («i» = (0 : ℕ)) then (0 : ℝ) else (max («w» («i» - (1 : ℕ))) («top» («i» - (1 : ℕ))))))); let «L» : (ℕ → ℝ) := (Lang.fix fun («L» : (ℕ → ℝ)) («i» : ℕ) => ((if («i» ≤ «k») then ((1 : ℝ) / (((1 : ℝ) - ((8 : ℝ) * ((Nat.cast «i» : ℝ)))) * ((«top» «k») ^ «i»))) else (if («k» < ((«i» / («k» + (1 : ℕ))) + («i» % («k» + (1 : ℕ))))) then (0 : ℝ) else ((«L» («i» - («k» + (1 : ℕ)))) - ((«w» ((«i» / («k» + (1 : ℕ))) - (1 : ℕ))) * («L» («i» - «k»)))))))); (if ((«top» «k») = (0 : ℝ)) then (0 : ℝ) else ((∏ «i» ∈ Finset.range «k», ((Nat.cast (((8 : ℕ) * «i») + (7 : ℕ)) : ℝ) / (Nat.cast (((8 : ℕ) * «i») + (8 : ℕ)) : ℝ))) * ((Src.«bkRoot» («top» «k»)) * («L» ((«k» + (1 : ℕ)) * «k»))))))

noncomputable def Src.«bkValue» («scale» : ℝ) : (ℕ → (ℕ → ℝ) → ℝ) := (let «value» : (ℕ → (ℕ → ℝ) → ℝ) := (fun («n» : ℕ) («w» : (ℕ → ℝ)) => ((if («n» < (8 : ℕ)) then (0 : ℝ) else («scale» * (∏ «v» ∈ Finset.range (8 : ℕ), (Src.«bkGuess» (((«n» + (7 : ℕ)) - «v») / (8 : ℕ)) (fun («j» : ℕ) => («w» (((8 : ℕ) * «j») + «v»))))))))); «value»)

noncomputable def Src.«bkMean» («n» : ℕ) («w» : (ℕ → ℝ)) : ℝ := (((∑ «j» ∈ Finset.range «n», («w» «j»)) / (Nat.cast «n» : ℝ)))

noncomputable def Src.«bkStay» («c» : ℕ) («value» : (ℕ → (ℕ → ℝ) → ℝ)) («n» : ℕ) («w» : (ℕ → ℝ)) : ℝ := (let «short» : (ℕ → ℕ → ℝ) := (fun («m» : ℕ) («i» : ℕ) => ((max ((1 : ℝ) - («value» «m» (fun («j» : ℕ) => («w» (if («j» = «i») then «n» else «j»))))) (0 : ℝ)))); (((Nat.cast ((«n» / «c») + (1 : ℕ)) : ℝ) * («short» («n» + (1 : ℕ)) «n»)) / (∑ «i» ∈ Finset.range ((«n» / «c») + (1 : ℕ)), («short» «n» ((«c» * «i») + («n» % «c»))))))

noncomputable def Src.«bkSift» («c» : ℕ) («n» : ℕ) («sample» : (ℕ → ℝ)) («value» : (ℕ → (ℕ → ℝ) → ℝ)) («coin» : (ℕ → ℕ)) : ℝ := (let «A» : (ℕ → ℝ) := (Lang.fix fun («A» : (ℕ → ℝ)) («i» : ℕ) => (let «j» : ℕ := ((«i» - (1 : ℕ)) / (2 : ℕ)); (if («i» = (0 : ℕ)) then (0 : ℝ) else (if ((«A» («i» - (1 : ℕ))) < (0 : ℝ)) then (-(1.0 : ℝ)) else (if ((«i» % (2 : ℕ)) = (1 : ℕ)) then («sample» «j») else (if (((«coin» «j») = (0 : ℕ)) ∨ ((Nat.cast («coin» «j») : ℝ) ≤ ((((2 : ℝ)) ^ (64 : ℕ)) * (Src.«bkStay» «c» «value» «j» (fun («k» : ℕ) => («A» (((2 : ℕ) * «k») + (1 : ℕ)))))))) then (0 : ℝ) else (-(1.0 : ℝ)))))))); (if ((«A» ((2 : ℕ) * «n»)) < (0 : ℝ)) then (-(1.0 : ℝ)) else («value» «n» (fun («k» : ℕ) => («A» (((2 : ℕ) * «k») + (1 : ℕ)))))))

def Brick.Rule.Facts : Prop :=
  True

end

section -- Brick.Shell





noncomputable def Src.«bkHeight» : (ℕ → ℕ) := (fun («e» : ℕ) => ((«e» >>> (52 : ℕ)) % (4096 : ℕ)))

-- Left out here: 30 repetitive declarations (bkOdds, bkGain, bkDraw, …, bkFaces).

def Brick.Faces.Facts : Prop :=
  True

-- Left out here: 19 repetitive declarations (bkDist, bkSquare, bkSide, …, bkPlan).

def Brick.Model.Facts : Prop :=
  True

end

section -- LStat.Search






noncomputable def Src.«lsPhase» («g» : ℕ) («gy» : ℕ) («gz» : ℕ) («b» : ℕ) : ℕ := ((((((«g» * («b» % (256 : ℕ))) + («gy» * ((«b» >>> (8 : ℕ)) % (64 : ℕ)))) + («gz» * ((((«b» >>> (14 : ℕ)) % (64 : ℕ)) * (2 : ℕ)) + ((«b» + («b» >>> (8 : ℕ))) % (2 : ℕ))))) + ((2 : ℕ) ^ (46 : ℕ))) - (((32 : ℕ) * «gy») + ((64 : ℕ) * «gz»))))

noncomputable def Src.«lsMiss» : (ℕ → ℕ → ℕ) := (fun («x» : ℕ) («up» : ℕ) => (if («up» = (0 : ℕ)) then («x» % ((2 : ℕ) ^ (40 : ℕ))) else (((2 : ℕ) ^ (40 : ℕ)) - («x» % ((2 : ℕ) ^ (40 : ℕ))))))

noncomputable def Src.«lsZig» : (ℕ → ℕ → ℕ) := (fun («x» : ℕ) («i» : ℕ) => ((«x» + ((«i» % (2 : ℕ)) * «i»)) - («i» / (2 : ℕ))))

noncomputable def Src.«lsLimit» : (ℕ → ℕ) := (fun («best» : ℕ) => (((«best» % ((2 : ℕ) ^ (37 : ℕ))) >>> (21 : ℕ)) <<< (10 : ℕ)))

noncomputable def Src.«lsCycle» («v» : ℕ) («w» : ℕ) : ℕ := (let «g» : ℕ := (∑ «i» ∈ Finset.range «w», (if (((«i» * «v») % «w») = (0 : ℕ)) then (1 : ℕ) else (0 : ℕ))); ((«w» / «g») + ((256 : ℕ) * (∑ «i» ∈ Finset.range («w» / «g»), (if (((«i» * «v») % «w») = «g») then «i» else (0 : ℕ))))))

noncomputable def Src.«lsScan» («n» : ℕ) («c» : ℕ) («base» : ℕ) («start» : ℕ) («f» : (ℕ → ℕ → ℕ → ℕ)) : ℕ := (let «first» : ℕ := («f» (0 : ℕ) «base» «start»); let «m» : ℕ := (min (((2 : ℕ) * (Src.«bkSqrt» (min (((Src.«lsLimit» «first») - «base») / («c» + (1 : ℕ))) (16383 : ℕ)))) + (1 : ℕ)) «n»); let «best» : (ℕ → ℕ) := (Lang.fix fun («best» : (ℕ → ℕ)) («i» : ℕ) => (let «p» : ℕ := («base» + («c» * (Src.«bkSquare» ((«i» + (1 : ℕ)) / (2 : ℕ))))); (if («i» = (0 : ℕ)) then «first» else (if ((Src.«lsLimit» («best» («i» - (1 : ℕ)))) ≤ «p») then («best» («i» - (1 : ℕ))) else («f» «i» «p» («best» («i» - (1 : ℕ)))))))); («best» («m» - (1 : ℕ))))

noncomputable def Src.«lsPair» («k» : ℕ) («g» : ℕ) («gy» : ℕ) («gz» : ℕ) («ideal» : ℕ) («least» : ℕ) («most» : ℕ) («gain» : ℕ) («bend» : ℕ) («begun» : ℕ) («tol» : ℕ) («tilt» : ℕ) : ℕ := (let r' := ((Src.«bkSide» «begun» (1 : ℕ)), (Src.«bkSide» «begun» (0 : ℕ))); let «Y» : ℕ := (r'.1); let «Z» : ℕ … (the rest restates the numerics in Lean)

noncomputable def Src.«lsWord» («k» : ℕ) («b» : ℕ) («rise» : ℕ) : ℕ := (let r' := ((«b» % (256 : ℕ)), ((«b» >>> (14 : ℕ)) % (64 : ℕ))); let «side» : ℕ := (r'.1); let «z» : ℕ := (r'.2); (if («k» = (0 : ℕ)) then (((«side» <<< (40 : ℕ)) + «rise») - (64 : ℕ)) else (if («k» = (1 : ℕ)) then (((«side» <<< (48 : ℕ)) + («z» <<< (22 : ℕ))) + ((«rise» - (64 : ℕ)) <<< (7 : ℕ))) else ((((«side» <<< (56 : ℕ)) + (((«b» >>> (8 : ℕ)) % (64 : ℕ)) <<< (34 : ℕ))) + («z» <<< (28 : ℕ))) + ((«rise» - «side») <<< (15 : ℕ))))))

noncomputable def Src.«lsAuto» («v» : ℕ) («w» : ℕ) («d1» : ℕ) («d3» : ℕ) («N» : ℕ) : ℕ := (let r' := (((((2 : ℕ) ^ (39 : ℕ)) * «v») / «w»), ((((2 : ℕ) ^ (20 : ℕ)) - «d3») <<< (19 : ℕ)), ((((2 : ℕ) ^ (21 : ℕ)) - «d1») <<< (19 : ℕ))); let «gz» : ℕ := (r'.1); let «gy» : ℕ := (r'.2.1); let «gx» : ℕ := … (the rest restates the numerics in Lean)

def LStat.Search.Facts : Prop :=
  True

-- Left out here: 39 repetitive declarations (lsBits, lsFind, lsPerm, …, lsLoan).

noncomputable def Src.«lsSpare» : ℕ := (2 : ℕ)

noncomputable def Src.«lsNats» : ℕ := ((21 : ℕ) + ((2 : ℕ) * Src.«lsSpare»))

noncomputable def Src.«lsYield» : ℝ := (if (Src.«lsSpare» < (2 : ℕ)) then (0.958 : ℝ) else (if (Src.«lsSpare» = (2 : ℕ)) then (0.933 : ℝ) else (0.919 : ℝ)))

-- Left out here: 21 repetitive declarations (lsMix, lsLow, lsSpan, …, Facts).




def Src.«wlTwo» : ℕ := (4294967297 : ℕ)

def Src.«wlFour» : ℕ := (281479271743489 : ℕ)

noncomputable def Src.«wlLow» : (ℕ → ℕ) := (fun («x» : ℕ) => («x» % ((2 : ℕ) ^ (32 : ℕ))))

-- Left out here: 34 repetitive declarations (wlDist, wlSquare, wlSigned, …, Facts).




def Src.«wlNugget» : ℕ := (493921239 : ℕ)

-- Left out here: 38 repetitive declarations (wlHigh, wlSum, wlBack, …, Facts).













def Src.«flSix» : ℕ := (35253226045953 : ℕ)

def Src.«flNull» : ℕ := ((102 : ℕ) * (262657 : ℕ))

noncomputable def Src.«flLane» : (ℕ → ℕ) := (fun («e» : ℕ) => (((245553369088 : ℕ) >>> ((8 : ℕ) * «e»)) % (256 : ℕ)))

-- Left out here: 10 repetitive declarations (flNear, flWord, flStack, …, Facts).





noncomputable def Src.«lsK» : ℕ := (((1 : ℕ) + Src.«lsSteps») + Src.«lsBases»)

-- Left out here: 36 repetitive declarations (lsMargin, lsTest, lsCheck, …, ago).

noncomputable def Src.«ones» : (ℕ → ℕ) := (fun («b» : ℕ) => (if ((«b» % (2 : ℕ)) = (0 : ℕ)) then (0 : ℕ) else (((2 : ℕ) ^ (64 : ℕ)) - (1 : ℕ))))

-- Left out here: 18 repetitive declarations (digit, layout, touching, …, Facts).




def Src.Passes («draw» : Chance.Draw) : Prop :=
  ((Src.«lsBatch» «draw») < (2 : ℝ)) ∧
  True


def LStat.Bound.Facts : Prop :=
  ((0.582906757 : ℝ) ≤ (Src.«lsTotal»)) ∧
  ((1 : ℝ) / 10 ^ 9 < Chance.law.real {d | Src.Passes d}) ∧
  True

end

section -- Lang.Bits


namespace Lang
open Src
variable (x : ℕ) {k : ℕ}

@[simp] theorem word_eq : word x = x % 2 ^ 64 := by rw [word]; /-> ⊢ (if x ≤ 18446744073709551615 then x else x % 2 ^ 64) = x % 2 ^ 64 -/ split_ifs <;> omega

theorem shl_eq' (h : k ≤ 64) : shl x k = (x % 2 ^ (64 - k)) <<< k := by
  rw [shl, word_eq]
  --> ⊢ (if 0 < k then (x % 2 ^ 64 - (x % 2 ^ 64) >>> (64 - k) <<< (64 - k)) <<< k else x % 2 ^ 64) = (x % 2 ^ (64 - k)) <<< k
  split_ifs with e
  --> e : 0 < k  ⊢ (x % 2 ^ 64 - (x % 2 ^ 64) >>> (64 - k) <<< (64 - k)) <<< k = (x % 2 ^ (64 - k)) <<< k
  · rw [Nat.shiftRight_eq_div_pow, Nat.shiftLeft_eq (_ / _), ← Nat.mod_eq_sub_div_mul, Nat.mod_mod_of_dvd _ (pow_dvd_pow 2 (by omega))]
  --> e : ¬0 < k  ⊢ x % 2 ^ 64 = (x % 2 ^ (64 - k)) <<< k
  · simp_all

theorem shl_eq (k : ℕ) : shl x k = x <<< k % 2 ^ 64 := by
  rcases le_total k 64 with h | h
  --> h : k ≤ 64
  · rw [shl_eq' x h, Nat.shiftLeft_eq, ← Nat.mul_mod_mul_right, pow_sub_mul_pow _ h, Nat.shiftLeft_eq]
  --> h : 64 ≤ k
  · rw [Nat.shiftLeft_eq, Nat.mod_eq_zero_of_dvd ((pow_dvd_pow 2 h).mul_left x), shl, if_pos (by omega)]; /-> ⊢ (word x - word x >>> (64 - k) <<< (64 - k)) <<< k = 0 -/ simp [h]

theorem rol_eq (h : k ≤ 64) : rol x k = (x % 2 ^ (64 - k)) <<< k + (x % 2 ^ 64) >>> (64 - k) := by
  rw [rol, shl_eq' x h, word_eq]

@[simp] theorem testBit_shl (k l : ℕ) : (shl x k).testBit l = (l < 64 && (k ≤ l && x.testBit (l - k))) := by
  rw [shl_eq, Nat.testBit_mod_two_pow, Nat.testBit_shiftLeft]

@[simp] theorem testBit_rol (h : k ≤ 64) (l : ℕ) : (rol x k).testBit l = (l < 64 && x.testBit ((l + (64 - k)) % 64)) := by
  rw [rol_eq x h, Nat.shiftLeft_add_eq_or_of_lt]
  --> ⊢ ((x % 2 ^ (64 - k)) <<< k ||| (x % 2 ^ 64) >>> (64 - k)).testBit l = …
  · simp only [Nat.testBit_or, Nat.testBit_mod_two_pow, Nat.testBit_shiftLeft, Nat.testBit_shiftRight]
    --> ⊢ (decide (l ≥ k) && (decide (l - k < 64 - k) && x.testBit (l - k)) || decide (64 - k + l < 64) && x.testBit (64 - k + l)) = …
    by_cases a : l < 64
    --> a : l < 64
    · rw [show (l + (64 - k)) % 64 = if l < k then 64 - k + l else l - k by split_ifs <;> omega]
      --> ⊢ … = (decide (l < 64) && x.testBit (if l < k then 64 - k + l else l - k))
      split_ifs <;> simp (disch := omega) only [decide_eq_true, decide_eq_false] <;> simp
    --> a : ¬l < 64
    · simp [a]; /-> ⊢ (k ≤ l → l - k < 64 - k → x.testBit (l - k) = false) ∧ (64 - k + l < 64 → x.testBit (64 - k + l) = false) -/ omega
  --> ⊢ (x % 2 ^ 64) >>> (64 - k) < 2 ^ k
  · rw [Nat.shiftRight_eq_div_pow, Nat.div_lt_iff_lt_mul (by positivity), pow_mul_pow_sub _ h]; /-> ⊢ x % 2 ^ 64 < 2 ^ 64 -/ omega

@[simp] theorem testBit_ror (h : k ≤ 64) (l : ℕ) : (ror x k).testBit l = (l < 64 && x.testBit ((l + k) % 64)) := by
  rw [ror, testBit_rol _ (by omega), Nat.sub_sub_self h]

end Lang

end

section -- validation
def Src.Facts : Prop :=
  (∀ «k» : ℕ, «k» < (9 : ℕ) → (∀ «i» : ℕ, «i» < (Numerics.«prBin» «k») → (∀ «j» : ℕ, «j» < (Numerics.«prBin» «k») → (((Numerics.«prPat» «k» «i») < (256 : ℕ)) ∧ (((Numerics.«prPop» (Numerics.«prPat» «k» «i»)) = «k») ∧ (((Numerics.«prPat» «k» «i») ≠ (Numerics.«prPat» «k» «j»)) … (the rest restates the numerics in Lean)
theorem Lang.langLit396 : Numerics.langLit396 = ((0 : ℕ) >>> (1 : ℕ)) := by decide +kernel
theorem Lang.langLit395 : Numerics.langLit395 = ((8 : ℕ) <<< (2 : ℕ)) := by decide +kernel
theorem Lang.langLit394 : Numerics.langLit394 = ((8 : ℕ) <<< (1 : ℕ)) := by decide +kernel
theorem Lang.langLit393 : Numerics.langLit393 = ((8 : ℕ) <<< (0 : ℕ)) := by decide +kernel
theorem Lang.langLit392 : Numerics.langLit392 = (min (1 : ℕ) (16 : ℕ)) := by decide +kernel
theorem Lang.langLit391 : Numerics.langLit391 = (((1 : ℕ) * (7 : ℕ)) + (0 : ℕ)) := by decide +kernel
theorem Lang.langLit390 : Numerics.langLit390 = (((1 : ℕ) * (6 : ℕ)) + (0 : ℕ)) := by decide +kernel
theorem Lang.langLit389 : Numerics.langLit389 = (((1 : ℕ) * (5 : ℕ)) + (0 : ℕ)) := by decide +kernel
theorem Lang.langLit388 : Numerics.langLit388 = (((1 : ℕ) * (4 : ℕ)) + (0 : ℕ)) := by decide +kernel
theorem Lang.langLit387 : Numerics.langLit387 = (((1 : ℕ) * (3 : ℕ)) + (0 : ℕ)) := by decide +kernel
theorem Lang.langLit386 : Numerics.langLit386 = (((1 : ℕ) * (2 : ℕ)) + (0 : ℕ)) := by decide +kernel
theorem Lang.langLit385 : Numerics.langLit385 = (((1 : ℕ) * (1 : ℕ)) + (0 : ℕ)) := by decide +kernel
theorem Lang.langLit384 : Numerics.langLit384 = (((1 : ℕ) * (0 : ℕ)) + (0 : ℕ)) := by decide +kernel
theorem Lang.langLit383 : Numerics.langLit383 = (((8 : ℕ) * (1 : ℕ)) - (1 : ℕ)) := by decide +kernel
theorem Lang.langLit382 : Numerics.langLit382 = ((21 : ℕ) * (2 : ℕ)) := by decide +kernel
theorem Lang.langLit381 : Numerics.langLit381 = ((21 : ℕ) * (1 : ℕ)) := by decide +kernel
theorem Lang.langLit380 : Numerics.langLit380 = ((((2 : ℕ) ^ (20 : ℕ)) / (2 : ℕ)) + ((2 : ℕ) ^ (((20 : ℕ) + (21 : ℕ)) - (1 : ℕ)))) := by decide +kernel
theorem Lang.langLit379 : Numerics.langLit379 = ((21 : ℕ) * (0 : ℕ)) := by decide +kernel
theorem Lang.langLit378 : Numerics.langLit378 = ((((2 : ℕ) ^ (16 : ℕ)) / (2 : ℕ)) + ((2 : ℕ) ^ (((16 : ℕ) + (20 : ℕ)) - (1 : ℕ)))) := by decide +kernel
theorem Lang.langLit377 : Numerics.langLit377 = ((16 : ℕ) / (2 : ℕ)) := by decide +kernel
theorem Lang.langLit376 : Numerics.langLit376 = ((8 : ℕ) / (2 : ℕ)) := by decide +kernel
theorem Lang.langLit375 : Numerics.langLit375 = (((2 : ℕ) * (7 : ℕ)) + (0 : ℕ)) := by decide +kernel
theorem Lang.langLit374 : Numerics.langLit374 = (((2 : ℕ) * (7 : ℕ)) + (1 : ℕ)) := by decide +kernel
theorem Lang.langLit373 : Numerics.langLit373 = ((7 : ℕ) - (7 : ℕ)) := by decide +kernel

-- Left out here: 16 repetitive declarations (langLit372, langLit371, langLit370, …, langLit357).
theorem Lang.langLit356 : Numerics.langLit356 = ((2 : ℕ) ^ (44 : ℕ)) := by decide +kernel
theorem Lang.langLit355 : Numerics.langLit355 = (((2 : ℕ) * (0 : ℕ)) + (1 : ℕ)) := by decide +kernel
theorem Lang.langLit354 : Numerics.langLit354 = (((8 : ℕ) * (2 : ℕ)) - (1 : ℕ)) := by decide +kernel
theorem Lang.langLit353 : Numerics.langLit353 = ((45 : ℕ) + ((2 : ℕ) * (3 : ℕ))) := by decide +kernel
theorem Lang.langLit352 : Numerics.langLit352 = (((2 : ℕ) * (3 : ℕ)) - (4 : ℕ)) := by decide +kernel
theorem Lang.langLit351 : Numerics.langLit351 = ((45 : ℕ) + ((2 : ℕ) * (2 : ℕ))) := by decide +kernel
theorem Lang.langLit350 : Numerics.langLit350 = (((2 : ℕ) * (2 : ℕ)) - (4 : ℕ)) := by decide +kernel
theorem Lang.langLit349 : Numerics.langLit349 = ((45 : ℕ) + ((2 : ℕ) * (1 : ℕ))) := by decide +kernel
theorem Lang.langLit348 : Numerics.langLit348 = (((2 : ℕ) * (1 : ℕ)) - (4 : ℕ)) := by decide +kernel
theorem Lang.langLit347 : Numerics.langLit347 = ((45 : ℕ) + ((2 : ℕ) * (0 : ℕ))) := by decide +kernel
theorem Lang.langLit346 : Numerics.langLit346 = (((2 : ℕ) * (0 : ℕ)) - (4 : ℕ)) := by decide +kernel
theorem Lang.langLit345 : Numerics.langLit345 = (((29 : ℕ) % (6 : ℕ)) * (9 : ℕ)) := by decide +kernel
theorem Lang.langLit344 : Numerics.langLit344 = ((15359 : ℕ) - ((512 : ℕ) * (29 : ℕ))) := by decide +kernel

-- Left out here: 58 repetitive declarations (langLit343, langLit342, langLit341, …, langLit286).
theorem Lang.langLit285 : Numerics.langLit285 = ((2 : ℕ) ^ ((19 : ℕ) - (((3 : ℕ) / (2 : ℕ)) * (3 : ℕ)))) := by decide +kernel
theorem Lang.langLit284 : Numerics.langLit284 = ((1 : ℕ) + (((3 : ℕ) / (2 : ℕ)) * (3 : ℕ))) := by decide +kernel
theorem Lang.langLit283 : Numerics.langLit283 = ((2 : ℕ) ^ ((19 : ℕ) - (((2 : ℕ) / (2 : ℕ)) * (3 : ℕ)))) := by decide +kernel
theorem Lang.langLit282 : Numerics.langLit282 = ((1 : ℕ) + (((2 : ℕ) / (2 : ℕ)) * (3 : ℕ))) := by decide +kernel
theorem Lang.langLit281 : Numerics.langLit281 = ((2 : ℕ) ^ ((19 : ℕ) - (((1 : ℕ) / (2 : ℕ)) * (3 : ℕ)))) := by decide +kernel
theorem Lang.langLit280 : Numerics.langLit280 = ((1 : ℕ) + (((1 : ℕ) / (2 : ℕ)) * (3 : ℕ))) := by decide +kernel
theorem Lang.langLit279 : Numerics.langLit279 = ((2 : ℕ) ^ ((19 : ℕ) - (((0 : ℕ) / (2 : ℕ)) * (3 : ℕ)))) := by decide +kernel
theorem Lang.langLit278 : Numerics.langLit278 = ((1 : ℕ) + (((0 : ℕ) / (2 : ℕ)) * (3 : ℕ))) := by decide +kernel
theorem Lang.langLit277 : Numerics.langLit277 = ((18 : ℕ) - (1 : ℕ)) := by decide +kernel
theorem Lang.langLit276 : Numerics.langLit276 = ((2 : ℕ) ^ (((18 : ℕ) + (4 : ℕ)) - (1 : ℕ))) := by decide +kernel
theorem Lang.langLit275 : Numerics.langLit275 = ((2 : ℕ) ^ (4 : ℕ)) := by decide +kernel
theorem Lang.langLit274 : Numerics.langLit274 = ((((2 : ℕ) ^ (9 : ℕ)) / (2 : ℕ)) + ((2 : ℕ) ^ (((9 : ℕ) + (18 : ℕ)) - (1 : ℕ)))) := by decide +kernel
theorem Lang.langLit273 : Numerics.langLit273 = (((2 : ℕ) ^ (30 : ℕ)) + ((2 : ℕ) ^ (23 : ℕ))) := by decide +kernel
theorem Lang.langLit272 : Numerics.langLit272 = ((255 : ℕ) * (35253226045953 : ℕ)) := by decide +kernel
theorem Lang.langLit271 : Numerics.langLit271 = ((256 : ℕ) * (35253226045953 : ℕ)) := by decide +kernel
theorem Lang.langLit270 : Numerics.langLit270 = ((2 : ℕ) ^ (27 : ℕ)) := by decide +kernel
theorem Lang.langLit269 : Numerics.langLit269 = (((102 : ℕ) * (262657 : ℕ)) >>> (9 : ℕ)) := by decide +kernel
theorem Lang.langLit268 : Numerics.langLit268 = ((4097 : ℕ) <<< (40 : ℕ)) := by decide +kernel
theorem Lang.langLit267 : Numerics.langLit267 = ((((2 : ℕ) ^ (15 : ℕ)) / (2 : ℕ)) + ((2 : ℕ) ^ (((15 : ℕ) + (20 : ℕ)) - (1 : ℕ)))) := by decide +kernel
theorem Lang.langLit266 : Numerics.langLit266 = ((2 : ℕ) ^ (((21 : ℕ) + (20 : ℕ)) - (2 : ℕ))) := by decide +kernel
theorem Lang.langLit265 : Numerics.langLit265 = ((21 : ℕ) - (1 : ℕ)) := by decide +kernel
theorem Lang.langLit264 : Numerics.langLit264 = ((20 : ℕ) - (1 : ℕ)) := by decide +kernel
theorem Lang.langLit263 : Numerics.langLit263 = ((2 : ℕ) ^ (((21 : ℕ) + (20 : ℕ)) - (1 : ℕ))) := by decide +kernel
theorem Lang.langLit262 : Numerics.langLit262 = ((2 : ℕ) + (1 : ℕ)) := by decide +kernel
theorem Lang.langLit261 : Numerics.langLit261 = ((1 : ℕ) + (1 : ℕ)) := by decide +kernel
theorem Lang.langLit260 : Numerics.langLit260 = ((0 : ℕ) + (1 : ℕ)) := by decide +kernel
theorem Lang.langLit259 : Numerics.langLit259 = ((2 : ℕ) ^ (((25 : ℕ) + (17 : ℕ)) - (2 : ℕ))) := by decide +kernel
theorem Lang.langLit258 : Numerics.langLit258 = ((6 : ℕ) - ((2 : ℕ) * (3 : ℕ))) := by decide +kernel
theorem Lang.langLit257 : Numerics.langLit257 = ((6 : ℕ) - ((2 : ℕ) * (2 : ℕ))) := by decide +kernel
theorem Lang.langLit256 : Numerics.langLit256 = ((6 : ℕ) - ((2 : ℕ) * (1 : ℕ))) := by decide +kernel
theorem Lang.langLit255 : Numerics.langLit255 = ((6 : ℕ) - ((2 : ℕ) * (0 : ℕ))) := by decide +kernel
theorem Lang.langLit254 : Numerics.langLit254 = ((((2 : ℕ) ^ (24 : ℕ)) / (2 : ℕ)) + ((2 : ℕ) ^ (((24 : ℕ) + (25 : ℕ)) - (1 : ℕ)))) := by decide +kernel
theorem Lang.langLit253 : Numerics.langLit253 = ((4 : ℕ) * (3 : ℕ)) := by decide +kernel
theorem Lang.langLit252 : Numerics.langLit252 = ((4 : ℕ) * (2 : ℕ)) := by decide +kernel
theorem Lang.langLit251 : Numerics.langLit251 = ((2 : ℕ) ^ (((25 : ℕ) + (30 : ℕ)) - (2 : ℕ))) := by decide +kernel
theorem Lang.langLit250 : Numerics.langLit250 = ((6 : ℕ) * ((2 : ℕ) ^ (53 : ℕ))) := by decide +kernel

-- Left out here: 29 repetitive declarations (langLit249, langLit248, langLit247, …, langLit221).
theorem Lang.langLit220 : Numerics.langLit220 = ((2 : ℕ) ^ ((((245553369088 : ℕ) >>> ((8 : ℕ) * ((3 : ℕ) + (1 : ℕ)))) % (256 : ℕ)) - (((245553369088 : ℕ) >>> ((8 : ℕ) * (3 : ℕ))) % (256 : ℕ)))) := by decide +kernel
theorem Lang.langLit219 : Numerics.langLit219 = ((45 : ℕ) - (((3 : ℕ) / (2 : ℕ)) * (30 : ℕ))) := by decide +kernel
theorem Lang.langLit218 : Numerics.langLit218 = ((3 : ℕ) % (2 : ℕ)) := by decide +kernel
theorem Lang.langLit217 : Numerics.langLit217 = ((2 : ℕ) ^ ((((245553369088 : ℕ) >>> ((8 : ℕ) * ((2 : ℕ) + (1 : ℕ)))) % (256 : ℕ)) - (((245553369088 : ℕ) >>> ((8 : ℕ) * (2 : ℕ))) % (256 : ℕ)))) := by decide +kernel
theorem Lang.langLit216 : Numerics.langLit216 = ((45 : ℕ) - (((2 : ℕ) / (2 : ℕ)) * (30 : ℕ))) := by decide +kernel
theorem Lang.langLit215 : Numerics.langLit215 = ((2 : ℕ) % (2 : ℕ)) := by decide +kernel
theorem Lang.langLit214 : Numerics.langLit214 = ((2 : ℕ) ^ ((((245553369088 : ℕ) >>> ((8 : ℕ) * ((1 : ℕ) + (1 : ℕ)))) % (256 : ℕ)) - (((245553369088 : ℕ) >>> ((8 : ℕ) * (1 : ℕ))) % (256 : ℕ)))) := by decide +kernel
theorem Lang.langLit213 : Numerics.langLit213 = ((45 : ℕ) - (((1 : ℕ) / (2 : ℕ)) * (30 : ℕ))) := by decide +kernel
theorem Lang.langLit212 : Numerics.langLit212 = ((1 : ℕ) % (2 : ℕ)) := by decide +kernel
theorem Lang.langLit211 : Numerics.langLit211 = ((2 : ℕ) ^ ((((245553369088 : ℕ) >>> ((8 : ℕ) * ((0 : ℕ) + (1 : ℕ)))) % (256 : ℕ)) - (((245553369088 : ℕ) >>> ((8 : ℕ) * (0 : ℕ))) % (256 : ℕ)))) := by decide +kernel
theorem Lang.langLit210 : Numerics.langLit210 = ((45 : ℕ) - (((0 : ℕ) / (2 : ℕ)) * (30 : ℕ))) := by decide +kernel
theorem Lang.langLit209 : Numerics.langLit209 = ((0 : ℕ) % (2 : ℕ)) := by decide +kernel
theorem Lang.langLit208 : Numerics.langLit208 = ((5 : ℕ) <<< (22 : ℕ)) := by decide +kernel
theorem Lang.langLit207 : Numerics.langLit207 = ((2 : ℕ) ^ (36 : ℕ)) := by decide +kernel
theorem Lang.langLit206 : Numerics.langLit206 = (((2 : ℕ) ^ (38 : ℕ)) + (65536 : ℕ)) := by decide +kernel
theorem Lang.langLit205 : Numerics.langLit205 = ((2 : ℕ) ^ ((16 : ℕ) - ((4 : ℕ) * (1 : ℕ)))) := by decide +kernel
theorem Lang.langLit204 : Numerics.langLit204 = ((1 : ℕ) + ((5 : ℕ) * (1 : ℕ))) := by decide +kernel
theorem Lang.langLit203 : Numerics.langLit203 = ((((2 : ℕ) ^ ((1 : ℕ) + ((5 : ℕ) * (1 : ℕ)))) / (2 : ℕ)) + ((2 : ℕ) ^ ((((1 : ℕ) + ((5 : ℕ) * (1 : ℕ))) + ((16 : ℕ) - ((4 : ℕ) * (1 : ℕ)))) - (1 : ℕ)))) := by decide +kernel
theorem Lang.langLit202 : Numerics.langLit202 = ((32767 : ℕ) - ((8 : ℕ) * (1 : ℕ))) := by decide +kernel
theorem Lang.langLit201 : Numerics.langLit201 = ((2 : ℕ) ^ ((16 : ℕ) - ((4 : ℕ) * (0 : ℕ)))) := by decide +kernel
theorem Lang.langLit200 : Numerics.langLit200 = ((1 : ℕ) + ((5 : ℕ) * (0 : ℕ))) := by decide +kernel
theorem Lang.langLit199 : Numerics.langLit199 = ((((2 : ℕ) ^ ((1 : ℕ) + ((5 : ℕ) * (0 : ℕ)))) / (2 : ℕ)) + ((2 : ℕ) ^ ((((1 : ℕ) + ((5 : ℕ) * (0 : ℕ))) + ((16 : ℕ) - ((4 : ℕ) * (0 : ℕ)))) - (1 : ℕ)))) := by decide +kernel
theorem Lang.langLit198 : Numerics.langLit198 = ((32767 : ℕ) - ((8 : ℕ) * (0 : ℕ))) := by decide +kernel
theorem Lang.langLit197 : Numerics.langLit197 = ((2 : ℕ) * (1 : ℕ)) := by decide +kernel
theorem Lang.langLit196 : Numerics.langLit196 = ((2 : ℕ) * (0 : ℕ)) := by decide +kernel
theorem Lang.langLit195 : Numerics.langLit195 = ((2 : ℕ) ^ (60 : ℕ)) := by decide +kernel
theorem Lang.langLit194 : Numerics.langLit194 = ((20 : ℕ) * (2 : ℕ)) := by decide +kernel
theorem Lang.langLit193 : Numerics.langLit193 = ((20 : ℕ) * (1 : ℕ)) := by decide +kernel
theorem Lang.langLit192 : Numerics.langLit192 = ((20 : ℕ) * (0 : ℕ)) := by decide +kernel
theorem Lang.langLit191 : Numerics.langLit191 = (((2 : ℕ) ^ (60 : ℕ)) - (72057662757470208 : ℕ)) := by decide +kernel
theorem Lang.langLit190 : Numerics.langLit190 = ((3 : ℕ) + (3 : ℕ)) := by decide +kernel
theorem Lang.langLit189 : Numerics.langLit189 = ((2 : ℕ) + (3 : ℕ)) := by decide +kernel
theorem Lang.langLit188 : Numerics.langLit188 = ((1 : ℕ) + (3 : ℕ)) := by decide +kernel
theorem Lang.langLit187 : Numerics.langLit187 = (((2 : ℕ) ^ (9 : ℕ)) / (2 : ℕ)) := by decide +kernel
theorem Lang.langLit186 : Numerics.langLit186 = ((0 : ℕ) + (3 : ℕ)) := by decide +kernel
theorem Lang.langLit185 : Numerics.langLit185 = (((2 : ℕ) ^ (25 : ℕ)) - (1 : ℕ)) := by decide +kernel
theorem Lang.langLit184 : Numerics.langLit184 = (((2 : ℕ) ^ (4 : ℕ)) / (2 : ℕ)) := by decide +kernel
theorem Lang.langLit183 : Numerics.langLit183 = (((2 : ℕ) ^ (56 : ℕ)) + ((2 : ℕ) ^ (29 : ℕ))) := by decide +kernel
theorem Lang.langLit182 : Numerics.langLit182 = ((((2 : ℕ) ^ (24 : ℕ)) / (2 : ℕ)) + ((2 : ℕ) ^ (((24 : ℕ) + (30 : ℕ)) - (1 : ℕ)))) := by decide +kernel
theorem Lang.langLit181 : Numerics.langLit181 = ((54 : ℕ) - (1 : ℕ)) := by decide +kernel
theorem Lang.langLit180 : Numerics.langLit180 = ((25 : ℕ) - (1 : ℕ)) := by decide +kernel
theorem Lang.langLit179 : Numerics.langLit179 = ((30 : ℕ) - (1 : ℕ)) := by decide +kernel
theorem Lang.langLit178 : Numerics.langLit178 = ((2 : ℕ) ^ (((25 : ℕ) + (30 : ℕ)) - (1 : ℕ))) := by decide +kernel
theorem Lang.langLit177 : Numerics.langLit177 = ((6 : ℕ) - (1 : ℕ)) := by decide +kernel
theorem Lang.langLit176 : Numerics.langLit176 = ((2 : ℕ) ^ (23 : ℕ)) := by decide +kernel
theorem Lang.langLit175 : Numerics.langLit175 = ((2 : ℕ) ^ (48 : ℕ)) := by decide +kernel
theorem Lang.langLit174 : Numerics.langLit174 = ((2 : ℕ) ^ (47 : ℕ)) := by decide +kernel
theorem Lang.langLit173 : Numerics.langLit173 = ((((((7 : ℕ) / (2 : ℕ)) % (2 : ℕ)) * (32 : ℕ)) + (16 : ℕ)) - (((7 : ℕ) % (2 : ℕ)) * (16 : ℕ))) := by decide +kernel
theorem Lang.langLit172 : Numerics.langLit172 = ((((((6 : ℕ) / (2 : ℕ)) % (2 : ℕ)) * (32 : ℕ)) + (16 : ℕ)) - (((6 : ℕ) % (2 : ℕ)) * (16 : ℕ))) := by decide +kernel
theorem Lang.langLit171 : Numerics.langLit171 = ((((((5 : ℕ) / (2 : ℕ)) % (2 : ℕ)) * (32 : ℕ)) + (16 : ℕ)) - (((5 : ℕ) % (2 : ℕ)) * (16 : ℕ))) := by decide +kernel
theorem Lang.langLit170 : Numerics.langLit170 = ((((((4 : ℕ) / (2 : ℕ)) % (2 : ℕ)) * (32 : ℕ)) + (16 : ℕ)) - (((4 : ℕ) % (2 : ℕ)) * (16 : ℕ))) := by decide +kernel
theorem Lang.langLit169 : Numerics.langLit169 = ((((((3 : ℕ) / (2 : ℕ)) % (2 : ℕ)) * (32 : ℕ)) + (16 : ℕ)) - (((3 : ℕ) % (2 : ℕ)) * (16 : ℕ))) := by decide +kernel
theorem Lang.langLit168 : Numerics.langLit168 = ((((((2 : ℕ) / (2 : ℕ)) % (2 : ℕ)) * (32 : ℕ)) + (16 : ℕ)) - (((2 : ℕ) % (2 : ℕ)) * (16 : ℕ))) := by decide +kernel
theorem Lang.langLit167 : Numerics.langLit167 = ((((((1 : ℕ) / (2 : ℕ)) % (2 : ℕ)) * (32 : ℕ)) + (16 : ℕ)) - (((1 : ℕ) % (2 : ℕ)) * (16 : ℕ))) := by decide +kernel
theorem Lang.langLit166 : Numerics.langLit166 = ((((((0 : ℕ) / (2 : ℕ)) % (2 : ℕ)) * (32 : ℕ)) + (16 : ℕ)) - (((0 : ℕ) % (2 : ℕ)) * (16 : ℕ))) := by decide +kernel
theorem Lang.langLit165 : Numerics.langLit165 = ((((2 : ℕ) ^ (64 : ℕ)) - ((2 : ℕ) ^ (47 : ℕ))) + ((2 : ℕ) ^ (15 : ℕ))) := by decide +kernel
theorem Lang.langLit164 : Numerics.langLit164 = (((2 : ℕ) ^ (39 : ℕ)) + ((2 : ℕ) ^ (23 : ℕ))) := by decide +kernel
theorem Lang.langLit163 : Numerics.langLit163 = ((3 : ℕ) * ((2 : ℕ) ^ (24 : ℕ))) := by decide +kernel
theorem Lang.langLit162 : Numerics.langLit162 = ((2 : ℕ) * (493921239 : ℕ)) := by decide +kernel
theorem Lang.langLit161 : Numerics.langLit161 = (((2 : ℕ) ^ (18 : ℕ)) + (8192 : ℕ)) := by decide +kernel
theorem Lang.langLit160 : Numerics.langLit160 = (((7 : ℕ) % (2 : ℕ)) * (48 : ℕ)) := by decide +kernel
theorem Lang.langLit159 : Numerics.langLit159 = ((3 : ℕ) - ((7 : ℕ) / (2 : ℕ))) := by decide +kernel
theorem Lang.langLit158 : Numerics.langLit158 = (((7 : ℕ) + (4 : ℕ)) % (8 : ℕ)) := by decide +kernel

-- Left out here: 24 repetitive declarations (langLit157, langLit156, langLit155, …, langLit134).
theorem Lang.langLit133 : Numerics.langLit133 = ((((6 : ℕ) * (2 : ℕ)) + (3 : ℕ)) - (3 : ℕ)) := by decide +kernel

-- Left out here: 14 repetitive declarations (langLit132, langLit131, langLit130, …, langLit119).
theorem Lang.langLit118 : Numerics.langLit118 = (((2 : ℕ) ^ (15 : ℕ)) * (281479271743489 : ℕ)) := by decide +kernel
theorem Lang.langLit117 : Numerics.langLit117 = ((33 : ℕ) * ((2 : ℕ) ^ (30 : ℕ))) := by decide +kernel
theorem Lang.langLit116 : Numerics.langLit116 = ((7 : ℕ) + (1 : ℕ)) := by decide +kernel
theorem Lang.langLit115 : Numerics.langLit115 = ((3 : ℕ) * ((2 : ℕ) ^ (30 : ℕ))) := by decide +kernel
theorem Lang.langLit114 : Numerics.langLit114 = (((2 : ℕ) ^ (42 : ℕ)) + ((2 : ℕ) ^ (19 : ℕ))) := by decide +kernel
theorem Lang.langLit113 : Numerics.langLit113 = (((2 : ℕ) ^ (42 : ℕ)) + ((2 : ℕ) ^ (29 : ℕ))) := by decide +kernel
theorem Lang.langLit112 : Numerics.langLit112 = ((((513 : ℕ) + (((2 : ℕ) - (1 : ℕ)) <<< (30 : ℕ))) - (1 : ℕ)) <<< (20 : ℕ)) := by decide +kernel
theorem Lang.langLit111 : Numerics.langLit111 = (((513 : ℕ) + (((2 : ℕ) - (1 : ℕ)) <<< (30 : ℕ))) - (1 : ℕ)) := by decide +kernel

-- Left out here: 16 repetitive declarations (langLit110, langLit109, langLit108, …, langLit95).
theorem Lang.langLit94 : Numerics.langLit94 = (((584403925891549185 : ℕ) >>> ((8 : ℕ) * ((8 : ℕ) % (8 : ℕ)))) % (256 : ℕ)) := by decide +kernel

-- Left out here: 26 repetitive declarations (langLit93, langLit92, langLit91, …, langLit68).
theorem Lang.langLit67 : Numerics.langLit67 = (((245553369088 : ℕ) >>> ((8 : ℕ) * (3 : ℕ))) % (256 : ℕ)) := by decide +kernel
theorem Lang.langLit66 : Numerics.langLit66 = ((9 : ℕ) + (((3 : ℕ) / (2 : ℕ)) * (3 : ℕ))) := by decide +kernel
theorem Lang.langLit65 : Numerics.langLit65 = ((((2 : ℕ) ^ ((9 : ℕ) + (((3 : ℕ) / (2 : ℕ)) * (3 : ℕ)))) / (2 : ℕ)) + ((2 : ℕ) ^ ((((9 : ℕ) + (((3 : ℕ) / (2 : ℕ)) * (3 : ℕ))) + (20 : ℕ)) - (1 : ℕ)))) := by decide +kernel

-- Left out here: 13 repetitive declarations (langLit64, langLit63, langLit62, …, langLit52).
theorem Lang.langLit51 : Numerics.langLit51 = ((4096 : ℕ) * (((32768 : ℕ) - ((8192 : ℕ) % (16384 : ℕ))) - ((8192 : ℕ) % (16384 : ℕ)))) := by decide +kernel
theorem Lang.langLit50 : Numerics.langLit50 = ((4096 : ℕ) * ((16384 : ℕ) - ((8192 : ℕ) % (16384 : ℕ)))) := by decide +kernel
theorem Lang.langLit49 : Numerics.langLit49 = ((8192 : ℕ) % (16384 : ℕ)) := by decide +kernel
theorem Lang.langLit48 : Numerics.langLit48 = ((60 : ℕ) + (2 : ℕ)) := by decide +kernel
theorem Lang.langLit47 : Numerics.langLit47 = ((2 : ℕ) / (2 : ℕ)) := by decide +kernel
theorem Lang.langLit46 : Numerics.langLit46 = ((10 : ℕ) * (2 : ℕ)) := by decide +kernel
theorem Lang.langLit45 : Numerics.langLit45 = ((60 : ℕ) + (1 : ℕ)) := by decide +kernel
theorem Lang.langLit44 : Numerics.langLit44 = ((1 : ℕ) / (2 : ℕ)) := by decide +kernel
theorem Lang.langLit43 : Numerics.langLit43 = ((10 : ℕ) * (1 : ℕ)) := by decide +kernel
theorem Lang.langLit42 : Numerics.langLit42 = ((60 : ℕ) + (0 : ℕ)) := by decide +kernel
theorem Lang.langLit41 : Numerics.langLit41 = ((0 : ℕ) / (2 : ℕ)) := by decide +kernel
theorem Lang.langLit40 : Numerics.langLit40 = ((10 : ℕ) * (0 : ℕ)) := by decide +kernel
theorem Lang.langLit39 : Numerics.langLit39 = (((2 : ℕ) ^ (19 : ℕ)) - (1 : ℕ)) := by decide +kernel
theorem Lang.langLit38 : Numerics.langLit38 = ((10 : ℕ) * (5 : ℕ)) := by decide +kernel
theorem Lang.langLit37 : Numerics.langLit37 = ((10 : ℕ) * (4 : ℕ)) := by decide +kernel
theorem Lang.langLit36 : Numerics.langLit36 = ((10 : ℕ) * (3 : ℕ)) := by decide +kernel
theorem Lang.langLit35 : Numerics.langLit35 = ((10 : ℕ) * ((2 : ℕ) + (3 : ℕ))) := by decide +kernel

-- Left out here: 20 repetitive declarations (langLit34, langLit33, langLit32, …, langLit15).
theorem Lang.langLit14 : Numerics.langLit14 = ((256 : ℕ) * (((32 : ℕ) + (((0 : ℕ) % (2 : ℕ)) * (0 : ℕ))) - ((0 : ℕ) / (2 : ℕ)))) := by decide +kernel
theorem Lang.langLit13 : Numerics.langLit13 = (((2 : ℕ) ^ (27 : ℕ)) - (2 : ℕ)) := by decide +kernel
theorem Lang.langLit12 : Numerics.langLit12 = ((2 : ℕ) ^ (22 : ℕ)) := by decide +kernel
theorem Lang.langLit11 : Numerics.langLit11 = ((2 : ℕ) ^ (46 : ℕ)) := by decide +kernel
theorem Lang.langLit10 : Numerics.langLit10 = ((0 : ℕ) <<< (48 : ℕ)) := by decide +kernel
theorem Lang.langLit9 : Numerics.langLit9 = ((2 : ℕ) ^ (20 : ℕ)) := by decide +kernel
theorem Lang.langLit8 : Numerics.langLit8 = ((2 : ℕ) ^ (18 : ℕ)) := by decide +kernel
theorem Lang.langLit7 : Numerics.langLit7 = ((2 : ℕ) ^ (17 : ℕ)) := by decide +kernel
theorem Lang.langLit6 : Numerics.langLit6 = ((2 : ℕ) ^ (28 : ℕ)) := by decide +kernel
theorem Lang.langLit5 : Numerics.langLit5 = ((512 : ℕ) + ((512 : ℕ) <<< (16 : ℕ))) := by decide +kernel
theorem Lang.langLit4 : Numerics.langLit4 = ((2 : ℕ) ^ (40 : ℕ)) := by decide +kernel
theorem Lang.langLit3 : Numerics.langLit3 = ((2 : ℕ) ^ (32 : ℕ)) := by decide +kernel
theorem Lang.langLit2 : Numerics.langLit2 = ((2 : ℕ) ^ (63 : ℕ)) := by decide +kernel
theorem Lang.langLit1 : Numerics.langLit1 = (((2 : ℕ) ^ (64 : ℕ)) - (1 : ℕ)) := by decide +kernel
theorem Lang.langLit0 : Numerics.langLit0 = ((2 : ℕ) ^ (57 : ℕ)) := by decide +kernel
theorem Lang.langOne (x : ℕ) : x / Numerics.langOne = x := x.div_one
theorem Lang.guard4 (T : (ℕ → ℕ → ℕ → ℕ → ℕ → ℕ → ℕ → ℕ → ℕ)) (i x0 x1 x2 x3 x4 x5 x6 x7) : (if x0 < i then T x0 x1 x2 x3 x4 x5 x6 x7 else (Numerics.langZero : ℕ)) = Lang.past T i x0 x1 x2 x3 x4 x5 x6 x7 := by
  rw [Lang.past]; /-> ⊢ … = (if x0 < i then T x0 else 0) x1 x2 x3 x4 x5 x6 x7 -/ split_ifs <;> simp [Numerics.langZero]
theorem Lang.guard3 (T : (ℕ → ℕ → ℕ)) (i x0 x1) : (if x0 < i then T x0 x1 else (Numerics.langZero : ℕ)) = Lang.past T i x0 x1 := by
  rw [Lang.past]; /-> ⊢ (if x0 < i then T x0 x1 else Numerics.langZero) = (if x0 < i then T x0 else 0) x1 -/ split_ifs <;> simp [Numerics.langZero]
theorem Lang.guard2 (T : (ℕ → ℕ → ℕ → ℕ → ℕ → ℕ → ℕ → ℕ → ℕ → ℕ → ℕ → ℕ → ℕ → ℕ → ℕ → ℕ → ℕ → ℕ → ℕ → ℕ → ℕ → ℕ → ℕ → ℕ)) (i x0 x1 x2 x3 x4 x5 x6 x7 x8 x9 x10 x11 x12 x13 x14 x15 x16 x17 x18 x19 x20 x21 x22) : (if x0 < i then T x0 x1 x2 x3 x4 x5 x6 x7 x8 x9 x10 x11 x12 x13 x14 x15 x16 x17 x18 x19 x20 x21 x22 else (Numerics.langZero : ℕ)) = Lang.past T i x0 x1 x2 x3 x4 x5 x6 x7 x8 x9 x10 x11 x12 x13 x14 x15 x16 x17 x18 x19 x20 x21 x22 := by
  rw [Lang.past]; /-> ⊢ … = (if x0 < i then T x0 else 0) x1 x2 x3 x4 x5 x6 x7 x8 x9 x10 x11 x12 x13 x14 x15 x16 x17 x18 x19 x20 x21 x22 -/ split_ifs <;> simp [Numerics.langZero]
theorem Lang.guard1 (T : (ℕ → ℕ → ℕ → ℕ → ℕ → ℕ)) (i x0 x1 x2 x3 x4) : (if x0 < i then T x0 x1 x2 x3 x4 else (Numerics.langZero : ℕ)) = Lang.past T i x0 x1 x2 x3 x4 := by
  rw [Lang.past]; /-> ⊢ (if x0 < i then T x0 x1 x2 x3 x4 else Numerics.langZero) = (if x0 < i then T x0 else 0) x1 x2 x3 x4 -/ split_ifs <;> simp [Numerics.langZero]
theorem Lang.guard0 (T : (ℕ → ℕ)) (i x0) : (if x0 < i then T x0 else (Numerics.langZero : ℕ)) = Lang.past T i x0 := by
  rw [Lang.past]; /-> ⊢ (if x0 < i then T x0 else Numerics.langZero) = if x0 < i then T x0 else 0 -/ split_ifs <;> simp [Numerics.langZero]
namespace Fast
open Numerics
theorem sadd_eq (x y : ℕ) (h : x + y < 2 ^ 64) : Numerics.sadd x y = x + y := by
  delta sadd Numerics.bnot; /-> ⊢ 18446744073709551615 - (18446744073709551615 - x - y) = x + y -/ omega
theorem bword_eq (x : ℕ)  : Numerics.bword x = x % 2 ^ 64 := by
  rw [bword]; split_ifs <;> omega
theorem bneg_eq (x : ℕ) (h : x < 2 ^ 64) : Numerics.bneg x = (2 ^ 64 - x) % 2 ^ 64 := by
  delta Numerics.bneg Numerics.bneg_0 sadd Numerics.bnot; dsimp only; /-> ⊢ (if x = 0 then 0 else 18446744073709551615 - (18446744073709551615 - (18446744073709551615 - x) - 1)) = (2 ^ 64 - x) % 2 ^ 64 -/ split_ifs <;> omega
theorem bsub_eq (x y : ℕ)  : Numerics.bsub x y = (x + (2 ^ 64 - y % 2 ^ 64)) % 2 ^ 64 := by
  delta Numerics.bsub Numerics.bsub_2 Numerics.bsub_1 Numerics.bsub_0 bsub63 bsub63_1 bsub63_0; simp only [bword_eq]; rw [bneg_eq (_ - _) (by omega)]; /-> ⊢ (if sadd (x % 2 ^ 64 % 9223372036854775808) (bneg (y % 2 ^ 64) % 9223372036854775808) % 9223372036854775808 = 9223372036854775808 then 0 else if y % 2 ^ 64 ≤ x % 2 ^ 64 then x % 2 ^ 64 - y % 2 ^ 64 else (2 ^ 64 - (y % 2 ^ 64 - x % 2 ^ 64)) % 2 ^ 64) = … -/ split_ifs <;> omega
theorem bEq_eq (x y : ℕ)  : Numerics.bEq x y = if x % 2 ^ 64 = y % 2 ^ 64 then 1 else 0 := by
  have h z : bisz (bmin z 2) = if z = 0 then 1 else 0 := by rcases z with _ | _ | z <;> simp [bmin] <;> rfl
  delta Numerics.bEq Numerics.bEq_1 Numerics.bEq_0; rw [h, bsub_eq]; /-> ⊢ (if (x + (2 ^ 64 - y % 2 ^ 64)) % 2 ^ 64 = 0 then 1 else 0) = if x % 2 ^ 64 = y % 2 ^ 64 then 1 else 0 -/ split_ifs <;> omega
theorem bxor1_eq (x y : ℕ)  : Numerics.bxor1 x y = (x ^^^ y) % 2 := by
  rw [← pow_one 2, Nat.xor_mod_two_pow, pow_one]; delta Numerics.bxor1 Numerics.bxor1_1 Numerics.bxor1_0; dsimp only
  --> ⊢ bNotEq (x % 2) (y % 2) = x % 2 ^^^ y % 2
  rcases x.mod_two_eq_zero_or_one with a | a <;> rcases y.mod_two_eq_zero_or_one with b | b <;> rw [a, b] <;> rfl
theorem bmul1_eq (x : ℕ) (h : x < 9223372036854775808) : Numerics.bmul1 x = x * 2 := by
  delta Numerics.bmul1 Numerics.bmul1_1 Numerics.bmul1_0; dsimp only; /-> ⊢ (if x < 9223372036854775808 then sadd x x else 0) = x * 2 -/ rw [if_pos h, sadd_eq] <;> omega
theorem bup1_eq (x : ℕ)  : Numerics.bup1 x U U U U U U U U U U U U U U U U U U U U U U U U = x % 9223372036854775808 * 2 := by
  delta Numerics.bup1 Numerics.bup1_7 Numerics.bup1_6 Numerics.bup1_5 Numerics.bup1_4 Numerics.bup1_3 Numerics.bup1_2 Numerics.bup1_1 Numerics.bup1_0; dsimp only; /-> ⊢ (if x % 9223372036854775808 % 2 < 2 ∧ x % 9223372036854775808 % 2 < 2 ∧ bmul1 (x % 9223372036854775808 % 2) ≠ 3 ∧ bmul1 (x % 9223372036854775808 % 2) ≠ 3 ∧ x % 9223372036854775808 < 9223372036854775808 then bmul1 (x % 9223372036854775808) else 0) = x % 9223372036854775808 * 2 -/ rw [bmul1_eq _ (by omega), if_pos (by omega), bmul1_eq _ (by omega)]
theorem bminus_rule (x y : ℕ)  : Numerics.bminus x y U U U U U U U U U U U U U U U U = x - y := by
  delta Numerics.bminus Numerics.bminus_1 Numerics.bminus_0; simp only [bsub_eq]; /-> ⊢ (if x ≤ 18446744073709551615 ∧ y ≤ 18446744073709551615 then if (x + (2 ^ 64 - y % 2 ^ 64)) % 2 ^ 64 ≤ x then (x + (2 ^ 64 - y % 2 ^ 64)) % 2 ^ 64 else 0 else x - y) = x - y -/ split_ifs <;> omega
theorem bor1_eq (x y : ℕ)  : Numerics.bor1 x y U U U U U U U U = (x ||| y) % 2 := by
  rw [← pow_one 2, Nat.or_mod_two_pow, pow_one]; delta bor1 bor1_4 bor1_3 bor1_2; dsimp only
  --> ⊢ bisz (bor1_1 (x % 2) (y % 2) U U U U U U U U U U U U U U U U U U U U U U U U) = x % 2 ||| y % 2
  rcases x.mod_two_eq_zero_or_one with a | a <;> rcases y.mod_two_eq_zero_or_one with b | b <;> rw [a, b] <;> rfl
theorem bxor2_eq (x y : ℕ)  : Numerics.bxor2 x y = (x ^^^ y) % 4 := by
  have : (x ^^^ y) / 2 = x / 2 ^^^ y / 2 := @Nat.xor_div_two_pow x y 1
  delta Numerics.bxor2 Numerics.bxor2_1 Numerics.bxor2_0; simp only [bup1_eq, bxor1_eq, ← this]; /-> ⊢ sadd ((x ^^^ y) % 2) ((x ^^^ y) / 2 % 2 % 9223372036854775808 * 2) = (x ^^^ y) % 4 -/ rw [sadd_eq] <;> omega
theorem bmul2_eq (x : ℕ) (h : x < 4611686018427387904) : Numerics.bmul2 x = x * 4 := by
  delta Numerics.bmul2 Numerics.bmul2_1 Numerics.bmul2_0; dsimp only; /-> ⊢ (if x < 4611686018427387904 then bmul1 (bmul1 x) else 0) = x * 4 -/ rw [if_pos h, bmul1_eq x, bmul1_eq] <;> omega

-- Left out here: 14 repetitive declarations (bup2_eq, bxor4_eq, bmul4_eq, …, bxor64_eq).
theorem bor2_eq (x y : ℕ)  : Numerics.bor2 x y U U U U U U U U U U U U U U U U U U U U U U U U U U U U U U U U U U U U U U U U U U U U U U U U U U U U U U U U U U U U U U U U U U U U U U U U U U U U U U U U = (x ||| y) % 4 := by
  have : (x ||| y) / 2 = x / 2 ||| y / 2 := @Nat.or_div_two_pow x y 1
  delta Numerics.bor2 Numerics.bor2_1 Numerics.bor2_0; simp only [bup1_eq, bor1_eq, ← this]; /-> ⊢ sadd ((x ||| y) % 2) ((x ||| y) / 2 % 2 % 9223372036854775808 * 2) = (x ||| y) % 4 -/ rw [sadd_eq] <;> omega
theorem bor4_eq (x y : ℕ)  : Numerics.bor4 x y U U U U U U U U U U U U U U U U U U U U U U U U U U U U U U U U U U U U U U U U U U U U U U U U U U U U U U U U U U U U U U U U U U U U U U U U U U U U U U U U = (x ||| y) % 16 := …  -- left out, as it's much like another proof
theorem bor8_eq (x y : ℕ)  : Numerics.bor8 x y U U U U U U U U U U U U U U U U U U U U U U U U U U U U U U U U U U U U U U U U U U U U U U U U U U U U U U U U U U U U U U U U U U U U U U U U U U U U U U U U = (x ||| y) % 256 := …  -- left out, as it's much like another proof
theorem bor16_eq (x y : ℕ)  : Numerics.bor16 x y U U U U U U U U = (x ||| y) % 65536 := by
  have : (x ||| y) / 256 = x / 256 ||| y / 256 := @Nat.or_div_two_pow x y 8
  delta Numerics.bor16 Numerics.bor16_0 bor16b; delta Numerics.bor16a Numerics.bor16a_1 Numerics.bor16a_0; simp only [ite_self, show ∀ z : ℕ, z % 2 / 2 ≠ 1 by omega, if_false, bup8_eq, bor8_eq, ← this]; /-> ⊢ sadd ((x ||| y) % 256) ((x ||| y) / 256 % 256 % 72057594037927936 * 256) = (x ||| y) % 65536 -/ rw [sadd_eq] <;> omega
theorem bor32_eq (x y : ℕ)  : Numerics.bor32 x y U U U U U U U U U U U U U U U U U U U U U U U U U U U U U U U U U U U U U U U U U U U U U U U U U U U U U U U U U U U U U U U U U U U U U U U U U U U U U U U U = (x ||| y) % 4294967296 := …  -- left out, as it's much like another proof
theorem bor64_eq (x y : ℕ)  : Numerics.bor64 x y U U U U U U U U = (x ||| y) % 18446744073709551616 := …  -- left out, as it's much like another proof
theorem bnot_eq (x : ℕ) (h : x < 2 ^ 64) : Numerics.bnot x = Lang.not x := by
  rw [Numerics.bnot, Lang.not_eq h]; /-> ⊢ 18446744073709551615 - x = 2 ^ 64 - (x + 1) -/ omega
theorem bor64_small (x y : ℕ) (a : x < 2 ^ 64) (b : y < 2 ^ 64) : Numerics.bor64 x y U U U U U U U U = x ||| y := by
  have := Nat.or_lt_two_pow a b; rw [bor64_eq]; /-> this : x ||| y < 2 ^ 64  ⊢ (x ||| y) % 18446744073709551616 = x ||| y -/ omega
theorem band64_small (x y : ℕ) (a : x < 2 ^ 64) (b : y < 2 ^ 64) : Numerics.band64 x y U U U U U U U U = x &&& y := by
  have c := Lang.not_lt a; have d := Lang.not_lt b
  --> c : Lang.not x < 2 ^ 64;  d : Lang.not y < 2 ^ 64
  rw [band64, bnot_eq _ a, bnot_eq _ b, bor64_small _ _ c d, bnot_eq _ (Nat.or_lt_two_pow c d)]
  --> ⊢ Lang.not (Lang.not x ||| Lang.not y) = x &&& y
  refine Nat.eq_of_testBit_eq fun l => ?_
  --> l : ℕ  ⊢ (Lang.not (Lang.not x ||| Lang.not y)).testBit l = (x &&& y).testBit l
  by_cases e : l < 64
  --> e : l < 64
  · cases p : x.testBit l <;> cases q : y.testBit l <;> simp [e, p, q]
  --> e : ¬l < 64
  have : 2 ^ 64 ≤ 2 ^ l := by gcongr <;> omega
  simp [e, Nat.testBit_lt_two_pow, a.trans_le this, b.trans_le this]
theorem bxor64_small (x y : ℕ) (a : x < 2 ^ 64) (b : y < 2 ^ 64) : Numerics.bxor64 x y = x ^^^ y := by
  have := Nat.xor_lt_two_pow a b; rw [bxor64_eq]; /-> this : x ^^^ y < 2 ^ 64  ⊢ (x ^^^ y) % 18446744073709551616 = x ^^^ y -/ omega
theorem borSlow_eq (x y : ℕ)  : Numerics.borSlow x y = x ||| y := by
  fun_induction borSlow with
  --> ⊢ y✝ = 0 ||| y✝
  | case1 => simp
  --> h : ¬x = 0;  ih : borSlow (x / 2) (y / 2) = x / 2 ||| y / 2
  --> ⊢ 2 * borSlow (x / 2) (y / 2) + max (x % 2) (y % 2) = x ||| y
  | case2 x y h ih => have := @Nat.or_div_two x y; have := @Nat.or_mod_two_eq_one x y; /-> this✝ : (x ||| y) / 2 = x / 2 ||| y / 2;  this : (x ||| y) % 2 = 1 ↔ x % 2 = 1 ∨ y % 2 = 1 -/ omega
theorem bor_rule (x y : ℕ)  : Numerics.bor x y = x ||| y := by
  rw [Numerics.bor]; split_ifs; /-> h✝ : x ≤ 18446744073709551615 ∧ y ≤ 18446744073709551615  ⊢ bor64 x y U U U U U U U U = x ||| y -/ exacts [bor64_small _ _ (by omega) (by omega), borSlow_eq ..]
theorem bxorSlow_eq (x y : ℕ)  : Numerics.bxorSlow x y = x ^^^ y := by
  fun_induction bxorSlow with
  --> ⊢ y✝ = 0 ^^^ y✝
  | case1 => simp
  --> h : ¬x = 0;  ih : bxorSlow (x / 2) (y / 2) = x / 2 ^^^ y / 2
  --> ⊢ 2 * bxorSlow (x / 2) (y / 2) + (x + y) % 2 = x ^^^ y
  | case2 x y h ih => have := @Nat.xor_div_two x y; have := @Nat.xor_mod_two_eq_one x y; /-> this✝ : (x ^^^ y) / 2 = x / 2 ^^^ y / 2;  this : (x ^^^ y) % 2 = 1 ↔ ¬(x % 2 = 1 ↔ y % 2 = 1) -/ omega
theorem bxor_rule (x y : ℕ)  : Numerics.bxor x y = x ^^^ y := by
  rw [Numerics.bxor]; split_ifs; /-> h✝ : x ≤ 18446744073709551615 ∧ y ≤ 18446744073709551615  ⊢ bxor64 x y = x ^^^ y -/ exacts [bxor64_small _ _ (by omega) (by omega), bxorSlow_eq ..]
theorem bandSlow_eq (x y : ℕ)  : Numerics.bandSlow x y = x &&& y := by
  fun_induction bandSlow with
  --> ⊢ 0 = 0 &&& y✝
  | case1 => simp
  --> h : ¬x = 0;  ih : bandSlow (x / 2) (y / 2) = x / 2 &&& y / 2
  --> ⊢ 2 * bandSlow (x / 2) (y / 2) + min (x % 2) (y % 2) = x &&& y
  | case2 x y h ih => have := @Nat.and_div_two x y; have := @Nat.and_mod_two_eq_one x y; /-> this✝ : (x &&& y) / 2 = x / 2 &&& y / 2;  this : (x &&& y) % 2 = 1 ↔ x % 2 = 1 ∧ y % 2 = 1 -/ omega
theorem band_rule (x y : ℕ)  : Numerics.band x y = x &&& y := by
  rw [Numerics.band]; split_ifs; /-> h✝ : x ≤ 18446744073709551615 ∧ y ≤ 18446744073709551615  ⊢ band64 x y U U U U U U U U = x &&& y -/ exacts [band64_small _ _ (by omega) (by omega), bandSlow_eq ..]
theorem bflip_rule (x : ℕ)  : Numerics.bflip x = Lang.not x := by
  exact bxor_rule ..
theorem bfar_rule (x : ℕ)  : Numerics.bfar x = x := by
  rfl
theorem bleft_rule (x k : ℕ)  : Numerics.bleft x k = x <<< k := by
  exact (Nat.shiftLeft_eq ..).symm
theorem bright_rule (x k : ℕ)  : Numerics.bright x k = x >>> k := by
  rw [bright, bpow, Nat.shiftRight_eq_div_pow, ite_eq_right_iff]
  --> ⊢ 64 ≤ k ∧ x ≤ 18446744073709551615 → 0 = x / 2 ^ k
  exact fun h => (Nat.div_eq_of_lt (lt_of_lt_of_le (by omega) (Nat.pow_le_pow_right two_pos h.1))).symm
theorem past_rule (T : ℕ → ℕ) (i j : ℕ) : (if j < i then T j else bzero) = Lang.past T i j := rfl
theorem pastReal_rule (T : ℕ → ℝ) (i j : ℕ) : (if j < i then T j else bzero) = Lang.past T i j := by simp [Lang.past, bzero]
theorem back_rule (T : ℕ → ℕ) (i k : ℕ) : (if i ≤ k ∧ U % 6 % 3 = U % 3 ∧ U % 10 % 5 = U % 5 then (if k = 1 then bshrink 0 U U U U U U U U U U U U U U U U U U U U U U U U U U U U U U U U U U U U U U U U U U U U U U U U U U U U U U U U U U U U U U U U U U U U U U U U U U U U U U U U U U U U U U U U U U U U U U U U U U U U U U U U U U U U U U U U U U U U U U U U U U U U U U U U U U U U U U U U U U U U else 0) else T k) = Lang.past T i k := by
  rw [Lang.past, show bshrink 0 U U U U U U U U U U U U U U U U U U U U U U U U U U U U U U U U U U U U U U U U U U U U U U U U U U U U U U U U U U U U U U U U U U U U U U U U U U U U U U U U U U U U U U U U U U U U U U U U U U U U U U U U U U U U U U U U U U U U U U U U U U U U U U U U U U U U U U U U U U U U = 0 from rfl]; /-> ⊢ (if … then if k = 1 then 0 else 0 else T k) = if k < i then T k else 0 -/ split_ifs <;> omega
theorem mark_rule (s n a b : ℕ) : (if s = bmark n then a else b) = Bool.rec b a (s.beq n) := by
  rw [bmark]; cases h : s.beq n; /-> h : s.beq n = false  ⊢ (if s = n then a else b) = Bool.rec b a false -/ exacts [if_neg (Nat.ne_of_beq_eq_false h), if_pos (Nat.eq_of_beq_eq_true h)]
theorem rare_rule (c : Prop) [Decidable c] (a b : ℕ) : (if blate1 1 = 1 ∧ blate1 1 = 1 ∧ c then a else b) = if c then a else b := by simp [blate1]
theorem often_rule (c : Prop) [Decidable c] (a b : ℕ) : (if blate1 1 ≠ 1 ∨ blate1 1 ≠ 1 ∨ c then a else b) = if c then a else b := by simp [blate1]
theorem bwsub_rule (x y : ℕ)  : Numerics.bwsub x y = Src.wsub x y := by
  simp only [bwsub, bsub_eq, Src.wsub, Src.wsub, Lang.word_eq]; /-> ⊢ (x + (2 ^ 64 - y % 2 ^ 64)) % 2 ^ 64 = if y % 2 ^ 64 ≤ x % 2 ^ 64 then x % 2 ^ 64 - y % 2 ^ 64 else 18446744073709551615 - y % 2 ^ 64 + x % 2 ^ 64 + 1 -/ split_ifs <;> omega
theorem bright16v6_rule (x : ℕ)  : Numerics.bright16v6 x = x >>> (16 : ℕ) := by
  rw [show (16 : ℕ) = 16 from rfl]; delta Numerics.bright16v6 Numerics.bright16v6_0; /-> ⊢ x / 65536 = x >>> 16 -/ omega
theorem bright32v7_rule (x : ℕ)  : Numerics.bright32v7 x = x >>> (32 : ℕ) := by
  rw [show (32 : ℕ) = 32 from rfl]; delta Numerics.bright32v7 Numerics.bright32v7_0; omega
theorem bright48v8_rule (x : ℕ)  : Numerics.bright48v8 x = x >>> (48 : ℕ) := by
  rw [show (48 : ℕ) = 48 from rfl]; delta Numerics.bright48v8 Numerics.bright48v8_0; omega
theorem bright40v9_rule (x : ℕ)  : Numerics.bright40v9 x = x >>> (40 : ℕ) := by
  rw [show (40 : ℕ) = 40 from rfl]; delta Numerics.bright40v9 Numerics.bright40v9_0; omega
theorem bright56v10_rule (x : ℕ)  : Numerics.bright56v10 x = x >>> (56 : ℕ) := by
  rw [show (56 : ℕ) = 56 from rfl]; delta Numerics.bright56v10 Numerics.bright56v10_0; omega
theorem bleft32v11_rule (x : ℕ)  : Numerics.bleft32v11 x = x <<< (32 : ℕ) := by
  rw [show (32 : ℕ) = 32 from rfl]; delta Numerics.bleft32v11 Numerics.bleft32v11_0; /-> ⊢ x * 4294967296 = x <<< 32 -/ omega

-- Left out here: 40 repetitive declarations (bleft48v12_rule, bleft16v13_rule, bright22v14_rule, …, bleft30v51_rule).
theorem shl16v52_rule (x : ℕ)  : Numerics.shl16v52 x = Src.shl x (16 : ℕ) := by
  rw [show (16 : ℕ) = 16 from rfl]; delta Numerics.shl16v52 Numerics.shl16v52_0; rw [Lang.shl_eq, bup16_eq]; /-> ⊢ x % 281474976710656 * 65536 = x <<< 16 % 2 ^ 64 -/ omega
theorem bwadd_rule (x y : ℕ)  : Numerics.bwadd x y = Src.wadd x y := by
  simp only [bwadd, bsub_eq, Src.wadd, Src.wsub, Lang.word_eq]; split_ifs <;> omega
theorem bright9v53_rule (x : ℕ)  : Numerics.bright9v53 x = x >>> (9 : ℕ) := by
  rw [show (9 : ℕ) = 9 from rfl]; delta Numerics.bright9v53 Numerics.bright9v53_0; omega
theorem bmul3_eq (x : ℕ) (h : x < 2305843009213693952) : Numerics.bmul3 x = x * 8 := …  -- left out, as it's much like another proof
theorem bmul5_eq (x : ℕ) (h : x < 576460752303423488) : Numerics.bmul5 x = x * 32 := …  -- left out, as it's much like another proof
theorem bmul10_eq (x : ℕ) (h : x < 18014398509481984) : Numerics.bmul10 x = x * 1024 := …  -- left out, as it's much like another proof
theorem bup10_eq (x : ℕ)  : Numerics.bup10 x U U U U U U U U U U U U U U U U U U U U U U U U = x % 18014398509481984 * 1024 := …  -- left out, as it's much like another proof
theorem shl10v54_rule (x : ℕ)  : Numerics.shl10v54 x = Src.shl x (10 : ℕ) := …  -- left out, as it's much like another proof
theorem bmul20_eq (x : ℕ) (h : x < 17592186044416) : Numerics.bmul20 x = x * 1048576 := …  -- left out, as it's much like another proof
theorem bup20_eq (x : ℕ)  : Numerics.bup20 x U U U U U U U U U U U U U U U U U U U U U U U U = x % 17592186044416 * 1048576 := …  -- left out, as it's much like another proof
theorem shl20v55_rule (x : ℕ)  : Numerics.shl20v55 x = Src.shl x (20 : ℕ) := …  -- left out, as it's much like another proof
theorem bright30v56_rule (x : ℕ)  : Numerics.bright30v56 x = x >>> Numerics.langLit33 := by
  rw [show Numerics.langLit33 = 30 from rfl]; delta Numerics.bright30v56 Numerics.bright30v56_0; omega
theorem bright40v57_rule (x : ℕ)  : Numerics.bright40v57 x = x >>> Numerics.langLit34 := …  -- left out, as it's much like another proof
theorem bright50v58_rule (x : ℕ)  : Numerics.bright50v58 x = x >>> Numerics.langLit35 := …  -- left out, as it's much like another proof
theorem bright30v59_rule (x : ℕ)  : Numerics.bright30v59 x = x >>> Numerics.langLit36 := …  -- left out, as it's much like another proof
theorem bright40v60_rule (x : ℕ)  : Numerics.bright40v60 x = x >>> Numerics.langLit37 := …  -- left out, as it's much like another proof
theorem bright50v61_rule (x : ℕ)  : Numerics.bright50v61 x = x >>> Numerics.langLit38 := …  -- left out, as it's much like another proof
theorem bright1v62_rule (x : ℕ)  : Numerics.bright1v62 x = x >>> (1 : ℕ) := by
  rw [show (1 : ℕ) = 1 from rfl]; delta Numerics.bright1v62 Numerics.bright1v62_0; omega
theorem bright0v63_rule (x : ℕ)  : Numerics.bright0v63 x = x >>> Numerics.langLit40 := …  -- left out, as it's much like another proof
theorem bbelow_rule (x y : ℕ)  : Numerics.bbelow x y = Src.below x y := by
  delta bbelow Src.below; delta Numerics.bLt Numerics.bLt_1 Numerics.bLt_0; delta Numerics.bGt Numerics.bGt_1 Numerics.bGt_0; delta Numerics.bLtE Numerics.bLtE_1 Numerics.bLtE_0
  --> ⊢ (if x ≤ 18446744073709551615 ∧ y ≤ 18446744073709551615 then have a := x; have b := y; have a_1 := b; have b := a; bisz (have a := a_1; have b := b; bEq a (bmin a b)) else if x < y then 1 else 0) = if x < y then 1 else 0
  have : bisz 0 = 1 ∧ bisz 1 = 0 ∧ bmin y x = min x y := ⟨rfl, rfl, by dsimp only [bmin]; /-> ⊢ (if y < x then y else x) = min x y -/ split_ifs <;> omega⟩
  simp only [bEq_eq]; /-> ⊢ (if … then bisz (if y % 2 ^ 64 = bmin y x % 2 ^ 64 then 1 else 0) else if x < y then 1 else 0) = if x < y then 1 else 0 -/ split_ifs <;> omega
theorem bright60v64_rule (x : ℕ)  : Numerics.bright60v64 x = x >>> Numerics.langLit42 := …  -- left out, as it's much like another proof
theorem bmul7_eq (x : ℕ) (h : x < 144115188075855872) : Numerics.bmul7 x = x * 128 := …  -- left out, as it's much like another proof
theorem bmul15_eq (x : ℕ) (h : x < 562949953421312) : Numerics.bmul15 x = x * 32768 := …  -- left out, as it's much like another proof
theorem bmul30_eq (x : ℕ) (h : x < 17179869184) : Numerics.bmul30 x = x * 1073741824 := …  -- left out, as it's much like another proof
theorem bup30_eq (x : ℕ)  : Numerics.bup30 x U U U U U U U U U U U U U U U U U U U U U U U U = x % 17179869184 * 1073741824 := …  -- left out, as it's much like another proof
theorem shl30v65_rule (x : ℕ)  : Numerics.shl30v65 x = Src.shl x (30 : ℕ) := …  -- left out, as it's much like another proof
theorem bright10v66_rule (x : ℕ)  : Numerics.bright10v66 x = x >>> Numerics.langLit43 := …  -- left out, as it's much like another proof
theorem bright61v67_rule (x : ℕ)  : Numerics.bright61v67 x = x >>> Numerics.langLit45 := …  -- left out, as it's much like another proof
theorem shl10v68_rule (x : ℕ)  : Numerics.shl10v68 x = Src.shl x Numerics.langLit43 := by
  rw [show Numerics.langLit43 = 10 from rfl]; delta Numerics.shl10v68 Numerics.shl10v68_0; rw [Lang.shl_eq, bup10_eq]; omega

-- Left out here: 31 repetitive declarations (bright20v69_rule, bright62v70_rule, shl20v71_rule, …, shl4v85_rule).
theorem ror56v86_rule (x : ℕ)  : Numerics.ror56v86 x = Src.ror x Numerics.langLit97 := by
  rw [show Numerics.langLit97 = 56 from rfl]; delta Numerics.ror56v86 Numerics.ror56v86_0; /-> ⊢ sadd (bup8 x U U U U U U U U U U U U U U U U U U U U U U U U) (bword x / 72057594037927936) = Src.ror x 56 -/ rw [Src.ror, Lang.rol_eq _ (by omega), bup8_eq, bword_eq, sadd_eq] <;> omega

-- Left out here: 12 repetitive declarations (bmul12_eq, bmul24_eq, bup24_eq, …, bright48v90_rule).
theorem rol16v91_rule (x : ℕ)  : Numerics.rol16v91 x = Src.rol x (16 : ℕ) := by
  rw [show (16 : ℕ) = 16 from rfl]; delta Numerics.rol16v91 Numerics.rol16v91_0; /-> ⊢ sadd (bup16 x U U U U U U U U U U U U U U U U U U U U U U U U) (bword x / 281474976710656) = Src.rol x 16 -/ rw [Lang.rol_eq _ (by omega), bup16_eq, bword_eq, sadd_eq] <;> omega
theorem bright32v92_rule (x : ℕ)  : Numerics.bright32v92 x = x >>> Numerics.langLit102 := …  -- left out, as it's much like another proof
theorem bright16v93_rule (x : ℕ)  : Numerics.bright16v93 x = x >>> Numerics.langLit103 := …  -- left out, as it's much like another proof
theorem bright0v94_rule (x : ℕ)  : Numerics.bright0v94 x = x >>> Numerics.langLit104 := …  -- left out, as it's much like another proof
theorem ror56v95_rule (x : ℕ)  : Numerics.ror56v95 x = Src.ror x (56 : ℕ) := by
  rw [show (56 : ℕ) = 56 from rfl]; delta Numerics.ror56v95 Numerics.ror56v95_0; rw [Src.ror, Lang.rol_eq _ (by omega), bup8_eq, bword_eq, sadd_eq] <;> omega

-- Left out here: 39 repetitive declarations (ror24v96_rule, shl40v97_rule, bmul25_eq, …, shl48v113_rule).
theorem bscale1_eq (x : ℕ)  : Numerics.bscale1 x = x * 2 % 2 ^ 64 := by
  delta Numerics.bscale1 Numerics.bscale1_1 Numerics.bscale1_0; simp only [bsub_eq]; /-> ⊢ (x + (2 ^ 64 - (0 + (2 ^ 64 - x % 2 ^ 64)) % 2 ^ 64 % 2 ^ 64)) % 2 ^ 64 = x * 2 % 2 ^ 64 -/ omega
theorem bscale4_eq (x : ℕ)  : Numerics.bscale4 x = x * 16 % 2 ^ 64 := by
  delta Numerics.bscale4 Numerics.bscale4_1 Numerics.bscale4_0; simp only [bscale1_eq]; /-> ⊢ x * 2 % 2 ^ 64 * 2 % 2 ^ 64 * 2 % 2 ^ 64 * 2 % 2 ^ 64 = x * 16 % 2 ^ 64 -/ omega
theorem bscale16_eq (x : ℕ)  : Numerics.bscale16 x = x * 65536 % 2 ^ 64 := …  -- left out, as it's much like another proof
theorem bhigh_eq (x : ℕ)  : Numerics.bhigh x = x / 65536 := by
  delta Numerics.bhigh Numerics.bhigh_0; /-> ⊢ x / 65536 = x / 65536 -/ rfl
theorem bfence_rule (x : ℕ)  : Numerics.bfence x U U U U U U U U = x := by
  delta Numerics.bfence Numerics.bfence_1 Numerics.bfence_0; simp only [bxor64_eq, bscale16_eq, bhigh_eq]; split_ifs; swap; /-> h✝ : ¬x ≤ 18446744073709551615  ⊢ x = x -/ rfl
  --> h✝ : x ≤ 18446744073709551615
  --> ⊢ (x / 65536 * 65536 % 2 ^ 64 ^^^ x % 65536) % 18446744073709551616 = x
  rw [Nat.mod_eq_of_lt (a := _ * _) (by omega)]
  --> ⊢ (x / 65536 * 65536 ^^^ x % 65536) % 18446744073709551616 = x
  have b := @Nat.xor_mod_two_pow (x / 65536 * 65536) (x % 65536) 16
  --> b : (x / 65536 * 65536 ^^^ x % 65536) % 2 ^ 16 = x / 65536 * 65536 % 2 ^ 16 ^^^ x % 65536 % 2 ^ 16
  have a := @Nat.xor_div_two_pow (x / 65536 * 65536) (x % 65536) 16
  --> a : (x / 65536 * 65536 ^^^ x % 65536) / 2 ^ 16 = x / 65536 * 65536 / 2 ^ 16 ^^^ x % 65536 / 2 ^ 16
  simp at a b; /-> a : (x / 65536 * 65536 ^^^ x % 65536) / 65536 = x / 65536;  b : (x / 65536 * 65536 ^^^ x % 65536) % 65536 = x % 65536 -/ omega
theorem bwmul_rule (x y z u0 u1 u2 u3 u4 u5 u6 u7 u8 u9 u10 u11 u12 u13 u14 u15 u16 u17 u18 u19 u20 u21 u22 u23 u24 u25 u26 u27 u28 u29 u30 u31 : ℕ)  : Numerics.bwmul x y z u0 u1 u2 u3 u4 u5 u6 u7 u8 u9 u10 u11 u12 u13 u14 u15 u16 u17 u18 u19 u20 u21 u22 u23 u24 u25 u26 u27 u28 u29 u30 u31 = Src.wmul x y z := by
  have a x : bscale16 x = Src.shl x 16 := by rw [bscale16_eq, Lang.shl_eq]; /-> ⊢ x * 65536 % 2 ^ 64 = x <<< 16 % 2 ^ 64 -/ omega
  delta Numerics.bwmul Numerics.bwmul_1 Numerics.bwmul_0 Src.wmul; /-> ⊢ (have a := x; have b := y % 65536; have c := z % 65536; have l := a % 65536; have h := a / 65536; bfence (bwadd (bwsub (l * b) (l * c)) (bscale16 (bwsub (h * b) (h * c)))) U U U U U U U U) = have r' := (y % 65536, z % 65536, x % 65536, x / 65536); have b := r'.1; have c := r'.2.1; have l := r'.2.2.1; have h := r'.2.2.2; Src.wadd (Src.wsub (l * b) (l * c)) (Src.shl (Src.wsub (h * b) (h * c)) 16) -/ simp only [a, bfence_rule, bwadd_rule, bwsub_rule]
theorem shl8v114_rule (x : ℕ)  : Numerics.shl8v114 x = Src.shl x (8 : ℕ) := …  -- left out, as it's much like another proof
theorem bright13v115_rule (x : ℕ)  : Numerics.bright13v115 x = x >>> (13 : ℕ) := …  -- left out, as it's much like another proof
theorem bright0v116_rule (x : ℕ)  : Numerics.bright0v116 x = x >>> Numerics.langLit139 := …  -- left out, as it's much like another proof
theorem bright48v117_rule (x : ℕ)  : Numerics.bright48v117 x = x >>> Numerics.langLit142 := …  -- left out, as it's much like another proof
theorem bright0v118_rule (x : ℕ)  : Numerics.bright0v118 x = x >>> Numerics.langLit145 := …  -- left out, as it's much like another proof
theorem bright48v119_rule (x : ℕ)  : Numerics.bright48v119 x = x >>> Numerics.langLit148 := …  -- left out, as it's much like another proof
theorem bright0v120_rule (x : ℕ)  : Numerics.bright0v120 x = x >>> Numerics.langLit151 := …  -- left out, as it's much like another proof
theorem bright48v121_rule (x : ℕ)  : Numerics.bright48v121 x = x >>> Numerics.langLit154 := …  -- left out, as it's much like another proof
theorem bright0v122_rule (x : ℕ)  : Numerics.bright0v122 x = x >>> Numerics.langLit157 := …  -- left out, as it's much like another proof
theorem bright48v123_rule (x : ℕ)  : Numerics.bright48v123 x = x >>> Numerics.langLit160 := …  -- left out, as it's much like another proof
theorem bpin_rule (x : ℕ)  : Numerics.bpin x U U U U U U U U = x := by
  delta Numerics.bpin Numerics.bpin_0; simp only [bsub_eq, bup1_eq]; /-> ⊢ (if x ≤ 18446744073709551615 then (x % 9223372036854775808 * 2 + (2 ^ 64 - x % 2 ^ 64)) % 2 ^ 64 else x) = x -/ split_ifs <;> omega

-- Left out here: 33 repetitive declarations (bup3_eq, shl3v124_rule, bright35v125_rule, …, shl48v146_rule).
theorem bleft0v147_rule (x : ℕ)  : Numerics.bleft0v147 x = x <<< Numerics.langLit192 := by
  rw [show Numerics.langLit192 = 0 from rfl]; delta Numerics.bleft0v147 Numerics.bleft0v147_0; /-> ⊢ x * 1 = x <<< 0 -/ omega

-- Left out here: 111 repetitive declarations (bleft20v148_rule, bleft40v149_rule, bright1v150_rule, …, shl32v238_rule).
end Fast
namespace SP

abbrev Z4 := Fin 4 → ℤ
abbrev R4 := Fin 4 → ℝ

structure IsSurf (h : Z4 → ℤ) : Prop where
  mono : Monotone h
  shift : ∀ x, h (x + 1) = h x + 1

theorem IsSurf.add_const {h : Z4 → ℤ} (H : IsSurf h) (x : Z4) (k : ℤ) :
    h (fun i => x i + k) = h x + k := by
  have step (k : ℤ) : h (fun i => x i + (k + 1)) = h (fun i => x i + k) + 1 := by
    rw [← H.shift]; congr 1; ext i; /-> i : Fin 4  ⊢ x i + (k + 1) = ((fun i => x i + k) + 1) i -/ simp [add_assoc]
  induction k using Int.induction_on with
  --> ⊢ (h fun i => x i + 0) = h x + 0
  | zero => simp
  --> k : ℕ;  ih : (h fun i => x i + ↑k) = h x + ↑k  ⊢ (h fun i => x i + (↑k + 1)) = h x + (↑k + 1)
  | succ k ih => rw [step, ih, add_assoc]
  --> k : ℕ;  ih : (h fun i => x i + -↑k) = h x + -↑k  ⊢ (h fun i => x i + (-↑k - 1)) = h x + (-↑k - 1)
  | pred k ih => have := step (-k - 1); rw [sub_add_cancel, ih] at this; /-> this : h x + -↑k = (h fun i => x i + (-↑k - 1)) + 1 -/ omega

theorem isSurf_iff {h : Z4 → ℤ} :
    IsSurf h ↔ ∀ (x y : Z4) (k : ℤ), (∀ i, x i ≤ y i + k) → h x ≤ h y + k := by
  refine ⟨fun H x y k hk => H.add_const y k ▸ H.mono hk, fun H => ⟨fun x y hxy => ?_, fun x => ?_⟩⟩
  --> H : ∀ (x y : Z4) (k : ℤ), (∀ (i : Fin 4), x i ≤ y i + k) → h x ≤ h y + k;  x y : Z4;  hxy : x ≤ y
  --> ⊢ h x ≤ h y
  · simpa using H x y 0 fun i => by simpa using hxy i
  --> H : ∀ (x y : Z4) (k : ℤ), (∀ (i : Fin 4), x i ≤ y i + k) → h x ≤ h y + k;  x : Z4
  --> ⊢ h (x + 1) = h x + 1
  · have := H (x + 1) x 1 (by simp)
    --> this : h (x + 1) ≤ h x + 1
    have := H x (x + 1) (-1) (by simp)
    --> this : h x ≤ h (x + 1) + -1
    omega

theorem IsSurf.le {h : Z4 → ℤ} (H : IsSurf h) (x y : Z4) (k : ℤ) (hk : ∀ i, x i ≤ y i + k) :
    h x ≤ h y + k := isSurf_iff.1 H x y k hk

/-- The directions `i` for which the edge from `x` to `x + eᵢ` crosses a tile. -/
def tiles (h : Z4 → ℤ) (x : Z4) : Finset (Fin 4) := {i | h (x + Pi.single i 1) ≠ h x}

theorem IsSurf.step {h : Z4 → ℤ} (H : IsSurf h) (x : Z4) (i : Fin 4) :
    h (x + Pi.single i 1) = h x + if i ∈ tiles h x then 1 else 0 := by
  have := H.le (x + Pi.single i 1) x 1 fun j => by by_cases e : j = i <;> simp [e]
  --> this : h (x + Pi.single i 1) ≤ h x + 1
  have := H.le x (x + Pi.single i 1) 0 fun j => by by_cases e : j = i <;> simp [e]
  --> this : h x ≤ h (x + Pi.single i 1) + 0
  simp only [tiles, Finset.mem_filter, Finset.mem_univ, true_and]
  --> ⊢ h (x + Pi.single i 1) = h x + if h (x + Pi.single i 1) ≠ h x then 1 else 0
  split_ifs <;> omega

theorem IsSurf.sum_tiles {h : Z4 → ℤ} (H : IsSurf h) (μ : R4) (x : Z4) :
    ∑ i ∈ tiles h x, μ i = ∑ i, μ i * (h (x + Pi.single i 1) - h x : ℝ) := by
  simp [H.step]

/-- No two points of `R` are in the same column. -/
def Distinct (R : Finset Z4) : Prop := ∀ x ∈ R, ∀ y ∈ R, ∀ k : ℤ, (∀ i, y i = x i + k) → k = 0

open Classical in
/-- The tile patterns that a surface can show on `R`. -/
noncomputable def Pat (R : Finset Z4) : Finset (R → Finset (Fin 4)) :=
  {t | ∃ h, IsSurf h ∧ ∀ x : R, t x = tiles h x}

theorem mem_Pat {R : Finset Z4} {t : R → Finset (Fin 4)} :
    t ∈ Pat R ↔ ∃ h, IsSurf h ∧ ∀ x : R, t x = tiles h x := by
  classical
  simp only [Pat, Finset.mem_filter, Finset.mem_univ, true_and]

/-- The partition function with a free boundary, where a tile of type `i` weighs `exp (-μ i)`. -/
noncomputable def Zfree (μ : R4) (R : Finset Z4) : ℝ :=
  ∑ t ∈ Pat R, Real.exp (-∑ x, ∑ i ∈ t x, μ i)

/-- The pressure per column. It equals `max_p σ p - μ ⬝ᵥ p`, but we never need that. -/
noncomputable def Press (μ : R4) : ℝ :=
  sInf ((fun R => Real.log (Zfree μ R) / R.card) '' {R | Distinct R ∧ R.Nonempty})

theorem exp_le_Zfree (μ : R4) (R : Finset Z4) (i : Fin 4) : Real.exp (-μ i * R.card) ≤ Zfree μ R := by
  have : (fun _ => {i}) ∈ Pat R := mem_Pat.2 ⟨fun x => x i, ⟨fun _ _ h => h i, fun _ => rfl⟩, fun x => by
    --> x : ↥R  ⊢ {i} = tiles (fun x => x i) ↑x
    ext j; /-> j : Fin 4  ⊢ j ∈ {i} ↔ j ∈ tiles (fun x => x i) ↑x -/ simp [tiles, Pi.single_apply, eq_comm]⟩
  --> this : (fun x => {i}) ∈ Pat R
  exact le_trans (by simp [mul_comm]) (Finset.single_le_sum (fun _ _ => (Real.exp_pos _).le) this)

theorem Zfree_pos (μ : R4) (R : Finset Z4) : 0 < Zfree μ R :=
  (Real.exp_pos _).trans_le (exp_le_Zfree μ R 0)

theorem le_Press {μ : R4} {c : ℝ} (h : ∀ R, Distinct R → R.Nonempty → Real.exp (c * R.card) ≤ Zfree μ R) :
    c ≤ Press μ := by
  refine le_csInf ⟨_, {0}, ⟨by simp [Distinct, eq_comm], by simp⟩, rfl⟩ ?_
  --> ⊢ ∀ b ∈ (fun R => Real.log (Zfree μ R) / ↑R.card) '' {R | Distinct R ∧ R.Nonempty}, c ≤ b
  rintro _ ⟨R, ⟨h1, h2⟩, rfl⟩
  --> R : Finset Z4;  h1 : Distinct R;  h2 : R.Nonempty  ⊢ c ≤ (fun R => Real.log (Zfree μ R) / ↑R.card) R
  exact (le_div_iff₀ (by exact_mod_cast h2.card_pos)).2 ((Real.le_log_iff_exp_le (Zfree_pos μ R)).2 (h R h1 h2))

theorem neg_le_Press (μ : R4) (i : Fin 4) : -μ i ≤ Press μ := le_Press fun R _ _ => exp_le_Zfree μ R i

theorem exp_Press_le (μ : R4) {R : Finset Z4} (h : Distinct R) : Real.exp (Press μ * R.card) ≤ Zfree μ R := by
  rcases R.eq_empty_or_nonempty with rfl | h2
  --> h : Distinct ∅  ⊢ Real.exp (Press μ * ↑∅.card) ≤ Zfree μ ∅
  · simpa using exp_le_Zfree μ ∅ 0
  --> h2 : R.Nonempty
  rw [← Real.le_log_iff_exp_le (Zfree_pos μ R), ← le_div_iff₀ (by exact_mod_cast h2.card_pos)]
  --> ⊢ Press μ ≤ Real.log (Zfree μ R) / ↑R.card
  refine csInf_le ⟨-μ 0, ?_⟩ ⟨R, ⟨h, h2⟩, rfl⟩
  --> ⊢ -μ 0 ∈ lowerBounds ((fun R => Real.log (Zfree μ R) / ↑R.card) '' {R | Distinct R ∧ R.Nonempty})
  rintro _ ⟨R, ⟨h1, h2⟩, rfl⟩
  --> h : Distinct R✝;  h2✝ : R✝.Nonempty;  h1 : Distinct R
  --> ⊢ -μ 0 ≤ (fun R => Real.log (Zfree μ R) / ↑R.card) R
  exact (le_div_iff₀ (by exact_mod_cast h2.card_pos)).2 ((Real.le_log_iff_exp_le (Zfree_pos μ R)).2 (exp_le_Zfree μ R 0))

/-- Tube coordinates for a field: `fld l₁ l₃ ν ⬝ᵥ p = ν (p₀ + p₁) + l₁ (p₀ - p₁) / 2 + l₃ (p₂ - p₃) / 2`. -/
noncomputable def fld (l₁ l₃ ν : ℝ) : R4 := ![ν + l₁ / 2, ν - l₁ / 2, l₃ / 2, -l₃ / 2]

end SP

end

section -- LMacro.Good


/-! Local modifications of down-sets of `ℤ⁴`, and the rates `Good p s` at which a plane can be modified. -/

namespace SP
open Filter
open Matrix hiding J

/-- The columns within `C` of the parallelepiped spanned by `K` times the first three rows of `B` (the last is `1`). -/
def Prism (B : Matrix (Fin 4) (Fin 4) ℤ) (C : ℝ) (K : ℕ) : Set Z4 :=
  {x | ∃ k : R4, (∀ j, j ≠ 3 → 0 ≤ k j ∧ k j ≤ K) ∧ ∀ i, |x i - ∑ j, k j * B j i| ≤ C}

namespace LM

def Small (r : ℕ) : Set Z4 := {y | ∀ i, |y i| ≤ r}

theorem zero_small (r : ℕ) : 0 ∈ Small r := fun i => by simp

def dot (p : R4) (y : Z4) : ℝ := ∑ i, p i * y i

@[simp] theorem dot_add (p : R4) (x y : Z4) : dot p (x + y) = dot p x + dot p y := by
  simp [dot, mul_add, Finset.sum_add_distrib]

@[simp] theorem dot_sub (p : R4) (x y : Z4) : dot p (x - y) = dot p x - dot p y := by
  simp [dot, mul_sub]

@[simp] theorem dot_single (p : R4) (i : Fin 4) (k : ℤ) : dot p (Pi.single i k) = p i * k := by
  simp [dot, Pi.single_apply]

/-- Every down-set that agrees with `I` on `Ω` has `exp w` modifications inside `Ω`. -/
def Many (I Ω : Set Z4) (w : ℝ) : Prop :=
  ∀ J, IsLowerSet J → (∀ x ∈ Ω, x ∈ J ↔ x ∈ I) →
    ∃ F : Finset (Set Z4), Real.exp w ≤ F.card ∧ ∀ K ∈ F, IsLowerSet K ∧ ∀ x ∉ Ω, x ∈ K ↔ x ∈ J

variable {I Ω Ω' : Set Z4} {w w' s : ℝ} {p : R4}

theorem Many.mono (h : Many I Ω w) (h1 : Ω ⊆ Ω') (h2 : w' ≤ w) : Many I Ω' w' := fun J hJ e =>
  let ⟨F, a, b⟩ := h J hJ fun x hx => e x (h1 hx)
  ⟨F, (Real.exp_le_exp.2 h2).trans a, fun K hK => ⟨(b K hK).1, fun x hx => (b K hK).2 x fun h => hx (h1 h)⟩⟩

theorem Many.zero : Many I Ω 0 := fun J hJ _ => ⟨{J}, by simp, by simpa⟩

theorem Many.union (h : Many I Ω w) (h' : Many I Ω' w') (d : Disjoint Ω Ω') : Many I (Ω ∪ Ω') (w + w') := by
  classical
  intro J hJ e
  --> J : Set Z4;  hJ : IsLowerSet J;  e : ∀ x ∈ Ω ∪ Ω', x ∈ J ↔ x ∈ I
  --> ⊢ ∃ F, Real.exp (w + w') ≤ ↑F.card ∧ ∀ K ∈ F, IsLowerSet K ∧ ∀ x ∉ Ω ∪ Ω', x ∈ K ↔ x ∈ J
  obtain ⟨F, a, b⟩ := h J hJ fun x hx => e x (.inl hx)
  --> F : Finset (Set Z4);  a : Real.exp w ≤ ↑F.card;  b : ∀ K ∈ F, IsLowerSet K ∧ ∀ x ∉ Ω, x ∈ K ↔ x ∈ J
  choose! G c f using fun K hK => h' K (b K hK).1 fun x hx =>
    ((b K hK).2 x (d.notMem_of_mem_right hx)).trans (e x (.inr hx))
  --> G : Set Z4 → Finset (Set Z4);  c : ∀ K ∈ F, Real.exp w' ≤ ↑(G K).card
  --> f : ∀ K ∈ F, ∀ K_1 ∈ G K, IsLowerSet K_1 ∧ ∀ x ∉ Ω', x ∈ K_1 ↔ x ∈ K
  refine ⟨F.biUnion G, ?_, by grind⟩
  --> ⊢ Real.exp (w + w') ≤ ↑(F.biUnion G).card
  rw [Finset.card_biUnion, Nat.cast_sum, Real.exp_add]
  --> ⊢ Real.exp w * Real.exp w' ≤ ∑ x ∈ F, ↑(G x).card
  · grw [← Finset.sum_le_sum c, a]; /-> ⊢ ↑F.card * Real.exp w' ≤ ∑ i ∈ F, Real.exp w' -/ simp
  --> ⊢ (↑F).PairwiseDisjoint G
  · refine fun K hK K' hK' ne => Finset.disjoint_left.2 fun M hM hM' => ne (Set.ext fun x => ?_)
    --> K : Set Z4;  hK : K ∈ ↑F;  K' : Set Z4;  hK' : K' ∈ ↑F;  ne : K ≠ K';  M : Set Z4;  hM : M ∈ G K
    --> hM' : M ∈ G K';  x : Z4  ⊢ x ∈ K ↔ x ∈ K'
    by_cases hx : x ∈ Ω
    --> hx : x ∈ Ω
    · rw [← (f K hK M hM).2 x (d.notMem_of_mem_left hx), (f K' hK' M hM').2 x (d.notMem_of_mem_left hx)]
    --> hx : x ∉ Ω
    · rw [(b K hK).2 x hx, (b K' hK').2 x hx]

theorem Many.sum {ι : Type} {S : Finset ι} {U : ι → Set Z4} {v : ι → ℝ} (h : ∀ i ∈ S, Many I (U i) (v i))
    (d : ∀ i ∈ S, ∀ j ∈ S, ∀ x ∈ U i, x ∈ U j → i = j) : Many I (⋃ i ∈ S, U i) (∑ i ∈ S, v i) := by
  classical
  induction S using Finset.induction with
  --> h : ∀ i ∈ ∅, Many I (U i) (v i);  d : ∀ i ∈ ∅, ∀ j ∈ ∅, ∀ x ∈ U i, x ∈ U j → i = j
  --> ⊢ Many I (⋃ i ∈ ∅, U i) (∑ i ∈ ∅, v i)
  | empty => exact .zero
  | insert i S hi ih =>
    --> i : ι;  hi : i ∉ S
    --> ih : (∀ i ∈ S, Many I (U i) (v i)) → (∀ i ∈ S, ∀ j ∈ S, ∀ x ∈ U i, x ∈ U j → i = j) → Many I (⋃ i ∈ S, U i) (∑ i ∈ S, v i)
    --> h : ∀ i_1 ∈ insert i S, Many I (U i_1) (v i_1)
    --> d : ∀ i_1 ∈ insert i S, ∀ j ∈ insert i S, ∀ x ∈ U i_1, x ∈ U j → i_1 = j
    --> ⊢ Many I (⋃ i_1 ∈ insert i S, U i_1) (∑ i ∈ insert i S, v i)
    rw [Finset.sum_insert hi, Finset.set_biUnion_insert]
    --> ⊢ Many I (U i ∪ ⋃ x ∈ S, U x) (v i + ∑ x ∈ S, v x)
    refine (h i (by simp)).union (ih (by grind) (by grind)) ?_
    --> ⊢ Disjoint (U i) (⋃ x ∈ S, U x)
    simp only [Set.disjoint_left, Set.mem_iUnion]; /-> ⊢ ∀ ⦃a : Z4⦄, a ∈ U i → ¬∃ i, ∃ (_ : i ∈ S), a ∈ U i -/ grind

/-- A down-set whose boundary is within `C` of the plane. -/
def Flat (p : R4) (C : ℝ) (J : Set Z4) : Prop :=
  IsLowerSet J ∧ ∀ a, (a ∈ J → dot p a ≤ C) ∧ (a ∉ J → -C ≤ dot p a)

theorem patch {C θ : ℝ} {r : ℕ} (hr : ∀ i, C + 1 < p i * r) {F : Finset (Set Z4)} (hw : Real.exp w ≤ F.card)
    (hF : ∀ J ∈ F, Flat p C J) {A : Finset Z4} (hA : ∀ J ∈ F, ∀ K ∈ F, (∀ a ∈ A, a ∈ J ↔ a ∈ K) → J = K)
    (x : Z4) (h0 : 0 ≤ θ) (h1 : θ < 1) (hI : ∀ a ∈ A, ∀ y ∈ Small r, x + a + y ∈ I ↔ θ + dot p a + dot p y < 0) :
    Many I {z | ∃ a ∈ A, z - (x + a) ∈ Small r} w := by
  classical
  intro J hJ e
  --> J : Set Z4;  hJ : IsLowerSet J;  e : ∀ x_1 ∈ {z | ∃ a ∈ A, z - (x + a) ∈ Small r}, x_1 ∈ J ↔ x_1 ∈ I
  --> ⊢ ∃ F, Real.exp w ≤ ↑F.card ∧ ∀ K ∈ F, IsLowerSet K ∧ ∀ x_1 ∉ …, x_1 ∈ K ↔ x_1 ∈ J
  have key (a) (ha : a ∈ A) (i) (k : ℤ) (hk : |k| ≤ r) : x + a + Pi.single i k ∈ J ↔ θ + dot p a + p i * k < 0 := by
    have : Pi.single i k ∈ Small r := fun j => by by_cases h : j = i <;> simp [h, hk]
    rw [e _ ⟨a, ha, by simpa⟩, hI a ha _ this, dot_single]
  let g (K : Set Z4) : Set Z4 := {z | (z ∈ J ∨ ∃ a ∈ A, a ∈ K ∧ z ≤ x + a) ∧ ∀ a ∈ A, x + a ≤ z → a ∈ K}
  have hg (K) (hK : K ∈ F) (a) (ha : a ∈ A) : x + a ∈ g K ↔ a ∈ K :=
    ⟨fun h => h.2 a ha le_rfl, fun h => ⟨.inr ⟨a, ha, h, le_rfl⟩, fun b _ hb => (hF K hK).1 (by simpa using hb) h⟩⟩
  refine ⟨F.image g, ?_, Finset.forall_mem_image.2 fun K hK => ⟨fun u v huv h => ?_, fun z hz => ?_⟩⟩
  --> ⊢ Real.exp w ≤ ↑(Finset.image g F).card
  · rwa [Finset.card_image_of_injOn fun K hK K' hK' h => hA K hK K' hK' fun a ha => by
      --> K : Set Z4;  hK : K ∈ ↑F;  K' : Set Z4;  hK' : K' ∈ ↑F;  h : g K = g K';  a : Z4;  ha : a ∈ A
      --> ⊢ a ∈ K ↔ a ∈ K'
      rw [← hg K hK a ha, h, hg K' hK' a ha]]
  --> K : Set Z4;  hK : K ∈ F;  u v : Z4;  huv : v ≤ u;  h : u ∈ g K  ⊢ v ∈ g K
  · exact ⟨h.1.imp (hJ huv) fun ⟨a, b, c, d⟩ => ⟨a, b, c, huv.trans d⟩, fun a ha b => h.2 a ha (b.trans huv)⟩
  --> K : Set Z4;  hK : K ∈ F;  z : Z4;  hz : z ∉ {z | ∃ a ∈ A, z - (x + a) ∈ Small r}  ⊢ z ∈ g K ↔ z ∈ J
  have far (a) (ha : a ∈ A) : ∃ i, r < |z i - (x i + a i)| := by simp [Small] at hz; /-> hz : ∀ x_1 ∈ A, ∃ x_2, ↑r < |z x_2 - (x x_2 + x_1 x_2)| -/ exact hz a ha
  refine ⟨fun h => h.1.elim id fun ⟨a, ha, b, c⟩ => ?_, fun h => ⟨.inl h, fun a ha c => by_contra fun b => ?_⟩⟩
  --> h : z ∈ g K;  x✝ : ∃ a ∈ A, a ∈ K ∧ z ≤ x + a;  a : Z4;  ha : a ∈ A;  b : a ∈ K;  c : z ≤ x + a
  --> ⊢ z ∈ J
  all_goals obtain ⟨i, hi⟩ := far a ha
  --> i : Fin 4;  hi : ↑r < |z i - (x i + a i)|
  · refine hJ (fun j => ?_) ((key a ha i (-r) (by simp)).2 (by push_cast; /-> ⊢ θ + dot p a + p i * -↑r < 0 -/ linarith [hr i, ((hF K hK).2 a).1 b]))
    --> j : Fin 4  ⊢ z j ≤ (x + a + Pi.single i (-↑r)) j
    have := c j; simp [Pi.single_apply] at this ⊢; clear * - this hi; /-> this : z j ≤ x j + a j  ⊢ z j ≤ x j + a j + if j = i then -↑r else 0 -/ grind
  --> h : z ∈ J;  c : x + a ≤ z;  b : a ∉ K;  i : Fin 4;  hi : ↑r < |z i - (x i + a i)|  ⊢ False
  · refine absurd ((key a ha i r (by simp)).1 (hJ (fun j => ?_) h)) (by push_cast; /-> ⊢ ¬θ + dot p a + p i * ↑r < 0 -/ linarith [hr i, ((hF K hK).2 a).2 b])
    --> j : Fin 4  ⊢ (x + a + Pi.single i ↑r) j ≤ z j
    have := c j; simp [Pi.single_apply] at this ⊢; clear * - this hi; /-> this : x j + a j ≤ z j  ⊢ (x j + a j + if j = i then ↑r else 0) ≤ z j -/ grind

theorem colour (A : Matrix (Fin 4) (Fin 4) ℤ) (hA : A.det ≠ 0) (G : Finset Z4) :
    ∃ S ⊆ G, (G.card : ℝ) / A.det.natAbs ≤ S.card ∧ ∀ x ∈ S, ∀ y ∈ S, ∃ n, n ᵥ* A = x - y := by
  classical
  let N := LinearMap.range (toLin' Aᵀ)
  have h : A.det.natAbs = Nat.card (Z4 ⧸ N) := by
    rw [← det_transpose, ← LinearMap.det_toLin']
    --> ⊢ (LinearMap.det (toLin' Aᵀ)).natAbs = Nat.card (Z4 ⧸ N)
    exact N.natAbs_det_equiv (LinearEquiv.ofInjective _ (mulVec_injective_of_det_ne_zero (by simpa)))
  have : Finite (Z4 ⧸ N) := Nat.finite_of_card_ne_zero (by omega)
  have := Fintype.ofFinite (Z4 ⧸ N)
  --> this : Fintype (Z4 ⧸ N)
  obtain ⟨c, -, hc⟩ := Finset.exists_le_card_fiber_of_nsmul_le_card_of_maps_to (s := G) (f := N.mkQ)
    (b := (G.card : ℝ) / A.det.natAbs) (fun _ _ => Finset.mem_univ _) Finset.univ_nonempty (by
      --> ⊢ Finset.univ.card • (↑G.card / ↑A.det.natAbs) ≤ ↑G.card
      rw [Finset.card_univ, ← Nat.card_eq_fintype_card, ← h, nsmul_eq_mul, mul_div_cancel₀ _ (by positivity)])
  --> c : (Fin 4 → ℤ) ⧸ N;  hc : ↑G.card / ↑A.det.natAbs ≤ ↑{x ∈ G | N.mkQ x = c}.card
  refine ⟨_, Finset.filter_subset _ _, hc, fun x hx y hy => ?_⟩
  --> x : Z4;  hx : x ∈ {x ∈ G | N.mkQ x = c};  y : Z4;  hy : y ∈ {x ∈ G | N.mkQ x = c}
  simpa [N, mulVec_transpose] using
    (Submodule.Quotient.eq N).1 ((Finset.mem_filter.1 hx).2.trans (Finset.mem_filter.1 hy).2.symm)

def GoodAt (p : R4) (s : ℝ) (r : ℕ) : Prop := ∀ (I Ω : Set Z4) (G : Finset Z4) (t : Z4 → ℝ), Distinct G →
  (∀ x ∈ G, ∀ y ∈ Small r, x - ⌊t x⌋ + y ∈ Ω ∧ (x - ⌊t x⌋ + y ∈ I ↔ t x - ⌊t x⌋ + dot p y < 0)) → Many I Ω (s * G.card)

/-- Each column around which `I` is a half-space of slope `p` gives entropy `s`. -/
def Good (p : R4) (s : ℝ) : Prop := ∀ᶠ r in atTop, GoodAt p s r

theorem good_nonpos (h : s ≤ 0) : Good p s :=
  .of_forall fun _ _ _ G _ _ _ => Many.zero.mono le_rfl (mul_nonpos_of_nonpos_of_nonneg h G.card.cast_nonneg)

theorem coord_bound (B : Matrix (Fin 4) (Fin 4) ℤ) (hB : B.det ≠ 0) (C : ℝ) :
    ∃ D : ℕ, ∀ v : R4, (∀ i, |∑ j, v j * B j i| ≤ C) → ∀ j, |v j| < D := by
  let A : Matrix (Fin 4) (Fin 4) ℝ := B.map (↑)
  have : IsUnit A.det := by rw [← Int.cast_det]; /-> ⊢ IsUnit ↑B.det -/ simpa
  obtain ⟨D, hD⟩ := (eventually_all.2 fun j =>
    tendsto_natCast_atTop_atTop.eventually_gt_atTop (∑ i, C * |A⁻¹ i j|)).exists
  --> D : ℕ;  hD : ∀ (i : Fin 4), ∑ i_1, C * |A⁻¹ i_1 i| < ↑D
  refine ⟨D, fun v hv j => lt_of_le_of_lt ?_ (hD j)⟩
  --> v : R4;  hv : ∀ (i : Fin 4), |∑ j, v j * ↑(B j i)| ≤ C;  j : Fin 4  ⊢ |v j| ≤ ∑ i, C * |A⁻¹ i j|
  rw [show v = v ᵥ* A ᵥ* A⁻¹ by simp [mul_nonsing_inv _ this], vecMul, dotProduct]
  --> ⊢ |∑ i, (v ᵥ* A) i * A⁻¹ i j| ≤ ∑ i, C * |A⁻¹ i j|
  refine (Finset.abs_sum_le_sum_abs (G := ℝ) _ _).trans (Finset.sum_le_sum fun i _ => ?_)
  --> i : Fin 4;  x✝ : i ∈ Finset.univ  ⊢ |(v ᵥ* A) i * A⁻¹ i j| ≤ C * |A⁻¹ i j|
  rw [abs_mul]; gcongr; /-> ⊢ |(v ᵥ* A) i| ≤ C -/ exact hv i

theorem good_of_flat (hp : ∀ i, 0 < p i) (B : Matrix (Fin 4) (Fin 4) ℤ) (h3 : B 3 = 1) (hB : B.det ≠ 0) {C E s' : ℝ}
    (H : ∃ᶠ K : ℕ in atTop, ∃ F : Finset (Set Z4), Real.exp (s' * B.det.natAbs * K ^ 3 - E * K ^ 2) ≤ F.card ∧
      (∀ J ∈ F, Flat p C J) ∧ ∀ J ∈ F, ∀ J' ∈ F, (∀ a ∈ Prism B C K, a ∈ J ↔ a ∈ J') → J = J')
    (hs : s < s') : Good p s := by
  classical
  rcases le_total s 0 with h0 | h0
  --> h0 : s ≤ 0
  · exact good_nonpos h0
  --> h0 : 0 ≤ s
  obtain ⟨r, hr⟩ := (eventually_all.2 fun i =>
    (tendsto_natCast_atTop_atTop.const_mul_atTop (hp i)).eventually_gt_atTop (C + 1)).exists
  --> r : ℕ;  hr : ∀ (i : Fin 4), C + 1 < p i * ↑r
  obtain ⟨D, hD⟩ := coord_bound B hB (2 * C + 2 * r)
  --> D : ℕ
  --> hD : ∀ (v : R4), (∀ (i : Fin 4), |∑ j, v j * ↑(B j i)| ≤ 2 * C + 2 * ↑r) → ∀ (j : Fin 4), |v j| < ↑D
  have : ∀ᶠ e in nhds (0 : ℝ), s * B.det.natAbs * (1 + D * e) ^ 3 < s' * B.det.natAbs - E * e :=
    ContinuousAt.eventually_lt (by fun_prop) (by fun_prop) (by simp [hB, hs])
  obtain ⟨K, ⟨F, hc, hF, hA⟩, hK, K0⟩ :=
    (H.and_eventually ((tendsto_inv_atTop_nhds_zero_nat.eventually this).and (eventually_gt_atTop 0))).exists
  --> K : ℕ;  F : Finset (Set Z4);  hc : Real.exp (s' * ↑B.det.natAbs * ↑K ^ 3 - E * ↑K ^ 2) ≤ ↑F.card
  --> hF : ∀ J ∈ F, Flat p C J;  hA : ∀ J ∈ F, ∀ J' ∈ F, (∀ a ∈ Prism B C K, a ∈ J ↔ a ∈ J') → J = J'
  --> hK : s * ↑B.det.natAbs * (1 + ↑D * (↑K)⁻¹) ^ 3 < s' * ↑B.det.natAbs - E * (↑K)⁻¹;  K0 : 0 < K
  have hw : Real.exp (s * ((K + D) ^ 3 * B.det.natAbs)) ≤ F.card := by
    grw [← hc, Real.exp_le_exp]; field_simp at hK; /-> hK : s * ↑B.det.natAbs * (↑K + ↑D) ^ 3 < ↑K ^ 2 * (↑B.det.natAbs * ↑K * s' - E)  ⊢ s * ((↑K + ↑D) ^ 3 * ↑B.det.natAbs) ≤ s' * ↑B.det.natAbs * ↑K ^ 3 - E * ↑K ^ 2 -/ linarith
  obtain ⟨A, hAP, hA⟩ : ∃ A : Finset Z4, (∀ a ∈ A, a ∈ Prism B C K) ∧
      ∀ J ∈ F, ∀ J' ∈ F, (∀ a ∈ A, a ∈ J ↔ a ∈ J') → J = J' := by
    have this (J J') : ∃ a, J ∈ F → J' ∈ F → (a ∈ Prism B C K → (a ∈ J ↔ a ∈ J')) → J = J' := by
      by_contra! h; /-> h : ∀ (a : Z4), J ∈ F ∧ J' ∈ F ∧ (a ∈ Prism B C K → (a ∈ J ↔ a ∈ J')) ∧ J ≠ J'  ⊢ False -/ exact (h 0).2.2.2 (hA J (h 0).1 J' (h 0).2.1 fun a => (h a).2.2.1)
    choose a ha using this
    --> this : ∀ᶠ (e : ℝ) in nhds 0, s * ↑B.det.natAbs * (1 + ↑D * e) ^ 3 < s' * ↑B.det.natAbs - E * e
    --> a : Set Z4 → Set Z4 → Z4
    --> ha : ∀ (J J' : Set Z4), J ∈ F → J' ∈ F → (a J J' ∈ Prism B C K → (a J J' ∈ J ↔ a J J' ∈ J')) → J = J'
    exact ⟨(F.image₂ a F).filter (· ∈ Prism B C K), by simp, fun J hJ J' hJ' h => ha J J' hJ hJ' fun h' =>
      h _ (Finset.mem_filter.2 ⟨Finset.mem_image₂_of_mem hJ hJ', h'⟩)⟩
  filter_upwards [A.eventually_all.2 fun a _ => eventually_all.2 fun i =>
    tendsto_natCast_atTop_atTop.eventually_ge_atTop (|a i| + r)] with R hR I Ω G t hG hI
  --> R : ℕ;  hR : ∀ i ∈ A, ∀ (i_1 : Fin 4), |i i_1| + ↑r ≤ ↑R;  I Ω : Set Z4;  G : Finset Z4;  t : Z4 → ℝ
  --> hG : Distinct G
  --> hI : ∀ x ∈ G, ∀ y ∈ Small R, x - ↑⌊t x⌋ + y ∈ Ω ∧ (x - ↑⌊t x⌋ + y ∈ I ↔ t x - ↑⌊t x⌋ + dot p y < 0)
  --> ⊢ Many I Ω (s * ↑G.card)
  replace hI (x hx a) (ha : a ∈ A) (y) (hy : y ∈ Small r) :=
    hI x hx (a + y) fun i => by grw [← hR a ha i, ← hy i]; /-> x : Z4;  hx : x ∈ G;  a : Z4;  ha : a ∈ A;  y : Z4;  hy : y ∈ Small r;  i : Fin 4  ⊢ |(a + y) i| ≤ |a i| + |y i| -/ exact abs_add_le _ _
  --> hI : ∀ x ∈ G, ∀ a ∈ A, ∀ y ∈ Small r, x - ↑⌊t x⌋ + (a + y) ∈ Ω ∧ (x - ↑⌊t x⌋ + (a + y) ∈ I ↔ t x - ↑⌊t x⌋ + dot p (a + y) < 0)
  let M : Z4 := fun j => if j = 3 then 1 else K + D
  have hM : (diagonal M * B).det.natAbs = (K + D) ^ 3 * B.det.natAbs := by
    simp [M, Fin.prod_univ_four, Int.natAbs_mul, pow_succ, hB]; /-> ⊢ (↑K + ↑D).natAbs * (↑K + ↑D).natAbs * (↑K + ↑D).natAbs = (K + D) * (K + D) * (K + D) -/ rfl
  obtain ⟨S, hS, hS1, hS2⟩ := colour (diagonal M * B) (Int.natAbs_ne_zero.1 (by rw [hM]; positivity)) G
  --> S : Finset Z4;  hS : S ⊆ G;  hS1 : ↑G.card / ↑(diagonal M * B).det.natAbs ≤ ↑S.card
  --> hS2 : ∀ x ∈ S, ∀ y ∈ S, ∃ n, n ᵥ* (diagonal M * B) = x - y
  refine (Many.sum (S := S) (fun x hx => patch hr hw hF hA (x - ⌊t x⌋) (Int.fract_nonneg (t x)) (Int.fract_lt_one _)
    fun a ha y hy => by simpa [add_assoc] using (hI x (hS hx) a ha y hy).2) ?_).mono ?_ ?_
  --> ⊢ ∀ i ∈ S, ∀ j ∈ S, ∀ x ∈ {z | ∃ a ∈ A, z - (i - ↑⌊t i⌋ + a) ∈ Small r}, x ∈ {z | ∃ a ∈ A, z - (j - ↑⌊t j⌋ + a) ∈ Small r} → i = j
  · rintro x hx x' hx' z ⟨a, ha, hy⟩ ⟨a', ha', hy'⟩
    --> x : Z4;  hx : x ∈ S;  x' : Z4;  hx' : x' ∈ S;  z a : Z4;  ha : a ∈ A
    --> hy : z - (x - ↑⌊t x⌋ + a) ∈ Small r;  a' : Z4;  ha' : a' ∈ A;  hy' : z - (x' - ↑⌊t x'⌋ + a') ∈ Small r
    --> ⊢ x = x'
    obtain ⟨n, hn⟩ := hS2 x hx x' hx'
    --> n : Fin 4 → ℤ;  hn : n ᵥ* (diagonal M * B) = x - x'
    obtain ⟨k, hk, he⟩ := hAP a ha
    --> k : R4;  hk : ∀ (j : Fin 4), j ≠ 3 → 0 ≤ k j ∧ k j ≤ ↑K
    --> he : ∀ (i : Fin 4), |↑(a i) - ∑ j, k j * ↑(B j i)| ≤ C
    obtain ⟨k', hk', he'⟩ := hAP a' ha'
    --> k' : R4;  hk' : ∀ (j : Fin 4), j ≠ 3 → 0 ≤ k' j ∧ k' j ≤ ↑K
    --> he' : ∀ (i : Fin 4), |↑(a' i) - ∑ j, k' j * ↑(B j i)| ≤ C
    replace hn (i) := congrFun hn i
    --> hn : ∀ (i : Fin 4), (n ᵥ* (diagonal M * B)) i = (x - x') i
    simp [vecMul, dotProduct, Fin.sum_univ_four, M, h3] at hn
    --> hn : ∀ (i : Fin 4), n 0 * ((↑K + ↑D) * B 0 i) + n 1 * ((↑K + ↑D) * B 1 i) + n 2 * ((↑K + ↑D) * B 2 i) + n 3 = x i - x' i
    have := hD (fun j => n j * M j + k j - k' j + if j = 3 then (⌊t x'⌋ - ⌊t x⌋ : ℝ) else 0) fun i => by
      --> i : Fin 4
      --> ⊢ |∑ j, (↑(n j) * ↑(M j) + k j - k' j + if j = 3 then ↑⌊t x'⌋ - ↑⌊t x⌋ else 0) * ↑(B j i)| ≤ 2 * C + 2 * ↑r
      have h := And.intro (hy i) (And.intro (hy' i) (hn i))
      --> h : |(z - (x - ↑⌊t x⌋ + a)) i| ≤ ↑r ∧ |(z - (x' - ↑⌊t x'⌋ + a')) i| ≤ ↑r ∧ n 0 * ((↑K + ↑D) * B 0 i) + n 1 * ((↑K + ↑D) * B 1 i) + n 2 * ((↑K + ↑D) * B 2 i) + n 3 = x i - x' i
      have h' := And.intro (he i) (he' i)
      --> h' : |↑(a i) - ∑ j, k j * ↑(B j i)| ≤ C ∧ |↑(a' i) - ∑ j, k' j * ↑(B j i)| ≤ C
      simp [Fin.sum_univ_four, M, h3, abs_le] at h h' ⊢
      --> h : (x i - ⌊t x⌋ + a i ≤ z i + ↑r ∧ z i ≤ ↑r + (x i - ⌊t x⌋ + a i)) ∧ (x' i - ⌊t x'⌋ + a' i ≤ z i + ↑r ∧ z i ≤ ↑r + (x' i - ⌊t x'⌋ + a' i)) ∧ …
      --> h' : (k 0 * ↑(B 0 i) + k 1 * ↑(B 1 i) + k 2 * ↑(B 2 i) + k 3 ≤ ↑(a i) + C ∧ ↑(a i) ≤ C + (k 0 * ↑(B 0 i) + k 1 * ↑(B 1 i) + k 2 * ↑(B 2 i) + k 3)) ∧ k' 0 * ↑(B 0 i) + k' 1 * ↑(B 1 i) + k' 2 * ↑(B 2 i) + k' 3 ≤ ↑(a' i) + C ∧ ↑(a' i) ≤ C + (k' 0 * ↑(B 0 i) + k' 1 * ↑(B 1 i) + k' 2 * ↑(B 2 i) + k' 3)
      --> ⊢ -(2 * ↑r) ≤ (↑(n 0) * (↑K + ↑D) + k 0 - k' 0) * ↑(B 0 i) + (↑(n 1) * (↑K + ↑D) + k 1 - k' 1) * ↑(B 1 i) + (↑(n 2) * (↑K + ↑D) + k 2 - k' 2) * ↑(B 2 i) + (↑(n 3) + k 3 - k' 3 + (↑⌊t x'⌋ - ↑⌊t x⌋)) + 2 * C ∧ (↑(n 0) * (↑K + ↑D) + k 0 - k' 0) * ↑(B 0 i) + (↑(n 1) * (↑K + ↑D) + k 1 - k' 1) * ↑(B 1 i) + (↑(n 2) * (↑K + ↑D) + k 2 - k' 2) * ↑(B 2 i) + (↑(n 3) + k 3 - k' 3 + (↑⌊t x'⌋ - ↑⌊t x⌋)) ≤ 2 * C + 2 * ↑r
      rify at h
      --> h : (↑(x i) - ↑⌊t x⌋ + ↑(a i) ≤ ↑(z i) + ↑r ∧ ↑(z i) ≤ ↑r + (↑(x i) - ↑⌊t x⌋ + ↑(a i))) ∧ (↑(x' i) - ↑⌊t x'⌋ + ↑(a' i) ≤ ↑(z i) + ↑r ∧ ↑(z i) ≤ ↑r + (↑(x' i) - ↑⌊t x'⌋ + ↑(a' i))) ∧ ↑(n 0) * ((↑K + ↑D) * ↑(B 0 i)) + ↑(n 1) * ((↑K + ↑D) * ↑(B 1 i)) + ↑(n 2) * ((↑K + ↑D) * ↑(B 2 i)) + ↑(n 3) = ↑(x i) - ↑(x' i)
      constructor <;> linarith [h.1.1, h.1.2, h.2.1.1, h.2.1.2, h.2.2, h'.1.1, h'.1.2, h'.2.1, h'.2.2]
    --> this : ∀ (j : Fin 4), |↑(n j) * ↑(M j) + k j - k' j + if j = 3 then ↑⌊t x'⌋ - ↑⌊t x⌋ else 0| < ↑D
    have n0 (j) (hj : j ≠ 3) : n j = 0 := by
      have := abs_lt.1 (this j)
      --> this : (-↑D < …) ∧ (↑(n j) * ↑(M j) + k j - k' j + if j = 3 then ↑⌊t x'⌋ - ↑⌊t x⌋ else 0) < ↑D
      simp [M, hj] at this
      --> this : k' j < ↑D + (↑(n j) * (↑K + ↑D) + k j) ∧ ↑(n j) * (↑K + ↑D) + k j - k' j < ↑D
      rw [← Int.abs_lt_one_iff, abs_lt]; rify
      --> ⊢ -1 < ↑(n j) ∧ ↑(n j) < 1
      constructor <;> nlinarith only [hk j hj, hk' j hj, this, D.cast_nonneg (α := ℝ)]
    simp [n0] at hn
    --> hn : ∀ (i : Fin 4), n 3 = x i - x' i
    have := hG x' (hS hx') x (hS hx) (n 3) fun i => by linarith [hn i]
    --> this : n 3 = 0
    ext i; /-> i : Fin 4  ⊢ x i = x' i -/ linarith [hn i]
  --> ⊢ ⋃ i ∈ S, {z | ∃ a ∈ A, z - (i - ↑⌊t i⌋ + a) ∈ Small r} ⊆ Ω
  · refine Set.iUnion₂_subset fun x hx z ⟨a, ha, hy⟩ => ?_
    --> x : Z4;  hx : x ∈ S;  z : Z4;  x✝ : z ∈ {z | ∃ a ∈ A, z - (x - ↑⌊t x⌋ + a) ∈ Small r};  a : Z4
    --> ha : a ∈ A;  hy : z - (x - ↑⌊t x⌋ + a) ∈ Small r  ⊢ z ∈ Ω
    simpa [← add_assoc] using (hI x (hS hx) a ha _ hy).1
  --> ⊢ s * ↑G.card ≤ ∑ i ∈ S, s * ((↑K + ↑D) ^ 3 * ↑B.det.natAbs)
  · rw [hM, div_le_iff₀ (by positivity)] at hS1
    --> hS1 : ↑G.card ≤ ↑S.card * ↑((K + D) ^ 3 * B.det.natAbs)
    grw [hS1, Finset.sum_const, nsmul_eq_mul]; push_cast; /-> ⊢ s * (↑S.card * ((↑K + ↑D) ^ 3 * ↑B.det.natAbs)) ≤ ↑S.card * (s * ((↑K + ↑D) ^ 3 * ↑B.det.natAbs)) -/ linarith

theorem Good.perm (h : Good p s) (σ : Equiv.Perm (Fin 4)) : Good (p ∘ σ) s := by
  classical
  filter_upwards [h] with r h I Ω G t hG hI J hJ e
  --> r : ℕ;  h : GoodAt p s r;  I Ω : Set Z4;  G : Finset Z4;  t : Z4 → ℝ;  hG : Distinct G
  --> hI : ∀ x ∈ G, ∀ y ∈ Small r, x - ↑⌊t x⌋ + y ∈ Ω ∧ (x - ↑⌊t x⌋ + y ∈ I ↔ t x - ↑⌊t x⌋ + dot (p ∘ ⇑σ) y < 0)
  --> J : Set Z4;  hJ : IsLowerSet J;  e : ∀ x ∈ Ω, x ∈ J ↔ x ∈ I
  --> ⊢ ∃ F, Real.exp (s * ↑G.card) ≤ ↑F.card ∧ ∀ K ∈ F, IsLowerSet K ∧ ∀ x ∉ Ω, x ∈ K ↔ x ∈ J
  have inv (x : Z4) : (x ∘ σ.symm) ∘ σ = x := by ext; /-> x✝ : Fin 4  ⊢ ((x ∘ ⇑(Equiv.symm σ)) ∘ ⇑σ) x✝ = x x✝ -/ simp
  obtain ⟨F, a, b⟩ := h ((· ∘ σ) ⁻¹' I) ((· ∘ σ) ⁻¹' Ω) (G.image (· ∘ σ.symm)) (fun x => t (x ∘ σ))
    (Finset.forall_mem_image.2 fun x hx => Finset.forall_mem_image.2 fun y hy k hk =>
      hG x hx y hy k fun i => by simpa using hk (σ i))
    (Finset.forall_mem_image.2 fun x hx y hy => by
      --> x : Fin 4 → ℤ;  hx : x ∈ G;  y : Z4;  hy : y ∈ Small r
      --> ⊢ x ∘ ⇑(Equiv.symm σ) - ↑⌊t ((x ∘ ⇑(Equiv.symm σ)) ∘ ⇑σ)⌋ + y ∈ (fun x => x ∘ ⇑σ) ⁻¹' Ω ∧ (x ∘ ⇑(Equiv.symm σ) - ↑⌊t ((x ∘ ⇑(Equiv.symm σ)) ∘ ⇑σ)⌋ + y ∈ (fun x => x ∘ ⇑σ) ⁻¹' I ↔ t ((x ∘ ⇑(Equiv.symm σ)) ∘ ⇑σ) - ↑⌊t ((x ∘ ⇑(Equiv.symm σ)) ∘ ⇑σ)⌋ + dot p y < 0)
      have (k : ℤ) : (x ∘ σ.symm - (k : Z4) + y) ∘ σ = x - (k : Z4) + y ∘ σ := by ext; /-> x✝ : Fin 4  ⊢ ((x ∘ ⇑(Equiv.symm σ) - ↑k + y) ∘ ⇑σ) x✝ = (x - ↑k + y ∘ ⇑σ) x✝ -/ simp
      rw [show dot p y = dot (p ∘ σ) (y ∘ σ) from (Equiv.sum_comp σ _).symm]
      --> ⊢ … ∧ (… ↔ … + dot (p ∘ ⇑σ) (y ∘ ⇑σ) < 0)
      simpa only [inv, Set.mem_preimage, this] using hI x hx (y ∘ σ) fun i => hy _)
    ((· ∘ σ) ⁻¹' J) (hJ.preimage fun x y h i => h _) fun x hx => e _ hx
  --> F : Finset (Set Z4)
  --> a : Real.exp (s * ↑(Finset.image (fun x => x ∘ ⇑(Equiv.symm σ)) G).card) ≤ ↑F.card
  --> b : ∀ K ∈ F, IsLowerSet K ∧ ∀ x ∉ (fun x => x ∘ ⇑σ) ⁻¹' Ω, x ∈ K ↔ x ∈ (fun x => x ∘ ⇑σ) ⁻¹' J
  rw [Finset.card_image_of_injective _ σ.symm.surjective.injective_comp_right] at a
  --> a : Real.exp (s * ↑G.card) ≤ ↑F.card
  refine ⟨F.image ((· ∘ σ.symm) ⁻¹' ·), ?_, Finset.forall_mem_image.2 fun K hK =>
    ⟨(b K hK).1.preimage fun x y h i => h _, fun x => by simpa [inv] using (b K hK).2 (x ∘ σ.symm)⟩⟩
  --> ⊢ Real.exp (s * ↑G.card) ≤ ↑(Finset.image (fun x => (fun x => x ∘ ⇑(Equiv.symm σ)) ⁻¹' x) F).card
  rwa [Finset.card_image_of_injective _ σ.symm.injective.surjective_comp_right.preimage_injective]

theorem count_le (L : ℕ) : Real.log (Problem.count L) ≤ 2 * (L : ℝ) ^ 3 := by
  let g (h : {h : Fin L × Fin L × Fin L → Fin (L + 1) // Antitone h}) (i j k : Fin L) : Fin (2 * L) :=
    ⟨k + L - h.1 (i, j, k), by omega⟩
  have hg (h i j) : StrictMono (g h i j) := fun k k' hk => by
    --> h : { h // Antitone h };  i j k k' : Fin L;  hk : k < k'  ⊢ g h i j k < g h i j k'
    have := @h.2 (i, j, k) (i, j, k') (by simp [hk.le]); simp only [g, Fin.mk_lt_mk]; /-> this : ↑h (i, j, k') ≤ ↑h (i, j, k)  ⊢ ↑k + L - ↑(↑h (i, j, k)) < ↑k' + L - ↑(↑h (i, j, k')) -/ omega
  have : Problem.count L ≤ _ := Nat.card_le_card_of_injective (fun h i j => Set.range (g h i j)) fun h h' e => by
    --> h h' : { h // Antitone h }
    --> e : (fun h i j => Set.range (g h i j)) h = (fun h i j => Set.range (g h i j)) h'  ⊢ h = h'
    ext ⟨i, j, k⟩
    --> i j k : Fin L  ⊢ ↑(↑h (i, j, k)) = ↑(↑h' (i, j, k))
    have := congrFun (((hg h i j).range_inj (hg h' i j)).1 (congrFun₂ e i j)) k
    --> this : g h i j k = g h' i j k
    simp only [g, Fin.mk.injEq] at this; /-> this : ↑k + L - ↑(↑h (i, j, k)) = ↑k + L - ↑(↑h' (i, j, k)) -/ omega
  --> this : Problem.count L ≤ Nat.card (Fin L → Fin L → Set (Fin (2 * L)))
  have h0 : 0 < Problem.count L := @Nat.card_pos _ ⟨⟨fun _ => 0, antitone_const⟩⟩ _
  grw [this]; simp
  --> ⊢ ↑L * (↑L * (2 * ↑L * Real.log 2)) ≤ 2 * ↑L ^ 3
  grw [Real.log_le_sub_one_of_pos two_pos]; /-> ⊢ ↑L * (↑L * (2 * ↑L * (2 - 1))) ≤ 2 * ↑L ^ 3 -/ linarith

theorem Many.le_count {R : ℕ} (h : Many I (Small R) w) (hI : IsLowerSet I) :
    w ≤ Real.log (Problem.count (2 * R + 1)) := by
  classical
  obtain ⟨F, a, b⟩ := h I hI (by simp)
  --> F : Finset (Set Z4);  a : Real.exp w ≤ ↑F.card
  --> b : ∀ K ∈ F, IsLowerSet K ∧ ∀ x ∉ Small R, x ∈ K ↔ x ∈ I
  suffices F.card ≤ Problem.count (2 * R + 1) by
    --> this : F.card ≤ Problem.count (2 * R + 1)
    rw [← Real.log_exp w]; gcongr; /-> ⊢ Real.exp w ≤ ↑(Problem.count (2 * R + 1)) -/ grw [a, this]
  let T := Fin (2 * R + 1)
  let pt (u : T × T × T) (k : T) : Z4 := fun i => (![u.1, u.2.1, u.2.2, k] i).1 - R
  have hpt {u v k l} (h : u ≤ v) (h' : k ≤ l) : pt u k ≤ pt v l := fun i => by
    --> u v : T × T × T;  k l : T;  h : u ≤ v;  h' : k ≤ l;  i : Fin 4  ⊢ pt u k i ≤ pt v l i
    fin_cases i <;> simp [pt, T, h.1, h.2.1, h.2.2, h']
  let g (K : F) (u) : Finset T := {k | pt u k ∈ K.1}
  have hg (K u k) : pt u k ∈ K.1 ↔ k < (g K u).card :=
    (Fin.lt_card_filter_univ_iff_apply_of_imp _ fun _ _ h => (b K K.2).1 (hpt le_rfl h)).symm
  rw [← Nat.card_eq_finsetCard]
  --> ⊢ Nat.card ↥F ≤ Problem.count (2 * R + 1)
  refine Nat.card_le_card_of_injective (fun K => ⟨fun u => ⟨(g K u).card, Nat.lt_succ_of_le (card_finset_fin_le _)⟩,
    fun u v h => Finset.card_le_card (s := g K v) (t := g K u) fun k => by
      --> K : ↥F;  u v : Fin (2 * R + 1) × Fin (2 * R + 1) × Fin (2 * R + 1);  h : u ≤ v;  k : T
      --> ⊢ k ∈ g K v → k ∈ g K u
      simpa [g] using (b K K.2).1 (hpt h (le_refl k))⟩) fun K K' e => ?_
  --> K K' : ↥F
  --> e : (fun K => ⟨fun u => ⟨(g K u).card, ⋯⟩, ⋯⟩) K = (fun K => ⟨fun u => ⟨(g K u).card, ⋯⟩, ⋯⟩) K'
  --> ⊢ K = K'
  replace e (u) : (g K u).card = (g K' u).card := congrArg (fun h => (h.1 u).1) e
  ext x
  --> x : Z4  ⊢ x ∈ ↑K ↔ x ∈ ↑K'
  by_cases hx : x ∈ Small R
  --> hx : x ∈ Small R
  · have this (i) : ∃ u : T, x i = u.1 - R := have := abs_le.1 (hx i); ⟨⟨(x i + R).toNat, by omega⟩, by simp; /-> i : Fin 4;  this : -↑R ≤ x i ∧ x i ≤ ↑R  ⊢ x i = max (x i + ↑R) 0 - ↑R -/ omega⟩
    choose u hu using this
    --> u : Fin 4 → T;  hu : ∀ (i : Fin 4), x i = ↑↑(u i) - ↑R
    rw [show x = pt (u 0, u 1, u 2) (u 3) by ext i; fin_cases i <;> exact hu _, hg, hg, e]
  --> hx : x ∉ Small R
  · rw [(b K K.2).2 x hx, (b K' K'.2).2 x hx]

end LM
end SP

end

section -- Base.Ent


/-! The surface entropy `Ent`. The interface is at the end; `Prism` is at the top of LMacro/Good.lean. -/

namespace SP
open Filter
namespace LM

variable {p q : R4} {s s' u : ℝ}

theorem abs_dot_le (hp : p ∈ stdSimplex ℝ _) {r y} (hy : y ∈ Small r) : |dot p y| ≤ r := by
  rw [← one_mul (r : ℝ), ← hp.2, Finset.sum_mul, dot]
  --> ⊢ |∑ i, p i * ↑(y i)| ≤ ∑ i, p i * ↑r
  refine (Finset.abs_sum_le_sum_abs _ _).trans (Finset.sum_le_sum fun i _ => ?_)
  --> i : Fin 4;  x✝ : i ∈ Finset.univ  ⊢ |p i * ↑(y i)| ≤ p i * ↑r
  rw [abs_mul, abs_of_nonneg (hp.1 i)]
  --> ⊢ p i * |↑(y i)| ≤ p i * ↑r
  exact mul_le_mul_of_nonneg_left (mod_cast hy i) (hp.1 i)

theorem dot_mono (hp : ∀ i, 0 ≤ p i) {x y : Z4} (h : x ≤ y) : dot p x ≤ dot p y :=
  Finset.sum_le_sum fun i _ => mul_le_mul_of_nonneg_left (mod_cast h i) (hp i)

theorem dot_int (hp : ∑ i, p i = 1) (k : ℤ) : dot p k = k := by simp [dot, ← Finset.sum_mul, hp]

noncomputable def Cube (K : ℕ) : Finset Z4 := Fintype.piFinset fun i => Finset.Ico 0 (if i = 3 then 1 else K)

theorem card_cube (K : ℕ) : (Cube K).card = K ^ 3 := by simp [Cube, Fin.prod_univ_four, pow_succ]

theorem mem_cube {K x} (h : x ∈ Cube K) (i) : 0 ≤ x i ∧ x i < if i = 3 then 1 else (K : ℤ) :=
  Finset.mem_Ico.1 (Fintype.mem_piFinset.1 h i)

theorem distinct_cube {K G} (h : G ⊆ Cube K) : Distinct G := fun x hx y hy k hk => by
  --> ⊢ k = 0
  have := mem_cube (h hx) 3; have := mem_cube (h hy) 3; have := hk 3; /-> this✝¹ : 0 ≤ x 3 ∧ x 3 < if 3 = 3 then 1 else ↑K;  this✝ : 0 ≤ y 3 ∧ y 3 < if 3 = 3 then 1 else ↑K;  this : y 3 = x 3 + k -/ grind

theorem Good.le (h : Good p s) (hp : p ∈ stdSimplex ℝ _) : s ≤ 686 := by
  obtain ⟨r, h, hr⟩ := (h.and (eventually_ge_atTop 1)).exists
  --> r : ℕ;  h : GoodAt p s r;  hr : 1 ≤ r
  have := (h {x | dot p x < 0} (Small (3 * r)) (Cube r) (dot p) (distinct_cube le_rfl) fun x hx y hy => by
    --> x : Z4;  hx : x ∈ Cube r;  y : Z4;  hy : y ∈ Small r
    --> ⊢ x - ↑⌊dot p x⌋ + y ∈ Small (3 * r) ∧ (x - ↑⌊dot p x⌋ + y ∈ {x | dot p x < 0} ↔ dot p x - ↑⌊dot p x⌋ + dot p y < 0)
    refine ⟨fun i => ?_, by simp [dot_int hp.2]⟩
    --> i : Fin 4  ⊢ |(x - ↑⌊dot p x⌋ + y) i| ≤ ↑(3 * r)
    have hx : x ∈ Small r := fun i => by have := mem_cube hx i; /-> this : 0 ≤ x i ∧ x i < if i = 3 then 1 else ↑r  ⊢ |x i| ≤ ↑r -/ grind
    have := abs_le.1 (abs_dot_le hp hx)
    --> this : -↑r ≤ dot p x ∧ dot p x ≤ ↑r
    have h1 : -r ≤ ⌊dot p x⌋ := Int.le_floor.2 (mod_cast this.1)
    have h2 : ⌊dot p x⌋ ≤ r := by simpa using Int.floor_mono this.2
    have := hx i; have := hy i
    --> this✝ : |x i| ≤ ↑r;  this : |y i| ≤ ↑r
    simp; grind).le_count fun x y hxy => (dot_mono hp.1 hxy).trans_lt
  --> this : s * ↑(Cube r).card ≤ Real.log ↑(Problem.count (2 * (3 * r) + 1))
  grw [count_le, show 2 * (3 * r) + 1 ≤ 7 * r by omega, card_cube] at this
  --> this : s * ↑(r ^ 3) ≤ 2 * ↑(7 * r) ^ 3
  push_cast at this; field_simp at this; /-> this : s ≤ 2 * 7 ^ 3 -/ linarith

theorem phases {P : ℕ} (hP : (0 : ℝ) < P) (d : ℝ) {a b : ℝ} (ha : 0 ≤ a) (hb : b ≤ P) :
    b - a - 2 ≤ Finset.card {θ ∈ Finset.Ico (0 : ℤ) P | toIcoMod hP 0 (d + (θ : ℤ)) ∈ Set.Ico a b} := by
  have h0 : (0 : ℤ) < P := mod_cast hP
  grw [← Finset.card_le_card_of_surjOn (t := Finset.Ico ⌈a⌉ ⌊b⌋) fun θ : ℤ => ⌊toIcoMod hP 0 (d + θ)⌋]
  --> ⊢ b - a - 2 ≤ ↑(Finset.Ico ⌈a⌉ ⌊b⌋).card
  · rw [Int.card_Ico, ← Int.cast_natCast]
    --> ⊢ b - a - 2 ≤ ↑↑(⌊b⌋ - ⌈a⌉).toNat
    grw [← Int.self_le_toNat]; push_cast; /-> ⊢ b - a - 2 ≤ ↑⌊b⌋ - ↑⌈a⌉ -/ linarith [Int.ceil_lt_add_one a, Int.lt_floor_add_one b]
  --> ⊢ Set.SurjOn (fun θ => ⌊toIcoMod hP 0 (d + ↑θ)⌋) ↑({θ ∈ Finset.Ico 0 ↑P | …}) ↑(Finset.Ico ⌈a⌉ ⌊b⌋)
  intro j hj
  --> j : ℤ;  hj : j ∈ ↑(Finset.Ico ⌈a⌉ ⌊b⌋)
  --> ⊢ j ∈ (fun θ => ⌊toIcoMod hP 0 (d + ↑θ)⌋) '' ↑({θ ∈ Finset.Ico 0 ↑P | toIcoMod hP 0 (d + ↑θ) ∈ Set.Ico a b})
  have h1 := Int.ceil_le.1 (Finset.mem_Ico.1 hj).1
  --> h1 : a ≤ ↑j
  have h2 := Int.le_floor.1 (Int.add_one_le_of_lt (Finset.mem_Ico.1 hj).2)
  --> h2 : ↑(j + 1) ≤ b
  have h3 := Int.fract_nonneg d
  --> h3 : 0 ≤ Int.fract d
  have h4 := Int.fract_lt_one d
  --> h4 : Int.fract d < 1
  push_cast at h2
  --> h2 : ↑j + 1 ≤ b
  have : toIcoMod hP 0 (d + ((j - ⌊d⌋) % P : ℤ)) = j + Int.fract d := (toIcoMod_eq_iff hP).2
    ⟨⟨by linarith, by linarith⟩, -((j - ⌊d⌋) / P), by rw [Int.emod_def, Int.fract, zsmul_eq_mul]; push_cast; /-> ⊢ d + (↑j - ↑⌊d⌋ - ↑P * ↑((j - ⌊d⌋) / ↑P)) = ↑j + (d - ↑⌊d⌋) + -↑((j - ⌊d⌋) / ↑P) * ↑P -/ ring⟩
  refine ⟨(j - ⌊d⌋) % P, Finset.mem_filter.2 ⟨Finset.mem_Ico.2 ⟨Int.emod_nonneg _ h0.ne', Int.emod_lt_of_pos _ h0⟩, ?_⟩,
    by simp [this]⟩
  --> ⊢ toIcoMod hP 0 (d + ↑((j - ⌊d⌋) % ↑P)) ∈ Set.Ico a b
  constructor <;> linarith

theorem Good.laminate (h : Good p s) (h' : Good q s') (hp : p ∈ stdSimplex ℝ _) (hq : q ∈ stdSimplex ℝ _)
    (hs : 0 ≤ s) (hs' : 0 ≤ s') {a : ℝ} (a0 : 0 ≤ a) (a1 : 0 ≤ 1 - a) (hm : ∀ i, 0 < (a • p + (1 - a) • q) i)
    (hu : u < a * s + (1 - a) * s') : Good (a • p + (1 - a) • q) u := by
  obtain ⟨r, h, h'⟩ := (h.and h').exists
  --> r : ℕ;  h : GoodAt p s r;  h' : GoodAt q s' r
  obtain ⟨P, hu, hP⟩ := (((tendsto_const_div_atTop_nhds_zero_nat ((s + s') * (4 * r + 2))).eventually_lt_const
    (sub_pos.2 hu)).and (tendsto_natCast_atTop_atTop.eventually_gt_atTop (0 : ℝ))).exists
  --> P : ℕ;  hu : (s + s') * (4 * ↑r + 2) / ↑P < a * s + (1 - a) * s' - u;  hP : 0 < ↑P
  let B : Matrix (Fin 4) (Fin 4) ℤ := !![1, 0, 0, 0; 0, 1, 0, 0; 0, 0, 1, 0; 1, 1, 1, 1]
  have hB : B.det = 1 := by decide
  refine good_of_flat hm B (by decide) (by omega) (C := P + r + 1) (E := 0) (.of_forall fun K => ?_) (lt_sub_comm.1 hu)
  --> K : ℕ
  --> ⊢ ∃ F, Real.exp ((a * s + (1 - a) * s' - (s + s') * (4 * ↑r + 2) / ↑P) * ↑B.det.natAbs * ↑K ^ 3 - 0 * ↑K ^ 2) ≤ ↑F.card ∧ (∀ J ∈ F, Flat (a • p + (1 - a) • q) (↑P + ↑r + 1) J) ∧ ∀ J ∈ F, ∀ J' ∈ F, (∀ a ∈ Prism B (↑P + ↑r + 1) K, a ∈ J ↔ a ∈ J') → J = J'
  let ρ (θ : ℤ) (x) := toIcoMod hP 0 (dot p x - dot q x + θ)
  let G (θ) (α β : ℝ) := {x ∈ Cube K | ρ θ x ∈ Set.Ico (α + 2 * r) (β - 2 * r)}
  have avg {α β : ℝ} (h1 : 0 ≤ α) (h2 : β ≤ P) :
      K ^ 3 * (β - α - 4 * r - 2) ≤ ∑ θ ∈ Finset.Ico (0 : ℤ) P, ((G θ α β).card : ℝ) := by
    simp only [G, Finset.natCast_card_filter]
    --> ⊢ ↑K ^ 3 * (β - α - 4 * ↑r - 2) ≤ ∑ x ∈ Finset.Ico 0 ↑P, ∑ a ∈ Cube K, if ρ x a ∈ Set.Ico (α + 2 * ↑r) (β - 2 * ↑r) then 1 else 0
    rw [Finset.sum_comm, ← Nat.cast_pow, ← card_cube, ← nsmul_eq_mul]
    --> ⊢ (Cube K).card • (β - α - 4 * ↑r - 2) ≤ ∑ y ∈ Cube K, ∑ x ∈ Finset.Ico 0 ↑P, if ρ x y ∈ Set.Ico (α + 2 * ↑r) (β - 2 * ↑r) then 1 else 0
    refine Finset.card_nsmul_le_sum _ _ _ fun x _ => ?_
    --> x : Z4;  x✝ : x ∈ Cube K
    --> ⊢ β - α - 4 * ↑r - 2 ≤ ∑ x_1 ∈ Finset.Ico 0 ↑P, if ρ x_1 x ∈ Set.Ico (α + 2 * ↑r) (β - 2 * ↑r) then 1 else 0
    rw [← Finset.natCast_card_filter]
    --> ⊢ β - α - 4 * ↑r - 2 ≤ ↑{x_1 ∈ Finset.Ico 0 ↑P | ρ x_1 x ∈ Set.Ico (α + 2 * ↑r) (β - 2 * ↑r)}.card
    exact le_trans (by linarith) (phases hP _ (by positivity) (by linarith [r.cast_nonneg (α := ℝ)]))
  have aP0 : 0 ≤ a * P := by positivity
  have aP : a * P ≤ P := by nlinarith only [a1, hP]
  obtain ⟨θ, -, hθ⟩ : ∃ θ ∈ Finset.Ico (0 : ℤ) P, (a * s + (1 - a) * s' - (s + s') * (4 * r + 2) / P) * K ^ 3 ≤
      s * (G θ 0 (a * P)).card + s' * (G θ (a * P) P).card := by
    refine Finset.exists_le_of_sum_le (by simpa using hP) ?_
    --> ⊢ ∑ i ∈ Finset.Ico 0 ↑P, … ≤ ∑ i ∈ Finset.Ico 0 ↑P, (s * ↑(G i 0 (a * ↑P)).card + s' * ↑(G i (a * ↑P) ↑P).card)
    grw [Finset.sum_const, Finset.sum_add_distrib, ← Finset.mul_sum, ← Finset.mul_sum, ← avg le_rfl aP, ← avg aP0 le_rfl]
    --> ⊢ (Finset.Ico 0 ↑P).card • (… * ↑K ^ 3) ≤ s * (↑K ^ 3 * (a * ↑P - 0 - 4 * ↑r - 2)) + s' * (↑K ^ 3 * (↑P - a * ↑P - 4 * ↑r - 2))
    simp; field_simp; /-> ⊢ (↑P * (a * s + (1 - a) * s') - (s + s') * (4 * ↑r + 2)) * ↑K ^ 3 ≤ ↑K ^ 3 * (s * (↑P * a - 4 * ↑r - 2) + s' * (↑P * (1 - a) - 4 * ↑r - 2)) -/ linarith
  let Ω (α β : ℝ) := {z ∈ Prism B (P + r + 1) K | ρ θ z ∈ Set.Ico α β}
  have loc {α β : ℝ} (h1 : 0 ≤ α) (h2 : β ≤ P) {x y} (hx : x ∈ G θ α β) (hy : y ∈ Small r) (k : ℤ) :
      x - k + y ∈ Ω α β ∧ ρ θ x ∈ Set.Ico α β ∧ ρ θ (x - k + y) = ρ θ x + dot p y - dot q y := by
    obtain ⟨hx, h3, h4⟩ := Finset.mem_filter.1 hx
    --> hx : x ∈ Cube K;  h3 : α + 2 * ↑r ≤ ρ θ x;  h4 : ρ θ x < β - 2 * ↑r
    obtain ⟨h5, h6⟩ := abs_le.1 (abs_dot_le hp hy)
    --> h5 : -↑r ≤ dot p y;  h6 : dot p y ≤ ↑r
    obtain ⟨h7, h8⟩ := abs_le.1 (abs_dot_le hq hy)
    --> h7 : -↑r ≤ dot q y;  h8 : dot q y ≤ ↑r
    have : ρ θ (x - k + y) = ρ θ x + dot p y - dot q y := (toIcoMod_eq_iff hP).2
      ⟨⟨by linarith, by linarith⟩, toIcoDiv hP 0 (dot p x - dot q x + θ), by
        --> ⊢ dot p (x - ↑k + y) - dot q (x - ↑k + y) + ↑θ = ρ θ x + dot p y - dot q y + toIcoDiv hP 0 (dot p x - dot q x + ↑θ) • ↑P
        simp only [ρ, toIcoMod, dot_add, dot_sub, dot_int hp.2, dot_int hq.2]; /-> ⊢ dot p x - ↑k + dot p y - (dot q x - ↑k + dot q y) + ↑θ = dot p x - dot q x + ↑θ - … + dot p y - dot q y + toIcoDiv hP 0 (dot p x - dot q x + ↑θ) • ↑P -/ ring⟩
    refine ⟨⟨⟨fun j => if j = 3 then -k else x j, fun j hj => ?_, fun i => ?_⟩, by linarith, by linarith⟩,
      ⟨by linarith, by linarith⟩, this⟩
    --> j : Fin 4;  hj : j ≠ 3
    --> ⊢ 0 ≤ (fun j => if j = 3 then -↑k else ↑(x j)) j ∧ (fun j => if j = 3 then -↑k else ↑(x j)) j ≤ ↑K
    · have := mem_cube hx j
      --> this : 0 ≤ x j ∧ x j < if j = 3 then 1 else ↑K
      simp only [hj, if_false] at this ⊢; /-> this : 0 ≤ x j ∧ x j < ↑K  ⊢ 0 ≤ ↑(x j) ∧ ↑(x j) ≤ ↑K -/ exact ⟨mod_cast this.1, mod_cast this.2.le⟩
    --> i : Fin 4
    --> ⊢ |↑((x - ↑k + y) i) - ∑ j, (fun j => if j = 3 then -↑k else ↑(x j)) j * ↑(B j i)| ≤ ↑P + ↑r + 1
    · have x3 : x 3 = 0 := by have := mem_cube hx 3; simp at this; /-> this : 0 ≤ x 3 ∧ x 3 < 1 -/ omega
      grw [← hP, ← zero_le_one (α := ℝ), ← show |(y i : ℝ)| ≤ r from mod_cast hy i]
      --> ⊢ |↑((x - ↑k + y) i) - ∑ j, (fun j => if j = 3 then -↑k else ↑(x j)) j * ↑(B j i)| ≤ 0 + |↑(y i)| + 0
      fin_cases i <;> simp [Fin.sum_univ_four, B, x3, ← sub_eq_add_neg]
  let f (x) := a * dot p x + (1 - a) * dot q x + min (ρ θ x) (a * P) - a * ρ θ x
  have hρ (x) : 0 ≤ ρ θ x ∧ ρ θ x < P := toIcoMod_mem_Ico' hP _
  have hf (x) : |f x - dot (a • p + (1 - a) • q) x| ≤ P := by
    rw [show dot (a • p + (1 - a) • q) x = a * dot p x + (1 - a) * dot q x by simp [dot, Fin.sum_univ_four]; ring, abs_le]
    --> ⊢ -↑P ≤ f x - (a * dot p x + (1 - a) * dot q x) ∧ f x - (a * dot p x + (1 - a) * dot q x) ≤ ↑P
    simp only [f]
    --> ⊢ -↑P ≤ a * dot p x + (1 - a) * dot q x + min (ρ θ x) (a * ↑P) - a * ρ θ x - (a * dot p x + (1 - a) * dot q x) ∧ a * dot p x + (1 - a) * dot q x + min (ρ θ x) (a * ↑P) - a * ρ θ x - (a * dot p x + (1 - a) * dot q x) ≤ ↑P
    constructor <;> nlinarith only [hρ x, a0, a1, min_le_left (ρ θ x) (a * P), le_min (hρ x).1 aP0]
  let N := {z | |f z| ≤ r + 1}
  have fin {p} (hp : p ∈ stdSimplex ℝ _) {x y z α β} (hy : y ∈ Small r) (h : z ∈ Ω α β) (e : f z = f x - ⌊f x⌋ + dot p y) :
      z ∈ Ω α β ∩ N ∧ (z ∈ {x | f x < 0} ↔ f x - ⌊f x⌋ + dot p y < 0) := by
    refine ⟨⟨h, show |f z| ≤ _ from abs_le.2 ?_⟩, by rw [← e]; /-> ⊢ z ∈ {x | f x < 0} ↔ f z < 0 -/ rfl⟩
    --> ⊢ -(↑r + 1) ≤ f z ∧ f z ≤ ↑r + 1
    constructor <;> linarith only [e, Int.floor_le (f x), Int.lt_floor_add_one (f x), abs_le.1 (abs_dot_le hp hy)]
  have m1 := h _ _ (G θ 0 (a * P)) f (distinct_cube (Finset.filter_subset _ _)) fun x hx y hy =>
    have l := loc le_rfl aP hx hy ⌊f x⌋
    fin hp hy l.1 (by
      --> x : Z4;  hx : x ∈ G θ 0 (a * ↑P);  y : Z4;  hy : y ∈ Small r
      --> l : x - ↑⌊f x⌋ + y ∈ Ω 0 (a * ↑P) ∧ ρ θ x ∈ Set.Ico 0 (a * ↑P) ∧ ρ θ (x - ↑⌊f x⌋ + y) = ρ θ x + dot p y - dot q y
      --> ⊢ f (x - ↑⌊f x⌋ + y) = f x - ↑⌊f x⌋ + dot p y
      generalize ⌊f x⌋ = k at l
      --> k : ℤ
      --> l : x - ↑k + y ∈ Ω 0 (a * ↑P) ∧ ρ θ x ∈ Set.Ico 0 (a * ↑P) ∧ ρ θ (x - ↑k + y) = ρ θ x + dot p y - dot q y
      --> ⊢ f (x - ↑k + y) = f x - ↑k + dot p y
      simp only [f, min_eq_left l.1.2.2.le, min_eq_left l.2.1.2.le]
      --> ⊢ a * dot p (x - ↑k + y) + (1 - a) * dot q (x - ↑k + y) + ρ θ (x - ↑k + y) - a * ρ θ (x - ↑k + y) = a * dot p x + (1 - a) * dot q x + ρ θ x - a * ρ θ x - ↑k + dot p y
      simp [l.2.2, dot_int hp.2, dot_int hq.2]; /-> ⊢ a * (dot p x - ↑k + dot p y) + (1 - a) * (dot q x - ↑k + dot q y) + (ρ θ x + dot p y - dot q y) - a * (ρ θ x + dot p y - dot q y) = … -/ ring)
  --> m1 : Many {x | f x < 0} (Ω 0 (a * ↑P) ∩ N) (s * ↑(G θ 0 (a * ↑P)).card)
  have m2 := h' _ _ (G θ (a * P) P) f (distinct_cube (Finset.filter_subset _ _)) fun x hx y hy =>
    have l := loc aP0 le_rfl hx hy ⌊f x⌋
    fin hq hy l.1 (by
      --> x : Z4;  hx : x ∈ G θ (a * ↑P) ↑P;  y : Z4;  hy : y ∈ Small r
      --> l : x - ↑⌊f x⌋ + y ∈ Ω (a * ↑P) ↑P ∧ ρ θ x ∈ Set.Ico (a * ↑P) ↑P ∧ ρ θ (x - ↑⌊f x⌋ + y) = ρ θ x + dot p y - dot q y
      --> ⊢ f (x - ↑⌊f x⌋ + y) = f x - ↑⌊f x⌋ + dot q y
      generalize ⌊f x⌋ = k at l
      --> k : ℤ
      --> l : x - ↑k + y ∈ Ω (a * ↑P) ↑P ∧ ρ θ x ∈ Set.Ico (a * ↑P) ↑P ∧ ρ θ (x - ↑k + y) = ρ θ x + dot p y - dot q y
      --> ⊢ f (x - ↑k + y) = f x - ↑k + dot q y
      simp only [f, min_eq_right l.1.2.1, min_eq_right l.2.1.1]
      --> ⊢ a * dot p (x - ↑k + y) + (1 - a) * dot q (x - ↑k + y) + a * ↑P - a * ρ θ (x - ↑k + y) = a * dot p x + (1 - a) * dot q x + a * ↑P - a * ρ θ x - ↑k + dot q y
      simp [l.2.2, dot_int hp.2, dot_int hq.2]; /-> ⊢ a * (dot p x - ↑k + dot p y) + (1 - a) * (dot q x - ↑k + dot q y) + a * ↑P - a * (ρ θ x + dot p y - dot q y) = … -/ ring)
  --> m2 : Many {x | f x < 0} (Ω (a * ↑P) ↑P ∩ N) (s' * ↑(G θ (a * ↑P) ↑P).card)
  have mono {x y} (hxy : x ≤ y) : f x ≤ f y := by
    have h1 := dot_mono hp.1 hxy
    --> h1 : dot p x ≤ dot p y
    have h2 := dot_mono hq.1 hxy
    --> h2 : dot q x ≤ dot q y
    obtain ⟨j, hj⟩ : ∃ j : ℤ, dot p y = dot p x + dot q y - dot q x + j * P + ρ θ y - ρ θ x :=
      ⟨toIcoDiv hP 0 (dot p y - dot q y + θ) - toIcoDiv hP 0 (dot p x - dot q x + θ), by
        --> ⊢ dot p y = dot p x + dot q y - dot q x + ↑(toIcoDiv hP 0 (dot p y - dot q y + ↑θ) - toIcoDiv hP 0 (dot p x - dot q x + ↑θ)) * ↑P + ρ θ y - ρ θ x
        simp only [ρ, toIcoMod, zsmul_eq_mul]; push_cast; /-> ⊢ dot p y = dot p x + dot q y - dot q x + (↑(toIcoDiv hP 0 (dot p y - dot q y + ↑θ)) - ↑(toIcoDiv hP 0 (dot p x - dot q x + ↑θ))) * ↑P + (dot p y - dot q y + ↑θ - ↑(toIcoDiv hP 0 (dot p y - dot q y + ↑θ)) * ↑P) - (dot p x - dot q x + ↑θ - ↑(toIcoDiv hP 0 (dot p x - dot q x + ↑θ)) * ↑P) -/ ring⟩
    have hj' : a * P ≤ a * P * j ∨ (1 - a) * P * j ≤ (1 - a) * P * -1 ∨ j = 0 := by
      rcases (by omega : 1 ≤ j ∨ j ≤ -1 ∨ j = 0) with h | h | h
      --> h : 1 ≤ j
      · exact .inl (le_mul_of_one_le_right aP0 (mod_cast h))
      --> h : j ≤ -1
      · exact .inr (.inl (by gcongr; /-> ⊢ ↑j ≤ -1 -/ exact mod_cast h))
      --> h : j = 0
      · exact .inr (.inr h)
    simp only [f, hj, min_def] at h1 ⊢
    --> h1 : dot p x ≤ dot p x + dot q y - dot q x + ↑j * ↑P + ρ θ y - ρ θ x
    --> ⊢ (a * dot p x + (1 - a) * dot q x + if ρ θ x ≤ a * ↑P then ρ θ x else a * ↑P) - a * ρ θ x ≤ (a * (dot p x + dot q y - dot q x + ↑j * ↑P + ρ θ y - ρ θ x) + (1 - a) * dot q y + if ρ θ y ≤ a * ↑P then ρ θ y else a * ↑P) - a * ρ θ y
    rcases hj' with h | h | rfl <;> push_cast at h1 ⊢ <;> split_ifs <;> linarith [hρ x, hρ y]
  obtain ⟨F, hc, hF⟩ := m1.union m2 (Set.disjoint_left.2 fun z h h' => h.1.2.2.not_ge h'.1.2.1) {x | f x < 0}
    (fun x y h => (mono h).trans_lt) (by simp)
  --> F : Finset (Set Z4)
  --> hc : Real.exp (s * ↑(G θ 0 (a * ↑P)).card + s' * ↑(G θ (a * ↑P) ↑P).card) ≤ ↑F.card
  --> hF : ∀ K ∈ F, IsLowerSet K ∧ ∀ x ∉ Ω 0 (a * ↑P) ∩ N ∪ Ω (a * ↑P) ↑P ∩ N, x ∈ K ↔ x ∈ {x | f x < 0}
  refine ⟨F, by grw [← hc, ← hθ]; simp [hB], fun J hJ => ⟨(hF J hJ).1, fun x => ?_⟩, fun J hJ J' hJ' e => Set.ext fun x => ?_⟩
  --> J : Set Z4;  hJ : J ∈ F;  x : Z4
  --> ⊢ (x ∈ J → dot (a • p + (1 - a) • q) x ≤ ↑P + ↑r + 1) ∧ (x ∉ J → -(↑P + ↑r + 1) ≤ dot (a • p + (1 - a) • q) x)
  · have h := abs_le.1 (hf x)
    --> h : -↑P ≤ f x - dot (a • p + (1 - a) • q) x ∧ f x - dot (a • p + (1 - a) • q) x ≤ ↑P
    by_cases hx : x ∈ N
    --> hx : x ∈ N
    · constructor <;> intro <;> linarith only [h, abs_le.1 (show |f x| ≤ _ from hx)]
    --> hx : x ∉ N
    · rw [(hF J hJ).2 x fun h => hx (h.elim (·.2) (·.2))]
      --> ⊢ (x ∈ {x | f x < 0} → …) ∧ (x ∉ {x | f x < 0} → …)
      constructor <;> intro e <;> simp at e <;> linarith only [h, e, r.cast_nonneg (α := ℝ)]
  --> J : Set Z4;  hJ : J ∈ F;  J' : Set Z4;  hJ' : J' ∈ F
  --> e : ∀ a ∈ Prism B (↑P + ↑r + 1) K, a ∈ J ↔ a ∈ J';  x : Z4  ⊢ x ∈ J ↔ x ∈ J'
  · by_cases hx : x ∈ Ω 0 (a * P) ∩ N ∪ Ω (a * P) P ∩ N
    --> hx : x ∈ Ω 0 (a * ↑P) ∩ N ∪ Ω (a * ↑P) ↑P ∩ N
    · exact e x (hx.elim (·.1.1) (·.1.1))
    --> hx : x ∉ Ω 0 (a * ↑P) ∩ N ∪ Ω (a * ↑P) ↑P ∩ N
    · rw [(hF J hJ).2 x hx, (hF J' hJ').2 x hx]

def Rates (p : R4) : Set ℝ := {s | 0 ≤ s ∧ (0 < s → ∀ i, 0 < p i) ∧ Good p s}

theorem zero_rate : 0 ∈ Rates p := ⟨le_rfl, by simp, good_nonpos le_rfl⟩

noncomputable def ent (p : R4) : ℝ := sSup (Rates p)

theorem ent_nonneg (p : R4) : 0 ≤ ent p := Real.sSup_nonneg fun _ h => h.1

theorem le_ent (hp : p ∈ stdSimplex ℝ _) (h : ∀ u > 0, u < s → (∀ i, 0 < p i) ∧ Good p u) : s ≤ ent p :=
  le_of_forall_lt_imp_le_of_dense fun u hu => (le_or_gt u 0).elim (·.trans (ent_nonneg p)) fun h0 =>
    le_csSup ⟨_, fun _ h => h.2.2.le hp⟩ ⟨h0.le, fun _ => (h u h0 hu).1, (h u h0 hu).2⟩

theorem exists_rate (h : u < ent p) : ∃ s ∈ Rates p, u < s := exists_lt_of_lt_csSup ⟨0, zero_rate⟩ h

theorem ent_concave : ConcaveOn ℝ (stdSimplex ℝ _) ent := by
  refine ⟨convex_stdSimplex _ _, fun p hp q hq a b ha hb e => le_ent (convex_stdSimplex _ _ hp hq ha hb e) fun u u0 hu => ?_⟩
  --> p : Fin 4 → ℝ;  hp : p ∈ stdSimplex ℝ (Fin 4);  q : Fin 4 → ℝ;  hq : q ∈ stdSimplex ℝ (Fin 4)
  --> a b : ℝ;  ha : 0 ≤ a;  hb : 0 ≤ b;  e : a + b = 1;  u : ℝ;  u0 : u > 0
  --> hu : u < a • ent p + b • ent q  ⊢ (∀ (i : Fin 4), 0 < (a • p + b • q) i) ∧ Good (a • p + b • q) u
  obtain rfl : b = 1 - a := by linarith
  --> ⊢ (∀ (i : Fin 4), 0 < (a • p + (1 - a) • q) i) ∧ Good (a • p + (1 - a) • q) u
  obtain ⟨s, hs, h⟩ := exists_rate (sub_lt_self (ent p) (half_pos (sub_pos.2 hu)))
  --> s : ℝ;  hs : s ∈ Rates p;  h : ent p - (a • ent p + (1 - a) • ent q - u) / 2 < s
  obtain ⟨s', hs', h'⟩ := exists_rate (sub_lt_self (ent q) (half_pos (sub_pos.2 hu)))
  --> s' : ℝ;  hs' : s' ∈ Rates q;  h' : ent q - (a • ent p + (1 - a) • ent q - u) / 2 < s'
  have hu' : u < a * s + (1 - a) * s' := by grw [← h.le, ← h'.le]; simp only [smul_eq_mul] at *; /-> hu : u < a * ent p + (1 - a) * ent q;  h : ent p - (a * ent p + (1 - a) * ent q - u) / 2 < s;  h' : ent q - (a * ent p + (1 - a) * ent q - u) / 2 < s'  ⊢ u < a * (ent p - (a * ent p + (1 - a) * ent q - u) / 2) + (1 - a) * (ent q - (a * ent p + (1 - a) * ent q - u) / 2) -/ linarith
  suffices _ from ⟨this, hs.2.2.laminate hs'.2.2 hp hq hs.1 hs'.1 ha hb this hu'⟩
  --> ⊢ ∀ (i : Fin 4), 0 < (a • p + (1 - a) • q) i
  intro i
  --> i : Fin 4
  have := hp.1 i; have := hq.1 i
  --> this✝ : 0 ≤ p i;  this : 0 ≤ q i
  show 0 < a * p i + (1 - a) * q i
  obtain h | h : 0 < a * s ∨ 0 < (1 - a) * s' := by by_contra!; /-> this : a * s ≤ 0 ∧ (1 - a) * s' ≤ 0  ⊢ False -/ linarith
  · have := pos_of_mul_pos_left h hs.1; have := hs.2.1 (pos_of_mul_pos_right h ha) i; /-> this✝ : 0 < a;  this : 0 < p i -/ positivity
  · have := pos_of_mul_pos_left h hs'.1; have := hs'.2.1 (pos_of_mul_pos_right h hb) i; /-> this✝ : 0 < 1 - a;  this : 0 < q i -/ positivity

theorem ent_perm (p : R4) (σ : Equiv.Perm (Fin 4)) : ent (p ∘ σ) = ent p := by
  have h (p) (σ : Equiv.Perm (Fin 4)) : Rates p ⊆ Rates (p ∘ σ) := fun s h => ⟨h.1, fun e _ => h.2.1 e _, h.2.2.perm σ⟩
  exact congrArg sSup ((h p σ).antisymm' (by simpa [Function.comp_assoc] using h (p ∘ σ) σ.symm))

end LM
open LM

/-- The 1-homogeneous surface entropy. On the simplex it is the entropy per column. -/
noncomputable def Ent (n : R4) : ℝ := (∑ i, n i) * ent ((∑ i, n i)⁻¹ • n)

theorem LM.Ent_eq {p : R4} (h : ∑ i, p i = 1) : Ent p = ent p := by simp [Ent, h]

theorem Ent_nonneg {n : R4} (h : 0 ≤ n) : 0 ≤ Ent n := mul_nonneg (Fintype.sum_nonneg h) (ent_nonneg _)

@[simp] theorem Ent_zero : Ent 0 = 0 := by simp [Ent]

theorem Ent_smul (c : ℝ) (n : R4) : Ent (c • n) = c * Ent n := by
  by_cases h : c = 0 <;> simp [Ent, ← Finset.mul_sum, smul_smul, h, mul_assoc]

theorem Ent_perm (n : R4) (σ : Equiv.Perm (Fin 4)) : Ent (n ∘ σ) = Ent n := by
  rw [Ent, Ent, ← ent_perm (_ • n) σ, ← Equiv.sum_comp σ n]; /-> ⊢ (∑ i, (n ∘ ⇑σ) i) * ent ((∑ i, (n ∘ ⇑σ) i)⁻¹ • n ∘ ⇑σ) = (∑ i, n (σ i)) * ent (((∑ i, n (σ i))⁻¹ • n) ∘ ⇑σ) -/ rfl

theorem Ent_add {n m : R4} (hn : 0 ≤ n) (hm : 0 ≤ m) : Ent n + Ent m ≤ Ent (n + m) := by
  obtain rfl | hn := hn.eq_or_lt; /-> hn : 0 ≤ 0  ⊢ Ent 0 + Ent m ≤ Ent (0 + m) -/ simp
  --> hn : 0 < n
  obtain rfl | hm := hm.eq_or_lt; /-> hm : 0 ≤ 0  ⊢ Ent n + Ent 0 ≤ Ent (n + 0) -/ simp
  --> hm : 0 < m
  have mem {n : R4} (h : 0 < n) : (∑ i, n i)⁻¹ • n ∈ stdSimplex ℝ _ :=
    ⟨smul_nonneg (inv_pos.2 (Fintype.sum_pos h)).le h.le, by simp [← Finset.mul_sum, (Fintype.sum_pos h).ne']⟩
  --> mem : ∀ {n : R4}, 0 < n → (∑ i, n i)⁻¹ • n ∈ stdSimplex ℝ (Fin 4)
  have a := Fintype.sum_pos hn
  --> a : 0 < ∑ i, n i
  have b := Fintype.sum_pos hm
  --> b : 0 < ∑ i, m i
  have := (concaveOn_iff_div.1 ent_concave).2 (mem hn) (mem hm) a.le b.le (by positivity)
  --> this : ((∑ i, n i) / (∑ i, n i + ∑ i, m i)) • ent ((∑ i, n i)⁻¹ • n) + ((∑ i, m i) / (∑ i, n i + ∑ i, m i)) • ent ((∑ i, m i)⁻¹ • m) ≤ ent (((∑ i, n i) / (∑ i, n i + ∑ i, m i)) • (∑ i, n i)⁻¹ • n + ((∑ i, m i) / (∑ i, n i + ∑ i, m i)) • (∑ i, m i)⁻¹ • m)
  simp only [Ent, Pi.add_apply, Finset.sum_add_distrib]
  --> ⊢ (∑ i, n i) * ent ((∑ i, n i)⁻¹ • n) + (∑ i, m i) * ent ((∑ i, m i)⁻¹ • m) ≤ (∑ i, n i + ∑ i, m i) * ent ((∑ i, n i + ∑ i, m i)⁻¹ • (n + m))
  convert! mul_le_mul_of_nonneg_left this (add_pos a b).le using 1
  --> ⊢ … = (∑ i, n i + ∑ i, m i) * (((∑ i, n i) / (∑ i, n i + ∑ i, m i)) • ent ((∑ i, n i)⁻¹ • n) + ((∑ i, m i) / (∑ i, n i + ∑ i, m i)) • ent ((∑ i, m i)⁻¹ • m))
  · simp only [smul_eq_mul]; /-> ⊢ … = (∑ i, n i + ∑ i, m i) * ((∑ i, n i) / (∑ i, n i + ∑ i, m i) * ent ((∑ i, n i)⁻¹ • n) + (∑ i, m i) / (∑ i, n i + ∑ i, m i) * ent ((∑ i, m i)⁻¹ • m)) -/ field_simp
  --> ⊢ … = (∑ i, n i + ∑ i, m i) * ent (((∑ i, n i) / (∑ i, n i + ∑ i, m i)) • (∑ i, n i)⁻¹ • n + ((∑ i, m i) / (∑ i, n i + ∑ i, m i)) • (∑ i, m i)⁻¹ • m)
  · congr 2; ext; simp; /-> x✝ : Fin 4  ⊢ (∑ i, n i + ∑ i, m i)⁻¹ * (n x✝ + m x✝) = (∑ i, n i) / (∑ i, n i + ∑ i, m i) * ((∑ i, n i)⁻¹ * n x✝) + (∑ i, m i) / (∑ i, n i + ∑ i, m i) * ((∑ i, m i)⁻¹ * m x✝) -/ field_simp

theorem Ent_sum {ι : Type*} (S : Finset ι) {n : ι → R4} (h : ∀ i ∈ S, 0 ≤ n i) :
    ∑ i ∈ S, Ent (n i) ≤ Ent (∑ i ∈ S, n i) := by
  simpa using Finset.le_sum_of_subadditive_on_pred (-Ent ·) (0 ≤ ·) (by simp)
    (fun _ _ a b => by linarith [Ent_add a b]) (fun _ _ => add_nonneg) n h

theorem Ent_concave : ConcaveOn ℝ (Set.Ici 0) Ent :=
  ⟨convex_Ici 0, fun n hn m hm a b ha hb _ => by simpa [Ent_smul] using Ent_add (smul_nonneg ha hn) (smul_nonneg hb hm)⟩

theorem Ent_mono {n m : R4} (hn : 0 ≤ n) (h : n ≤ m) : Ent n ≤ Ent m := by
  have := Ent_add hn (sub_nonneg.2 h)
  --> this : Ent n + Ent (m - n) ≤ Ent (n + (m - n))
  rw [add_sub_cancel] at this; /-> this : Ent n + Ent (m - n) ≤ Ent m -/ linarith [Ent_nonneg (sub_nonneg.2 h)]

/-- The criterion. The rows of `B` are `b₁, b₂, b₃, 1`. -/
theorem le_Ent {p : R4} (hp : ∀ i, 0 < p i) (h1 : ∑ i, p i = 1) (B : Matrix (Fin 4) (Fin 4) ℤ) (h3 : B 3 = 1)
    (hB : B.det ≠ 0) {s : ℝ} (C₁ C₂ C₃ : ℝ)
    (H : ∃ᶠ K : ℕ in atTop, ∃ F : Finset (Z4 → ℤ), Real.exp (s * B.det.natAbs * K ^ 3 - C₁ * K ^ 2) ≤ F.card ∧
      (∀ h ∈ F, IsSurf h ∧ ∀ x, |h x - ∑ i, p i * x i| ≤ C₂) ∧
      ∀ h ∈ F, ∀ h' ∈ F, (∀ x ∈ Prism B C₃ K, h x = h' x) → h = h') : s ≤ Ent p := by
  classical
  rw [Ent_eq h1]
  --> ⊢ s ≤ ent p
  refine le_ent ⟨fun i => (hp i).le, h1⟩ fun u _ hu => ⟨hp, good_of_flat hp B h3 hB (C := max C₂ C₃) (E := C₁) ?_ hu⟩
  --> u : ℝ;  x✝ : u > 0;  hu : u < s
  --> ⊢ ∃ᶠ (K : ℕ) in atTop, ∃ F, Real.exp (s * ↑B.det.natAbs * ↑K ^ 3 - C₁ * ↑K ^ 2) ≤ ↑F.card ∧ (∀ J ∈ F, Flat p (max C₂ C₃) J) ∧ ∀ J ∈ F, ∀ J' ∈ F, (∀ a ∈ Prism B (max C₂ C₃) K, a ∈ J ↔ a ∈ J') → J = J'
  refine H.mono fun K ⟨F, a, b, c⟩ => ?_
  --> K : ℕ
  --> x✝ : ∃ F, Real.exp (s * ↑B.det.natAbs * ↑K ^ 3 - C₁ * ↑K ^ 2) ≤ ↑F.card ∧ (∀ h ∈ F, IsSurf h ∧ ∀ (x : Z4), |↑(h x) - ∑ i, p i * ↑(x i)| ≤ C₂) ∧ ∀ h ∈ F, ∀ h' ∈ F, (∀ x ∈ Prism B C₃ K, h x = h' x) → h = h'
  --> F : Finset (Z4 → ℤ);  a : Real.exp (s * ↑B.det.natAbs * ↑K ^ 3 - C₁ * ↑K ^ 2) ≤ ↑F.card
  --> b : ∀ h ∈ F, IsSurf h ∧ ∀ (x : Z4), |↑(h x) - ∑ i, p i * ↑(x i)| ≤ C₂
  --> c : ∀ h ∈ F, ∀ h' ∈ F, (∀ x ∈ Prism B C₃ K, h x = h' x) → h = h'
  have inj (h) (hh : h ∈ F) (h') (hh' : h' ∈ F) (e : ∀ x ∈ Prism B (max C₂ C₃) K, h x < 0 ↔ h' x < 0) : h = h' := by
    refine c h hh h' hh' fun x ⟨k, hk, hx⟩ => ?_
    --> x : Z4;  x✝ : x ∈ Prism B C₃ K;  k : R4;  hk : ∀ (j : Fin 4), j ≠ 3 → 0 ≤ k j ∧ k j ≤ ↑K
    --> hx : ∀ (i : Fin 4), |↑(x i) - ∑ j, k j * ↑(B j i)| ≤ C₃  ⊢ h x = h' x
    have e (t : ℤ) := e (fun i => x i + t) ⟨k + Pi.single 3 (t : ℝ), fun j hj => by simpa [hj] using hk j hj, fun i =>
      le_max_of_le_right (by convert! hx i using 2; simp [Fin.sum_univ_four, h3]; /-> t : ℤ;  i : Fin 4  ⊢ ↑(x i) + ↑t - (k 0 * ↑(B 0 i) + k 1 * ↑(B 1 i) + k 2 * ↑(B 2 i) + (k 3 + ↑t)) = ↑(x i) - (k 0 * ↑(B 0 i) + k 1 * ↑(B 1 i) + k 2 * ↑(B 2 i) + k 3) -/ ring)⟩
    --> e : ∀ (t : ℤ), (h fun i => x i + t) < 0 ↔ (h' fun i => x i + t) < 0
    simp only [(b h hh).1.add_const, (b h' hh').1.add_const] at e
    --> e : ∀ (t : ℤ), h x + t < 0 ↔ h' x + t < 0
    have := e (-h x); have := e (-h' x); /-> this✝ : h x + -h x < 0 ↔ h' x + -h x < 0;  this : h x + -h' x < 0 ↔ h' x + -h' x < 0 -/ omega
  refine ⟨F.image fun h => {x | h x < 0}, ?_, ?_⟩
  --> ⊢ Real.exp (s * ↑B.det.natAbs * ↑K ^ 3 - C₁ * ↑K ^ 2) ≤ ↑(Finset.image (fun h => {x | h x < 0}) F).card
  · rwa [Finset.card_image_of_injOn (β := Set Z4) fun h hh h' hh' e => inj h hh h' hh' fun x _ => by exact Set.ext_iff.1 e x]
  --> ⊢ (∀ J ∈ Finset.image (fun h => {x | h x < 0}) F, Flat p (max C₂ C₃) J) ∧ ∀ J ∈ Finset.image (fun h => {x | h x < 0}) F, ∀ J' ∈ Finset.image (fun h => {x | h x < 0}) F, …
  simp only [Finset.forall_mem_image]
  --> ⊢ (∀ ⦃x : Z4 → ℤ⦄, x ∈ F → Flat p (max C₂ C₃) {x_1 | x x_1 < 0}) ∧ ∀ ⦃x : Z4 → ℤ⦄, x ∈ F → ∀ ⦃x_1 : Z4 → ℤ⦄, x_1 ∈ F → (∀ a ∈ Prism B (max C₂ C₃) K, a ∈ {x_2 | x x_2 < 0} ↔ a ∈ {x | x_1 x < 0}) → {x_2 | x x_2 < 0} = {x | x_1 x < 0}
  refine ⟨fun h hh => ⟨fun x y e => ((b h hh).1.mono e).trans_lt, fun x => ?_⟩, fun h hh h' hh' e => by rw [inj h hh h' hh' e]⟩
  --> h : Z4 → ℤ;  hh : h ∈ F;  x : Z4
  --> ⊢ (x ∈ {x | h x < 0} → dot p x ≤ max C₂ C₃) ∧ (x ∉ {x | h x < 0} → -max C₂ C₃ ≤ dot p x)
  constructor <;> intro e <;> simp at e <;> rify at e <;> unfold dot <;> linarith [abs_le.1 ((b h hh).2 x), le_max_left C₂ C₃]

end SP

end

section -- Prob.Basic


/-! The ideal source of randomness. `Reads` is the only side condition: no measurability or integrability. -/

namespace SP
open Finset MeasureTheory
open scoped BigOperators

/-- Independent fair bits, indexed by (position, bit). -/
abbrev Src := ℕ × ℕ → Bool

@[irreducible] def bits64 (f : Fin 64 → Bool) : ℕ := Nat.ofBits f

def Src.word (ω : Src) (p j : ℕ) : ℕ := bits64 fun k => ω (p, 64 * j + k)

/-- The cheap 64-bit word at position `p`. -/
def Src.U (ω : Src) (p : ℕ) : ℕ := ω.word p 0

/-- Four more words at position `p`, which cost a hash each. -/
def Src.V (ω : Src) (p j : ℕ) : ℕ := ω.word p (j % 4 + 1)

/-- Position `p` of `ω.via π` is position `π p` of `ω`. -/
def Src.via (ω : Src) (π : ℕ → ℕ) : Src := fun i => ω (π i.1, i.2)

noncomputable def Prob.unif (ι κ : Type) [MeasurableSpace κ] : Measure (ι → κ) :=
  Measure.infinitePi fun _ => ProbabilityTheory.uniformOn Set.univ

noncomputable def Ex (f : Src → ℝ) : ℝ := ∫ ω, f ω ∂Prob.unif _ _

open Classical in
noncomputable def ind (P : Prop) : ℝ := if P then 1 else 0

noncomputable def Pr (P : Src → Prop) : ℝ := Ex fun ω => ind (P ω)

/-- `f` depends on finitely many bits, all in `S`. -/
def Reads {α : Type} (S : Set (ℕ × ℕ)) (f : Src → α) : Prop :=
  ∃ T : Finset (ℕ × ℕ), (∀ i ∈ T, i ∈ S) ∧ ∀ ω ω' : Src, (∀ i ∈ T, ω i = ω' i) → f ω = f ω'

variable {α β γ ι : Type} {S T : Set (ℕ × ℕ)} {ω ω' : Src} {P Q : Prop} {p : ℕ}

theorem Src.word_lt (ω : Src) (p j) : ω.word p j < 2 ^ 64 := by rw [word, bits64]; /-> ⊢ (Nat.ofBits fun k => ω (p, 64 * j + ↑k)) < 2 ^ 64 -/ exact Nat.ofBits_lt_two_pow _
theorem Src.U_lt (ω : Src) (p) : ω.U p < 2 ^ 64 := ω.word_lt _ _
theorem Src.V_lt (ω : Src) (p j) : ω.V p j < 2 ^ 64 := ω.word_lt _ _
theorem Src.testBit_word (ω : Src) (p j k) : (ω.word p j).testBit k = (decide (k < 64) && ω (p, 64 * j + k)) := by
  simp [Src.word, bits64, Nat.testBit_ofBits]
theorem Src.word_eq {j u} (h : u < 2 ^ 64) (e : ∀ k < 64, ω (p, 64 * j + k) = u.testBit k) : ω.word p j = u := by
  rw [← Nat.mod_eq_of_lt h, ← Nat.ofBits_testBit, word, bits64]
  --> ⊢ (Nat.ofBits fun k => ω (p, 64 * j + ↑k)) = Nat.ofBits fun i => u.testBit ↑i
  exact congrArg Nat.ofBits (funext fun k => e k k.2)
theorem Src.testBit_U (ω : Src) (p k) : (ω.U p).testBit k = (decide (k < 64) && ω (p, k)) := by
  simp [Src.U, Src.testBit_word]
@[simp] theorem Src.via_U (ω : Src) (π) : (ω.via π).U = fun p => ω.U (π p) := rfl
@[simp] theorem Src.via_V (ω : Src) (π) : (ω.via π).V = fun p => ω.V (π p) := rfl

theorem ind_eq [Decidable P] : ind P = if P then 1 else 0 := by unfold ind; /-> ⊢ (if P then 1 else 0) = if P then 1 else 0 -/ congr
@[simp] theorem ind_true : ind True = 1 := if_pos trivial
@[simp] theorem ind_false : ind False = 0 := if_neg id
@[simp] theorem ind_nonneg : 0 ≤ ind P := by by_cases P <;> simp [*]
@[simp] theorem ind_le_one : ind P ≤ 1 := by by_cases P <;> simp [*]
theorem ind_mono (h : P → Q) : ind P ≤ ind Q := by by_cases P <;> simp_all
theorem ind_and : ind (P ∧ Q) = ind P * ind Q := by by_cases P <;> simp [*]

namespace Reads
variable {f : Src → α}

theorem const (a : α) : Reads S fun _ => a := ⟨∅, by simp⟩

theorem bit {i} (h : i ∈ S) : Reads S fun ω => ω i := ⟨{i}, by simp [h], fun _ _ h => h _ (mem_singleton_self _)⟩

theorem mono (h : Reads S f) (s : S ⊆ T) : Reads T f := h.imp fun _ h => ⟨fun i hi => s (h.1 i hi), h.2⟩

theorem of (h : Reads S f) {g : Src → β} (e : ∀ ω ω', f ω = f ω' → g ω = g ω') : Reads S g :=
  h.imp fun _ h => ⟨h.1, fun _ _ a => e _ _ (h.2 _ _ a)⟩

theorem map (h : Reads S f) (g : α → β) : Reads S fun ω => g (f ω) := h.of fun _ _ => congrArg g

/-- A function of finitely many things that read `S`. -/
theorem of_finset (s : Finset ι) {f : ι → Src → α} (h : ∀ i ∈ s, Reads S (f i)) {g : Src → β}
    (e : ∀ ω ω', (∀ i ∈ s, f i ω = f i ω') → g ω = g ω') : Reads S g := by
  choose! T a b using h
  --> T : ι → Finset (ℕ × ℕ);  a : ∀ i ∈ s, ∀ i_1 ∈ T i, i_1 ∈ S
  --> b : ∀ i ∈ s, ∀ (ω ω' : Src), (∀ i_1 ∈ T i, ω i_1 = ω' i_1) → f i ω = f i ω'
  exact ⟨s.biUnion T, by grind, fun _ _ c => e _ _ fun i hi => b i hi _ _ fun j hj => c j (mem_biUnion.2 ⟨i, hi, hj⟩)⟩

theorem map₂ {g : Src → β} (h : Reads S f) (k : Reads S g) (F : α → β → γ) : Reads S fun ω => F (f ω) (g ω) := by
  obtain ⟨T, a, b⟩ := h
  --> T : Finset (ℕ × ℕ);  a : ∀ i ∈ T, i ∈ S;  b : ∀ (ω ω' : Src), (∀ i ∈ T, ω i = ω' i) → f ω = f ω'
  obtain ⟨T', a', b'⟩ := k
  --> T' : Finset (ℕ × ℕ);  a' : ∀ i ∈ T', i ∈ S;  b' : ∀ (ω ω' : Src), (∀ i ∈ T', ω i = ω' i) → g ω = g ω'
  exact ⟨T ∪ T', forall_mem_union.2 ⟨a, a'⟩, fun _ _ c => congrArg₂ F (b _ _ (forall_mem_union.1 c).1) (b' _ _ (forall_mem_union.1 c).2)⟩

theorem pair {g : Src → β} (h : Reads S f) (k : Reads S g) : Reads S fun ω => (f ω, g ω) := h.map₂ k _

theorem factor (h : Reads S f) : ∃ (T : Finset (ℕ × ℕ)) (F : (T → Bool) → α), (∀ i ∈ T, i ∈ S) ∧ f = fun ω => F fun i => ω i := by
  obtain ⟨T, a, b⟩ := h
  --> T : Finset (ℕ × ℕ);  a : ∀ i ∈ T, i ∈ S;  b : ∀ (ω ω' : Src), (∀ i ∈ T, ω i = ω' i) → f ω = f ω'
  exact ⟨T, fun x => f fun i => if h : i ∈ T then x ⟨i, h⟩ else false, a, funext fun ω => b _ _ fun i hi => by simp [hi]⟩

theorem range (h : Reads S f) : ∃ s : Finset α, ∀ a, a ∈ s ↔ ∃ ω, f ω = a := by
  obtain ⟨T, F, -, rfl⟩ := h.factor
  --> T : Finset (ℕ × ℕ);  F : (↥T → Bool) → α;  h : Reads S fun ω => F fun i => ω ↑i
  --> ⊢ ∃ s, ∀ (a : α), a ∈ s ↔ ∃ ω, (fun ω => F fun i => ω ↑i) ω = a
  exact ((Set.finite_range F).subset (Set.range_comp_subset_range _ F)).exists_finset

theorem bind (h : Reads S f) (g : α → Src → β) (k : ∀ ω, Reads S (g (f ω))) : Reads S fun ω => g (f ω) ω := by
  obtain ⟨s, hs⟩ := h.range
  --> s : Finset α;  hs : ∀ (a : α), a ∈ s ↔ ∃ ω, f ω = a
  refine (h.pair (of_finset s (f := g) (g := fun ω (a : s) => g a ω) (by simpa [hs]) fun _ _ e => funext fun a => e a a.2)).of fun ω ω' e => ?_
  --> ω ω' : Src;  e : (f ω, fun a => g (↑a) ω) = (f ω', fun a => g (↑a) ω')  ⊢ g (f ω) ω = g (f ω') ω'
  exact (Prod.mk.inj e).1 ▸ congrFun (Prod.mk.inj e).2 ⟨f ω, (hs _).2 ⟨ω, rfl⟩⟩

theorem word {j} (h : ∀ k < 64, (p, 64 * j + k) ∈ S) : Reads S fun ω => ω.word p j :=
  of_finset univ (fun (k : Fin 64) _ => bit (h k k.2)) fun _ _ e => congrArg bits64 (funext fun k => e k (mem_univ _))

theorem U (h : ∀ k, (p, k) ∈ S) : Reads S fun ω => ω.U p := word fun _ _ => h _

theorem V (h : ∀ k, (p, k) ∈ S) : Reads S fun ω => ω.V p :=
  of_finset (.range 5) (fun j _ => word (j := j) fun _ _ => h _) fun _ _ e => funext fun j => e _ (mem_range.2 (by omega))

theorem via (h : Reads S f) (π : ℕ → ℕ) (k : ∀ i ∈ S, (π i.1, i.2) ∈ T) : Reads T fun ω => f (ω.via π) := by
  obtain ⟨s, a, b⟩ := h
  --> s : Finset (ℕ × ℕ);  a : ∀ i ∈ s, i ∈ S;  b : ∀ (ω ω' : Src), (∀ i ∈ s, ω i = ω' i) → f ω = f ω'
  exact of_finset s (fun i hi => bit (k i (a i hi))) fun _ _ => b _ _

theorem measurable [MeasurableSpace α] (h : Reads S f) : Measurable f := by
  obtain ⟨T, F, -, rfl⟩ := h.factor
  --> T : Finset (ℕ × ℕ);  F : (↥T → Bool) → α;  h : Reads S fun ω => F fun i => ω ↑i
  --> ⊢ Measurable fun ω => F fun i => ω ↑i
  exact (measurable_of_finite F).comp (by fun_prop)

end Reads

namespace Prob
variable {κ : Type} [MeasurableSpace κ] [Fintype κ] [Nonempty κ]

instance : IsProbabilityMeasure (unif ι κ) := by unfold unif; /-> ⊢ IsProbabilityMeasure (Measure.infinitePi fun x => ProbabilityTheory.uniformOn Set.univ) -/ infer_instance

theorem integrable {f : Src → ℝ} (h : Reads S f) : Integrable f (unif _ _) := by
  obtain ⟨T, F, -, rfl⟩ := h.factor
  --> T : Finset (ℕ × ℕ);  F : (↥T → Bool) → ℝ;  h : Reads S fun ω => F fun i => ω ↑i
  --> ⊢ Integrable (fun ω => F fun i => ω ↑i) (unif (ℕ × ℕ) Bool)
  exact Integrable.comp_measurable (g := F) .of_finite (by fun_prop)

end Prob

variable {f g : Src → ℝ}

@[simp] theorem Ex_const (c : ℝ) : Ex (fun _ => c) = c := by simp [Ex]
theorem Ex_nonneg (h : ∀ ω, 0 ≤ f ω) : 0 ≤ Ex f := integral_nonneg h
theorem Ex_const_mul (c : ℝ) (f : Src → ℝ) : Ex (fun ω => c * f ω) = c * Ex f := integral_const_mul _ _
theorem Ex_mul_const (c : ℝ) (f : Src → ℝ) : Ex (fun ω => f ω * c) = Ex f * c := integral_mul_const _ _
theorem Ex_add (h : Reads S f) (k : Reads T g) : Ex (fun ω => f ω + g ω) = Ex f + Ex g :=
  integral_add (Prob.integrable h) (Prob.integrable k)
theorem Ex_sub (h : Reads S f) (k : Reads T g) : Ex (fun ω => f ω - g ω) = Ex f - Ex g :=
  integral_sub (Prob.integrable h) (Prob.integrable k)
theorem Ex_sum {s : Finset ι} {f : ι → Src → ℝ} (h : ∀ i ∈ s, Reads S (f i)) :
    Ex (fun ω => ∑ i ∈ s, f i ω) = ∑ i ∈ s, Ex (f i) := integral_finsetSum _ fun i hi => Prob.integrable (h i hi)
theorem Ex_mono (h : Reads S f) (k : Reads T g) (l : ∀ ω, f ω ≤ g ω) : Ex f ≤ Ex g :=
  integral_mono (Prob.integrable h) (Prob.integrable k) l
theorem Ex_mono' (k : Reads T g) (h : ∀ ω, 0 ≤ f ω) (l : ∀ ω, f ω ≤ g ω) : Ex f ≤ Ex g :=
  integral_mono_of_nonneg (.of_forall h) (Prob.integrable k) (.of_forall l)
theorem Pr_nonneg {P : Src → Prop} : 0 ≤ Pr P := Ex_nonneg (by simp)
theorem Pr_mono {P Q : Src → Prop} (k : Reads T Q) (h : ∀ ω, P ω → Q ω) : Pr P ≤ Pr Q :=
  Ex_mono' (k.map _) (by simp) fun ω => ind_mono (h ω)
theorem Pr_le_one {P : Src → Prop} : Pr P ≤ 1 := (Pr_mono (T := ∅) (.const True) (by simp)).trans (by simp [Pr])

/-- The passage to a finite average. -/
theorem Ex_bits [Fintype ι] [DecidableEq ι] {π : ι → ℕ × ℕ} (h : π.Injective) (F : (ι → Bool) → ℝ) :
    Ex (fun ω => F fun i => ω (π i)) = 𝔼 x, F x := by
  rw [Ex, ← integral_map (by apply Measurable.aemeasurable; fun_prop) (measurable_of_finite F).aestronglyMeasurable, Prob.unif,
    Measure.map_infinitePi_infinitePi_of_inj h, Measure.infinitePi_eq_pi, integral_fintype .of_finite]
  --> ⊢ ∑ x, (Measure.pi fun i => ProbabilityTheory.uniformOn Set.univ).real {x} • F x = 𝔼 x, F x
  simp [Measure.real, ProbabilityTheory.uniformOn_univ, Fintype.expect_eq_sum_div_card, div_eq_inv_mul, mul_sum, -Bool.univ_eq]

/-- Reindexing the bits. -/
theorem Ex_comp (h : Reads S f) {π : ℕ × ℕ → ℕ × ℕ} (k : S.InjOn π) : Ex (fun ω => f fun i => ω (π i)) = Ex f := by
  obtain ⟨T, F, a, rfl⟩ := h.factor
  --> T : Finset (ℕ × ℕ);  F : (↥T → Bool) → ℝ;  a : ∀ i ∈ T, i ∈ S;  h : Reads S fun ω => F fun i => ω ↑i
  --> ⊢ (Ex fun ω => (fun ω => F fun i => ω ↑i) fun i => ω (π i)) = Ex fun ω => F fun i => ω ↑i
  exact (Ex_bits (fun i j e => Subtype.ext (k (a i i.2) (a j j.2) e)) F).trans (Ex_bits Subtype.val_injective F).symm

theorem Ex_via (h : Reads S f) {π : ℕ → ℕ} (k : π.Injective) : Ex (fun ω => f (ω.via π)) = Ex f :=
  Ex_comp h (k.prodMap Function.injective_id).injOn

theorem Ex_mul (h : Reads S f) (k : Reads T g) (d : ∀ i ∈ S, i ∉ T) : Ex (fun ω => f ω * g ω) = Ex f * Ex g := by
  obtain ⟨s, F, a, rfl⟩ := h.factor
  --> s : Finset (ℕ × ℕ);  F : (↥s → Bool) → ℝ;  a : ∀ i ∈ s, i ∈ S;  h : Reads S fun ω => F fun i => ω ↑i
  --> ⊢ (Ex fun ω => (fun ω => F fun i => ω ↑i) ω * g ω) = (Ex fun ω => F fun i => ω ↑i) * Ex g
  obtain ⟨t, G, b, rfl⟩ := k.factor
  --> t : Finset (ℕ × ℕ);  G : (↥t → Bool) → ℝ;  b : ∀ i ∈ t, i ∈ T;  k : Reads T fun ω => G fun i => ω ↑i
  --> ⊢ (Ex fun ω => (fun ω => F fun i => ω ↑i) ω * (fun ω => G fun i => ω ↑i) ω) = (Ex fun ω => F fun i => ω ↑i) * Ex fun ω => G fun i => ω ↑i
  exact (((ProbabilityTheory.iIndepFun_infinitePi (X := fun _ (b : Bool) => b) (by fun_prop)).indepFun_finset s t
    (disjoint_left.2 fun i x y => d i (a i x) (b i y)) (by fun_prop)).comp (measurable_of_finite F)
    (measurable_of_finite G)).integral_fun_mul_eq_mul_integral (Prob.integrable h).1 (Prob.integrable k).1

theorem Pr_and {P Q : Src → Prop} (h : Reads S P) (k : Reads T Q) (d : ∀ i ∈ S, i ∉ T) :
    Pr (fun ω => P ω ∧ Q ω) = Pr P * Pr Q := by
  simpa only [Pr, ind_and] using Ex_mul (h.map ind) (k.map ind) d

theorem Ex_prod {s : Finset ι} {f : ι → Src → ℝ} (S : ι → Set (ℕ × ℕ)) (h : ∀ i ∈ s, Reads (S i) (f i))
    (d : ∀ i ∈ s, ∀ j ∈ s, ∀ a ∈ S i, a ∈ S j → i = j) : Ex (fun ω => ∏ i ∈ s, f i ω) = ∏ i ∈ s, Ex (f i) := by
  induction s using Finset.cons_induction with
  --> h : ∀ i ∈ ∅, Reads (S i) (f i);  d : ∀ i ∈ ∅, ∀ j ∈ ∅, ∀ a ∈ S i, a ∈ S j → i = j
  --> ⊢ (Ex fun ω => ∏ i ∈ ∅, f i ω) = ∏ i ∈ ∅, Ex (f i)
  | empty => simp
  | cons i s hi ih =>
    --> i : ι;  hi : i ∉ s
    --> ih : (∀ i ∈ s, Reads (S i) (f i)) → (∀ i ∈ s, ∀ j ∈ s, ∀ a ∈ S i, a ∈ S j → i = j) → (Ex fun ω => ∏ i ∈ s, f i ω) = ∏ i ∈ s, Ex (f i)
    --> h : ∀ i_1 ∈ cons i s hi, Reads (S i_1) (f i_1)
    --> d : ∀ i_1 ∈ cons i s hi, ∀ j ∈ cons i s hi, ∀ a ∈ S i_1, a ∈ S j → i_1 = j
    --> ⊢ (Ex fun ω => ∏ i ∈ cons i s hi, f i ω) = ∏ i ∈ cons i s hi, Ex (f i)
    simp only [prod_cons, forall_mem_cons] at h d ⊢
    --> h : Reads (S i) (f i) ∧ ∀ x ∈ s, Reads (S x) (f x)
    --> d : ((∀ a ∈ S i, a ∈ S i → True) ∧ ∀ x ∈ s, ∀ a ∈ S i, a ∈ S x → i = x) ∧ ∀ x ∈ s, (∀ a ∈ S x, a ∈ S i → x = i) ∧ ∀ x_1 ∈ s, ∀ a ∈ S x, a ∈ S x_1 → x = x_1
    --> ⊢ (Ex fun ω => f i ω * ∏ i ∈ s, f i ω) = Ex (f i) * ∏ i ∈ s, Ex (f i)
    rw [Ex_mul h.1 (T := (S i)ᶜ) (.of_finset s (fun j hj => (h.2 j hj).mono fun a x y => hi (d.1.2 j hj a y x ▸ hj))
      fun _ _ => prod_congr rfl) (by simp), ih h.2 fun j hj => (d.2 j hj).2]

theorem Pr_all {s : Finset ι} {P : ι → Src → Prop} (S : ι → Set (ℕ × ℕ)) (h : ∀ i ∈ s, Reads (S i) (P i))
    (d : ∀ i ∈ s, ∀ j ∈ s, ∀ a ∈ S i, a ∈ S j → i = j) : Pr (fun ω => ∀ i ∈ s, P i ω) = ∏ i ∈ s, Pr (P i) := by
  classical
  simpa only [Pr, ind_eq, prod_boole] using Ex_prod S (fun i hi => (h i hi).map ind) d

/-- Summing over the values of `f`. -/
theorem Ex_split {f : Src → α} {w : Src → ℝ} (h : Reads S fun ω => (f ω, w ω)) (s : Finset α) (hs : ∀ ω, f ω ∈ s) (g : α → Src → ℝ)
    (k : ∀ a ∈ s, Reads T (g a)) (d : ∀ i ∈ S, i ∉ T) :
    Ex (fun ω => w ω * g (f ω) ω) = ∑ a ∈ s, Ex (fun ω => w ω * ind (f ω = a)) * Ex (g a) := by
  classical
  have r (a) := h.map fun p => p.2 * ind (p.1 = a)
  --> r : ∀ (a : α), Reads S fun ω => (f ω, w ω).2 * ind ((f ω, w ω).1 = a)
  rw [← sum_congr rfl fun a ha => Ex_mul (r a) (k a ha) d,
    ← Ex_sum fun a ha => ((r a).mono S.subset_univ).map₂ ((k a ha).mono T.subset_univ) _]
  --> ⊢ (Ex fun ω => w ω * g (f ω) ω) = Ex fun ω => ∑ i ∈ s, (f ω, w ω).2 * ind ((f ω, w ω).1 = i) * g i ω
  simp [ind_eq, hs]

theorem Ex_law {f : Src → α} (h : Reads S f) (s : Finset α) (hs : ∀ ω, f ω ∈ s) (g : α → ℝ) :
    Ex (fun ω => g (f ω)) = ∑ a ∈ s, Pr (f · = a) * g a := by
  simpa [Pr] using Ex_split (T := ∅) (h.pair (.const 1)) s hs (fun a _ => g a) (fun _ _ => .const _) (by simp)

/-- Fubini. -/
theorem Ex_bind {f : Src → α} (h : Reads S f) (g : α → Src → ℝ) (k : ∀ ω, Reads T (g (f ω))) (d : ∀ i ∈ S, i ∉ T) :
    Ex (fun ω => g (f ω) ω) = Ex fun ω => Ex (g (f ω)) := by
  obtain ⟨s, hs⟩ := h.range
  --> s : Finset α;  hs : ∀ (a : α), a ∈ s ↔ ∃ ω, f ω = a
  rw [Ex_law h s (by simp [hs]) fun a => Ex (g a)]
  --> ⊢ (Ex fun ω => g (f ω) ω) = ∑ a ∈ s, (Pr fun x => f x = a) * Ex (g a)
  simpa [Pr] using Ex_split (h.pair (.const 1)) s (by simp [hs]) g (by simpa [hs]) d

theorem Pr_bits {s : Finset ι} {π : ι → ℕ × ℕ} (h : ∀ i ∈ s, ∀ j ∈ s, π i = π j → i = j) (b : ι → Bool) :
    Pr (fun ω => ∀ i ∈ s, ω (π i) = b i) = (1 / 2) ^ #s := by
  rw [Pr_all (fun i => {π i}) (fun i _ => (Reads.bit (Set.mem_singleton _)).map (· = b i)) (by simpa only [Set.mem_singleton_iff, forall_eq])]
  --> ⊢ (∏ i ∈ s, Pr fun ω => ω (π i) = b i) = (1 / 2) ^ #s
  refine prod_eq_pow_card fun i _ => (Ex_bits (π := fun _ : Unit => π i) (fun _ _ _ => rfl) fun x => ind (x () = b i)).trans ?_
  --> i : ι;  x✝ : i ∈ s  ⊢ 𝔼 x, ind (x () = b i) = 1 / 2
  rw [Fintype.expect_equiv (.funUnique Unit _) (fun x => ind (x () = b i)) (fun x => ind (x = b i)) fun _ => rfl]
  --> ⊢ 𝔼 i_1, ind (i_1 = b i) = 1 / 2
  simp [ind_eq]

theorem Pr_word (p j) {u : ℕ} (h : u < 2 ^ 64) : Pr (·.word p j = u) = 1 / 2 ^ 64 := by
  convert Pr_bits (s := range 64) (π := fun k => (p, 64 * j + k)) (by simp) u.testBit using 1
  --> ⊢ (Pr fun x => x.word p j = u) = Pr fun ω => ∀ i ∈ range 64, ω (p, 64 * j + i) = u.testBit i
  · refine congrArg _ (funext fun ω => propext ⟨fun e => by simp +contextual [← e, Src.testBit_word], fun e => ?_⟩)
    --> ω : Src;  e : ∀ i ∈ range 64, ω (p, 64 * j + i) = u.testBit i  ⊢ ω.word p j = u
    exact Src.word_eq h (by simpa using e)
  --> ⊢ 1 / 2 ^ 64 = (1 / 2) ^ #(range 64)
  · norm_num

theorem Ex_word (p j) (g : ℕ → ℝ) : Ex (fun ω => g (ω.word p j)) = (∑ u ∈ range (2 ^ 64), g u) / 2 ^ 64 := by
  rw [Ex_law (S := .univ) (.word (by simp)) _ fun ω => mem_range.2 (ω.word_lt p j), sum_div]
  --> ⊢ ∑ a ∈ range (2 ^ 64), (Pr fun x => x.word p j = a) * g a = ∑ i ∈ range (2 ^ 64), g i / 2 ^ 64
  exact sum_congr rfl fun u h => by rw [Pr_word p j (mem_range.1 h), one_div_mul_eq_div]

theorem Ex_U (p) (g : ℕ → ℝ) : Ex (fun ω => g (ω.U p)) = (∑ u ∈ range (2 ^ 64), g u) / 2 ^ 64 := Ex_word p 0 g

end SP

end

section -- Prob.Slow



/-! The slow path of the biased coins. -/

namespace SP.Prob
open Finset Numerics

theorem search_spec (x : ℝ) (k n : ℕ) : (prSearch x n k = n ∨ prSearch x n k ≤ x) ∧ prSearch x n k < n + 2 ^ k ∧
    (x < n + 2 ^ k → x < prSearch x n k + 1) := by
  induction k generalizing n with
  --> ⊢ (prSearch x n 0 = n ∨ ↑(prSearch x n 0) ≤ x) ∧ prSearch x n 0 < n + 2 ^ 0 ∧ (x < ↑n + 2 ^ 0 → x < ↑(prSearch x n 0) + 1)
  | zero => rw [prSearch]; simp
  | succ k ih =>
    --> ih : ∀ (n : ℕ), (prSearch x n k = n ∨ ↑(prSearch x n k) ≤ x) ∧ prSearch x n k < n + 2 ^ k ∧ (x < ↑n + 2 ^ k → x < ↑(prSearch x n k) + 1)
    --> ⊢ (prSearch x n (k + 1) = n ∨ ↑(prSearch x n (k + 1)) ≤ x) ∧ prSearch x n (k + 1) < n + 2 ^ (k + 1) ∧ (x < ↑n + 2 ^ (k + 1) → x < ↑(prSearch x n (k + 1)) + 1)
    rw [prSearch]
    simp only [Nat.succ_ne_zero, if_false, Nat.add_sub_cancel]
    --> ⊢ (prSearch x (if ↑(n + 2 ^ k) ≤ x then n + 2 ^ k else n) k = n ∨ ↑(prSearch x (if ↑(n + 2 ^ k) ≤ x then n + 2 ^ k else n) k) ≤ x) ∧ prSearch x (if ↑(n + 2 ^ k) ≤ x then n + 2 ^ k else n) k < n + 2 ^ (k + 1) ∧ (x < ↑n + 2 ^ (k + 1) → x < ↑(prSearch x (if ↑(n + 2 ^ k) ≤ x then n + 2 ^ k else n) k) + 1)
    split_ifs with h
    --> h : ↑(n + 2 ^ k) ≤ x
    --> ⊢ (prSearch x (n + 2 ^ k) k = n ∨ ↑(prSearch x (n + 2 ^ k) k) ≤ x) ∧ prSearch x (n + 2 ^ k) k < n + 2 ^ (k + 1) ∧ (x < ↑n + 2 ^ (k + 1) → x < ↑(prSearch x (n + 2 ^ k) k) + 1)
    · obtain ⟨a, b, c⟩ := ih (n + 2 ^ k)
      --> a : prSearch x (n + 2 ^ k) k = n + 2 ^ k ∨ ↑(prSearch x (n + 2 ^ k) k) ≤ x
      --> b : prSearch x (n + 2 ^ k) k < n + 2 ^ k + 2 ^ k
      --> c : x < ↑(n + 2 ^ k) + 2 ^ k → x < ↑(prSearch x (n + 2 ^ k) k) + 1
      exact ⟨.inr (a.elim (fun e => by rwa [e]) id), b.trans_eq (by ring), fun _ => c (by push_cast; /-> x✝ : x < ↑n + 2 ^ (k + 1)  ⊢ x < ↑n + 2 ^ k + 2 ^ k -/ linarith [pow_succ (2 : ℝ) k])⟩
    --> h : ¬↑(n + 2 ^ k) ≤ x
    --> ⊢ (prSearch x n k = n ∨ ↑(prSearch x n k) ≤ x) ∧ prSearch x n k < n + 2 ^ (k + 1) ∧ (x < ↑n + 2 ^ (k + 1) → x < ↑(prSearch x n k) + 1)
    · obtain ⟨a, b, c⟩ := ih n
      --> a : prSearch x n k = n ∨ ↑(prSearch x n k) ≤ x;  b : prSearch x n k < n + 2 ^ k
      --> c : x < ↑n + 2 ^ k → x < ↑(prSearch x n k) + 1
      exact ⟨a, b.trans_le (by gcongr <;> simp), fun _ => c (by simpa using h)⟩

theorem sum_bits (n) (h : ℕ → Bool → ℝ) :
    ∑ x ∈ range (2 ^ n), ∏ k ∈ range n, h k (x.testBit k) = ∏ k ∈ range n, (h k false + h k true) := by
  induction n with
  --> ⊢ ∑ x ∈ range (2 ^ 0), ∏ k ∈ range 0, h k (x.testBit k) = ∏ k ∈ range 0, (h k false + h k true)
  | zero => simp
  | succ n ih =>
    --> ih : ∑ x ∈ range (2 ^ n), ∏ k ∈ range n, h k (x.testBit k) = ∏ k ∈ range n, (h k false + h k true)
    --> ⊢ ∑ x ∈ range (2 ^ (n + 1)), ∏ k ∈ range (n + 1), h k (x.testBit k) = ∏ k ∈ range (n + 1), (h k false + h k true)
    simp only [Nat.two_pow_succ, sum_range_add, prod_range_succ, ← ih, sum_mul, ← sum_add_distrib]
    --> ⊢ ∑ x ∈ range (2 ^ n), ((∏ k ∈ range n, h k (x.testBit k)) * h n (x.testBit n) + (∏ k ∈ range n, h k ((2 ^ n + x).testBit k)) * h n ((2 ^ n + x).testBit n)) = ∑ i ∈ range (2 ^ n), (∏ k ∈ range n, h k (i.testBit k)) * (h n false + h n true)
    refine sum_congr rfl fun x hx => ?_
    --> x : ℕ;  hx : x ∈ range (2 ^ n)  ⊢ … + … = (∏ k ∈ range n, h k (x.testBit k)) * (h n false + h n true)
    rw [Nat.testBit_two_pow_add_eq, Nat.testBit_lt_two_pow (mem_range.1 hx), mul_add]
    --> ⊢ ((∏ k ∈ range n, h k (x.testBit k)) * h n false + … * h n !false) = (∏ k ∈ range n, h k (x.testBit k)) * h n false + (∏ k ∈ range n, h k (x.testBit k)) * h n true
    congr 2
    --> ⊢ ∏ k ∈ range n, h k ((2 ^ n + x).testBit k) = ∏ k ∈ range n, h k (x.testBit k)
    exact prod_congr rfl fun k hk => by rw [Nat.testBit_two_pow_add_gt (mem_range.1 hk)]

theorem sum_divmod (f : ℕ → ℝ) (a b : ℕ) : ∑ u ∈ range (a * b), f u = ∑ i ∈ range b, ∑ r ∈ range a, f (a * i + r) := by
  induction b <;> simp [mul_add, sum_range_add, *]

theorem pmf_eq (q x) : prPmf q (prPop x) = ∏ k ∈ range 8, if x.testBit k then q else 1 - q := by
  have : prPop x = #{k ∈ range 8 | x.testBit k} := by
    rw [card_filter, prPop]
    --> ⊢ ∑ k ∈ range 8, x / 2 ^ k % 2 = ∑ i ∈ range 8, if x.testBit i = true then 1 else 0
    exact sum_congr rfl fun k _ => by simp only [Nat.testBit_eq_decide_div_mod_eq, decide_eq_true_eq]; /-> k : ℕ;  x✝ : k ∈ range 8  ⊢ x / 2 ^ k % 2 = if x / 2 ^ k % 2 = 1 then 1 else 0 -/ grind
  rw [prod_ite, prod_const, prod_const, filter_not, card_sdiff_of_subset (filter_subset _ _), card_range, ← this, prPmf]

theorem pop_lt (x) : prPop x < 9 :=
  (sum_le_card_nsmul _ _ 1 fun _ _ => Nat.le_of_lt_succ (Nat.mod_lt _ two_pos)).trans_lt (by simp)

theorem pmf_ge {a b q c : ℝ} (k) (hq : q ∈ Set.Icc a b) (a0 : 0 ≤ a) (b1 : b ≤ 1) (c0 : 0 ≤ c) (ha : c ≤ prPmf a k) (hb : c ≤ prPmf b k) :
    c ≤ prPmf q k := by
  have ab := hq.1.trans hq.2
  --> ab : a ≤ b
  obtain ⟨s, t, s0, t0, e, rfl⟩ := (Convex.mem_Icc ab).1 hq
  --> s t : ℝ;  s0 : 0 ≤ s;  t0 : 0 ≤ t;  e : s + t = 1;  hq : s * a + t * b ∈ Set.Icc a b
  --> ⊢ c ≤ prPmf (s * a + t * b) k
  obtain ⟨b0, a1, b1⟩ : 0 ≤ b ∧ 0 ≤ 1 - a ∧ 0 ≤ 1 - b := by grind
  unfold prPmf at *
  --> ha : c ≤ a ^ k * (1 - a) ^ (8 - k);  hb : c ≤ b ^ k * (1 - b) ^ (8 - k)
  --> ⊢ c ≤ (s * a + t * b) ^ k * (1 - (s * a + t * b)) ^ (8 - k)
  grw [show 1 - (s * a + t * b) = s * (1 - a) + t * (1 - b) by linarith, ← Real.geom_mean_le_arith_mean2_weighted s0 t0 a1 b1 e,
    ← Real.geom_mean_le_arith_mean2_weighted s0 t0 a0 b0 e]
  --> ⊢ c ≤ (a ^ s * b ^ t) ^ k * ((1 - a) ^ s * (1 - b) ^ t) ^ (8 - k)
  calc c = c ^ s * c ^ t := by rw [← Real.rpow_add_of_nonneg c0 s0 t0, e, Real.rpow_one]
    _ ≤ (a ^ k * (1 - a) ^ (8 - k)) ^ s * (b ^ k * (1 - b) ^ (8 - k)) ^ t := by gcongr
    _ = _ := by simp (disch := positivity) only [Real.mul_rpow, mul_pow, Real.rpow_pow_comm]; /-> ⊢ (a ^ k) ^ s * ((1 - a) ^ (8 - k)) ^ s * ((b ^ k) ^ t * ((1 - b) ^ (8 - k)) ^ t) = (a ^ k) ^ s * (b ^ k) ^ t * (((1 - a) ^ (8 - k)) ^ s * ((1 - b) ^ (8 - k)) ^ t) -/ ac_rfl

variable {Q k : ℕ} {g : ℕ → ℝ} (F : _root_.Prob.Num.Facts) (hQ : Q ≤ 2 ^ 63)
include F hQ

theorem low_le (hk : k < 9) : prLow Q k ≤ prShare Q k := by
  have q1 : (Q : ℝ) ≤ 9223372036854775808 := mod_cast hQ
  have m {a b : ℕ} {x y : ℝ} (ha : a / 2 ^ 31 ≤ x) (hb : b / 2 ^ 31 ≤ y) : prMul a b / 2 ^ 31 ≤ x * y := by
    grw [prMul, Nat.cast_div_le, ← mul_le_mul ha hb (by positivity) (le_trans (by positivity) ha)]
    --> ⊢ ↑(a * b) / ↑2147483648 / 2 ^ 31 ≤ ↑a / 2 ^ 31 * (↑b / 2 ^ 31)
    push_cast; /-> ⊢ ↑a * ↑b / 2147483648 / 2 ^ 31 ≤ ↑a / 2 ^ 31 * (↑b / 2 ^ 31) -/ linarith
  have o (i) : (prOne Q k i / 2 ^ 31 : ℝ) ≤ if i < k then (Q : ℝ) / 9223372036854775808 else 1 - Q / 9223372036854775808 := by
    grw [prOne, Nat.cast_div_le]
    --> ⊢ ↑(if i < k then Q else 9223372036854775808 - Q) / ↑4294967296 / 2 ^ 31 ≤ …
    split_ifs <;> push_cast [show Q ≤ 9223372036854775808 from hQ] <;> linarith
  have h := (m (m (m (o 0) (o 1)) (m (o 2) (o 3))) (m (m (o 4) (o 5)) (m (o 6) (o 7)))).trans_eq
    (c := prPmf (Q / 9223372036854775808) k) (by generalize (Q : ℝ) / _ = q; clear * - hk; /-> q : ℝ  ⊢ ((if 0 < k then q else 1 - q) * if 1 < k then q else 1 - q) * ((if 2 < k then q else 1 - q) * if 3 < k then q else 1 - q) * (((if 4 < k then q else 1 - q) * if 5 < k then q else 1 - q) * ((if 6 < k then q else 1 - q) * if 7 < k then q else 1 - q)) = prPmf q k -/ interval_cases k <;> simp [prPmf] <;> ring)
  --> h : ↑(prMul (prMul (prMul (prOne Q k 0) (prOne Q k 1)) (prMul (prOne Q k 2) (prOne Q k 3))) (prMul (prMul (prOne Q k 4) (prOne Q k 5)) (prMul (prOne Q k 6) (prOne Q k 7)))) / 2 ^ 31 ≤ prPmf (↑Q / 9223372036854775808) k
  simp only [prLow, prShare]
  --> ⊢ ↑((prMul (prMul (prMul (prOne Q k 0) (prOne Q k 1)) (prMul (prOne Q k 2) (prOne Q k 3))) (prMul (prMul (prOne Q k 4) (prOne Q k 5)) (prMul (prOne Q k 6) (prOne Q k 7))) - 32768 * prCells (Q / 4503599627370496) k) * (281474976710655 / prRes (Q / 4503599627370496))) ≤ (prPmf (↑Q / 9223372036854775808) k * 65536 - ↑(prCells (Q / 4503599627370496) k)) * 9223372036854775808 / ↑(prRes (Q / 4503599627370496))
  generalize prMul (prMul (prMul _ _) _) _ = x, hb : Q / 4503599627370496 = b at h ⊢
  --> x b : ℕ;  hb : Q / 4503599627370496 = b;  h : ↑x / 2 ^ 31 ≤ prPmf (↑Q / 9223372036854775808) k
  --> ⊢ ↑((x - 32768 * prCells b k) * (281474976710655 / prRes b)) ≤ (… - ↑(prCells b k)) * 9223372036854775808 / ↑(prRes b)
  have f := F.2.2.2.1 b (by omega) k hk
  --> f : ∀ e < 2, ↑(prCells b k) / 65536 ≤ prPmf (↑(min (b + e) 2048) / 2048) k
  have c := pmf_ge (q := Q / 9223372036854775808) k (by constructor <;> rw [div_le_div_iff₀ (by simp) (by simp)] <;> norm_cast <;> omega)
    (by positivity) (by grw [min_le_right]; simp) (by positivity) (f 0 two_pos) (f 1 one_lt_two)
  --> c : ↑(prCells b k) / 65536 ≤ prPmf (↑Q / 9223372036854775808) k
  rw [Nat.cast_mul, show (9223372036854775808 : ℝ) = 32768 * 281474976710656 by norm_num, ← mul_assoc, mul_div_assoc]
  --> ⊢ ↑(x - 32768 * prCells b k) * ↑(281474976710655 / prRes b) ≤ (prPmf (↑Q / (32768 * 281474976710656)) k * 65536 - ↑(prCells b k)) * 32768 * (281474976710656 / ↑(prRes b))
  refine mul_le_mul ?_ (Nat.cast_div_le.trans (by gcongr; norm_num)) (by positivity) (by norm_num; /-> ⊢ ↑(prCells b k) ≤ prPmf (↑Q / 9223372036854775808) k * 65536 -/ linarith)
  --> ⊢ ↑(x - 32768 * prCells b k) ≤ (prPmf (↑Q / (32768 * 281474976710656)) k * 65536 - ↑(prCells b k)) * 32768
  obtain l | l := le_total x (32768 * prCells b k) <;> norm_num [l] <;> linarith

theorem sum_share : ∑ x ∈ range 256, prShare Q (prPop x) = 2 ^ 64 := by
  obtain ⟨a, b⟩ := F.2.1 (Q / 4503599627370496) (by omega)
  --> a : 0 < prRes (Q / 4503599627370496)
  --> b : ∑ x ∈ range 256, prCells (Q / 4503599627370496) (prPop x) + 2 * prRes (Q / 4503599627370496) = 65536
  simp only [prShare, ← sum_div, ← sum_mul, sum_sub_distrib, pmf_eq]
  --> ⊢ ((∑ i ∈ range 256, ∏ k ∈ range 8, if i.testBit k = true then ↑Q / 9223372036854775808 else 1 - ↑Q / 9223372036854775808) * 65536 - ∑ x ∈ range 256, ↑(prCells (Q / 4503599627370496) (prPop x))) * 9223372036854775808 / ↑(prRes (Q / 4503599627370496)) = 2 ^ 64
  generalize (Q : ℝ) / _ = q
  --> q : ℝ
  --> ⊢ ((∑ i ∈ range 256, ∏ k ∈ range 8, if i.testBit k = true then q else 1 - q) * 65536 - …) * 9223372036854775808 / ↑(prRes (Q / 4503599627370496)) = 2 ^ 64
  have b := congrArg (Nat.cast (R := ℝ)) b
  --> b : ↑(∑ x ∈ range 256, prCells (Q / 4503599627370496) (prPop x) + 2 * prRes (Q / 4503599627370496)) = ↑65536
  push_cast at b
  --> b : ∑ x ∈ range 256, ↑(prCells (Q / 4503599627370496) (prPop x)) + 2 * ↑(prRes (Q / 4503599627370496)) = 65536
  erw [sum_bits 8 fun _ b => if b then q else 1 - q, eq_sub_of_add_eq b]
  --> ⊢ ((∏ k ∈ range 8, ((if false = true then q else 1 - q) + if true = true then q else 1 - q)) * 65536 - (65536 - 2 * ↑(prRes (Q / 4503599627370496)))) * 9223372036854775808 / ↑(prRes (Q / 4503599627370496)) = 2 ^ 64
  simp; field_simp; /-> ⊢ 9223372036854775808 = 2 ^ 63 -/ norm_num

omit F hQ in
theorem card_le {s : Finset ℕ} {a m : ℝ} (m0 : 0 ≤ m) (h : ∀ v ∈ s, a ≤ v ∧ v - a + 1 ≤ m) : #s ≤ m := by
  obtain rfl | n := s.eq_empty_or_nonempty
  --> h : ∀ v ∈ ∅, a ≤ ↑v ∧ ↑v - a + 1 ≤ m  ⊢ ↑(#∅) ≤ m
  · simpa
  --> n : s.Nonempty
  grw [card_le_card (t := Icc (s.min' n) (s.max' n)) fun v h => mem_Icc.2 ⟨s.min'_le v h, s.le_max' v h⟩, Nat.card_Icc,
    Nat.cast_sub (Nat.le_succ_of_le (s.min'_le_max' n))]
  --> ⊢ ↑(s.max' n).succ - ↑(s.min' n) ≤ m
  push_cast
  --> ⊢ ↑(s.max' n) + 1 - ↑(s.min' n) ≤ m
  linarith [h _ (s.min'_mem n), h _ (s.max'_mem n)]

def mode (Q : ℕ) : ℕ := if Q < 4611686018427387904 then 0 else 255

theorem fine_le (g0 : ∀ x, 0 ≤ g x) (n : ℕ) (a : ℝ) (s : Finset ℕ)
    (h : ∀ v ∈ s, a ≤ v ∧ v - a < ∑ x ∈ range n, (prShare Q (prPop x) - prLow Q (prPop x))) :
    ∑ v ∈ s, g (prFine Q (v - a) n) ≤ ∑ x ∈ range n, (prShare Q (prPop x) - prLow Q (prPop x)) * g x + n * g (mode Q) := by
  induction n generalizing a s with
  --> h : ∀ v ∈ s, a ≤ ↑v ∧ ↑v - a < ∑ x ∈ range 0, (prShare Q (prPop x) - ↑(prLow Q (prPop x)))
  --> ⊢ ∑ v ∈ s, g (prFine Q (↑v - a) 0) ≤ ∑ x ∈ range 0, … + ↑0 * g (mode Q)
  | zero => simp [eq_empty_of_forall_notMem fun v hv => (h v hv).1.not_gt (by simpa using (h v hv).2)]
  | succ n ih =>
    --> ih : ∀ (a : ℝ) (s : Finset ℕ), (∀ v ∈ s, a ≤ ↑v ∧ ↑v - a < ∑ x ∈ range n, (prShare Q (prPop x) - ↑(prLow Q (prPop x)))) → ∑ v ∈ s, g (prFine Q (↑v - a) n) ≤ ∑ x ∈ range n, (prShare Q (prPop x) - ↑(prLow Q (prPop x))) * g x + ↑n * g (mode Q)
    --> h : ∀ v ∈ s, a ≤ ↑v ∧ ↑v - a < ∑ x ∈ range (n + 1), (prShare Q (prPop x) - ↑(prLow Q (prPop x)))
    --> ⊢ ∑ v ∈ s, g (prFine Q (↑v - a) (n + 1)) ≤ ∑ x ∈ range (n + 1), … + ↑(n + 1) * g (mode Q)
    have m0 := sub_nonneg.2 (low_le F hQ (pop_lt n))
    --> m0 : 0 ≤ prShare Q (prPop n) - ↑(prLow Q (prPop n))
    unfold prFine
    --> ⊢ ∑ x ∈ s, g (have m := prShare Q (prPop (n + 1 - 1)) - ↑(prLow Q (prPop (n + 1 - 1))); if n + 1 = 0 then 0 else if ↑x - a + 1 ≤ m then n + 1 - 1 else if ↑x - a < m then if Q < 4611686018427387904 then 0 else 255 else prFine Q (↑x - a - m) (n + 1 - 1)) ≤ …
    simp only [Nat.succ_ne_zero, if_false, Nat.add_sub_cancel, sum_range_succ, ← mode.eq_1] at h ⊢
    --> h : ∀ v ∈ s, a ≤ ↑v ∧ ↑v - a < ∑ x ∈ range n, … + (prShare Q (prPop n) - ↑(prLow Q (prPop n)))
    --> ⊢ ∑ x ∈ s, g (if ↑x - a + 1 ≤ prShare Q (prPop n) - ↑(prLow Q (prPop n)) then n else if ↑x - a < prShare Q (prPop n) - ↑(prLow Q (prPop n)) then mode Q else prFine Q (↑x - a - (prShare Q (prPop n) - ↑(prLow Q (prPop n)))) n) ≤ ∑ x ∈ range n, … + (prShare Q (prPop n) - ↑(prLow Q (prPop n))) * g n + ↑(n + 1) * g (mode Q)
    generalize prShare Q (prPop n) - prLow Q (prPop n) = m at *
    --> m : ℝ;  m0 : 0 ≤ m
    --> h : ∀ v ∈ s, a ≤ ↑v ∧ ↑v - a < ∑ x ∈ range n, (prShare Q (prPop x) - ↑(prLow Q (prPop x))) + m
    --> ⊢ ∑ x ∈ s, g (if ↑x - a + 1 ≤ m then n else if ↑x - a < m then mode Q else prFine Q (↑x - a - m) n) ≤ … + m * g n + ↑(n + 1) * g (mode Q)
    simp only [apply_ite g, sum_ite, sum_const, nsmul_eq_mul, sub_sub]
    --> ⊢ ↑(#({x ∈ s | ↑x - a + 1 ≤ m})) * g n + (↑(#({x ∈ {x ∈ s | ¬↑x - a + 1 ≤ m} | ↑x - a < m})) * g (mode Q) + ∑ x ∈ {x ∈ s | ¬↑x - a + 1 ≤ m} with ¬↑x - a < m, g (prFine Q (↑x - (a + m)) n)) ≤ …
    have := g0 n; have := g0 (mode Q)
    --> this✝ : 0 ≤ g n;  this : 0 ≤ g (mode Q)
    grw [ih (a + m) _ (by grind), card_le (a := a) m0 (s := {v ∈ s | v - a + 1 ≤ m}) (by grind), card_le_one.2]
    --> ⊢ m * g n + (↑1 * g (mode Q) + (… + ↑n * g (mode Q))) ≤ ∑ x ∈ range n, (prShare Q (prPop x) - ↑(prLow Q (prPop x))) * g x + m * g n + ↑(n + 1) * g (mode Q)
    · push_cast; /-> ⊢ m * g n + (1 * g (mode Q) + …) ≤ … + (↑n + 1) * g (mode Q) -/ linarith
    --> ⊢ ∀ a_1 ∈ {x ∈ {x ∈ s | ¬↑x - a + 1 ≤ m} | ↑x - a < m}, ∀ b ∈ {x ∈ {x ∈ s | ¬↑x - a + 1 ≤ m} | ↑x - a < m}, a_1 = b
    · simp only [mem_filter, not_le]
      --> ⊢ ∀ (a_1 : ℕ), (a_1 ∈ s ∧ m < ↑a_1 - a + 1) ∧ ↑a_1 - a < m → ∀ (b : ℕ), (b ∈ s ∧ m < ↑b - a + 1) ∧ ↑b - a < m → a_1 = b
      intro u hu v hv
      --> u : ℕ;  hu : (u ∈ s ∧ m < ↑u - a + 1) ∧ ↑u - a < m;  v : ℕ
      --> hv : (v ∈ s ∧ m < ↑v - a + 1) ∧ ↑v - a < m  ⊢ u = v
      have : u < v + 1 ∧ v < u + 1 := by constructor <;> rify <;> linarith
      omega

theorem sum_pat (hk : k < 9) (g : ℕ → ℝ) : ∑ i ∈ range (prBin k), g (prPat k i) = ∑ x ∈ range 256, if prPop x = k then g x else 0 := by
  have f := F.1 k hk
  --> f : ∀ i < prBin k, ∀ j < prBin k, prPat k i < 256 ∧ prPop (prPat k i) = k ∧ (prPat k i ≠ prPat k j ∨ i = j)
  have inj : Set.InjOn (prPat k) (range (prBin k)) := fun i hi j hj e => (f i (mem_range.1 hi) j (mem_range.1 hj)).2.2.neg_resolve_left e
  rw [← sum_filter, ← sum_image inj]
  --> ⊢ ∑ x ∈ image (prPat k) (range (prBin k)), g x = ∑ a ∈ range 256 with prPop a = k, g a
  refine sum_congr (eq_of_subset_of_card_le (image_subset_iff.2 fun i hi => ?_) ?_) fun _ _ => rfl
  --> i : ℕ;  hi : i ∈ range (prBin k)  ⊢ prPat k i ∈ {a ∈ range 256 | prPop a = k}
  · have := f i (mem_range.1 hi) i (mem_range.1 hi)
    --> this : prPat k i < 256 ∧ prPop (prPat k i) = k ∧ (prPat k i ≠ prPat k i ∨ i = i)
    exact mem_filter.2 ⟨mem_range.2 this.1, this.2.1⟩
  --> ⊢ #({a ∈ range 256 | prPop a = k}) ≤ #(image (prPat k) (range (prBin k)))
  · rw [card_image_of_injOn inj, card_range, card_filter, prBin]

attribute [local irreducible] prLow prBin prPop prShare

noncomputable def left (Q k x : ℕ) : ℝ := prShare Q (prPop x) - if prPop x < k then 0 else (prLow Q (prPop x) : ℝ)

omit F hQ in
theorem mid_succ (v) : prMid Q v (k + 1) = if v < prBin k * prLow Q k then prPat k (v % prBin k) else prMid Q (v - prBin k * prLow Q k) k := by
  have e := prMid.eq_1 Q v (k + 1)
  --> e : prMid Q v (k + 1) = if k + 1 = 0 then prFine Q (↑v) 256 else if v < prBin (k + 1 - 1) * prLow Q (k + 1 - 1) then prPat (k + 1 - 1) (v % prBin (k + 1 - 1)) else prMid Q (v - prBin (k + 1 - 1) * prLow Q (k + 1 - 1)) (k + 1 - 1)
  simp only [Nat.succ_ne_zero, if_false, Nat.add_sub_cancel] at e
  --> e : prMid Q v (k + 1) = if v < prBin k * prLow Q k then prPat k (v % prBin k) else prMid Q (v - prBin k * prLow Q k) k
  exact e

theorem mid_le (g0 : ∀ x, 0 ≤ g x) (hk : k ≤ 9) (N : ℕ) (h : N ≤ ∑ x ∈ range 256, left Q k x) :
    ∑ v ∈ range N, g (prMid Q v k) ≤ ∑ x ∈ range 256, left Q k x * g x + 256 * g (mode Q) := by
  induction k generalizing N with
  | zero =>
    --> hk : 0 ≤ 9;  h : ↑N ≤ ∑ x ∈ range 256, left Q 0 x
    --> ⊢ ∑ v ∈ range N, g (prMid Q v 0) ≤ ∑ x ∈ range 256, left Q 0 x * g x + 256 * g (mode Q)
    unfold prMid
    --> ⊢ ∑ x ∈ range N, g (have n := prBin (0 - 1) * prLow Q (0 - 1); if 0 = 0 then prFine Q (↑x) 256 else if x < n then prPat (0 - 1) (x % prBin (0 - 1)) else prMid Q (x - n) (0 - 1)) ≤ …
    simpa [left] using fine_le F hQ g0 256 0 (range N) fun v hv => ⟨by simp, by simpa [left] using (Nat.cast_lt.2 (mem_range.1 hv)).trans_le h⟩
  | succ k ih =>
    --> ih : k ≤ 9 → ∀ (N : ℕ), ↑N ≤ ∑ x ∈ range 256, left Q k x → ∑ v ∈ range N, g (prMid Q v k) ≤ ∑ x ∈ range 256, left Q k x * g x + 256 * g (mode Q)
    --> hk : k + 1 ≤ 9;  h : ↑N ≤ ∑ x ∈ range 256, left Q (k + 1) x
    --> ⊢ ∑ v ∈ range N, g (prMid Q v (k + 1)) ≤ ∑ x ∈ range 256, left Q (k + 1) x * g x + 256 * g (mode Q)
    have e (g : ℕ → ℝ) : ∑ x ∈ range 256, left Q (k + 1) x * g x = prLow Q k * ∑ i ∈ range (prBin k), g (prPat k i) + ∑ x ∈ range 256, left Q k x * g x := by
      rw [sum_pat F hQ hk, mul_sum, ← sum_add_distrib]
      --> ⊢ … = ∑ x ∈ range 256, ((↑(prLow Q k) * if prPop x = k then g x else 0) + left Q k x * g x)
      exact sum_congr rfl fun x _ => by clear * -; /-> x : ℕ  ⊢ left Q (k + 1) x * g x = (↑(prLow Q k) * if prPop x = k then g x else 0) + left Q k x * g x -/ grind [left]
    have l0 : 0 ≤ ∑ x ∈ range 256, left Q k x := sum_nonneg fun x _ =>
      sub_nonneg.2 (le_trans (by split_ifs <;> simp) (low_le F hQ (pop_lt x)))
    have e1 := e fun _ => 1
    --> e1 : ∑ x ∈ range 256, left Q (k + 1) x * 1 = ↑(prLow Q k) * ∑ i ∈ range (prBin k), 1 + ∑ x ∈ range 256, left Q k x * 1
    simp only [mul_one, sum_const, card_range, nsmul_eq_mul] at e1
    --> e1 : ∑ x ∈ range 256, left Q (k + 1) x = ↑(prLow Q k) * ↑(prBin k) + ∑ x ∈ range 256, left Q k x
    grw [e, add_assoc, ← ih (by omega) (N - prBin k * prLow Q k) (by obtain l | l := le_total N (prBin k * prLow Q k) <;> simp [l] <;> linarith)]
    --> ⊢ … ≤ ↑(prLow Q k) * ∑ i ∈ range (prBin k), g (prPat k i) + ∑ v ∈ range (N - prBin k * prLow Q k), g (prMid Q v k)
    refine (sum_le_sum_of_subset_of_nonneg (range_mono (le_add_tsub (b := prBin k * prLow Q k))) fun _ _ _ => g0 _).trans_eq ?_
    --> ⊢ ∑ i ∈ range (prBin k * prLow Q k + (N - prBin k * prLow Q k)), g (prMid Q i (k + 1)) = …
    rw [sum_range_add, sum_divmod]
    --> ⊢ ∑ i ∈ range (prLow Q k), ∑ r ∈ range (prBin k), g (prMid Q (prBin k * i + r) (k + 1)) + ∑ x ∈ range (N - prBin k * prLow Q k), g (prMid Q (prBin k * prLow Q k + x) (k + 1)) = …
    congr 1
    --> ⊢ ∑ i ∈ range (prLow Q k), ∑ r ∈ range (prBin k), g (prMid Q (prBin k * i + r) (k + 1)) = ↑(prLow Q k) * ∑ i ∈ range (prBin k), g (prPat k i)
    · rw [sum_eq_card_nsmul fun i hi => sum_congr (g := fun r => g (prPat k r)) rfl fun r hr => ?_, card_range, nsmul_eq_mul]
      --> i : ℕ;  hi : i ∈ range (prLow Q k);  r : ℕ;  hr : r ∈ range (prBin k)
      --> ⊢ g (prMid Q (prBin k * i + r) (k + 1)) = g (prPat k r)
      simp only [mem_range] at hi hr ⊢
      --> hi : i < prLow Q k;  hr : r < prBin k
      rw [mid_succ, if_pos ((Nat.mul_add_lt_mul_of_lt_of_lt hi hr).trans_eq (mul_comm ..)), Nat.mul_add_mod, Nat.mod_eq_of_lt hr]
    --> ⊢ ∑ x ∈ range (N - prBin k * prLow Q k), g (prMid Q (prBin k * prLow Q k + x) (k + 1)) = ∑ v ∈ range (N - prBin k * prLow Q k), g (prMid Q v k)
    · exact sum_congr rfl fun v _ => by rw [mid_succ, if_neg (Nat.le_add_right ..).not_gt, Nat.add_sub_cancel_left]

theorem slow_le (g0 : ∀ x, 0 ≤ g x) : ∑ v ∈ range (2 ^ 64), g (prSlow Q v) ≤ ∑ x ∈ range 256, prShare Q (prPop x) * g x + 256 * g (mode Q) := by
  have := mid_le F hQ g0 le_rfl (2 ^ 64)
  --> this : ↑(2 ^ 64) ≤ ∑ x ∈ range 256, left Q 9 x → ∑ v ∈ range (2 ^ 64), g (prMid Q v 9) ≤ ∑ x ∈ range 256, left Q 9 x * g x + 256 * g (mode Q)
  simp only [left, pop_lt, if_true, sub_zero, sum_share F hQ] at this
  --> this : ↑(2 ^ 64) ≤ 2 ^ 64 → … ≤ ∑ x ∈ range 256, prShare Q (prPop x) * g x + 256 * g (mode Q)
  exact this (by norm_num)

omit hQ in
theorem slow_lt (v) : prSlow Q v < 256 := by
  have a (n) : ∀ v, n ≤ 256 → prFine Q v n < 256 := by
    induction n <;> intro v h <;> rw [prFine] <;> grind
  suffices ∀ k v, k ≤ 9 → prMid Q v k < 256 from this 9 v le_rfl
  intro k
  --> k : ℕ  ⊢ ∀ (v : ℕ), k ≤ 9 → prMid Q v k < 256
  induction k with (intro v h; rw [prMid])
  --> h : 0 ≤ 9
  --> ⊢ (if 0 = 0 then prFine Q (↑v) 256 else if v < prBin (0 - 1) * prLow Q (0 - 1) then prPat (0 - 1) (v % prBin (0 - 1)) else prMid Q (v - prBin (0 - 1) * prLow Q (0 - 1)) (0 - 1)) < 256
  | zero => exact a _ _ le_rfl
  | succ k ih =>
    --> ih : ∀ (v : ℕ), k ≤ 9 → prMid Q v k < 256;  h : k + 1 ≤ 9
    --> ⊢ (if k + 1 = 0 then prFine Q (↑v) 256 else if v < prBin (k + 1 - 1) * prLow Q (k + 1 - 1) then prPat (k + 1 - 1) (v % prBin (k + 1 - 1)) else prMid Q (v - prBin (k + 1 - 1) * prLow Q (k + 1 - 1)) (k + 1 - 1)) < 256
    simp only [Nat.succ_ne_zero, if_false, Nat.add_sub_cancel]
    --> ⊢ (if v < prBin k * prLow Q k then prPat k (v % prBin k) else prMid Q (v - prBin k * prLow Q k) k) < 256
    split_ifs with l
    --> l : v < prBin k * prLow Q k  ⊢ prPat k (v % prBin k) < 256
    · have := Nat.mod_lt v (Nat.pos_of_lt_mul_right l)
      --> this : v % prBin k < prBin k
      exact (F.1 k h _ this _ this).1
    --> l : ¬v < prBin k * prLow Q k  ⊢ prMid Q (v - prBin k * prLow Q k) k < 256
    · exact ih _ (by omega)

end SP.Prob

end

section -- Prob.Coin


/-! Words of coins. Lanes `2 m` and `2 m + 1` share a coin. -/

namespace SP
open Finset Numerics

/-- On non-adjacent lanes, the bits of `b` have at most `c` times the law of independent coins that are 1 with probability `q`. -/
structure Coins (S : Set (ℕ × ℕ)) (c q : ℝ) (b : Src → ℕ) : Prop where
  reads : Reads S b
  le : ∀ s : Finset ℕ, (∀ l ∈ s, l < 64 ∧ l + 1 ∉ s) → ∀ v : ℕ → Bool,
    Pr (fun ω => ∀ l ∈ s, (b ω).testBit l = v l) ≤ c * ∏ l ∈ s, if v l then q else 1 - q

def coinDup (x : ℕ) : ℕ := (x &&& 0x5555555555555555) * 3

noncomputable def coinByte (Q f v : ℕ) : ℕ :=
  if 65536 ≤ f + 2 * prRes (Q / 2 ^ 52) then prSlow Q v
  else if f % 256 + prThr (Q / 2 ^ 52) (f / 256) < 256 then prAlias (Q / 2 ^ 52) (f / 256) else 255 - f / 256

/-- 32 coins of bias `Q / 2 ^ 63`, eight from each 16-bit field of `u`. -/
noncomputable def coin (Q u : ℕ) (V : ℕ → ℕ) : ℕ :=
  bits64 fun ⟨l, _⟩ => (coinByte Q (u / 2 ^ (16 * (l / 16)) % 2 ^ 16) (V (l / 16))).testBit (l / 2 * 2 % 8 + l / 8 % 2)

theorem Prob.testBit_coin (Q u V l) : (coin Q u V).testBit l =
    (l < 64 && (coinByte Q (u / 2 ^ (16 * (l / 16)) % 2 ^ 16) (V (l / 16))).testBit (l / 2 * 2 % 8 + l / 8 % 2)) := by
  simp [coin, bits64, Nat.testBit_ofBits]

variable {S : Set (ℕ × ℕ)} {p Q : ℕ} {q x : ℝ}

theorem prFloor_le (h : 0 ≤ x) : prFloor x ≤ x := by
  obtain e | e := (Prob.search_spec (x - 0.000001) 63 0).1
  --> e : prSearch (x - 1e-6) 0 63 = 0
  · rwa [prFloor, e, Nat.cast_zero]
  --> e : ↑(prSearch (x - 1e-6) 0 63) ≤ x - 1e-6
  · exact e.trans (by linarith)

theorem prFloor_lt (x) : prFloor x < 2 ^ 63 := (Prob.search_spec _ 63 0).2.1

theorem le_prFloor (h : x ≤ 2 ^ 63) : x ≤ prFloor x + 2 := by
  rw [prFloor]; /-> ⊢ x ≤ ↑(prSearch (x - 1e-6) 0 63) + 2 -/ linarith [(Prob.search_spec (x - 0.000001) 63 0).2.2 (by push_cast; /-> ⊢ x - 1e-6 < 0 + 2 ^ 63 -/ linarith)]

theorem testBit_coinDup (x l) : (coinDup x).testBit l = (decide (l < 64) && x.testBit (l / 2 * 2)) := by
  have m (k) : Nat.testBit 0x5555555555555555 k = decide (k < 64 ∧ k % 2 = 0) := by
    by_cases h : k < 64
    --> h : k < 64
    · revert k; /-> ⊢ ∀ k < 64, Nat.testBit 6148914691236517205 k = decide (k < 64 ∧ k % 2 = 0) -/ decide
    --> h : ¬k < 64
    · simpa [h] using Nat.testBit_lt_two_pow (lt_of_lt_of_le (by simp) (Nat.pow_le_pow_right two_pos (not_lt.1 h)))
  have a (l) : ∀ y : ℕ, (∀ k, y.testBit (2 * k + 1) = false) → (y * 3).testBit l = y.testBit (l / 2 * 2) := by
    induction l using Nat.twoStepInduction with (intro y h; have b : y / 2 % 2 = 0 := by simpa [Nat.testBit_succ] using h 0)
    --> y : ℕ;  h : ∀ (k : ℕ), y.testBit (2 * k + 1) = false;  b : y / 2 % 2 = 0
    --> ⊢ (y * 3).testBit 0 = y.testBit (0 / 2 * 2)
    | zero => simp; /-> ⊢ y * 3 % 2 = 1 ↔ y % 2 = 1 -/ omega
    --> y : ℕ;  h : ∀ (k : ℕ), y.testBit (2 * k + 1) = false;  b : y / 2 % 2 = 0
    --> ⊢ (y * 3).testBit 1 = y.testBit (1 / 2 * 2)
    | one => simp [Nat.testBit_succ]; /-> ⊢ y * 3 / 2 % 2 = 1 ↔ y % 2 = 1 -/ omega
    | more l ih _ =>
      --> ih : ∀ (y : ℕ), (∀ (k : ℕ), y.testBit (2 * k + 1) = false) → (y * 3).testBit l = y.testBit (l / 2 * 2)
      --> a✝ : ∀ (y : ℕ), (∀ (k : ℕ), y.testBit (2 * k + 1) = false) → (y * 3).testBit (l + 1) = y.testBit ((l + 1) / 2 * 2)
      --> y : ℕ;  h : ∀ (k : ℕ), y.testBit (2 * k + 1) = false;  b : y / 2 % 2 = 0
      --> ⊢ (y * 3).testBit (l + 2) = y.testBit ((l + 2) / 2 * 2)
      have : y % 4 = 0 ∨ y % 4 = 1 := by omega
      rw [Nat.testBit_add, show y * 3 / 2 ^ 2 = y / 2 ^ 2 * 3 by clear * - this; omega, ih _ fun k => (Nat.testBit_add ..).symm.trans (h (k + 1)), ← Nat.testBit_add]
      --> ⊢ y.testBit (l / 2 * 2 + 2) = y.testBit ((l + 2) / 2 * 2)
      congr 1; /-> ⊢ l / 2 * 2 + 2 = (l + 2) / 2 * 2 -/ omega
  unfold coinDup
  --> ⊢ ((x &&& 6148914691236517205) * 3).testBit l = (decide (l < 64) && x.testBit (l / 2 * 2))
  generalize 0x5555555555555555 = M at m
  --> M : ℕ;  m : ∀ (k : ℕ), M.testBit k = decide (k < 64 ∧ k % 2 = 0)
  --> ⊢ ((x &&& M) * 3).testBit l = (decide (l < 64) && x.testBit (l / 2 * 2))
  rw [a _ _ (by simp [m]), Nat.testBit_and, m, Bool.and_comm]
  --> ⊢ (decide (l / 2 * 2 < 64 ∧ l / 2 * 2 % 2 = 0) && x.testBit (l / 2 * 2)) = …
  congr 1; simp only [decide_eq_decide]; /-> ⊢ l / 2 * 2 < 64 ∧ l / 2 * 2 % 2 = 0 ↔ l < 64 -/ omega

theorem coinDup_lt (x) : coinDup x < 2 ^ 64 := by grw [coinDup, Nat.and_le_right]; /-> ⊢ 6148914691236517205 * 3 < 2 ^ 64 -/ simp

theorem Reads.field (p a n : ℕ) : Reads {i | i.1 = p ∧ a ≤ i.2 ∧ i.2 < a + n} fun ω => ω.U p / 2 ^ a % 2 ^ n :=
  ⟨{p} ×ˢ Ico a (a + n), by grind, fun x y e => Nat.eq_of_testBit_eq fun k => by
    --> ⊢ ((fun ω => ω.U p / 2 ^ a % 2 ^ n) x).testBit k = ((fun ω => ω.U p / 2 ^ a % 2 ^ n) y).testBit k
    simp only [Nat.testBit_mod_two_pow, Nat.testBit_div_two_pow, Src.testBit_U]
    --> ⊢ (decide (k < n) && (decide (k + a < 64) && x (p, k + a))) = (decide (k < n) && (decide (k + a < 64) && y (p, k + a)))
    by_cases h : k < n
    --> h : k < n
    · rw [e _ (by simp; /-> ⊢ k + a < a + n -/ omega)]
    --> h : ¬k < n
    · simp [h]⟩

theorem Ex_field (p) {a n : ℕ} (h : a + n ≤ 64) (g : ℕ → ℝ) : Ex (fun ω => g (ω.U p / 2 ^ a % 2 ^ n)) = (∑ u ∈ range (2 ^ n), g u) / 2 ^ n := by
  rw [Ex_law (.field p a n) (range (2 ^ n)) (by simp [Nat.mod_lt]), sum_div]
  --> ⊢ ∑ a_1 ∈ range (2 ^ n), (Pr fun x => x.U p / 2 ^ a % 2 ^ n = a_1) * g a_1 = ∑ i ∈ range (2 ^ n), g i / 2 ^ n
  refine sum_congr rfl fun u hu => Eq.trans ?_ (one_div_mul_eq_div _ _)
  --> u : ℕ;  hu : u ∈ range (2 ^ n)  ⊢ (Pr fun x => x.U p / 2 ^ a % 2 ^ n = u) * g u = 1 / 2 ^ n * g u
  convert congrArg (· * g u) (Pr_bits (s := range n) (π := fun k => (p, k + a)) (by simp) u.testBit) using 2
  --> ⊢ (Pr fun x => x.U p / 2 ^ a % 2 ^ n = u) = Pr fun ω => ∀ i ∈ range n, ω (p, i + a) = u.testBit i
  · refine congrArg Pr (funext fun ω => propext ?_)
    --> ω : Src  ⊢ ω.U p / 2 ^ a % 2 ^ n = u ↔ ∀ i ∈ range n, ω (p, i + a) = u.testBit i
    conv_lhs => rw [← Nat.mod_eq_of_lt (mem_range.1 hu)]
    --> ⊢ ω.U p / 2 ^ a % 2 ^ n = u % 2 ^ n ↔ ∀ i ∈ range n, ω (p, i + a) = u.testBit i
    refine Iff.trans ⟨fun e k => congrArg (·.testBit k) e, Nat.eq_of_testBit_eq⟩ (forall_congr' fun k => ?_)
    --> k : ℕ
    --> ⊢ (ω.U p / 2 ^ a % 2 ^ n).testBit k = (u % 2 ^ n).testBit k ↔ k ∈ range n → ω (p, k + a) = u.testBit k
    simp only [Nat.testBit_mod_two_pow, Nat.testBit_div_two_pow, Src.testBit_U]; /-> ⊢ (decide (k < n) && (decide (k + a < 64) && ω (p, k + a))) = (decide (k < n) && u.testBit k) ↔ … -/ grind
  --> ⊢ 1 / 2 ^ n = (1 / 2) ^ #(range n)
  · simp

namespace Prob
variable {g : ℕ → ℝ} (F : _root_.Prob.Num.Facts) (hQ : Q ≤ 2 ^ 63)
include F hQ

theorem byte_lt (f v) : coinByte Q f v < 256 := by
  unfold coinByte; split_ifs
  --> h✝ : 65536 ≤ f + 2 * prRes (Q / 2 ^ 52)  ⊢ prSlow Q v < 256
  exacts [slow_lt F v, (F.2.2.1 _ (by omega) _ (by omega)).1, by omega]

theorem sum_byte (g0 : ∀ x, 0 ≤ g x) (v) : ∑ f ∈ range (2 ^ 16), g (coinByte Q f v) ≤
    2 * prRes (Q / 2 ^ 52) * g (prSlow Q v) + ∑ x ∈ range 256, prCells (Q / 2 ^ 52) (prPop x) * g x := by
  have h := F.2.2.1 (Q / 2 ^ 52) (by omega)
  --> h : ∀ x < 256, prAlias (Q / 2 ^ 52) x < 256 ∧ prThr (Q / 2 ^ 52) x < 256 ∧ ∑ i ∈ range 256, prCount (Q / 2 ^ 52) i x ≤ prCells (Q / 2 ^ 52) (prPop x)
  simp only [coinByte, apply_ite g]
  --> ⊢ (∑ f ∈ range (2 ^ 16), if 65536 ≤ f + 2 * prRes (Q / 2 ^ 52) then g (prSlow Q v) else if f % 256 + prThr (Q / 2 ^ 52) (f / 256) < 256 then g (prAlias (Q / 2 ^ 52) (f / 256)) else g (255 - f / 256)) ≤ …
  generalize Q / 2 ^ 52 = b at *
  --> b : ℕ
  --> h : ∀ x < 256, prAlias b x < 256 ∧ prThr b x < 256 ∧ ∑ i ∈ range 256, prCount b i x ≤ prCells b (prPop x)
  --> ⊢ (∑ f ∈ range (2 ^ 16), if 65536 ≤ f + 2 * prRes b then g (prSlow Q v) else if f % 256 + prThr b (f / 256) < 256 then g (prAlias b (f / 256)) else g (255 - f / 256)) ≤ 2 * ↑(prRes b) * g (prSlow Q v) + ∑ x ∈ range 256, ↑(prCells b (prPop x)) * g x
  rw [sum_ite, sum_const, nsmul_eq_mul, sum_filter]
  --> ⊢ (↑(#({x ∈ range (2 ^ 16) | 65536 ≤ x + 2 * prRes b})) * g (prSlow Q v) + ∑ a ∈ range (2 ^ 16), if ¬65536 ≤ a + 2 * prRes b then if a % 256 + prThr b (a / 256) < 256 then g (prAlias b (a / 256)) else g (255 - a / 256) else 0) ≤ …
  refine add_le_add (mul_le_mul_of_nonneg_right (mod_cast (card_le_card (t := Ico (65536 - 2 * prRes b) 65536)
    fun f => by simp only [mem_filter, mem_range, mem_Ico]; omega).trans (by rw [Nat.card_Ico]; omega)) (g0 _)) ?_
  --> ⊢ (∑ a ∈ range (2 ^ 16), …) ≤ …
  refine le_trans ?_ (sum_le_sum fun x hx => mul_le_mul_of_nonneg_right (Nat.cast_le.2 (h x (mem_range.1 hx)).2.2) (g0 x))
  --> ⊢ … ≤ ∑ i ∈ range 256, ↑(∑ i_1 ∈ range 256, prCount b i_1 i) * g i
  simp only [Nat.cast_sum, sum_mul]
  --> ⊢ … ≤ ∑ x ∈ range 256, ∑ i ∈ range 256, ↑(prCount b i x) * g x
  rw [sum_comm, show 2 ^ 16 = 256 * 256 from rfl, sum_divmod]
  --> ⊢ (∑ i ∈ range 256, ∑ r ∈ range 256, if ¬65536 ≤ 256 * i + r + 2 * prRes b then if (256 * i + r) % 256 + prThr b ((256 * i + r) / 256) < 256 then g (prAlias b ((256 * i + r) / 256)) else g (255 - (256 * i + r) / 256) else 0) ≤ ∑ y ∈ range 256, ∑ x ∈ range 256, ↑(prCount b y x) * g x
  refine sum_le_sum fun i hi => ?_
  --> i : ℕ;  hi : i ∈ range 256  ⊢ (∑ r ∈ range 256, …) ≤ ∑ x ∈ range 256, ↑(prCount b i x) * g x
  simp only [prCount, Nat.cast_add, Nat.cast_ite, Nat.cast_zero, add_mul, ite_mul, zero_mul, sum_add_distrib, sum_ite_eq, mem_range] at hi ⊢
  --> hi : i < 256
  --> ⊢ … ≤ (if prAlias b i < 256 then ↑(min (min 256 (65536 - 2 * prRes b - 256 * i)) (256 - prThr b i)) * g (prAlias b i) else 0) + if 255 - i < 256 then ↑(min 256 (65536 - 2 * prRes b - 256 * i) - (256 - prThr b i)) * g (255 - i) else 0
  rw [if_pos (h i hi).1, if_pos (by omega), sum_congr rfl fun r hr => by
    --> r : ℕ;  hr : r ∈ range 256  ⊢ (if ¬65536 ≤ 256 * i + r + 2 * prRes b then … else 0) = ?m.403 r
    rw [Nat.mul_add_mod, Nat.mul_add_div (by simp), Nat.div_eq_of_lt (mem_range.1 hr), add_zero], ← sum_filter, sum_ite]
  --> ⊢ ∑ x ∈ {a ∈ range 256 | ¬65536 ≤ 256 * i + a + 2 * prRes b} with x % 256 + prThr b i < 256, g (prAlias b i) + ∑ x ∈ {a ∈ range 256 | ¬65536 ≤ 256 * i + a + 2 * prRes b} with ¬x % 256 + prThr b i < 256, g (255 - i) ≤ … + …
  simp only [sum_const, nsmul_eq_mul]
  --> ⊢ ↑(#({x ∈ … | x % 256 + prThr b i < 256})) * g (prAlias b i) + ↑(#({x ∈ … | ¬x % 256 + prThr b i < 256})) * g (255 - i) ≤ …
  refine add_le_add ?_ ?_ <;> refine mul_le_mul_of_nonneg_right (Nat.cast_le.2 ?_) (g0 _)
  --> ⊢ #… ≤ min … (256 - prThr b i)
  · exact le_trans (card_le_card fun f => by simp only [mem_filter, mem_range]; omega) (card_range _).le
  --> ⊢ #… ≤ … - (256 - prThr b i)
  · exact le_trans (card_le_card fun f => by simp only [mem_filter, mem_range, mem_Ico]; omega) (Nat.card_Ico _ _).le

theorem Ex_byte (g0 : ∀ x, 0 ≤ g x) {j} (hj : j < 4) : Ex (fun ω => g (coinByte Q (ω.U p / 2 ^ (16 * j) % 2 ^ 16) (ω.V p j))) ≤
    (1 + 4e-15) * ∑ x ∈ range (2 ^ 8), prPmf (Q / 2 ^ 63) (prPop x) * g x := by
  have q1 : (Q : ℝ) / 2 ^ 63 ≤ 1 := (div_le_one (by simp)).2 (mod_cast hQ)
  have m : 1 / 256 * g (mode Q) ≤ ∑ x ∈ range 256, prPmf (Q / 2 ^ 63) (prPop x) * g x := by
    refine le_trans (mul_le_mul_of_nonneg_right ?_ (g0 _)) (single_le_sum (a := mode Q) (f := fun x => prPmf (Q / 2 ^ 63) (prPop x) * g x)
      (fun _ _ => mul_nonneg (mul_nonneg (by positivity) (pow_nonneg (sub_nonneg.2 q1) _)) (g0 _)) (mem_range.2 (by unfold mode; /-> ⊢ (if Q < 4611686018427387904 then 0 else 255) < 256 -/ split_ifs <;> simp)))
    --> ⊢ 1 / 256 ≤ prPmf (↑Q / 2 ^ 63) (prPop (mode Q))
    rw [pmf_eq]
    --> ⊢ 1 / 256 ≤ ∏ k ∈ range 8, if (mode Q).testBit k = true then ↑Q / 2 ^ 63 else 1 - ↑Q / 2 ^ 63
    refine le_trans (by norm_num) (prod_le_prod (f := fun _ => 1 / 2) (by simp) fun k hk => ?_)
    --> k : ℕ;  hk : k ∈ range 8
    --> ⊢ 1 / 2 ≤ if (mode Q).testBit k = true then ↑Q / 2 ^ 63 else 1 - ↑Q / 2 ^ 63
    have : Nat.testBit 255 k := by revert k; /-> ⊢ ∀ k ∈ range 8, Nat.testBit 255 k = true -/ decide
    by_cases h : Q < 4611686018427387904 <;> simp [mode, h, this] <;> rify at h <;> linarith
  have r : (prRes (Q / 4503599627370496) : ℝ) ≤ 32768 := by have := F.2.1 (Q / 4503599627370496) (by omega); norm_cast; /-> this : 0 < prRes (Q / 4503599627370496) ∧ ∑ x ∈ range 256, prCells (Q / 4503599627370496) (prPop x) + 2 * prRes (Q / 4503599627370496) = 65536  ⊢ prRes (Q / 4503599627370496) ≤ 32768 -/ omega
  have r0 := (F.2.1 (Q / 4503599627370496) (by omega)).1
  --> r0 : 0 < prRes (Q / 4503599627370496)
  have s := mul_le_mul_of_nonneg_left (slow_le F hQ g0) (prRes (Q / 4503599627370496)).cast_nonneg
  --> s : ↑(prRes (Q / 4503599627370496)) * ∑ v ∈ range (2 ^ 64), g (prSlow Q v) ≤ ↑(prRes (Q / 4503599627370496)) * (∑ x ∈ range 256, prShare Q (prPop x) * g x + 256 * g (mode Q))
  simp only [prShare, div_mul_eq_mul_div, mul_right_comm _ _ (g _), ← sum_div, ← sum_mul, sub_mul, sum_sub_distrib] at s
  --> s : … ≤ ↑(prRes (Q / 4503599627370496)) * (((∑ i ∈ range 256, prPmf (↑Q / 9223372036854775808) (prPop i) * g i) * 65536 * 9223372036854775808 - (∑ i ∈ range 256, ↑(prCells (Q / 4503599627370496) (prPop i)) * g i) * 9223372036854775808) / ↑(prRes (Q / 4503599627370496)) + 256 * g (mode Q))
  rw [mul_add, mul_div_cancel₀ _ (by positivity)] at s
  --> s : … ≤ … - … + ↑(prRes (Q / 4503599627370496)) * (256 * g (mode Q))
  unfold Src.V
  --> ⊢ (Ex fun ω => g (coinByte Q (ω.U p / 2 ^ (16 * j) % 2 ^ 16) (ω.word p (j % 4 + 1)))) ≤ …
  rw [Ex_bind (T := {i | 64 ≤ i.2}) (.field p (16 * j) 16) (fun f ω => g (coinByte Q f (ω.word p (j % 4 + 1))))
    (fun _ => (Reads.word (by grind)).map fun v => g (coinByte Q _ v)) (by grind)]
  --> ⊢ (Ex fun ω => Ex fun ω_1 => g (coinByte Q (ω.U p / 2 ^ (16 * j) % 2 ^ 16) (ω_1.word p (j % 4 + 1)))) ≤ …
  simp only [fun f => Ex_word p (j % 4 + 1) fun v => g (coinByte Q f v)]
  --> ⊢ (Ex fun ω => (∑ u ∈ range (2 ^ 64), g (coinByte Q (ω.U p / 2 ^ (16 * j) % 2 ^ 16) u)) / 2 ^ 64) ≤ …
  rw [Ex_field p (by omega) fun f => (∑ v ∈ range (2 ^ 64), g (coinByte Q f v)) / 2 ^ 64, ← sum_div, sum_comm]
  --> ⊢ (∑ y ∈ range (2 ^ 64), ∑ x ∈ range (2 ^ 16), g (coinByte Q x y)) / 2 ^ 64 / 2 ^ 16 ≤ …
  grw [sum_le_sum fun v _ => sum_byte F hQ g0 v, sum_add_distrib, ← mul_sum, sum_const, card_range, nsmul_eq_mul]
  --> ⊢ (2 * ↑(prRes (Q / 2 ^ 52)) * ∑ i ∈ range (2 ^ 64), g (prSlow Q i) + ↑(2 ^ 64) * ∑ x ∈ range 256, ↑(prCells (Q / 2 ^ 52) (prPop x)) * g x) / 2 ^ 64 / 2 ^ 16 ≤ …
  norm_num only at m ⊢
  --> m : 1 / 256 * g (mode Q) ≤ ∑ x ∈ range 256, prPmf (↑Q / 9223372036854775808) (prPop x) * g x
  --> ⊢ (2 * ↑(prRes (Q / 4503599627370496)) * ∑ x ∈ range 18446744073709551616, g (prSlow Q x) + 18446744073709551616 * ∑ x ∈ range 256, ↑(prCells (Q / 4503599627370496) (prPop x)) * g x) / 18446744073709551616 / 65536 ≤ 250000000000001 / 250000000000000 * ∑ x ∈ range 256, prPmf (↑Q / 9223372036854775808) (prPop x) * g x
  linarith [mul_le_mul_of_nonneg_right r (g0 (mode Q)), g0 (mode Q)]

end Prob

theorem Coins.fair {e : ℕ} (he : e < 2) (h : ∀ m < 32, (p, 2 * m + e) ∈ S) : Coins S 1 (1 / 2) fun ω => coinDup (ω.U p / 2 ^ e) := by
  have a (ω : Src) (l) : (coinDup (ω.U p / 2 ^ e)).testBit l = (decide (l < 64) && ω (p, 2 * (l / 2) + e)) := by
    rw [testBit_coinDup, Nat.testBit_div_two_pow, Src.testBit_U, mul_comm]; /-> ⊢ (decide (l < 64) && (decide (2 * (l / 2) + e < 64) && ω (p, 2 * (l / 2) + e))) = … -/ grind
  refine ⟨.of_finset _ (fun m hm => Reads.bit (h m (mem_range.1 hm))) fun x y e => Nat.eq_of_testBit_eq fun l => ?_, fun s hs v => ?_⟩
  --> he : e✝ < 2;  h : ∀ m < 32, (p, 2 * m + e✝) ∈ S
  --> a : ∀ (ω : Src) (l : ℕ), (coinDup (ω.U p / 2 ^ e✝)).testBit l = (decide (l < 64) && ω (p, 2 * (l / 2) + e✝))
  --> x y : Src;  e : ∀ i ∈ range 32, x (p, 2 * i + e✝) = y (p, 2 * i + e✝);  l : ℕ
  --> ⊢ (coinDup (x.U p / 2 ^ e✝)).testBit l = (coinDup (y.U p / 2 ^ e✝)).testBit l
  · rw [a, a]; have := e (l / 2); /-> this : l / 2 ∈ range 32 → x (p, 2 * (l / 2) + e✝) = y (p, 2 * (l / 2) + e✝)  ⊢ (decide (l < 64) && x (p, 2 * (l / 2) + e✝)) = (decide (l < 64) && y (p, 2 * (l / 2) + e✝)) -/ grind
  --> s : Finset ℕ;  hs : ∀ l ∈ s, l < 64 ∧ l + 1 ∉ s;  v : ℕ → Bool
  --> ⊢ (Pr fun ω => ∀ l ∈ s, (coinDup (ω.U p / 2 ^ e)).testBit l = v l) ≤ 1 * ∏ l ∈ s, if v l = true then 1 / 2 else 1 - 1 / 2
  · refine le_trans (le_of_eq (by simp +contextual [a, hs])) ((Pr_bits (s := s) (π := fun l => (p, 2 * (l / 2) + e)) (fun i hi j hj => ?_) v).trans_le (by rw [sub_half]; /-> ⊢ (1 / 2) ^ #s ≤ 1 * ∏ l ∈ s, if v l = true then 1 / 2 else 1 / 2 -/ simp))
    --> i : ℕ;  hi : i ∈ s;  j : ℕ;  hj : j ∈ s  ⊢ (p, 2 * (i / 2) + e) = (p, 2 * (j / 2) + e) → i = j
    have := ne_of_mem_of_not_mem hi (hs j hj).2
    --> this : i ≠ j + 1
    have := ne_of_mem_of_not_mem hj (hs i hi).2
    --> this : j ≠ i + 1
    rw [Prod.mk.injEq]; /-> ⊢ p = p ∧ 2 * (i / 2) + e = 2 * (j / 2) + e → i = j -/ omega

theorem Coins.nat (F : Prob.Num.Facts) (hQ : Q ≤ 2 ^ 63) (h : ∀ k, (p, k) ∈ S) :
    Coins S (1 + 2e-14) (Q / 2 ^ 63) fun ω => coin Q (ω.U p) (ω.V p) := by
  refine ⟨(Reads.U h).map₂ (.V h) _, fun s hs v => ?_⟩
  --> s : Finset ℕ;  hs : ∀ l ∈ s, l < 64 ∧ l + 1 ∉ s;  v : ℕ → Bool
  --> ⊢ (Pr fun ω => ∀ l ∈ s, (coin Q (ω.U p) (ω.V p)).testBit l = v l) ≤ (1 + 2e-14) * ∏ l ∈ s, if v l = true then ↑Q / 2 ^ 63 else 1 - ↑Q / 2 ^ 63
  have q1 : 0 ≤ 1 - (Q : ℝ) / 2 ^ 63 := sub_nonneg.2 ((div_le_one (by simp)).2 (mod_cast hQ))
  let κ (l : ℕ) := (l / 16, l / 2 * 2 % 8 + l / 8 % 2)
  let H (j k b) := ind (∀ l ∈ {l ∈ s | κ l = (j, k)}, b = v l)
  let g (j x : ℕ) := ∏ k ∈ range 8, H j k (x.testBit k)
  have g0 (j x) : 0 ≤ g j x := prod_nonneg fun _ _ => ind_nonneg
  have r (j) (hj : j ∈ range 4) : Reads {i | i.2 / 16 = j ∨ i.2 / 64 = j + 1} _ := ((Reads.field p (16 * j) 16).mono (by grind)).map₂
    (Reads.word (p := p) (j := j % 4 + 1) (by grind)) fun f v => g j (coinByte Q f v)
  --> r : ∀ j ∈ range 4, Reads {i | i.2 / 16 = j ∨ i.2 / 64 = j + 1} fun ω => g j (coinByte Q (ω.U p / 2 ^ (16 * j) % 2 ^ 16) (ω.word p (j % 4 + 1)))
  refine (Ex_mono' (.of_finset _ (fun j hj => (r j hj).mono (Set.subset_univ _)) fun _ _ => prod_congr rfl) (by simp) fun ω => ?_).trans ?_
  --> ω : Src
  --> ⊢ ind ((fun ω => …) ω) ≤ ∏ i ∈ range 4, g i (coinByte Q (ω.U p / 2 ^ (16 * i) % 2 ^ 16) (ω.word p (i % 4 + 1)))
  · simp only [g, H, ind_eq, prod_boole]
    --> ⊢ (if … then 1 else 0) ≤ if ∀ i ∈ range 4, ∀ i_1 ∈ range 8, ∀ l ∈ {l ∈ s | κ l = (i, i_1)}, ….testBit i_1 = v l then 1 else 0
    simp only [← ind_eq, mem_filter, κ, Prod.mk.injEq]
    --> ⊢ ind (∀ l ∈ s, …) ≤ ind (∀ i ∈ range 4, ∀ i_1 ∈ range 8, ∀ (l : ℕ), l ∈ s ∧ l / 16 = i ∧ l / 2 * 2 % 8 + l / 8 % 2 = i_1 → …)
    exact ind_mono fun e j _ k _ l ⟨a, b, c⟩ => by rw [← e l a, Prob.testBit_coin, decide_eq_true (hs l a).1, Bool.true_and, b, c, Src.V]
  --> ⊢ (Ex fun x => ∏ i ∈ range 4, g i (coinByte Q (x.U p / 2 ^ (16 * i) % 2 ^ 16) (x.word p (i % 4 + 1)))) ≤ …
  rw [Ex_prod _ r (by grind)]
  --> ⊢ (∏ i ∈ range 4, Ex fun ω => g i (coinByte Q (ω.U p / 2 ^ (16 * i) % 2 ^ 16) (ω.word p (i % 4 + 1)))) ≤ …
  refine (prod_le_prod (fun _ _ => Ex_nonneg fun _ => g0 _ _) fun j hj => Prob.Ex_byte F hQ (g0 j) (mem_range.1 hj)).trans ?_
  --> ⊢ ∏ i ∈ range 4, (1 + 4e-15) * ∑ x ∈ range (2 ^ 8), prPmf (↑Q / 2 ^ 63) (prPop x) * g i x ≤ …
  rw [prod_mul_distrib]
  --> ⊢ (∏ x ∈ range 4, (1 + 4e-15)) * ∏ x ∈ range 4, ∑ x_1 ∈ range (2 ^ 8), prPmf (↑Q / 2 ^ 63) (prPop x_1) * g x x_1 ≤ …
  refine le_trans (le_of_eq (congrArg (_ * ·) ?_)) (mul_le_mul_of_nonneg_right (by norm_num) (prod_nonneg fun _ _ => by positivity))
  --> ⊢ ∏ x ∈ range 4, ∑ x_1 ∈ range (2 ^ 8), prPmf (↑Q / 2 ^ 63) (prPop x_1) * g x x_1 = ∏ l ∈ s, if v l = true then ↑Q / 2 ^ 63 else 1 - ↑Q / 2 ^ 63
  generalize (Q : ℝ) / _ = q
  --> q : ℝ
  --> ⊢ ∏ x ∈ range 4, ∑ x_1 ∈ range (2 ^ 8), prPmf q (prPop x_1) * g x x_1 = ∏ l ∈ s, if v l = true then q else 1 - q
  rw [← prod_fiberwise_of_maps_to (s := s) (g := κ) (t := range 4 ×ˢ range 8) (by grind), prod_product]
  --> ⊢ … = ∏ x ∈ range 4, ∏ y ∈ range 8, ∏ i ∈ s with κ i = (x, y), if v i = true then q else 1 - q
  refine prod_congr rfl fun j _ => ?_
  --> j : ℕ;  x✝ : j ∈ range 4
  --> ⊢ ∑ x ∈ range (2 ^ 8), prPmf q (prPop x) * g j x = ∏ y ∈ range 8, ∏ i ∈ s with κ i = (j, y), if v i = true then q else 1 - q
  simp only [Prob.pmf_eq, g, ← prod_mul_distrib]
  --> ⊢ ∑ x ∈ range (2 ^ 8), ∏ x_1 ∈ range 8, (if x.testBit x_1 = true then q else 1 - q) * H j x_1 (x.testBit x_1) = …
  refine (Prob.sum_bits 8 fun k b => (if b then q else 1 - q) * H j k b).trans (prod_congr rfl fun k _ => ?_)
  --> k : ℕ;  x✝ : k ∈ range 8
  --> ⊢ (if false = true then q else 1 - q) * H j k false + (if true = true then q else 1 - q) * H j k true = ∏ i ∈ s with κ i = (j, k), if v i = true then q else 1 - q
  obtain e | ⟨l, hl⟩ := eq_empty_or_nonempty {l ∈ s | κ l = (j, k)}
  --> e : {l ∈ s | κ l = (j, k)} = ∅
  · simp only [H, e]; /-> ⊢ (if false = true then q else 1 - q) * ind (∀ l ∈ ∅, false = v l) + (if True then q else 1 - q) * ind (∀ l ∈ ∅, true = v l) = ∏ x ∈ ∅, if v x = true then q else 1 - q -/ simp
  --> l : ℕ;  hl : l ∈ {l ∈ s | κ l = (j, k)}
  have e := eq_singleton_iff_unique_mem.2 ⟨hl, fun m hm => by
    --> m : ℕ;  hm : m ∈ {l ∈ s | κ l = (j, k)}  ⊢ m = l
    simp only [mem_filter, κ, Prod.mk.injEq] at hl hm
    --> hl : l ∈ s ∧ l / 16 = j ∧ l / 2 * 2 % 8 + l / 8 % 2 = k
    --> hm : m ∈ s ∧ m / 16 = j ∧ m / 2 * 2 % 8 + m / 8 % 2 = k
    have := ne_of_mem_of_not_mem hl.1 (hs m hm.1).2
    --> this : l ≠ m + 1
    have := ne_of_mem_of_not_mem hm.1 (hs l hl.1).2
    --> this : m ≠ l + 1
    have : m / 8 % 2 = l / 8 % 2 := by omega
    have : m / 8 = l / 8 := by omega
    omega⟩
  --> e : {l ∈ s | κ l = (j, k)} = {l}
  simp only [H, e]
  --> ⊢ (if false = true then q else 1 - q) * ind (∀ l_1 ∈ {l}, false = v l_1) + (if True then q else 1 - q) * ind (∀ l_1 ∈ {l}, true = v l_1) = ∏ x ∈ {l}, if v x = true then q else 1 - q
  cases h : v l <;> simp [h]

theorem Coins.real (F : Prob.Num.Facts) (q0 : 0 ≤ q) (q1 : q ≤ 0.9997) (h : ∀ k, (p, k) ∈ S) :
    Coins S (1 + 1e-13) q fun ω => coin (prFloor (q * 2 ^ 63)) (ω.U p) (ω.V p) := by
  obtain ⟨r, l⟩ := Coins.nat F (prFloor_lt (q * 2 ^ 63)).le h
  --> r : Reads S fun ω => coin (prFloor (q * 2 ^ 63)) (ω.U p) (ω.V p)
  --> l : ∀ (s : Finset ℕ), (∀ l ∈ s, l < 64 ∧ l + 1 ∉ s) → ∀ (v : ℕ → Bool), (Pr fun ω => ∀ l ∈ s, (coin (prFloor (q * 2 ^ 63)) (ω.U p) (ω.V p)).testBit l = v l) ≤ (1 + 2e-14) * ∏ l ∈ s, if v l = true then ↑(prFloor (q * 2 ^ 63)) / 2 ^ 63 else 1 - ↑(prFloor (q * 2 ^ 63)) / 2 ^ 63
  refine ⟨r, fun s hs v => (l s hs v).trans ?_⟩
  --> s : Finset ℕ;  hs : ∀ l ∈ s, l < 64 ∧ l + 1 ∉ s;  v : ℕ → Bool
  --> ⊢ ((1 + 2e-14) * ∏ l ∈ s, if v l = true then ↑(prFloor (q * 2 ^ 63)) / 2 ^ 63 else 1 - ↑(prFloor (q * 2 ^ 63)) / 2 ^ 63) ≤ (1 + 1e-13) * ∏ l ∈ s, if v l = true then q else 1 - q
  have a := div_le_of_le_mul₀ (by simp) q0 (prFloor_le (x := q * 2 ^ 63) (by positivity))
  --> a : ↑(prFloor (q * 2 ^ 63)) / 2 ^ 63 ≤ q
  have b : q ≤ prFloor (q * 2 ^ 63) / 2 ^ 63 + 2.2e-19 := by
    grw [← sub_le_iff_le_add.2 (le_prFloor (by linarith))]; norm_num; /-> ⊢ q ≤ (q * 9223372036854775808 - 2) / 9223372036854775808 + 11 / 50000000000000000000 -/ linarith
  have r0 : (0 : ℝ) ≤ prFloor (q * 2 ^ 63) / 2 ^ 63 := by positivity
  generalize (prFloor _ : ℝ) / _ = r at a b r0
  --> r : ℝ;  a : r ≤ q;  b : q ≤ r + 22e-20;  r0 : 0 ≤ r
  --> ⊢ ((1 + 2e-14) * ∏ l ∈ s, if v l = true then r else 1 - r) ≤ …
  grw [prod_le_prod (g := fun l => (1 + 1e-15) * if v l then q else 1 - q) (fun _ _ => by split_ifs; positivity; /-> x✝ : x✝¹ ∈ s;  h✝ : ¬v x✝¹ = true  ⊢ 0 ≤ 1 - r -/ linarith)
    fun _ _ => by split_ifs <;> linarith, prod_mul_distrib, ← mul_assoc, prod_const]
  --> ⊢ ((1 + 2e-14) * (1 + 1e-15) ^ #s * ∏ x ∈ s, if v x = true then q else 1 - q) ≤ …
  refine mul_le_mul_of_nonneg_right ?_ (prod_nonneg fun _ _ => by split_ifs <;> linarith)
  --> ⊢ (1 + 2e-14) * (1 + 1e-15) ^ #s ≤ 1 + 1e-13
  grw [card_le_card fun l h => mem_range.2 (hs l h).1] <;> norm_num

end SP

end

section -- LStat.Ladder




/-! The deficit of the claim is a submartingale, and the slots together expect at least that many failures. -/

namespace SP.LS
open Finset _root_.Src Numerics
noncomputable section


@[simp] theorem sums_zero (n f) : lsSums n f 0 = 0 := Lang.fix_eq ..

theorem sums_succ (n f i) : lsSums n f (i + 1) = lsSums n f i + f i := (Lang.fix_eq ..).trans (by simp [lsSums])

theorem sums_eq (n f i) : lsSums n f i = ∑ j ∈ range i, f j := by
  induction i <;> simp [sums_succ, sum_range_succ, *]

theorem sums_mono (n f) : Monotone (lsSums n f) := monotone_nat_of_le_succ (by simp [sums_succ])

theorem sum_sums {α} [AddCommMonoid α] (n f m) (G : ℕ → α) :
    ∑ x ∈ range (lsSums n f m), G x = ∑ i ∈ range m, ∑ y ∈ range (f i), G (lsSums n f i + y) := by
  induction m with
  --> ⊢ ∑ x ∈ range (lsSums n f 0), G x = ∑ i ∈ range 0, ∑ y ∈ range (f i), G (lsSums n f i + y)
  | zero => simp
  --> ih : ∑ x ∈ range (lsSums n f m), G x = ∑ i ∈ range m, ∑ y ∈ range (f i), G (lsSums n f i + y)
  --> ⊢ ∑ x ∈ range (lsSums n f (m + 1)), G x = ∑ i ∈ range (m + 1), ∑ y ∈ range (f i), G (lsSums n f i + y)
  | succ m ih => rw [sums_succ, sum_range_add, ih, sum_range_succ]

theorem lt_bits : ∀ n, n < 2 ^ lsBits n := Lang.fix_induction (fun n b => n < 2 ^ b) fun S n h => by
  --> ⊢ n < 2 ^ if n = 0 then 0 else S (n / 2) + 1
  split
  --> h✝ : n = 0  ⊢ n < 2 ^ 0
  · omega
  --> h✝ : ¬n = 0  ⊢ n < 2 ^ (S (n / 2) + 1)
  · have := h (n / 2) (by omega); /-> this : n / 2 < 2 ^ S (n / 2) -/ omega

section
variable {n i x : ℕ} {f : ℕ → ℕ}

theorem find_eq (m : Monotone f) (hi : i < n) (h : f i ≤ x ∧ x < f (i + 1)) : lsFind n f x = i := by
  have e (j) : j < n ∧ f j ≤ x ↔ j ≤ i := by have := @m j i; have := @m (i + 1) j; /-> this✝ : j ≤ i → f j ≤ f i;  this : i + 1 ≤ j → f (i + 1) ≤ f j -/ omega
  simp only [lsFind, e, Nat.shiftRight_eq_div_pow]
  --> ⊢ Lang.fix (fun found k => if k = 0 then 0 else if found (k - 1) + (n / 2 ^ k + 1) ≤ i then found (k - 1) + (n / 2 ^ k + 1) else found (k - 1)) (lsBits n) = i
  have (j) (h : j ≤ i ∧ i ≤ j + n / 2 ^ lsBits n) : j = i := by rw [Nat.div_eq_of_lt (lt_bits n)] at h; /-> h : j ≤ i ∧ i ≤ j + 0 -/ omega
  refine this _ (Lang.fix_induction (fun k j => j ≤ i ∧ i ≤ j + n / 2 ^ k) (fun S k h => ?_) _)
  --> S : ℕ → ℕ;  k : ℕ;  h : ∀ j < k, S j ≤ i ∧ i ≤ S j + n / 2 ^ j
  --> ⊢ (if k = 0 then 0 else if S (k - 1) + (n / 2 ^ k + 1) ≤ i then S (k - 1) + (n / 2 ^ k + 1) else S (k - 1)) ≤ i ∧ i ≤ (if k = 0 then 0 else if S (k - 1) + (n / 2 ^ k + 1) ≤ i then S (k - 1) + (n / 2 ^ k + 1) else S (k - 1)) + n / 2 ^ k
  rcases k with _ | k
  --> h : ∀ j < 0, S j ≤ i ∧ i ≤ S j + n / 2 ^ j
  --> ⊢ (if 0 = 0 then 0 else if S (0 - 1) + (n / 2 ^ 0 + 1) ≤ i then S (0 - 1) + (n / 2 ^ 0 + 1) else S (0 - 1)) ≤ i ∧ i ≤ (if 0 = 0 then 0 else if S (0 - 1) + (n / 2 ^ 0 + 1) ≤ i then S (0 - 1) + (n / 2 ^ 0 + 1) else S (0 - 1)) + n / 2 ^ 0
  · simp; /-> ⊢ i ≤ n -/ omega
  --> h : ∀ j < k + 1, S j ≤ i ∧ i ≤ S j + n / 2 ^ j
  --> ⊢ (if k + 1 = 0 then 0 else if S (k + 1 - 1) + (n / 2 ^ (k + 1) + 1) ≤ i then S (k + 1 - 1) + (n / 2 ^ (k + 1) + 1) else S (k + 1 - 1)) ≤ i ∧ i ≤ (if k + 1 = 0 then 0 else if S (k + 1 - 1) + (n / 2 ^ (k + 1) + 1) ≤ i then S (k + 1 - 1) + (n / 2 ^ (k + 1) + 1) else S (k + 1 - 1)) + n / 2 ^ (k + 1)
  have := h k (by omega)
  --> this : S k ≤ i ∧ i ≤ S k + n / 2 ^ k
  simp [pow_succ, ← Nat.div_div_eq_div_mul]
  --> ⊢ (if S k + (n / 2 ^ k / 2 + 1) ≤ i then S k + (n / 2 ^ k / 2 + 1) else S k) ≤ i ∧ i ≤ (if S k + (n / 2 ^ k / 2 + 1) ≤ i then S k + (n / 2 ^ k / 2 + 1) else S k) + n / 2 ^ k / 2
  split <;> omega

theorem find_sums (hi : i < n) (h : x < f i) : lsFind n (lsSums n f) (lsSums n f i + x) = i :=
  find_eq (sums_mono n f) hi (by rw [sums_succ]; /-> ⊢ lsSums n f i ≤ lsSums n f i + x ∧ lsSums n f i + x < lsSums n f i + f i -/ omega)
end

def E (v : ℕ → ℕ) : ℝ := Ent (v ·)

theorem E_nonneg (v) : 0 ≤ E v := Ent_nonneg fun _ => Nat.cast_nonneg _

theorem E_mul (a : ℕ) (v : ℕ → ℕ) : E (a * v ·) = a * E v := by rw [E, E, ← Ent_smul]; congr; ext; /-> x✝ : Fin 4  ⊢ ↑(a * v ↑x✝) = (↑a • fun x => ↑(v ↑x)) x✝ -/ simp

theorem E_mix {n} {w p : ℕ → ℕ} {v : ℕ → ℕ → ℕ} (h : ∀ k < 4, ∑ i ∈ range n, w i * v i k ≤ p k) : ∑ i ∈ range n, w i * E (v i) ≤ E p := by
  simp only [← E_mul]
  --> ⊢ (∑ x ∈ range n, E fun x_1 => w x * v x x_1) ≤ E p
  exact (Ent_sum _ fun _ _ _ => Nat.cast_nonneg _).trans (Ent_mono (sum_nonneg fun _ _ _ => Nat.cast_nonneg _) fun k => by
    --> k : Fin 4  ⊢ (∑ i ∈ range n, fun x => ↑((fun x => w i * v i x) ↑x)) k ≤ ↑(p ↑k)
    rw [Finset.sum_apply]; dsimp only; /-> ⊢ ∑ c ∈ range n, ↑(w c * v c ↑k) ≤ ↑(p ↑k) -/ exact_mod_cast h k k.2)

theorem perm_spec : ∀ v < 24, (fun k : Fin 4 => Fin.ofNat 4 (lsPerm v k)).Bijective ∧ ∀ k : Fin 4, Fin.ofNat 4 (lsPerm v k) = lsPerm v k := by decide +kernel

theorem E_perm (p : ℕ → ℕ) (v : ℕ) : E (fun k => p (lsPerm (v % 24) k)) = E p := by
  obtain ⟨σ, s⟩ := perm_spec _ (Nat.mod_lt v (by decide))
  --> σ : Function.Bijective fun k => Fin.ofNat 4 (lsPerm (v % 24) ↑k)
  --> s : ∀ (k : Fin 4), ↑(Fin.ofNat 4 (lsPerm (v % 24) ↑k)) = lsPerm (v % 24) ↑k
  refine .trans ?_ (Ent_perm _ (.ofBijective _ σ))
  --> ⊢ (E fun k => p (lsPerm (v % 24) k)) = Ent ((fun x => ↑(p ↑x)) ∘ ⇑(Equiv.ofBijective (fun k => Fin.ofNat 4 (lsPerm (v % 24) ↑k)) σ))
  simp only [E, Function.comp_def, Equiv.ofBijective_apply, s]

def excess (b : ℕ) : ℝ := max (lsBase b 1 / 256 - E (bkVec (lsBase b 0))) 0

/-- How far `lsLow` may be too high. -/
def debt (n : ℕ) : ℝ := let m := lsMix n (lsUnit n); ∑ j ∈ range 4, m.1 * m.2.2 j * excess (m.2.1 j / 24 % lsBases)

theorem debt_nonneg (n) : 0 ≤ debt n := by unfold debt excess; /-> ⊢ 0 ≤ have m := lsMix n (lsUnit n); ∑ j ∈ range 4, ↑m.1 * ↑(m.2.2 j) * max (↑(lsBase (m.2.1 j / 24 % lsBases) 1) / 256 - E (bkVec (lsBase (m.2.1 j / 24 % lsBases) 0))) 0 -/ positivity

theorem low_le (n a) : lsLow n a ≤ a * E (lsVec n) + debt n := by
  dsimp only [lsLow, debt, lsMix]; generalize lsCover _ = m; obtain ⟨v, w⟩ := m
  --> v w : ℕ → ℕ  ⊢ (long)
  let most (a k) := min a (lsUnit n) * lsPoint n 1 k / ∑ j ∈ range 4, w j * lsImage (v j) k
  generalize e : min (min (min (most a 0) _) _) _ = f, e' : min (min (min (most (lsUnit n) 0) _) _) _ = f'
  --> f f' : ℕ
  --> e : min (min (min (most a 0) (min a (lsUnit n) * lsPoint n 1 1 / ∑ j ∈ range 4, (v, w).2 j * lsImage ((v, w).1 j) 1)) (min (min a (lsUnit n) * lsPoint n 1 2 / ∑ j ∈ range 4, (v, w).2 j * lsImage ((v, w).1 j) 2) (min a (lsUnit n) * lsPoint n 1 3 / ∑ j ∈ range 4, (v, w).2 j * lsImage ((v, w).1 j) 3))) (lsLoan / ∑ j ∈ range 4, (v, w).2 j) = f
  --> e' : min (min (min (most (lsUnit n) 0) (min (lsUnit n) (lsUnit n) * lsPoint n 1 1 / ∑ j ∈ range 4, (v, w).2 j * lsImage ((v, w).1 j) 1)) (min (min (lsUnit n) (lsUnit n) * lsPoint n 1 2 / ∑ j ∈ range 4, (v, w).2 j * lsImage ((v, w).1 j) 2) (min (lsUnit n) (lsUnit n) * lsPoint n 1 3 / ∑ j ∈ range 4, (v, w).2 j * lsImage ((v, w).1 j) 3))) (lsLoan / ∑ j ∈ range 4, (v, w).2 j) = f'
  --> ⊢ ↑(f * ((∑ j ∈ range 4, (v, w).2 j * lsBase ((v, w).1 j / 24 % lsBases) 1) / 256)) ≤ ↑a * E (lsVec n) + ∑ j ∈ range 4, ↑f' * ↑((v, w).2 j) * excess ((v, w).1 j / 24 % lsBases)
  dsimp only [most] at e e' ⊢
  --> e : min (min (min (min a (lsUnit n) * lsPoint n 1 0 / ∑ j ∈ range 4, w j * lsImage (v j) 0) (min a (lsUnit n) * lsPoint n 1 1 / ∑ j ∈ range 4, w j * lsImage (v j) 1)) (min (min a (lsUnit n) * lsPoint n 1 2 / ∑ j ∈ range 4, w j * lsImage (v j) 2) (min a (lsUnit n) * lsPoint n 1 3 / ∑ j ∈ range 4, w j * lsImage (v j) 3))) (lsLoan / ∑ j ∈ range 4, w j) = f
  --> e' : min (min (min (min (lsUnit n) (lsUnit n) * lsPoint n 1 0 / ∑ j ∈ range 4, w j * lsImage (v j) 0) (… / ∑ j ∈ range 4, w j * lsImage (v j) 1)) (min (… / ∑ j ∈ range 4, w j * lsImage (v j) 2) (… / ∑ j ∈ range 4, w j * lsImage (v j) 3))) (lsLoan / ∑ j ∈ range 4, w j) = f'
  --> ⊢ ↑(f * ((∑ j ∈ range 4, w j * lsBase (v j / 24 % lsBases) 1) / 256)) ≤ ↑a * E (lsVec n) + ∑ j ∈ range 4, ↑f' * ↑(w j) * excess (v j / 24 % lsBases)
  have l : f ≤ f' := by rw [← e, ← e', min_self]; gcongr <;> exact min_le_right ..
  grw [← E_mul, ← E_mix (n := 4) (w := (f * w ·)) (p := (a * lsVec n ·)) (v := fun j => lsImage (v j)) fun k h => ?_]
  --> ⊢ … ≤ ∑ i ∈ range 4, ↑(f * w i) * E (lsImage (v i)) + …
  · grw [Nat.cast_mul, Nat.cast_div_le, Nat.cast_sum, sum_div, mul_sum, ← sum_add_distrib]
    --> ⊢ ∑ i ∈ range 4, ↑f * (↑(w i * lsBase (v i / 24 % lsBases) 1) / ↑256) ≤ ∑ x ∈ range 4, (↑(f * w x) * E (lsImage (v x)) + ↑f' * ↑(w x) * excess (v x / 24 % lsBases))
    refine sum_le_sum fun j _ => ?_
    --> j : ℕ;  x✝ : j ∈ range 4
    --> ⊢ ↑f * (↑(w j * lsBase (v j / 24 % lsBases) 1) / ↑256) ≤ ↑(f * w j) * E (lsImage (v j)) + ↑f' * ↑(w j) * excess (v j / 24 % lsBases)
    have im : E (lsImage (v j)) = E (bkVec (lsBase (v j / 24 % lsPar 2) 0)) := E_perm (bkVec (lsBase (v j / 24 % lsPar 2) 0)) (v j)
    grw [excess, ← l, ← le_max_left, im, lsBases]; push_cast; /-> ⊢ ↑f * (↑(w j) * ↑(lsBase (v j / 24 % lsPar 2) 1) / 256) ≤ ↑f * ↑(w j) * E (bkVec (lsBase (v j / 24 % lsPar 2) 0)) + ↑f * ↑(w j) * (↑(lsBase (v j / 24 % lsPar 2) 1) / 256 - E (bkVec (lsBase (v j / 24 % lsPar 2) 0))) -/ linarith only
  --> k : ℕ;  h : k < 4  ⊢ ∑ i ∈ range 4, f * w i * lsImage (v i) k ≤ a * lsVec n k
  have : f ≤ most a k := by clear * - e h; dsimp only [most]; /-> ⊢ f ≤ min a (lsUnit n) * lsPoint n 1 k / ∑ j ∈ range 4, w j * lsImage (v j) k -/ interval_cases k <;> omega
  simp only [mul_assoc, ← mul_sum]
  --> ⊢ f * ∑ i ∈ range 4, w i * lsImage (v i) k ≤ a * lsVec n k
  grw [Nat.mul_le_of_le_div _ _ _ this, min_le_left]; clear * - h; /-> ⊢ a * lsPoint n 1 k ≤ a * lsVec n k -/ interval_cases k <;> simp [lsPoint]

def avg (n : ℕ) (f : ℕ → ℝ) : ℝ := (∑ u ∈ range (2 ^ n), f u) / 2 ^ n

@[simp] theorem avg_const (n x) : avg n (fun _ => x) = x := by simp [avg]

theorem avg_mono {n f g} (h : ∀ u < 2 ^ n, f u ≤ g u) : avg n f ≤ avg n g := by unfold avg; gcongr with u m; /-> u : ℕ;  m : u ∈ range (2 ^ n)  ⊢ f u ≤ g u -/ exact h u (mem_range.1 m)

theorem avg_nonneg {n f} (h : ∀ u, 0 ≤ f u) : 0 ≤ avg n f := (avg_const ..).ge.trans (avg_mono fun _ _ => h _)

theorem avg_sum (n c) (s : Finset ℕ) (f : ℕ → ℕ → ℝ) : avg n (fun u => c * ∑ t ∈ s, f t u) = c * ∑ t ∈ s, avg n (f t) := by
  simp only [avg, ← mul_sum, ← sum_div, sum_comm (s := s), mul_div_assoc]

theorem avg_add (n) (f g : ℕ → ℝ) : avg n (fun u => f u + g u) = avg n f + avg n g := by simp only [avg, sum_add_distrib, add_div]

theorem avg_mul (n c) (f : ℕ → ℝ) : avg n (fun u => c * f u) = c * avg n f := by simp only [avg, ← mul_sum, mul_div_assoc]

theorem avg_pair (n) (f : ℕ → ℕ → ℝ) : avg (n + n) (fun u => f (u / 2 ^ n) (u % 2 ^ n)) = avg n fun x => avg n (f x) := by
  simp only [avg, pow_add, ← sum_div, div_div]
  --> ⊢ (∑ x ∈ range (2 ^ n * 2 ^ n), f (x / 2 ^ n) (x % 2 ^ n)) / (2 ^ n * 2 ^ n) = (∑ i ∈ range (2 ^ n), ∑ u ∈ range (2 ^ n), f i u) / (2 ^ n * 2 ^ n)
  rw [sum_range, ← finProdFinEquiv.sum_comp, Fintype.sum_prod_type]
  --> ⊢ (∑ x, ∑ y, f (↑(finProdFinEquiv (x, y)) / 2 ^ n) (↑(finProdFinEquiv (x, y)) % 2 ^ n)) / (2 ^ n * 2 ^ n) = …
  simp [sum_range, Nat.add_mul_div_left, Nat.div_eq_of_lt, Nat.mod_eq_of_lt]

theorem avg_min (n) {d : ℝ} (d0 : 0 ≤ d) : avg n (fun u => min d (Real.log (2 ^ n / (u + 1)))) ≤ 1 - Real.exp (-d) := by
  let y := 2 ^ n * Real.exp (-d)
  have y0 : 0 < y := by positivity
  have this (j : ℕ) : ∑ u ∈ range j, min d (Real.log (2 ^ n / (u + 1))) ≤ j * Real.log (2 ^ n / max y j) + max y j - y := by
    induction j with
    --> ⊢ ∑ u ∈ range 0, min d (Real.log (2 ^ n / (↑u + 1))) ≤ ↑0 * Real.log (2 ^ n / max y ↑0) + max y ↑0 - y
    | zero => simp
    | succ j ih =>
      --> ih : ∑ u ∈ range j, min d (Real.log (2 ^ n / (↑u + 1))) ≤ ↑j * Real.log (2 ^ n / max y ↑j) + max y ↑j - y
      --> ⊢ ∑ u ∈ range (j + 1), min d (Real.log (2 ^ n / (↑u + 1))) ≤ ↑(j + 1) * Real.log (2 ^ n / max y ↑(j + 1)) + max y ↑(j + 1) - y
      have a : min d (Real.log (2 ^ n / (j + 1))) ≤ Real.log (2 ^ n / max y (j + 1)) := by
        obtain e | e := max_choice y (j + 1) <;> rw [e] <;> simp [y, ← div_div]
      have b : j * Real.log (max y (j + 1) / max y j) ≤ max y j * (max y (j + 1) / max y j - 1) :=
        mul_le_mul le_sup_right (Real.log_le_sub_one_of_pos (by positivity)) (Real.log_nonneg ((one_le_div (by positivity)).2 (by gcongr; simp))) (by simp)
      rw [mul_sub_one, mul_div_cancel₀ _ (by positivity)] at b
      --> b : ↑j * Real.log (max y (↑j + 1) / max y ↑j) ≤ max y (↑j + 1) - max y ↑j
      grw [sum_range_succ, ih, a]
      --> ⊢ ↑j * Real.log (2 ^ n / max y ↑j) + max y ↑j - y + Real.log (2 ^ n / max y (↑j + 1)) ≤ …
      simp (disch := positivity) only [Real.log_div, Nat.cast_succ] at b ⊢; /-> b : ↑j * (Real.log (max y (↑j + 1)) - Real.log (max y ↑j)) ≤ max y (↑j + 1) - max y ↑j  ⊢ ↑j * (Real.log (2 ^ n) - Real.log (max y ↑j)) + max y ↑j - y + (Real.log (2 ^ n) - Real.log (max y (↑j + 1))) ≤ (↑j + 1) * (Real.log (2 ^ n) - Real.log (max y (↑j + 1))) + max y (↑j + 1) - y -/ linarith only [b]
  grw [avg, this, max_eq_right] <;> simp [y, d0, sub_div]

theorem chord {x D b k : ℝ} (x0 : 0 < x) (l : x ≤ D) (k0 : 0 ≤ k) (h : D ≤ k * (1 - Real.exp (-(D / b)))) : x ≤ k * (1 - Real.exp (-(x / b))) := by
  have D0 := x0.trans_le l
  --> D0 : 0 < D
  have c := convexOn_exp.2 (x := -(D / b)) (y := 0) trivial trivial (div_pos x0 D0).le (sub_nonneg.2 (div_le_one_of_le₀ l D0.le)) (by simp)
  --> c : Real.exp ((x / D) • -(D / b) + (1 - x / D) • 0) ≤ (x / D) • Real.exp (-(D / b)) + (1 - x / D) • Real.exp 0
  simp [div_mul_div_cancel₀ D0.ne'] at c
  --> c : Real.exp (-(x / b)) ≤ x / D * Real.exp (-(D / b)) + (1 - x / D)
  grw [c]; field_simp at h ⊢; /-> ⊢ D * x ≤ k * (D - (Real.exp (-(D / b)) * x + (D - x))) -/ nlinarith only [h, x0]

theorem enough {D b k : ℝ} (D0 : 0 ≤ D) (b0 : 0 < b) (h : D + b ≤ k) : D ≤ k * (1 - Real.exp (-(D / b))) := by
  have : 0 ≤ k := by linarith
  grw [Real.exp_neg, ← Real.add_one_le_exp]; field_simp; /-> ⊢ D * (D + b) ≤ k * (D + b - b) -/ nlinarith only [h, D0]

theorem unpack_eq {x y : ℕ} (h : max x y / 2 ^ 32 / 2 ^ 32 = 0) (n c) : lsUnpack (x + y / 2 ^ 64) n c = (x, y) := by
  have this {x : ℕ} {r : ℝ} (h : x < 2 ^ 64) (a : x ≤ r) (b : r < x + 1) : prSearch r 0 64 = x := by
    obtain ⟨c, d, e⟩ := Prob.search_spec r 64 0
    --> c : prSearch r 0 64 = 0 ∨ ↑(prSearch r 0 64) ≤ r;  d : prSearch r 0 64 < 0 + 2 ^ 64
    --> e : r < ↑0 + 2 ^ 64 → r < ↑(prSearch r 0 64) + 1
    replace e := a.trans_lt (e (b.trans_le (by norm_cast)))
    --> e : ↑x < ↑(prSearch r 0 64) + 1
    replace c := c.imp_right (·.trans_lt b)
    --> c : prSearch r 0 64 = 0 ∨ ↑(prSearch r 0 64) < ↑x + 1
    norm_cast at c e; /-> c : prSearch r 0 64 = 0 ∨ prSearch r 0 64 < x + 1;  e : x < prSearch r 0 64 + 1 -/ omega
  simp only [lsUnpack, if_neg (not_lt.2 (show (0 : ℝ) ≤ x + y / 2 ^ 64 by positivity))]
  --> ⊢ (prSearch (↑x + ↑y / 2 ^ 64) 0 64, prSearch ((↑x + ↑y / 2 ^ 64 - ↑(prSearch (↑x + ↑y / 2 ^ 64) 0 64)) * 2 ^ 64) 0 64) = (x, y)
  rw [this (x := x) (by omega) (le_add_of_nonneg_right (by positivity)) (by gcongr; rw [div_lt_one (by simp)]; norm_cast; omega), this (x := y) (by omega)] <;> simp

structure St where (node a c s : ℕ)

namespace St
variable (σ : St) (t u : ℕ)

def move : St := let k := lsUnpack (lsNext σ.node σ.a σ.c σ.s u) σ.node σ.c; ⟨k.1, lsScale σ.node σ.a k.1, k.2, σ.s⟩

def drop : St := ⟨σ.node, σ.a, σ.c - lsDrop σ.a u, σ.s + lsSpan σ.a⟩

abbrev Stops (n : ℕ) : Prop := n = 0 ∨ t < σ.s + lsSpan σ.a ∨ lsGoes σ.node σ.a σ.c (σ.s + lsSpan σ.a) = 0

def x : ℝ := σ.c - σ.a * E (lsVec σ.node)

def Fits : Prop := σ.c ≤ lsHigh σ.node σ.a σ.s

def field (e : ℕ) : ℕ := if e = 0 then σ.node else if e = 1 then σ.a else if e = 2 then σ.c else lsDone σ.node σ.a σ.c (t - σ.s)

end St

def state (U : ℕ → ℕ) (t n : ℕ) (σ : St) : St :=
  let τ := σ.move (U (n + 1) / 2 ^ 32); if τ.Stops t n then τ else state U t (n - 1) (τ.drop (U (n + 1) % 2 ^ 32))
termination_by n
decreasing_by exact Nat.sub_one_lt (mt Or.inl ‹_›)

def cell (i : ℕ) : St := ⟨i, lsUnit i, lsClaim i - lsRebate i, 0⟩

def last (t : ℕ) (U : ℕ → ℕ) : St := state U t (min lsSteps 14) (cell (lsCell (U 0)))

theorem walk_eq (U t e) : lsWalk U t (lsCell (U 0)) (lsRebate (lsCell (U 0))) e = (last t U).field t e := by
  rw [lsWalk, last, cell, lsTrip]
  have l := min_le_right lsSteps 14
  --> l : min lsSteps 14 ≤ 14  ⊢ (long)
  generalize min lsSteps 14 = n at l ⊢
  --> n : ℕ;  l : n ≤ 14  ⊢ (long)
  generalize h : St.mk _ _ _ 0 = σ
  --> σ : St
  --> h : { node := lsCell (U 0), a := lsUnit (lsCell (U 0)), c := lsClaim (lsCell (U 0)) - lsRebate (lsCell (U 0)), s := 0 } = σ
  --> ⊢ (long)
  obtain ⟨k, a, c, z⟩ := St.mk.inj h
  --> k : lsCell (U 0) = σ.node;  a : lsUnit (lsCell (U 0)) = σ.a
  --> c : lsClaim (lsCell (U 0)) - lsRebate (lsCell (U 0)) = σ.c;  z : 0 = σ.s  ⊢ (long)
  conv_lhs => rw [c, a, k]; arg 6; rw [z]
  clear * - l
  induction n using Nat.strong_induction_on generalizing σ with | _ n ih => ?_
  rw [Lang.fix_eq, state]; dsimp only
  refine .trans (if_ctx_congr .rfl (fun _ => ?_) fun h => ?_) (apply_ite (St.field · t e) ..).symm
  · simp only [St.field, St.move]
  have z := mt Or.inl h
  --> z : ¬n = 0  ⊢ (long)
  rw [← ih _ (Nat.sub_one_lt z) (by omega), Lang.past, if_pos (Nat.sub_one_lt z)]
  simp only [St.drop, St.move, Nat.sub_one_add_one z, Nat.reduceSubDiff, Nat.add_sub_cancel, show n - 15 = n - 14 by omega]

theorem reads_state (t n σ) : Reads {i | 0 < i.1 ∧ i.1 ≤ n + 1} fun ω => state ω.U t n σ := by
  induction n generalizing σ with rw [funext fun _ => state.eq_1 ..]
  --> ⊢ Reads {i | 0 < i.1 ∧ i.1 ≤ 0 + 1} fun x => if (σ.move (x.U (0 + 1) / 2 ^ 32)).Stops t 0 then σ.move (x.U (0 + 1) / 2 ^ 32) else state x.U t (0 - 1) ((σ.move (x.U (0 + 1) / 2 ^ 32)).drop (x.U (0 + 1) % 2 ^ 32))
  | zero => exact (Reads.U (p := 1) (by simp)).of fun _ _ e => by simp [e, St.Stops]
  | succ n ih =>
    --> ih : ∀ (σ : St), Reads {i | 0 < i.1 ∧ i.1 ≤ n + 1} fun ω => state ω.U t n σ
    --> ⊢ Reads {i | 0 < i.1 ∧ i.1 ≤ n + 1 + 1} fun x => if (σ.move (x.U (n + 1 + 1) / 2 ^ 32)).Stops t (n + 1) then σ.move (x.U (n + 1 + 1) / 2 ^ 32) else state x.U t (n + 1 - 1) ((σ.move (x.U (n + 1 + 1) / 2 ^ 32)).drop (x.U (n + 1 + 1) % 2 ^ 32))
    exact (Reads.U (by simp)).bind (fun u ω => let τ := σ.move (u / 2 ^ 32); if τ.Stops t (n + 1) then τ else state ω.U t n (τ.drop (u % 2 ^ 32)))
      fun _ => ((ih _).mono (by simp; omega)).map _

def mean (t n : ℕ) (f : St → ℝ) (σ : St) : ℝ := Ex fun ω => f (state ω.U t n σ)

theorem Ex_first {S p} {F : ℕ → Src → ℝ} (r : ∀ u, Reads S (F u)) (h : ∀ i ∈ S, i.1 ≠ p) : Ex (fun ω => F (ω.U p) ω) = avg 64 fun u => Ex (F u) :=
  (Ex_bind (S := {i | i.1 = p}) (.U (by simp)) F (fun _ => r _) fun i e m => h i m e).trans ((Ex_U p fun u => Ex (F u)).trans (avg.eq_1 ..).symm)

theorem mean_eq (t n f σ) : mean t n f σ = avg 32 fun v => if (σ.move v).Stops t n then f (σ.move v) else avg 32 fun u => mean t (n - 1) f ((σ.move v).drop u) := by
  let F (v u) (ω : Src) := f (if (σ.move v).Stops t n then σ.move v else state ω.U t (n - 1) ((σ.move v).drop u))
  refine .trans (congrArg Ex (funext fun _ => congrArg f (state.eq_1 ..))) ((Ex_first (S := {i | i.1 ≠ n + 1}) (F := fun u => F (u / 2 ^ 32) (u % 2 ^ 32)) (fun _ => ?_) fun _ => id).trans
    ((avg_pair 32 fun v u => Ex (F v u)).trans (congrArg _ (funext fun _ => ?_)))) <;> dsimp only [F] <;> split_ifs with h
  --> h : (σ.move (x✝ / 2 ^ 32)).Stops t n  ⊢ Reads {i | i.1 ≠ n + 1} fun ω => f (σ.move (x✝ / 2 ^ 32))
  exacts [.const _, ((reads_state ..).mono (by have := mt Or.inl h; simp; omega)).map _, by simp, by simp only [mean]]

theorem reads_last (t) : Reads {i | i.1 < 32} fun ω => (lsCell (ω.U 0), last t ω.U) :=
  (Reads.U (by simp)).bind (fun u ω => (lsCell u, state ω.U t _ (cell (lsCell u)))) fun _ => ((reads_state ..).mono (by simp; omega)).map _

theorem Ex_last (t) (f : St → ℝ) : Ex (fun ω => f (last t ω.U)) = avg 64 fun u => mean t (min lsSteps 14) f (cell (lsCell u)) :=
  Ex_first (fun u => (reads_state t _ (cell (lsCell u))).map f) fun _ h => h.1.ne'

theorem move_le {σ : St} (h : σ.Fits) {f : St → ℝ} (l : ∀ τ : St, τ.Fits → τ.s = σ.s → τ.x ≤ f τ) : σ.x ≤ avg 32 fun u => f (σ.move u) := by
  simp only [St.move, lsNext]; generalize lsOffer _ _ _ _ = r
  --> r : (ℕ → ℕ) × (ℕ → ℕ → ℕ)  ⊢ (long)
  split_ifs with _ k <;> try (simp only [lsUnpack, if_pos (show (-1.0 : ℝ) < 0 by norm_num), avg_const, lsScale, if_true]; exact l _ h rfl)
  --> _ : ¬σ.c ≤ lsLow σ.node σ.a;  k : lsFair σ.node σ.a σ.c σ.s r.1 r.2 = 1
  --> ⊢ σ.x ≤ avg 32 fun u => f { node := (lsUnpack (↑(r.2 (lsFind 8 (lsSums 8 r.1) u) 0) + ↑(r.2 (lsFind 8 (lsSums 8 r.1) u) 1) / 2 ^ 64) σ.node σ.c).1, a := lsScale σ.node σ.a (lsUnpack (↑(r.2 (lsFind 8 (lsSums 8 r.1) u) 0) + ↑(r.2 (lsFind 8 (lsSums 8 r.1) u) 1) / 2 ^ 64) σ.node σ.c).1, c := (lsUnpack (↑(r.2 (lsFind 8 (lsSums 8 r.1) u) 0) + ↑(r.2 (lsFind 8 (lsSums 8 r.1) u) 1) / 2 ^ 64) σ.node σ.c).2, s := σ.s }
  obtain ⟨a, b, v, m⟩ := one_ne_zero.ite_eq_left_iff.1 k
  --> a : ∑ i ∈ range 8, r.1 i = 2 ^ 32;  b : ↑σ.c * ↑(2 ^ 32) ≤ ∑ i ∈ range 8, ↑(r.1 i) * ↑(r.2 i 1)
  --> v : (∑ k ∈ range 4, if ∑ i ∈ range 8, ↑(r.1 i) * ↑(bkTable 8 (fun i => lsScale σ.node σ.a (r.2 i 0)) i * lsVec (r.2 i 0) k) ≤ ↑(σ.a * lsVec σ.node k) * ↑(2 ^ 32) then 0 else 1) = 0
  --> m : ∑ i ∈ range 8, (r.2 i 1 - lsHigh (r.2 i 0) (bkTable 8 (fun i => lsScale σ.node σ.a (r.2 i 0)) i) σ.s + max (r.2 i 0) (r.2 i 1) / 2 ^ 32 / 2 ^ 32) = 0
  simp only [sum_eq_zero_iff, one_ne_zero.symm.ite_eq_left_iff, Nat.sub_eq_zero_iff_le, add_eq_zero] at v m
  --> v : ∀ i ∈ range 4, ∑ i_1 ∈ range 8, ↑(r.1 i_1) * ↑(bkTable 8 … i_1 * lsVec (r.2 i_1 0) i) ≤ ↑(σ.a * lsVec σ.node i) * ↑(2 ^ 32)
  --> m : ∀ i ∈ range 8, r.2 i 1 ≤ … ∧ … = 0
  have := E_mix (n := 8) (w := r.1) (p := fun k => 2 ^ 32 * (σ.a * lsVec σ.node k)) (v := fun i k => lsScale σ.node σ.a (r.2 i 0) * lsVec (r.2 i 0) k) fun k h => by
    --> k : ℕ;  h : k < 4
    --> ⊢ ∑ i ∈ range 8, r.1 i * (lsScale σ.node σ.a (r.2 i 0) * lsVec (r.2 i 0) k) ≤ 2 ^ 32 * (σ.a * lsVec σ.node k)
    rw [mul_comm]; /-> ⊢ ∑ i ∈ range 8, r.1 i * (lsScale σ.node σ.a (r.2 i 0) * lsVec (r.2 i 0) k) ≤ σ.a * lsVec σ.node k * 2 ^ 32 -/ exact_mod_cast v k (mem_range.2 h)
  --> this : (∑ i ∈ range 8, ↑(r.1 i) * E fun k => lsScale σ.node σ.a (r.2 i 0) * lsVec (r.2 i 0) k) ≤ E fun k => 2 ^ 32 * (σ.a * lsVec σ.node k)
  rw [avg, ← a, ← sums_eq 8, sum_sums, le_div_iff₀ (by simp)]
  simp +contextual only [find_sums, ← mem_range, sum_const, card_range, nsmul_eq_mul, unpack_eq (m _ _).2]
  --> ⊢ σ.x * 2 ^ 32 ≤ ∑ x ∈ range 8, ↑(r.1 x) * f { node := r.2 x 0, a := lsScale σ.node σ.a (r.2 x 0), c := r.2 x 1, s := σ.s }
  refine le_trans ?_ (sum_le_sum fun i h => mul_le_mul_of_nonneg_left (l ⟨_, _, _, _⟩ (m i h).1 rfl) (Nat.cast_nonneg _))
  --> ⊢ σ.x * 2 ^ 32 ≤ ∑ i ∈ range 8, ↑(r.1 i) * { node := r.2 i 0, a := lsScale σ.node σ.a (r.2 i 0), c := r.2 i 1, s := σ.s }.x
  simp only [St.x, mul_sub, sum_sub_distrib, E_mul, bkTable] at this ⊢
  --> this : ∑ x ∈ range 8, ↑(r.1 x) * (↑(lsScale σ.node σ.a (r.2 x 0)) * E (lsVec (r.2 x 0))) ≤ ↑(2 ^ 32) * (↑σ.a * E (lsVec σ.node))
  --> ⊢ (↑σ.c - ↑σ.a * E (lsVec σ.node)) * 2 ^ 32 ≤ ∑ x ∈ range 8, ↑(r.1 x) * ↑(r.2 x 1) - ∑ x ∈ range 8, ↑(r.1 x) * (↑(lsScale σ.node σ.a (r.2 x 0)) * E (lsVec (r.2 x 0)))
  push_cast at b this; /-> b : ↑σ.c * 4294967296 ≤ ∑ i ∈ range 8, ↑(r.1 i) * ↑(r.2 i 1);  this : … ≤ 4294967296 * (↑σ.a * E (lsVec σ.node)) -/ linarith only [b, this]

variable (W : LStat.Walk.Facts) {f : ℕ → St → ℝ} (f0 : ∀ t σ, 0 ≤ f t σ) {σ : St}
  (hf : ∀ t (σ : St), lsDone σ.node σ.a σ.c (t - σ.s) ≠ 1 → 1 - Real.exp (-(σ.x / (lsSpan σ.a * lsDelta))) ≤ f t σ)
include W

theorem span_pos (a) : (0 : ℝ) < lsSpan a * lsDelta := mod_cast Nat.mul_pos (Nat.succ_pos _) W.1.1

include f0 hf in
theorem stay_le (fits : σ.Fits) : σ.x - debt σ.node ≤ lsDelta * ∑ t ∈ Ico σ.s lsSteps, f t σ := by
  have xD : σ.x - debt σ.node ≤ (σ.c - lsLow σ.node σ.a : ℕ) := by grw [St.x, sub_sub, ← low_le, sub_le_iff_le_add]; /-> ⊢ ↑σ.c ≤ ↑(σ.c - lsLow σ.node σ.a) + ↑(lsLow σ.node σ.a) -/ exact_mod_cast le_tsub_add
  have l := sub_le_self σ.x (debt_nonneg σ.node)
  --> l : σ.x - debt σ.node ≤ σ.x
  have b0 := span_pos W σ.a
  --> b0 : 0 < ↑(lsSpan σ.a) * ↑lsDelta
  replace hf (t) := hf t σ
  --> hf : ∀ (t : ℕ), lsDone σ.node σ.a σ.c (t - σ.s) ≠ 1 → 1 - Real.exp (-(σ.x / (↑(lsSpan σ.a) * ↑lsDelta))) ≤ f t σ
  simp only [lsDone, ne_eq, one_ne_zero.ite_eq_left_iff, Nat.cast_mul] at hf
  --> hf : ∀ (t : ℕ), ¬(σ.c - lsLow σ.node σ.a = 0 ∨ lsSpan σ.a ≤ t - σ.s ∧ σ.c - lsLow σ.node σ.a < (t - σ.s) * lsDelta ∧ ↑(σ.c - lsLow σ.node σ.a) ≤ ↑(t - σ.s) * ↑lsDelta * (1 - Real.exp (-(↑(σ.c - lsLow σ.node σ.a) / (↑(lsSpan σ.a) * ↑lsDelta))))) → …
  generalize σ.x - debt σ.node = x, hD : σ.c - lsLow σ.node σ.a = D, hb : (lsSpan σ.a * lsDelta : ℝ) = b at *
  --> x : ℝ;  D : ℕ;  b : ℝ;  hD : σ.c - lsLow σ.node σ.a = D;  hb : ↑(lsSpan σ.a) * ↑lsDelta = b
  --> xD : x ≤ ↑D;  l : x ≤ σ.x;  b0 : 0 < b
  --> hf : ∀ (t : ℕ), ¬(D = 0 ∨ lsSpan σ.a ≤ t - σ.s ∧ D < (t - σ.s) * lsDelta ∧ ↑D ≤ ↑(t - σ.s) * ↑lsDelta * (1 - Real.exp (-(↑D / b)))) → 1 - Real.exp (-(σ.x / b)) ≤ f t σ
  --> ⊢ x ≤ ↑lsDelta * ∑ t ∈ Ico σ.s lsSteps, f t σ
  obtain x0 | x0 := le_or_gt x 0; /-> x0 : x ≤ 0 -/ exact x0.trans (mul_nonneg (Nat.cast_nonneg _) (sum_nonneg fun _ _ => f0 ..))
  --> x0 : 0 < x
  have D0 : D ≠ 0 := mod_cast (x0.trans_le xD).ne'
  have room : D + lsSpan σ.a * lsDelta ≤ (lsSteps - σ.s) * lsDelta := by unfold St.Fits lsHigh at fits; /-> fits : σ.c ≤ lsLow σ.node σ.a + ((lsSteps - σ.s) * lsDelta - lsSpan σ.a * lsDelta) -/ omega
  rify [hb] at room
  --> room : ↑D + b ≤ ↑(lsSteps - σ.s) * ↑lsDelta
  refine (le_min le_rfl (chord x0 xD (by positivity) (enough D.cast_nonneg b0 room))).trans ?_
  --> ⊢ min x (↑(lsSteps - σ.s) * ↑lsDelta * (1 - Real.exp (-(x / b)))) ≤ ↑lsDelta * ∑ t ∈ Ico σ.s lsSteps, f t σ
  rw [sum_Ico_eq_sum_range]
  --> ⊢ … ≤ ↑lsDelta * ∑ k ∈ range (lsSteps - σ.s), f (σ.s + k) σ
  induction lsSteps - σ.s with
  --> ⊢ min x (↑0 * ↑lsDelta * (1 - Real.exp (-(x / b)))) ≤ ↑lsDelta * ∑ k ∈ range 0, f (σ.s + k) σ
  | zero => simp
  | succ k ih =>
    --> k : ℕ
    --> ih : min x (↑k * ↑lsDelta * (1 - Real.exp (-(x / b)))) ≤ ↑lsDelta * ∑ k ∈ range k, f (σ.s + k) σ
    --> ⊢ min x (↑(k + 1) * ↑lsDelta * (1 - Real.exp (-(x / b)))) ≤ ↑lsDelta * ∑ k ∈ range (k + 1), f (σ.s + k) σ
    grw [sum_range_succ, mul_add, ← ih]
    --> ⊢ … ≤ min x (↑k * ↑lsDelta * (1 - Real.exp (-(x / b)))) + ↑lsDelta * f (σ.s + k) σ
    by_cases h : D ≤ k * lsDelta * (1 - Real.exp (-(D / b)))
    --> h : ↑D ≤ ↑k * ↑lsDelta * (1 - Real.exp (-(↑D / b)))
    · grw [min_eq_left (chord x0 xD (by positivity) h), ← f0]; /-> ⊢ min x (↑(k + 1) * ↑lsDelta * (1 - Real.exp (-(x / b)))) ≤ x + ↑lsDelta * 0 -/ simp
    --> h : ¬↑D ≤ ↑k * ↑lsDelta * (1 - Real.exp (-(↑D / b)))
    rw [← min_add_add_right]
    --> ⊢ … ≤ min (x + ↑lsDelta * f (σ.s + k) σ) (↑k * ↑lsDelta * (1 - Real.exp (-(x / b))) + ↑lsDelta * f (σ.s + k) σ)
    exact min_le_min (by grw [← f0]; simp) (by grw [← hf _ (by simp [D0, h]), ← l]; push_cast; /-> ⊢ (↑k + 1) * ↑lsDelta * (1 - Real.exp (-(x / b))) ≤ … + ↑lsDelta * (1 - Real.exp (-(x / b))) -/ linarith only)

include f0 hf in
theorem ladder (n) (fits : σ.Fits) : max σ.x 0 ≤ mean lsSteps n (debt ·.node) σ + lsDelta * ∑ t ∈ Ico σ.s lsSteps, mean t n (f t) σ := by
  induction n using Nat.strong_induction_on generalizing σ with | _ n ih => ?_
  --> ih : ∀ m < n, ∀ {σ : St}, σ.Fits → max σ.x 0 ≤ mean lsSteps m (fun x => debt x.node) σ + ↑lsDelta * ∑ t ∈ Ico σ.s lsSteps, mean t m (f t) σ
  refine max_le ?_ (add_nonneg (Ex_nonneg fun _ => debt_nonneg _) (mul_nonneg (Nat.cast_nonneg _) (sum_nonneg fun _ _ => Ex_nonneg fun _ => f0 ..)))
  --> ⊢ σ.x ≤ mean lsSteps n (fun x => debt x.node) σ + ↑lsDelta * ∑ t ∈ Ico σ.s lsSteps, mean t n (f t) σ
  let F (t) (f : St → ℝ) (τ : St) := if τ.Stops t n then f τ else avg 32 fun u => mean t (n - 1) f (τ.drop u)
  refine (move_le fits (f := fun τ => F lsSteps (debt ·.node) τ + lsDelta * ∑ t ∈ Ico σ.s lsSteps, F t (f t) τ) fun τ fits e => ?_).trans_eq
    (by simp only [avg_add, avg_sum, mean_eq _ n, F])
  --> τ : St;  fits : τ.Fits;  e : τ.s = σ.s
  --> ⊢ τ.x ≤ F lsSteps (fun x => debt x.node) τ + ↑lsDelta * ∑ t ∈ Ico σ.s lsSteps, F t (f t) τ
  rw [← e]; dsimp only [F]; split_ifs with g
  --> g : τ.Stops lsSteps n
  --> ⊢ τ.x ≤ debt τ.node + ↑lsDelta * ∑ t ∈ Ico τ.s lsSteps, if τ.Stops t n then f t τ else avg 32 fun u => mean t (n - 1) (f t) (τ.drop u)
  · rw [sum_congr rfl fun t h => if_pos (g.imp_right (.imp_left (mem_Ico.1 h).2.trans))]; /-> ⊢ τ.x ≤ debt τ.node + ↑lsDelta * ∑ t ∈ Ico τ.s lsSteps, f t τ -/ linarith only [stay_le W f0 hf fits]
  --> g : ¬τ.Stops lsSteps n
  --> ⊢ τ.x ≤ (avg 32 fun u => mean lsSteps (n - 1) (fun x => debt x.node) (τ.drop u)) + ↑lsDelta * ∑ t ∈ Ico τ.s lsSteps, if τ.Stops t n then f t τ else avg 32 fun u => mean t (n - 1) (f t) (τ.drop u)
  simp only [not_or] at g
  --> g : ¬n = 0 ∧ ¬lsSteps < τ.s + lsSpan τ.a ∧ ¬lsGoes τ.node τ.a τ.c (τ.s + lsSpan τ.a) = 0
  have b0 := span_pos W τ.a
  --> b0 : 0 < ↑(lsSpan τ.a) * ↑lsDelta
  obtain ⟨l, h⟩ := (ite_ne_right_iff.1 g.2.2).1
  --> l : lsLow τ.node τ.a < τ.c;  h : τ.c ≤ lsHigh τ.node τ.a (τ.s + lsSpan τ.a)
  rw [← sum_Ico_consecutive _ (τ.s.le_add_right _) (not_lt.1 g.2.1), sum_congr rfl fun t h => if_pos (.inr (.inl (mem_Ico.1 h).2)),
    sum_congr (s₁ := Ico _ lsSteps) rfl fun t h => if_neg (not_or.2 ⟨g.1, not_or.2 ⟨(mem_Ico.1 h).1.not_gt, g.2.2⟩⟩)]
  --> ⊢ τ.x ≤ … + ↑lsDelta * (∑ i ∈ Ico τ.s (τ.s + lsSpan τ.a), f i τ + ∑ i ∈ Ico (τ.s + lsSpan τ.a) lsSteps, avg 32 fun u => mean i (n - 1) (f i) (τ.drop u))
  let d := max (τ.x / (lsSpan τ.a * lsDelta)) 0
  have first := card_nsmul_le_sum (Ico τ.s (τ.s + lsSpan τ.a)) (f · τ) (1 - Real.exp (-d)) fun t h => max_rec' (fun d => 1 - Real.exp (-d) ≤ _)
    (hf t τ (mt one_ne_zero.ite_eq_left_iff.1 (by rw [mem_Ico] at h; omega))) (by simp [f0])
  --> first : #(Ico τ.s (τ.s + lsSpan τ.a)) • (1 - Real.exp (-d)) ≤ ∑ x ∈ Ico τ.s (τ.s + lsSpan τ.a), f x τ
  have this (u : ℕ) (k : u < 2 ^ 32) : τ.x + -(lsSpan τ.a * lsDelta) * min d (Real.log (2 ^ 32 / (u + 1))) ≤ max (τ.drop u).x 0 := by
    obtain e | e := min_choice d (Real.log (2 ^ 32 / (u + 1))) <;> rw [e]
    --> e : min d (Real.log (2 ^ 32 / (↑u + 1))) = d
    --> ⊢ τ.x + -(↑(lsSpan τ.a) * ↑lsDelta) * d ≤ max (τ.drop u).x 0
    · grw [← le_max_right]; /-> ⊢ τ.x + -(↑(lsSpan τ.a) * ↑lsDelta) * d ≤ 0 -/ linarith only [(div_le_iff₀' b0).1 (le_max_left _ _ : _ ≤ d)]
    --> e : min d (Real.log (2 ^ 32 / (↑u + 1))) = Real.log (2 ^ 32 / (↑u + 1))
    --> ⊢ τ.x + -(↑(lsSpan τ.a) * ↑lsDelta) * Real.log (2 ^ 32 / (↑u + 1)) ≤ max (τ.drop u).x 0
    have : lsDrop τ.a u ≤ lsSpan τ.a * lsDelta * Real.log (2 ^ 32 / (u + 1)) := by
      simp only [lsDrop, Nat.cast_mul, Nat.cast_pow, Nat.cast_two, Nat.cast_add_one u]
      --> ⊢ ↑(prFloor (↑(lsSpan τ.a) * ↑lsDelta * Real.log (2 ^ 32 / (↑u + 1)))) ≤ …
      exact prFloor_le (mul_nonneg b0.le (Real.log_nonneg ((one_le_div (by positivity)).2 (mod_cast k))))
    have l : (τ.c : ℝ) ≤ (τ.c - lsDrop τ.a u : ℕ) + lsDrop τ.a u := mod_cast le_tsub_add
    refine le_max_of_le_left ?_; dsimp only [St.x, St.drop]; /-> ⊢ ↑τ.c - ↑τ.a * E (lsVec τ.node) + … ≤ ↑(τ.c - lsDrop τ.a u) - ↑τ.a * E (lsVec τ.node) -/ linarith only [this, l]
  replace := avg_mono fun u k => (this u k).trans (ih _ (Nat.sub_one_lt g.1) (by simpa only [St.Fits, St.drop] using (Nat.sub_le ..).trans h))
  --> this : (avg 32 fun u => …) ≤ avg 32 fun u => mean lsSteps (n - 1) (fun x => debt x.node) (τ.drop u) + ↑lsDelta * ∑ t ∈ Ico (τ.drop u).s lsSteps, mean t (n - 1) (f t) (τ.drop u)
  simp only [show ∀ u, (τ.drop u).s = τ.s + lsSpan τ.a by simp [St.drop], avg_add, avg_sum, avg_const] at this
  --> this : (τ.x + avg 32 fun u => …) ≤ (avg 32 fun u => …) + ↑lsDelta * ∑ t ∈ Ico (τ.s + lsSpan τ.a) lsSteps, avg 32 fun u => mean t (n - 1) (f t) (τ.drop u)
  grw [← first, ← avg_min 32 le_sup_right, Nat.card_Ico, Nat.add_sub_cancel_left, nsmul_eq_mul]
  --> ⊢ τ.x ≤ … + ↑lsDelta * ((↑(lsSpan τ.a) * avg 32 fun u => min (max (τ.x / (↑(lsSpan τ.a) * ↑lsDelta)) 0) (Real.log (2 ^ 32 / (↑u + 1)))) + …)
  rw [avg_mul] at this; /-> this : (τ.x + -(↑(lsSpan τ.a) * ↑lsDelta) * avg 32 fun u => …) ≤ … -/ linarith only [this]

theorem start_le : (∑ i ∈ range lmN, lsShare i * (lsClaim i : ℝ) - lsMass * ∑ i ∈ range lmN, E (lmVec i)) / 2 ^ 64 ≤ avg 64 fun u => lsRebate (lsCell u) + max (cell (lsCell u)).x 0 := by
  rw [avg]; gcongr ?_ / _
  --> ⊢ … - … ≤ ∑ u ∈ range (2 ^ 64), (↑(lsRebate (lsCell u)) + max (cell (lsCell u)).x 0)
  refine le_trans ?_ (sum_le_sum_of_subset_of_nonneg (range_mono (W.1.2.2.le.trans tsub_le_self)) fun _ _ _ => add_nonneg (Nat.cast_nonneg _) le_sup_right)
  --> ⊢ … ≤ ∑ i ∈ range (lsEnds lmN), (↑(lsRebate (lsCell i)) + max (cell (lsCell i)).x 0)
  rw [lsEnds, sum_sums, mul_sum, ← sum_sub_distrib]
  --> ⊢ ∑ x ∈ range lmN, (↑(lsShare x) * ↑(lsClaim x) - ↑lsMass * E (lmVec x)) ≤ ∑ i ∈ range lmN, ∑ y ∈ range (lsShare i), (↑(lsRebate (lsCell (lsSums lmN lsShare i + y))) + max (cell (lsCell (lsSums lmN lsShare i + y))).x 0)
  refine sum_le_sum fun i h => ?_
  --> i : ℕ;  h : i ∈ range lmN  ⊢ ↑(lsShare i) * ↑(lsClaim i) - ↑lsMass * E (lmVec i) ≤ …
  simp +contextual only [lsCell, lsEnds, find_sums, ← mem_range, h, sum_const, card_range, nsmul_eq_mul, St.x, cell]
  --> ⊢ … ≤ ↑(lsShare i) * (↑(lsRebate i) + max (↑(lsClaim i - lsRebate i) - ↑(lsUnit i) * E (lsVec i)) 0)
  have := E_nonneg (lmVec i)
  --> this : 0 ≤ E (lmVec i)
  grw [← le_max_left, ← lsMass.div_mul_le_self (lsUnit i), funext (f := lsVec i) fun _ => if_pos (mem_range.1 h), E_perm (lsRaw i)]
  --> ⊢ ↑(lsShare i) * ↑(lsClaim i) - ↑(lsMass / lsUnit i * lsUnit i) * E (lmVec i) ≤ ↑(lsShare i) * (↑(lsRebate i) + (↑(lsClaim i - lsRebate i) - ↑(lsUnit i) * E (lsRaw i)))
  have l : (lsClaim i : ℝ) ≤ (lsClaim i - lsRebate i : ℕ) + lsRebate i := mod_cast le_tsub_add
  grw [l]; unfold lsRaw lsShare bkTable; push_cast; /-> ⊢ ↑(lsMass / lsUnit i) * (↑(lsClaim i - lsRebate i) + ↑(lsRebate i)) - ↑(lsMass / lsUnit i) * ↑(lsUnit i) * E (lmVec i) ≤ ↑(lsMass / lsUnit i) * (↑(lsRebate i) + (↑(lsClaim i - lsRebate i) - ↑(lsUnit i) * E fun k => lmVec i k)) -/ linarith only

end
end SP.LS

end

section -- LStat.Census


/-! The census and the base points together are as much evidence against rebates and debts as the ladder is against the rest. -/

namespace SP.LS
open Finset _root_.Src Numerics Real
noncomputable section


theorem table_eq (n f) : bkTable n f = f := id rfl

def load (n r : ℕ) : ℝ := (lsLoad n r 0 2 + ∑ j ∈ range 4, lsLoad n r j 1 * excess (lsLoad n r j 0)) / 2 ^ 32

def owed (ω : Src) : ℝ := lsRebate (lsCell (ω.U 0)) + debt (last lsSteps ω.U).node

def item (ω : Src) (i : ℕ) := (fun ω : Src => (lsCell (ω.U 0), last lsSteps ω.U)) (ω.via (32 * i + ·))

theorem item_eq (ω : Src) (i) : lsCell (ω.U (32 * i)) = (item ω i).1 ∧
    lsWalk (fun k => ω.U (32 * i + k)) lsSteps (item ω i).1 (lsRebate (item ω i).1) 0 = (item ω i).2.node := by
  simpa [item, St.field] using walk_eq (fun k => ω.U (32 * i + k)) lsSteps 0

theorem reads_item (i) : Reads {x | x.1 / 32 = i} (item · i) := (reads_last _).via _ (by simp; /-> ⊢ ∀ a < 32, (32 * i + a) / 32 = i -/ omega)

theorem reads_census (n B) : Reads .univ fun ω => lsCensus ω.U n B = 1 :=
  .of_finset (range n) (fun i _ => (reads_item i).mono (by simp)) fun _ _ e => by simp only [lsCensus, table_eq, item_eq]; simp +contextual only [e]

variable (W : LStat.Walk.Facts) (H : ∑ b ∈ range lsBases, excess b ≤ lsNats)
include W H

theorem le_load (n) {r} (h : r ≤ lsGift) : r + debt n ≤ (lsGift + lsNats * lsLoan + 2 ^ 32) * (1 - exp (-load n r)) := by
  have l : (lsMix n (lsUnit n)).1 * ∑ j ∈ range 4, (lsMix n (lsUnit n)).2.2 j ≤ lsLoan := Nat.mul_le_of_le_div _ _ _ (by simp only [lsMix, min_le_right])
  have d0 := debt_nonneg n
  --> d0 : 0 ≤ debt n
  simp only [load, debt, lsLoad, OfNat.ofNat_ne_zero, OfNat.ofNat_ne_one, one_ne_zero, if_true, if_false] at d0 ⊢
  --> d0 : 0 ≤ ∑ j ∈ range 4, ↑(lsMix n (lsUnit n)).1 * ↑((lsMix n (lsUnit n)).2.2 j) * excess ((lsMix n (lsUnit n)).2.1 j / 24 % lsBases)
  --> ⊢ (long)
  generalize lsMix _ _ = m at *
  --> m : ℕ × (ℕ → ℕ) × (ℕ → ℕ);  l : m.1 * ∑ j ∈ range 4, m.2.2 j ≤ lsLoan
  --> d0 : 0 ≤ ∑ j ∈ range 4, ↑m.1 * ↑(m.2.2 j) * excess (m.2.1 j / 24 % lsBases)
  --> ⊢ ↑r + ∑ j ∈ range 4, ↑m.1 * ↑(m.2.2 j) * excess (m.2.1 j / 24 % lsBases) ≤ … * (1 - rexp (-((↑(r / ((lsGift - r + lsNats * (lsLoan - m.1 * ∑ i ∈ range 4, m.2.2 i)) / 2 ^ 32 + 1) + 1) + ∑ x ∈ range 4, ↑(m.1 * m.2.2 x / ((lsGift - r + lsNats * (lsLoan - m.1 * ∑ i ∈ range 4, m.2.2 i)) / 2 ^ 32 + 1) + 1) * excess (m.2.1 x / 24 % lsBases)) / 2 ^ 32)))
  generalize e : (lsGift - r + _) / 2 ^ 32 + 1 = u
  --> u : ℕ;  e : (lsGift - r + lsNats * (lsLoan - m.1 * ∑ i ∈ range 4, m.2.2 i)) / 2 ^ 32 + 1 = u
  --> ⊢ … ≤ … * (1 - rexp (-((↑(r / u + 1) + ∑ x ∈ range 4, ↑(m.1 * m.2.2 x / u + 1) * excess (m.2.1 x / 24 % lsBases)) / 2 ^ 32)))
  have u0 : (0 : ℝ) < u := by rw [← e]; /-> ⊢ 0 < ↑((lsGift - r + lsNats * (lsLoan - m.1 * ∑ i ∈ range 4, m.2.2 i)) / 2 ^ 32 + 1) -/ positivity
  have up (x : ℕ) : (x / u : ℝ) ≤ (x / u + 1 : ℕ) := (div_le_iff₀' u0).2 (mod_cast (Nat.lt_mul_div_succ x (by omega)).le)
  refine (enough (k := lsGift + lsNats * lsLoan + 2 ^ 32) (b := u * 2 ^ 32) (add_nonneg r.cast_nonneg d0) (by positivity) ?_).trans ?_
  --> ⊢ … + ↑u * 2 ^ 32 ≤ ↑lsGift + ↑lsNats * ↑lsLoan + 2 ^ 32
  · have : r + m.1 * (∑ j ∈ range 4, m.2.2 j) * lsNats + u * 2 ^ 32 ≤ lsGift + lsNats * lsLoan + 2 ^ 32 := by
      have := Nat.mul_le_mul_left lsNats l
      --> this : lsNats * (m.1 * ∑ j ∈ range 4, m.2.2 j) ≤ lsNats * lsLoan
      rw [Nat.mul_sub] at e; rw [mul_comm _ lsNats]; /-> e : (lsGift - r + (lsNats * lsLoan - lsNats * (m.1 * ∑ i ∈ range 4, m.2.2 i))) / 2 ^ 32 + 1 = u  ⊢ r + lsNats * (m.1 * ∑ j ∈ range 4, m.2.2 j) + u * 2 ^ 32 ≤ lsGift + lsNats * lsLoan + 2 ^ 32 -/ omega
    refine le_trans ?_ (le_of_le_of_eq (Nat.cast_le.2 this) (by norm_num))
    --> ⊢ … ≤ ↑(r + (m.1 * ∑ j ∈ range 4, m.2.2 j) * lsNats + u * 2 ^ 32)
    norm_num [mul_sum, sum_mul]; gcongr
    --> j : ℕ;  a✝ : j ∈ range 4  ⊢ excess (m.2.1 j / 24 % lsBases) ≤ ↑lsNats
    exact (single_le_sum (f := excess) (fun _ _ => le_sup_right) (mem_range.2 (Nat.mod_lt _ W.1.2.1))).trans H
  --> ⊢ … * (1 - rexp (-((↑r + ∑ j ∈ range 4, ↑m.1 * ↑(m.2.2 j) * excess (m.2.1 j / 24 % lsBases)) / (↑u * 2 ^ 32)))) ≤ (↑lsGift + ↑lsNats * ↑lsLoan + 2 ^ 32) * …
  rw [← div_div, add_div, sum_div]; gcongr _ * (1 - exp (-((?_ + ∑ j ∈ _, ?_) / _))); /-> ⊢ ↑r / ↑u ≤ ↑(r / u + 1) -/ exact up r
  --> j : ℕ;  a✝ : j ∈ range 4  ⊢ … / ↑u ≤ ↑(m.1 * m.2.2 j / u + 1) * excess (m.2.1 j / 24 % lsBases)
  rw [mul_div_right_comm, ← Nat.cast_mul]; /-> ⊢ ↑(m.1 * m.2.2 j) / ↑u * excess (m.2.1 j / 24 % lsBases) ≤ … -/ exact mul_le_mul_of_nonneg_right (up _) le_sup_right

theorem census (n B) : Pr (fun ω => lsCensus ω.U n B = 1) ≤ exp (B / 2 ^ 32 + ∑ b ∈ range lsBases, excess b + n * -(Ex owed / (lsGift + lsNats * lsLoan + 2 ^ 32))) := by
  let F (x : ℕ × St) := exp (-load x.2.node (lsRebate x.1))
  have r := (reads_last lsSteps).map F
  --> r : Reads {i | i.1 < 32} fun ω => F (lsCell (ω.U 0), last lsSteps ω.U)
  have one (i) : Ex (fun ω => F (item ω i)) ≤ exp (-(Ex owed / (lsGift + lsNats * lsLoan + 2 ^ 32))) := by
    have : Ex owed ≤ _ := Ex_mono' (r.map fun x => (lsGift + lsNats * lsLoan + 2 ^ 32) * (1 - x)) (fun _ => add_nonneg (Nat.cast_nonneg _) (debt_nonneg _))
      fun _ => le_load W H _ (by simp only [lsRebate, min_le_right])
    --> this : Ex owed ≤ Ex fun ω => (↑lsGift + ↑lsNats * ↑lsLoan + 2 ^ 32) * (1 - F (lsCell (ω.U 0), last lsSteps ω.U))
    refine (Ex_via r (add_right_injective _)).trans_le ?_
    --> ⊢ (Ex fun ω => F (lsCell (ω.U 0), last lsSteps ω.U)) ≤ …
    grw [← add_one_le_exp, this, Ex_const_mul, mul_div_cancel_left₀ _ (by positivity), Ex_sub (S := ∅) (.const _) r]; /-> ⊢ … ≤ -((Ex fun x => 1) - Ex fun ω => F (lsCell (ω.U 0), last lsSteps ω.U)) + 1 -/ simp
  rw [exp_add, exp_nat_mul, ← prod_eq_pow_card (s := range n) (fun _ _ => rfl) |>.trans (congrArg _ (card_range n))]
  --> ⊢ (Pr fun ω => lsCensus ω.U n B = 1) ≤ rexp (↑B / 2 ^ 32 + ∑ b ∈ range lsBases, excess b) * ∏ a ∈ range n, rexp (-…)
  grw [← prod_le_prod (fun _ _ => Ex_nonneg fun _ => exp_nonneg _) fun i _ => one i, ← Ex_prod _ (fun i _ => (reads_item i).map F) (by simp +contextual), ← Ex_const_mul]
  --> ⊢ (Pr fun ω => lsCensus ω.U n B = 1) ≤ Ex fun ω => … * ∏ i ∈ range n, F (item ω i)
  refine Ex_mono' (T := .univ) (.map (.of_finset _ (fun i _ => ((reads_item i).map F).mono (by simp)) fun _ _ => prod_congr rfl) _) (by simp) fun ω => ?_
  --> ω : Src  ⊢ ind ((fun ω => lsCensus ω.U n B = 1) ω) ≤ …
  rw [← exp_sum, ← exp_add, ind_eq]; split_ifs with h; swap; /-> h : ¬(fun ω => lsCensus ω.U n B = 1) ω  ⊢ 0 ≤ rexp (↑B / 2 ^ 32 + ∑ b ∈ range lsBases, excess b + ∑ x ∈ range n, -load (item ω x).2.node (lsRebate (item ω x).1)) -/ exact exp_nonneg _
  --> h : (fun ω => lsCensus ω.U n B = 1) ω
  --> ⊢ 1 ≤ rexp (↑B / 2 ^ 32 + ∑ b ∈ range lsBases, excess b + ∑ x ∈ range n, -load (item ω x).2.node (lsRebate (item ω x).1))
  simp only [lsCensus, table_eq, item_eq, one_ne_zero.ite_eq_left_iff] at h
  --> h : ↑(∑ x ∈ range n, lsLoad (item ω x).2.node (lsRebate (item ω x).1) 0 2) ≤ ↑B ∧ ∀ b < lsBases, (∑ x ∈ range n, ∑ x_1 ∈ range 4, if lsLoad (item ω x).2.node (lsRebate (item ω x).1) x_1 0 = b then lsLoad (item ω x).2.node (lsRebate (item ω x).1) x_1 1 else 0) ≤ 2 ^ 32
  generalize item ω = x at *
  --> x : ℕ → ℕ × St
  --> h : ↑(∑ x_1 ∈ range n, lsLoad (x x_1).2.node (lsRebate (x x_1).1) 0 2) ≤ ↑B ∧ ∀ b < lsBases, (∑ x_1 ∈ range n, ∑ x_2 ∈ range 4, if lsLoad (x x_1).2.node (lsRebate (x x_1).1) x_2 0 = b then lsLoad (x x_1).2.node (lsRebate (x x_1).1) x_2 1 else 0) ≤ 2 ^ 32
  --> ⊢ 1 ≤ rexp (… + ∑ x_1 ∈ range n, -load (x x_1).2.node (lsRebate (x x_1).1))
  rw [one_le_exp_iff, sum_neg_distrib, le_add_neg_iff_le]
  --> ⊢ ∑ x_1 ∈ range n, load (x x_1).2.node (lsRebate (x x_1).1) ≤ ↑B / 2 ^ 32 + ∑ b ∈ range lsBases, excess b
  simp only [load, ← sum_div, sum_add_distrib, add_div]
  --> ⊢ (∑ i ∈ range n, ↑(lsLoad (x i).2.node (lsRebate (x i).1) 0 2)) / 2 ^ 32 + (∑ i ∈ range n, ∑ j ∈ range 4, ↑(lsLoad (x i).2.node (lsRebate (x i).1) j 1) * excess (lsLoad (x i).2.node (lsRebate (x i).1) j 0)) / 2 ^ 32 ≤ …
  refine add_le_add (by gcongr; exact_mod_cast h.1) ((div_le_iff₀' (by simp)).2 ?_)
  --> ⊢ ∑ i ∈ range n, … ≤ 2 ^ 32 * ∑ b ∈ range lsBases, excess b
  rw [mul_sum]
  --> ⊢ … ≤ ∑ i ∈ range lsBases, 2 ^ 32 * excess i
  refine le_trans ?_ (sum_le_sum fun b m => mul_le_mul_of_nonneg_right ((Nat.cast_le.2 (h.2 b (mem_range.1 m))).trans_eq (Nat.cast_pow ..)) (show 0 ≤ excess b from le_sup_right))
  --> ⊢ … ≤ ∑ i ∈ range lsBases, ↑(∑ x_1 ∈ range n, ∑ x_2 ∈ range 4, if lsLoad (x x_1).2.node (lsRebate (x x_1).1) x_2 0 = i then lsLoad (x x_1).2.node (lsRebate (x x_1).1) x_2 1 else 0) * excess i
  have this (n r j) : lsLoad n r j 0 < lsBases := by simpa [lsLoad] using Nat.mod_lt _ W.1.2.1
  simp [sum_mul, sum_comm (s := range lsBases), this]

end
end SP.LS

end

section -- Prob.Walsh


/-! Averaging over a small-bias mask kills the variance. -/

namespace SP
open Finset

variable {α ι : Type} {S T : Set (ℕ × ℕ)} {f g : Src → ℝ}

theorem Reads.subst {f : Src → α} (h : Reads S f) (m : Src → Src) (k : ∀ i ∈ S, Reads T (m · i)) : Reads T fun ω => f (m ω) := by
  obtain ⟨s, a, b⟩ := h
  --> s : Finset (ℕ × ℕ);  a : ∀ i ∈ s, i ∈ S;  b : ∀ (ω ω' : Src), (∀ i ∈ s, ω i = ω' i) → f ω = f ω'
  exact .of_finset s (fun i hi => k i (a i hi)) fun _ _ => b _ _

theorem Reads.univ {f : Src → α} (h : Reads S f) : Reads .univ f := h.mono S.subset_univ

theorem Ex_le {c : ℝ} (h : ∀ ω, 0 ≤ f ω ∧ f ω ≤ c) : 0 ≤ Ex f ∧ Ex f ≤ c :=
  ⟨Ex_nonneg fun ω => (h ω).1, (Ex_mono' (T := ∅) (.const c) (fun ω => (h ω).1) fun ω => (h ω).2).trans (by simp)⟩

namespace Prob

def sg (b : Bool) : ℝ := if b then -1 else 1

theorem sg_xor (a b) : sg (a ^^ b) = sg a * sg b := by cases a <;> cases b <;> simp [sg]

def chi (s : Finset (ℕ × ℕ)) (ω : Src) : ℝ := ∏ i ∈ s, sg (ω i)

theorem reads_sg (s : Finset ι) (π : ι → ℕ × ℕ) (h : ∀ i ∈ s, π i ∈ S) : Reads S fun ω => ∏ i ∈ s, sg (ω (π i)) :=
  .of_finset s (fun i hi => (Reads.bit (h i hi)).map sg) fun _ _ => prod_congr rfl

theorem reads_chi (s) : Reads .univ (chi s) := reads_sg s id (by simp)

def Cancel (s : Finset ι) (π : ι → ℕ × ℕ) : Prop := ∀ y, Even #{i ∈ s | π i = y}

theorem Ex_sg (s : Finset ι) (π : ι → ℕ × ℕ) : Ex (fun ω => ∏ i ∈ s, sg (ω (π i))) = ind (Cancel s π) := by
  classical
  have e (y n) : Ex (fun ω => sg (ω y) ^ n) = ind (Even n) := by
    have this (b) : Pr (· y = b) = 1 / 2 := by simpa using Pr_bits (s := {y}) (π := id) (by simp) fun _ => b
    rw [Ex_law (S := .univ) (.bit trivial) univ (by simp) (sg · ^ n)]
    --> ⊢ ∑ a, (Pr fun x => x y = a) * sg a ^ n = ind (Even n)
    by_cases h : Even n <;> norm_num [this, sg, neg_one_pow_eq_ite, h]
  simp only [fun ω : Src => prod_comp (s := s) (fun y => sg (ω y)) π]
  --> ⊢ (Ex fun ω => ∏ b ∈ image π s, sg (ω b) ^ #({a ∈ s | π a = b})) = ind (Cancel s π)
  rw [Ex_prod (fun y => {y}) (fun y _ => (Reads.bit (Set.mem_singleton y)).map (sg · ^ _)) (by simp)]
  --> ⊢ (∏ i ∈ image π s, Ex fun ω => sg (ω i) ^ #({a ∈ s | π a = i})) = ind (Cancel s π)
  simp only [e, ind_eq, prod_boole]
  --> ⊢ (if ∀ i ∈ image π s, Even #({a ∈ s | π a = i}) then 1 else 0) = if Cancel s π then 1 else 0
  refine if_congr (forall_congr' fun y => ⟨fun h => ?_, fun h _ => h⟩) rfl rfl
  --> y : ℕ × ℕ;  h : y ∈ image π s → Even #({a ∈ s | π a = y})  ⊢ Even #({i ∈ s | π i = y})
  obtain e | e := eq_empty_or_nonempty {i ∈ s | π i = y}
  --> e : {i ∈ s | π i = y} = ∅
  · simp [e]
  --> e : {i ∈ s | π i = y}.Nonempty
  · exact h (fiber_nonempty_iff_mem_image.1 e)

theorem parseval (P : Finset (Finset (ℕ × ℕ))) (c : Finset (ℕ × ℕ) → ℝ) : Ex (fun ω => (∑ s ∈ P, c s * chi s ω) ^ 2) = ∑ s ∈ P, c s ^ 2 := by
  have e (s t) : Ex (fun ω => chi s ω * chi t ω) = ind (s = t) := by
    convert Ex_sg (s.disjSum t) (Sum.elim id id) using 2
    --> ⊢ (fun ω => chi s ω * chi t ω) = fun ω => ∏ i ∈ s.disjSum t, sg (ω (Sum.elim id id i))
    · simp [chi]
    --> ⊢ s = t ↔ Cancel (s.disjSum t) (Sum.elim id id)
    · simp only [Cancel, Finset.ext_iff, card_eq_sum_ones, sum_filter, sum_disjSum, Sum.elim_inl, Sum.elim_inr, id]
      --> ⊢ (∀ (a : ℕ × ℕ), a ∈ s ↔ a ∈ t) ↔ ∀ (y : ℕ × ℕ), Even ((∑ x ∈ s, if x = y then 1 else 0) + ∑ x ∈ t, if x = y then 1 else 0)
      refine forall_congr' fun y => ?_
      --> y : ℕ × ℕ
      --> ⊢ (y ∈ s ↔ y ∈ t) ↔ Even ((∑ x ∈ s, if x = y then 1 else 0) + ∑ x ∈ t, if x = y then 1 else 0)
      erw [sum_ite_eq', sum_ite_eq']
      --> ⊢ (y ∈ s ↔ y ∈ t) ↔ Even ((if y ∈ s then 1 else 0) + if y ∈ t then 1 else 0)
      by_cases a : y ∈ s <;> by_cases b : y ∈ t <;> simp [a, b]
  simp only [sq, sum_mul_sum, ← sum_product', mul_mul_mul_comm _ (chi _ _)]
  --> ⊢ (Ex fun ω => ∑ x ∈ P ×ˢ P, c x.1 * c x.2 * (chi x.1 ω * chi x.2 ω)) = ∑ x ∈ P, c x * c x
  rw [Ex_sum fun p _ => ((reads_chi _).map₂ (reads_chi _) (· * ·)).map _]
  --> ⊢ (∑ i ∈ P ×ˢ P, Ex fun ω => c i.1 * c i.2 * (chi i.1 ω * chi i.2 ω)) = ∑ x ∈ P, c x * c x
  simp [Ex_const_mul, e, ind_eq, sum_product]

theorem variance (r : Reads S f) (h : ∀ ω, 0 ≤ f ω ∧ f ω ≤ 1) {m : Src → Src} (rm : ∀ i, Reads .univ (m · i)) {ε : ℝ}
    (hm : ∀ s : Finset _, (∀ i ∈ s, i ∈ S) → s.Nonempty → Ex (fun ζ => chi s (m ζ)) ^ 2 ≤ ε ^ 2)
    (hg : ∀ x, g x = Ex fun ζ => f fun i => x i ^^ m ζ i) : Ex g = Ex f ∧ Ex (fun x => (g x - Ex f) ^ 2) ≤ ε ^ 2 * (Ex f * (1 - Ex f)) := by
  obtain ⟨T, a, b⟩ := id r
  --> T : Finset (ℕ × ℕ);  a : ∀ i ∈ T, i ∈ S;  b : ∀ (ω ω' : Src), (∀ i ∈ T, ω i = ω' i) → f ω = f ω'
  obtain ⟨c, c0, e⟩ : ∃ c : _ → ℝ, c ∅ = Ex f ∧ ∀ x, f x = ∑ s ∈ T.powerset, c s * chi s x := by
    refine ⟨fun s => Ex fun ω => f ω * chi s ω, by simp [chi], fun x => ?_⟩
    --> x : Src  ⊢ f x = ∑ s ∈ T.powerset, (fun s => Ex fun ω => f ω * chi s ω) s * chi s x
    simp only [← Ex_mul_const]
    --> ⊢ f x = ∑ x_1 ∈ T.powerset, Ex fun ω => f ω * chi x_1 ω * chi x_1 x
    rw [← Ex_sum fun s _ => r.univ.map₂ (reads_chi s) (· * · * _)]
    --> ⊢ f x = Ex fun ω => ∑ i ∈ T.powerset, f ω * chi i ω * chi i x
    trans Ex fun ω => f x * 2 ^ #T * ind (∀ i ∈ T, ω i = x i)
    --> ⊢ f x = Ex fun ω => f x * 2 ^ #T * ind (∀ i ∈ T, ω i = x i)
    · rw [Ex_const_mul, ← Pr, Pr_bits fun _ _ _ _ => id]; /-> ⊢ f x = f x * 2 ^ #T * (1 / 2) ^ #T -/ simp
    --> ⊢ (Ex fun ω => f x * 2 ^ #T * ind (∀ i ∈ T, ω i = x i)) = Ex fun ω => ∑ i ∈ T.powerset, f ω * chi i ω * chi i x
    congr 1; ext ω
    --> ω : Src  ⊢ f x * 2 ^ #T * ind (∀ i ∈ T, ω i = x i) = ∑ i ∈ T.powerset, f ω * chi i ω * chi i x
    simp only [mul_assoc, ← mul_sum, chi, ← prod_mul_distrib, ← prod_one_add, prod_ite_zero, ind_eq,
      show ∀ a b, 1 + sg a * sg b = if a = b then 2 else 0 by norm_num [sg]]
    --> ⊢ f x * (2 ^ #T * if ∀ i ∈ T, ω i = x i then 1 else 0) = f ω * if ∀ i ∈ T, ω i = x i then ∏ i ∈ T, 2 else 0
    split_ifs with h
    --> h : ∀ i ∈ T, ω i = x i  ⊢ f x * (2 ^ #T * 1) = f ω * ∏ i ∈ T, 2
    · simp [b _ _ h]
    --> h : ¬∀ i ∈ T, ω i = x i  ⊢ f x * (2 ^ #T * 0) = f ω * 0
    · simp
  --> c : Finset (ℕ × ℕ) → ℝ;  c0 : c ∅ = Ex f;  e : ∀ (x : Src), f x = ∑ s ∈ T.powerset, c s * chi s x
  let d (s) := c s * Ex fun ζ => chi s (m ζ)
  have d0 : d ∅ = Ex f := by simp [d, chi, c0]
  have eg (x) : g x - Ex f = ∑ s ∈ T.powerset.erase ∅, d s * chi s x := by
    have this (s ζ) : chi s (fun i => x i ^^ m ζ i) = chi s (m ζ) * chi s x := by simp [chi, sg_xor, prod_mul_distrib, mul_comm]
    simp only [hg, e, this]
    --> ⊢ (Ex fun ζ => ∑ x_1 ∈ T.powerset, c x_1 * (chi x_1 (m ζ) * chi x_1 x)) - Ex f = …
    rw [Ex_sum fun s _ => ((reads_chi s).subst m fun i _ => rm i).map fun y => c s * (y * _), sum_erase_eq_sub (by simp), d0]
    --> ⊢ (∑ i ∈ T.powerset, Ex fun ω => c i * (chi i (m ω) * chi i x)) - Ex f = ∑ x_1 ∈ T.powerset, d x_1 * chi x_1 x - Ex f * chi ∅ x
    simp only [Ex_const_mul, Ex_mul_const, d, mul_assoc]; /-> ⊢ ∑ x_1 ∈ T.powerset, c x_1 * ((Ex fun ω => chi x_1 (m ω)) * chi x_1 x) - Ex f = ∑ x_1 ∈ T.powerset, c x_1 * ((Ex fun ζ => chi x_1 (m ζ)) * chi x_1 x) - Ex f * chi ∅ x -/ simp [chi]
  constructor
  --> ⊢ Ex g = Ex f
  · have rs (s) := (reads_chi s).map (d s * ·)
    --> rs : ∀ (s : Finset (ℕ × ℕ)), Reads Set.univ fun ω => d s * chi s ω
    rw [funext fun x => eq_add_of_sub_eq (eg x), Ex_add (T := ∅) (.of_finset _ (fun s _ => rs s) fun _ _ => sum_congr rfl) (.const _),
      Ex_sum fun s _ => rs s, sum_eq_zero, Ex_const, zero_add]
    --> ⊢ ∀ x ∈ T.powerset.erase ∅, (Ex fun ω => d x * chi x ω) = 0
    intro s hs
    --> s : Finset (ℕ × ℕ);  hs : s ∈ T.powerset.erase ∅  ⊢ (Ex fun ω => d s * chi s ω) = 0
    obtain ⟨i, hi⟩ := nonempty_iff_ne_empty.2 (ne_of_mem_erase hs)
    --> i : ℕ × ℕ;  hi : i ∈ s
    have : ¬ Cancel s (·) := fun h => by simpa [filter_eq', hi] using h i
    simp [Ex_const_mul, chi, Ex_sg, this]
  --> ⊢ (Ex fun x => (g x - Ex f) ^ 2) ≤ ε ^ 2 * (Ex f * (1 - Ex f))
  have h1 : Ex (f · ^ 2) ≤ Ex f := Ex_mono (r.map (· ^ 2)) r fun ω => sq_le (h ω).1 (h ω).2
  simp only [e, eg, parseval] at h1 ⊢
  --> h1 : ∑ s ∈ T.powerset, c s ^ 2 ≤ Ex f
  --> ⊢ ∑ s ∈ T.powerset.erase ∅, d s ^ 2 ≤ ε ^ 2 * (Ex f * (1 - Ex f))
  rw [← sum_erase_add _ _ T.empty_mem_powerset, c0] at h1
  --> h1 : ∑ x ∈ T.powerset.erase ∅, c x ^ 2 + Ex f ^ 2 ≤ Ex f
  refine (sum_le_sum (g := fun s => c s ^ 2 * ε ^ 2) fun s hs => ?_).trans ?_
  --> s : Finset (ℕ × ℕ);  hs : s ∈ T.powerset.erase ∅  ⊢ d s ^ 2 ≤ c s ^ 2 * ε ^ 2
  · grw [mul_pow, hm s (by grind) (nonempty_iff_ne_empty.2 (ne_of_mem_erase hs))]
  --> ⊢ ∑ i ∈ T.powerset.erase ∅, c i ^ 2 * ε ^ 2 ≤ ε ^ 2 * (Ex f * (1 - Ex f))
  · grw [← sum_mul, le_sub_iff_add_le.2 h1]
    --> ⊢ (Ex f - Ex f ^ 2) * ε ^ 2 ≤ ε ^ 2 * (Ex f * (1 - Ex f))
    linarith

def slide (o : ℕ) (a : ℕ → ℕ) (i : ℕ × ℕ) : ℕ × ℕ := (o + (i.1 + a (i.1 / 2048)) % 4096, i.2)

theorem cancel_unique {s : Finset (ℕ × ℕ)} {o i₀} {a b : ℕ → ℕ} (h0 : i₀ ∈ s) (ha : Cancel s (slide o a)) (hb : Cancel s (slide o b))
    (e : ∀ n ≠ i₀.1 / 2048, a n = b n) : a (i₀.1 / 2048) % 2 ^ 12 = b (i₀.1 / 2048) % 2 ^ 12 := by
  obtain ⟨i, hi, m⟩ := exists_max_image {i ∈ s | i.1 / 2048 = i₀.1 / 2048} Prod.fst ⟨i₀, by simpa⟩
  --> i : ℕ × ℕ;  hi : i ∈ {i ∈ s | i.1 / 2048 = i₀.1 / 2048}
  --> m : ∀ x' ∈ {i ∈ s | i.1 / 2048 = i₀.1 / 2048}, x'.1 ≤ i.1
  simp only [mem_filter] at hi m
  --> hi : i ∈ s ∧ i.1 / 2048 = i₀.1 / 2048
  --> m : ∀ (x' : ℕ × ℕ), x' ∈ s ∧ x'.1 / 2048 = i₀.1 / 2048 → x'.1 ≤ i.1
  have key {a b} (ha : Cancel s (slide o a)) (hb : Cancel s (slide o b)) (e : ∀ n ≠ i₀.1 / 2048, a n = b n) :
      ∃ j ∈ s, j.1 / 2048 = i₀.1 / 2048 ∧ slide o b j = slide o a i := by
    by_contra! h
    --> h : ∀ j ∈ s, j.1 / 2048 = i₀.1 / 2048 → slide o b j ≠ slide o a i  ⊢ False
    have : {j ∈ s | slide o a j = slide o a i} = insert i {j ∈ s | slide o b j = slide o a i} := by
      ext j
      --> j : ℕ × ℕ
      --> ⊢ j ∈ {j ∈ s | slide o a j = slide o a i} ↔ j ∈ insert i ({j ∈ s | slide o b j = slide o a i})
      by_cases k : j.1 / 2048 = i₀.1 / 2048
      --> k : j.1 / 2048 = i₀.1 / 2048
      · have : slide o a j = slide o a i → j = i := by simp only [slide, Prod.ext_iff, k, hi]; /-> ⊢ o + (j.1 + a (i₀.1 / 2048)) % 4096 = o + (i.1 + a (i₀.1 / 2048)) % 4096 ∧ j.2 = i.2 → j.1 = i.1 ∧ j.2 = i.2 -/ omega
        grind
      --> k : ¬j.1 / 2048 = i₀.1 / 2048
      · have : slide o a j = slide o b j := by simp only [slide, e _ k]
        grind
    have k := ha (slide o a i)
    --> k : Even #({i_1 ∈ s | slide o a i_1 = slide o a i})
    rw [this, card_insert_of_notMem (by simp [h i hi.1 hi.2]), Nat.even_add_one] at k
    --> k : ¬Even #({j ∈ s | slide o b j = slide o a i})
    exact k (hb _)
  obtain ⟨j, j1, j2, j3⟩ := key ha hb e
  --> j : ℕ × ℕ;  j1 : j ∈ s;  j2 : j.1 / 2048 = i₀.1 / 2048;  j3 : slide o b j = slide o a i
  obtain ⟨k, k1, k2, k3⟩ := key hb ha fun n h => (e n h).symm
  --> k : ℕ × ℕ;  k1 : k ∈ s;  k2 : k.1 / 2048 = i₀.1 / 2048;  k3 : slide o a k = slide o b i
  have := m j ⟨j1, j2⟩
  --> this : j.1 ≤ i.1
  have := m k ⟨k1, k2⟩
  --> this : k.1 ≤ i.1
  simp only [slide, Prod.ext_iff, j2, k2, hi] at j3 k3
  --> j3 : o + (j.1 + b (i₀.1 / 2048)) % 4096 = o + (i.1 + a (i₀.1 / 2048)) % 4096 ∧ j.2 = i.2
  --> k3 : o + (k.1 + a (i₀.1 / 2048)) % 4096 = o + (i.1 + b (i₀.1 / 2048)) % 4096 ∧ k.2 = i.2
  have : (j.1 + k.1) % 4096 = (i.1 + i.1) % 4096 := by clear * - j3 k3; grind
  have : j.1 = i.1 := by clear j3 k3; omega
  clear * - j3 this; grind

theorem Pr_unique {P : Src → Prop} (r : Reads S P) (B : Finset (ℕ × ℕ))
    (h : ∀ x y, P x → P y → (∀ i ∉ B, x i = y i) → ∀ i ∈ B, x i = y i) : Pr P ≤ (1 / 2) ^ #B := by
  obtain ⟨T, -, b⟩ := r
  --> T : Finset (ℕ × ℕ);  b : ∀ (ω ω' : Src), (∀ i ∈ T, ω i = ω' i) → P ω = P ω'
  have := Ex_bind (S := {i | i ∉ B}) (T := B) (f := fun x y : Src => ind (P fun i => if i ∈ B then y i else x i))
    ⟨T \ B, by simp, fun _ _ e => funext fun _ => congrArg ind (b _ _ (by grind))⟩ id
    (fun _ => ⟨B, by simp, fun _ _ e => congrArg ind (b _ _ (by grind))⟩) (by simp)
  --> this : (Ex fun ω => id (fun y => ind (P fun i => if i ∈ B then y i else ω i)) ω) = Ex fun ω => Ex (id fun y => ind (P fun i => if i ∈ B then y i else ω i))
  simp only [id, ite_self] at this
  --> this : (Ex fun ω => ind (P fun i => ω i)) = Ex fun ω => Ex fun y => ind (P fun i => if i ∈ B then y i else ω i)
  refine this.trans_le (Ex_le fun x => ⟨Pr_nonneg, ?_⟩).2
  --> x : Src  ⊢ (Pr fun y => P fun i => if i ∈ B then y i else x i) ≤ (1 / 2) ^ #B
  by_cases! e : ∃ y : Src, P fun i => if i ∈ B then y i else x i
  --> e : ∃ y, P fun i => if i ∈ B then y i else x i
  · obtain ⟨y, hy⟩ := e
    --> y : Src;  hy : P fun i => if i ∈ B then y i else x i
    refine (Pr_mono (T := B) ⟨B, by simp, by grind⟩ fun z hz i hi => ?_).trans_eq (Pr_bits (π := id) (fun _ _ _ _ => id) y)
    --> z : Src;  hz : P fun i => if i ∈ B then z i else x i;  i : ℕ × ℕ;  hi : i ∈ B  ⊢ z (id i) = y i
    simpa [hi] using h _ _ hz hy (by grind) i hi
  --> e : ∀ (y : Src), ¬P fun i => if i ∈ B then y i else x i
  · simp [e, Pr]

def mask (Y : Src) : Src := fun i =>
  Y (slide 0 (fun n => Y.U (8192 + n) % 2 ^ 32) i) ^^ Y (slide 4096 (fun n => Y.U (8192 + n) / 2 ^ 52) i)

theorem reads_mask (i : ℕ × ℕ) : Reads {j | j.2 < 64 ∨ j.2 = i.2} (mask · i) :=
  (Reads.word (p := 8192 + i.1 / 2048) (j := 0) (by grind)).bind
    (fun r Y => Y (slide 0 (fun _ => r % 2 ^ 32) i) ^^ Y (slide 4096 (fun _ => r / 2 ^ 52) i))
    fun _ => .map₂ (.bit (.inr rfl)) (.bit (.inr rfl)) _

theorem bias {s : Finset (ℕ × ℕ)} (h : s.Nonempty) : Ex (fun Y => chi s (mask Y)) ^ 2 ≤ ((1 / 2) ^ 24) ^ 2 := by
  obtain ⟨i, hi⟩ := h
  --> i : ℕ × ℕ;  hi : i ∈ s
  let R (Y : Src) (n : ℕ) := if n ∈ s.image (·.1 / 2048) then Y.U (8192 + n) else 0
  have eR (Y) : ∀ j ∈ s, R Y (j.1 / 2048) = Y.U (8192 + j.1 / 2048) := fun j h => if_pos (mem_image_of_mem _ h)
  have r : Reads {i | 8192 ≤ i.1} R := .of_finset (s.image (·.1 / 2048)) (fun n _ => Reads.U (p := 8192 + n) (by simp))
    fun _ _ e => funext fun n => ite_congr rfl (e n) fun _ => rfl
  have rs (o a) := reads_sg (S := {i | o ≤ i.1 ∧ i.1 < o + 4096}) s (slide o a) (by simp [slide, Nat.mod_lt])
  --> rs : ∀ (o : ℕ) (a : ℕ → ℕ), Reads {i | o ≤ i.1 ∧ i.1 < o + 4096} fun ω => ∏ i ∈ s, sg (ω (slide o a i))
  have r2 (a b) := ((rs 0 a).mono (T := {i | i.1 < 8192}) (by grind)).map₂ ((rs 4096 b).mono (by grind)) (· * ·)
  --> r2 : ∀ (a b : ℕ → ℕ), Reads {i | i.1 < 8192} fun ω => (∏ i ∈ s, sg (ω (slide 0 a i))) * ∏ i ∈ s, sg (ω (slide 4096 b i))
  have e (m n : ℕ) := Ex_bind r (fun r Y => (∏ i ∈ s, sg (Y (slide 0 (r · % m) i))) * ∏ i ∈ s, sg (Y (slide 4096 (r · / n) i)))
    (fun ω => r2 _ _) (by simp)
  --> e : ∀ (m n : ℕ), (Ex fun ω => (∏ i ∈ s, sg (ω (slide 0 (fun x => R ω x % m) i))) * ∏ i ∈ s, sg (ω (slide 4096 (fun x => R ω x / n) i))) = Ex fun ω => Ex fun Y => (∏ i ∈ s, sg (Y (slide 0 (fun x => R ω x % m) i))) * ∏ i ∈ s, sg (Y (slide 4096 (fun x => R ω x / n) i))
  replace e := e (2 ^ 32) (2 ^ 52)
  --> e : (Ex fun ω => (∏ i ∈ s, sg (ω (slide 0 (fun x => R ω x % 2 ^ 32) i))) * ∏ i ∈ s, sg (ω (slide 4096 (fun x => R ω x / 2 ^ 52) i))) = Ex fun ω => Ex fun Y => (∏ i ∈ s, sg (Y (slide 0 (fun x => R ω x % 2 ^ 32) i))) * ∏ i ∈ s, sg (Y (slide 4096 (fun x => R ω x / 2 ^ 52) i))
  simp only [fun a b => Ex_mul (rs 0 a) (rs 4096 b) (by grind), Ex_sg, ← ind_and] at e
  --> e : … = Ex fun ω => ind (Cancel s (slide 0 fun x => R ω x % 2 ^ 32) ∧ Cancel s (slide 4096 fun x => R ω x / 2 ^ 52))
  rw [Eq.trans (a := Ex fun Y => chi s (mask Y)) (by simp +contextual only [chi, mask, sg_xor, slide, eR, prod_mul_distrib]) e]
  --> ⊢ (Ex fun ω => ind (Cancel s (slide 0 fun x => R ω x % 2 ^ 32) ∧ Cancel s (slide 4096 fun x => R ω x / 2 ^ 52))) ^ 2 ≤ ((1 / 2) ^ 24) ^ 2
  rw [← Pr, show 24 = #({8192 + i.1 / 2048} ×ˢ {k ∈ range 64 | k < 12 ∨ 52 ≤ k}) by rw [card_product]; /-> ⊢ 24 = #{8192 + i.1 / 2048} * #({k ∈ range 64 | k < 12 ∨ 52 ≤ k}) -/ rfl]
  --> ⊢ (Pr fun ω => … ∧ …) ^ 2 ≤ ((1 / 2) ^ #({8192 + i.1 / 2048} ×ˢ {k ∈ range 64 | k < 12 ∨ 52 ≤ k})) ^ 2
  refine pow_le_pow_left₀ Pr_nonneg (Pr_unique (r.of fun _ _ e => by rw [e]) _ fun x y hx hy e => ?_) 2
  --> x y : Src
  --> hx : Cancel s (slide 0 fun x_1 => R x x_1 % 2 ^ 32) ∧ Cancel s (slide 4096 fun x_1 => R x x_1 / 2 ^ 52)
  --> hy : Cancel s (slide 0 fun x => R y x % 2 ^ 32) ∧ Cancel s (slide 4096 fun x => R y x / 2 ^ 52)
  --> e : ∀ i_1 ∉ {8192 + i.1 / 2048} ×ˢ {k ∈ range 64 | k < 12 ∨ 52 ≤ k}, x i_1 = y i_1
  --> ⊢ ∀ i_1 ∈ {8192 + i.1 / 2048} ×ˢ {k ∈ range 64 | k < 12 ∨ 52 ≤ k}, x i_1 = y i_1
  simp only [mem_product, mem_singleton, mem_filter, mem_range] at e ⊢
  --> e : ∀ (i_1 : ℕ × ℕ), ¬(i_1.1 = 8192 + i.1 / 2048 ∧ i_1.2 < 64 ∧ (i_1.2 < 12 ∨ 52 ≤ i_1.2)) → x i_1 = y i_1
  --> ⊢ ∀ (i_1 : ℕ × ℕ), i_1.1 = 8192 + i.1 / 2048 ∧ i_1.2 < 64 ∧ (i_1.2 < 12 ∨ 52 ≤ i_1.2) → x i_1 = y i_1
  have E (n) (h : n ≠ i.1 / 2048) : R x n = R y n :=
    ite_congr rfl (fun _ => by exact congrArg bits64 (funext fun k => e _ (by simp [h]))) fun _ => rfl
  have a := cancel_unique hi hx.1 hy.1 fun n h => by rw [E n h]
  --> a : R x (i.1 / 2048) % 2 ^ 32 % 2 ^ 12 = R y (i.1 / 2048) % 2 ^ 32 % 2 ^ 12
  have b := cancel_unique hi hx.2 hy.2 fun n h => by rw [E n h]
  --> b : R x (i.1 / 2048) / 2 ^ 52 % 2 ^ 12 = R y (i.1 / 2048) / 2 ^ 52 % 2 ^ 12
  rintro ⟨p, k⟩ ⟨hp, l, h | h⟩ <;> dsimp only at hp l h <;> rw [hp]
  --> p k : ℕ;  hp : p = 8192 + i.1 / 2048;  l : k < 64;  h : k < 12
  --> ⊢ x (8192 + i.1 / 2048, k) = y (8192 + i.1 / 2048, k)
  · have := congrArg (·.testBit k) a
    --> this : (R x (i.1 / 2048) % 2 ^ 32 % 2 ^ 12).testBit k = (R y (i.1 / 2048) % 2 ^ 32 % 2 ^ 12).testBit k
    simp only [eR _ i hi, Nat.testBit_mod_two_pow, Src.testBit_U] at this
    --> this : (decide (k < 12) && (decide (k < 32) && (decide (k < 64) && x (8192 + i.1 / 2048, k)))) = (decide (k < 12) && (decide (k < 32) && (decide (k < 64) && y (8192 + i.1 / 2048, k))))
    simpa [l, h, show k < 32 by omega] using this
  --> p k : ℕ;  hp : p = 8192 + i.1 / 2048;  l : k < 64;  h : 52 ≤ k
  --> ⊢ x (8192 + i.1 / 2048, k) = y (8192 + i.1 / 2048, k)
  · have := congrArg (·.testBit (k - 52)) b
    --> this : (R x (i.1 / 2048) / 2 ^ 52 % 2 ^ 12).testBit (k - 52) = (R y (i.1 / 2048) / 2 ^ 52 % 2 ^ 12).testBit (k - 52)
    simp only [eR _ i hi, Nat.testBit_mod_two_pow, Nat.testBit_div_two_pow, Src.testBit_U] at this
    --> this : (decide (k - 52 < 12) && (decide (k - 52 + 52 < 64) && x (8192 + i.1 / 2048, k - 52 + 52))) = (decide (k - 52 < 12) && (decide (k - 52 + 52 < 64) && y (8192 + i.1 / 2048, k - 52 + 52)))
    simpa [l, h, show k - 52 < 12 by omega] using this

end SP.Prob

end

section -- Prob.Multi


/-! The law of the total cost of the slots that fail. -/

namespace SP.Prob
open Finset Real
variable (w : ℕ → ℕ) (q : ℕ → ℝ) {S : Set (ℕ × ℕ)} {n : ℕ} {ψ : ℕ → ℝ} {f : ℕ → Src → ℝ}

/-- The mean of `ψ` (total cost), if slot `t < n` passes with probability `q t`, and otherwise costs `w t`. -/
def multi : ℕ → (ℕ → ℝ) → ℝ
  | 0, ψ => ψ 0
  | n + 1, ψ => multi n fun k => q n * ψ k + (1 - q n) * ψ (k + w n)

theorem multi_add (a b) (φ : ℕ → ℝ) : multi w q n (fun k => a * ψ k + b * φ k) = a * multi w q n ψ + b * multi w q n φ := by
  induction n generalizing ψ φ with | zero => rfl | succ n ih => simp only [multi, ← ih]; congr 1; ext; /-> ih : ∀ {ψ : ℕ → ℝ} (φ : ℕ → ℝ), (multi w q n fun k => a * ψ k + b * φ k) = a * multi w q n ψ + b * multi w q n φ  ⊢ q n * (a * ψ x✝ + b * φ x✝) + (1 - q n) * (a * ψ (x✝ + w n) + b * φ (x✝ + w n)) = a * (q n * ψ x✝ + (1 - q n) * ψ (x✝ + w n)) + b * (q n * φ x✝ + (1 - q n) * φ (x✝ + w n)) -/ ring

theorem expand (n ψ) : ∃ c : Finset ℕ → ℝ, (∀ p, multi w p n ψ = ∑ T ∈ (range n).powerset, c T * ∏ t ∈ T, (p t - q t)) ∧
    ∑ T ∈ (range n).powerset, c T ^ 2 * ∏ t ∈ T, q t * (1 - q t) = multi w q n (ψ · ^ 2) := by
  induction n generalizing ψ with | zero => exact ⟨fun _ => ψ 0, by simp [multi]⟩ | succ n ih => ?_
  --> ih : ∀ (ψ : ℕ → ℝ), ∃ c, (∀ (p : ℕ → ℝ), multi w p n ψ = ∑ T ∈ (range n).powerset, c T * ∏ t ∈ T, (p t - q t)) ∧ ∑ T ∈ (range n).powerset, c T ^ 2 * ∏ t ∈ T, q t * (1 - q t) = multi w q n fun x => ψ x ^ 2
  --> ⊢ ∃ c, (∀ (p : ℕ → ℝ), multi w p (n + 1) ψ = ∑ T ∈ (range (n + 1)).powerset, c T * ∏ t ∈ T, (p t - q t)) ∧ ∑ T ∈ (range (n + 1)).powerset, c T ^ 2 * ∏ t ∈ T, q t * (1 - q t) = multi w q (n + 1) fun x => ψ x ^ 2
  choose c a b using ih
  --> c : (ℕ → ℝ) → Finset ℕ → ℝ
  --> a : ∀ (ψ p : ℕ → ℝ), multi w p n ψ = ∑ T ∈ (range n).powerset, c ψ T * ∏ t ∈ T, (p t - q t)
  --> b : ∀ (ψ : ℕ → ℝ), ∑ T ∈ (range n).powerset, c ψ T ^ 2 * ∏ t ∈ T, q t * (1 - q t) = multi w q n fun x => ψ x ^ 2
  refine ⟨fun T => if n ∈ T then c (fun k => ψ k - ψ (k + w n)) (T.erase n) else c (fun k => q n * ψ k + (1 - q n) * ψ (k + w n)) T, ?_⟩
  have this T (h : T ∈ (range n).powerset) : n ∉ T := notMem_of_mem_powerset_of_notMem h notMem_range_self
  simp +contextual only [range_add_one, sum_powerset_insert notMem_range_self, this, prod_insert, erase_insert, not_false_iff, if_false, mem_insert_self, if_true,
    mul_left_comm (c _ _), mul_left_comm (_ ^ 2), ← mul_sum, ← a, b]
  --> ⊢ (∀ (p : ℕ → ℝ), multi w p (n + 1) ψ = (multi w p n fun k => q n * ψ k + (1 - q n) * ψ (k + w n)) + (p n - q n) * multi w p n fun k => ψ k - ψ (k + w n)) ∧ ((multi w q n fun x => (q n * ψ x + (1 - q n) * ψ (x + w n)) ^ 2) + q n * (1 - q n) * multi w q n fun x => (ψ x - ψ (x + w n)) ^ 2) = multi w q (n + 1) fun x => ψ x ^ 2
  refine ⟨fun _ => ?_, ?_⟩ <;> (conv in _ + _ * multi .. => rw [← one_mul (multi ..), ← multi_add]) <;> exact congrArg (multi w _ n) (funext fun _ => by ring)

variable {w q}

theorem multi_mem (h : ∀ t, 0 ≤ q t ∧ q t ≤ 1) (k : ∀ t, 0 ≤ ψ t ∧ ψ t ≤ 1) : 0 ≤ multi w q n ψ ∧ multi w q n ψ ≤ 1 := by
  induction n generalizing ψ with | zero => exact k 0 | succ n ih => exact ih fun _ => convex_Icc 0 1 (k _) (k _) (h n).1 (sub_nonneg.2 (h n).2) (by simp)

theorem multi_congr {p} (h : ∀ t ∈ range n, p t = q t) : multi w p n ψ = multi w q n ψ := by
  induction n generalizing ψ <;> simp_all [multi, range_add_one]

theorem multi_ind (P : ℕ → Prop) [DecidablePred P] : multi w (ind <| P ·) n ψ = ψ (∑ t ∈ range n, if P t then 0 else w t) := by
  induction n generalizing ψ with | zero => rfl | succ n ih => by_cases P n <;> simp [multi, sum_range_succ, *]

theorem Ex_multi (S : ℕ → Set (ℕ × ℕ)) (r : ∀ t ∈ range n, Reads (S t) (f t)) (d : ∀ i j, ∀ a ∈ S i, a ∈ S j → i = j) :
    Ex (fun ω => multi w (f · ω) n ψ) = multi w (Ex <| f ·) n ψ := by
  obtain ⟨c, e, -⟩ := expand w (fun _ => 0) n ψ
  --> c : Finset ℕ → ℝ
  --> e : ∀ (p : ℕ → ℝ), multi w p n ψ = ∑ T ∈ (range n).powerset, c T * ∏ t ∈ T, (p t - 0)
  simp only [e, sub_zero]
  --> ⊢ (Ex fun ω => ∑ x ∈ (range n).powerset, c x * ∏ x ∈ x, f x ω) = ∑ x ∈ (range n).powerset, c x * ∏ x ∈ x, Ex (f x)
  replace r {T} h t (k : t ∈ (T : Finset ℕ)) := r t (mem_powerset.1 h k)
  --> r : ∀ {T : Finset ℕ}, T ∈ (range n).powerset → ∀ t ∈ T, Reads (S t) (f t)
  rw [Ex_sum fun T h => (Reads.of_finset T (fun t k => (r h t k).univ) fun _ _ => prod_congr rfl).map (c T * ·)]
  --> ⊢ (∑ i ∈ (range n).powerset, Ex fun ω => c i * ∏ i ∈ i, f i ω) = …
  exact sum_congr rfl fun T h => by rw [Ex_const_mul, Ex_prod S (r h) fun i _ j _ => d i j]

theorem multi_le (hq : ∀ t, 0 ≤ q t ∧ q t ≤ 1) {P : ℕ → Prop} (h : multi w q n (ind <| P ·) ≤ 1e-9) : ∃ c : ℕ → ℝ, ∀ p χ : ℕ → ℝ,
    (∀ t, 0 ≤ p t ∧ p t ≤ 1) → (∀ t, 0 ≤ χ t) → (∀ t ∈ range n, (p t - q t) ^ 2 = q t * (1 - q t) * χ t) →
    multi w p n (ind <| P ·) ≤ ∑ t ∈ range n, (χ t * 18⁻¹ + c t * (p t - q t)) + multi w q n (ind <| P ·) := by
  obtain ⟨c, a, b⟩ := expand w q n (ind <| P ·)
  --> c : Finset ℕ → ℝ
  --> a : ∀ (p : ℕ → ℝ), (multi w p n fun x => ind (P x)) = ∑ T ∈ (range n).powerset, c T * ∏ t ∈ T, (p t - q t)
  --> b : ∑ T ∈ (range n).powerset, c T ^ 2 * ∏ t ∈ T, q t * (1 - q t) = multi w q n fun x => ind (P x) ^ 2
  simp only [sq (ind _), ← ind_and, and_self] at b
  --> b : ∑ T ∈ (range n).powerset, c T ^ 2 * ∏ t ∈ T, q t * (1 - q t) = multi w q n fun x => ind (P x)
  refine ⟨(c {·}), fun p χ hp χ0 e => ?_⟩
  --> p χ : ℕ → ℝ;  hp : ∀ (t : ℕ), 0 ≤ p t ∧ p t ≤ 1;  χ0 : ∀ (t : ℕ), 0 ≤ χ t
  --> e : ∀ t ∈ range n, (p t - q t) ^ 2 = q t * (1 - q t) * χ t
  --> ⊢ (multi w p n fun x => ind (P x)) ≤ ∑ t ∈ range n, (χ t * 18⁻¹ + (fun x => c {x}) t * (p t - q t)) + multi w q n fun x => ind (P x)
  have cs {F} (s : F ⊆ (range n).powerset) : (∑ T ∈ F, c T * ∏ t ∈ T, (p t - q t)) ^ 2 ≤ 1e-9 * ∑ T ∈ F, ∏ t ∈ T, χ t := by
    have z T : 0 ≤ c T ^ 2 * ∏ t ∈ T, q t * (1 - q t) := mul_nonneg (sq_nonneg _) (prod_nonneg fun t _ => mul_nonneg (hq t).1 (sub_nonneg.2 (hq t).2))
    have y T (_ : T ∈ F) := prod_nonneg (s := T) fun t _ => χ0 t
    --> y : ∀ T ∈ F, 0 ≤ ∏ i ∈ T, χ i
    refine (sum_sq_le_sum_mul_sum_of_sq_le_mul F (fun T _ => z T) y fun T h => ?_).trans (mul_le_mul_of_nonneg_right
      ((sum_le_sum_of_subset_of_nonneg s fun T _ _ => z T).trans (b.trans_le h)) (sum_nonneg y))
    --> T : Finset ℕ;  h : T ∈ F
    --> ⊢ (c T * ∏ t ∈ T, (p t - q t)) ^ 2 ≤ (c T ^ 2 * ∏ t ∈ T, q t * (1 - q t)) * ∏ i ∈ T, χ i
    rw [mul_pow, ← prod_pow, prod_congr rfl fun t k => e t (mem_powerset.1 (s h) k), prod_mul_distrib, mul_assoc]
  have s : insert ∅ ((range n).image ({·})) ⊆ (range n).powerset := by simp [insert_subset_iff, image_subset_iff]
  have A := cs (insert_subset_iff.1 s).2
  --> A : (∑ T ∈ image (fun x => {x}) (range n), c T * ∏ t ∈ T, (p t - q t)) ^ 2 ≤ 1e-9 * ∑ T ∈ image (fun x => {x}) (range n), ∏ t ∈ T, χ t
  have B := cs (sdiff_subset (t := insert ∅ ((range n).image ({·}))))
  --> B : (∑ T ∈ (range n).powerset \ insert ∅ (image (fun x => {x}) (range n)), c T * ∏ t ∈ T, (p t - q t)) ^ 2 ≤ 1e-9 * ∑ T ∈ (range n).powerset \ insert ∅ (image (fun x => {x}) (range n)), ∏ t ∈ T, χ t
  have z := (a q).trans (sum_eq_single ∅ (by simp +contextual) (by simp))
  --> z : (multi w q n fun x => ind (P x)) = c ∅ * ∏ t ∈ ∅, (q t - q t)
  grw [sum_sdiff_eq_sub s, sum_sdiff_eq_sub s, ← a, ← prod_one_add, prod_one_add_le_exp_sum _ χ0, sum_insert (by simp), sum_insert (by simp)] at B
  --> B : ((multi w p n fun x => ind (P x)) - (c ∅ * ∏ t ∈ ∅, (p t - q t) + ∑ x ∈ image (fun x => {x}) (range n), c x * ∏ t ∈ x, (p t - q t))) ^ 2 ≤ 1e-9 * (rexp (∑ i ∈ range n, χ i) - (∏ t ∈ ∅, χ t + ∑ x ∈ image (fun x => {x}) (range n), ∏ t ∈ x, χ t))
  simp only [sum_image singleton_injective.injOn, prod_singleton, prod_empty, sum_add_distrib, ← sum_mul] at A B z ⊢
  --> z : (multi w q n fun x => ind (P x)) = c ∅ * 1
  --> A : (∑ x ∈ range n, c {x} * (p x - q x)) ^ 2 ≤ 1e-9 * ∑ t ∈ range n, χ t
  --> B : ((multi w p n fun x => ind (P x)) - (c ∅ * 1 + ∑ x ∈ range n, c {x} * (p x - q x))) ^ 2 ≤ 1e-9 * (rexp (∑ i ∈ range n, χ i) - (1 + ∑ i ∈ range n, χ i))
  --> ⊢ (multi w p n fun x => ind (P x)) ≤ (∑ i ∈ range n, χ i) * 18⁻¹ + ∑ x ∈ range n, c {x} * (p x - q x) + multi w q n fun x => ind (P x)
  have x0 := sum_nonneg (s := range n) fun t _ => χ0 t
  --> x0 : 0 ≤ ∑ i ∈ range n, χ i
  have m {p} h := @multi_mem w p n (ind <| P ·) h (by simp)
  --> m : ∀ {p : ℕ → ℝ}, (∀ (t : ℕ), 0 ≤ p t ∧ p t ≤ 1) → (0 ≤ multi w p n fun x => ind (P x)) ∧ (multi w p n fun x => ind (P x)) ≤ 1
  generalize (range n).sum χ = x, (range n).sum (M := ℝ) _ = y at A B x0 ⊢
  --> x y : ℝ;  A : y ^ 2 ≤ 1e-9 * x
  --> B : ((multi w p n fun x => ind (P x)) - (c ∅ * 1 + y)) ^ 2 ≤ 1e-9 * (rexp x - (1 + x));  x0 : 0 ≤ x
  --> ⊢ (multi w p n fun x => ind (P x)) ≤ x * 18⁻¹ + y + multi w q n fun x => ind (P x)
  obtain l | l := le_total 19 x
  --> l : 19 ≤ x
  · linarith only [(m hp).2, (m hq).1, A, l, sq_nonneg (y + 0.01)]
  --> l : x ≤ 19
  rw [← sub_le_iff_le_add, ← sub_le_iff_le_add, sub_sub, z]
  --> ⊢ (multi w p n fun x => ind (P x)) - (c ∅ * 1 + y) ≤ x * 18⁻¹
  refine le_of_sq_le_sq (B.trans ?_) (by positivity)
  --> ⊢ 1e-9 * (rexp x - (1 + x)) ≤ (x * 18⁻¹) ^ 2
  clear * - x0 l
  have this (n : ℕ) (h : x ≤ n) : exp x ≤ 2.7182818286 ^ n := by grw [h, ← exp_one_pow, exp_one_lt_d9.le]
  obtain k | k := le_total x 1
  --> k : x ≤ 1
  · linarith [le_of_abs_le (abs_exp_sub_one_sub_id_le (abs_le.2 ⟨by linarith, k⟩)), sq_nonneg x]
  --> k : 1 ≤ x
  obtain j | j := le_total x 14
  --> j : x ≤ 14
  exacts [by nlinarith [this 14 j], by nlinarith [this 19 l]]

/-- Pass probabilities that vary very little may be replaced by their means. -/
theorem Ex_multi_le {e : ℕ → ℝ} {P : ℕ → Prop} (e0 : ∀ t, 0 ≤ e t) (h : ∀ t ω, 0 ≤ f t ω ∧ f t ω ≤ 1) (r : ∀ t ∈ range n, Reads S (f t))
    (v : ∀ t ∈ range n, Ex (fun ω => (f t ω - Ex (f t)) ^ 2) ≤ e t * (Ex (f t) * (1 - Ex (f t)))) (l : multi w (Ex <| f ·) n (ind <| P ·) ≤ 1e-9) :
    Ex (fun ω => multi w (f · ω) n (ind <| P ·)) ≤ (∑ t ∈ range n, e t) * 18⁻¹ + multi w (Ex <| f ·) n (ind <| P ·) := by
  obtain ⟨c, H⟩ := multi_le (fun t => Ex_le (h t)) l
  --> c : ℕ → ℝ
  --> H : ∀ (p χ : ℕ → ℝ), (∀ (t : ℕ), 0 ≤ p t ∧ p t ≤ 1) → (∀ (t : ℕ), 0 ≤ χ t) → (∀ t ∈ range n, (p t - Ex (f t)) ^ 2 = Ex (f t) * (1 - Ex (f t)) * χ t) → (multi w p n fun x => ind (P x)) ≤ ∑ t ∈ range n, (χ t * 18⁻¹ + c t * (p t - Ex (f t))) + multi w (fun t => Ex (f t)) n fun x => ind (P x)
  have z t := mul_nonneg (Ex_le (h t)).1 (sub_nonneg.2 (Ex_le (h t)).2)
  --> z : ∀ (t : ℕ), 0 ≤ Ex (f t) * (1 - Ex (f t))
  let χ t x := (x - Ex (f t)) ^ 2 * (Ex (f t) * (1 - Ex (f t)))⁻¹
  have R t k := (r t k).map fun x => χ t x * 18⁻¹ + c t * (x - Ex (f t))
  --> R : ∀ t ∈ range n, Reads S fun ω => χ t (f t ω) * 18⁻¹ + c t * (f t ω - Ex (f t))
  have R' := Reads.of_finset _ R fun _ _ => sum_congr rfl
  --> R' : Reads S fun x => ∑ i ∈ range n, (χ i (f i x) * 18⁻¹ + c i * (f i x - Ex (f i)))
  refine (Ex_mono' (R'.map (· + _)) (fun ω => (multi_mem (h · ω) (by simp)).1) fun ω =>
    H _ (fun t => χ t (f t ω)) (h · ω) (fun t => div_nonneg (sq_nonneg _) (z t)) fun t k => (mul_div_cancel_of_imp' fun e => ?_).symm).trans ?_
  --> e0 : ∀ (t : ℕ), 0 ≤ e✝ t
  --> v : ∀ t ∈ range n, (Ex fun ω => (f t ω - Ex (f t)) ^ 2) ≤ e✝ t * (Ex (f t) * (1 - Ex (f t)));  ω : Src
  --> t : ℕ;  k : t ∈ range n;  e : Ex (f t) * (1 - Ex (f t)) = 0  ⊢ (f t ω - Ex (f t)) ^ 2 = 0
  · obtain ⟨T, -, b⟩ := r t k
    --> T : Finset (ℕ × ℕ);  b : ∀ (ω ω' : Src), (∀ i ∈ T, ω i = ω' i) → f t ω = f t ω'
    have := (Ex_mono' (f := fun x => ind (∀ i ∈ T, x i = ω i) * (f t ω - Ex (f t)) ^ 2) ((r t k).map fun x => (x - _) ^ 2)
      (fun _ => mul_nonneg ind_nonneg (sq_nonneg _)) fun x => by rw [ind_eq]; split_ifs with a; exacts [by simp [b _ _ a], by simp [sq_nonneg]]).trans (v t k)
    --> this : (Ex fun x => ind (∀ i ∈ T, x i = ω i) * (f t ω - Ex (f t)) ^ 2) ≤ e✝ t * (Ex (f t) * (1 - Ex (f t)))
    rw [e, Ex_mul_const, ← Pr, Pr_bits fun _ _ _ _ => id, mul_zero] at this
    --> this : (1 / 2) ^ #T * (f t ω - Ex (f t)) ^ 2 ≤ 0
    exact (nonpos_of_mul_nonpos_right this (by simp)).antisymm (sq_nonneg _)
  --> ⊢ (Ex fun ω => ∑ i ∈ range n, (χ i (f i ω) * 18⁻¹ + c i * (f i ω - Ex (f i))) + multi w (fun t => Ex (f t)) n fun x => ind (P x)) ≤ …
  rw [Ex_add (T := ∅) R' (.const _), Ex_const, Ex_sum R, sum_mul]
  --> ⊢ ((∑ i ∈ range n, Ex fun ω => χ i (f i ω) * 18⁻¹ + c i * (f i ω - Ex (f i))) + …) ≤ ∑ i ∈ range n, e i * 18⁻¹ + …
  gcongr with t k
  --> t : ℕ;  k : t ∈ range n  ⊢ (Ex fun ω => χ t (f t ω) * 18⁻¹ + c t * (f t ω - Ex (f t))) ≤ e t * 18⁻¹
  rw [Ex_add ((r t k).map (χ t · * _)) ((r t k).map fun x => c t * (x - _)), Ex_const_mul, Ex_sub (T := ∅) (r t k) (.const _), Ex_const, sub_self, mul_zero, add_zero,
    Ex_mul_const, Ex_mul_const]
  --> ⊢ (Ex fun ω => (f t ω - Ex (f t)) ^ 2) * (Ex (f t) * (1 - Ex (f t)))⁻¹ * 18⁻¹ ≤ e t * 18⁻¹
  grw [mul_inv_le_of_le_mul₀ (z t) (e0 t) (v t k)]

theorem log_pass {x : ℝ} (h : 0 < x) (k : x ≤ 1) : log x + (1 - x) / x / 25 + (0.96 * (1 - x) + 0.46 * (1 - x) ^ 2) ≤ (1 - x) ^ 3 * (0.04 - x / 3) / x := by
  have := sum_le_hasSum (range 3) (fun _ _ => by bound) (hasSum_pow_div_log_of_abs_lt_one (x := 1 - x) (by grind))
  --> this : ∑ i ∈ range 3, (1 - x) ^ (i + 1) / (↑i + 1) ≤ -log (1 - (1 - x))
  rw [le_neg, sub_sub_cancel] at this
  --> this : log x ≤ -∑ i ∈ range 3, (1 - x) ^ (i + 1) / (↑i + 1)
  grw [this]; norm_num [sum_range_succ]; field_simp; /-> ⊢ (x * (-((1 - x) ^ 3 * 2) + 3 * (-(1 - x) ^ 2 + 2 * (x - 1))) * 25 + (1 - x) * 3 * 2) * 50 + x * (1 - x) * 3 * 2 * (24 * 50 + (1 - x) * 25 * 23) ≤ (1 - x) ^ 3 * 2 * 50 * (3 - x * 25) -/ linarith

open Classical in
/-- The evidence from a slot that passes with probability `q`, and must do so if `M`. -/
noncomputable def evidence (M : Prop) (q : ℝ) : ℝ := if M then -log q else 0.96 * (1 - q) + 0.46 * (1 - q) ^ 2

theorem multi_succ (M : ℕ → Prop) [DecidablePred M] (hw : ∀ t, w t = if M t then 2 else 1) (n) : let G n b := multi w q n (ind <| · ≤ b)
    G (n + 1) 0 = q n * G n 0 ∧ G (n + 1) 1 = q n * G n 1 + if M n then 0 else (1 - q n) * G n 0 := by
  have : multi w q n (fun _ => 0) = 0 := by simpa using @multi_add w q n 0 0 0 0
  --> this : (multi w q n fun x => 0) = 0
  by_cases h : M n <;> simp [↓multi_add, multi, *]

theorem one_fails (M : ℕ → Prop) [DecidablePred M] (hw : ∀ t, w t = if M t then 2 else 1) (h : ∀ t, 0 ≤ q t ∧ q t ≤ 1) (n) :
    let E := exp (-∑ t ∈ range n, evidence (M t) (q t)) * ind (∀ t < n, M t → 0 < q t)
    multi w q n (ind <| · ≤ 0) ≤ E ∧ ∀ y ≥ 0, multi w q n (ind <| · ≤ 1) + y * multi w q n (ind <| · ≤ 0) ≤ 25 * exp (y / 25 - 0.96) * E := by
  induction n with | zero => simpa [multi] using fun y _ => by linarith [add_one_le_exp (y / 25 - 0.96)] | succ n ih => ?_
  --> ih : let E := rexp (-∑ t ∈ range n, evidence (M t) (q t)) * ind (∀ t < n, M t → 0 < q t); (multi w q n fun x => ind (x ≤ 0)) ≤ E ∧ ∀ y ≥ 0, ((multi w q n fun x => ind (x ≤ 1)) + y * multi w q n fun x => ind (x ≤ 0)) ≤ 25 * rexp (y / 25 - 0.96) * E
  --> ⊢ let E := rexp (-∑ t ∈ range (n + 1), evidence (M t) (q t)) * ind (∀ t < n + 1, M t → 0 < q t); (multi w q (n + 1) fun x => ind (x ≤ 0)) ≤ E ∧ ∀ y ≥ 0, ((multi w q (n + 1) fun x => ind (x ≤ 1)) + y * multi w q (n + 1) fun x => ind (x ≤ 0)) ≤ 25 * rexp (y / 25 - 0.96) * E
  obtain ⟨a, b⟩ := ih
  --> a : (multi w q n fun x => ind (x ≤ 0)) ≤ rexp (-∑ t ∈ range n, evidence (M t) (q t)) * ind (∀ t < n, M t → 0 < q t)
  --> b : ∀ y ≥ 0, ((multi w q n fun x => ind (x ≤ 1)) + y * multi w q n fun x => ind (x ≤ 0)) ≤ 25 * rexp (y / 25 - 0.96) * (rexp (-∑ t ∈ range n, evidence (M t) (q t)) * ind (∀ t < n, M t → 0 < q t))
  simp only [multi_succ M hw n, sum_range_succ, neg_add, exp_add, Nat.forall_lt_succ_right, ind_and]
  rw [mul_mul_mul_comm (exp _)]
  have G0 := (@multi_mem w q n (ind <| · ≤ 0) h (by simp)).1; have E0 := G0.trans a
  --> G0 : 0 ≤ multi w q n fun x => ind (x ≤ 0)
  --> E0 : 0 ≤ rexp (-∑ t ∈ range n, evidence (M t) (q t)) * ind (∀ t < n, M t → 0 < q t)  ⊢ (long)
  obtain ⟨x0, x1⟩ := h n
  --> x0 : 0 ≤ q n;  x1 : q n ≤ 1  ⊢ (long)
  generalize exp _ * ind _ = E, multi w q n (ind <| · ≤ 0) = G, multi w q n (ind <| · ≤ 1) = H, q n = x at *
  --> E G H x : ℝ;  a : G ≤ E;  b : ∀ y ≥ 0, H + y * G ≤ 25 * rexp (y / 25 - 0.96) * E;  G0 : 0 ≤ G
  --> E0 : 0 ≤ E;  x0 : 0 ≤ x;  x1 : x ≤ 1
  --> ⊢ x * G ≤ E * (rexp (-evidence (M n) x) * ind (M n → 0 < x)) ∧ ∀ y ≥ 0, (x * H + if M n then 0 else (1 - x) * G) + y * (x * G) ≤ 25 * rexp (y / 25 - 0.96) * (E * (rexp (-evidence (M n) x) * ind (M n → 0 < x)))
  by_cases m : M n <;> simp only [evidence, m, if_true, if_false, true_implies, false_implies, ind_true, mul_one] <;> clear * - a b x0 x1 E0 G0
  --> ⊢ x * G ≤ E * (rexp (- -log x) * ind (0 < x)) ∧ ∀ y ≥ 0, x * H + 0 + y * (x * G) ≤ 25 * rexp (y / 25 - 0.96) * (E * (rexp (- -log x) * ind (0 < x)))
  · obtain rfl | x0 := x0.eq_or_lt; /-> x0 : 0 ≤ 0;  x1 : 0 ≤ 1  ⊢ 0 * G ≤ E * (rexp (- -log 0) * ind (0 < 0)) ∧ ∀ y ≥ 0, 0 * H + 0 + y * (0 * G) ≤ 25 * rexp (y / 25 - 0.96) * (E * (rexp (- -log 0) * ind (0 < 0))) -/ simp
    --> x0 : 0 < x
    simp only [x0, neg_neg, exp_log, ind_true]
    --> ⊢ x * G ≤ E * (x * 1) ∧ ∀ y ≥ 0, x * H + 0 + y * (x * G) ≤ 25 * rexp (y / 25 - 0.96) * (E * (x * 1))
    exact ⟨by nlinarith, fun y h => by nlinarith [b y h]⟩
  --> ⊢ x * G ≤ E * rexp (-(0.96 * (1 - x) + 0.46 * (1 - x) ^ 2)) ∧ ∀ y ≥ 0, x * H + (1 - x) * G + y * (x * G) ≤ 25 * rexp (y / 25 - 0.96) * (E * rexp (-(0.96 * (1 - x) + 0.46 * (1 - x) ^ 2)))
  have f0 := sub_nonneg.2 x1
  --> f0 : 0 ≤ 1 - x
  obtain l | l := le_total x 0.12
  --> l : x ≤ 0.12
  · have c : 0.22 ≤ exp (-(0.96 * (1 - x) + 0.46 * (1 - x) ^ 2)) := by
      grw [show _ + _ ≤ (1.42 : ℝ) by nlinarith, ← one_sub_div_pow_le_exp_neg (n := 16)] <;> norm_num
    refine ⟨by nlinarith, fun y h => ?_⟩
    --> y : ℝ;  h : y ≥ 0
    have d : 9 ≤ 25 * exp (y / 25 - 0.96) := by grw [← show -1 ≤ y / 25 - 0.96 by linarith, ← exp_neg_one_gt_d9.le]; /-> ⊢ 9 ≤ 25 * 0.36787944116 -/ norm_num
    specialize b y h; generalize 25 * exp _ = C at *
    --> C : ℝ;  b : H + y * G ≤ C * E;  d : 9 ≤ C
    --> ⊢ x * H + (1 - x) * G + y * (x * G) ≤ C * (E * rexp (-(0.96 * (1 - x) + 0.46 * (1 - x) ^ 2)))
    grw [← c]; /-> ⊢ x * H + (1 - x) * G + y * (x * G) ≤ C * (E * 0.22) -/ nlinarith [mul_le_mul_of_nonneg_right d E0]
  --> l : 0.12 ≤ x
  replace x0 : 0 < x := by linarith
  have c : x * exp ((1 - x) / x / 25) ≤ exp (-(0.96 * (1 - x) + 0.46 * (1 - x) ^ 2)) := by
    have := log_pass x0 x1
    --> this : log x + (1 - x) / x / 25 + (0.96 * (1 - x) + 0.46 * (1 - x) ^ 2) ≤ (1 - x) ^ 3 * (4e-2 - x / 3) / x
    grw [show 0.04 - x / 3 ≤ 0 by linarith, mul_zero, zero_div, ← le_neg_iff_add_nonpos_right] at this
    --> this : log x + (1 - x) / x / 25 ≤ -(0.96 * (1 - x) + 0.46 * (1 - x) ^ 2)
    grw [← this, exp_add, exp_log x0]
  refine ⟨by grw [← c, ← one_le_exp (by positivity), a]; linarith, fun y h => ?_⟩
  --> y : ℝ;  h : y ≥ 0
  grw [← c]
  --> ⊢ x * H + (1 - x) * G + y * (x * G) ≤ 25 * rexp (y / 25 - 0.96) * (E * (x * rexp ((1 - x) / x / 25)))
  convert mul_le_mul_of_nonneg_left (b (y + (1 - x) / x) (by positivity)) x0.le using 1
  --> ⊢ x * H + (1 - x) * G + y * (x * G) = x * (H + (y + (1 - x) / x) * G)
  · field_simp; /-> ⊢ x * H + (1 - x) * G + x * G * y = x * H + G * (x * y + (1 - x)) -/ ring
  --> ⊢ … = x * (25 * rexp ((y + (1 - x) / x) / 25 - 0.96) * E)
  · rw [add_div, add_sub_right_comm, exp_add]; /-> ⊢ … = x * (25 * (rexp (y / 25 - 0.96) * rexp ((1 - x) / x / 25)) * E) -/ ring

end SP.Prob

end

section -- Prob.Pool


/-! The real source of slot `t < K`, and the batch theorem. -/

namespace SP
open Finset

/-- All real randomness. An index from `2 ^ 57` on would overflow, so positions must stay below `2 ^ 54 / K` at run time. -/
noncomputable def rWord (d : Chance.Draw) (K t j p : ℕ) : ℕ :=
  Chance.randint d ((8 * p + j) * K + t) (if (8 * p + j) * K + t < 2 ^ 57 then 2 ^ 64 - 1 else 2 ^ 64)

/-- Chooses the type of test. -/
noncomputable def rSeed (d : Chance.Draw) (K t : ℕ) : ℕ := rWord d K t 7 0

noncomputable def rU (d : Chance.Draw) (K t lim p : ℕ) : ℕ :=
  let X := rWord d K 0 5
  let Y := rWord d K t 6
  let r := Y (8192 + p / 2048)
  if p < lim then X p ^^^ Y ((p + r % 2 ^ 32) % 4096) ^^^ Y (4096 + (p + r / 2 ^ 52) % 4096) else rWord d K t 0 p

noncomputable def rV (d : Chance.Draw) (K t p j : ℕ) : ℕ := rWord d K t (j % 4 + 1) p

/-- Words 5 to 9 of `ω` are the slot's second source, which doesn't use the pool. -/
def Second (d : Chance.Draw) (K t : ℕ) (ω : Src) : Prop := ∀ p, ∀ j < 5, ω.word p (j + 5) = rWord d (K + 15 * K) (t + 15 * K) j p

/-- `A t s` is an ideal event implied by the passing of slot `t` with seed `s`. Only the first `K₀` slots use the pool. -/
structure Batch (Pass : Chance.Draw → Prop) (K K₀ : ℕ) (lim : ℕ → ℕ → ℕ) (A : ℕ → ℕ → Src → Prop) : Prop where
  chance : (1 : ℝ) / 10 ^ 9 < Chance.law.real {d | Pass d}
  small : ∀ t < K, K₀ ≤ t → ∀ s, lim t s = 0
  reads : ∀ t < K, ∀ s < 2 ^ 64, Reads .univ (A t s)
  pass : ∀ d, Pass d → ∀ t < K, ∀ ω : Src, ω.U = rU d K t (lim t (rSeed d K t)) → ω.V = rV d K t → Second d K t ω → A t (rSeed d K t) ω

/-- Likewise, but one slot outside `M` may fail. `c t` is what slot `t` returns: at least 1 if it fails, and at least 2 if also `M t`. -/
structure Spare (Pass : Chance.Draw → Prop) (K K₀ : ℕ) (lim : ℕ → ℕ → ℕ) (A : ℕ → ℕ → Src → Prop) (M : ℕ → Prop) : Prop where
  chance : (1 : ℝ) / 10 ^ 9 < Chance.law.real {d | Pass d}
  small : ∀ t < K, K₀ ≤ t → ∀ s, lim t s = 0
  reads : ∀ t < K, ∀ s < 2 ^ 64, Reads .univ (A t s)
  pass : ∀ d, Pass d → ∃ c : ℕ → ℝ, ∑ t ∈ range K, c t < 2 ∧ (∀ t, 0 ≤ c t) ∧
    ∀ t < K, c t < 1 ∨ M t ∧ c t < 2 → ∀ ω : Src, ω.U = rU d K t (lim t (rSeed d K t)) → ω.V = rV d K t → Second d K t ω → A t (rSeed d K t) ω

theorem sum_tasks (c : ℕ → ℝ) (K) : ∑ i ∈ range 1000, ∑ k ∈ range ((K + 999 - i) / 1000), c (1000 * k + i) = ∑ t ∈ range K, c t := by
  rw [sum_sigma']
  --> ⊢ ∑ x ∈ (range 1000).sigma fun i => range ((K + 999 - i) / 1000), c (1000 * x.snd + x.fst) = ∑ t ∈ range K, c t
  apply sum_nbij' (fun p => 1000 * p.2 + p.1) (fun t => ⟨t % 1000, t / 1000⟩) <;> simp [Sigma.forall] <;> omega

variable {Pass : Chance.Draw → Prop} {K K₀ : ℕ} {M : ℕ → Prop} {q : ℕ → ℝ} {lim : ℕ → ℕ → ℕ} {A : ℕ → ℕ → Src → Prop}

theorem rWord_lt (d K t j p) : rWord d K t j p < 2 ^ 64 :=
  (Chance.randint_lt _ _ (by split_ifs <;> simp)).trans_le (by split_ifs <;> simp)

namespace Prob

def Lo : Set (ℕ × ℕ) := {i | i.2 < 64}

def own (i : ℕ × ℕ) : ℕ × ℕ := (if i.2 < 320 then 8 * i.1 + i.2 / 64 else if i.2 < 640 then 16 * (8 * i.1 + (i.2 / 64 - 5)) + 15 else 16 * Nat.pair i.1 i.2 + 23, i.2 % 64)

def pick (l : ℕ) (z ζ : Src) : Src := fun i => if i.2 < 64 ∧ i.1 < l then z i else ζ (own i)

noncomputable def ev (A : ℕ → Src → Prop) (l : ℕ → ℕ) (z ζ : Src) : ℝ := ind (A (ζ.U 7) (pick (l (ζ.U 7)) z ζ))

def mix (x ζ : Src) : Src := fun i => x i ^^ mask (ζ.via (8 * · + 6)) i

noncomputable def slot (A : ℕ → Src → Prop) (l : ℕ → ℕ) (x ζ : Src) : ℝ := ev A l (mix x ζ) ζ

theorem reads_mix (x) : ∀ i ∈ Lo, Reads {i | i.2 < 64 ∧ i.1 % 8 = 6} (mix x · i) :=
  fun i h => ((reads_mask i).via (8 * · + 6) (by grind [Lo])).map (x i ^^ ·)

section
variable {A : ℕ → Src → Prop} (l : ℕ → ℕ) (r : ∀ s < 2 ^ 64, Reads .univ (A s))
include r

theorem reads_ev : Reads Lo (ev A l) := by
  obtain ⟨T, -, b⟩ : Reads .univ fun ω (ζ : Src) => A (ζ.U 7) ω :=
    .of_finset _ (fun s h => r s (mem_range.1 h)) fun _ _ e => funext fun ζ => e _ (mem_range.2 (ζ.U_lt 7))
  exact ⟨{i ∈ T | i.2 < 64}, by simp [Lo], fun _ _ e => funext fun ζ => congrArg ind (congrFun (b _ _ (by grind [pick])) ζ)⟩

theorem reads_own (z) : Reads {i | i.2 < 64 ∧ i.1 % 8 ≠ 5 ∧ i.1 % 8 ≠ 6} (ev A l z) := by
  refine (Reads.word (p := 7) (j := 0) (by simp)).bind (fun s ζ => ind (A s (pick (l s) z ζ)))
    fun ω => ((r _ (ω.U_lt 7)).subst _ fun i _ => ?_).map ind
  --> ω : Src;  i : ℕ × ℕ;  x✝ : i ∈ Set.univ
  --> ⊢ Reads {i | i.2 < 64 ∧ i.1 % 8 ≠ 5 ∧ i.1 % 8 ≠ 6} fun x => pick (l (ω.word 7 0)) z x i
  exact (Reads.bit (i := own i) (by grind [own])).of (by grind [pick])

theorem Ex_ev : Ex (fun z => Ex (ev A l z)) = (∑ s ∈ range (2 ^ 64), Pr (A s)) / 2 ^ 64 := by
  let π (s) (i : ℕ × ℕ) := if i.2 < 64 ∧ i.1 < l s then (8 * i.1 + 5, i.2) else own i
  have e (ω : Src) (s) : pick (l s) (ω.via (8 * · + 5)) ω = fun i => ω (π s i) := funext fun i => (apply_ite ω ..).symm
  rw [← Ex_via ((reads_ev l r).map Ex) (π := (8 * · + 5)) fun _ _ => by simp,
    ← Ex_bind ((reads_ev l r).via (T := {i | i.1 % 8 = 5}) (8 * · + 5) (by simp)) (·) (fun _ => reads_own l r _) (by grind), ← Ex_U 7]
  --> ⊢ (Ex fun ω => ev A l (ω.via fun x => 8 * x + 5) ω) = Ex fun ω => Pr (A (ω.U 7))
  simp only [ev, e]
  --> ⊢ (Ex fun ω => ind (A (ω.U 7) fun i => ω (π (ω.U 7) i))) = Ex fun ω => Pr (A (ω.U 7))
  rw [Ex_bind (S := {i | i.1 = 7}) (T := {i | i.1 ≠ 7}) (.U fun _ => rfl) (fun s ω => ind (A s fun i => ω (π s i)))
    (fun ω => ((r _ (ω.U_lt 7)).subst _ fun i _ => .bit (by grind [own])).map ind) (by simp)]
  --> ⊢ (Ex fun ω => Ex fun ω_1 => ind (A (ω.U 7) fun i => ω_1 (π (ω.U 7) i))) = Ex fun ω => Pr (A (ω.U 7))
  refine congrArg Ex (funext fun ω => Ex_comp ((r _ (ω.U_lt 7)).map ind) fun i _ j _ => ?_)
  --> ω : Src;  i : ℕ × ℕ;  x✝¹ : i ∈ Set.univ;  j : ℕ × ℕ;  x✝ : j ∈ Set.univ
  --> ⊢ π (ω.U 7) i = π (ω.U 7) j → i = j
  have := @Nat.pair_eq_pair i.1 i.2 j.1 j.2
  --> this : Nat.pair i.1 i.2 = Nat.pair j.1 j.2 ↔ i.1 = j.1 ∧ i.2 = j.2
  simp only [π, own]
  --> ⊢ ((if i.2 < 64 ∧ i.1 < l (ω.U 7) then (8 * i.1 + 5, i.2) else (if i.2 < 320 then 8 * i.1 + i.2 / 64 else if i.2 < 640 then 16 * (8 * i.1 + (i.2 / 64 - 5)) + 15 else 16 * Nat.pair i.1 i.2 + 23, i.2 % 64)) = if j.2 < 64 ∧ j.1 < l (ω.U 7) then (8 * j.1 + 5, j.2) else (if j.2 < 320 then 8 * j.1 + j.2 / 64 else if j.2 < 640 then 16 * (8 * j.1 + (j.2 / 64 - 5)) + 15 else 16 * Nat.pair j.1 j.2 + 23, j.2 % 64)) → i = j
  split_ifs <;> simp only [Prod.ext_iff] <;> omega

theorem reads_slot : Reads Lo (slot A l) := by
  obtain ⟨T, a, b⟩ := reads_ev l r
  --> T : Finset (ℕ × ℕ);  a : ∀ i ∈ T, i ∈ Lo
  --> b : ∀ (ω ω' : Src), (∀ i ∈ T, ω i = ω' i) → ev A l ω = ev A l ω'
  exact ⟨T, a, fun _ _ e => funext fun ζ => congrFun (b _ _ (by simp +contextual [mix, e])) ζ⟩

theorem reads_slot' (x) : Reads {i | i.2 < 64 ∧ i.1 % 8 ≠ 5} (slot A l x) :=
  (((reads_ev l r).subst _ (reads_mix x)).mono (by grind)).bind id fun _ => (reads_own l r _).mono (by grind)

end

theorem slot_mem (A l x) : 0 ≤ Ex (slot A l x) ∧ Ex (slot A l x) ≤ 1 := ⟨Pr_nonneg, Pr_le_one⟩

theorem ideal (H : Spare Pass K K₀ lim A M) (e : ∀ t, (∑ s ∈ range (2 ^ 64), Pr (A t s)) / 2 ^ 64 = q t) {w} (l : multi w q K (ind <| · ≤ 1) ≤ 1e-9) :
    Ex (fun ξ => multi w (fun t => slot (A t) (lim t) (ξ.via fun p => (8 * p + 5) * K) (ξ.via (· * K + t))) K (ind <| · ≤ 1)) ≤
      (K₀ : ℝ) * 3.6e-15 * 18⁻¹ + multi w q K (ind <| · ≤ 1) := by
  obtain rfl | K0 := K.eq_zero_or_pos
  --> H : Spare Pass 0 K₀ lim A M;  l : (multi w q 0 fun x => ind (x ≤ 1)) ≤ 1e-9
  --> ⊢ (Ex fun ξ => multi w (fun t => slot (A t) (lim t) (ξ.via fun p => (8 * p + 5) * 0) (ξ.via fun x => x * 0 + t)) 0 fun x => ind (x ≤ 1)) ≤ ↑K₀ * 36e-16 * 18⁻¹ + multi w q 0 fun x => ind (x ≤ 1)
  · norm_num [multi]
  --> K0 : K > 0
  have r (t ht) := H.reads t (mem_range.1 ht)
  --> r : ∀ t ∈ range K, ∀ s < 2 ^ 64, Reads Set.univ (A t s)
  have V (t ht) := variance (g := fun x => Ex (slot (A t) (lim t) x)) ((reads_ev (lim t) (r t ht)).map Ex) (fun _ => ⟨Pr_nonneg, Pr_le_one⟩)
    (m := fun ζ => mask (ζ.via (8 * · + 6))) (fun i => (reads_mask i).via _ (by simp)) (ε := (1 / 2) ^ 24) (fun s _ h => by
      --> t : ℕ;  ht : t ∈ range K;  s : Finset (ℕ × ℕ);  x✝ : ∀ i ∈ s, i ∈ Lo;  h : s.Nonempty
      --> ⊢ (Ex fun ζ => chi s (mask (ζ.via fun x => 8 * x + 6))) ^ 2 ≤ ((1 / 2) ^ 24) ^ 2
      rw [Ex_via ((reads_chi s).subst mask fun i _ => (reads_mask i).univ) fun _ _ => by simp]; /-> ⊢ (Ex fun ω => chi s (mask ω)) ^ 2 ≤ ((1 / 2) ^ 24) ^ 2 -/ exact bias h)
    fun x => Ex_bind ((reads_ev _ (r t ht)).subst _ (reads_mix x)) (·) (fun _ => reads_own _ (r t ht) _) (by grind)
  --> V : ∀ t ∈ range K, ((Ex fun x => Ex (slot (A t) (lim t) x)) = Ex fun ω => Ex (ev (A t) (lim t) ω)) ∧ (Ex fun x => (Ex (slot (A t) (lim t) x) - Ex fun ω => Ex (ev (A t) (lim t) ω)) ^ 2) ≤ ((1 / 2) ^ 24) ^ 2 * ((Ex fun ω => Ex (ev (A t) (lim t) ω)) * (1 - Ex fun ω => Ex (ev (A t) (lim t) ω)))
  have R (x t ht) := (reads_slot' (lim t) (r t ht) x).via (T := {i | i.1 % K = t ∧ i.1 / K % 8 ≠ 5}) (· * K + t) (by
    --> x : Src;  t : ℕ;  ht : t ∈ range K
    --> ⊢ ∀ i ∈ {i | i.2 < 64 ∧ i.1 % 8 ≠ 5}, (i.1 * K + t, i.2) ∈ {i | i.1 % K = t ∧ i.1 / K % 8 ≠ 5}
    rw [mem_range] at ht
    --> ht : t < K
    simp [add_comm _ t, Nat.add_mul_div_right _ _ K0, Nat.mod_eq_of_lt ht, Nat.div_eq_of_lt ht])
  --> R : ∀ (x : Src), ∀ t ∈ range K, Reads {i | i.1 % K = t ∧ i.1 / K % 8 ≠ 5} fun ω => slot (A t) (lim t) x (ω.via fun x => x * K + t)
  have Q : Reads Lo fun x (ξ : Src) => multi w (fun t => slot (A t) (lim t) x (ξ.via (· * K + t))) K (ind <| · ≤ 1) :=
    .of_finset _ (fun t ht => reads_slot (lim t) (r t ht)) fun _ _ e => funext fun _ => multi_congr fun t ht => by rw [e t ht]
  rw [← multi_congr fun t ht => (V t ht).1.trans ((Ex_ev _ (r t ht)).trans (e t))] at l ⊢
  --> l : (multi w (fun t => Ex fun x => Ex (slot (A t) (lim t) x)) K fun x => ind (x ≤ 1)) ≤ 1e-9
  --> ⊢ … ≤ ↑K₀ * 36e-16 * 18⁻¹ + multi w (fun t => Ex fun x => Ex (slot (A t) (lim t) x)) K fun x => ind (x ≤ 1)
  rw [Ex_bind (T := {i | i.1 / K % 8 ≠ 5}) (Q.via (T := {i | i.1 / K % 8 = 5}) (fun p => (8 * p + 5) * K) (by simp [K0])) (·)
    (fun _ => .of_finset _ (fun t ht => (R _ t ht).mono fun _ => And.right) fun _ _ => multi_congr) (by simp),
    Ex_via (Q.map Ex) fun _ _ => by simp [K0.ne']]
  --> ⊢ (Ex fun ω => Ex fun ξ => multi w (fun t => slot (A t) (lim t) ω (ξ.via fun x => x * K + t)) K fun x => ind (x ≤ 1)) ≤ …
  simp only [fun x ψ => (Ex_multi (w := w) (ψ := ψ) _ (R x) fun _ _ _ a b => a.1.symm.trans b.1).trans
    (multi_congr fun t ht => Ex_via (reads_slot' (lim t) (r t ht) x) (π := (· * K + t)) fun _ _ => by simp [K0.ne'])]
  --> ⊢ (Ex fun ω => multi w (fun t => Ex (slot (A t) (lim t) ω)) K fun x => ind (x ≤ 1)) ≤ …
  refine (Ex_multi_le (f := fun t x => Ex (slot (A t) (lim t) x)) (e := fun t => if t ∈ range K₀ then 3.6e-15 else 0)
    (fun _ => by positivity) (fun _ => slot_mem _ _) (fun t ht => (reads_slot _ (r t ht)).map Ex) (fun t ht => ?_) l).trans ?_
  --> t : ℕ;  ht : t ∈ range K
  --> ⊢ (Ex fun ω => (Ex (slot (A t) (lim t) ω) - …) ^ 2) ≤ (if t ∈ range K₀ then 36e-16 else 0) * ((Ex fun x => Ex (slot (A t) (lim t) x)) * (1 - Ex fun x => Ex (slot (A t) (lim t) x)))
  · split_ifs with h
    --> h : t ∈ range K₀  ⊢ … ≤ 36e-16 * …
    · have b := Ex_le (slot_mem (A t) (lim t))
      --> b : (0 ≤ Ex fun ω => Ex (slot (A t) (lim t) ω)) ∧ (Ex fun ω => Ex (slot (A t) (lim t) ω)) ≤ 1
      rw [(V t ht).1] at b ⊢
      --> b : (0 ≤ Ex fun ω => Ex (ev (A t) (lim t) ω)) ∧ (Ex fun ω => Ex (ev (A t) (lim t) ω)) ≤ 1
      --> ⊢ (Ex fun ω => (Ex (slot (A t) (lim t) ω) - Ex fun ω => Ex (ev (A t) (lim t) ω)) ^ 2) ≤ 36e-16 * ((Ex fun ω => Ex (ev (A t) (lim t) ω)) * (1 - Ex fun ω => Ex (ev (A t) (lim t) ω)))
      exact (V t ht).2.trans (mul_le_mul_of_nonneg_right (by norm_num) (mul_nonneg b.1 (sub_nonneg.2 b.2)))
    --> h : t ∉ range K₀
    --> ⊢ (Ex fun ω => (Ex (slot (A t) (lim t) ω) - Ex fun x => Ex (slot (A t) (lim t) x)) ^ 2) ≤ 0 * ((Ex fun x => Ex (slot (A t) (lim t) x)) * (1 - Ex fun x => Ex (slot (A t) (lim t) x)))
    · unfold slot ev pick
      simp [H.small t (mem_range.1 ht) (by simpa using h)]
  --> ⊢ ((∑ t ∈ range K, if t ∈ range K₀ then 36e-16 else 0) * 18⁻¹ + multi w (fun x => Ex fun x_1 => Ex (slot (A x) (lim x) x_1)) K fun x => ind (x ≤ 1)) ≤ …
  · grw [sum_ite_mem, sum_const, nsmul_eq_mul, card_le_card inter_subset_right, card_range]

theorem transfer {B : Src → ℝ} (r : Reads Lo B) (B0 : ∀ ω, 0 ≤ B ω) (N : ℕ → ℕ) (hN : ∀ i, N i = if i < 2 ^ 57 then 2 ^ 64 - 1 else 2 ^ 64)
    (h : ∀ d, Pass d → B (fun i => (Chance.randint d i.1 (N i.1)).testBit i.2) = 1) : Chance.law.real {d | Pass d} ≤ 1.01 * Ex B := by
  classical
  obtain ⟨T, a, b⟩ := r
  --> T : Finset (ℕ × ℕ);  a : ∀ i ∈ T, i ∈ Lo;  b : ∀ (ω ω' : Src), (∀ i ∈ T, ω i = ω' i) → B ω = B ω'
  obtain ⟨I, hI⟩ : ∃ I : Finset ℕ, ∀ i ∈ T, i.1 ∈ I := ⟨_, fun _ => mem_image_of_mem _⟩
  let F (w : I → ℕ) := B fun i => if h : i.1 ∈ I then (w ⟨_, h⟩).testBit i.2 else false
  have e : B = fun ω => F fun i => ω.U i := funext fun ω => b _ _ fun i hi => by simp [hI i hi, Src.testBit_U, (a i hi).out]
  have N1 (i) : 0 < N i ∧ N i ≤ 2 ^ 64 := by rw [hN]; /-> ⊢ (0 < if i < 2 ^ 57 then 2 ^ 64 - 1 else 2 ^ 64) ∧ (if i < 2 ^ 57 then 2 ^ 64 - 1 else 2 ^ 64) ≤ 2 ^ 64 -/ split_ifs <;> simp
  let G := {w ∈ Fintype.piFinset fun i : I => range (N i) | F w = 1}
  have hG (w) : w ∈ G ↔ (∀ i, w i < N i) ∧ F w = 1 := by simp [G]
  rw [e, Ex_law (S := .univ) (f := fun ω (i : I) => ω.U i) (.of_finset I (fun p _ => Reads.U (p := p) (by simp)) fun _ _ e => funext fun i => e i i.2)
    (Fintype.piFinset fun _ => range (2 ^ 64)) (by simp only [Fintype.mem_piFinset, mem_range, Src.U_lt, implies_true]) F, mul_sum]
  --> ⊢ Chance.law.real {d | Pass d} ≤ ∑ i ∈ Fintype.piFinset fun x => range (2 ^ 64), 1.01 * ((Pr fun x => (fun i => x.U ↑i) = i) * F i)
  refine (MeasureTheory.measureReal_mono (s₂ := ⋃ w ∈ G, ⋂ i : I, {d | Chance.randint d i (N i) = w i}) (fun d hd =>
    Set.mem_biUnion (x := fun i : I => Chance.randint d i (N i)) ((hG _).2 ⟨fun i => Chance.randint_lt _ _ (N1 i).1,
      (b _ _ fun i hi => by simp [hI i hi]).trans (h d hd)⟩) (by simp)) (MeasureTheory.measure_ne_top _ _)).trans
      ((MeasureTheory.measureReal_biUnion_finset_le _ _).trans ?_)
  --> ⊢ ∑ p ∈ G, Chance.law.real (⋂ i, {d | Chance.randint d (↑i) (N ↑i) = p i}) ≤ …
  refine (sum_le_sum fun w hw => ?_).trans (sum_le_sum_of_subset_of_nonneg (fun w hw => Fintype.mem_piFinset.2 fun i =>
    mem_range.2 ((((hG w).1 hw).1 i).trans_le (N1 i).2)) fun _ _ _ => mul_nonneg (by norm_num) (mul_nonneg Pr_nonneg (B0 _)))
  --> w : ↥I → ℕ;  hw : w ∈ G
  --> ⊢ Chance.law.real (⋂ i, {d | Chance.randint d (↑i) (N ↑i) = w i}) ≤ 1.01 * ((Pr fun x => (fun i => x.U ↑i) = w) * F w)
  obtain ⟨l, e⟩ := (hG w).1 hw
  --> l : ∀ (i : ↥I), w i < N ↑i;  e : F w = 1
  have p := Pr_all (s := univ) (P := fun (i : I) ω => ω.word i 0 = w i) (fun i => {a | a.1 = i})
    (fun i _ => (Reads.word fun _ _ => by exact rfl).map (· = w i)) (by grind)
  --> p : (Pr fun ω => ∀ i ∈ univ, ω.word (↑i) 0 = w i) = ∏ i, Pr fun ω => ω.word (↑i) 0 = w i
  simp only [mem_univ, true_implies, Pr_word _ _ ((l _).trans_le (N1 _).2)] at p
  --> p : (Pr fun ω => ∀ (i : ↥I), ω.word (↑i) 0 = w i) = ∏ x, 1 / 2 ^ 64
  rw [MeasureTheory.Measure.real, (Chance.indep_uniform.precomp (Subtype.val_injective (p := (· ∈ I)))).meas_iInter
    (s := fun i : I => {d | Chance.randint d i (N i) = w i}) fun i => ⟨{u : ℝ | ⌊N i * u⌋₊ % N i = w i},
    (measurable_from_nat (f := … (left out)
  --> ⊢ ∏ i, (Chance.law …).toReal ≤ …
  simp only [e, funext_iff, Src.U, p, ← MeasureTheory.measureReal_def, Chance.law_randint _ (l _), mul_one]
  --> ⊢ ∏ i, 1 / ↑(N ↑i) ≤ 1.01 * ∏ x, 1 / 2 ^ 64
  refine (prod_le_prod (g := fun i : I => Real.exp (if i.1 ∈ range (2 ^ 57) then 6e-20 else 0) * (1 / 2 ^ 64)) (by simp) fun i _ => ?_).trans ?_
  --> i : ↥I;  x✝ : i ∈ univ
  --> ⊢ 1 / ↑(N ↑i) ≤ Real.exp (if ↑i ∈ range (2 ^ 57) then 6e-20 else 0) * (1 / 2 ^ 64)
  · grw [← Real.add_one_le_exp]
    --> ⊢ 1 / ↑(N ↑i) ≤ ((if ↑i ∈ range (2 ^ 57) then 6e-20 else 0) + 1) * (1 / 2 ^ 64)
    simp only [hN, mem_range]; /-> ⊢ 1 / ↑(if ↑i < 2 ^ 57 then 2 ^ 64 - 1 else 2 ^ 64) ≤ ((if ↑i < 2 ^ 57 then 6e-20 else 0) + 1) * (1 / 2 ^ 64) -/ split_ifs <;> norm_num
  --> ⊢ ∏ i, Real.exp (if ↑i ∈ range (2 ^ 57) then 6e-20 else 0) * (1 / 2 ^ 64) ≤ 1.01 * ∏ x, 1 / 2 ^ 64
  · rw [prod_mul_distrib, ← Real.exp_sum, sum_coe_sort I fun i => if i ∈ range (2 ^ 57) then (6e-20 : ℝ) else 0]
    --> ⊢ Real.exp (∑ i ∈ I, if i ∈ range (2 ^ 57) then 6e-20 else 0) * ∏ x, 1 / 2 ^ 64 ≤ 1.01 * ∏ x, 1 / 2 ^ 64
    grw [sum_ite_mem, sum_const, nsmul_eq_mul, card_le_card inter_subset_right, card_range]
    --> ⊢ Real.exp (↑(2 ^ 57) * 6e-20) * ∏ x, 1 / 2 ^ 64 ≤ 1.01 * ∏ x, 1 / 2 ^ 64
    gcongr
    --> ⊢ Real.exp (↑(2 ^ 57) * 6e-20) ≤ 1.01
    exact (Real.exp_bound_div_one_sub_of_interval (by norm_num) (by norm_num)).trans (by norm_num)

theorem real_eq (d K t l) {ω ζ : Src} (e : ω = pick l (mix (fun i => (rWord d K 0 5 i.1).testBit i.2) ζ) ζ)
    (h : ∀ p j k, ζ (8 * p + j, k) = (rWord d K t j p).testBit k) : ω.U = rU d K t l ∧ ω.V = rV d K t ∧ Second d K t ω := by
  have u (p j) : ζ.U (8 * p + j) = rWord d K t j p := Src.word_eq (rWord_lt ..) (by simp [h])
  refine ⟨funext fun p => Src.word_eq ?_ fun k hk => ?_, funext₂ fun p j => Src.word_eq (rWord_lt ..) fun k hk => ?_, fun p j hj => Src.word_eq (rWord_lt ..) fun k hk => ?_⟩
  --> p : ℕ  ⊢ rU d K t l p < 2 ^ 64
  · simp only [rU]; /-> ⊢ (if p < l then rWord d K 0 5 p ^^^ rWord d K t 6 ((p + rWord d K t 6 (8192 + p / 2048) % 2 ^ 32) % 4096) ^^^ rWord d K t 6 (4096 + (p + rWord d K t 6 (8192 + p / 2048) / 2 ^ 52) % 4096) else rWord d K t 0 p) < 2 ^ 64 -/ split_ifs <;> simp (maxDischargeDepth := 3) only [Nat.xor_lt_two_pow, rWord_lt]
  --> p k : ℕ;  hk : k < 64  ⊢ ω (p, 64 * 0 + k) = (rU d K t l p).testBit k
  · simp only [e, pick, rU, mul_zero, zero_add, hk, true_and]
    --> ⊢ (if p < l then mix (fun i => (rWord d K 0 5 i.1).testBit i.2) ζ (p, k) else ζ (own (p, k))) = (if p < l then rWord d K 0 5 p ^^^ rWord d K t 6 ((p + rWord d K t 6 (8192 + p / 2048) % 2 ^ 32) % 4096) ^^^ rWord d K t 6 (4096 + (p + rWord d K t 6 (8192 + p / 2048) / 2 ^ 52) % 4096) else rWord d K t 0 p).testBit k
    split_ifs
    --> h✝ : p < l  ⊢ … = (… ^^^ …).testBit k
    · simp only [mix, mask, slide, Src.via_U, Src.via, u, h, Nat.testBit_xor, zero_add, Bool.xor_assoc]
    --> h✝ : ¬p < l  ⊢ ζ (own (p, k)) = (rWord d K t 0 p).testBit k
    · rw [own, if_pos (by omega), h, Nat.div_eq_of_lt hk, Nat.mod_eq_of_lt hk]
  --> p j k : ℕ;  hk : k < 64  ⊢ ω (p, 64 * (j % 4 + 1) + k) = (rV d K t p j).testBit k
  · simp only [e, pick, own]
    --> ⊢ (if 64 * (j % 4 + 1) + k < 64 ∧ p < l then mix (fun i => (rWord d K 0 5 i.1).testBit i.2) ζ (p, 64 * (j % 4 + 1) + k) else ζ (if 64 * (j % 4 + 1) + k < 320 then 8 * p + (64 * (j % 4 + 1) + k) / 64 else if 64 * (j % 4 + 1) + k < 640 then 16 * (8 * p + ((64 * (j % 4 + 1) + k) / 64 - 5)) + 15 else 16 * Nat.pair p (64 * (j % 4 + 1) + k) + 23, (64 * (j % 4 + 1) + k) % 64)) = (rV d K t p j).testBit k
    rw [if_neg (by omega), if_pos (by omega), h, rV]; /-> ⊢ (rWord d K t ((64 * (j % 4 + 1) + k) / 64) p).testBit ((64 * (j % 4 + 1) + k) % 64) = (rWord d K t (j % 4 + 1) p).testBit k -/ congr 2 <;> omega
  --> p j : ℕ;  hj : j < 5;  k : ℕ;  hk : k < 64
  --> ⊢ ω (p, 64 * (j + 5) + k) = (rWord d (K + 15 * K) (t + 15 * K) j p).testBit k
  · simp only [e, pick, own]
    --> ⊢ (if 64 * (j + 5) + k < 64 ∧ p < l then mix (fun i => (rWord d K 0 5 i.1).testBit i.2) ζ (p, 64 * (j + 5) + k) else ζ (if 64 * (j + 5) + k < 320 then 8 * p + (64 * (j + 5) + k) / 64 else if 64 * (j + 5) + k < 640 then 16 * (8 * p + ((64 * (j + 5) + k) / 64 - 5)) + 15 else 16 * Nat.pair p (64 * (j + 5) + k) + 23, (64 * (j + 5) + k) % 64)) = …
    rw [if_neg (by omega), if_neg (by omega), if_pos (by omega), rWord, show _ + (t + _) = (8 * (16 * p + 2 * j + 1) + 7) * K + t by ring, ← rWord, ← h]; /-> ⊢ ζ (…, (64 * (j + 5) + k) % 64) = ζ (8 * (16 * p + 2 * j + 1) + 7, k) -/ congr 2 <;> omega

end Prob

open Prob in
theorem Spare.multi (H : Spare Pass K K₀ lim A M) [DecidablePred M] (e : ∀ t, (∑ s ∈ range (2 ^ 64), Pr (A t s)) / 2 ^ 64 = q t) :
    0.99e-9 - (K₀ : ℝ) * 2e-16 ≤ multi (if M · then 2 else 1) q K (ind <| · ≤ 1) := by
  by_contra! l
  --> l : (Prob.multi (fun x => if M x then 2 else 1) q K fun x => ind (x ≤ 1)) < 99e-11 - ↑K₀ * 2e-16
  --> ⊢ False
  refine H.chance.not_ge (le_trans ?_ ((mul_le_mul_of_nonneg_left (a := 1.01)
    (ideal H e (l.le.trans (by linarith only [K₀.cast_nonneg (α := ℝ)]))) (by norm_num)).trans (by linarith only [l])))
  --> ⊢ Chance.law.real {d | Pass d} ≤ 1.01 * Ex fun ξ => Prob.multi (fun x => if M x then 2 else 1) (fun t => slot (A t) (lim t) (ξ.via fun p => (8 * p + 5) * K) (ξ.via fun x => x * K + t)) K fun x => ind (x ≤ 1)
  clear l e
  refine transfer (.of_finset _ (fun t ht => ?_) fun _ _ => multi_congr) (fun _ => (multi_mem (fun _ => ⟨ind_nonneg, ind_le_one⟩) (by simp)).1) _ (fun _ => rfl) fun d hd => ?_
  --> t : ℕ;  ht : t ∈ range K
  --> ⊢ Reads Lo fun x => slot (A t) (lim t) (x.via fun p => (8 * p + 5) * K) (x.via fun x => x * K + t)
  · have r := H.reads t (mem_range.1 ht)
    --> r : ∀ s < 2 ^ 64, Reads Set.univ (A t s)
    exact ((reads_slot _ r).via (T := Lo) _ fun _ => id).bind (fun F ξ => F (ξ.via (· * K + t))) fun _ => (reads_slot' _ r _).via _ fun _ => And.left
  --> d : Chance.Draw;  hd : Pass d
  --> ⊢ (Prob.multi (fun x => if M x then 2 else 1) (fun t => slot (A t) (lim t) (Src.via (fun i => (Chance.randint d i.1 (if i.1 < 2 ^ 57 then 2 ^ 64 - 1 else 2 ^ 64)).testBit i.2) fun p => (8 * p + 5) * K) (Src.via (fun i => (Chance.randint d i.1 (if i.1 < 2 ^ 57 then 2 ^ 64 - 1 else 2 ^ 64)).testBit i.2) fun x => x * K + t)) K fun x => ind (x ≤ 1)) = 1
  obtain ⟨c, l, c0, H⟩ := H.pass d hd
  --> c : ℕ → ℝ;  l : ∑ t ∈ range K, c t < 2;  c0 : ∀ (t : ℕ), 0 ≤ c t
  --> H : ∀ t < K, c t < 1 ∨ M t ∧ c t < 2 → ∀ (ω : Src), ω.U = rU d K t (lim t (rSeed d K t)) → ω.V = rV d K t → Second d K t ω → A t (rSeed d K t) ω
  classical
  simp only [slot, ev, multi_ind]
  refine if_pos (Nat.le_of_lt_succ (Nat.cast_lt.1 (l.trans_le' ((Nat.cast_sum ..).trans_le (sum_le_sum fun t ht => ?_)))))
  --> t : ℕ;  ht : t ∈ range K  ⊢ (long)
  generalize e : Src.via _ (· * K + t) = ζ
  --> ζ : Src
  --> e : (Src.via (fun i => (Chance.randint d i.1 (if i.1 < 2 ^ 57 then 2 ^ 64 - 1 else 2 ^ 64)).testBit i.2) fun x => x * K + t) = ζ
  --> ⊢ ↑(if A t (ζ.U 7) (pick (lim t (ζ.U 7)) (mix … ζ) ζ) then 0 else if M t then 2 else 1) ≤ c t
  have h (p j k) : ζ (8 * p + j, k) = (rWord d K t j p).testBit k := e ▸ rfl
  have r := real_eq d K t (lim t (rSeed d K t)) rfl h
  --> r : (pick (lim t (rSeed d K t)) (mix (fun i => (rWord d K 0 5 i.1).testBit i.2) ζ) ζ).U = rU d K t (lim t (rSeed d K t)) ∧ (pick (lim t (rSeed d K t)) (mix (fun i => (rWord d K 0 5 i.1).testBit i.2) ζ) ζ).V = rV d K t ∧ Second d K t (pick (lim t (rSeed d K t)) (mix (fun i => (rWord d K 0 5 i.1).testBit i.2) ζ) ζ)
  rw [show ζ.U 7 = rSeed d K t from Src.word_eq (rWord_lt ..) fun k _ => by simpa [rSeed] using h 0 7 k]
  --> ⊢ ↑(if A t (rSeed d K t) (pick (lim t (rSeed d K t)) … ζ) then 0 else if M t then 2 else 1) ≤ c t
  split; /-> h✝ : A t (rSeed d K t) (pick (lim t (rSeed d K t)) (mix (Src.via (fun i => (Chance.randint d i.1 (if i.1 < 2 ^ 57 then 2 ^ 64 - 1 else 2 ^ 64)).testBit i.2) fun p => (8 * p + 5) * K) ζ) ζ)  ⊢ ↑0 ≤ c t -/ simpa using c0 t
  --> h✝ : ¬A t (rSeed d K t) (pick (lim t (rSeed d K t)) (mix (Src.via (fun i => (Chance.randint d i.1 (if i.1 < 2 ^ 57 then 2 ^ 64 - 1 else 2 ^ 64)).testBit i.2) fun p => (8 * p + 5) * K) ζ) ζ)
  --> ⊢ ↑(if M t then 2 else 1) ≤ c t
  have := mt (H t (mem_range.1 ht) · _ r.1 r.2.1 r.2.2) ‹_›
  --> this : ¬(c t < 1 ∨ M t ∧ c t < 2)
  clear * - this; split <;> simp_all

theorem Prob.odds_mem (A : ℕ → Src → Prop) : 0 ≤ (∑ s ∈ range (2 ^ 64), Pr (A s)) / 2 ^ 64 ∧ (∑ s ∈ range (2 ^ 64), Pr (A s)) / 2 ^ 64 ≤ 1 := by
  rw [← Ex_U 0]; /-> ⊢ (0 ≤ Ex fun ω => Pr (A (ω.U 0))) ∧ (Ex fun ω => Pr (A (ω.U 0))) ≤ 1 -/ exact Ex_le fun _ => ⟨Pr_nonneg, Pr_le_one⟩

theorem Spare.evidence (H : Spare Pass K K₀ lim A M) (h : K₀ ≤ 30000) (e : ∀ t, (∑ s ∈ range (2 ^ 64), Pr (A t s)) / 2 ^ 64 = q t) :
    (∀ t < K, M t → 0 < q t) ∧ ∑ t ∈ range K, Prob.evidence (M t) (q t) ≤ 23 := by
  classical
  have m t := e t ▸ Prob.odds_mem (A t)
  --> m : ∀ (t : ℕ), 0 ≤ q t ∧ q t ≤ 1
  have a := H.multi e; have b := (Prob.one_fails M (fun _ => rfl) m K).2 0 le_rfl
  --> a : 99e-11 - ↑K₀ * 2e-16 ≤ Prob.multi (fun x => if M x then 2 else 1) q K fun x => ind (x ≤ 1)
  --> b : ((Prob.multi (fun x => if M x then 2 else 1) q K fun x => ind (x ≤ 1)) + 0 * Prob.multi (fun x => if M x then 2 else 1) q K fun x => ind (x ≤ 0)) ≤ 25 * Real.exp (0 / 25 - 0.96) * (Real.exp (-∑ t ∈ range K, Prob.evidence (M t) (q t)) * ind (∀ t < K, M t → 0 < q t))
  simp only [zero_mul, add_zero] at b
  --> b : (Prob.multi (fun x => if M x then 2 else 1) q K fun x => ind (x ≤ 1)) ≤ 25 * Real.exp (0 / 25 - 0.96) * (Real.exp (-∑ t ∈ range K, Prob.evidence (M t) (q t)) * ind (∀ t < K, M t → 0 < q t))
  grw [h, b, ind_eq] at a
  --> a : 99e-11 - ↑30000 * 2e-16 ≤ 25 * Real.exp (0 / 25 - 0.96) * (Real.exp (-∑ t ∈ range K, Prob.evidence (M t) (q t)) * if ∀ t < K, M t → 0 < q t then 1 else 0)
  clear * - a m
  split_ifs at a with p; swap; /-> p : ¬∀ t < K, M t → 0 < q t;  a : 99e-11 - ↑30000 * 2e-16 ≤ 25 * Real.exp (0 / 25 - 0.96) * (… * 0) -/ norm_num at a
  --> p : ∀ t < K, M t → 0 < q t;  a : 99e-11 - ↑30000 * 2e-16 ≤ 25 * Real.exp (0 / 25 - 0.96) * (… * 1)
  refine ⟨p, le_of_not_ge fun l => ?_⟩
  --> l : 23 ≤ ∑ t ∈ range K, Prob.evidence (M t) (q t)  ⊢ False
  grw [← l, mul_one, mul_assoc, ← Real.exp_add, show (0 / 25 - 0.96 + -23 : ℝ) = (24 : ℕ) * -1 + 0.04 by norm_num, Real.exp_add, Real.exp_nat_mul,
    Real.exp_neg_one_lt_d9.le, Real.exp_bound_div_one_sub_of_interval (by norm_num) (by norm_num)] at a
  --> a : 99e-11 - ↑30000 * 2e-16 ≤ 25 * (0.3678794412 ^ 24 * (1 / (1 - 4e-2)))
  norm_num at a

theorem Batch.prod (H : Batch Pass K K₀ lim A) :
    0.99e-9 - (K₀ : ℝ) * 1.8e-15 ≤ ∏ t ∈ range K, (∑ s ∈ range (2 ^ 64), Pr (A t s)) / 2 ^ 64 := by
  refine le_trans (by gcongr; norm_num) ((Spare.multi (M := fun _ => True) ⟨H.1, H.2, H.3, fun d h => ⟨0, by simp, by simp, fun t k _ => H.4 d h t k⟩⟩ fun _ => rfl).trans_eq
    (prod_range_induction _ (Prob.multi _ _ · _) (by simp [Prob.multi]) K fun n _ => ?_).symm)
  --> n : ℕ;  x✝ : n < K
  --> ⊢ (Prob.multi (fun x => if True then 2 else 1) (fun x => (∑ s ∈ range (2 ^ 64), Pr (A x s)) / 2 ^ 64) (n + 1) fun x => ind (x ≤ 1)) = (Prob.multi (fun x => if True then 2 else 1) (fun x => (∑ s ∈ range (2 ^ 64), Pr (A x s)) / 2 ^ 64) n fun x => ind (x ≤ 1)) * ((∑ s ∈ range (2 ^ 64), Pr (A n s)) / 2 ^ 64)
  exact (Prob.multi_succ (fun _ => True) (fun _ => rfl) n).2.trans ((add_zero _).trans (mul_comm ..))

theorem Spare.sum (H : Spare Pass K K₀ lim A M) (h : K₀ ≤ 30000) (e : ∀ t, (∑ s ∈ range (2 ^ 64), Pr (A t s)) / 2 ^ 64 = q t) :
    (∀ t < K, M t → Real.exp (-21) < q t) ∧ ∑ t ∈ range K, (1 - q t) ≤ 23.96 := by
  have m t := e t ▸ Prob.odds_mem (A t)
  --> m : ∀ (t : ℕ), 0 ≤ q t ∧ q t ≤ 1
  obtain ⟨p, l⟩ := H.evidence h e
  --> p : ∀ t < K, M t → 0 < q t;  l : ∑ t ∈ range K, Prob.evidence (M t) (q t) ≤ 23
  constructor
  --> ⊢ ∀ t < K, M t → Real.exp (-21) < q t
  · classical
    have a := Batch.prod (A := fun t s ω => M t → A t s ω) ⟨H.1, H.2, fun t a s b => (H.3 t a s b).map (M t → ·), fun d h t k ω U V W m =>
      let ⟨c, l, z, h⟩ := H.4 d h; h t k (.inr ⟨m, (single_le_sum (fun t _ => z t) (mem_range.2 k)).trans_lt l⟩) ω U V W⟩
    --> a : 99e-11 - ↑K₀ * 18e-16 ≤ ∏ t ∈ range K, (∑ s ∈ range (2 ^ 64), Pr fun ω => M t → A t s ω) / 2 ^ 64
    intro t k b
    --> t : ℕ;  k : t < K;  b : M t
    grw [h, prod_le_prod_of_subset_of_le_one (singleton_subset_iff.2 (mem_range.2 k)) (fun _ _ => (Prob.odds_mem _).1) fun _ _ _ => (Prob.odds_mem _).2] at a
    --> a : 99e-11 - ↑30000 * 18e-16 ≤ ∏ i ∈ {t}, (∑ s ∈ range (2 ^ 64), Pr fun ω => M i → A i s ω) / 2 ^ 64
    simp only [prod_singleton, b, true_implies, e] at a
    --> a : 99e-11 - ↑30000 * 18e-16 ≤ q t
    grw [← a, show (-21 : ℝ) = (21 : ℕ) * -1 by simp, Real.exp_nat_mul, Real.exp_neg_one_lt_d9.le]; /-> ⊢ 0.3678794412 ^ 21 < 99e-11 - ↑30000 * 18e-16 -/ norm_num
  --> ⊢ ∑ t ∈ range K, (1 - q t) ≤ 23.96
  grw [← sum_le_sum (f := fun t => 0.96 * (1 - q t)) fun t k => ?_, ← mul_sum] at l
  --> l : 0.96 * ∑ i ∈ range K, (1 - q i) ≤ 23
  · linarith only [l]
  --> t : ℕ;  k : t ∈ range K  ⊢ 0.96 * (1 - q t) ≤ Prob.evidence (M t) (q t)
  unfold Prob.evidence; split
  --> h✝ : M t  ⊢ 0.96 * (1 - q t) ≤ -Real.log (q t)
  exacts [by linarith only [m t, Real.log_le_sub_one_of_pos (p t (mem_range.1 k) ‹_›)], by simp; /-> h✝ : ¬M t  ⊢ 0 ≤ 0.46 * (1 - q t) ^ 2 -/ positivity]

theorem Batch.sum (H : Batch Pass K K₀ lim A) (h : K₀ ≤ 30000) :
    ∑ t ∈ range K, (∑ s ∈ range (2 ^ 64), (1 - Pr (A t s))) / 2 ^ 64 ≤ 20.735 + (K₀ : ℝ) * 2e-6 := by
  have a := H.prod
  --> a : 99e-11 - ↑K₀ * 18e-16 ≤ ∏ t ∈ range K, (∑ s ∈ range (2 ^ 64), Pr (A t s)) / 2 ^ 64
  replace h : (K₀ : ℝ) ≤ 30000 := mod_cast h
  by_contra! l
  --> l : 20.735 + ↑K₀ * 2e-6 < ∑ t ∈ range K, (∑ s ∈ range (2 ^ 64), (1 - Pr (A t s))) / 2 ^ 64  ⊢ False
  grw [prod_le_prod (g := fun t => Real.exp (-((∑ s ∈ range (2 ^ 64), (1 - Pr (A t s))) / 2 ^ 64)))
    (fun _ _ => div_nonneg (sum_nonneg fun _ _ => Pr_nonneg) (by simp)) fun t _ => le_trans ?_ (Real.add_one_le_exp _),
    ← Real.exp_sum, sum_neg_distrib, ← l] at a
  --> a : 99e-11 - ↑K₀ * 18e-16 < Real.exp (-(20.735 + ↑K₀ * 2e-6))
  · rw [show -(20.735 + (K₀ : ℝ) * 2e-6) = (21 : ℕ) * -1 + (0.265 - (K₀ : ℝ) * 2e-6) by push_cast; ring, Real.exp_add, Real.exp_nat_mul, Real.exp_sub] at a
    --> a : 99e-11 - ↑K₀ * 18e-16 < Real.exp (-1) ^ 21 * (Real.exp 0.265 / Real.exp (↑K₀ * 2e-6))
    grw [Real.exp_neg_one_lt_d9.le, Real.exp_bound' (x := 0.265) (n := 3) (by norm_num) (by norm_num) (by simp), ← Real.add_one_le_exp,
      ← mul_div_assoc, lt_div_iff₀ (by positivity)] at a
    --> a : (99e-11 - ↑K₀ * 18e-16) * (↑K₀ * 2e-6 + 1) < 0.3678794412 ^ 21 * (∑ m ∈ range 3, 0.265 ^ m / ↑m.factorial + 0.265 ^ 3 * (↑3 + 1) / (↑(Nat.factorial 3) * ↑3))
    norm_num [sum_range_succ, Nat.factorial] at a
    nlinarith only [a, h, K₀.cast_nonneg (α := ℝ)]
  --> t : ℕ;  x✝ : t ∈ range K
  --> ⊢ (∑ i ∈ range (2 ^ 64), Pr (A t i)) / 2 ^ 64 ≤ -((∑ s ∈ range (2 ^ 64), (1 - Pr (A t s))) / 2 ^ 64) + 1
  · rw [sum_sub_distrib, sum_const, card_range, nsmul_eq_mul]
    --> ⊢ … ≤ -((↑(2 ^ 64) * 1 - ∑ x ∈ range (2 ^ 64), Pr (A t x)) / 2 ^ 64) + 1
    push_cast; /-> ⊢ (∑ i ∈ range 18446744073709551616, Pr (A t i)) / 2 ^ 64 ≤ -((18446744073709551616 * 1 - ∑ i ∈ range 18446744073709551616, Pr (A t i)) / 2 ^ 64) + 1 -/ linarith

end SP

end

section -- LStat.Spare


/-! Like `Spare`, but `k` slots outside `M` may fail. -/

namespace SP.Prob
open Finset

variable {K K₀ k : ℕ} {q : ℕ → ℝ} (M : ℕ → Prop) [DecidablePred M]

theorem ideal_lt {lim : ℕ → ℕ → ℕ} {A : ℕ → ℕ → Src → Prop} (small : ∀ t < K, K₀ ≤ t → ∀ s, lim t s = 0) (reads : ∀ t < K, ∀ s < 2 ^ 64, Reads .univ (A t s))
    (e : ∀ t, (∑ s ∈ range (2 ^ 64), Pr (A t s)) / 2 ^ 64 = q t) {w} (l : multi w q K (ind <| · < k) ≤ 1e-9) :
    Ex (fun ξ => multi w (fun t => slot (A t) (lim t) (ξ.via fun p => (8 * p + 5) * K) (ξ.via (· * K + t))) K (ind <| · < k)) ≤
      (K₀ : ℝ) * 3.6e-15 * 18⁻¹ + multi w q K (ind <| · < k) := …  -- left out, as it's much like another proof

open Real

/-- Times `exp (-x)`, this bounds the chance of fewer than `k` failures when `x` are expected. -/
noncomputable def fewer (x : ℝ) : ℕ → ℝ
  | 0 => 0 | 1 => 1 | 2 => x + 2 | 3 => x ^ 2 / 2 + 2 * x + 4 | _ => x ^ 3 / 6 + x ^ 2 + 4 * x + 8

theorem fewer_step {x f : ℝ} (x0 : 0 ≤ x) (f0 : 0 ≤ f) (f1 : f ≤ 1) (h : k ≤ 4) : (1 - f) * fewer x k + f * fewer x (k - 1) ≤ exp (-f) * fewer (x + f) k := by
  obtain ⟨a, b, c⟩ : 0 ≤ fewer x (k - 1) ∧ 0 ≤ fewer x k - 2 * fewer x (k - 1) ∧ 0 ≤ fewer (x + f) k - (fewer x k + f * fewer x (k - 1)) := by
    interval_cases k <;> simp only [fewer] <;> and_intros <;> (try ring_nf) <;> positivity
  have e : (2 - f) / (2 + f) ≤ exp (-f) := by grw [exp_neg, exp_le_two_add_div_two_sub f0 (by linarith), inv_div]
  rw [div_le_iff₀ (by positivity)] at e
  --> e : 2 - f ≤ rexp (-f) * (2 + f)
  linarith only [mul_le_mul_of_nonneg_left e a, mul_le_mul_of_nonneg_left (add_one_le_exp (-f)) b, mul_nonneg (exp_nonneg (-f)) c]

theorem few_fail {B} (B4 : B ≤ 4) (h : ∀ t, 0 ≤ q t ∧ q t ≤ 1) (n) (l : k ≤ B) : multi (if M · then B else 1) q n (ind <| · < k) ≤
    (∏ t ∈ range n, if M t then q t else exp (-(1 - q t))) * fewer (∑ t ∈ range n, if M t then 0 else 1 - q t) k := by
  induction n generalizing k with | zero => unfold fewer; split <;> simp [multi, ind_le_one.trans] | succ n ih => ?_
  --> ih : ∀ {k : ℕ}, k ≤ B → (multi (fun x => if M x then B else 1) q n fun x => ind (x < k)) ≤ (∏ t ∈ range n, if M t then q t else rexp (-(1 - q t))) * fewer (∑ t ∈ range n, if M t then 0 else 1 - q t) k
  --> ⊢ (multi (fun x => if M x then B else 1) q (n + 1) fun x => ind (x < k)) ≤ (∏ t ∈ range (n + 1), …) * fewer (∑ t ∈ range (n + 1), if M t then 0 else 1 - q t) k
  have q0 t := (h t).1; have f0 t := sub_nonneg.2 (h t).2
  --> q0 : ∀ (t : ℕ), 0 ≤ q t;  f0 : ∀ (t : ℕ), 0 ≤ 1 - q t
  simp only [↓multi_add, multi, ← lt_tsub_iff_right, sum_range_succ, prod_range_succ]
  --> ⊢ ((q n * multi (fun x => if M x then B else 1) q n fun x => ind (x < k)) + (1 - q n) * multi (fun x => if M x then B else 1) q n fun k_1 => ind (k_1 < k - if M n then B else 1)) ≤ ((∏ t ∈ range n, …) * if M n then q n else rexp (-(1 - q n))) * fewer ((∑ t ∈ range n, if M t then 0 else 1 - q t) + if M n then 0 else 1 - q n) k
  refine (add_le_add (mul_le_mul_of_nonneg_left (ih l) (q0 n)) (mul_le_mul_of_nonneg_left (ih (tsub_le_self.trans l)) (f0 n))).trans ?_
  --> ⊢ q n * (… * fewer … k) + (1 - q n) * ((∏ t ∈ range n, if M t then q t else rexp (-(1 - q t))) * fewer (∑ t ∈ range n, if M t then 0 else 1 - q t) (k - if M n then B else 1)) ≤ ((∏ t ∈ range n, if M t then q t else rexp (-(1 - q t))) * if M n then q n else rexp (-(1 - q n))) * fewer ((∑ t ∈ range n, if M t then 0 else 1 - q t) + if M n then 0 else 1 - q n) k
  rw [mul_left_comm, mul_left_comm (1 - _), ← mul_add, mul_assoc]
  --> ⊢ … * (q n * … + (1 - q n) * …) ≤ … * ((if M n then q n else rexp (-(1 - q n))) * …)
  refine mul_le_mul_of_nonneg_left ?_ (prod_nonneg fun _ _ => ite_nonneg (q0 _) (exp_nonneg _))
  --> ⊢ q n * fewer (∑ t ∈ range n, if M t then 0 else 1 - q t) k + (1 - q n) * fewer (∑ t ∈ range n, if M t then 0 else 1 - q t) (k - if M n then B else 1) ≤ (if M n then q n else rexp (-(1 - q n))) * fewer ((∑ t ∈ range n, if M t then 0 else 1 - q t) + if M n then 0 else 1 - q n) k
  split_ifs
  --> h✝ : M n  ⊢ … + (1 - q n) * fewer … (k - B) ≤ q n * fewer (… + 0) k
  · simp [l, fewer.eq_1]
  --> h✝ : ¬M n  ⊢ … + (1 - q n) * fewer … (k - 1) ≤ rexp (-(1 - q n)) * fewer (… + (1 - q n)) k
  simpa using fewer_step (sum_nonneg fun t _ => ite_nonneg le_rfl (f0 t)) (f0 n) (sub_le_self _ (q0 n)) (l.trans B4)

noncomputable def worth (k : ℕ) : ℝ := if k < 2 then 0.958 else if k = 2 then 0.933 else 0.919

theorem fewer_le {x : ℝ} (x0 : 0 ≤ x) (h : k ≤ 3) : fewer x (k + 1) ≤ 0.984e-9 * exp (21 + 2 * k + (1 - worth k) * x) := by
  rw [show _ + _ * x = (21 + 3 * k : ℕ) + -(k - (1 - worth k) * x) by push_cast; /-> ⊢ 21 + 2 * ↑k + (1 - worth k) * x = 21 + 3 * ↑k + -(↑k - (1 - worth k) * x) -/ ring]
  --> ⊢ fewer x (k + 1) ≤ 984e-12 * rexp (↑(21 + 3 * k) + -(↑k - (1 - worth k) * x))
  grw [exp_add, ← exp_one_pow, ← exp_one_gt_d9.le, ← one_sub_div_pow_le_exp_neg (n := 4) (by interval_cases k <;> norm_num [worth] <;> linarith)]
  --> ⊢ fewer x (k + 1) ≤ 984e-12 * (2.7182818283 ^ (21 + 3 * k) * (1 - (↑k - (1 - worth k) * x) / ↑4) ^ 4)
  have s (y n) : 0 ≤ (x - y) ^ 2 * x ^ (n : ℕ) := by positivity
  interval_cases k <;> norm_num [worth, fewer] <;> linarith [s 0 0, s 0 1, s 0 2, s 21 0, s 21 1, s 21 2, s 26 0, s 26 1, s 26 2, s 29 0, s 29 1, s 29 2, s 35 0, s 35 1, s 35 2, s 38 0, s 38 1, s 38 2]

variable {P : Chance.Draw → Prop} {lim : ℕ → ℕ} {A : ℕ → Src → Prop} (h : 1 / 10 ^ 9 < Chance.law.real {d | P d}) (r : ∀ t, Reads .univ (A t))
  (H : ∀ d, P d → ∃ c : ℕ → ℕ, ∑ t ∈ range K, (if c t = 1 then 0 else if M t then 2 else 2 / (k + 1) : ℝ) < 2 ∧
    ∀ t, c t = 1 → ∀ ω : Src, ω.U = rU d K t (if t < 30000 then lim t else 0) → ω.V = rV d K t → A t ω)
include h r H

theorem le_multi : 0.984e-9 ≤ multi (if M · then k + 1 else 1) (Pr <| A ·) K (ind <| · < k + 1) := by
  by_contra! l
  --> l : (multi (fun x => if M x then k + 1 else 1) (fun x => Pr (A x)) K fun x => ind (x < k + 1)) < 984e-12
  --> ⊢ False
  refine h.not_ge (le_trans ?_ ((mul_le_mul_of_nonneg_left (a := 1.01) (ideal_lt (K₀ := 30000) (lim := fun t _ => if t < 30000 then lim t else 0)
    (fun _ _ l _ => if_neg l.not_gt) (fun t _ _ _ => r t) (by norm_num) (l.le.trans (by norm_num))) (by norm_num)).trans (by push_cast; /-> ⊢ 1.01 * (30000 * 36e-16 * 18⁻¹ + multi (fun x => if M x then k + 1 else 1) (fun x => Pr (A x)) K fun x => ind (x < k + 1)) ≤ 1 / 10 ^ 9 -/ linarith only [l])))
  --> ⊢ Chance.law.real {d | P d} ≤ 1.01 * Ex fun ξ => multi (fun x => if M x then k + 1 else 1) (fun t => slot (fun x => A t) (fun x => if t < 30000 then lim t else 0) (ξ.via fun p => (8 * p + 5) * K) (ξ.via fun x => x * K + t)) K fun x => ind (x < k + 1)
  replace r t s (_ : s < 2 ^ 64) := r t
  --> r : ∀ (t s : ℕ), s < 2 ^ 64 → Reads Set.univ (A t)
  refine transfer (.of_finset _ (fun t ht => ?_) fun _ _ => multi_congr) (fun _ => (multi_mem (fun _ => ⟨ind_nonneg, ind_le_one⟩) (by simp)).1) _ (fun _ => rfl) fun d hd => ?_
  --> t : ℕ;  ht : t ∈ range K
  --> ⊢ Reads Lo fun x => slot (fun x => A t) … (x.via fun p => (8 * p + 5) * K) (x.via fun x => x * K + t)
  · exact ((reads_slot _ (r t)).via (T := Lo) _ fun _ => id).bind (fun F ξ => F (ξ.via (· * K + t))) fun _ => (reads_slot' _ (r t) _).via _ fun _ => And.left
  --> d : Chance.Draw;  hd : P d
  --> ⊢ (multi (fun x => if M x then k + 1 else 1) (fun t => slot (fun x => A t) … (Src.via (fun i => (Chance.randint d i.1 (if i.1 < 2 ^ 57 then 2 ^ 64 - 1 else 2 ^ 64)).testBit i.2) fun p => (8 * p + 5) * K) (Src.via (fun i => (Chance.randint d i.1 (if i.1 < 2 ^ 57 then 2 ^ 64 - 1 else 2 ^ 64)).testBit i.2) fun x => x * K + t)) K fun x => ind (x < k + 1)) = 1
  obtain ⟨c, l, H⟩ := H d hd
  --> c : ℕ → ℕ;  l : (∑ t ∈ range K, if c t = 1 then 0 else if M t then 2 else 2 / (↑k + 1)) < 2
  --> H : ∀ (t : ℕ), c t = 1 → ∀ (ω : Src), ω.U = rU d K t (if t < 30000 then lim t else 0) → ω.V = rV d K t → A t ω
  classical
  simp only [slot, ev, multi_ind]
  --> ⊢ ind ((∑ t ∈ range K, if A t (pick (if t < 30000 then lim t else 0) (mix … …) (Src.via (fun i => (Chance.randint d i.1 (if i.1 < 2 ^ 57 then 2 ^ 64 - 1 else 2 ^ 64)).testBit i.2) fun x => x * K + t)) then 0 else if M t then k + 1 else 1) < k + 1) = 1
  refine if_pos (Nat.cast_lt.1 (lt_of_mul_lt_mul_right (a := (2 / (k + 1) : ℝ)) ?_ (by positivity)))
  --> ⊢ ↑… * (2 / (↑k + 1)) < ↑(k + 1) * (2 / (↑k + 1))
  rw [Nat.cast_sum, sum_mul, Nat.cast_succ, mul_div_cancel₀ _ (by positivity)]
  --> ⊢ ∑ i ∈ range K, ↑(if A i (pick (if i < 30000 then lim i else 0) (mix … (Src.via … fun x => x * K + i)) (Src.via … fun x => x * K + i)) then 0 else if M i then k + 1 else 1) * (2 / (↑k + 1)) < 2
  refine l.trans_le' (sum_le_sum fun t _ => ?_)
  --> t : ℕ;  x✝ : t ∈ range K
  --> ⊢ ↑(if A t (pick (if t < 30000 then lim t else 0) (mix … (Src.via … fun x => x * K + t)) (Src.via … fun x => x * K + t)) then 0 else if M t then k + 1 else 1) * (2 / (↑k + 1)) ≤ if c t = 1 then 0 else if M t then 2 else 2 / (↑k + 1)
  generalize e : Src.via _ (· * K + t) = ζ
  --> ζ : Src
  --> e : (Src.via (fun i => (Chance.randint d i.1 (if i.1 < 2 ^ 57 then 2 ^ 64 - 1 else 2 ^ 64)).testBit i.2) fun x => x * K + t) = ζ
  --> ⊢ ↑(if A t (pick (if t < 30000 then lim t else 0) (mix … ζ) ζ) then 0 else if M t then k + 1 else 1) * (2 / (↑k + 1)) ≤ …
  have r := real_eq d K t (if t < 30000 then lim t else 0) (ζ := ζ) rfl fun _ _ _ => e ▸ rfl
  --> r : (pick (if t < 30000 then lim t else 0) (mix (fun i => (rWord d K 0 5 i.1).testBit i.2) ζ) ζ).U = rU d K t (if t < 30000 then lim t else 0) ∧ (pick (if t < 30000 then lim t else 0) (mix (fun i => (rWord d K 0 5 i.1).testBit i.2) ζ) ζ).V = rV d K t ∧ Second d K t (pick (if t < 30000 then lim t else 0) (mix (fun i => (rWord d K 0 5 i.1).testBit i.2) ζ) ζ)
  specialize H t
  --> H : c t = 1 → ∀ (ω : Src), ω.U = rU d K t (if t < 30000 then lim t else 0) → ω.V = rV d K t → A t ω
  generalize ite (t < 30000) (lim t) 0 = n at *
  --> n : ℕ;  H : c t = 1 → ∀ (ω : Src), ω.U = rU d K t n → ω.V = rV d K t → A t ω
  --> r : (pick n … ζ).U = rU d K t n ∧ (pick n … ζ).V = rV d K t ∧ Second d K t (pick n … ζ)
  --> ⊢ ↑(if A t (pick n … ζ) then 0 else if M t then k + 1 else 1) * (2 / (↑k + 1)) ≤ …
  split; /-> h✝ : A t (pick n (mix (Src.via (fun i => (Chance.randint d i.1 (if i.1 < 2 ^ 57 then 2 ^ 64 - 1 else 2 ^ 64)).testBit i.2) fun p => (8 * p + 5) * K) ζ) ζ)  ⊢ ↑0 * (2 / (↑k + 1)) ≤ if c t = 1 then 0 else if M t then 2 else 2 / (↑k + 1) -/ (rw [Nat.cast_zero, zero_mul]; /-> ⊢ 0 ≤ if c t = 1 then 0 else if M t then 2 else 2 / (↑k + 1) -/ positivity)
  --> h✝ : ¬A t (pick n (mix (Src.via (fun i => (Chance.randint d i.1 (if i.1 < 2 ^ 57 then 2 ^ 64 - 1 else 2 ^ 64)).testBit i.2) fun p => (8 * p + 5) * K) ζ) ζ)
  --> ⊢ ↑(if M t then k + 1 else 1) * (2 / (↑k + 1)) ≤ if c t = 1 then 0 else if M t then 2 else 2 / (↑k + 1)
  rw [if_neg (mt (H · _ r.1 r.2.1) ‹_›)]; /-> ⊢ ↑(if M t then k + 1 else 1) * (2 / (↑k + 1)) ≤ if M t then 2 else 2 / (↑k + 1) -/ split <;> simp [field]

theorem spares (k3 : k ≤ 3) : (∀ t < K, M t → 0 < Pr (A t)) ∧ ∑ t ∈ range K, (if M t then -log (Pr (A t)) else worth k * (1 - Pr (A t))) ≤ (21 + 2 * k : ℕ) := by
  have a := (le_multi M h r H).trans (few_fail M (Nat.succ_le_succ k3) (fun _ => ⟨Pr_nonneg, Pr_le_one⟩) K le_rfl)
  --> a : 984e-12 ≤ (∏ t ∈ range K, if M t then Pr (A t) else rexp (-(1 - Pr (A t)))) * fewer (∑ t ∈ range K, if M t then 0 else 1 - Pr (A t)) (k + 1)
  clear h r H
  have p t (l : t < K) (m : M t) : 0 < Pr (A t) := Pr_nonneg.lt_of_ne' fun e => by rw [prod_eq_zero (mem_range.2 l) (by simp [m, e])] at a; /-> a : 984e-12 ≤ 0 * fewer (∑ t ∈ range K, if M t then 0 else 1 - Pr (A t)) (k + 1);  t : ℕ;  l : t < K;  m : M t;  e : Pr (A t) = 0  ⊢ False -/ norm_num at a
  rw [prod_congr (g := fun t => exp (-((if M t then -log (Pr (A t)) else worth k * (1 - Pr (A t))) + (1 - worth k) * if M t then 0 else 1 - Pr (A t)))) rfl fun t l => by
    --> t : ℕ;  l : t ∈ range K
    --> ⊢ (if M t then Pr (A t) else rexp (-(1 - Pr (A t)))) = rexp (-((if M t then -log (Pr (A t)) else worth k * (1 - Pr (A t))) + (1 - worth k) * if M t then 0 else 1 - Pr (A t)))
    split_ifs with m; exacts [by simp [exp_log (p t (mem_range.1 l) m)], by ring_nf]] at a
  --> a : 984e-12 ≤ (∏ t ∈ range K, rexp (-((if M t then -log (Pr (A t)) else worth k * (1 - Pr (A t))) + (1 - worth k) * if M t then 0 else 1 - Pr (A t)))) * …
  grw [← exp_sum, fewer_le (sum_nonneg fun _ _ => ite_nonneg le_rfl (sub_nonneg.2 Pr_le_one)) k3, mul_left_comm, le_mul_iff_one_le_right (by norm_num), ← exp_add,
    one_le_exp_iff, sum_neg_distrib, sum_add_distrib, ← mul_sum] at a
  --> a : 0 ≤ -((∑ x ∈ range K, if M x then -log (Pr (A x)) else worth k * (1 - Pr (A x))) + (1 - worth k) * ∑ i ∈ range K, if M i then 0 else 1 - Pr (A i)) + (21 + 2 * ↑k + (1 - worth k) * ∑ i ∈ range K, if M i then 0 else 1 - Pr (A i))
  exact ⟨p, by push_cast; /-> ⊢ (∑ t ∈ range K, if M t then -log (Pr (A t)) else worth k * (1 - Pr (A t))) ≤ 21 + 2 * ↑k -/ linarith only [a]⟩

end SP.Prob

end

section -- Brick.Glue



/-! Boxes that agree on their faces make a surface. -/

namespace SP.BK
open Finset _root_.Src
noncomputable section

abbrev Site (T : Brick) := Σ j : Fin (T.M1 + 1) × Fin (T.M2 + 1), Fin (T.w + 1 - (j.1 + j.2) % 2)

abbrev Box (T : Brick) := Site T → Fin 4096

def lat (T : Brick) (v : Fin 3 → ℤ) (i : ℕ) : ℤ := ∑ k, v k * (T.b k i - 512)

def red (K : ℕ) (v : Fin 3 → ℤ) (k : Fin 3) : ZMod K := v k

variable {T : Brick} {K : ℕ}

def pos (a : Site T) (i : ℕ) : ℕ := if i = 0 then a.1.1 else if i = 1 then a.1.2 else 2 * a.2 + (a.1.1 + a.1.2) % 2

def loc (q : Z4) (i : ℕ) : ℤ := if i = 0 then q 0 - q 1 else if i = 1 then q 2 - q 3 else q 0 + q 1 - q 2 - q 3

def emb (f : ℕ → ℤ) : Z4 := ![(f 0 + f 1 + f 2) / 2, (f 0 + f 1 + f 2) / 2 - f 0, f 1, 0]

def Rises (G : Box T) : Prop := ∀ a b k, (∀ i < 3, pos b i = pos a i + loc (Pi.single k 1) i) → (G a : ℤ) ≤ G b + (Pi.single k 1 : Z4) 3

def Glued (G : (Fin 3 → ZMod K) → Box T) : Prop := (∀ v, Rises (G v)) ∧
  ∀ a, ∃ b d, (∀ i < 3, pos b i < T.side i ∧ pos a i = pos b i + lat T d i) ∧ ∀ v, G v a = G (v + red K d) b + lat T d 3

theorem three {P : ℕ → Prop} : (∀ i < 3, P i) ↔ P 0 ∧ P 1 ∧ P 2 := by simp only [Nat.forall_lt_succ_left]; /-> ⊢ (P 0 ∧ P (0 + 1) ∧ P (0 + 1 + 1) ∧ ∀ m < 0, P (m + 1 + 1 + 1)) ↔ P 0 ∧ P 1 ∧ P 2 -/ simp

theorem site_of {f : ℕ → ℤ} (h : ∀ i < 3, 0 ≤ f i ∧ f i ≤ T.side i) (e : (f 0 + f 1 + f 2) % 2 = 0) : ∃ a : Site T, ∀ i < 3, pos a i = f i := by
  simp [three, Brick.side] at h
  --> h : (0 ≤ f 0 ∧ f 0 ≤ ↑T.M1) ∧ (0 ≤ f 1 ∧ f 1 ≤ ↑T.M2) ∧ 0 ≤ f 2 ∧ f 2 ≤ 2 * ↑T.w
  exact ⟨⟨(⟨(f 0).toNat, by omega⟩, ⟨(f 1).toNat, by omega⟩), (f 2).toNat / 2, by dsimp only; omega⟩, by simp [three, pos]; /-> ⊢ 0 ≤ f 0 ∧ 0 ≤ f 1 ∧ 2 * (max (f 2) 0 / 2) + (max (f 0) 0 + max (f 1) 0) % 2 = f 2 -/ omega⟩

theorem lat_add (v w i) : lat T (v + w) i = lat T v i + lat T w i := by simp [lat, add_mul, sum_add_distrib]

def form (T : Brick) (f : ℕ → ℤ) : ℤ := T.P 0 * (f 2 + f 1 + f 0) + T.P 1 * (f 2 + f 1 - f 0) + 2 * T.P 2 * f 1

variable (V : T.valid = 1)
include V

theorem lat_spec (v) : (lat T v 0 = T.side 0 * v 2 ∧ lat T v 1 = T.side 1 * v 1 + v 2 * (T.b 2 1 - 512) ∧
    lat T v 2 = T.side 2 * v 0 + (v 1 * (T.b 1 2 - 512) + v 2 * (T.b 2 2 - 512))) ∧
    2 ∣ lat T v 0 + lat T v 1 + lat T v 2 ∧ form T (lat T v) = 2 * T.N * lat T v 3 := by
  simp only [Brick.valid, Nat.one_ne_zero.ite_eq_left_iff] at V
  --> V : (∀ i < 4, 0 < T.P i) ∧ T.P 0 + T.P 1 + T.P 2 + T.P 3 = T.N ∧ ∀ k < 3, T.b k (2 - k) = T.side (2 - k) + 512 ∧ (k = 2 ∨ T.b k 0 = 512) ∧ (0 < k ∨ T.b k 1 = 512) ∧ (T.b k 0 + T.b k 1 + T.b k 2) % 2 = 0 ∧ T.P 0 * (T.b k 2 + T.b k 1 + T.b k 0) + T.P 1 * (T.b k 2 + T.b k 1 + 1024) + 2 * T.P 2 * (T.b k 1 + 256) + 1536 * T.P 3 = T.P 1 * T.b k 0 + 2 * T.N * (T.b k 3 + 256)
  obtain ⟨-, s, V⟩ := V
  --> s : T.P 0 + T.P 1 + T.P 2 + T.P 3 = T.N
  --> V : ∀ k < 3, T.b k (2 - k) = T.side (2 - k) + 512 ∧ (k = 2 ∨ T.b k 0 = 512) ∧ (0 < k ∨ T.b k 1 = 512) ∧ (T.b k 0 + T.b k 1 + T.b k 2) % 2 = 0 ∧ T.P 0 * (T.b k 2 + T.b k 1 + T.b k 0) + T.P 1 * (T.b k 2 + T.b k 1 + 1024) + 2 * T.P 2 * (T.b k 1 + 256) + 1536 * T.P 3 = T.P 1 * T.b k 0 + 2 * T.N * (T.b k 3 + 256)
  refine ⟨?_, ?_, ?_⟩
  --> ⊢ lat T v 0 = ↑(T.side 0) * v 2 ∧ …
  · simp [three] at V; simp [lat, Fin.sum_univ_three, V, mul_comm, add_assoc]
  --> ⊢ 2 ∣ lat T v 0 + lat T v 1 + lat T v 2
  all_goals simp only [form, lat, ← sum_add_distrib, ← sum_sub_distrib, mul_sum, ← mul_add]
  --> ⊢ 2 ∣ ∑ x, v x * (↑(T.b (↑x) 0) - 512 + (↑(T.b (↑x) 1) - 512) + (↑(T.b (↑x) 2) - 512))
  · exact dvd_sum fun k _ => .mul_left (by have := (V k k.2).2.2.2.1; omega) _
  --> ⊢ ∑ x, (↑(T.P 0) * (v x * (↑(T.b (↑x) 2) - 512 + (↑(T.b (↑x) 1) - 512) + (↑(T.b (↑x) 0) - 512))) + ↑(T.P 1) * (v x * (↑(T.b (↑x) 2) - 512 + (↑(T.b (↑x) 1) - 512)) - v x * (↑(T.b (↑x) 0) - 512)) + 2 * ↑(T.P 2) * (v x * (↑(T.b (↑x) 1) - 512))) = ∑ i, 2 * ↑T.N * (v i * (↑(T.b (↑i) 3) - 512))
  refine sum_congr rfl fun k _ => ?_
  --> k : Fin 3;  x✝ : k ∈ univ
  --> ⊢ ↑(T.P 0) * (v k * (↑(T.b (↑k) 2) - 512 + (↑(T.b (↑k) 1) - 512) + (↑(T.b (↑k) 0) - 512))) + ↑(T.P 1) * (v k * (↑(T.b (↑k) 2) - 512 + (↑(T.b (↑k) 1) - 512)) - v k * (↑(T.b (↑k) 0) - 512)) + 2 * ↑(T.P 2) * (v k * (↑(T.b (↑k) 1) - 512)) = 2 * ↑T.N * (v k * (↑(T.b (↑k) 3) - 512))
  have := (V k k.2).2.2.2.2
  --> this : T.P 0 * (T.b (↑k) 2 + T.b (↑k) 1 + T.b (↑k) 0) + T.P 1 * (T.b (↑k) 2 + T.b (↑k) 1 + 1024) + 2 * T.P 2 * (T.b (↑k) 1 + 256) + 1536 * T.P 3 = T.P 1 * T.b (↑k) 0 + 2 * T.N * (T.b (↑k) 3 + 256)
  zify at this s; /-> this : ↑(T.P 0) * (↑(T.b (↑k) 2) + ↑(T.b (↑k) 1) + ↑(T.b (↑k) 0)) + ↑(T.P 1) * (↑(T.b (↑k) 2) + ↑(T.b (↑k) 1) + 1024) + 2 * ↑(T.P 2) * (↑(T.b (↑k) 1) + 256) + 1536 * ↑(T.P 3) = ↑(T.P 1) * ↑(T.b (↑k) 0) + 2 * ↑T.N * (↑(T.b (↑k) 3) + 256);  s : ↑(T.P 0) + ↑(T.P 1) + ↑(T.P 2) + ↑(T.P 3) = ↑T.N -/ linear_combination v k * (this - 1536 * s)

theorem tile (f : ℕ → ℤ) : ∃! v, ∀ i < 3, lat T v i ≤ f i ∧ f i < lat T v i + T.side i := by
  have ⟨p, s, _⟩ := Nat.one_ne_zero.ite_eq_left_iff.1 V
  --> p : ∀ i < 4, 0 < T.P i;  s : T.P 0 + T.P 1 + T.P 2 + T.P 3 = T.N
  --> right✝ : ∀ k < 3, (fun k => have r' := (T.b k 0, T.b k 1, T.b k 2); have x := r'.1; have y := r'.2.1; have z := r'.2.2; if T.b k (2 - k) = T.side (2 - k) + 512 ∧ (k = 2 ∨ x = 512) ∧ (0 < k ∨ y = 512) ∧ (x + y + z) % 2 = 0 ∧ T.P 0 * (z + y + x) + T.P 1 * (z + y + 1024) + 2 * T.P 2 * (y + 256) + 1536 * T.P 3 = T.P 1 * x + 2 * T.N * (T.b k 3 + 256) then 1 else 0) k = 1
  have n : T.N ≠ 0 := by have := p 0; /-> this : 0 < 4 → 0 < T.P 0 -/ omega
  have e (i) (v c x : ℤ) : T.side i * v + c ≤ x ∧ x < T.side i * v + c + T.side i ↔ v = (x - c) / T.side i := by
    rw [eq_comm, Int.ediv_eq_iff_of_pos (by simp [Brick.N] at n; unfold Brick.side; split_ifs <;> omega), mul_comm]; /-> ⊢ v * ↑(T.side i) + c ≤ x ∧ x < v * ↑(T.side i) + c + ↑(T.side i) ↔ v * ↑(T.side i) ≤ x - c ∧ x - c < v * ↑(T.side i) + ↑(T.side i) -/ omega
  have := (e 0 · 0)
  --> this : ∀ (x x_1 : ℤ), ↑(T.side 0) * x + 0 ≤ x_1 ∧ x_1 < ↑(T.side 0) * x + 0 + ↑(T.side 0) ↔ x = (x_1 - 0) / ↑(T.side 0)
  simp only [add_zero] at this
  --> this : ∀ (x x_1 : ℤ), ↑(T.side 0) * x ≤ x_1 ∧ x_1 < ↑(T.side 0) * x + ↑(T.side 0) ↔ x = (x_1 - 0) / ↑(T.side 0)
  simp only [three, (lat_spec V _).1, e, this]; clear * -
  --> ⊢ ∃! v, v 2 = (f 0 - 0) / ↑(T.side 0) ∧ v 1 = (f 1 - v 2 * (↑(T.b 2 1) - 512)) / ↑(T.side 1) ∧ v 0 = (f 2 - (v 1 * (↑(T.b 1 2) - 512) + v 2 * (↑(T.b 2 2) - 512))) / ↑(T.side 2)
  have this (a) (b : ℤ → ℤ) (c : ℤ → ℤ → ℤ) : ∃! v : Fin 3 → ℤ, v 2 = a ∧ v 1 = b (v 2) ∧ v 0 = c (v 1) (v 2) :=
    ⟨![c (b a) a, b a, a], by simp, by simp +contextual [funext_iff, Fin.forall_fin_succ]⟩
  exact this _ (fun x => (_ - x * _) / _) fun x y => (_ - (x * _ + y * _)) / _

theorem surface {G : (Fin 3 → ZMod K) → Box T} (H : Glued G) (q) :
    ∃ h : ℤ, ∀ a v, (∀ i < 3, pos a i = loc q i - lat T v i) → h = G (red K v) a + lat T v 3 + q 3 := by
  obtain ⟨a, v, h⟩ | h := em (∃ (a : Site T) (v : _), ∀ i < 3, pos a i = loc q i - lat T v i)
  swap; /-> h : ¬∃ a v, ∀ i < 3, ↑(pos a i) = loc q i - lat T v i -/ exact ⟨0, fun a v e => (h ⟨a, v, e⟩).elim⟩
  --> a : Site T;  v : Fin 3 → ℤ;  h : ∀ i < 3, ↑(pos a i) = loc q i - lat T v i
  refine ⟨G (red K v) a + lat T v 3 + q 3, fun a' v' h' => ?_⟩
  --> a' : Site T;  v' : Fin 3 → ℤ;  h' : ∀ i < 3, ↑(pos a' i) = loc q i - lat T v' i
  --> ⊢ ↑↑(G (red K v) a) + lat T v 3 + q 3 = ↑↑(G (red K v') a') + lat T v' 3 + q 3
  choose b d p g using H.2
  --> b : Site T → Site T;  d : Site T → Fin 3 → ℤ
  --> p : ∀ (a : Site T), ∀ i < 3, pos (b a) i < T.side i ∧ ↑(pos a i) = ↑(pos (b a) i) + lat T (d a) i
  --> g : ∀ (a : Site T) (v : Fin 3 → ZMod K), ↑↑(G v a) = ↑↑(G (v + red K (d a)) (b a)) + lat T (d a) 3
  have e : v + d a = v' + d a' := (tile V (loc q)).unique (fun i l => by have := p a i l; have := h i l; rw [lat_add]; /-> i : ℕ;  l : i < 3;  this✝ : pos (b a) i < T.side i ∧ ↑(pos a i) = ↑(pos (b a) i) + lat T (d a) i;  this : ↑(pos a i) = loc q i - lat T v i  ⊢ lat T v i + lat T (d a) i ≤ loc q i ∧ loc q i < lat T v i + lat T (d a) i + ↑(T.side i) -/ omega)
    fun i l => by have := p a' i l; have := h' i l; rw [lat_add]; /-> i : ℕ;  l : i < 3;  this✝ : pos (b a') i < T.side i ∧ ↑(pos a' i) = ↑(pos (b a') i) + lat T (d a') i;  this : ↑(pos a' i) = loc q i - lat T v' i  ⊢ lat T v' i + lat T (d a') i ≤ loc q i ∧ loc q i < lat T v' i + lat T (d a') i + ↑(T.side i) -/ omega
  have l (i) := congrArg (lat T · i) e
  --> l : ∀ (i : ℕ), lat T (v + d a) i = lat T (v' + d a') i
  simp only [lat_add] at l
  --> l : ∀ (i : ℕ), lat T v i + lat T (d a) i = lat T v' i + lat T (d a') i
  have : ∀ i < 3, pos (b a) i = pos (b a') i := fun i k => by zify; /-> i : ℕ;  k : i < 3  ⊢ ↑(pos (b a) i) = ↑(pos (b a') i) -/ linarith [l i, (p a i k).2, (p a' i k).2, h i k, h' i k]
  simp [three, pos] at this
  --> this : ↑(b a).fst.1 = ↑(b a').fst.1 ∧ ↑(b a).fst.2 = ↑(b a').fst.2 ∧ 2 * ↑(b a).snd + (↑(b a).fst.1 + ↑(b a).fst.2) % 2 = 2 * ↑(b a').snd + (↑(b a').fst.1 + ↑(b a').fst.2) % 2
  rw [g a, g a', show b a = b a' from Sigma.ext (by ext <;> omega) ((Fin.heq_ext_iff (by omega)).2 (by omega)),
    show red K v + red K (d a) = red K v' + red K (d a') by simpa [funext_iff, red] using congrArg (red K) e]
  --> ⊢ ↑↑(G (red K v' + red K (d a')) (b a')) + lat T (d a) 3 + lat T v 3 + q 3 = ↑↑(G (red K v' + red K (d a')) (b a')) + lat T (d a') 3 + lat T v' 3 + q 3
  linarith [l 3]

theorem bond (q k) : ∃ v, ∀ r ∈ [q, q + Pi.single k 1], ∃ a : Site T, ∀ i < 3, pos a i = loc r i - lat T v i := by
  obtain ⟨v, h, -⟩ := tile V fun i => min (loc q i) (loc (q + Pi.single k 1) i)
  --> v : Fin 3 → ℤ
  --> h : ∀ i < 3, lat T v i ≤ min (loc q i) (loc (q + Pi.single k 1) i) ∧ min (loc q i) (loc (q + Pi.single k 1) i) < lat T v i + ↑(T.side i)
  refine ⟨v, fun r e => site_of (fun i l => ?_) (by have := (lat_spec V v).2.1; simp [loc]; /-> r : Z4;  e : r ∈ [q, q + Pi.single k 1];  this : 2 ∣ lat T v 0 + lat T v 1 + lat T v 2  ⊢ 2 ∣ r 0 - r 1 - lat T v 0 + (r 2 - r 3 - lat T v 1) + (r 0 + r 1 - r 2 - r 3 - lat T v 2) -/ omega)⟩
  --> r : Z4;  e : r ∈ [q, q + Pi.single k 1];  i : ℕ;  l : i < 3
  --> ⊢ 0 ≤ loc r i - lat T v i ∧ loc r i - lat T v i ≤ ↑(T.side i)
  have : (loc (q + Pi.single k 1) i - loc q i).natAbs ≤ 1 := by unfold loc; /-> ⊢ ((if i = 0 then (q + Pi.single k 1) 0 - (q + Pi.single k 1) 1 else if i = 1 then (q + Pi.single k 1) 2 - (q + Pi.single k 1) 3 else (q + Pi.single k 1) 0 + (q + Pi.single k 1) 1 - (q + Pi.single k 1) 2 - (q + Pi.single k 1) 3) - if i = 0 then q 0 - q 1 else if i = 1 then q 2 - q 3 else q 0 + q 1 - q 2 - q 3).natAbs ≤ 1 -/ split_ifs <;> fin_cases k <;> simp
  clear V; grind

theorem glue {x : ℝ} (H : ∀ n K, 2 ^ n * 2 = K → ∃ t : Finset ((Fin 3 → ZMod K) → Box T), x ^ K ^ 3 ≤ #t ∧ ∀ G ∈ t, Glued G) :
    x ≤ Real.exp (Ent (T.P ·)) := by
  obtain ⟨p, s, -⟩ := Nat.one_ne_zero.ite_eq_left_iff.1 V
  --> p : ∀ i < 4, 0 < T.P i;  s : T.P 0 + T.P 1 + T.P 2 + T.P 3 = T.N
  have N0 : 0 < T.N := by have := p 0; omega
  have N1 : (0 : ℝ) < T.N := mod_cast N0
  let B : Matrix (Fin 4) (Fin 4) ℤ := .of (Fin.snoc (fun k => emb (lat T (Pi.single k 1))) 1)
  have det : B.det.natAbs = T.N := by
    refine Int.natAbs_eq_iff.2 (.inl ?_)
    --> ⊢ B.det = ↑T.N
    rw [Matrix.det_succ_column _ 3]
    --> ⊢ ∑ i, (-1) ^ (↑i + ↑3) * B i 3 * (B.submatrix i.succAbove (Fin.succAbove 3)).det = ↑T.N
    simp [Fin.sum_univ_four, Matrix.det_fin_three, B, Fin.snoc, Fin.succAbove, Fin.castLT, emb, (lat_spec V _).1, Brick.side, Brick.N]; /-> ⊢ -(↑T.w * ↑T.M2 * ((↑T.M1 + (↑(T.b 2 1) - 512) + (↑(T.b 2 2) - 512)) / 2 - ↑T.M1)) + ↑T.w * ↑T.M2 * ((↑T.M1 + (↑(T.b 2 1) - 512) + (↑(T.b 2 2) - 512)) / 2) = ↑T.M1 * ↑T.M2 * ↑T.w -/ ring
  refine (le_or_gt x 0).elim (·.trans (Real.exp_nonneg _)) fun x0 => ?_
  --> x0 : 0 < x
  rw [← Real.log_le_iff_le_exp x0, ← mul_le_mul_iff_right₀ (inv_pos.2 N1), ← Ent_smul]
  --> ⊢ (↑T.N)⁻¹ * Real.log x ≤ Ent ((↑T.N)⁻¹ • fun x => ↑(T.P ↑x))
  obtain ⟨C, c⟩ := Finite.exists_le fun a : Site T × Fin 4096 => |(a.2 - form T (pos a.1 ·) / (2 * T.N) : ℝ)|
  --> C : ℝ;  c : ∀ (i : Site T × Fin 4096), |↑↑i.2 - ↑(form T fun x => ↑(pos i.1 x)) / (2 * ↑T.N)| ≤ C
  obtain ⟨C', c'⟩ := Finite.exists_le fun a : Site T × Fin 4 => |(emb (pos a.1 ·) a.2 : ℝ)|
  --> C' : ℝ;  c' : ∀ (i : Site T × Fin 4), |↑(emb (fun x => ↑(pos i.1 x)) i.2)| ≤ C'
  rify at s
  --> s : ↑(T.P 0) + ↑(T.P 1) + ↑(T.P 2) + ↑(T.P 3) = ↑T.N
  refine le_Ent (by simp [N0, p]) (by simp [← mul_add, Fin.sum_univ_four, s, N1.ne']) B rfl (by omega) 0 C C'
    (Filter.frequently_atTop.2 fun n => ⟨2 ^ n * 2, by linarith [n.lt_two_pow_self], ?_⟩)
  --> n : ℕ
  --> ⊢ ∃ F, Real.exp ((↑T.N)⁻¹ * Real.log x * ↑B.det.natAbs * ↑(2 ^ n * 2) ^ 3 - 0 * ↑(2 ^ n * 2) ^ 2) ≤ ↑(#F) ∧ (∀ h ∈ F, IsSurf h ∧ ∀ (x : Z4), |↑(h x) - ∑ i, ((↑T.N)⁻¹ • fun x => ↑(T.P ↑x)) i * ↑(x i)| ≤ C) ∧ ∀ h ∈ F, ∀ h' ∈ F, (∀ x ∈ Prism B C' (2 ^ n * 2), h x = h' x) → h = h'
  generalize hK : 2 ^ n * 2 = K
  --> K : ℕ;  hK : 2 ^ n * 2 = K
  --> ⊢ ∃ F, Real.exp (… * ↑K ^ 3 - 0 * ↑K ^ 2) ≤ ↑(#F) ∧ … ∧ ∀ h ∈ F, ∀ h' ∈ F, (∀ x ∈ Prism B C' K, h x = h' x) → h = h'
  have : NeZero K := hK ▸ inferInstance
  obtain ⟨t, le, g⟩ := H n K hK
  --> t : Finset ((Fin 3 → ZMod K) → Box T);  le : x ^ K ^ 3 ≤ ↑(#t);  g : ∀ G ∈ t, Glued G
  choose! h e using fun G m => surface V (g G m)
  --> h : ((Fin 3 → ZMod K) → Box T) → Z4 → ℤ
  --> e : ∀ G ∈ t, ∀ (q : Z4) (a : Site T) (v : Fin 3 → ℤ), (∀ i < 3, ↑(pos a i) = loc q i - lat T v i) → h G q = ↑↑(G (red K v) a) + lat T v 3 + q 3
  have sep (X) (hX : X ∈ t) (Y) (hY : Y ∈ t) (f : ∀ x ∈ Prism B C' K, h X x = h Y x) : X = Y := by
    ext v a
    --> v : Fin 3 → ZMod K;  a : Site T  ⊢ ↑(X v a) = ↑(Y v a)
    have k : ∀ i < 3, pos a i = loc (emb (pos a ·) + ∑ k, ((v k).val : ℤ) • emb (lat T (Pi.single k 1))) i - lat T (fun k => (v k).val) i := by
      have this (f : ℕ → ℤ) (h : 2 ∣ f 0 + f 1 + f 2) : ∀ i < 3, f i = loc (emb f) i := by simp [three, loc, emb]; /-> ⊢ f 2 = (f 0 + f 1 + f 2) / 2 + ((f 0 + f 1 + f 2) / 2 - f 0) - f 1 -/ omega
      intro i l
      --> i : ℕ;  l : i < 3
      rw [this (pos a ·) (by simp [pos]; omega) i l, show lat T _ i = ∑ k, (v k).val * lat T (Pi.single k 1) i by simp [lat, Pi.single_apply]]
      --> ⊢ loc (emb fun x => ↑(pos a x)) i = … - ∑ k, ↑(v k).val * lat T (Pi.single k 1) i
      simp only [this _ (lat_spec V _).2.1 i l, loc, Fin.sum_univ_three]; split_ifs <;> dsimp <;> ring
    have := (e X hX _ _ _ k).symm.trans ((f _ ⟨Fin.snoc (fun k => (v k).val) 0, fun j => ?_, fun i => ?_⟩).trans (e Y hY _ _ _ k))
    --> this : ↑↑(X (red K fun k => ↑(v k).val) a) + lat T (fun k => ↑(v k).val) 3 + ((emb fun x => ↑(pos a x)) + ∑ k, ↑(v k).val • emb (lat T (Pi.single k 1))) 3 = ↑↑(Y (red K fun k => ↑(v k).val) a) + lat T (fun k => ↑(v k).val) 3 + ((emb fun x => ↑(pos a x)) + ∑ k, ↑(v k).val • emb (lat T (Pi.single k 1))) 3
    · unfold red at this; /-> this : ↑↑(X (fun k => ↑((fun k => ↑(v k).val) k)) a) + lat T (fun k => ↑(v k).val) 3 + … = ↑↑(Y (fun k => ↑((fun k => ↑(v k).val) k)) a) + lat T (fun k => ↑(v k).val) 3 + … -/ simpa using this
    --> j : Fin 4  ⊢ j ≠ 3 → 0 ≤ Fin.snoc (fun k => ↑(v k).val) 0 j ∧ Fin.snoc (fun k => ↑(v k).val) 0 j ≤ ↑K
    · cases j using Fin.lastCases <;> simp [ZMod.val_le, -ZMod.natCast_val]
    --> i : Fin 4
    --> ⊢ |↑(((emb fun x => ↑(pos a x)) + ∑ k, ↑(v k).val • emb (lat T (Pi.single k 1))) i) - ∑ j, Fin.snoc (fun k => ↑(v k).val) 0 j * ↑(B j i)| ≤ C'
    · rw [Fin.sum_univ_castSucc (n := 3)]; /-> ⊢ |… - (∑ i_1, Fin.snoc (fun k => ↑(v k).val) 0 i_1.castSucc * ↑(B i_1.castSucc i) + Fin.snoc (fun k => ↑(v k).val) 0 (Fin.last 3) * ↑(B (Fin.last 3) i))| ≤ C' -/ simpa [B, -Fin.reduceLast, -ZMod.natCast_val] using c' (a, i)
  classical
  refine ⟨t.image h, ?_, forall_mem_image.2 fun X m => ⟨⟨(monotone_iff_forall_covBy _).2 fun q r c => ?_, fun q => ?_⟩, fun q => ?_⟩,
    forall_mem_image.2 fun X a => forall_mem_image.2 fun Y b e => by rw [sep X a Y b e]⟩
  --> ⊢ Real.exp ((↑T.N)⁻¹ * Real.log x * ↑B.det.natAbs * ↑K ^ 3 - 0 * ↑K ^ 2) ≤ ↑(#(image h t))
  · rwa [card_image_of_injOn fun X a Y b e => sep X a Y b fun x _ => congrFun e x, det, inv_mul_eq_div, div_mul_cancel₀ _ N1.ne', zero_mul, sub_zero,
      Real.exp_mul, Real.exp_log x0, ← Nat.cast_pow, Real.rpow_natCast]
  --> X : (Fin 3 → ZMod K) → Box T;  m : X ∈ t;  q r : Z4;  c : q ⋖ r  ⊢ h X q ≤ h X r
  · obtain ⟨i, a, b⟩ := Pi.covBy_iff.1 c
    --> i : Fin 4;  a : q i ⋖ r i;  b : ∀ (j : Fin 4), j ≠ i → q j = r j
    obtain rfl : q + Pi.single i 1 = r := by ext j; /-> j : Fin 4  ⊢ (q + Pi.single i 1) j = r j -/ by_cases e : j = i <;> simp [e, b, Order.covBy_iff_add_one_eq.1 a]
    --> ⊢ h X q ≤ h X (q + Pi.single i 1)
    have := bond V q i
    --> this : ∃ v, ∀ r ∈ [q, q + Pi.single i 1], ∃ a, ∀ i < 3, ↑(pos a i) = loc r i - lat T v i
    simp only [List.forall_mem_cons] at this
    --> this : ∃ v, (∃ a, ∀ i < 3, ↑(pos a i) = loc q i - lat T v i) ∧ (∃ a, ∀ i_1 < 3, ↑(pos a i_1) = loc (q + Pi.single i 1) i_1 - lat T v i_1) ∧ ∀ x ∈ [], ∃ a, ∀ i < 3, ↑(pos a i) = loc x i - lat T v i
    obtain ⟨v, ⟨a, k⟩, ⟨b, l⟩, -⟩ := this
    --> this : NeZero K;  v : Fin 3 → ℤ;  a : Site T;  k : ∀ i < 3, ↑(pos a i) = loc q i - lat T v i
    --> b : Site T;  l : ∀ i_1 < 3, ↑(pos b i_1) = loc (q + Pi.single i 1) i_1 - lat T v i_1
    grw [e X m _ _ _ k, e X m _ _ _ l, (g X m).1 _ a b i fun j n => by rw [k j n, l j n]; unfold loc; /-> hK : 2 ^ n✝ * 2 = K;  j : ℕ;  n : j < 3  ⊢ (long) -/ split_ifs <;> dsimp <;> ring]
    --> ⊢ ↑↑(X (red K v) b) + Pi.single i 1 3 + lat T v 3 + q 3 ≤ ↑↑(X (red K v) b) + lat T v 3 + (q + Pi.single i 1) 3
    dsimp; /-> ⊢ … ≤ ↑↑(X (red K v) b) + lat T v 3 + (q 3 + Pi.single i 1 3) -/ omega
  --> X : (Fin 3 → ZMod K) → Box T;  m : X ∈ t;  q : Z4  ⊢ h X (q + 1) = h X q + 1
  all_goals obtain ⟨v, k⟩ := bond V q 0; obtain ⟨a, k⟩ := k q (by simp); rw [e X m _ _ _ k]
  --> v : Fin 3 → ℤ;  k✝ : ∀ r ∈ [q, q + Pi.single 0 1], ∃ a, ∀ i < 3, ↑(pos a i) = loc r i - lat T v i
  --> a : Site T;  k : ∀ i < 3, ↑(pos a i) = loc q i - lat T v i
  --> ⊢ h X (q + 1) = ↑↑(X (red K v) a) + lat T v 3 + q 3 + 1
  · rw [e X m _ a v fun i l => by rw [k i l]; simp [loc]; ring_nf]; /-> ⊢ ↑↑(X (red K v) a) + lat T v 3 + (q + 1) 3 = ↑↑(X (red K v) a) + lat T v 3 + q 3 + 1 -/ simp [add_assoc]
  --> v : Fin 3 → ℤ;  k✝ : ∀ r ∈ [q, q + Pi.single 0 1], ∃ a, ∀ i < 3, ↑(pos a i) = loc r i - lat T v i
  --> a : Site T;  k : ∀ i < 3, ↑(pos a i) = loc q i - lat T v i
  --> ⊢ |↑(↑↑(X (red K v) a) + lat T v 3 + q 3) - ∑ i, ((↑T.N)⁻¹ • fun x => ↑(T.P ↑x)) i * ↑(q i)| ≤ C
  refine (congrArg abs ?_).trans_le (c (a, X (red K v) a))
  --> ⊢ … = ↑↑(a, X (red K v) a).2 - ↑(form T fun x => ↑(pos (a, X (red K v) a).1 x)) / (2 * ↑T.N)
  have := (lat_spec V v).2.2
  --> this : form T (lat T v) = 2 * ↑T.N * lat T v 3
  simp [form, three.1 k, loc, Fin.sum_univ_four] at this ⊢
  --> this : ↑(T.P 0) * (lat T v 2 + lat T v 1 + lat T v 0) + ↑(T.P 1) * (lat T v 2 + lat T v 1 - lat T v 0) + 2 * ↑(T.P 2) * lat T v 1 = 2 * ↑T.N * lat T v 3
  --> ⊢ (long)
  rify at this; field_simp; /-> this : ↑(T.P 0) * (↑(lat T v 2) + ↑(lat T v 1) + ↑(lat T v 0)) + ↑(T.P 1) * (↑(lat T v 2) + ↑(lat T v 1) - ↑(lat T v 0)) + 2 * ↑(T.P 2) * ↑(lat T v 1) = 2 * ↑T.N * ↑(lat T v 3)  ⊢ (long) -/ linear_combination -this - 2 * q 3 * s

end
end SP.BK

end

section -- Brick.Draw



/-! Each outcome of a sequence of draws has mean weight at most 1. -/

namespace SP.BK
open Finset _root_.Src Lang
noncomputable section
variable {S : Set (ℕ × ℕ)} {n p : ℕ}

def gain (e : ℕ) : ℝ := Real.exp (bkGain (e % 16384) / 2 ^ 32)

def hit (h e : ℕ) : ℝ := if bkHeight e = h then gain e else 0

@[simp] theorem gain_nonneg (e) : 0 ≤ gain e := Real.exp_nonneg _

@[simp] theorem hit_nonneg (h e) : 0 ≤ hit h e := by unfold hit gain; /-> ⊢ 0 ≤ if bkHeight e = h then Real.exp (↑(bkGain (e % 16384)) / 2 ^ 32) else 0 -/ positivity

theorem reads_past (F : ℕ → (ℕ → ℕ) → ℕ → ℕ) {u : ℕ → Src → ℕ} (h : ∀ i < n, Reads S (u i)) : Reads S fun ω => past (fix fun H i => F (u i ω) H i) n :=
  .of_finset (range n) (by simpa using h) fun _ _ e => past_congr fun i l => by
    --> ⊢ fix (fun H i => F (u i x✝¹) H i) i = fix (fun H i => F (u i x✝) H i) i
    induction i using Nat.strong_induction_on with | _ i ih => rw [fix_eq, fix_eq, e i (by simpa), past_congr fun j k => ih j k (k.trans l)]

def Drawn (S : Set (ℕ × ℕ)) (p : ℕ) (e : Src → ℕ) : Prop := ∃ r, Reads S r ∧ ∀ ω, e ω = bkDraw (r ω) (ω.U p)

theorem drawn_fix (d : ℕ → ℕ) (r : (ℕ → ℕ) → ℕ → ℕ) {u : ℕ → Src → ℕ} (h : ∀ i < n, Reads S (u i)) (k : d n ≠ 0) (e : ∀ ω, u n ω = ω.U p) :
    Drawn S p fun ω => fix (fun H i => if d i = 0 then r H i else bkDraw (r H i) (u i ω)) n :=
  ⟨_, (reads_past (fun u H i => if d i = 0 then r H i else bkDraw (r H i) u) h).map (r · n), fun ω => by dsimp only; /-> ⊢ fix (fun H i => if d i = 0 then r H i else bkDraw (r H i) (u i ω)) n = bkDraw (r (past (fix fun H i => if d i = 0 then r H i else bkDraw (r H i) (u i ω)) n) n) (ω.U p) -/ rw [fix_eq, if_neg k, e]⟩

def price (x : ℕ) : ℝ := if x < 2 ^ 50 then Real.exp (x / 2 ^ 32) else 0

theorem price_gain (e) : price (bkGain (e % 16384)) = gain e := if_pos (by simp [bkGain])

theorem weight_eq (f) : bkWeight n f = ∏ i ∈ range n, price (f i) := by
  norm_num [bkWeight, price, prod_ite_zero, Nat.shiftRight_eq_div_pow, sum_div, Real.exp_sum]

def Good (D : Mason) (face : ℕ → ℕ) (G : Box D.T) : Prop := Rises G ∧ ∀ a, ∀ i < D.C.n, (∀ k < 3, D.C.point i k = pos a k) → G a + 1536 = face i

def Z (D : Mason) (face : ℕ → ℕ) : ℝ := ∑ G, ind (Good D face G)

variable {D : Mason}

def slot (D : Mason) (a : Site D.T) : ℕ := D.F.slot a.1.1 a.1.2 a.2

def pass (D : Mason) (rule : (ℕ → ℕ) → ℕ → ℕ → ℕ) (p : ℕ) (ω : Src) := bkPass D.F rule fun k => if k < D.F.size * D.F.rows then ω.U (p + k) else 0

def heights (D : Mason) (H : ℕ → ℕ) : Box D.T := fun a => ⟨bkHeight (H (slot D a)), Nat.mod_lt _ (by simp)⟩

@[simp] theorem weight_nonneg (face H) : 0 ≤ D.weight face H := by simp only [Mason.weight, bkWeight]; /-> ⊢ 0 ≤ if (∑ x ∈ range D.C.n, if bkHeight (H (D.F.slot (D.C.point x 0) (D.C.point x 1) (D.C.point x 2 / 2))) + 1536 = face x then 0 else 1) = 0 then if ∑ x ∈ range ((D.T.M1 + 1) * (D.T.M2 + 1)), bkLine D.T D.F H (x / (D.T.M2 + 1)) (x % (D.T.M2 + 1)) >>> 50 = 0 then Real.exp (↑(∑ x ∈ range ((D.T.M1 + 1) * (D.T.M2 + 1)), bkLine D.T D.F H (x / (D.T.M2 + 1)) (x % (D.T.M2 + 1))) / ↑(2 ^ 32)) else 0 else 0 -/ positivity

theorem weight_le (face H) : D.weight face H ≤ ind (Good D face (heights D H)) * ∏ a, gain (H (slot D a)) := by
  classical
  simp only [Mason.weight, weight_eq, price, prod_ite_zero, mem_range]
  --> ⊢ (if (∑ x ∈ range D.C.n, if bkHeight (H (D.F.slot (D.C.point x 0) (D.C.point x 1) (D.C.point x 2 / 2))) + 1536 = face x then 0 else 1) = 0 then if ∀ i < (D.T.M1 + 1) * (D.T.M2 + 1), bkLine D.T D.F H (i / (D.T.M2 + 1)) (i % (D.T.M2 + 1)) < 2 ^ 50 then ∏ i ∈ range ((D.T.M1 + 1) * (D.T.M2 + 1)), Real.exp (↑(bkLine D.T D.F H (i / (D.T.M2 + 1)) (i % (D.T.M2 + 1))) / 2 ^ 32) else 0 else 0) ≤ …
  split_ifs with f m <;> try exact mul_nonneg ind_nonneg (prod_nonneg (by simp))
  --> f : (∑ x ∈ range D.C.n, if bkHeight (H (D.F.slot (D.C.point x 0) (D.C.point x 1) (D.C.point x 2 / 2))) + 1536 = face x then 0 else 1) = 0
  --> m : ∀ i < (D.T.M1 + 1) * (D.T.M2 + 1), bkLine D.T D.F H (i / (D.T.M2 + 1)) (i % (D.T.M2 + 1)) < 2 ^ 50
  --> ⊢ ∏ i ∈ range ((D.T.M1 + 1) * (D.T.M2 + 1)), Real.exp (↑(bkLine D.T D.F H (i / (D.T.M2 + 1)) (i % (D.T.M2 + 1))) / 2 ^ 32) ≤ ind (Good D face (heights D H)) * ∏ a, gain (H (slot D a))
  replace m (j : Fin (D.T.M1 + 1) × Fin (D.T.M2 + 1)) : bkLine D.T D.F H j.1 j.2 < 2 ^ 50 := by
    obtain ⟨i, rfl⟩ := finProdFinEquiv.symm.surjective j; /-> i : Fin ((D.T.M1 + 1) * (D.T.M2 + 1))  ⊢ bkLine D.T D.F H ↑(finProdFinEquiv.symm i).1 ↑(finProdFinEquiv.symm i).2 < 2 ^ 50 -/ exact m i i.2
  replace m (a : Site D.T) := (ite_ne_right_iff.1 ((single_le_sum (fun _ _ => Nat.zero_le _) (mem_range.2 a.2.2)).trans_lt (m a.1)).ne).1
  rw [ind_eq, if_pos, one_mul, Fintype.prod_sigma, ← finProdFinEquiv.symm.prod_comp, prod_range]
  --> ⊢ ∏ i, Real.exp (↑(bkLine D.T D.F H (↑i / (D.T.M2 + 1)) (↑i % (D.T.M2 + 1))) / 2 ^ 32) ≤ ∏ i, ∏ y, gain (H (slot D ⟨finProdFinEquiv.symm i, y⟩))
  · refine (prod_congr rfl fun j _ => ?_).le
    --> j : Fin ((D.T.M1 + 1) * (D.T.M2 + 1));  x✝ : j ∈ univ
    --> ⊢ Real.exp (↑(bkLine D.T D.F H (↑j / (D.T.M2 + 1)) (↑j % (D.T.M2 + 1))) / 2 ^ 32) = ∏ y, gain (H (slot D ⟨finProdFinEquiv.symm j, y⟩))
    simp only [bkLine, Nat.cast_sum, sum_div, Real.exp_sum, prod_range]
    exact prod_congr rfl fun l _ => congrArg (fun n : ℕ => Real.exp (n / _)) (if_pos (m ⟨finProdFinEquiv.symm j, l⟩))
  --> ⊢ Good D face (heights D H)
  refine ⟨fun a b k e => ?_, fun a i l e => ?_⟩ <;> simp [three, pos, loc] at e
  --> a b : Site D.T;  k : Fin 4
  --> e : ↑↑b.fst.1 = ↑↑a.fst.1 + (Pi.single k 1 0 - Pi.single k 1 1) ∧ ↑↑b.fst.2 = ↑↑a.fst.2 + (Pi.single k 1 2 - Pi.single k 1 3) ∧ 2 * ↑↑b.snd + (↑↑b.fst.1 + ↑↑b.fst.2) % 2 = 2 * ↑↑a.snd + (↑↑a.fst.1 + ↑↑a.fst.2) % 2 + (Pi.single k 1 0 + Pi.single k 1 1 - Pi.single k 1 2 - Pi.single k 1 3)
  --> ⊢ ↑↑(heights D H a) ≤ ↑↑(heights D H b) + Pi.single k 1 3
  · specialize m a; clear f
    have c {x y l} (h : x = b.1.1.1 ∧ y = b.1.2.1 ∧ l = b.2.1) : D.F.slot x y l = slot D b := by simp only [h, slot]
    dsimp only [heights] at m ⊢
    --> ⊢ ↑(bkHeight (H (slot D a))) ≤ ↑(bkHeight (H (slot D b))) + Pi.single k 1 3
    fin_cases k <;> simp at e ⊢
    --> e : ↑↑b.fst.1 = ↑↑a.fst.1 + 1 ∧ ↑b.fst.2 = ↑a.fst.2 ∧ … = … + 1
    --> ⊢ bkHeight (H (slot D a)) ≤ bkHeight (H (slot D b))
    · exact ((m.1.resolve_left (by omega)).1.resolve_left (by omega)).trans_eq (by rw [c (by omega)])
    --> e : ↑↑b.fst.1 = ↑↑a.fst.1 + -1 ∧ ↑b.fst.2 = ↑a.fst.2 ∧ … = … + 1
    --> ⊢ bkHeight (H (slot D a)) ≤ bkHeight (H (slot D b))
    · exact ((m.1.resolve_left (by omega)).2.resolve_left (by omega)).trans_eq (by rw [c (by omega)])
    --> e : ↑b.fst.1 = ↑a.fst.1 ∧ ↑↑b.fst.2 = ↑↑a.fst.2 + 1 ∧ … = … + -1
    --> ⊢ bkHeight (H (slot D a)) ≤ bkHeight (H (slot D b))
    · exact ((m.2.resolve_left (by omega)).1.resolve_left (by omega)).trans_eq (by rw [c (by omega)])
    --> e : ↑b.fst.1 = ↑a.fst.1 ∧ ↑↑b.fst.2 = ↑↑a.fst.2 + -1 ∧ … = … + -1
    --> ⊢ ↑(bkHeight (H (slot D a))) ≤ ↑(bkHeight (H (slot D b))) + 1
    · exact Int.ofNat_le.2 (((m.2.resolve_left (by omega)).2.resolve_left (by omega)).trans_eq (by rw [c (by omega)]))
  --> a : Site D.T;  i : ℕ;  l : i < D.C.n
  --> e : D.C.point i 0 = ↑a.fst.1 ∧ D.C.point i 1 = ↑a.fst.2 ∧ D.C.point i 2 = 2 * ↑a.snd + (↑a.fst.1 + ↑a.fst.2) % 2
  --> ⊢ ↑(heights D H a) + 1536 = face i
  simp at f
  --> f : ∀ i < D.C.n, bkHeight (H (D.F.slot (D.C.point i 0) (D.C.point i 1) (D.C.point i 2 / 2))) + 1536 = face i
  simp [← f i l, e, heights, slot, Nat.mul_add_div]

theorem covered (V : D.valid = 1) (a : Site D.T) : let s := slot D a; let j := s / D.F.size; let k := s % D.F.size
    (s < D.F.size * D.F.rows ∧ D.F.drawn j k ≠ 0 ∧ D.F.site j k 0 = a.1.1 ∧ D.F.site j k 1 = a.1.2 ∧ D.F.site j k 2 = a.2) ∧
    ((∀ k < 3, pos a k < D.T.side k) ∨ ∃ i < D.C.n, ∀ k < 3, D.C.point i k = pos a k) := by
  have := Nat.one_ne_zero.ite_eq_left_iff.1 ((Nat.one_ne_zero.ite_eq_left_iff.1 V).2.2.2 _ a.1.1.2 _ a.1.2.2) _ a.2.2
  dsimp only at this; split_ifs at this with h k l <;> refine ⟨by simpa [slot] using h, ?_⟩
  --> k : ↑a.fst.1 < D.T.M1 ∧ ↑a.fst.2 < D.T.M2 ∧ ↑a.snd < D.T.w;  this : 1 = 1
  --> ⊢ (∀ k < 3, pos a k < D.T.side k) ∨ ∃ i < D.C.n, ∀ k < 3, D.C.point i k = pos a k
  exacts [.inl (by simp [three, pos, Brick.side]; omega), .inr ⟨_, l.1, three.2 l.2⟩]

variable (F : Brick.Shell.Facts)
include F

theorem Ex_hit (h r p) : Ex (fun ω => hit h (bkDraw r (ω.U p))) ≤ 1 := by
  have e (u) : hit h (bkDraw r u) = if u < 2 * bkOdds (r % 16384) then hit h r else hit h ((r ^^^ 16383) + 2 ^ 52) := by
    unfold bkDraw below; /-> ⊢ hit h (have bit := if bkOdds (r % 16384) < u >>> 1 + 1 then 1 else 0; (r ^^^ bit * 16383) + bit <<< 52) = … -/ split_ifs <;> first | omega | simp
  have a : (r ^^^ 16383) >>> 52 = r >>> 52 := by simp [Nat.shiftRight_xor_distrib]
  have b : ((r ^^^ 16383) + 2 ^ 52) % 16384 ^^^ 16383 = r % 16384 := by
    rw [show (_ + 2 ^ 52) % 16384 = (r ^^^ 16383) % 2 ^ 14 by omega, Nat.xor_mod_two_pow]; /-> ⊢ r % 2 ^ 14 ^^^ 16383 % 2 ^ 14 ^^^ 16383 = r % 16384 -/ simp
  replace a : bkHeight ((r ^^^ 16383) + 2 ^ 52) ≠ bkHeight r := by unfold bkHeight; /-> ⊢ ((r ^^^ 16383) + 2 ^ 52) >>> 52 % 4096 ≠ r >>> 52 % 4096 -/ omega
  generalize (r ^^^ 16383) + 2 ^ 52 = s at *
  --> s : ℕ;  e : ∀ (u : ℕ), hit h (bkDraw r u) = if u < 2 * bkOdds (r % 16384) then hit h r else hit h s
  --> b : s % 16384 ^^^ 16383 = r % 16384;  a : bkHeight s ≠ bkHeight r
  have k (n m) (x y : ℝ) : ∑ u ∈ range n, (if u < m then x else y) = (min n m : ℕ) * x + (n - m : ℕ) * y := by simp [sum_ite, range_eq_Ico, -Nat.Ico_zero_eq_range]
  have f (r n : ℕ) (h : n ≤ 2 * max (bkOdds (r % 16384)) (2 ^ 63 - bkOdds (r % 16384 ^^^ 16383))) : n * gain r ≤ 2 ^ 64 := by
    have := F.1 _ (r.mod_lt (by simp))
    --> this : ↑(max (bkOdds (r % 16384)) (2 ^ 63 - bkOdds (r % 16384 ^^^ 16383))) * Real.exp (↑(bkGain (r % 16384)) / ↑(2 ^ 32)) ≤ ↑(2 ^ 63)
    grw [gain, h]; norm_num at this ⊢; /-> this : max ↑(bkOdds (r % 16384)) ↑(9223372036854775808 - bkOdds (r % 16384 ^^^ 16383)) * Real.exp (↑(bkGain (r % 16384)) / 4294967296) ≤ 9223372036854775808  ⊢ 2 * max ↑(bkOdds (r % 16384)) ↑(9223372036854775808 - bkOdds (r % 16384 ^^^ 16383)) * Real.exp (↑(bkGain (r % 16384)) / 4294967296) ≤ 18446744073709551616 -/ linarith
  rw [Ex_U p fun u => hit h (bkDraw r u), div_le_one (by simp)]; simp only [e, k]; unfold hit
  --> ⊢ ((↑(min (2 ^ 64) (2 * bkOdds (r % 16384))) * if bkHeight r = h then gain r else 0) + ↑(2 ^ 64 - 2 * bkOdds (r % 16384)) * if bkHeight s = h then gain s else 0) ≤ 2 ^ 64
  split_ifs <;> try simp only [mul_zero, add_zero, zero_add]
  --> h✝¹ : bkHeight r = h;  h✝ : bkHeight s = h
  --> ⊢ ↑(min (2 ^ 64) (2 * bkOdds (r % 16384))) * gain r + ↑(2 ^ 64 - 2 * bkOdds (r % 16384)) * gain s ≤ 2 ^ 64
  exacts [by omega, f _ _ (by omega), f _ _ (by rw [b]; omega), by simp]

theorem draws {ι : Type} {I : Finset ι} {π : ι → ℕ} (inj : π.Injective) (rank : ι → ℕ) {e : ι → Src → ℕ}
    (d : ∀ i ∈ I, Drawn {x | ∀ j, x.1 = π j → rank j < rank i} (π i) (e i)) (h : ι → ℕ) :
    Reads .univ (fun ω => ∏ i ∈ I, hit (h i) (e i ω)) ∧ Ex (fun ω => ∏ i ∈ I, hit (h i) (e i ω)) ≤ 1 := by
  classical
  induction I using induction_on_max_value rank with
  --> d : ∀ i ∈ ∅, Drawn {x | ∀ (j : ι), x.1 = π j → rank j < rank i} (π i) (e i)
  --> ⊢ (Reads Set.univ fun ω => ∏ i ∈ ∅, hit (h i) (e i ω)) ∧ (Ex fun ω => ∏ i ∈ ∅, hit (h i) (e i ω)) ≤ 1
  | empty => simp [Reads.const]
  | insert a I n l ih =>
    --> a : ι;  n : a ∉ I;  l : ∀ x ∈ I, rank x ≤ rank a
    --> ih : (∀ i ∈ I, Drawn {x | ∀ (j : ι), x.1 = π j → rank j < rank i} (π i) (e i)) → (Reads Set.univ fun ω => ∏ i ∈ I, hit (h i) (e i ω)) ∧ (Ex fun ω => ∏ i ∈ I, hit (h i) (e i ω)) ≤ 1
    --> d : ∀ i ∈ insert a I, Drawn {x | ∀ (j : ι), x.1 = π j → rank j < rank i} (π i) (e i)
    --> ⊢ (Reads Set.univ fun ω => ∏ i ∈ insert a I, hit (h i) (e i ω)) ∧ (Ex fun ω => ∏ i ∈ insert a I, hit (h i) (e i ω)) ≤ 1
    rw [forall_mem_insert] at d
    --> d : Drawn {x | ∀ (j : ι), x.1 = π j → rank j < rank a} (π a) (e a) ∧ ∀ x ∈ I, Drawn {x_1 | ∀ (j : ι), x_1.1 = π j → rank j < rank x} (π x) (e x)
    obtain ⟨⟨r, R, k⟩, d⟩ := d
    --> d : ∀ x ∈ I, Drawn {x_1 | ∀ (j : ι), x_1.1 = π j → rank j < rank x} (π x) (e x);  r : Src → ℕ
    --> R : Reads {x | ∀ (j : ι), x.1 = π j → rank j < rank a} r
    --> k : ∀ (ω : Src), e a ω = bkDraw (r ω) (ω.U (π a))
    replace R := R.mono (T := {x | x.1 ≠ π a}) fun _ h e => (h _ e).false
    --> R : Reads {x | x.1 ≠ π a} r
    have W : Reads {x | x.1 ≠ π a} fun ω => ∏ i ∈ I, hit (h i) (e i ω) := .of_finset I (fun i m => by
      --> i : ι;  m : i ∈ I  ⊢ Reads {x | x.1 ≠ π a} fun x => hit (h i) (e i x)
      obtain ⟨r, R, k⟩ := d i m
      --> k✝ : ∀ (ω : Src), e a ω = bkDraw (r✝ ω) (ω.U (π a));  R✝ : Reads {x | x.1 ≠ π a} r✝
      --> R : Reads {x | ∀ (j : ι), x.1 = π j → rank j < rank i} r
      --> k : ∀ (ω : Src), e i ω = bkDraw (r ω) (ω.U (π i))
      exact (funext k ▸ (R.mono fun _ h e => (h _ e).not_ge (l i m)).map₂ (.U fun _ e => n (inj e ▸ m)) _ : Reads _ (e i)).map _) fun _ _ => prod_congr rfl
    simp only [prod_insert n, k]
    --> ⊢ (Reads Set.univ fun ω => hit (h a) (bkDraw (r ω) (ω.U (π a))) * ∏ i ∈ I, hit (h i) (e i ω)) ∧ (Ex fun ω => hit (h a) (bkDraw (r ω) (ω.U (π a))) * ∏ i ∈ I, hit (h i) (e i ω)) ≤ 1
    refine ⟨((R.pair W).mono (by simp)).map₂ (.U (by simp)) fun x u => hit _ (bkDraw x.1 u) * x.2, ?_⟩
    --> ⊢ (Ex fun ω => hit (h a) (bkDraw (r ω) (ω.U (π a))) * ∏ i ∈ I, hit (h i) (e i ω)) ≤ 1
    refine (Ex_bind (R.pair W) (fun x ω => hit _ (bkDraw x.1 (ω.U _)) * x.2)
      (fun _ => (Reads.U (S := {x | x.1 = π a}) fun _ => rfl).of fun _ _ e => by rw [e]) (by simp)).trans_le ((ih d).2.trans' ?_)
    --> ⊢ (Ex fun ω => Ex fun ω_1 => hit (h a) (bkDraw (r ω, ∏ i ∈ I, hit (h i) (e i ω)).1 (ω_1.U (π a))) * (r ω, ∏ i ∈ I, hit (h i) (e i ω)).2) ≤ Ex fun ω => ∏ i ∈ I, hit (h i) (e i ω)
    simp only [Ex_mul_const]
    --> ⊢ (Ex fun ω => (Ex fun ω_1 => hit (h a) (bkDraw (r ω) (ω_1.U (π a)))) * ∏ i ∈ I, hit (h i) (e i ω)) ≤ …
    exact Ex_mono' W (fun _ => mul_nonneg (Ex_nonneg (by simp)) (prod_nonneg (by simp))) fun _ => mul_le_of_le_one_left (prod_nonneg (by simp)) (Ex_hit F ..)

omit F in
theorem Ex_le_sum {ι : Type} {I : Finset ι} {w : Src → ℝ} {c : ι → Prop} {f : ι → Src → ℝ} (h : ∀ i, Reads .univ (f i) ∧ Ex (f i) ≤ 1) (w0 : ∀ ω, 0 ≤ w ω)
    (l : ∀ ω, w ω ≤ ∑ i ∈ I, ind (c i) * f i ω) : Ex w ≤ ∑ i ∈ I, ind (c i) := by
  have r (i) (_ : i ∈ I) := (h i).1.map (ind (c i) * ·)
  --> r : ∀ i ∈ I, Reads Set.univ fun ω => ind (c i) * f i ω
  grw [Ex_mono' (.of_finset I r fun _ _ => sum_congr rfl) w0 l, Ex_sum r]
  --> ⊢ (∑ i ∈ I, Ex fun ω => ind (c i) * f i ω) ≤ ∑ i ∈ I, ind (c i)
  exact sum_le_sum fun i _ => (Ex_const_mul ..).trans_le (mul_le_of_le_one_right ind_nonneg (h i).2)

theorem Ex_pass (V : D.valid = 1) (face rule p) : Ex (fun ω => D.weight face (pass D rule p ω)) ≤ Z D face := by
  have c (a) := (covered V a).1
  --> c : ∀ (a : Site D.T), slot D a < D.F.size * D.F.rows ∧ D.F.drawn (slot D a / D.F.size) (slot D a % D.F.size) ≠ 0 ∧ D.F.site (slot D a / D.F.size) (slot D a % D.F.size) 0 = ↑a.fst.1 ∧ D.F.site (slot D a / D.F.size) (slot D a % D.F.size) 1 = ↑a.fst.2 ∧ D.F.site (slot D a / D.F.size) (slot D a % D.F.size) 2 = ↑a.snd
  refine Ex_le_sum (fun G => draws F (I := univ) (π := (p + slot D ·)) (e := fun a ω => pass D rule p ω (slot D a)) (fun a b e => ?_) (slot D)
    (fun a _ => drawn_fix _ _ (fun _ _ => ?_) (c a).2.1 (by simp [Nat.div_add_mod, (c a).1])) (G ·)) (by simp) fun ω => (weight_le ..).trans ?_
  --> G : Box D.T;  a b : Site D.T;  e : (fun x => p + slot D x) a = (fun x => p + slot D x) b  ⊢ a = b
  · have := c a; have := c b
    --> this✝ : slot D a < D.F.size * D.F.rows ∧ D.F.drawn (slot D a / D.F.size) (slot D a % D.F.size) ≠ 0 ∧ D.F.site (slot D a / D.F.size) (slot D a % D.F.size) 0 = ↑a.fst.1 ∧ D.F.site (slot D a / D.F.size) (slot D a % D.F.size) 1 = ↑a.fst.2 ∧ D.F.site (slot D a / D.F.size) (slot D a % D.F.size) 2 = ↑a.snd
    --> this : slot D b < D.F.size * D.F.rows ∧ D.F.drawn (slot D b / D.F.size) (slot D b % D.F.size) ≠ 0 ∧ D.F.site (slot D b / D.F.size) (slot D b % D.F.size) 0 = ↑b.fst.1 ∧ D.F.site (slot D b / D.F.size) (slot D b % D.F.size) 1 = ↑b.fst.2 ∧ D.F.site (slot D b / D.F.size) (slot D b % D.F.size) 2 = ↑b.snd
    rw [add_right_inj] at e; simp only [e] at *
    --> e : True;  this : slot D b < D.F.size * D.F.rows ∧ … ∧ … = ↑a.fst.1 ∧ … = ↑a.fst.2 ∧ … = ↑a.snd
    exact Sigma.ext (by ext <;> omega) ((Fin.heq_ext_iff (by omega)).2 (by omega))
  --> G : Box D.T;  a : Site D.T;  x✝² : a ∈ univ;  x✝ : x✝¹ < slot D a
  --> ⊢ Reads {x | ∀ (j : Site D.T), x.1 = p + slot D j → slot D j < slot D a} fun ω => (fun k => if k < D.F.size * D.F.rows then ω.U (p + k) else 0) (D.F.size * (x✝¹ / D.F.size) + x✝¹ % D.F.size)
  · simp only [Nat.div_add_mod]; split_ifs; /-> h✝ : x✝¹ < D.F.size * D.F.rows  ⊢ Reads {x | ∀ (j : Site D.T), x.1 = p + slot D j → slot D j < slot D a} fun ω => ω.U (p + x✝¹) -/ exacts [.U (by simp; omega), .const _]
  --> ω : Src
  --> ⊢ ind (Good D face (heights D (pass D rule p ω))) * ∏ a, gain (pass D rule p ω (slot D a)) ≤ ∑ i, ind (Good D face i) * ∏ i_1, hit (↑(i i_1)) (pass D rule p ω (slot D i_1))
  refine le_trans ?_ (single_le_sum (fun _ _ => mul_nonneg ind_nonneg (prod_nonneg (by simp))) (mem_univ (heights D (pass D rule p ω))))
  --> ⊢ … ≤ ind (Good D face (heights D (pass D rule p ω))) * ∏ i, hit (↑(heights D (pass D rule p ω) i)) (pass D rule p ω (slot D i))
  simp [hit, heights]

end
end SP.BK

end

section -- Brick.Sid


/-! Sidorenko's inequality for tori. -/

namespace SP.LT
open Finset
open scoped BigOperators

section
variable {Ω I J : Type} [Fintype Ω] [Fintype I] [DecidableEq I] [Fintype J] [DecidableEq J] {d K : ℕ} [NeZero K]

theorem sum_paths [DecidableEq Ω] (M : Matrix Ω Ω ℝ) (K : ℕ) (F : Matrix Ω Ω ℝ) :
    ∑ z : Fin (K + 1) → Ω, (∏ i : Fin K, M (z i.castSucc) (z i.succ)) * F (z (.last K)) (z 0) = (F * M ^ K).trace := by
  induction K generalizing F with
  --> ⊢ ∑ z, (∏ i, M (z i.castSucc) (z i.succ)) * F (z (Fin.last 0)) (z 0) = (F * M ^ 0).trace
  | zero => exact Fintype.sum_equiv (.funUnique (Fin 1) Ω) _ _ (by simp)
  | succ K ih =>
    --> ih : ∀ (F : Matrix Ω Ω ℝ), ∑ z, (∏ i, M (z i.castSucc) (z i.succ)) * F (z (Fin.last K)) (z 0) = (F * M ^ K).trace
    --> ⊢ ∑ z, (∏ i, M (z i.castSucc) (z i.succ)) * F (z (Fin.last (K + 1))) (z 0) = (F * M ^ (K + 1)).trace
    rw [pow_succ', ← mul_assoc, ← ih, ← (Fin.consEquiv _).sum_comp, Fintype.sum_prod_type_right]
    --> ⊢ ∑ y, ∑ x, (∏ i, M ((Fin.consEquiv fun i => Ω) (x, y) i.castSucc) ((Fin.consEquiv fun i => Ω) (x, y) i.succ)) * F ((Fin.consEquiv fun i => Ω) (x, y) (Fin.last (K + 1))) ((Fin.consEquiv fun i => Ω) (x, y) 0) = ∑ z, (∏ i, M (z i.castSucc) (z i.succ)) * (F * M) (z (Fin.last K)) (z 0)
    simp [Fin.prod_univ_succ, Matrix.mul_apply, mul_comm, sum_mul, mul_assoc]

theorem sum_cycles [DecidableEq Ω] (M : Matrix Ω Ω ℝ) : ∑ z : ZMod K → Ω, ∏ i, M (z i) (z (i + 1)) = (M ^ K).trace := by
  obtain ⟨K, rfl⟩ := Nat.exists_eq_add_one.2 (NeZero.pos K)
  --> ⊢ ∑ z, ∏ i, M (z i) (z (i + 1)) = (M ^ (K + 1)).trace
  show ∑ z : Fin (K + 1) → Ω, ∏ i, M (z i) (z (i + 1)) = _
  simp [pow_succ', ← sum_paths, Fin.prod_univ_castSucc]

theorem doubling [DecidableEq Ω] [Nonempty Ω] (a : Ω → Ω → ℝ) (h : ∀ x y, 0 ≤ a x y) (j : ℕ) : ∃ b : Ω → Ω → ℝ,
    (Matrix.of fun x y => a x y ^ 2) ^ 2 ^ j = .of (fun x y => b x y ^ 2) ∧
    (𝔼 x, ∑ y, a x y * a y x) ^ 2 ^ j ≤ 𝔼 x, ∑ y, b x y * b y x := by
  induction j with
  --> ⊢ ∃ b, ((Matrix.of fun x y => a x y ^ 2) ^ 2 ^ 0 = Matrix.of fun x y => b x y ^ 2) ∧ (𝔼 x, ∑ y, a x y * a y x) ^ 2 ^ 0 ≤ 𝔼 x, ∑ y, b x y * b y x
  | zero => exact ⟨a, by simp⟩
  | succ j ih =>
    --> ih : ∃ b, ((Matrix.of fun x y => a x y ^ 2) ^ 2 ^ j = Matrix.of fun x y => b x y ^ 2) ∧ (𝔼 x, ∑ y, a x y * a y x) ^ 2 ^ j ≤ 𝔼 x, ∑ y, b x y * b y x
    --> ⊢ ∃ b, ((Matrix.of fun x y => a x y ^ 2) ^ 2 ^ (j + 1) = Matrix.of fun x y => b x y ^ 2) ∧ (𝔼 x, ∑ y, a x y * a y x) ^ 2 ^ (j + 1) ≤ 𝔼 x, ∑ y, b x y * b y x
    obtain ⟨b, e, l⟩ := ih
    --> b : Ω → Ω → ℝ;  e : (Matrix.of fun x y => a x y ^ 2) ^ 2 ^ j = Matrix.of fun x y => b x y ^ 2
    --> l : (𝔼 x, ∑ y, a x y * a y x) ^ 2 ^ j ≤ 𝔼 x, ∑ y, b x y * b y x
    refine ⟨fun x z => √(∑ y, (b x y * b y z) ^ 2), ?_, ?_⟩ <;> rw [pow_succ 2, pow_mul]
    --> ⊢ ((Matrix.of fun x y => a x y ^ 2) ^ 2 ^ j) ^ 2 = Matrix.of fun x y => (fun x z => √(∑ y, (b x y * b y z) ^ 2)) x y ^ 2
    · ext x z
      --> x z : Ω  ⊢ (… ^ 2) x z = Matrix.of (fun x y => …) x z
      rw [e, sq, Matrix.mul_apply, Matrix.of_apply, Real.sq_sqrt (by positivity)]
      --> ⊢ ∑ j, Matrix.of (fun x y => b x y ^ 2) x j * Matrix.of (fun x y => b x y ^ 2) j z = ∑ y, (b x y * b y z) ^ 2
      simp [mul_pow]
    --> ⊢ ((𝔼 x, ∑ y, a x y * a y x) ^ 2 ^ j) ^ 2 ≤ 𝔼 x, ∑ y, (fun x z => √(∑ y, (b x y * b y z) ^ 2)) x y * (fun x z => √(∑ y, (b x y * b y z) ^ 2)) y x
    refine (pow_le_pow_left₀ (pow_nonneg (expect_nonneg fun _ _ => sum_nonneg fun _ _ => mul_nonneg (h ..) (h ..)) _) l 2).trans ?_
    --> ⊢ (𝔼 x, ∑ y, b x y * b y x) ^ 2 ≤ …
    have := expect_mul_sq_le_sq_mul_sq univ (fun x => ∑ y, b x y * b y x) 1
    --> this : (𝔼 i, (∑ y, b i y * b y i) * 1 i) ^ 2 ≤ (𝔼 i, (∑ y, b i y * b y i) ^ 2) * 𝔼 i, 1 i ^ 2
    simp only [Pi.one_apply, mul_one, one_pow, Fintype.expect_const] at this
    --> this : (𝔼 i, ∑ y, b i y * b y i) ^ 2 ≤ 𝔼 i, (∑ y, b i y * b y i) ^ 2
    grw [this]
    --> ⊢ 𝔼 i, (∑ y, b i y * b y i) ^ 2 ≤ …
    simp only [expect_eq_sum_div_card, sq (∑ _, _), sum_mul_sum]
    --> ⊢ (∑ i, ∑ i_1, ∑ j, b i i_1 * b i_1 i * (b i j * b j i)) / ↑(#univ) ≤ (∑ i, ∑ x, √(∑ y, (b i y * b y x) ^ 2) * √(∑ y, (b x y * b y i) ^ 2)) / ↑(#univ)
    rw [sum_comm]
    --> ⊢ (∑ y, ∑ x, ∑ j, b x y * b y x * (b x j * b j x)) / ↑(#univ) ≤ …
    gcongr (∑ x, ?_) / _ with x
    --> x : Ω;  a✝ : x ∈ univ
    --> ⊢ ∑ x_1, ∑ j, b x_1 x * b x x_1 * (b x_1 j * b j x_1) ≤ ∑ x_1, √(∑ y, (b x y * b y x_1) ^ 2) * √(∑ y, (b x_1 y * b y x) ^ 2)
    rw [sum_comm]
    --> ⊢ ∑ y, ∑ x_1, b x_1 x * b x x_1 * (b x_1 y * b y x_1) ≤ …
    exact sum_le_sum fun z _ => le_of_eq_of_le (sum_congr rfl fun _ _ => by ring) (Real.sum_mul_le_sqrt_mul_sqrt ..)

def nb (g : Fin d → ZMod K) (δ : Fin d → ZMod 2) (a : Fin d) : ZMod K := g a + (δ a).val

theorem sid_one [Nonempty Ω] {j} (hK : 2 ^ j * 2 = K) (f : (ZMod 2 → Ω) → ℝ) (h : ∀ w, 0 ≤ f w) :
    (𝔼 η : ZMod 2 → Ω, ∏ g, f fun δ => η (g + δ.val)) ^ K ≤ 𝔼 z : ZMod K → Ω, ∏ i, (f fun δ => z (i + δ.val)) ^ 2 := by
  classical
  obtain ⟨a, ha, rfl⟩ : ∃ a : Ω → Ω → ℝ, (∀ x y, 0 ≤ a x y) ∧ f = fun w => a (w 0) (w 1) :=
    ⟨fun x y => f ![x, y], fun _ _ => h _, funext fun w => congrArg f (FinVec.etaExpand_eq w).symm⟩
  --> ⊢ (𝔼 η, ∏ g, (fun w => a (w 0) (w 1)) fun δ => η (g + ↑δ.val)) ^ K ≤ 𝔼 z, ∏ i, ((fun w => a (w 0) (w 1)) fun δ => z (i + ↑δ.val)) ^ 2
  obtain ⟨b, e, l⟩ := doubling a ha j
  --> b : Ω → Ω → ℝ;  e : (Matrix.of fun x y => a x y ^ 2) ^ 2 ^ j = Matrix.of fun x y => b x y ^ 2
  --> l : (𝔼 x, ∑ y, a x y * a y x) ^ 2 ^ j ≤ 𝔼 x, ∑ y, b x y * b y x
  have p := sum_cycles (K := K) (.of fun x y => a x y ^ 2)
  --> p : ∑ z, ∏ i, Matrix.of (fun x y => a x y ^ 2) (z i) (z (i + 1)) = ((Matrix.of fun x y => a x y ^ 2) ^ K).trace
  have q := sum_cycles (K := 2) (.of a)
  --> q : ∑ z, ∏ i, Matrix.of a (z i) (z (i + 1)) = (Matrix.of a ^ 2).trace
  conv_rhs at p => rw [← hK, pow_mul, e, sq]
  --> p : … = ((Matrix.of fun x y => b x y ^ 2) * Matrix.of fun x y => b x y ^ 2).trace
  simp only [sq (Matrix.of _), Matrix.trace, Matrix.diag, Matrix.mul_apply, Matrix.of_apply] at p q
  --> p : ∑ z, ∏ i, a (z i) (z (i + 1)) ^ 2 = ∑ i, ∑ j, b i j ^ 2 * b j i ^ 2
  --> q : ∑ z, ∏ i, a (z i) (z (i + 1)) = ∑ i, ∑ j, a i j * a j i
  have c := pow_le_pow_left₀ (pow_nonneg (expect_nonneg fun _ _ => sum_nonneg fun _ _ => mul_nonneg (ha ..) (ha ..)) _) l 2
  --> c : ((𝔼 i, ∑ i_1, a i i_1 * a i_1 i) ^ 2 ^ j) ^ 2 ≤ (𝔼 x, ∑ y, b x y * b y x) ^ 2
  simp only [← pow_mul, hK, expect_eq_sum_div_card, card_univ, ZMod.val_zero, ZMod.val_one, Nat.cast_zero, Nat.cast_one, add_zero, p, q,
    Fintype.card_fun, ZMod.card, Nat.cast_pow] at c ⊢
  --> c : ((∑ i, ∑ i_1, a i i_1 * a i_1 i) / ↑(Fintype.card Ω)) ^ K ≤ ((∑ x, ∑ y, b x y * b y x) / ↑(Fintype.card Ω)) ^ 2
  --> ⊢ ((∑ i, ∑ j, a i j * a j i) / ↑(Fintype.card Ω) ^ 2) ^ K ≤ (∑ i, ∑ j, b i j ^ 2 * b j i ^ 2) / ↑(Fintype.card Ω) ^ K
  grw [sq, ← div_div, div_pow, c, div_pow, ← Fintype.sum_prod_type', sq_sum_le_card_mul_sum_sq]
  --> ⊢ (↑(#univ) * ∑ i, (b i.1 i.2 * b i.2 i.1) ^ 2) / ↑(Fintype.card Ω) ^ 2 / ↑(Fintype.card Ω) ^ K ≤ …
  simp [← sq, Fintype.sum_prod_type, mul_pow]

theorem expect_cons (F : ((Fin (d + 1) → I) → Ω) → ℝ) :
    𝔼 ξ, F ξ = 𝔼 ξ : I → (Fin d → I) → Ω, F fun v => ξ (v 0) (Fin.tail v) :=
  .symm <| Fintype.expect_equiv ((Equiv.curry ..).symm.trans (.arrowCongr (Fin.consEquiv fun _ => I) (.refl _))) _ _ fun _ => rfl

theorem expect_swap (F : (I → J → Ω) → ℝ) : 𝔼 ξ, F ξ = 𝔼 ξ : J → I → Ω, F fun i j => ξ j i :=
  Fintype.expect_equiv (.piComm _) _ _ fun _ => rfl

omit [DecidableEq I] in
theorem prod_tuple (F : (Fin (d + 1) → I) → ℝ) : ∏ v, F v = ∏ i, ∏ v : Fin d → I, F (Matrix.vecCons i v) :=
  ((Fin.consEquiv fun _ => I).prod_comp F).symm.trans (Fintype.prod_prod_type _)

theorem sidorenko [Nonempty Ω] {j} (hK : 2 ^ j * 2 = K) (f : ((Fin d → ZMod 2) → Ω) → ℝ) (h : ∀ w, 0 ≤ f w) :
    (𝔼 η : (Fin d → ZMod 2) → Ω, ∏ g, f fun δ => η (nb g δ)) ^ K ^ d ≤ 𝔼 ξ : (Fin d → ZMod K) → Ω, ∏ g, (f fun δ => ξ (nb g δ)) ^ 2 ^ d := by
  induction d generalizing Ω with
  | zero =>
    --> f : ((Fin 0 → ZMod 2) → Ω) → ℝ;  h : ∀ (w : (Fin 0 → ZMod 2) → Ω), 0 ≤ f w
    --> ⊢ (𝔼 η, ∏ g, f fun δ => η (nb g δ)) ^ K ^ 0 ≤ 𝔼 ξ, ∏ g, (f fun δ => ξ (nb g δ)) ^ 2 ^ 0
    simp only [pow_zero, pow_one, Fintype.prod_unique]
    --> ⊢ (𝔼 i, f fun δ => i (nb default δ)) ≤ 𝔼 i, f fun δ => i (nb default δ)
    exact le_of_eq (Fintype.expect_equiv (.arrowCongr (.ofUnique (Fin 0 → ZMod 2) _) (.refl _)) _ _ fun η =>
      congrArg f (funext fun _ => congrArg η (Subsingleton.elim ..)))
  | succ d ih =>
    --> ih : ∀ {Ω : Type} [inst : Fintype Ω] [Nonempty Ω] (f : ((Fin d → ZMod 2) → Ω) → ℝ), (∀ (w : (Fin d → ZMod 2) → Ω), 0 ≤ f w) → (𝔼 η, ∏ g, f fun δ => η (nb g δ)) ^ K ^ d ≤ 𝔼 ξ, ∏ g, (f fun δ => ξ (nb g δ)) ^ 2 ^ d
    --> f : ((Fin (d + 1) → ZMod 2) → Ω) → ℝ;  h : ∀ (w : (Fin (d + 1) → ZMod 2) → Ω), 0 ≤ f w
    --> ⊢ (𝔼 η, ∏ g, f fun δ => η (nb g δ)) ^ K ^ (d + 1) ≤ 𝔼 ξ, ∏ g, (f fun δ => ξ (nb g δ)) ^ 2 ^ (d + 1)
    have A := sid_one hK (fun w : _ → (Fin d → ZMod 2) → Ω => ∏ g, f fun δ => w (δ 0) (nb g (Fin.tail δ))) fun _ => prod_nonneg fun _ _ => h _
    --> A : (𝔼 η, ∏ g, ∏ g_1, f fun δ => (fun δ => η (g + ↑δ.val)) (δ 0) (nb g_1 (Fin.tail δ))) ^ K ≤ 𝔼 z, ∏ i, (∏ g, f fun δ => (fun δ => z (i + ↑δ.val)) (δ 0) (nb g (Fin.tail δ))) ^ 2
    have B := ih (fun w : _ → ZMod K → Ω => ∏ i, (f fun δ => w (Fin.tail δ) (i + (δ 0).val)) ^ 2) fun _ => by positivity
    --> B : (𝔼 η, ∏ g, ∏ i, (f fun δ => (fun δ => η (nb g δ)) (Fin.tail δ) (i + ↑(δ 0).val)) ^ 2) ^ K ^ d ≤ 𝔼 ξ, ∏ g, (∏ i, (f fun δ => (fun δ => ξ (nb g δ)) (Fin.tail δ) (i + ↑(δ 0).val)) ^ 2) ^ 2 ^ d
    rw [pow_succ' K, pow_mul, expect_cons, expect_cons]
    --> ⊢ ((𝔼 ξ, ∏ g, f fun δ => (fun v => ξ (v 0) (Fin.tail v)) (nb g δ)) ^ K) ^ K ^ d ≤ 𝔼 ξ, ∏ g, (f fun δ => (fun v => ξ (v 0) (Fin.tail v)) (nb g δ)) ^ 2 ^ (d + 1)
    simp only [prod_tuple, pow_succ' 2, pow_mul]
    --> ⊢ ((𝔼 i, ∏ i_1, ∏ v, f fun δ => i (nb (Matrix.vecCons i_1 v) δ 0) (Fin.tail (nb (Matrix.vecCons i_1 v) δ))) ^ K) ^ K ^ d ≤ 𝔼 i, ∏ i_1, ∏ v, ((f fun δ => i (nb (Matrix.vecCons i_1 v) δ 0) (Fin.tail (nb (Matrix.vecCons i_1 v) δ))) ^ 2) ^ 2 ^ d
    refine (pow_le_pow_left₀ (pow_nonneg (expect_nonneg fun _ _ => prod_nonneg fun _ _ => prod_nonneg fun _ _ => h _) _) A _).trans ?_
    --> ⊢ (𝔼 z, ∏ i, (∏ g, f fun δ => (fun δ => z (i + ↑δ.val)) (δ 0) (nb g (Fin.tail δ))) ^ 2) ^ K ^ d ≤ …
    rw [expect_swap, expect_swap (I := ZMod _)]
    --> ⊢ (𝔼 ξ, ∏ i, (∏ g, f fun δ => (fun δ => (fun i j => ξ j i) (i + ↑δ.val)) (δ 0) (nb g (Fin.tail δ))) ^ 2) ^ K ^ d ≤ 𝔼 ξ, ∏ i, ∏ v, ((f fun δ => (fun i j => ξ j i) (nb (Matrix.vecCons i v) δ 0) (Fin.tail (nb (Matrix.vecCons i v) δ))) ^ 2) ^ 2 ^ d
    simp only [← prod_pow, prod_comm (s := (univ : Finset (ZMod K)))] at B ⊢
    --> B : (𝔼 i, ∏ x, ∏ x_1, (f fun δ => i (nb x (Fin.tail δ)) (x_1 + ↑(δ 0).val)) ^ 2) ^ K ^ d ≤ 𝔼 i, ∏ x, ∏ x_1, ((f fun δ => i (nb x (Fin.tail δ)) (x_1 + ↑(δ 0).val)) ^ 2) ^ 2 ^ d
    --> ⊢ (𝔼 i, ∏ y, ∏ x, (f fun δ => i (nb y (Fin.tail δ)) (x + ↑(δ 0).val)) ^ 2) ^ K ^ d ≤ 𝔼 i, ∏ y, ∏ x, ((f fun δ => i (Fin.tail (nb (Matrix.vecCons x y) δ)) (nb (Matrix.vecCons x y) δ 0)) ^ 2) ^ 2 ^ d
    exact B

end

theorem iid {α : Type} {M : Src → α} (r : Reads .univ M) : ∃ (Ω : Type) (_ : Fintype Ω) (_ : Nonempty Ω) (σ : Ω → Src),
    ∀ {Γ : Type} [Fintype Γ] [DecidableEq Γ] {π : Γ → ℕ → ℕ}, π.Injective2 → ∀ Φ : (Γ → Src) → ℝ,
      (∀ ξ η, (∀ g, M (ξ g) = M (η g)) → Φ ξ = Φ η) → Ex (fun ω => Φ fun g => ω.via (π g)) = 𝔼 η : Γ → Ω, Φ fun g => σ (η g) := by
  obtain ⟨T, -, e⟩ := r
  --> T : Finset (ℕ × ℕ);  e : ∀ (ω ω' : Src), (∀ i ∈ T, ω i = ω' i) → M ω = M ω'
  refine ⟨T → Bool, inferInstance, inferInstance, fun x i => if h : i ∈ T then x ⟨i, h⟩ else false, fun {Γ _ _ π} inj Φ h => ?_⟩
  --> Γ : Type;  x✝¹ : Fintype Γ;  x✝ : DecidableEq Γ;  π : Γ → ℕ → ℕ;  inj : Function.Injective2 π
  --> Φ : (Γ → Src) → ℝ;  h : ∀ (ξ η : Γ → Src), (∀ (g : Γ), M (ξ g) = M (η g)) → Φ ξ = Φ η
  --> ⊢ … = 𝔼 η, Φ fun g => (fun x i => if h : i ∈ T then x ⟨i, h⟩ else false) (η g)
  rw [← Fintype.expect_equiv (.curry Γ T Bool) _ _ fun _ => rfl, ← Ex_bits (π := fun i : Γ × T => (π i.1 i.2.1.1, i.2.1.2))
    fun i j e => have e := Prod.mk.inj e; Prod.ext (inj e.1).1 (Subtype.ext (Prod.ext (inj e.1).2 e.2))]
  --> ⊢ … = Ex fun ω => Φ fun g => … ((Equiv.curry Γ (↥T) Bool) (fun i => ω (π i.1 (↑i.2).1, (↑i.2).2)) g)
  exact congrArg Ex (funext fun ω => h _ _ fun g => e _ _ fun i hi => by simp [hi, Src.via])

end SP.LT

end

section -- Brick.Walls



/-! The walls on a torus of side 2 bound the entropy. -/

namespace SP.BK
open Finset _root_.Src Lang
noncomputable section
variable {D : Mason} {d K : ℕ}

def bits (d : ℕ) (k : Fin 3) : ℤ := if d.testBit k then 1 else 0

theorem shift_eq (T : Brick) (d i) : T.shift d i = lat T (bits d) i + 1536 := by
  rw [Brick.shift, sum_range, lat, show (1536 : ℤ) = ∑ _ : Fin 3, 512 from rfl, ← sum_add_distrib, Nat.cast_sum]
  --> ⊢ ∑ x, ↑(if d >>> ↑x % 2 = 0 then 512 else T.b (↑x) i) = ∑ x, (bits d x * (↑(T.b (↑x) i) - 512) + 512)
  congr; ext; simp [bits, Nat.testBit]; /-> x✝ : Fin 3  ⊢ (if d >>> ↑x✝ % 2 = 0 then 512 else ↑(T.b (↑x✝) i)) = (if d >>> ↑x✝ % 2 = 1 then ↑(T.b (↑x✝) i) - 512 else 0) + 512 -/ omega

theorem xor_div (h : d < 8) (i) : (i ^^^ d) / 8 = i / 8 := (Nat.xor_div_two_pow (n := 3)).trans (by simp [Nat.div_eq_of_lt h])

theorem xor_eq (h : d < 8) (i) : i ^^^ d = 8 * (i / 8) + (i % 8 ^^^ d) := by
  rw [← (i ^^^ d).div_add_mod 8, xor_div h, Nat.xor_mod_two_pow (n := 3)]; /-> ⊢ 8 * (i / 8) + (i % 2 ^ 3 ^^^ d % 2 ^ 3) = 8 * (i / 8) + (i % 8 ^^^ d) -/ simp [Nat.mod_eq_of_lt h]

theorem bit_mod (i) (k : Fin 3) : (i % 8 : ℕ).testBit k = i.testBit k := (Nat.testBit_mod_two_pow i 3 k).trans (by simp)

theorem walls_congr {W : Wall} {U U' : ℕ → ℕ} (h : d < 8) {a}
    (e : ∀ i, (∀ k : Fin 3, (W.job (a / 8)).testBit k ∨ i.testBit k = a.testBit k) → U (i ^^^ d) = U' i) : bkWalls W U (a ^^^ d) = bkWalls W U' a := by
  induction a using Nat.strong_induction_on with | _ a ih => ?_
  --> ih : ∀ m < a, (∀ (i : ℕ), (∀ (k : Fin 3), (W.job (m / 8)).testBit ↑k = true ∨ i.testBit ↑k = m.testBit ↑k) → U (i ^^^ d) = U' i) → bkWalls W U (m ^^^ d) = bkWalls W U' m
  unfold bkWalls; rw [fix_eq, fix_eq]; simp only [xor_div h, e a (by simp)]
  refine congrArg (fun f => if W.site (a / 8) = 0 then W.rule f (a / 8) else bkDraw (W.rule f (a / 8)) (U' a)) (funext fun b => ite_congr rfl (fun ⟨l, _, s⟩ => ?_) fun _ => rfl)
  --> b : ℕ
  --> x✝ : b / 8 < a / 8 ∧ W.job (b / 8) &&& b % 8 = 0 ∧ W.job (b / 8) ||| b % 8 ||| W.job (a / 8) = W.job (a / 8)
  --> l : b / 8 < a / 8;  left✝ : W.job (b / 8) &&& b % 8 = 0
  --> s : W.job (b / 8) ||| b % 8 ||| W.job (a / 8) = W.job (a / 8)  ⊢ (long)
  have m (i : ℕ) := xor_div (i.mod_lt (by simp)) b
  --> m : ∀ (i : ℕ), (b ^^^ i % 8) / 8 = b / 8  ⊢ (long)
  have := xor_div h a
  --> this : (a ^^^ d) / 8 = a / 8  ⊢ (long)
  rw [past_lt (by have := m (a ^^^ d); omega), past_lt (by have := m a; /-> this : (b ^^^ a % 8) / 8 = b / 8  ⊢ b ^^^ a % 8 < a -/ omega)]
  refine .trans (congrArg _ ?_) (ih _ (by have := m a; omega) fun i c => e i fun k => ?_)
  --> ⊢ b ^^^ (a ^^^ d) % 8 = b ^^^ a % 8 ^^^ d
  · rw [Nat.xor_mod_two_pow (n := 3)]; /-> ⊢ b ^^^ (a % 2 ^ 3 ^^^ d % 2 ^ 3) = b ^^^ a % 8 ^^^ d -/ simp [Nat.mod_eq_of_lt h, Nat.xor_assoc]
  --> i : ℕ
  --> c : ∀ (k : Fin 3), (W.job ((b ^^^ a % 8) / 8)).testBit ↑k = true ∨ i.testBit ↑k = (b ^^^ a % 8).testBit ↑k
  --> k : Fin 3  ⊢ (W.job (a / 8)).testBit ↑k = true ∨ i.testBit ↑k = a.testBit ↑k
  have := And.intro (c k) (congrArg (·.testBit k) s)
  --> this : ((W.job ((b ^^^ a % 8) / 8)).testBit ↑k = true ∨ i.testBit ↑k = (b ^^^ a % 8).testBit ↑k) ∧ (W.job (b / 8) ||| b % 8 ||| W.job (a / 8)).testBit ↑k = (W.job (a / 8)).testBit ↑k
  simp only [m, Nat.testBit_xor, Nat.testBit_or, bit_mod] at this; clear * - this; /-> this : ((W.job (b / 8)).testBit ↑k = true ∨ i.testBit ↑k = (b.testBit ↑k ^^ a.testBit ↑k)) ∧ ((W.job (b / 8)).testBit ↑k || b.testBit ↑k || (W.job (a / 8)).testBit ↑k) = (W.job (a / 8)).testBit ↑k -/ grind

def wall (D : Mason) (w : (Fin 3 → ZMod 2) → Src) := bkWalls D.W fun i => if i / 8 < D.W.size then (w (red 2 (bits i))).U (i / 8) else 0

def face (D : Mason) (w : (Fin 3 → ZMod 2) → Src) (i) := bkHeight (wall D w (D.C.holder i)) + D.T.shift (D.C.holder i) 3

def block (D : Mason) (w : (Fin 3 → ZMod 2) → Src) : ℝ := Z D (face D w) * ∏ s ∈ range D.W.size with D.W.site s ≠ 0,
  hit (bkHeight (wall D w (8 * (D.C.holder (D.C.witness s) / 8))) >>> (D.W.site s >>> 48)) (wall D w (8 * s))

@[simp] theorem Z_nonneg (f) : 0 ≤ Z D f := sum_nonneg (by simp)

@[simp] theorem block_nonneg (w) : 0 ≤ block D w := mul_nonneg (by simp) (prod_nonneg (by simp))

theorem move {a} (h : D.W.job (a / 8) &&& a % 8 = 0) (η : _ → Src) (v) :
    wall D (fun δ => η (LT.nb v δ)) a = wall D (fun δ => η (LT.nb (v + red K (bits a)) δ)) (8 * (a / 8)) := by
  have l := a.mod_lt (y := 8) (by simp)
  --> l : a % 8 < 8
  refine .trans (congrArg _ (by simp [xor_eq l (_ * _), Nat.div_add_mod])) (walls_congr l fun i e => ?_)
  --> i : ℕ
  --> e : ∀ (k : Fin 3), (D.W.job (8 * (a / 8) / 8)).testBit ↑k = true ∨ i.testBit ↑k = (8 * (a / 8)).testBit ↑k
  --> ⊢ (if (i ^^^ a % 8) / 8 < D.W.size then ((fun δ => η (LT.nb v δ)) (red 2 (bits (i ^^^ a % 8)))).U ((i ^^^ a % 8) / 8) else 0) = if i / 8 < D.W.size then (… (red 2 (bits i))).U (i / 8) else 0
  rw [xor_div l]; dsimp only; congr 3; ext k
  --> k : Fin 3  ⊢ LT.nb v (red 2 (bits (i ^^^ a % 8))) k = LT.nb (v + red K (bits a)) (red 2 (bits i)) k
  have := And.intro (e k) (congrArg (·.testBit k) h)
  --> this : ((D.W.job (8 * (a / 8) / 8)).testBit ↑k = true ∨ i.testBit ↑k = (8 * (a / 8)).testBit ↑k) ∧ (D.W.job (a / 8) &&& a % 8).testBit ↑k = Nat.testBit 0 ↑k
  rw [← bit_mod (_ * _)] at this
  --> this : (… ∨ i.testBit ↑k = (8 * (a / 8) % 8).testBit ↑k) ∧ …
  cases x : i.testBit k <;> cases y : a.testBit k <;> simp [LT.nb, red, bits, bit_mod, x, y, ZMod.val_one] at this ⊢

variable (F : Brick.Shell.Facts) (V : D.valid = 1)
include F V

theorem many [NeZero K] {π : (Fin 3 → ZMod K) → ℕ → ℕ} (inj : π.Injective2) :
    Ex (fun ω => ∏ v, block D fun δ => ω.via (π (LT.nb v δ))) ≤ ∑ G : (Fin 3 → ZMod K) → Box D.T, ind (Glued G) := by
  simp only [Mason.valid, Faces.glued, Nat.one_ne_zero.ite_eq_left_iff] at V
  have ⟨_, c, w, _⟩ := V
  --> left✝ : D.T.valid = 1
  --> c : ∀ i < D.C.n, D.C.holder i / 8 < D.W.size ∧ D.W.job (D.C.holder i / 8) &&& D.C.holder i % 8 = 0 ∧ D.C.home i < D.C.n ∧ D.C.holder i / 8 = D.C.holder (D.C.home i) / 8 ∧ (D.C.point i 0 + D.C.point i 1 + D.C.point i 2) % 2 = 0 ∧ ∀ k < 3, D.C.point i k ≤ D.T.side k ∧ D.C.point (D.C.home i) k < D.T.side k ∧ D.C.point i k + D.T.shift (D.C.holder (D.C.home i)) k = D.C.point (D.C.home i) k + D.T.shift (D.C.holder i) k
  --> w : ∀ s < D.W.size, D.C.witness s < D.C.n
  --> right✝ : ∀ x < D.T.M1 + 1, ∀ y < D.T.M2 + 1, D.C.covers D.T D.F x y = 1
  have : Nonempty (Site D.T) := ⟨0, 0, by simp⟩
  choose! site hs using fun i h => site_of (T := D.T) (f := (D.C.point i ·)) (by simpa using fun k l => ((c i h).2.2.2.2.2 k l).1) (mod_cast (c i h).2.2.2.2.1)
  --> site : ℕ → Site D.T;  hs : ∀ i < D.C.n, ∀ i_1 < 3, ↑(pos (site i) i_1) = ↑(D.C.point i i_1)
  simp only [Nat.cast_inj, eq_comm (a := pos _ _)] at hs
  --> hs : ∀ i < D.C.n, ∀ i_1 < 3, D.C.point i i_1 = pos (site i) i_1
  refine Ex_le_sum (fun G => draws F (I := univ ×ˢ {s ∈ range D.W.size | D.W.site s ≠ 0}) (e := fun i ω => wall D (fun δ => ω.via (π (LT.nb i.1 δ))) (8 * i.2))
    inj.uncurry (·.2) (fun ⟨v, s⟩ h => ?_) fun i => let j := D.C.witness i.2; let a := D.C.holder j
      (G (i.1 - red K (bits a)) (site j) + 1536 - D.T.shift a 3) >>> (D.W.site i.2 >>> 48)) (fun _ => prod_nonneg (by simp)) fun ω => ?_
  --> G : (Fin 3 → ZMod K) → Box D.T;  x✝ : (Fin 3 → ZMod K) × ℕ;  v : Fin 3 → ZMod K;  s : ℕ
  --> h : (v, s) ∈ univ ×ˢ {s ∈ range D.W.size | D.W.site s ≠ 0}
  --> ⊢ Drawn {x | ∀ (j : (Fin 3 → ZMod K) × ℕ), x.1 = Function.uncurry π j → j.2 < (v, s).2} (Function.uncurry π (v, s)) fun ω => wall D (fun δ => ω.via (π (LT.nb (v, s).1 δ))) (8 * (v, s).2)
  · simp at h
    --> h : s < D.W.size ∧ ¬D.W.site s = 0
    unfold wall bkWalls
    --> ⊢ Drawn … (Function.uncurry π (v, s)) fun ω => fix (fun H i => have t := D.W.job (i / 8); have get := fun a => have j := D.W.job (a / 8); if a / 8 < i / 8 ∧ j &&& a % 8 = 0 ∧ j ||| a % 8 ||| t = t then H (a ^^^ i % 8) else 0; have r := D.W.rule get (i / 8); if D.W.site (i / 8) = 0 then r else bkDraw r ((fun i => if i / 8 < D.W.size then (… (red 2 (bits i))).U (i / 8) else 0) i)) (8 * (v, s).2)
    refine drawn_fix (fun i => D.W.site (i / 8)) _ (fun i l => ?_) (by simp [h]) fun _ => ?_
    --> i : ℕ;  l : i < 8 * (v, s).2  ⊢ Reads … fun ω => … i
    · dsimp only [Src.via_U]; split_ifs; swap; /-> h✝ : ¬i / 8 < D.W.size  ⊢ Reads {x | ∀ (j : (Fin 3 → ZMod K) × ℕ), x.1 = Function.uncurry π j → j.2 < s} fun ω => 0 -/ exact .const _
      --> h✝ : i / 8 < D.W.size
      --> ⊢ Reads {x | ∀ (j : (Fin 3 → ZMod K) × ℕ), x.1 = Function.uncurry π j → j.2 < s} fun ω => ω.U (π (LT.nb v (red 2 (bits i))) (i / 8))
      apply Reads.U; intro _ _ e; have := (inj e).2; /-> e : (π (LT.nb v (red 2 (bits i))) (i / 8), k✝).1 = Function.uncurry π j✝;  this : i / 8 = j✝.2  ⊢ j✝.2 < s -/ omega
    --> x✝ : Src
    --> ⊢ (fun i => if i / 8 < D.W.size then ((fun δ => x✝.via (π (LT.nb (v, s).1 δ))) (red 2 (bits i))).U (i / 8) else 0) (8 * (v, s).2) = x✝.U (Function.uncurry π (v, s))
    · unfold LT.nb; /-> ⊢ (fun i => if i / 8 < D.W.size then ((fun δ => x✝.via (π fun a => (v, s).1 a + ↑(δ a).val)) (red 2 (bits i))).U (i / 8) else 0) (8 * (v, s).2) = x✝.U (Function.uncurry π (v, s)) -/ simp [h, red, bits, ← bit_mod (_ * _)]
  --> ω : Src
  --> ⊢ (∏ v, …) ≤ ∑ i, ind (Glued i) * ∏ i_1 ∈ univ ×ˢ {s ∈ range D.W.size | D.W.site s ≠ 0}, hit (let j := D.C.witness i_1.2; let a := D.C.holder j; (↑(i (i_1.1 - red K (bits a)) (site j)) + 1536 - D.T.shift a 3) >>> (D.W.site i_1.2 >>> 48)) (wall D (fun δ => ω.via (π (LT.nb i_1.1 δ))) (8 * i_1.2))
  simp only [block, prod_mul_distrib, Z, Fintype.prod_sum, prod_product]; rw [sum_mul]
  refine sum_le_sum fun G _ => ?_
  --> G : (Fin 3 → ZMod K) → Box D.T;  x✝ : G ∈ univ  ⊢ (long)
  obtain ⟨v, g⟩ | g := (forall_or_exists_not fun v => Good D (face D fun δ => ω.via (π (LT.nb v δ))) (G v)).symm
  --> v : Fin 3 → ZMod K;  g : ¬Good D (face D fun δ => ω.via (π (LT.nb v δ))) (G v)  ⊢ (long)
  · rw [prod_eq_zero (mem_univ v) (by simp [g]), zero_mul]; /-> ⊢ 0 ≤ ind (Glued G) * ∏ x, ∏ x_1 ∈ range D.W.size with D.W.site x_1 ≠ 0, hit ((↑(G (x - red K (bits (D.C.holder (D.C.witness x_1)))) (site (D.C.witness x_1))) + 1536 - D.T.shift (D.C.holder (D.C.witness x_1)) 3) >>> (D.W.site x_1 >>> 48)) (wall D (fun δ => ω.via (π (LT.nb x δ))) (8 * x_1)) -/ exact mul_nonneg ind_nonneg (prod_nonneg fun _ _ => prod_nonneg (by simp))
  --> g : ∀ (a : Fin 3 → ZMod K), Good D (face D fun δ => ω.via (π (LT.nb a δ))) (G a)  ⊢ (long)
  have e {a i} (h l v) := ((g v).2 a i h l).trans (congrArg (bkHeight · + _) (move (c i h).2.1 (fun v => ω.via (π v)) v))
  --> e : ∀ {a : Site D.T} {i : ℕ}, i < D.C.n → (∀ k < 3, D.C.point i k = pos a k) → ∀ (v : Fin 3 → ZMod K), ↑(G v a) + 1536 = bkHeight (wall D (fun δ => ω.via (π (LT.nb (v + red K (bits (D.C.holder i))) δ))) (8 * (D.C.holder i / 8))) + D.T.shift (D.C.holder i) 3
  --> ⊢ (long)
  suffices Glued G by
    --> this : Glued G  ⊢ (long)
    simp only [g, this, ind_true, prod_const_one, one_mul]
    refine (prod_congr rfl fun v _ => prod_congr rfl fun s h => ?_).le
    --> v : Fin 3 → ZMod K;  x✝ : v ∈ univ;  s : ℕ;  h : s ∈ {s ∈ range D.W.size | D.W.site s ≠ 0}
    --> ⊢ hit (bkHeight (wall D (fun δ => ω.via (π (LT.nb v δ))) (8 * (D.C.holder (D.C.witness s) / 8))) >>> (D.W.site s >>> 48)) (wall D (fun δ => ω.via (π (LT.nb v δ))) (8 * s)) = hit ((↑(G (v - red K (bits (D.C.holder (D.C.witness s)))) (site (D.C.witness s))) + 1536 - D.T.shift (D.C.holder (D.C.witness s)) 3) >>> (D.W.site s >>> 48)) (wall D (fun δ => ω.via (π (LT.nb v δ))) (8 * s))
    have := w s (mem_range.1 (mem_filter.1 h).1)
    --> this : D.C.witness s < D.C.n
    simp [e this (hs _ this)]
  refine ⟨fun v => (g v).1, fun a => ?_⟩
  --> a : Site D.T
  --> ⊢ ∃ b d, (∀ i < 3, pos b i < D.T.side i ∧ ↑(pos a i) = ↑(pos b i) + lat D.T d i) ∧ ∀ (v : Fin 3 → ZMod K), ↑↑(G v a) = ↑↑(G (v + red K d) b) + lat D.T d 3
  obtain h | ⟨i, h, l⟩ := (covered (by simpa only [Mason.valid, Faces.glued, Nat.one_ne_zero.ite_eq_left_iff]) a).2
  --> h : ∀ k < 3, pos a k < D.T.side k
  · exact ⟨a, 0, by simpa [lat], by simp [lat, Pi.add_def, red]⟩
  --> i : ℕ;  h : i < D.C.n;  l : ∀ k < 3, D.C.point i k = pos a k
  obtain ⟨-, -, j, s, -, p⟩ := c i h
  --> j : D.C.home i < D.C.n;  s : D.C.holder i / 8 = D.C.holder (D.C.home i) / 8
  --> p : ∀ k < 3, D.C.point i k ≤ D.T.side k ∧ D.C.point (D.C.home i) k < D.T.side k ∧ D.C.point i k + D.T.shift (D.C.holder (D.C.home i)) k = D.C.point (D.C.home i) k + D.T.shift (D.C.holder i) k
  have sub (v w k) := eq_sub_of_add_eq ((lat_add (T := D.T) (v - w) w k).symm.trans (congrArg (lat _ · k) (sub_add_cancel ..)))
  --> sub : ∀ (v w : Fin 3 → ℤ) (k : ℕ), lat D.T (v - w) k = lat D.T v k - lat D.T w k
  refine ⟨site (D.C.home i), bits (D.C.holder i) - bits (D.C.holder (D.C.home i)), fun k m => ?_, fun v => ?_⟩ <;> rw [sub]
  --> k : ℕ;  m : k < 3
  --> ⊢ pos (site (D.C.home i)) k < D.T.side k ∧ ↑(pos a k) = ↑(pos (site (D.C.home i)) k) + (lat D.T (bits (D.C.holder i)) k - lat D.T (bits (D.C.holder (D.C.home i))) k)
  · have := p k m
    --> this : D.C.point i k ≤ D.T.side k ∧ D.C.point (D.C.home i) k < D.T.side k ∧ D.C.point i k + D.T.shift (D.C.holder (D.C.home i)) k = D.C.point (D.C.home i) k + D.T.shift (D.C.holder i) k
    rw [l k m, hs _ j k m] at this; zify at this; simp only [shift_eq] at this; /-> this : ↑(pos a k) ≤ ↑(D.T.side k) ∧ ↑(pos (site (D.C.home i)) k) < ↑(D.T.side k) ∧ ↑(pos a k) + (lat D.T (bits (D.C.holder (D.C.home i))) k + 1536) = ↑(pos (site (D.C.home i)) k) + (lat D.T (bits (D.C.holder i)) k + 1536) -/ omega
  --> v : Fin 3 → ZMod K
  --> ⊢ ↑↑(G v a) = ↑↑(G (v + red K (bits (D.C.holder i) - bits (D.C.holder (D.C.home i)))) (site (D.C.home i))) + (lat D.T (bits (D.C.holder i)) 3 - lat D.T (bits (D.C.holder (D.C.home i))) 3)
  generalize hu : v + _ = u
  --> u : Fin 3 → ZMod K;  hu : v + red K (bits (D.C.holder i) - bits (D.C.holder (D.C.home i))) = u
  --> ⊢ ↑↑(G v a) = ↑↑(G u (site (D.C.home i))) + …
  have := And.intro (e h l v) (e j (hs _ j) u)
  --> this : ↑(G v a) + 1536 = bkHeight (wall D (fun δ => ω.via (π (LT.nb (v + red K (bits (D.C.holder i))) δ))) (8 * (D.C.holder i / 8))) + D.T.shift (D.C.holder i) 3 ∧ ↑(G u (site (D.C.home i))) + 1536 = bkHeight (wall D (fun δ => ω.via (π (LT.nb (u + red K (bits (D.C.holder (D.C.home i)))) δ))) (8 * (D.C.holder (D.C.home i) / 8))) + D.T.shift (D.C.holder (D.C.home i)) 3
  rw [s, show u + _ = v + red K (bits (D.C.holder i)) by ext; simp [← hu, red, add_assoc]] at this
  --> this : ↑(G v a) + 1536 = bkHeight (wall D … (8 * (D.C.holder (D.C.home i) / 8))) + D.T.shift (D.C.holder i) 3 ∧ ↑(G u (site (D.C.home i))) + 1536 = bkHeight (wall D (fun δ => ω.via (π (LT.nb (v + red K (bits (D.C.holder i))) δ))) (8 * (D.C.holder (D.C.home i) / 8))) + …
  zify at this; simp only [shift_eq] at this; /-> this : ↑↑(G v a) + 1536 = ↑(bkHeight …) + (lat D.T (bits (D.C.holder i)) 3 + 1536) ∧ ↑↑(G u (site (D.C.home i))) + 1536 = ↑(bkHeight …) + (lat D.T (bits (D.C.holder (D.C.home i))) 3 + 1536) -/ omega

def walls (D : Mason) (ω : Src) := D.walls fun i => if i / 8 < D.W.size then ω.U i else 0

def worth (D : Mason) (w : ℝ × (ℕ → ℕ)) : ℝ := ((∏ v ∈ range 8, Z D fun k => w.2 (8 * k + v)) * w.1) ^ (8⁻¹ : ℝ)

theorem Ex_walls : Ex (fun ω => worth D (walls D ω)) ≤ Real.exp (Ent (D.T.P ·)) := by
  obtain ⟨code, c8, inj, im, add⟩ : ∃ c : (Fin 3 → ZMod 2) → ℕ, (∀ g, c g < 8) ∧ c.Injective ∧ range 8 = univ.image c ∧
    ∀ g, ∀ d < 8, c (LT.nb g (red 2 (bits d))) = d ^^^ c g := ⟨fun g => (g 0).val + 2 * (g 1).val + 4 * (g 2).val, by decide +kernel⟩
  have eq (ω) : worth D (walls D ω) = ∏ g, (block D fun δ => ω.via (8 * · + code (LT.nb g δ))) ^ (8⁻¹ : ℝ) := by
    have e (g a) : wall D (fun δ => ω.via (8 * · + code (LT.nb g δ))) a = bkWalls D.W (fun i => if i / 8 < D.W.size then ω.U i else 0) (a ^^^ code g) :=
      (walls_congr (c8 g) fun i _ => by rw [xor_div (c8 g), xor_eq (c8 g), ← add _ _ (by omega)]; unfold bits; simp [bit_mod]).symm
    have p (n) (f : ℕ → ℝ) : ∏ i ∈ range (8 * n), f i = ∏ v ∈ range 8, ∏ s ∈ range n, f (8 * s + v) :=
      (prod_range_induction _ (fun n => ∏ i ∈ range (8 * n), f i) rfl n fun _ _ => prod_range_add ..).symm.trans prod_comm
    rw [Real.finsetProd_rpow _ _ (by simp)]; refine congrArg (· ^ _) ?_
    --> ⊢ (∏ v ∈ range 8, Z D fun k => (walls D ω).2 (8 * k + v)) * (walls D ω).1 = ∏ i, block D fun δ => ω.via fun x => 8 * x + code (LT.nb i δ)
    simp only [walls, Mason.walls, weight_eq, p, im, prod_image inj.injOn, ← prod_mul_distrib]
    refine prod_congr rfl fun g _ => ?_
    --> g : Fin 3 → ZMod 2;  x✝ : g ∈ univ  ⊢ (long)
    have this (s : ℕ) : (8 * s + code g) / 8 = s ∧ (8 * s + code g) % 8 = code g := by have := c8 g; /-> this : code g < 8 -/ omega
    unfold block face; simp only [e, this, prod_filter, xor_eq (c8 g) (_ * _), mul_comm _ 8, hit]
    refine congrArg _ (prod_congr rfl fun s _ => ?_)
    --> s : ℕ;  x✝ : s ∈ range D.W.size  ⊢ (long)
    simp [-Nat.reducePow, apply_ite price, price_gain]; simp [price]
  refine glue (T := D.T) (Nat.one_ne_zero.ite_eq_left_iff.1 V).1 fun n K hK => ?_
  --> n K : ℕ;  hK : 2 ^ n * 2 = K
  --> ⊢ ∃ t, (Ex fun ω => worth D (walls D ω)) ^ K ^ 3 ≤ ↑(#t) ∧ ∀ G ∈ t, Glued G
  have : NeZero K := hK ▸ inferInstance
  classical
  refine ⟨univ.filter Glued, ?_, by simp⟩
  --> ⊢ (Ex fun ω => worth D (walls D ω)) ^ K ^ 3 ≤ ↑(#(filter Glued univ))
  obtain ⟨Ω, _, _, σ, iid⟩ := LT.iid (M := fun ω i => if i < D.W.size then ω.U i else 0)
    (.of_finset (range D.W.size) (fun i _ => .U (p := i) (by simp)) fun _ _ e => by simp +contextual [e])
  --> Ω : Type;  w✝¹ : Fintype Ω;  w✝ : Nonempty Ω;  σ : Ω → Src
  --> iid : ∀ {Γ : Type} [inst : Fintype Γ] [inst_1 : DecidableEq Γ] {π : Γ → ℕ → ℕ}, Function.Injective2 π → ∀ (Φ : (Γ → Src) → ℝ), (∀ (ξ η : Γ → Src), (∀ (g : Γ), (fun i => if i < D.W.size then (ξ g).U i else 0) = fun i => if i < D.W.size then (η g).U i else 0) → Φ ξ = Φ η) → (Ex fun ω => Φ fun g => ω.via (π g)) = univ.expect fun η => Φ fun g => σ (η g)
  have fin {K} [NeZero K] {π : (Fin 3 → ZMod K) → _} (inj : π.Injective2) (c : ℝ) :=
    iid inj (fun η => ∏ g, block D (fun δ => η (LT.nb g δ)) ^ c) fun _ _ e => by
      --> hK : 2 ^ n * 2 = K✝;  this : NeZero K✝;  π : (Fin 3 → ZMod K) → ℕ → ℕ;  inj : Function.Injective2 π
      --> c : ℝ;  x✝¹ x✝ : (Fin 3 → ZMod K) → Src
      --> e : ∀ (g : Fin 3 → ZMod K), (fun i => if i < D.W.size then (x✝¹ g).U i else 0) = fun i => if i < D.W.size then (x✝ g).U i else 0
      --> ⊢ ∏ g, (block D fun δ => x✝¹ (LT.nb g δ)) ^ c = ∏ g, (block D fun δ => x✝ (LT.nb g δ)) ^ c
      simp only [funext_iff] at e; unfold block face wall; /-> e : ∀ (g : Fin 3 → ZMod K) (x : ℕ), (if x < D.W.size then (x✝¹ g).U x else 0) = if x < D.W.size then (x✝ g).U x else 0  ⊢ (long) -/ simp only [e]
  --> fin : ∀ {K : ℕ} [inst : NeZero K] {π : (Fin 3 → ZMod K) → ℕ → ℕ}, Function.Injective2 π → ∀ (c : ℝ), (Ex fun ω => ∏ g, (block D fun δ => (fun g => ω.via (π g)) (LT.nb g δ)) ^ c) = univ.expect fun η => ∏ g, (block D fun δ => (fun g => σ (η g)) (LT.nb g δ)) ^ c
  obtain ⟨π, inj'⟩ : ∃ π : (Fin 3 → ZMod K) → ℕ → ℕ, π.Injective2 := ⟨fun g => (Fintype.equivFin _ g).1.pair, fun _ _ _ _ => by simp [Fin.val_inj]⟩
  rw [funext eq, fin (π := fun g s => 8 * s + code g) fun g h _ _ e => by have := c8 g; have := c8 h; rw [← inj.eq_iff]; dsimp only at e; /-> g h : Fin 3 → ZMod 2;  e : 8 * x✝¹ + code g = 8 * x✝ + code h;  this✝ : code g < 8;  this : code h < 8  ⊢ code g = code h ∧ x✝¹ = x✝ -/ omega]
  --> ⊢ (univ.expect fun η => ∏ g, (block D fun δ => (fun g => σ (η g)) (LT.nb g δ)) ^ 8⁻¹) ^ K ^ 3 ≤ ↑(#(filter Glued univ))
  refine (LT.sidorenko hK (fun w => block D (fun δ => σ (w δ)) ^ (8⁻¹ : ℝ)) fun w => Real.rpow_nonneg (by simp) _).trans ?_
  --> ⊢ (univ.expect fun ξ => ∏ g, ((block D fun δ => σ ((fun δ => ξ (LT.nb g δ)) δ)) ^ 8⁻¹) ^ 2 ^ 3) ≤ ↑(#(filter Glued univ))
  simp only [← Real.rpow_mul_natCast (block_nonneg _), ← fin inj']
  --> ⊢ (Ex fun ω => ∏ x, (block D fun δ => ω.via (π (LT.nb x δ))) ^ (8⁻¹ * ↑(2 ^ 3))) ≤ ↑(#(filter Glued univ))
  simpa [ind_eq] using many F V inj'

end
end SP.BK

end

section -- Brick.Sift



/-! Stopping early, by exchangeability. -/

namespace SP.BK
open Finset _root_.Src Lang
noncomputable section
variable {c n N i j v : ℕ} {V : ℕ → (ℕ → ℝ) → ℝ} {w w' : ℕ → ℝ}

def cls (c n v : ℕ) := {j ∈ range n | j % c = v}

def nth (h : v < c) : ℕ ↪ ℕ := ⟨(c * · + v), fun _ _ => by simp; /-> ⊢ x✝¹ = x✝ ∨ c = 0 → x✝¹ = x✝ -/ omega⟩

@[simp] theorem nth_eq (h : v < c) : nth h j = c * j + v := rfl

theorem cls_eq (h : v < c) {k} (e : ∀ j, j < k ↔ c * j + v < n) : cls c n v = (range k).map (nth h) := by
  ext j; simp [cls, e]
  --> j : ℕ  ⊢ j < n ∧ j % c = v ↔ ∃ a, c * a + v < n ∧ c * a + v = j
  exact ⟨fun ⟨a, b⟩ => ⟨j / c, by simp [← b, Nat.div_add_mod, a]⟩, fun ⟨_, a, b⟩ => by simp [← b, a, Nat.mod_eq_of_lt h]⟩

def Same (c n : ℕ) (w w' : ℕ → ℝ) : Prop := ∃ π : Equiv.Perm ℕ, ∀ j, π j % c = j % c ∧ (π j < n ↔ j < n) ∧ (j < n → w j = w' (π j))

theorem Same.of (h : ∀ j < n, w j = w' j) : Same c n w w' := ⟨1, by simpa⟩

theorem Same.swap (hi : i < n) (hj : j < n) (e : i % c = j % c) : Same c n (w ∘ Equiv.swap i j) w := ⟨.swap i j, by grind⟩

structure Fair (c : ℕ) (V : ℕ → (ℕ → ℝ) → ℝ) : Prop where
  pos : 0 < c
  same : ∀ {n w w'}, Same c n w w' → V n w = V n w'
  le : ∀ n w, 0 ≤ w → ∑ i ∈ cls c (n + 1) (n % c), V n (w ∘ Equiv.swap i n) ≤ #(cls c (n + 1) (n % c)) * V (n + 1) w

def short (V : ℕ → (ℕ → ℝ) → ℝ) (n : ℕ) (w : ℕ → ℝ) : ℝ := max (1 - V n w) 0

def shorts (c : ℕ) (V : ℕ → (ℕ → ℝ) → ℝ) (n : ℕ) (w : ℕ → ℝ) : ℝ := ∑ i ∈ cls c (n + 1) (n % c), short V n (w ∘ Equiv.swap i n)

namespace Fair
variable (H : Fair c V)
include H

theorem stay_eq : bkStay c V n w = #(cls c (n + 1) (n % c)) * short V (n + 1) w / shorts c V n w := by
  rw [shorts, cls_eq (k := n / c + 1) (n.mod_lt H.pos) fun j => by have := n.div_add_mod c; have := (Nat.mul_le_mul_left_iff H.pos : _ ↔ j ≤ n / c); /-> j : ℕ;  this✝ : c * (n / c) + n % c = n;  this : c * j ≤ c * (n / c) ↔ j ≤ n / c  ⊢ j < n / c + 1 ↔ c * j + n % c < n + 1 -/ omega]
  --> ⊢ bkStay c V n w = ↑(#(map (nth ⋯) (range (n / c + 1)))) * short V (n + 1) w / ∑ i ∈ map (nth ⋯) (range (n / c + 1)), short V n (w ∘ ⇑(Equiv.swap i n))
  simp only [bkStay, short, card_map, card_range, sum_map]
  --> ⊢ ↑(n / c + 1) * max (1 - V (n + 1) fun j => w (if j = n then n else j)) 0 / ∑ x ∈ range (n / c + 1), max (1 - V n fun j => w (if j = c * x + n % c then n else j)) 0 = ↑(n / c + 1) * max (1 - V (n + 1) w) 0 / ∑ x ∈ range (n / c + 1), max (1 - V n (w ∘ ⇑(Equiv.swap ((nth ⋯) x) n))) 0
  rw [H.same (w' := w) (.of (by grind))]
  --> ⊢ … / ∑ x ∈ range (n / c + 1), max (1 - V n fun j => w (if j = c * x + n % c then n else j)) 0 = ↑(n / c + 1) * max (1 - V (n + 1) w) 0 / …
  congr! 4; /-> a✝ : x✝ ∈ range (n / c + 1)  ⊢ (V n fun j => w (if j = c * x✝ + n % c then n else j)) = V n (w ∘ ⇑(Equiv.swap ((nth ⋯) x✝) n)) -/ exact H.same (.of fun _ _ => by simp; /-> a✝ : x✝² ∈ range (n / c + 1);  x✝ : x✝¹ < n  ⊢ w (if x✝¹ = c * x✝² + n % c then n else x✝¹) = w ((Equiv.swap (c * x✝² + n % c) n) x✝¹) -/ grind)

theorem short_le (h : 0 ≤ w) : #(cls c (n + 1) (n % c)) * short V (n + 1) w ∈ Set.Icc 0 (shorts c V n w) := by
  unfold shorts short
  --> ⊢ ↑(#(cls c (n + 1) (n % c))) * max (1 - V (n + 1) w) 0 ∈ Set.Icc 0 (∑ i ∈ cls c (n + 1) (n % c), max (1 - V n (w ∘ ⇑(Equiv.swap i n))) 0)
  refine ⟨by positivity, (mul_max_of_nonneg _ _ (by simp)).trans_le (max_le ?_ (by rw [mul_zero]; /-> ⊢ 0 ≤ ∑ i ∈ cls c (n + 1) (n % c), max (1 - V n (w ∘ ⇑(Equiv.swap i n))) 0 -/ positivity))⟩
  --> ⊢ ↑(#(cls c (n + 1) (n % c))) * (1 - V (n + 1) w) ≤ ∑ i ∈ cls c (n + 1) (n % c), …
  grw [← le_max_left, sum_sub_distrib, H.le n w h]; /-> ⊢ … ≤ ∑ x ∈ cls c (n + 1) (n % c), 1 - ↑(#(cls c (n + 1) (n % c))) * V (n + 1) w -/ simp [mul_sub]

theorem stay_mem (h : 0 ≤ w) : bkStay c V n w ∈ Set.Icc 0 1 :=
  H.stay_eq ▸ (H.short_le h).elim fun a b => unitInterval.div_mem a (a.trans b) b

theorem stay_swap (hi : i ≤ n) (hj : j ≤ n) (e : i % c = j % c) (h : ∀ k ≤ n, w k = w' (Equiv.swap i j k)) : bkStay c V n w = bkStay c V n w' := by
  rw [H.stay_eq, H.stay_eq, short, H.same (w' := w') ⟨.swap i j, by grind⟩]
  --> ⊢ ↑(#(cls c (n + 1) (n % c))) * max (1 - V (n + 1) w') 0 / shorts c V n w = ↑(#(cls c (n + 1) (n % c))) * short V (n + 1) w' / shorts c V n w'
  refine congrArg _ (sum_equiv (.swap i j) (by grind [cls]) fun k m => congrArg (fun x : ℝ => max (1 - x) 0) (H.same ?_))
  --> k : ℕ;  m : k ∈ cls c (n + 1) (n % c)
  --> ⊢ Same c n (w ∘ ⇑(Equiv.swap k n)) (w' ∘ ⇑(Equiv.swap ((Equiv.swap i j) k) n))
  have p (k) : Equiv.swap i j k % c = k % c ∧ (Equiv.swap i j k ≤ n ↔ k ≤ n) := by grind
  generalize Equiv.swap i j = π at *
  --> π : Equiv.Perm ℕ;  h : ∀ k ≤ n, w k = w' (π k);  p : ∀ (k : ℕ), π k % c = k % c ∧ (π k ≤ n ↔ k ≤ n)
  --> ⊢ Same c n (w ∘ ⇑(Equiv.swap k n)) (w' ∘ ⇑(Equiv.swap (π k) n))
  refine ⟨.swap (π k) n * π * .swap k n, fun l => ?_⟩
  --> l : ℕ
  --> ⊢ (Equiv.swap (π k) n * π * Equiv.swap k n) l % c = l % c ∧ ((Equiv.swap (π k) n * π * Equiv.swap k n) l < n ↔ l < n) ∧ (l < n → (w ∘ ⇑(Equiv.swap k n)) l = (w' ∘ ⇑(Equiv.swap (π k) n)) ((Equiv.swap (π k) n * π * Equiv.swap k n) l))
  simp [cls] at m ⊢; have := @π.injective; /-> m : k ≤ n ∧ k % c = n % c;  this : Function.Injective ⇑π  ⊢ (Equiv.swap (π k) n) (π ((Equiv.swap k n) l)) % c = l % c ∧ ((Equiv.swap (π k) n) (π ((Equiv.swap k n) l)) < n ↔ l < n) ∧ (l < n → w ((Equiv.swap k n) l) = w' (π ((Equiv.swap k n) l))) -/ grind

theorem sift {coin : ℕ → ℕ} (h : ∀ n < N, w n = w' n ∧ 0 ≤ w' n ∧ (coin n = 0 ∨ coin n ≤ 2 ^ 64 * bkStay c V n w')) : bkSift c N w V coin = V N w' := by
  unfold bkSift; extract_lets A
  --> A : ℕ → ℝ  ⊢ (if A (2 * N) < 0 then -1.0 else V N fun k => A (2 * k + 1)) = V N w'
  have e : ∀ i ≤ 2 * N, A i = if i % 2 = 1 then w' (i / 2) else 0 := fix_induction (fun i x => i ≤ 2 * N → x = if i % 2 = 1 then w' (i / 2) else 0) fun S i ih l => by
    --> S : ℕ → ℝ;  i : ℕ;  ih : ∀ j < i, j ≤ 2 * N → S j = if j % 2 = 1 then w' (j / 2) else 0
    --> l : i ≤ 2 * N
    --> ⊢ (have j := (i - 1) / 2; if i = 0 then 0 else if S (i - 1) < 0 then -1.0 else if i % 2 = 1 then w j else if coin j = 0 ∨ ↑(coin j) ≤ 2 ^ 64 * bkStay c V j fun k => S (2 * k + 1) then 0 else -1.0) = if i % 2 = 1 then w' (i / 2) else 0
    obtain _ | i := i; /-> ih : ∀ j < 0, j ≤ 2 * N → S j = if j % 2 = 1 then w' (j / 2) else 0;  l : 0 ≤ 2 * N  ⊢ (have j := (0 - 1) / 2; if 0 = 0 then 0 else if S (0 - 1) < 0 then -1.0 else if 0 % 2 = 1 then w j else …) = if 0 % 2 = 1 then w' (0 / 2) else 0 -/ rfl
    --> ih : ∀ j < i + 1, j ≤ 2 * N → S j = if j % 2 = 1 then w' (j / 2) else 0;  l : i + 1 ≤ 2 * N
    --> ⊢ (have j := (i + 1 - 1) / 2; if i + 1 = 0 then 0 else if S (i + 1 - 1) < 0 then -1.0 else if (i + 1) % 2 = 1 then w j else …) = if (i + 1) % 2 = 1 then w' ((i + 1) / 2) else 0
    obtain ⟨a, b, s⟩ := h (i / 2) (by omega)
    --> a : w (i / 2) = w' (i / 2);  b : 0 ≤ w' (i / 2)
    --> s : coin (i / 2) = 0 ∨ ↑(coin (i / 2)) ≤ 2 ^ 64 * bkStay c V (i / 2) w'
    refine (if_neg (by simp)).trans ((if_neg (by grind)).trans (ite_congr rfl (by grind) fun _ => if_pos ?_))
    --> x✝ : ¬(i + 1) % 2 = 1
    --> ⊢ coin ((i + 1 - 1) / 2) = 0 ∨ ↑(coin ((i + 1 - 1) / 2)) ≤ 2 ^ 64 * bkStay c V ((i + 1 - 1) / 2) fun k => S (2 * k + 1)
    rwa [H.stay_swap (w' := w') le_rfl le_rfl rfl (by grind)]
  exact (if_neg (by simp [e])).trans (H.same (.of (by grind)))

end Fair

section
variable {V : Src → ℕ → (ℕ → ℝ) → ℝ} {y : Src → ℕ → ℝ} {S : Set (ℕ × ℕ)} (H : ∀ ω, Fair c (V ω)) (r : ∀ j, Reads S fun ω => (V ω, y ω j))
include H r

theorem reads_stay (n) : Reads S (fun ω => V ω n (y ω)) ∧ Reads S fun ω => bkStay c (V ω) n (y ω) := by
  constructor <;> refine .of_finset (range (n + 1)) (fun j _ => r j) fun _ ω e => ?_ <;> simp at e <;> rw [(e n le_rfl).1]
  --> x✝ ω : Src;  e : ∀ i ≤ n, V x✝ = V ω ∧ y x✝ i = y ω i  ⊢ V ω n (y x✝) = V ω n (y ω)
  exacts [(H ω).same (.of fun j h => (e j h.le).2), (H ω).stay_swap le_rfl le_rfl rfl fun j h => by simp [e j h]]

theorem exchange (y0 : 0 ≤ y) {f : Src → ℝ} (rf : Reads S f) (σ : ∀ i < N, ∀ j < N, i % c = j % c → ∃ π : ℕ → ℕ, π.Injective ∧
    ∀ ω : Src, V (ω.via π) = V ω ∧ y (ω.via π) = y ω ∘ Equiv.swap i j ∧ f (ω.via π) = f ω) (l : n ≤ N) :
    Ex (fun ω => short (V ω) n (y ω) * ((∏ m ∈ Ico n N, bkStay c (V ω) m (y ω)) * f ω)) = Ex fun ω => short (V ω) N (y ω) * f ω := by
  induction l using Nat.decreasingInduction with
  --> ⊢ (Ex fun ω => short (V ω) N (y ω) * ((∏ m ∈ Ico N N, bkStay c (V ω) m (y ω)) * f ω)) = …
  | self => simp
  | of_succ n l ih =>
    --> l : n < N
    --> ih : (Ex fun ω => short (V ω) (n + 1) (y ω) * ((∏ m ∈ Ico (n + 1) N, bkStay c (V ω) m (y ω)) * f ω)) = Ex fun ω => short (V ω) N (y ω) * f ω
    let g (ω) := (∏ m ∈ Ico n N, bkStay c (V ω) m (y ω)) * f ω
    have R : Reads S fun ω => short (V ω) n (y ω) * g ω :=
      ((reads_stay H r n).1.map (fun x : ℝ => max (1 - x) 0)).map₂ (.map₂ (.of_finset _ (fun m _ => (reads_stay H r m).2) fun _ _ => prod_congr rfl) rf _) _
    have e (i) (h : i ∈ cls c (n + 1) (n % c)) : let F ω := short (V ω) n (y ω ∘ Equiv.swap i n) * g ω; Reads .univ F ∧ Ex F = Ex fun ω => short (V ω) n (y ω) * g ω := by
      simp [cls] at h
      --> h : i ≤ n ∧ i % c = n % c
      obtain ⟨π, inj, e⟩ := σ i (by omega) n l h.2
      --> π : ℕ → ℕ;  inj : Function.Injective π
      --> e : ∀ (ω : Src), V (ω.via π) = V ω ∧ y (ω.via π) = y ω ∘ ⇑(Equiv.swap i n) ∧ f (ω.via π) = f ω
      have this (ω : Src) : g (ω.via π) = g ω := by
        simp only [g, e]; congr! 2 with m k
        --> m : ℕ;  k : m ∈ Ico n N  ⊢ bkStay c (V ω) m (y ω ∘ ⇑(Equiv.swap i n)) = bkStay c (V ω) m (y ω)
        exact (H ω).stay_swap (h.1.trans (mem_Ico.1 k).1) (mem_Ico.1 k).1 h.2 fun _ _ => rfl
      simpa only [e, this] using And.intro (R.via (T := .univ) π (by simp)) (Ex_via R inj)
    refine mul_left_cancel₀ (Nat.cast_ne_zero.2 (card_ne_zero_of_mem (show n ∈ cls c (n + 1) (n % c) by simp [cls]))) ?_
    --> ⊢ (↑(#(cls c (n + 1) (n % c))) * Ex …) = ↑(#(cls c (n + 1) (n % c))) * …
    rw [← nsmul_eq_mul, ← sum_eq_card_nsmul fun i h => (e i h).2, ← Ex_sum fun i h => (e i h).1, ← ih, ← Ex_const_mul]
    --> ⊢ (Ex fun ω => ∑ i ∈ cls c (n + 1) (n % c), short (V ω) n (y ω ∘ ⇑(Equiv.swap i n)) * g ω) = Ex fun ω => ↑(#(cls c (n + 1) (n % c))) * (short (V ω) (n + 1) (y ω) * ((∏ m ∈ Ico (n + 1) N, bkStay c (V ω) m (y ω)) * f ω))
    congr; ext ω
    --> ω : Src
    --> ⊢ ∑ i ∈ cls c (n + 1) (n % c), short (V ω) n (y ω ∘ ⇑(Equiv.swap i n)) * g ω = ↑(#(cls c (n + 1) (n % c))) * (short (V ω) (n + 1) (y ω) * ((∏ m ∈ Ico (n + 1) N, bkStay c (V ω) m (y ω)) * f ω))
    simp only [← sum_mul, g, prod_eq_prod_Ico_succ_bot l, ← mul_assoc]
    --> ⊢ ((∑ i ∈ cls c (n + 1) (n % c), …) * bkStay c (V ω) n (y ω) * ∏ m ∈ Ico (n + 1) N, bkStay c (V ω) m (y ω)) * f ω = (↑(#(cls c (n + 1) (n % c))) * short (V ω) (n + 1) (y ω) * ∏ m ∈ Ico (n + 1) N, bkStay c (V ω) m (y ω)) * f ω
    rw [(H ω).stay_eq, ← shorts, mul_div_cancel_of_imp' fun z => ((H ω).short_le (y0 ω)).elim fun a b => a.antisymm' (b.trans z.le)]

end

theorem coins {p} {r : ℕ → Src → ℝ} (R : ∀ i, Reads {x | p + n ≤ x.1} (r i)) (h : ∀ i ω, r i ω ∈ Set.Icc 0 1) :
    let A (ω : Src) := ∀ i : Fin n, ω.U (p + i) ≤ 2 ^ 64 * r i ω; Reads {x | p ≤ x.1} A ∧ Ex (fun ω => ∏ i ∈ range n, r i ω) ≤ Pr A := by
  replace R : Reads _ fun ω (i : Fin n) => r i ω := .of_finset univ (fun (i : Fin n) _ => R i) (by simp +contextual)
  --> R : Reads {x | p + n ≤ x.1} fun ω i => r (↑i) ω
  let B (x : Fin n → ℝ) (ω : Src) := ∀ i : Fin n, ω.U (p + i) ≤ 2 ^ 64 * x i
  have b (x) : Reads {i | p ≤ i.1 ∧ i.1 < p + n} (B x) := .of_finset univ (fun (i : Fin n) _ => .U (p := p + i) (by simp)) (by simp +contextual [B])
  refine ⟨(R.mono (by simp; omega)).bind B fun _ => (b _).mono fun _ => And.left, le_of_le_of_eq ?_ (Ex_bind R (ind <| B · ·) (fun _ => (b _).map _) (by simp +contextual)).symm⟩
  --> ⊢ (Ex fun ω => ∏ i ∈ range n, r i ω) ≤ Ex fun ω => Ex fun x2 => ind (B (fun i => r (↑i) ω) x2)
  refine Ex_mono' (R.map (Pr ∘ B)) (fun _ => prod_nonneg fun _ _ => (h ..).1) fun ω => ?_
  --> ω : Src  ⊢ ∏ i ∈ range n, r i ω ≤ Ex fun x2 => ind (B (fun i => r (↑i) ω) x2)
  have := Pr_all (s := univ) (fun i : Fin n => {x | x.1 = p + i}) (fun i _ => (Reads.U fun _ => rfl).map fun u : ℕ => u ≤ 2 ^ 64 * r i ω) (by simp [Fin.val_inj])
  --> this : (Pr fun ω_1 => ∀ i ∈ univ, ↑(ω_1.U (p + ↑i)) ≤ 2 ^ 64 * r (↑i) ω) = ∏ i, Pr fun ω_1 => ↑(ω_1.U (p + ↑i)) ≤ 2 ^ 64 * r (↑i) ω
  simp only [mem_univ, true_implies] at this
  --> this : (Pr fun ω_1 => ∀ (i : Fin n), …) = …
  refine (prod_range _).trans_le ((prod_le_prod (fun _ _ => (h ..).1) fun i _ => ?_).trans this.ge)
  --> i : Fin n;  x✝ : i ∈ univ  ⊢ r (↑i) ω ≤ Pr fun ω_1 => ↑(ω_1.U (p + ↑i)) ≤ 2 ^ 64 * r (↑i) ω
  have this (x : ℝ) (n : ℕ) : min x n ≤ ∑ u ∈ range n, ind (u ≤ x) := by
    induction n with
    --> R : Reads {x | p + n ≤ x.1} fun ω i => r (↑i) ω;  B : (Fin n → ℝ) → Src → Prop
    --> b : ∀ (x : Fin n → ℝ), Reads {i | p ≤ i.1 ∧ i.1 < p + n} (B x)
    --> this : (Pr fun ω_1 => ∀ (i : Fin n), …) = …;  i : Fin n  ⊢ min x ↑0 ≤ ∑ u ∈ range 0, ind (↑u ≤ x)
    | zero => simp
    --> ih : min x ↑n ≤ ∑ u ∈ range n, ind (↑u ≤ x)  ⊢ min x ↑(n + 1) ≤ ∑ u ∈ range (n + 1), ind (↑u ≤ x)
    | succ n ih => grw [sum_range_succ, ← ih, ind_eq, Nat.cast_succ]; clear * -; /-> ⊢ min x (↑n + 1) ≤ min x ↑n + if ↑n ≤ x then 1 else 0 -/ grind
  grw [Pr, Ex_U _ fun u => ind (u ≤ _ * r i ω), ← this, min_eq_left] <;> norm_num [(h ..).2]

theorem blocks (o a) (hi : i < N) (hj : j < N) : ∃ π : ℕ → ℕ, π.Injective ∧ (∀ z, z < o ∨ o + a * N ≤ z → π z = z) ∧
    ∀ l, ∀ k < a, π (o + a * l + k) = o + a * Equiv.swap i j l + k := by
  obtain rfl | a0 := a.eq_zero_or_pos; /-> ⊢ ∃ π, Function.Injective π ∧ (∀ (z : ℕ), z < o ∨ o + 0 * N ≤ z → π z = z) ∧ ∀ (l k : ℕ), k < 0 → π (o + 0 * l + k) = o + 0 * (Equiv.swap i j) l + k -/ exact ⟨id, Function.injective_id, by simp⟩
  --> a0 : a > 0
  let π (z) := if z < o then z else o + a * Equiv.swap i j ((z - o) / a) + (z - o) % a
  have e (l k) (h : k < a) : π (o + a * l + k) = o + a * Equiv.swap i j l + k := by simp [π, add_assoc, Nat.mul_add_div a0, Nat.div_eq_of_lt h, Nat.mod_eq_of_lt h]
  have d (z) : z < o ∨ ∃ l, ∃ k < a, z = o + a * l + k := (lt_or_ge z o).imp_right fun h => ⟨(z - o) / a, _, (z - o).mod_lt a0, by simp [add_assoc, Nat.div_add_mod, h]⟩
  refine ⟨π, Function.Involutive.injective fun z => ?_, fun z m => ?_, e⟩ <;> obtain h | ⟨l, k, h, rfl⟩ := d z
  --> z : ℕ;  h : z < o  ⊢ π (π z) = z
  · simp [π, h]
  --> l k : ℕ;  h : k < a  ⊢ π (π (o + a * l + k)) = o + a * l + k
  · simp [e _ _ h]
  --> z : ℕ;  m : z < o ∨ o + a * N ≤ z;  h : z < o  ⊢ π z = z
  · exact if_pos h
  --> l k : ℕ;  h : k < a;  m : o + a * l + k < o ∨ o + a * N ≤ o + a * l + k
  --> ⊢ π (o + a * l + k) = o + a * l + k
  have : N < l + 1 := Nat.lt_of_mul_lt_mul_left (a := a) (by rw [mul_add]; /-> ⊢ a * N < a * l + a * 1 -/ omega)
  rw [e _ _ h, Equiv.swap_apply_of_ne_of_ne] <;> omega

theorem swap_cls (h : i ∈ cls c (n + 1) (n % c)) (j) : j ∈ cls c n v ↔ Equiv.swap i n j ∈ (cls c (n + 1) v).erase i := by grind [cls]

theorem fair_mean : Fair 1 bkMean where
  pos := one_pos
  same := fun ⟨π, h⟩ => congrArg (· / _) (sum_equiv π (by simp [h]) fun j m => (h j).2.2 (mem_range.1 m))
  le n w h := by
    --> ⊢ ∑ i ∈ cls 1 (n + 1) (n % 1), bkMean n (w ∘ ⇑(Equiv.swap i n)) ≤ ↑(#(cls 1 (n + 1) (n % 1))) * bkMean (n + 1) w
    have e (n m) : cls 1 n (m % 1) = range n := by simp [cls, Nat.mod_one]
    simp only [bkMean, ← sum_div]
    --> ⊢ (∑ i ∈ cls 1 (n + 1) (n % 1), ∑ j ∈ range n, (w ∘ ⇑(Equiv.swap i n)) j) / ↑n ≤ ↑(#(cls 1 (n + 1) (n % 1))) * ((∑ j ∈ range (n + 1), w j) / ↑(n + 1))
    rw [sum_congr rfl fun i m => (sum_equiv _ (e n n ▸ swap_cls m) (g := w) fun _ _ => by rfl).trans (sum_erase_eq_sub m), e]
    --> ⊢ (∑ i ∈ range (n + 1), (∑ x ∈ range (n + 1), w x - w i)) / ↑n ≤ ↑(#(range (n + 1))) * …
    have := sum_nonneg (s := range (n + 1)) fun j _ => h j
    --> this : 0 ≤ ∑ i ∈ range (n + 1), w i
    refine div_le_of_le_mul₀ (by simp) (by positivity) ?_
    --> ⊢ ∑ i ∈ range (n + 1), (∑ x ∈ range (n + 1), w x - w i) ≤ … * ↑n
    simp; field_simp; /-> ⊢ ∑ x ∈ range (n + 1), w x ≤ ∑ x ∈ range (n + 1), w x -/ rfl

end
end SP.BK

end

section -- Brick.Guess


/-! The estimator is homogeneous, concave in each sample, and linear in all but the largest. -/

namespace SP.BK
open Finset _root_.Src Lang Polynomial
noncomputable section
variable {s t : Finset ℕ} {w w' : ℕ → ℝ} {M : ℝ} {i n v : ℕ}

def integ (M : ℝ) : ℝ[X] →ₗ[ℝ] ℝ := lsum fun j => .mulRight ℝ (M ^ (8⁻¹ - j : ℝ) / (1 - 8 * j))

theorem integ_monomial (j a) : integ M (monomial j a) = a * (M ^ (8⁻¹ - j : ℝ) / (1 - 8 * j)) := by simp [integ]

theorem eighth (h : 0 ≤ M) (j : ℕ) : (1 - 8 * j : ℝ) ≠ 0 ∧ M ^ (8⁻¹ - j : ℝ) = M ^ (8⁻¹ : ℝ) * M⁻¹ ^ j := by
  have : (1 - 8 * j : ℝ) ≠ 0 := sub_ne_zero.2 (by norm_cast; /-> ⊢ ¬1 = 8 * j -/ omega)
  exact ⟨this, by rw [Real.rpow_sub_natCast' h (by grind), inv_pow]; /-> ⊢ M ^ 8⁻¹ / M ^ j = M ^ 8⁻¹ * (M ^ j)⁻¹ -/ rfl⟩

theorem integ_deriv (P) (h : 0 < M) : HasDerivAt (integ · P) (M ^ (8⁻¹ : ℝ) / (8 * M) * P.eval M⁻¹) M := by
  induction P using Polynomial.induction_on' with
  --> Q : ℝ[X];  a : HasDerivAt (fun x => (integ x) P) (M ^ 8⁻¹ / (8 * M) * eval M⁻¹ P) M
  --> b : HasDerivAt (fun x => (integ x) Q) (M ^ 8⁻¹ / (8 * M) * eval M⁻¹ Q) M
  --> ⊢ HasDerivAt (fun x => (integ x) (P + Q)) (M ^ 8⁻¹ / (8 * M) * eval M⁻¹ (P + Q)) M
  | add P Q a b => simpa [mul_add] using a.fun_add b
  | monomial j a =>
    --> j : ℕ;  a : ℝ
    --> ⊢ HasDerivAt (fun x => (integ x) ((monomial j) a)) (M ^ 8⁻¹ / (8 * M) * eval M⁻¹ ((monomial j) a)) M
    obtain ⟨_, e⟩ := eighth h.le j
    --> left✝ : 1 - 8 * ↑j ≠ 0;  e : M ^ (8⁻¹ - ↑j) = M ^ 8⁻¹ * M⁻¹ ^ j
    simp only [integ_monomial]
    --> ⊢ HasDerivAt (fun x => a * (x ^ (8⁻¹ - ↑j) / (1 - 8 * ↑j))) (M ^ 8⁻¹ / (8 * M) * eval M⁻¹ ((monomial j) a)) M
    refine (((Real.hasDerivAt_rpow_const (.inl h.ne')).div_const _).const_mul a).congr_deriv ?_
    --> ⊢ a * ((8⁻¹ - ↑j) * M ^ (8⁻¹ - ↑j - 1) / (1 - 8 * ↑j)) = M ^ 8⁻¹ / (8 * M) * eval M⁻¹ ((monomial j) a)
    rw [Real.rpow_sub_one h.ne', e, eval_monomial]; /-> ⊢ a * ((8⁻¹ - ↑j) * (M ^ 8⁻¹ * M⁻¹ ^ j / M) / (1 - 8 * ↑j)) = M ^ 8⁻¹ / (8 * M) * (a * M⁻¹ ^ j) -/ field_simp

def poly (s : Finset ℕ) (w : ℕ → ℝ) : ℝ[X] := ∏ j ∈ s, (1 - w j • X)

def top (s : Finset ℕ) (w : ℕ → ℝ) : ℝ := s.fold max 0 w

def guess (s : Finset ℕ) (w : ℕ → ℝ) : ℝ := integ (top s w) (poly s w)

def norm (k : ℕ) : ℝ := ∏ i ∈ range k, (8 * i + 7) / (8 * i + 8)

@[simp] theorem norm_nonneg (k) : 0 ≤ norm k := by unfold norm; /-> ⊢ 0 ≤ ∏ i ∈ range k, (8 * ↑i + 7) / (8 * ↑i + 8) -/ positivity

theorem top_le : top s w ≤ M ↔ 0 ≤ M ∧ ∀ j ∈ s, w j ≤ M := fold_max_le _

theorem le_top (s w) : 0 ≤ top s w ∧ ∀ j ∈ s, w j ≤ top s w := top_le.1 le_rfl

theorem top_mem (s w) : top s w = 0 ∨ ∃ j ∈ s, top s w = w j :=
  ((le_fold_max _).1 le_rfl).imp (le_top s w).1.antisymm' fun ⟨j, m, l⟩ => ⟨j, m, l.antisymm ((le_top s w).2 j m)⟩

theorem guess_equiv (π : Equiv.Perm ℕ) (h : ∀ j, j ∈ s ↔ π j ∈ t) (e : ∀ j ∈ s, w j = w' (π j)) : guess s w = guess t w' :=
  congrArg₂ (integ ·) (eq_of_forall_ge_iff fun _ => by simp only [top_le]; exact and_congr_right' (π.forall_congr (by grind))) (prod_equiv π h (by simp +contextual [e]))

theorem euler (h : 0 ≤ M) (e : M = 0 ∨ ∃ j ∈ s, M = w j) : 8 * ∑ i ∈ s, integ M (poly (s.erase i) w) = (8 * #s - 1) * integ M (poly s w) := by
  have this (P : ℝ[X]) : integ M P = 8 * integ M (derivative P * X) + M ^ (8⁻¹ : ℝ) * P.eval M⁻¹ := by
    induction P using Polynomial.induction_on' with
    --> Q : ℝ[X];  a : (integ M) P = 8 * (integ M) (derivative P * X) + M ^ 8⁻¹ * eval M⁻¹ P
    --> b : (integ M) Q = 8 * (integ M) (derivative Q * X) + M ^ 8⁻¹ * eval M⁻¹ Q
    --> ⊢ (integ M) (P + Q) = 8 * (integ M) (derivative (P + Q) * X) + M ^ 8⁻¹ * eval M⁻¹ (P + Q)
    | add P Q a b => simp [add_mul]; /-> ⊢ (integ M) P + (integ M) Q = 8 * ((integ M) (derivative P * X) + (integ M) (derivative Q * X)) + M ^ 8⁻¹ * (eval M⁻¹ P + eval M⁻¹ Q) -/ linarith
    | monomial j a =>
      --> j : ℕ;  a : ℝ
      --> ⊢ (integ M) ((monomial j) a) = 8 * (integ M) (derivative ((monomial j) a) * X) + M ^ 8⁻¹ * eval M⁻¹ ((monomial j) a)
      obtain ⟨_, e⟩ := eighth h j
      --> left✝ : 1 - 8 * ↑j ≠ 0;  e : M ^ (8⁻¹ - ↑j) = M ^ 8⁻¹ * M⁻¹ ^ j
      rw [show derivative (monomial j a) * X = monomial j (a * j) by cases j <;> simp, integ_monomial, integ_monomial, e, eval_monomial]; field_simp; /-> ⊢ a * M ^ (1 / 8) * (1 / M) ^ j = a * M ^ (1 / 8) * (1 / M) ^ j * (8 * ↑j + (1 - 8 * ↑j)) -/ ring
  specialize this (poly s w)
  --> this : (integ M) (poly s w) = 8 * (integ M) (derivative (poly s w) * X) + M ^ 8⁻¹ * eval M⁻¹ (poly s w)
  rw [(?_ : derivative (poly s w) * X = ∑ i ∈ s, (poly s w - poly (s.erase i) w)), (mul_eq_zero (b := eval M⁻¹ _)).2] at this
  --> this : (integ M) (poly s w) = 8 * (integ M) (∑ i ∈ s, (poly s w - poly (s.erase i) w)) + 0
  · simp only [map_sum, map_sub, sum_sub_distrib, sum_const, map_nsmul] at this; simp at this; /-> this : (integ M) (poly s w) = 8 * (↑(#s) * (integ M) (poly s w) - ∑ x ∈ s, (integ M) (poly (s.erase x) w)) -/ linarith
  --> this : (integ M) (poly s w) = 8 * (integ M) (∑ i ∈ s, (poly s w - poly (s.erase i) w)) + M ^ 8⁻¹ * eval M⁻¹ (poly s w)
  --> ⊢ M ^ 8⁻¹ = 0 ∨ eval M⁻¹ (poly s w) = 0
  · by_cases z : M = 0 <;> simp [z, poly, eval_prod, prod_eq_zero_iff]; /-> z : ¬M = 0  ⊢ M ^ 8⁻¹ = 0 ∨ ∃ a ∈ s, 1 - w a * M⁻¹ = 0 -/ grind
  --> ⊢ derivative (poly s w) * X = ∑ i ∈ s, (poly s w - poly (s.erase i) w)
  rw [poly, derivative_prod_finset, sum_mul]
  --> ⊢ ∑ i ∈ s, (∏ b ∈ s.erase i, (1 - w b • X)) * derivative (1 - w i • X) * X = ∑ i ∈ s, (∏ j ∈ s, (1 - w j • X) - poly (s.erase i) w)
  exact sum_congr rfl fun i m => by simp [← prod_erase_mul _ _ m, poly, smul_eq_C_mul]; /-> i : ℕ;  m : i ∈ s  ⊢ -((∏ x ∈ s.erase i, (1 - C (w x) * X)) * C (w i) * X) = (∏ x ∈ s.erase i, (1 - C (w x) * X)) * (1 - C (w i) * X) - ∏ x ∈ s.erase i, (1 - C (w x) * X) -/ ring

theorem guess_le (w0 : 0 ≤ w) (z : M = 0 → top s w ≤ 0) (h : top (s.erase i) w ≤ M) : guess s w ≤ integ M (poly s w) := by
  obtain ⟨M0, h⟩ := top_le.1 h
  --> M0 : 0 ≤ M;  h : ∀ j ∈ s.erase i, w j ≤ M
  obtain ⟨t0, l⟩ := le_top s w
  --> t0 : 0 ≤ top s w;  l : ∀ j ∈ s, w j ≤ top s w
  obtain e | t0 := t0.eq_or_lt
  --> e : 0 = top s w
  · rw [guess, show poly s w = monomial 0 1 from prod_eq_one fun j m => by simp [(e ▸ l j m).antisymm (w0 j)], integ_monomial, integ_monomial, ← e]
    --> ⊢ 1 * (0 ^ (8⁻¹ - ↑0) / (1 - 8 * ↑0)) ≤ 1 * (M ^ (8⁻¹ - ↑0) / (1 - 8 * ↑0))
    simp; /-> ⊢ 0 ≤ M ^ 8⁻¹ -/ positivity
  --> t0 : 0 < top s w
  replace M0 := M0.lt_of_ne' (mt z t0.not_ge)
  --> M0 : 0 < M
  have mono {a b} {P : ℝ[X]} (a0 : 0 < a) (l : a ≤ b) (h : ∀ x > 0, a < x → x < b → 0 ≤ eval x⁻¹ P) : integ a P ≤ integ b P :=
    monotoneOn_of_hasDerivWithinAt_nonneg (convex_Icc a b) (HasDerivAt.continuousOn fun _ m => integ_deriv P (a0.trans_le m.1))
      (fun _ m => (integ_deriv P (a0.trans_le (interior_subset m).1)).hasDerivWithinAt)
      (fun x m => by simp at m; have := a0.trans m.1; have := m.elim (h x this); positivity) ⟨le_rfl, l⟩ ⟨l, le_rfl⟩ l
  have pos {s x} (x0 : 0 < x) (h : ∀ j ∈ s, w j ≤ x) : 0 ≤ eval x⁻¹ (poly s w) := by rw [poly, eval_prod]; /-> ⊢ 0 ≤ ∏ j ∈ s, eval x⁻¹ (1 - w j • X) -/ exact prod_nonneg (by simpa [mul_inv_le_iff₀ x0])
  obtain k | k := le_or_gt (top s w) M
  --> k : top s w ≤ M
  · exact mono t0 k fun x a b _ => pos a fun j m => (l j m).trans b.le
  --> k : M < top s w
  obtain ⟨j, m, e⟩ := (top_mem s w).resolve_left t0.ne'
  --> j : ℕ;  m : j ∈ s;  e : top s w = w j
  obtain rfl : j = i := by by_contra n; /-> n : ¬j = i  ⊢ False -/ linarith [h j (mem_erase.2 ⟨n, m⟩)]
  simpa [guess] using mono (P := -poly s w) M0 k.le fun x a b c => by
    --> x : ℝ;  a : x > 0;  b : M < x;  c : x < top s w  ⊢ 0 ≤ eval x⁻¹ (-poly s w)
    rw [poly, ← mul_prod_erase _ _ m, ← neg_mul, eval_mul]
    --> ⊢ 0 ≤ eval x⁻¹ (-(1 - w j • X)) * eval x⁻¹ (∏ x ∈ s.erase j, (1 - w x • X))
    exact mul_nonneg (by simp [← e, le_mul_inv_iff₀ a, c.le]) (pos a fun j m => (h j m).trans b.le)

theorem top_erase (s w i) : top (s.erase i) w ≤ top s w := top_le.2 ((le_top s w).imp_right (by simp +contextual))

theorem guess_le' (w0 : 0 ≤ w) (h : top s w ≤ M) : guess s w ≤ integ M (poly s w) := guess_le w0 h.trans_eq ((top_erase s w 0).trans h)

theorem sum_guess (w0 : 0 ≤ w) : 8 * ∑ i ∈ s, guess (s.erase i) w ≤ (8 * #s - 1) * guess s w := by
  rw [guess, ← euler (le_top s w).1 (top_mem s w)]; gcongr; /-> i : ℕ;  a✝ : i ∈ s  ⊢ guess (s.erase i) w ≤ (integ (top s w)) (poly (s.erase i) w) -/ exact guess_le' w0 (top_erase ..)

theorem guess_nonneg (w0 : 0 ≤ w) : 0 ≤ guess s w := by
  induction s using eraseInduction with | H s ih => ?_
  --> ih : ∀ s_1 ∈ s, 0 ≤ guess (s.erase s_1) w
  obtain rfl | h := s.eq_empty_or_nonempty
  --> ih : ∀ s ∈ ∅, 0 ≤ guess (∅.erase s) w  ⊢ 0 ≤ guess ∅ w
  · simp [guess, top, poly, ← monomial_zero_one, integ_monomial, -monomial_zero_left]
  --> h : s.Nonempty
  nlinarith [sum_guess (s := s) w0, sum_nonneg ih, Nat.one_le_cast (α := ℝ).2 h.card_pos]

theorem guess_const (h : 0 ≤ M) : norm #s * guess s (fun _ => M) ≤ M ^ (8⁻¹ : ℝ) := by
  refine (mul_le_mul_of_nonneg_left (guess_le' (fun _ => h) (top_le.2 ⟨h, by simp⟩)) (by simp)).trans_eq ?_
  --> ⊢ norm #s * (integ M) (poly s fun x => M) = M ^ 8⁻¹
  rw [poly, prod_const]
  --> ⊢ norm #s * (integ M) ((1 - M • X) ^ #s) = M ^ 8⁻¹
  induction #s with
  --> ⊢ norm 0 * (integ M) ((1 - M • X) ^ 0) = M ^ 8⁻¹
  | zero => simpa [norm] using integ_monomial 0 1
  | succ k ih =>
    --> k : ℕ;  ih : norm k * (integ M) ((1 - M • X) ^ k) = M ^ 8⁻¹
    --> ⊢ norm (k + 1) * (integ M) ((1 - M • X) ^ (k + 1)) = M ^ 8⁻¹
    have := euler (s := range (k + 1)) (w := fun _ => M) h (.inr ⟨0, by simp⟩)
    --> this : 8 * ∑ i ∈ range (k + 1), (integ M) (poly ((range (k + 1)).erase i) fun x => M) = (8 * ↑(#(range (k + 1))) - 1) * (integ M) (poly (range (k + 1)) fun x => M)
    simp +contextual only [poly, prod_const, card_erase_of_mem] at this; simp at this
    --> this : 8 * ((↑k + 1) * (integ M) ((1 - M • X) ^ k)) = (8 * (↑k + 1) - 1) * (integ M) ((1 - M • X) ^ (k + 1))
    rw [← ih, norm, prod_range_succ, ← norm]; field_simp; /-> ⊢ norm k * (8 * ↑k + 7) * (integ M) ((1 - M • X) ^ (k + 1)) = norm k * 8 * (↑k + 1) * (integ M) ((1 - M • X) ^ k) -/ linear_combination -norm k * this

theorem tangent (s i) (w0 : 0 ≤ w) (h : 0 < w i) : ∃ D ≥ 0, ∀ x ≥ 0, guess s (Function.update w i x) ≤ guess s w + D * (x - w i) := by
  have u {x} (h : 0 ≤ x) : 0 ≤ Function.update w i x := le_update_iff.2 ⟨h, fun j _ => w0 j⟩
  by_cases m : i ∈ s
  swap; /-> m : i ∉ s -/ exact ⟨0, le_rfl, fun x _ => by simpa using (guess_equiv 1 (by simp) (by simp; grind)).le⟩
  --> m : i ∈ s
  suffices ∃ D, _ from this.imp fun D k => ⟨not_lt.1 fun l => by
    --> this : ∃ D, ∀ x ≥ 0, guess s (Function.update w i x) ≤ guess s w + D * (x - w i);  D : ℝ
    --> k : ∀ x ≥ 0, guess s (Function.update w i x) ≤ guess s w + D * (x - w i);  l : D < 0  ⊢ False
    have := guess_nonneg (s := s) w0
    --> this : 0 ≤ guess s w
    have x0 : 0 ≤ w i + (guess s w + 1) / -D := by have := neg_pos.2 l; /-> this : 0 < -D -/ positivity
    have := (guess_nonneg (s := s) (u x0)).trans ((show ∀ x ≥ 0, guess s (Function.update w i x) ≤ guess s w + D * (x - w i) from k) _ x0)
    --> this : 0 ≤ guess s w + D * (w i + (guess s w + 1) / -D - w i)
    have := l.ne; field_simp at *; linarith, k⟩
  --> ⊢ ∃ D, ∀ x ≥ 0, guess s (Function.update w i x) ≤ guess s w + D * (x - w i)
  refine ⟨-integ (top s w) (X * poly (s.erase i) w), fun x x0 => (guess_le (M := top s w) (i := i) (u x0) ?_ (top_le.2 ?_)).trans_eq ?_⟩
  --> x : ℝ;  x0 : x ≥ 0  ⊢ top s w = 0 → top s (Function.update w i x) ≤ 0
  iterate 2 have := le_top s w; grind
  --> x : ℝ;  x0 : x ≥ 0
  --> ⊢ (integ (top s w)) (poly s (Function.update w i x)) = guess s w + -(integ (top s w)) (X * poly (s.erase i) w) * (x - w i)
  simp only [guess, poly, ← mul_prod_erase _ _ m]
  --> ⊢ (integ (top s w)) ((1 - Function.update w i x i • X) * ∏ j ∈ s.erase i, (1 - Function.update w i x j • X)) = (integ (top s w)) ((1 - w i • X) * ∏ j ∈ s.erase i, (1 - w j • X)) + -(integ (top s w)) (X * ∏ j ∈ s.erase i, (1 - w j • X)) * (x - w i)
  rw [prod_congr rfl fun j m => by rw [Function.update_of_ne (ne_of_mem_erase m)]]; simp [sub_mul]; /-> ⊢ (integ (top s w)) (∏ j ∈ s.erase i, (1 - w j • X)) - x * … = (integ (top s w)) (∏ j ∈ s.erase i, (1 - w j • X)) - w i * (integ (top s w)) (X * ∏ j ∈ s.erase i, (1 - w j • X)) + -((integ (top s w)) (X * ∏ j ∈ s.erase i, (1 - w j • X)) * (x - w i)) -/ ring

theorem jensen {y : ℕ → Src → ℝ} {f : ℕ × ℕ → ℕ} (M0 : 0 < M) (h : ∀ j ∈ s, Reads {x | f x = j} (y j) ∧ 0 ≤ y j ∧ Ex (y j) ≤ M) :
    let G ω := guess t fun j => if j ∈ s then y j ω else M; Reads {x | f x ∈ s} G ∧ Ex G ≤ guess t fun _ => M := by
  have R {u} (l : u ⊆ s) : Reads {x | f x ∈ u} fun ω j => if j ∈ u then y j ω else M :=
    .of_finset u (fun j m => (h j (l m)).1.mono (by simp +contextual [m])) (by simp +contextual)
  have P {u} (l : u ⊆ s) (ω) : 0 ≤ fun j => if j ∈ u then y j ω else M := fun j => by beta_reduce; split_ifs with m; /-> u : Finset ℕ;  l : u ⊆ s;  ω : Src;  j : ℕ;  m : j ∈ u  ⊢ 0 j ≤ y j ω -/ exacts [(h j (l m)).2.1 ω, M0.le]
  refine ⟨(R subset_rfl).map _, ?_⟩
  --> ⊢ (Ex fun ω => guess t fun j => if j ∈ s then y j ω else M) ≤ guess t fun x => M
  refine s.induction_on' (by simp) fun i u m l n ih => ih.trans' ?_
  --> i : ℕ;  u : Finset ℕ;  m : i ∈ s;  l : u ⊆ s;  n : i ∉ u
  --> ih : (Ex fun ω => guess t fun j => if j ∈ u then y j ω else M) ≤ guess t fun x => M
  --> ⊢ (Ex fun ω => guess t fun j => if j ∈ insert i u then y j ω else M) ≤ Ex fun ω => guess t fun j => if j ∈ u then y j ω else M
  obtain ⟨r, y0, e⟩ := h i m
  --> r : Reads {x | f x = i} (y i);  y0 : 0 ≤ y i;  e : Ex (y i) ≤ M
  refine Eq.trans_le (.trans (by congr; ext; congr; grind) (Ex_bind (R l) (fun w ω => guess t (Function.update w i (y i ω)))
    (fun _ => r.of (by simp +contextual)) (by grind))) (Ex_mono' ((R l).map _) (fun _ => Ex_nonneg fun _ => guess_nonneg (le_update_iff.2 ⟨y0 _, fun _ _ => P l ..⟩)) fun ω => ?_)
  --> ω : Src
  --> ⊢ (Ex fun ω_1 => guess t (Function.update (fun j => if j ∈ u then y j ω else M) i (y i ω_1))) ≤ …
  obtain ⟨D, D0, k⟩ := tangent t i (P l ω) (by simpa [n])
  --> D : ℝ;  D0 : D ≥ 0
  --> k : ∀ x ≥ 0, guess t (Function.update (fun j => if j ∈ u then y j ω else M) i x) ≤ (guess t fun j => if j ∈ u then y j ω else M) + D * (x - if i ∈ u then y i ω else M)
  refine (Ex_mono (r.of (by simp +contextual)) (r.of (by simp +contextual)) fun ω => k _ (y0 ω)).trans ?_
  --> ⊢ (Ex fun ω_1 => (guess t fun j => if j ∈ u then y j ω else M) + D * (y i ω_1 - if i ∈ u then y i ω else M)) ≤ …
  grw [Ex_add (S := ∅) (.const _) (r.of (by simp +contextual)), Ex_const_mul, Ex_sub (T := ∅) r (.const _), e]; /-> ⊢ (Ex fun x => …) + D * (M - Ex fun x => if i ∈ u then y i ω else M) ≤ guess t fun j => if j ∈ u then y j ω else M -/ simp [n]

theorem root_eq (h : 0 ≤ M) : bkRoot M = M ^ (8⁻¹ : ℝ) := by norm_num [bkRoot, Real.sqrt_eq_rpow, ← Real.rpow_mul h]

theorem guess_eq (k) : bkGuess k w = norm k * guess (range k) w := by
  unfold bkGuess; extract_lets T L
  --> T L : ℕ → ℝ
  --> ⊢ (if T k = 0 then 0 else (∏ i ∈ range k, ↑(8 * i + 7) / ↑(8 * i + 8)) * (bkRoot (T k) * L ((k + 1) * k))) = norm k * guess (range k) w
  have e : T k = top (range k) w := fix_induction (fun i x => x = top (range i) w) (fun S i h => by cases i <;> simp [h, top, range_add_one]) k
  have t0 := (le_top (range k) w).1
  --> t0 : 0 ≤ top (range k) w
  rw [guess, ← e] at *; split_ifs with z
  --> e : T k = T k;  t0 : 0 ≤ T k;  z : T k = 0  ⊢ 0 = norm k * (integ (T k)) (poly (range k) w)
  · simp [z, integ, eighth, Polynomial.sum]
  --> e : T k = T k;  t0 : 0 ≤ T k;  z : ¬T k = 0  ⊢ … = norm k * (integ (T k)) (poly (range k) w)
  refine congrArg₂ _ (by simp [norm]) ((fix_induction (fun i x => ∀ a b, i = (k + 1) * a + b → a + b ≤ k → bkRoot (T k) * x = integ (T k) (poly (range a) w * X ^ b))
    ?_ _ k 0 rfl le_rfl).trans (by simp))
  --> ⊢ ∀ (S : ℕ → ℝ) (i : ℕ), (∀ j < i, ∀ (a b : ℕ), j = (k + 1) * a + b → a + b ≤ k → bkRoot (T k) * S j = (integ (T k)) (poly (range a) w * X ^ b)) → ∀ (a b : ℕ), i = (k + 1) * a + b → a + b ≤ k → (bkRoot (T k) * if i ≤ k then 1 / ((1 - 8 * ↑i) * T k ^ i) else if k < i / (k + 1) + i % (k + 1) then 0 else S (i - (k + 1)) - w (i / (k + 1) - 1) * S (i - k)) = (integ (T k)) (poly (range a) w * X ^ b)
  rintro S _ ih (_ | a) b rfl l
  --> S : ℕ → ℝ;  b : ℕ
  --> ih : ∀ j < (k + 1) * 0 + b, ∀ (a b : ℕ), j = (k + 1) * a + b → a + b ≤ k → bkRoot (T k) * S j = (integ (T k)) (poly (range a) w * X ^ b)
  --> l : 0 + b ≤ k
  --> ⊢ (bkRoot (T k) * if (k + 1) * 0 + b ≤ k then 1 / ((1 - 8 * ↑((k + 1) * 0 + b)) * T k ^ ((k + 1) * 0 + b)) else if k < ((k + 1) * 0 + b) / (k + 1) + ((k + 1) * 0 + b) % (k + 1) then 0 else S ((k + 1) * 0 + b - (k + 1)) - w (((k + 1) * 0 + b) / (k + 1) - 1) * S ((k + 1) * 0 + b - k)) = (integ (T k)) (poly (range 0) w * X ^ b)
  · simp [show b ≤ k by omega, poly, X_pow_eq_monomial, integ_monomial, eighth t0, root_eq t0]; /-> ⊢ T k ^ 8⁻¹ * ((T k ^ b)⁻¹ * (1 - 8 * ↑b)⁻¹) = T k ^ 8⁻¹ * (T k ^ b)⁻¹ / (1 - 8 * ↑b) -/ ring
  --> S : ℕ → ℝ;  a b : ℕ
  --> ih : ∀ j < (k + 1) * (a + 1) + b, ∀ (a b : ℕ), j = (k + 1) * a + b → a + b ≤ k → bkRoot (T k) * S j = (integ (T k)) (poly (range a) w * X ^ b)
  --> l : a + 1 + b ≤ k
  --> ⊢ (bkRoot (T k) * if (k + 1) * (a + 1) + b ≤ k then 1 / ((1 - 8 * ↑((k + 1) * (a + 1) + b)) * T k ^ ((k + 1) * (a + 1) + b)) else if k < ((k + 1) * (a + 1) + b) / (k + 1) + ((k + 1) * (a + 1) + b) % (k + 1) then 0 else S ((k + 1) * (a + 1) + b - (k + 1)) - w (((k + 1) * (a + 1) + b) / (k + 1) - 1) * S ((k + 1) * (a + 1) + b - k)) = (integ (T k)) (poly (range (a + 1)) w * X ^ b)
  have b1 : b < k + 1 := by omega
  rw [if_neg (by grind), Nat.mul_add_div (by simp), Nat.mul_add_mod, Nat.div_eq_of_lt b1, Nat.mod_eq_of_lt b1, if_neg (by omega), mul_sub, mul_left_comm,
    ih _ (by grind) a b (by grind) (by omega), ih _ (by grind) a (b + 1) (by grind) (by omega)]
  --> ⊢ (integ (T k)) (poly (range a) w * X ^ b) - w (a + 1 + 0 - 1) * (integ (T k)) (poly (range a) w * X ^ (b + 1)) = …
  simp [poly, prod_range_succ, mul_assoc, sub_mul, mul_sub, pow_succ']

theorem value_eq : bkValue M n w = M * ∏ v ∈ range 8, norm #(cls 8 n v) * guess (cls 8 n v) w := by
  have e (v) (h : v ∈ range 8) : bkGuess ((n + 7 - v) / 8) (fun j => w (8 * j + v)) = norm #(cls 8 n v) * guess (cls 8 n v) w := by
    rw [guess_eq, cls_eq (k := (n + 7 - v) / 8) (mem_range.1 h) (by grind)]; /-> ⊢ (norm ((n + 7 - v) / 8) * guess (range ((n + 7 - v) / 8)) fun j => w (8 * j + v)) = norm #(Finset.map (nth ⋯) (range ((n + 7 - v) / 8))) * guess (Finset.map (nth ⋯) (range ((n + 7 - v) / 8))) w -/ simp [guess, top, poly, Function.comp_def]
  rw [← prod_congr rfl e]
  --> ⊢ bkValue M n w = M * ∏ x ∈ range 8, bkGuess ((n + 7 - x) / 8) fun j => w (8 * j + x)
  exact ite_eq_right_iff.2 fun h => by rw [prod_eq_zero (i := 7) (by simp) (by simp [Nat.div_eq_of_lt h, bkGuess]; rw [fix_eq]; simp), mul_zero]

theorem value_nonneg (h : 0 ≤ M) (w0 : 0 ≤ w) : 0 ≤ bkValue M n w := value_eq ▸ mul_nonneg h (prod_nonneg fun _ _ => mul_nonneg (by simp) (guess_nonneg w0))

theorem fair_value (M0 : 0 ≤ M) : Fair 8 (bkValue M) where
  pos := by simp
  same := fun ⟨π, h⟩ => by simp only [value_eq]; congr! 3; /-> a✝ : x✝ ∈ range 8  ⊢ guess (cls 8 n✝ x✝) w✝ = guess (cls 8 n✝ x✝) w'✝ -/ apply guess_equiv π <;> grind [cls]
  le n w w0 := by
    --> ⊢ ∑ i ∈ cls 8 (n + 1) (n % 8), bkValue M n (w ∘ ⇑(Equiv.swap i n)) ≤ ↑(#(cls 8 (n + 1) (n % 8))) * bkValue M (n + 1) w
    have m : n % 8 ∈ range 8 := by grind
    let G (s : Finset ℕ) := norm #s * guess s w
    have e (i) (h : i ∈ cls 8 (n + 1) (n % 8)) : bkValue M n (w ∘ Equiv.swap i n) = M * ((∏ v ∈ (range 8).erase (n % 8), G (cls 8 (n + 1) v)) * G ((cls 8 (n + 1) (n % 8)).erase i)) := by
      simp only [value_eq, card_equiv _ (swap_cls h), guess_equiv (w := w ∘ Equiv.swap i n) (w' := w) _ (swap_cls h) fun _ _ => rfl, ← prod_erase_mul _ _ m]
      --> ⊢ M * ((∏ x ∈ (range 8).erase (n % 8), norm #((cls 8 (n + 1) x).erase i) * guess ((cls 8 (n + 1) x).erase i) w) * (norm #((cls 8 (n + 1) (n % 8)).erase i) * guess ((cls 8 (n + 1) (n % 8)).erase i) w)) = …
      congr! 3; rw [erase_eq_of_notMem]; /-> a✝ : x✝ ∈ (range 8).erase (n % 8)  ⊢ i ∉ cls 8 (n + 1) x✝ -/ grind [cls]
    rw [sum_congr rfl e, ← mul_sum, ← mul_sum, value_eq, ← prod_erase_mul _ _ m, mul_left_comm _ M, mul_left_comm (Nat.cast _)]
    --> ⊢ M * ((∏ v ∈ (range 8).erase (n % 8), G (cls 8 (n + 1) v)) * ∑ i ∈ cls 8 (n + 1) (n % 8), G ((cls 8 (n + 1) (n % 8)).erase i)) ≤ M * ((∏ x ∈ (range 8).erase (n % 8), norm #(cls 8 (n + 1) x) * guess (cls 8 (n + 1) x) w) * (↑(#(cls 8 (n + 1) (n % 8))) * (norm #(cls 8 (n + 1) (n % 8)) * guess (cls 8 (n + 1) (n % 8)) w)))
    gcongr _ * (_ * ?_); /-> ⊢ 0 ≤ ∏ v ∈ (range 8).erase (n % 8), G (cls 8 (n + 1) v) -/ exact prod_nonneg fun _ _ => mul_nonneg (by simp) (guess_nonneg w0)
    --> ⊢ … ≤ ↑(#(cls 8 (n + 1) (n % 8))) * …
    obtain ⟨k, e⟩ := Nat.exists_eq_succ_of_ne_zero (card_ne_zero_of_mem (show n ∈ cls 8 (n + 1) (n % 8) by simp [cls]))
    --> k : ℕ;  e : #(cls 8 (n + 1) (n % 8)) = k.succ
    have := mul_le_mul_of_nonneg_left (sum_guess (s := cls 8 (n + 1) (n % 8)) w0) (norm_nonneg k)
    --> this : norm k * (8 * ∑ i ∈ cls 8 (n + 1) (n % 8), guess ((cls 8 (n + 1) (n % 8)).erase i) w) ≤ norm k * ((8 * ↑(#(cls 8 (n + 1) (n % 8))) - 1) * guess (cls 8 (n + 1) (n % 8)) w)
    simp +contextual only [G, card_erase_of_mem, e, ← mul_sum] at this ⊢
    --> this : … ≤ norm k * ((8 * ↑k.succ - 1) * guess (cls 8 (n + 1) (n % 8)) w)
    --> ⊢ norm (k.succ - 1) * ∑ i ∈ cls 8 (n + 1) (n % 8), guess ((cls 8 (n + 1) (n % 8)).erase i) w ≤ ↑k.succ * (norm k.succ * guess (cls 8 (n + 1) (n % 8)) w)
    rw [norm.eq_1 k.succ, prod_range_succ, ← norm]; simp at this ⊢; field_simp; /-> this : … ≤ norm k * ((8 * (↑k + 1) - 1) * guess (cls 8 (n + 1) (n % 8)) w)  ⊢ (norm k * …) * 8 ≤ norm k * (↑k * 8 + 7) * guess (cls 8 (n + 1) (n % 8)) w -/ linarith

theorem Ex_value {y : ℕ → Src → ℝ} {z : ℕ → ℝ} (f : ℕ × ℕ → ℕ) (M0 : 0 ≤ M) (z0 : 0 ≤ z) (h : ∀ j, Reads {x | f x = j} (y j) ∧ 0 ≤ y j ∧ Ex (y j) ≤ z (j % 8)) :
    Ex (fun ω => bkValue M n (y · ω)) ≤ M * ∏ v ∈ range 8, z v ^ (8⁻¹ : ℝ) := by
  have k (v x) (l : z v < x) := jensen (s := cls 8 n v) (t := cls 8 n v) ((z0 v).trans_lt l) fun j m => (h j).imp_right (.imp_right (·.trans ((mem_filter.1 m).2 ▸ l.le)))
  --> k : ∀ (v : ℕ) (x : ℝ), z v < x → have G := fun ω => guess (cls 8 n v) fun j => if j ∈ cls 8 n v then y j ω else x; Reads {x | f x ∈ cls 8 n v} G ∧ Ex G ≤ guess (cls 8 n v) fun x_1 => x
  simp only [fun s (w : ℕ → ℝ) x => guess_equiv (s := s) (t := s) (w := fun j => if j ∈ s then w j else x) (w' := w) 1 (by simp) fun _ h => if_pos h] at k
  --> k : ∀ (v : ℕ) (x : ℝ), z v < x → (Reads {x | f x ∈ cls 8 n v} fun ω => guess (cls 8 n v) fun j => y j ω) ∧ (Ex fun ω => guess (cls 8 n v) fun j => y j ω) ≤ guess (cls 8 n v) fun x_1 => x
  simp only [value_eq]
  --> ⊢ (Ex fun ω => M * ∏ v ∈ range 8, norm #(cls 8 n v) * guess (cls 8 n v) fun x => y x ω) ≤ M * ∏ v ∈ range 8, z v ^ 8⁻¹
  rw [Ex_const_mul, Ex_prod _ (fun v _ => (k v _ (lt_add_one _)).1.map _) (by simp +contextual [cls])]
  --> ⊢ (M * ∏ i ∈ range 8, Ex fun ω => norm #(cls 8 n i) * guess (cls 8 n i) fun j => y j ω) ≤ M * ∏ v ∈ range 8, z v ^ 8⁻¹
  gcongr with v; /-> ⊢ ∀ i ∈ range 8, 0 ≤ Ex fun ω => norm #(cls 8 n i) * guess (cls 8 n i) fun j => y j ω -/ exact fun _ _ => Ex_nonneg fun ω => mul_nonneg (by simp) (guess_nonneg fun j => (h j).2.1 ω)
  --> v : ℕ;  a✝ : v ∈ range 8
  --> ⊢ (Ex fun ω => norm #(cls 8 n v) * guess (cls 8 n v) fun j => y j ω) ≤ z v ^ 8⁻¹
  refine ge_of_tendsto (x := nhdsWithin (z v) (.Ioi (z v))) (Real.continuous_rpow_const (by simp)).continuousWithinAt (eventually_nhdsWithin_of_forall fun x l => ?_)
  --> x : ℝ;  l : x ∈ Set.Ioi (z v)
  --> ⊢ (Ex fun ω => norm #(cls 8 n v) * guess (cls 8 n v) fun j => y j ω) ≤ x ^ 8⁻¹
  exact (Ex_const_mul ..).trans_le ((mul_le_mul_of_nonneg_left (k v x l).2 (by simp)).trans (guess_const ((z0 v).trans l.le)))

end
end SP.BK

end

section -- Fast.Field



/-! Arithmetic on all the fields of a word at once. -/

namespace SP.Fast
open _root_.Src
variable {w x y i : ℕ} {f g h : ℕ → ℕ}

theorem wsub_eq (x y : ℕ) : wsub x y = (x + (2 ^ 64 - y % 2 ^ 64)) % 2 ^ 64 := by
  simp only [wsub, Lang.word_eq]; /-> ⊢ (if y % 2 ^ 64 ≤ x % 2 ^ 64 then x % 2 ^ 64 - y % 2 ^ 64 else 18446744073709551615 - y % 2 ^ 64 + x % 2 ^ 64 + 1) = … -/ split_ifs <;> omega

theorem wadd_eq (x y : ℕ) : wadd x y = (x + y) % 2 ^ 64 := by simp only [wadd, wsub_eq]; /-> ⊢ (x + (2 ^ 64 - (0 + (2 ^ 64 - y % 2 ^ 64)) % 2 ^ 64 % 2 ^ 64)) % 2 ^ 64 = (x + y) % 2 ^ 64 -/ omega

/-- Field `i` of width `w`. -/
def chunk (w x i : ℕ) : ℕ := x >>> (w * i) % 2 ^ w

@[simp] theorem testBit_chunk (k) : (chunk w x i).testBit k = (k < w && x.testBit (w * i + k)) := by simp [chunk]

theorem chunk_lt (w x i) : chunk w x i < 2 ^ w := Nat.mod_lt _ w.two_pow_pos

theorem chunk_add (h : ∀ j < i, chunk w x j + chunk w y j < 2 ^ w) : chunk w (x + y) i = (chunk w x i + chunk w y i) % 2 ^ w := by
  have e x i : chunk w x (i + 1) = chunk w (x / 2 ^ w) i := by simp [chunk, ← Nat.shiftRight_eq_div_pow, ← Nat.shiftRight_add, mul_add, add_comm]
  induction i generalizing x y with | zero => simp [chunk] | succ i ih => ?_
  --> ih : ∀ {x y : ℕ}, (∀ j < i, chunk w x j + chunk w y j < 2 ^ w) → chunk w (x + y) i = (chunk w x i + chunk w y i) % 2 ^ w
  --> h : ∀ j < i + 1, chunk w x j + chunk w y j < 2 ^ w
  --> ⊢ chunk w (x + y) (i + 1) = (chunk w x (i + 1) + chunk w y (i + 1)) % 2 ^ w
  simp only [Nat.forall_lt_succ_left, e] at h ⊢
  --> h : chunk w x 0 + chunk w y 0 < 2 ^ w ∧ ∀ m < i, chunk w (x / 2 ^ w) m + chunk w (y / 2 ^ w) m < 2 ^ w
  --> ⊢ chunk w ((x + y) / 2 ^ w) i = (chunk w (x / 2 ^ w) i + chunk w (y / 2 ^ w) i) % 2 ^ w
  rw [Nat.add_div_eq_of_add_mod_lt (by exact h.1), ih h.2]

theorem chunk_word (h : i < 64 / w) : chunk w (x % 2 ^ 64) i = chunk w x i := Nat.eq_of_testBit_eq fun k => by
  --> ⊢ (chunk w (x % 2 ^ 64) i).testBit k = (chunk w x i).testBit k
  have := Nat.mul_le_of_le_div _ _ _ h
  --> this : i.succ * w ≤ 64
  simp only [testBit_chunk, Nat.testBit_mod_two_pow]; /-> ⊢ (decide (k < w) && (decide (w * i + k < 64) && x.testBit (w * i + k))) = (decide (k < w) && x.testBit (w * i + k)) -/ grind

def Chunks (w x : ℕ) (f : ℕ → ℕ) : Prop := ∀ i < 64 / w, chunk w x i = f i

namespace Chunks
variable (a : Chunks w x f) (b : Chunks w y g)
include a

theorem shl (m) : Chunks w (shl x (w * m)) fun i => if m ≤ i then f (i - m) else 0 := fun i h => Nat.eq_of_testBit_eq fun k => by
  --> ⊢ (chunk w (Src.shl x (w * m)) i).testBit k = ((fun i => if m ≤ i then f (i - m) else 0) i).testBit k
  have := Nat.mul_le_of_le_div _ _ _ h
  --> this : i.succ * w ≤ 64
  simp only [← a (i - m) (by omega)]
  --> ⊢ (chunk w (Src.shl x (w * m)) i).testBit k = (if m ≤ i then chunk w x (i - m) else 0).testBit k
  split_ifs with l <;> by_cases e : k < w <;> simp [e]
  --> l : m ≤ i;  e : k < w
  --> ⊢ (decide (w * i + k < 64) && (decide (w * m ≤ w * i + k) && x.testBit (w * i + k - w * m))) = x.testBit (w * (i - m) + k)
  · simp [show w * i + k < 64 by linarith, Nat.sub_add_comm, le_add_right, Nat.mul_le_mul_left w l, Nat.mul_sub]
  --> l : ¬m ≤ i;  e : k < w  ⊢ w * i + k < 64 → w * m ≤ w * i + k → x.testBit (w * i + k - w * m) = false
  · intros; /-> a✝¹ : w * i + k < 64;  a✝ : w * m ≤ w * i + k -/ nlinarith

include b

theorem add (e : ∀ i < 64 / w, f i + g i = h i ∧ h i < 2 ^ w) : Chunks w (wadd x y) h := fun i l => by
  --> ⊢ chunk w (wadd x y) i = h i
  rw [wadd_eq, chunk_word l, chunk_add fun j k => by simp [a j, b j, e, k.trans l], a i l, b i l, (e i l).1, Nat.mod_eq_of_lt (e i l).2]

theorem sub (e : ∀ i < 64 / w, h i + g i = f i) : Chunks w (wsub x y) h := fun i l => by
  --> ⊢ chunk w (wsub x y) i = h i
  induction i using Nat.strong_induction_on with | _ i ih => ?_
  --> ih : ∀ m < i, m < 64 / w → chunk w (wsub x y) m = h m
  have lt i l : h i + g i < 2 ^ w := e i l ▸ a i l ▸ chunk_lt ..
  have := @chunk_add w (wsub x y) y i fun j k => by simp [ih, b j, lt, k, k.trans l]
  --> this : chunk w (wsub x y + y) i = (chunk w (wsub x y) i + chunk w y i) % 2 ^ w
  rw [← chunk_word l, show (wsub x y + y) % 2 ^ 64 = x % 2 ^ 64 by rw [wsub_eq]; omega, chunk_word l, a i l, b i l, ← e i l, ← Nat.mod_eq_of_lt (lt i l)] at this
  --> this : (h i + g i) % 2 ^ w = (chunk w (wsub x y) i + g i) % 2 ^ w
  exact (Nat.ModEq.add_right_cancel' _ this.symm).eq_of_lt_of_lt (chunk_lt ..) (Nat.lt_of_add_right_lt (lt i l))

end Chunks
end SP.Fast

end

section -- Fast.Basic





/-! What the word tricks of Fast/ compute. See docs/Kernels.md. -/

namespace SP.Fast
open Finset _root_.Src Numerics

attribute [local irreducible] wadd wsub

theorem wadd_lt {x y : ℕ} (h : x + y < 2 ^ 64) : wadd x y = x + y := (wadd_eq ..).trans (Nat.mod_eq_of_lt h)

theorem testBit_const {x : ℕ} (P : ℕ → Prop) [DecidablePred P] (h : x < 2 ^ 64 ∧ ∀ l < 64, x.testBit l = decide (P l)) (l) :
    x.testBit l = decide (l < 64 ∧ P l) := by
  rw [← Nat.mod_eq_of_lt h.1, Nat.testBit_mod_two_pow]; /-> ⊢ (decide (l < 64) && x.testBit l) = decide (l < 64 ∧ P l) -/ by_cases e : l < 64 <;> simp [e, h.2]

theorem rows_eq (n : ℕ) (f : ℕ → ℕ → ℕ) (j : ℕ) {m k : ℕ} (h : k < m) : rows n m f j k = f j k := by
  have l : m - 1 - k < m := by omega
  simp only [rows, show m * (j + 1) - k - 1 = m * j + (m - 1 - k) by rw [mul_add]; /-> ⊢ m * j + m * 1 - k - 1 = m * j + (m - 1 - k) -/ omega]
  --> ⊢ f ((m * j + (m - 1 - k)) / m) (m - 1 - (m * j + (m - 1 - k)) % m) = f j k
  simp [Nat.mul_add_div h.pos, Nat.div_eq_of_lt l, Nat.mod_eq_of_lt l]; congr; /-> ⊢ m - 1 - (m - 1 - k) = k -/ omega

theorem run_eq (T : ℕ) (rule) (t : ℕ) {n j : ℕ} (h : j < n) :
    run n T rule (n * t + j) = rule (fun k => if n * t + j = 0 then 0 else run n T rule (n * t + j - 1 - k)) t j := by
  refine (Lang.fix_eq ..).trans (congrArg₂ (fun f p => rule f p.1 p.2 : _ → ℕ × ℕ → ℕ) (y := (_, _)) (y' := (t, j)) (funext fun k => ?_) ?_)
  --> k : ℕ
  --> ⊢ Lang.past (Lang.fix fun H i => have back := fun k => H (i - 1 - k); rule back (i / n) (i % n)) (n * t + j) (n * t + j - 1 - k) = …
  · exact (if_congr (by omega) rfl rfl).trans (ite_not ..)
  --> ⊢ ((n * t + j) / n, (n * t + j) % n) = (t, j)
  · simp [Nat.mul_add_div h.pos, h, Nat.mod_eq_of_lt]

theorem runRows_eq {n m T j : ℕ} {row rule H} (hH : H = runRows n m row T rule) (t) (h : j < n) (hn : n < 4096) (hm : m < 4096) :
    ∃ r back : ℕ → ℕ, H (n * t + j) = rule ⟨fun _ => t, fun _ => j, r, back, fun k => back (r k), back j⟩ ∧ (∀ k < m, r k = row j k) ∧
      back (n * t + j) = 0 ∧ ∀ k < n * t + j, back k = H (n * t + j - 1 - k) := by
  unfold runRows at hH
  extract_lets +onlyGivenNames p skip inv start guess first F at hH
  --> p : ℕ × ℕ;  skip inv : ℕ;  start guess first F : ℕ → ℕ;  hH : H = fun i => F (start 0 + i)
  have l : 4104 * m < skip := Nat.lt_mul_div_succ _ h.pos
  have s : start 0 = skip := max_eq_left l.le
  have pre k (h : k < skip) : F k = if k % 4104 < n then first k else 0 := (Lang.fix_eq ..).trans (if_neg (by omega))
  obtain ⟨i, e⟩ : ∃ i, skip + (n * t + j) = i := ⟨_, rfl⟩
  have a : i % n = j := by simp [← e, skip, p, Nat.mod_eq_of_lt h]
  have b : (i - skip) / n = t := by simp [← e, Nat.mul_add_div h.pos, h]
  have c : (if i ≤ 2 ^ 64 - 1 ∧ below (wsub i (guess i)) (n % 4096) ≠ 0 then wsub i (guess i) else j % 4096) = j := by
    obtain ⟨q, d, k⟩ : ∃ q, guess i = q * n ∧ guess i ≤ 2 ^ 37 := ⟨_, congrArg _ (Nat.mod_eq_of_lt hn), by
      --> ⊢ guess i ≤ 2 ^ 37
      simp only [guess, Nat.shiftRight_eq_div_pow]; /-> ⊢ i % 2 ^ 32 * (inv % 2 ^ 32) / 2 ^ 39 * (n % 4096) ≤ 2 ^ 37 -/ grw [Nat.mod_lt i, Nat.mod_lt inv, Nat.mod_lt n] <;> simp⟩
    have this (h : guess i ≤ i) (k : i - guess i < n) : i - guess i = j := by
      rw [← Nat.mod_eq_of_lt k, ← Nat.add_mul_mod_self_right _ q, ← d, Nat.sub_add_cancel h, a]
    simp only [below, wsub_eq]; generalize guess i = x at *; clear * - this k h hn; /-> x : ℕ;  k : x ≤ 2 ^ 37;  this : x ≤ i → i - x < n → i - x = j  ⊢ (if i ≤ 2 ^ 64 - 1 ∧ (if (i + (2 ^ 64 - x % 2 ^ 64)) % 2 ^ 64 < n % 4096 then 1 else 0) ≠ 0 then (i + (2 ^ 64 - x % 2 ^ 64)) % 2 ^ 64 else j % 4096) = j -/ split_ifs <;> omega
  refine ⟨fun k => Lang.past F i (wadd j (4104 * k)), fun k => Lang.past F i (i - 1 - k), ?_, ?_⟩
  --> ⊢ H (n * t + j) = rule { t := fun x => t, j := fun x => j, row := fun k => Lang.past F i (wadd j (4104 * k)), back := fun k => Lang.past F i (i - 1 - k), near := fun k => (fun k => Lang.past F i (i - 1 - k)) ((fun k => Lang.past F i (wadd j (4104 * k))) k), «end» := (fun k => Lang.past F i (i - 1 - k)) j }
  · simp only [hH, s, e]
    --> ⊢ F i = rule { t := fun x => t, j := fun x => j, row := …, back := fun k => Lang.past F i (i - 1 - k), near := fun k => Lang.past F i (i - 1 - Lang.past F i (wadd j (4104 * k))), «end» := Lang.past F i (i - 1 - j) }
    have : F i = _ := Lang.fix_eq ..
    generalize k : Lang.past (α := ℕ) (Lang.fix _) i = P at this
    --> P : ℕ → ℕ
    --> ⊢ F i = rule { t := fun x => t, j := fun x => j, row := fun k => P (wadd j (4104 * k)), back := fun k => P (i - 1 - k), near := fun k => P (i - 1 - P (wadd j (4104 * k))), «end» := P (i - 1 - j) }
    simp only [this, show Lang.past F i = P from k, a, s, b, c, if_pos (Nat.le.intro e)]
  --> ⊢ (∀ k < m, (fun k => Lang.past F i (wadd j (4104 * k))) k = row j k) ∧ (fun k => Lang.past F i (i - 1 - k)) (n * t + j) = 0 ∧ ∀ k < n * t + j, (fun k => Lang.past F i (i - 1 - k)) k = H (n * t + j - 1 - k)
  clear a b c; simp only [hH, s]
  --> ⊢ (∀ k < m, Lang.past F i (wadd j (4104 * k)) = row j k) ∧ Lang.past F i (i - 1 - (n * t + j)) = 0 ∧ ∀ k < n * t + j, Lang.past F i (i - 1 - k) = F (skip + (n * t + j - 1 - k))
  refine ⟨fun k _ => ?_, ?_, fun k _ => ?_⟩
  --> k : ℕ;  x✝ : k < m  ⊢ Lang.past F i (wadd j (4104 * k)) = row j k
  · rw [wadd_lt (by omega), Lang.past_lt (by omega), pre _ (by omega), if_pos (by omega)]
    --> ⊢ first (j + 4104 * k) = row j k
    exact (if_pos (by omega)).trans (congrArg₂ row (by omega) (by omega))
  --> ⊢ Lang.past F i (i - 1 - (n * t + j)) = 0
  · rw [Lang.past_lt (by omega), pre _ (by omega)]; /-> ⊢ (if (i - 1 - (n * t + j)) % 4104 < n then first (i - 1 - (n * t + j)) else 0) = 0 -/ exact ite_eq_right_iff.2 fun _ => if_neg (by omega)
  --> k : ℕ;  x✝ : k < n * t + j
  · exact (Lang.past_lt (by omega)).trans (congrArg F (by omega))

theorem ago_eq (t : ℕ) {n j k : ℕ} (hj : j < n) (hk : k < n) :
    n * (t + 1) + j - 1 - ago n j k = if k < j then n * (t + 1) + k else n * t + k := by
  simp only [ago, mul_add]; split_ifs
  --> h✝ : k < j  ⊢ n * t + n * 1 + j - 1 - (j + n - 1 - k) % n = n * t + n * 1 + k
  · rw [Nat.mod_eq_sub_mod, Nat.mod_eq_of_lt] <;> omega
  --> h✝ : ¬k < j  ⊢ n * t + n * 1 + j - 1 - (j + n - 1 - k) % n = n * t + k
  · rw [Nat.mod_eq_of_lt] <;> omega

theorem layout_le (n : ℕ) (size : ℕ → ℕ) (j : ℕ) : layout n size j + size j ≤ layout n size (j + 1) := by simp [layout, Lang.fix_eq _ (j + 1)]

/-- Prove everything about `rng ω.U ω.V`. -/
noncomputable def rng (U : ℕ → ℕ) (V : ℕ → ℕ → ℕ) : Rng :=
  ⟨U, V, fun z _ f => f ⟨fun k => U (z - k), fun Q k => coin Q (U (z - k)) (V (z - k))⟩⟩

theorem testBit_fxSpread (x l) : (fxSpread x).testBit l = (l < 16 && (x % 2 ^ 8).testBit (l / 2 * 2 % 8 + l / 8 % 2)) := by
  rw [show fxSpread x = fxSpread (x % 2 ^ 8) from sum_congr rfl (by simp +contextual [← Nat.toNat_testBit, -Nat.reducePow])]
  --> ⊢ (fxSpread (x % 2 ^ 8)).testBit l = (decide (l < 16) && (x % 2 ^ 8).testBit (l / 2 * 2 % 8 + l / 8 % 2))
  have : ∀ x < 2 ^ 8, fxSpread x = Nat.ofBits fun l : Fin 16 => x.testBit (l / 2 * 2 % 8 + l / 8 % 2) := by decide +kernel
  rw [this _ (by omega)]; /-> ⊢ (Nat.ofBits fun l => (x % 2 ^ 8).testBit (↑l / 2 * 2 % 8 + ↑l / 8 % 2)).testBit l = … -/ simp [Nat.testBit_ofBits]

theorem coinField_eq {Q u j : ℕ} (h : j < 4) (v) : let x := coinField Q (ror u (16 * j + 8)); x = 2 ^ 64 - 1 ∨ x = fxSpread (coinByte Q (chunk 16 u j) v) := by
  obtain ⟨a, b⟩ : ror u (16 * j + 8) % 2 ^ 8 = chunk 16 u j / 2 ^ 8 ∧ ror u (16 * j + 8) / 2 ^ 56 = chunk 16 u j % 2 ^ 8 := by
    constructor <;> refine Nat.eq_of_testBit_eq fun l => ?_ <;> by_cases l < 8 <;>
      simp (disch := omega) only [Nat.testBit_mod_two_pow, Nat.testBit_div_two_pow, Lang.testBit_ror, testBit_chunk, decide_eq_true, decide_eq_false, Bool.false_and, Bool.true_and] <;>
      congr 1 <;> omega
  have l := chunk_lt 16 u j
  --> l : chunk 16 u j < 2 ^ 16
  simp only [coinField, coinByte, Nat.shiftRight_eq_div_pow]
  generalize ror u _ = x, chunk 16 u j = f at *
  --> x f : ℕ;  a : x % 2 ^ 8 = f / 2 ^ 8;  b : x / 2 ^ 56 = f % 2 ^ 8;  l : f < 2 ^ 16  ⊢ (long)
  generalize e : (if Q ≤ _ then _ else 4095) = B
  --> B : ℕ;  e : (if Q ≤ 2 ^ 64 - 1 then Q / 2 ^ 52 else 4095) = B  ⊢ (long)
  replace e : B < 4096 ∧ (B ≤ 2048 → Q / 2 ^ 52 = B) := by split_ifs at e <;> omega
  have L i (h : i < 768) : lookup (B * 768 + i + 270336) = if i < 512 then fxLanes B i else fxCut B (i % 256) % 256 * 72057594037927936 := by
    have : (B * 768 + i) % 768 = i ∧ (B * 768 + i) / 768 = B ∧ (B * 768 + i) % 256 = i % 256 := by clear * - h; omega
    clear * - this; simp (disch := omega) only [lookup, fxAll, if_neg, Nat.add_sub_cancel, this]
  obtain ⟨i, r, hi, hr, p, q, a', b', rfl⟩ : ∃ i r, i < 256 ∧ r < 256 ∧ f / 256 = i ∧ f % 256 = r ∧ x % 256 = i ∧ (∀ c, below x (c * 72057594037927936) = below r c) ∧
    f = 256 * i + r := ⟨_, _, by omega, by omega, rfl, rfl, a, fun c => if_congr (by omega) rfl rfl, by omega⟩
  obtain ⟨hB, e⟩ := e
  --> hB : B < 4096;  e : B ≤ 2048 → Q / 2 ^ 52 = B  ⊢ (long)
  rw [p, q, a', @wadd_lt (B * _) i (by omega), @wadd_lt _ i (by omega), @wadd_lt _ 270848 (by omega), show _ + 270848 = B * 768 + (i + 512) + 270336 by omega,
    L _ (by omega), if_neg (by simp), b', show (i + 512) % 256 = i by omega]
  --> ⊢ lookup (wadd (wadd (B * 768 + i + i) (below r (fxCut B i % 256))) 270336) = 2 ^ 64 - 1 ∨ lookup (wadd (wadd (B * 768 + i + i) (below r (fxCut B i % 256))) 270336) = fxSpread (if 65536 ≤ 256 * i + r + 2 * prRes (Q / 2 ^ 52) then prSlow Q v else if r + prThr (Q / 2 ^ 52) i < 256 then prAlias (Q / 2 ^ 52) i else 255 - i)
  generalize hc : below r _ = c, Q / 2 ^ 52 = B' at *
  --> c B' : ℕ;  hc : below r (fxCut B i % 256) = c;  e : B ≤ 2048 → B' = B
  --> ⊢ lookup (wadd (wadd (B * 768 + i + i) c) 270336) = 2 ^ 64 - 1 ∨ lookup (wadd (wadd (B * 768 + i + i) c) 270336) = fxSpread (if 65536 ≤ 256 * i + r + 2 * prRes B' then prSlow Q v else if r + prThr B' i < 256 then prAlias B' i else 255 - i)
  clear * - L e hc hi hr hB
  have c1 : c < 2 := by grind [below]
  rw [@wadd_lt _ c (by omega), wadd_lt (by omega), add_assoc _ i, add_assoc _ i, L _ (by omega), if_pos (by omega), fxLanes,
    show (i + (i + c)) / 2 = i by omega, show (i + (i + c)) % 2 = c by omega]
  --> ⊢ (if 2048 < B then 18446744073709551615 else if c = 1 ∨ fxCut B i = 256 then fxSpread (prAlias B i) else if 256 * i + 256 + 2 * prRes B ≤ 65536 then fxSpread (255 - i) else 18446744073709551615) = 2 ^ 64 - 1 ∨ (if 2048 < B then 18446744073709551615 else if c = 1 ∨ fxCut B i = 256 then fxSpread (prAlias B i) else if 256 * i + 256 + 2 * prRes B ≤ 65536 then fxSpread (255 - i) else 18446744073709551615) = …
  obtain h | h := lt_or_ge 2048 B; /-> h : 2048 < B -/ simp [h]
  --> h : B ≤ 2048
  have : fxCut B i = _ := if_neg h.not_gt
  --> this : fxCut B i = min (256 - prThr B i) (65536 - 2 * prRes B - 256 * i)
  simp only [e h, if_neg h.not_gt, below] at hc ⊢
  --> hc : (if r < fxCut B i % 256 then 1 else 0) = c
  --> ⊢ (if c = 1 ∨ fxCut B i = 256 then fxSpread (prAlias B i) else …) = 2 ^ 64 - 1 ∨ (if c = 1 ∨ fxCut B i = 256 then fxSpread (prAlias B i) else …) = fxSpread (if 65536 ≤ 256 * i + r + 2 * prRes B then prSlow Q v else if r + prThr B i < 256 then prAlias B i else 255 - i)
  clear L e; split_ifs at hc ⊢ <;> first | exact .inr rfl | omega

theorem coin_eq {Q u V} {f : ℕ → ℕ} (h : ∀ j < 4, f j = fxSpread (coinByte Q (chunk 16 u j) ((V : ℕ → ℕ) j))) :
    rol (rol (rol (f 3) 16 ||| f 2) 16 ||| f 1) 16 ||| f 0 = coin Q u V := Nat.eq_of_testBit_eq fun l => by
  --> ⊢ (rol (rol (rol (f 3) 16 ||| f 2) 16 ||| f 1) 16 ||| f 0).testBit l = (coin Q u V).testBit l
  have this j (k : j < 4) l : (f j).testBit l = (l < 16 && (coin Q u V).testBit (l + 16 * j)) := by
    rw [h j k, testBit_fxSpread, Nat.testBit_mod_two_pow, Prob.testBit_coin]
    --> ⊢ (decide (l < 16) && (decide (l / 2 * 2 % 8 + l / 8 % 2 < 8) && (coinByte Q (chunk 16 u j) (V j)).testBit (l / 2 * 2 % 8 + l / 8 % 2))) = (decide (l < 16) && (decide (l + 16 * j < 64) && (coinByte Q (u / 2 ^ (16 * ((l + 16 * j) / 16)) % 2 ^ 16) (V ((l + 16 * j) / 16))).testBit ((l + 16 * j) / 2 * 2 % 8 + (l + 16 * j) / 8 % 2)))
    by_cases e : l < 16
    swap; /-> e : ¬l < 16 -/ simp [e]
    --> e : l < 16
    obtain ⟨a, b⟩ : l / 2 * 2 % 8 + l / 8 % 2 < 8 ∧ ∀ j < 4, l + 16 * j < 64 ∧ (l + 16 * j) / 16 = j ∧
      (l + 16 * j) / 2 * 2 % 8 + (l + 16 * j) / 8 % 2 = l / 2 * 2 % 8 + l / 8 % 2 := by revert l; /-> ⊢ ∀ l < 16, … -/ decide
    simp [a, b, e, k, chunk, Nat.shiftRight_eq_div_pow]
  by_cases e : l < 64
  --> e : l < 64
  · interval_cases l <;> simp [this, -Nat.testBit_zero]
  --> e : ¬l < 64
  · simp [e, this, Prob.testBit_coin]

theorem tryCoin_eq (Q u V) : tryCoin coinPair Q u = 2 ^ 64 - 1 ∨ tryCoin coinPair Q u = coin Q u V := by
  obtain ⟨f, h, e⟩ : ∃ f : ℕ → ℕ, (∀ j < 4, f j = 2 ^ 64 - 1 ∨ f j = fxSpread (coinByte Q (chunk 16 u j) (V j))) ∧
      tryCoin coinPair Q u = rol (rol (rol (f 3) 16 ||| f 2) 16 ||| f 1) 16 ||| f 0 := by
    have r k (h : k + 16 ≤ 64) : rol (ror u (k + 16)) 16 = ror u k := Nat.eq_of_testBit_eq fun l => by
      --> k : ℕ;  h : k + 16 ≤ 64;  l : ℕ  ⊢ (rol (ror u (k + 16)) 16).testBit l = (ror u k).testBit l
      simp [h, le_of_add_le_left h, Nat.mod_lt, show (l + 48 + (k + 16)) % 64 = (l + k) % 64 by omega]
    exact ⟨_, fun j h => coinField_eq h _, by simp [tryCoin, coinPair, r 8, r 40, Lang.rol_eq 0]⟩
  rw [e]; clear e
  --> ⊢ rol (rol (rol (f 3) 16 ||| f 2) 16 ||| f 1) 16 ||| f 0 = 2 ^ 64 - 1 ∨ rol (rol (rol (f 3) 16 ||| f 2) 16 ||| f 1) 16 ||| f 0 = coin Q u V
  by_cases! k : ∀ j < 4, f j ≠ 2 ^ 64 - 1
  --> k : ∀ j < 4, f j ≠ 2 ^ 64 - 1
  · exact .inr (coin_eq fun j l => (h j l).resolve_left (k j l))
  --> k : ∃ j < 4, f j = 2 ^ 64 - 1
  obtain ⟨j, k, e⟩ := k
  --> j : ℕ;  k : j < 4;  e : f j = 2 ^ 64 - 1
  refine .inl (Nat.eq_of_testBit_eq fun l => ?_)
  --> l : ℕ  ⊢ (rol (rol (rol (f 3) 16 ||| f 2) 16 ||| f 1) 16 ||| f 0).testBit l = (2 ^ 64 - 1).testBit l
  by_cases i : l < 64
  --> i : l < 64
  · interval_cases j <;> simp [e, i, Nat.mod_lt, -Nat.reducePow]
  --> i : ¬l < 64
  · obtain e | e := h 0 four_pos <;> simp [e, i, testBit_fxSpread, -Nat.reducePow]; /-> e : f 0 = fxSpread (coinByte Q (chunk 16 u 0) (V 0))  ⊢ l < 16 → l / 2 * 2 % 8 + l / 8 % 2 < 8 → (coinByte Q (chunk 16 u 0) (V 0)).testBit (l / 2 * 2 % 8 + l / 8 % 2) = false -/ omega

theorem residual_eq (Q v) : Src.residual Q v = prSlow Q v := by
  unfold Src.residual
  extract_lets +onlyGivenNames q info p a b p₂ aa ab bb p₄ x₀ x₁ x₂ x₃ x₄ four u step s
  --> q : ℕ;  info : ℕ → ℕ;  p : ℕ × ℕ;  a b : ℕ;  p₂ : ℕ × ℕ × ℕ;  aa ab bb : ℕ;  p₄ : ℕ × ℕ × ℕ × ℕ × ℕ
  --> x₀ x₁ x₂ x₃ x₄ : ℕ;  four : ℕ → ℕ;  u : ℕ;  step : ℕ → ℕ × ℕ × ℕ → ℕ × ℕ × ℕ;  s : ℕ × ℕ × ℕ
  --> ⊢ (have c := s.1; have k := s.2.1; have used := s.2.2; if 0 < k ∧ q = Q ∧ 0 < info 9 then prPat (k - 1) ((v - used * info 9) % prBin (k - 1)) else prSlow Q v) = prSlow Q v
  refine ite_eq_right_iff.2 fun ⟨k, e, R⟩ => ?_
  --> x✝ : 0 < s.2.1 ∧ q = Q ∧ 0 < info 9;  k : 0 < s.2.1;  e : q = Q;  R : 0 < info 9
  --> ⊢ prPat (s.2.1 - 1) ((v - s.2.2 * info 9) % prBin (s.2.1 - 1)) = prSlow Q v
  have I k (h : k < 16) : info k = if k < 9 then 32768 * prCells (Q / 2 ^ 52) k else 281474976710655 / prRes (Q / 2 ^ 52) := by
    have := min_eq_left_iff.1 e
    --> this : Q ≤ 2 ^ 63
    simp only [info, e, wadd_eq, Lang.shl_eq]; clear * - h this
    --> ⊢ fxRare ((Q >>> 52 <<< 4 % 2 ^ 64 + k) % 2 ^ 64) = …
    generalize e : _ % 2 ^ 64 = i
    --> i : ℕ;  e : (Q >>> 52 <<< 4 % 2 ^ 64 + k) % 2 ^ 64 = i
    --> ⊢ fxRare i = if k < 9 then 32768 * prCells (Q / 2 ^ 52) k else 281474976710655 / prRes (Q / 2 ^ 52)
    rw [fxRare, if_neg (by omega), show i / 16 = Q / 2 ^ 52 by omega, show i % 16 = k by omega]
  have N i (h : i < 9) : prBin (8 - i) * prLow Q (8 - i) = (step i 0).1 * info 9 := by
    have B := (by decide +kernel : ∀ i < 9, prBin (8 - i) = 0x081c3846381c0801 >>> (8 * (i % 8)) % 256) i h
    --> B : prBin (8 - i) = 584403925891549185 >>> (8 * (i % 8)) % 256
    simp only [step, Prod.fst_zero, zero_add, B, mul_assoc, I 9 (by simp), I (8 - i) (by omega)]
    --> ⊢ 584403925891549185 >>> (8 * (i % 8)) % 256 * prLow Q (8 - i) = 584403925891549185 >>> (8 * (i % 8)) % 256 * (((four (8 - i) * four (4 - i)) >>> 31 - if 8 - i < 9 then 32768 * prCells (Q / 2 ^ 52) (8 - i) else 281474976710655 / prRes (Q / 2 ^ 52)) * if 9 < 9 then 32768 * prCells (Q / 2 ^ 52) 9 else 281474976710655 / prRes (Q / 2 ^ 52))
    refine congrArg _ ?_
    --> ⊢ prLow Q (8 - i) = … * …
    clear * - e h
    interval_cases i <;> simp [prLow, prMul, prOne, four, x₀, x₁, x₂, x₃, x₄, p₄, aa, ab, bb, p₂, a, b, p, e, Nat.shiftRight_eq_div_pow]
  have U c : u < c ↔ v < c * info 9 := Nat.div_lt_iff_lt_mul R
  refine ((Lang.fold_induction (fun i (s : ℕ × ℕ × ℕ) => s.2 = (0, s.1) ∧ s.1 * info 9 ≤ v ∧ prSlow Q v = prMid Q (v - s.1 * info 9) (9 - i) ∨
    u < s.1 ∧ prSlow Q v = prPat (s.2.1 + (9 - i) - 1) ((v - s.2.2 * info 9) % prBin (s.2.1 + (9 - i) - 1))) (n := 9) (x := (0, 0, 0)) (f := step)
    (.inl (by simp [prSlow])) ?_).resolve_left fun h => k.ne' (congrArg Prod.fst h.1)).2.symm
  rintro i h ⟨c, j, d⟩ H
  --> i : ℕ;  h : i < 9;  c j d : ℕ
  --> H : (c, j, d).2 = (0, (c, j, d).1) ∧ (c, j, d).1 * info 9 ≤ v ∧ prSlow Q v = prMid Q (v - (c, j, d).1 * info 9) (9 - i) ∨ u < (c, j, d).1 ∧ prSlow Q v = prPat ((c, j, d).2.1 + (9 - i) - 1) ((v - (c, j, d).2.2 * info 9) % prBin ((c, j, d).2.1 + (9 - i) - 1))
  --> ⊢ (step i (c, j, d)).2 = (0, (step i (c, j, d)).1) ∧ (step i (c, j, d)).1 * info 9 ≤ v ∧ prSlow Q v = prMid Q (v - (step i (c, j, d)).1 * info 9) (9 - (i + 1)) ∨ u < (step i (c, j, d)).1 ∧ prSlow Q v = prPat ((step i (c, j, d)).2.1 + (9 - (i + 1)) - 1) ((v - (step i (c, j, d)).2.2 * info 9) % prBin ((step i (c, j, d)).2.1 + (9 - (i + 1)) - 1))
  have E : step i (c, j, d) = (fun c => (c, j + below u c, if u < c then d else c)) (c + (step i 0).1) := by simp [step]
  specialize N i h
  --> N : prBin (8 - i) * prLow Q (8 - i) = (step i 0).1 * info 9
  rw [show 9 - i = 8 - i + 1 by omega, prMid] at H
  simp only [E, below, U, add_mul, Nat.add_sub_cancel, N, Nat.reduceSubDiff] at H ⊢
  --> H : ((j, d) = (0, c) ∧ c * info 9 ≤ v ∧ prSlow Q v = if 8 - i + 1 = 0 then prFine Q (↑(v - c * info 9)) 256 else if v - c * info 9 < (step i 0).1 * info 9 then prPat (8 - i) ((v - c * info 9) % prBin (8 - i)) else prMid Q (v - c * info 9 - (step i 0).1 * info 9) (8 - i)) ∨ v < c * info 9 ∧ prSlow Q v = prPat (j + (8 - i + 1) - 1) ((v - d * info 9) % prBin (j + (8 - i + 1) - 1))
  --> ⊢ (long)
  generalize (step i 0).1 * _ = n at H ⊢; clear * - H
  --> n : ℕ
  --> H : ((j, d) = (0, c) ∧ c * info 9 ≤ v ∧ prSlow Q v = if 8 - i + 1 = 0 then prFine Q (↑(v - c * info 9)) 256 else if v - c * info 9 < n then … else prMid Q (v - c * info 9 - n) (8 - i)) ∨ …
  --> ⊢ (long)
  obtain ⟨⟨⟩, l, e⟩ | ⟨l, e⟩ := H
  --> l : c * info 9 ≤ v
  --> e : prSlow Q v = if 8 - i + 1 = 0 then prFine Q (↑(v - c * info 9)) 256 else if v - c * info 9 < n then prPat (8 - i) ((v - c * info 9) % prBin (8 - i)) else prMid Q (v - c * info 9 - n) (8 - i)
  --> ⊢ (long)
  · by_cases h : v < c * info 9 + n <;> simp [e, Nat.sub_lt_iff_lt_add' l, h, Nat.sub_sub, le_of_not_gt]
  --> l : v < c * info 9
  --> e : prSlow Q v = prPat (j + (8 - i + 1) - 1) ((v - d * info 9) % prBin (j + (8 - i + 1) - 1))
  --> ⊢ (long)
  · simp [e, Nat.lt_add_right n l, add_right_comm j 1]

theorem source_eq (F : Prob.Num.Facts) (d K size t lim) : source (pool d K size) d K t lim = rng (rU d K t lim) (rV d K t) := by
  unfold source pool
  rw [show hashWord = rWord from rfl]
  extract_lets +onlyGivenNames windows Y mixed words U V rare slow quick block
  --> windows : ℕ;  Y : ℕ → ℕ;  mixed : ℕ → ℕ → ℕ → ℕ;  words : ℕ → ℕ → ℕ;  U : ℕ → ℕ;  V : ℕ → ℕ → ℕ
  --> rare : ℕ → ℕ → ℕ → ℕ → ℕ;  slow quick : ℕ → ℕ → ℕ → ℕ;  block : ℕ → ℕ → (Words → ℕ) → ℕ
  --> ⊢ { U := U, V := V, block := block } = rng (rU d K t lim) (rV d K t)
  have w z k (h : k < 16 ∧ k ≤ z % 2048 ∧ z < lim) : words z k = rU d K t lim (z - k) := by
    have : Y (z / 2048 + 8224) = rWord d K t 6 (8192 + (z - k) / 2048) := congrArg (rWord d K t 6) (by clear * - h; simp (disch := omega) only [if_neg]; /-> ⊢ z / 2048 + 8224 - 32 = 8192 + (z - k) / 2048 -/ omega)
    simp only [words, mixed, rU, this, if_pos (Nat.sub_lt_of_lt h.2.2), wadd_eq, Nat.shiftRight_eq_div_pow, Nat.mod_mod_of_dvd _ (show 4096 ∣ 2 ^ 64 by simp)]
    --> ⊢ rWord d K 0 5 (z - k) ^^^ Y (((z + rWord d K t 6 (8192 + (z - k) / 2048)) % 4096 + (16 - k)) % 2 ^ 64) ^^^ Y (((z + rWord d K t 6 (8192 + (z - k) / 2048) / 2 ^ 52) % 4096 + (4128 - k)) % 2 ^ 64) = rWord d K 0 5 (z - k) ^^^ rWord d K t 6 ((z - k + rWord d K t 6 (8192 + (z - k) / 2048) % 2 ^ 32) % 4096) ^^^ rWord d K t 6 (4096 + (z - k + rWord d K t 6 (8192 + (z - k) / 2048) / 2 ^ 52) % 4096)
    clear this
    refine congrArg₂ (rWord d K 0 5 (z - k) ^^^ rWord d K t 6 · ^^^ rWord d K t 6 ·) ?_ ?_ <;> rw [Nat.mod_eq_of_lt (b := 2 ^ 64) (by omega)] <;> split_ifs <;> omega
  have u : U = rU d K t lim := funext fun p => ite_eq_iff'.2 ⟨fun h => w p 0 (by simpa), fun h => (if_neg h).symm⟩
  have s Q u p : slow Q u p = coin Q u (V p) := coin_eq (f := fun j => let x := coinField Q (ror u (16 * j + 8)); if x < 65536 then x else rare Q (chunk 16 u j) p j) fun j h => by
    --> Q u p j : ℕ;  h : j < 4
    --> ⊢ (let x := coinField Q (ror u (16 * j + 8)); if x < 65536 then x else rare Q (chunk 16 u j) p j) = fxSpread (coinByte Q (chunk 16 u j) (V p j))
    dsimp only; split_ifs with l
    --> l : coinField Q (ror u (16 * j + 8)) < 65536
    --> ⊢ coinField Q (ror u (16 * j + 8)) = fxSpread (coinByte Q (chunk 16 u j) (V p j))
    · exact (coinField_eq h _).resolve_left (by omega)
    --> l : ¬coinField Q (ror u (16 * j + 8)) < 65536
    --> ⊢ rare Q (chunk 16 u j) p j = fxSpread (coinByte Q (chunk 16 u j) (V p j))
    · simp only [rare, Nat.shiftRight_eq_div_pow, coinByte, residual_eq]
  have q Q u p : quick Q u p = coin Q u (V p) := ite_eq_iff'.2 ⟨fun _ => s .., (tryCoin_eq ..).resolve_left⟩
  refine congrArg₂ (Rng.mk · V) u (funext₃ fun z n f => ?_)
  --> z n : ℕ;  f : Words → ℕ
  --> ⊢ block z n f = f { fair := fun k => rU d K t lim (z - k), biased := fun Q k => coin Q (rU d K t lim (z - k)) (rV d K t (z - k)) }
  simp only [block, q, s, u]
  --> ⊢ (if below (z / 2048) windows ≠ 0 ∧ below (z % if n < 8 then 2048 else 256) (n - 1) ≠ 1 then f { fair := fun k => if k < min n 16 then words z k else rU d K t lim (z - k), biased := fun Q k => coin Q (if k < min n 16 then words z k else rU d K t lim (z - k)) (V (z - k)) } else f { fair := fun k => rU d K t lim (z - k), biased := fun Q k => coin Q (rU d K t lim (z - k)) (V (z - k)) }) = …
  refine ite_eq_right_iff.2 fun h => ?_
  --> h : below (z / 2048) windows ≠ 0 ∧ below (z % if n < 8 then 2048 else 256) (n - 1) ≠ 1
  --> ⊢ f { fair := fun k => if k < min n 16 then words z k else rU d K t lim (z - k), biased := fun Q k => coin Q (if k < min n 16 then words z k else rU d K t lim (z - k)) (V (z - k)) } = f { fair := fun k => rU d K t lim (z - k), biased := fun Q k => coin Q (rU d K t lim (z - k)) (V (z - k)) }
  replace h : z / 2048 < lim / 2048 ∧ n - 1 ≤ z % 2048 := by simp [below] at h; /-> h : z / 2048 < windows ∧ n ≤ (z % if n < 8 then 2048 else 256) + 1 -/ split_ifs at h <;> omega
  simp only [fun k => ite_eq_right_iff.2 fun _ : k < min n 16 => w z k (by omega)]

/-- `c k` is the coin of word `k`. A frozen lane gets the coin that leaves it alone. -/
theorem heatForced_eq {read ends kind} {u Q act j : ℕ → ℕ} {quick slow : ℕ → ℕ → ℕ} (c : ℕ → ℕ) (hk : kind = 1 ∨ kind = 2)
    (h : ∀ k < 10, slow (j 0) k = c k ∧ if Q (k % 5) = 0 then u k = c k else quick (Q (k % 5)) (u k) = 2 ^ 64 - 1 ∨ quick (Q (k % 5)) (u k) = c k) :
    heatForced read ends u Q kind act quick j slow = let s := read 0; let own := s.freeze (if kind = 1 then 0 else Lang.not (act 0))
      (s.step (s.a.pick (c 0) (c 2)) (s.b.pick (c 1) (c 3)) (own (c 4))).last (s.a.pick (c 5) (c 7)) (s.b.pick (c 6) (c 8)) (own (c 9)) ends := by
  unfold heatForced
  extract_lets +onlyGivenNames line G S N W E s slot frozen own get
  --> line : ℕ → ℕ → ℕ → ℕ → ℕ × ℕ × ℕ;  G S N W E : ℕ × ℕ × ℕ;  s : Cell;  slot frozen : ℕ;  own : ℕ → ℕ
  --> get : ℕ → ℕ → ℕ  ⊢ (long)
  have m s x y ok : ok ≤ (line s x y ok).2.2 ∧ (line s x y ok).2.2 % 2 = ok % 2 := by simp only [line]; /-> ⊢ (ok ≤ if Q s = 0 then ok else if (if Q s = 0 then x else quick (Q s) x) ≠ 2 ^ 64 - 1 ∧ (if Q s = 0 then y else quick (Q s) y) ≠ 2 ^ 64 - 1 then ok else ok + 2) ∧ (if Q s = 0 then ok else if (if Q s = 0 then x else quick (Q s) x) ≠ 2 ^ 64 - 1 ∧ (if Q s = 0 then y else quick (Q s) y) ≠ 2 ^ 64 - 1 then ok else ok + 2) % 2 = ok % 2 -/ split_ifs <;> omega
  have l : kind ≤ G.2.2 ∧ G.2.2 % 2 = _ := m ..
  --> l : kind ≤ G.2.2 ∧ G.2.2 % 2 = kind % 2  ⊢ (long)
  have _ : _ ≤ S.2.2 ∧ S.2.2 % 2 = _ := m ..
  --> x✝ : G.2.2 ≤ S.2.2 ∧ S.2.2 % 2 = G.2.2 % 2  ⊢ (long)
  have _ : _ ≤ N.2.2 ∧ N.2.2 % 2 = _ := m ..
  --> x✝ : S.2.2 ≤ N.2.2 ∧ N.2.2 % 2 = S.2.2 % 2  ⊢ (long)
  have _ : _ ≤ W.2.2 ∧ W.2.2 % 2 = _ := m ..
  --> x✝ : N.2.2 ≤ W.2.2 ∧ W.2.2 % 2 = N.2.2 % 2  ⊢ (long)
  have _ : _ ≤ E.2.2 ∧ E.2.2 % 2 = _ := m ..
  --> x✝ : W.2.2 ≤ E.2.2 ∧ E.2.2 % 2 = W.2.2 % 2  ⊢ (long)
  have g s L {ok} (e : L = line s (u s) (u (s + 5)) ok) (k : s < 5 ∧ L.2.2 ≤ E.2.2) : get s L.1 = c s ∧ get (s + 5) L.2.1 = c (s + 5) := by
    have a := h s (by omega); have b := h (s + 5) (by omega)
    --> a : slow (j 0) s = c s ∧ if Q (s % 5) = 0 then u s = c s else quick (Q (s % 5)) (u s) = 2 ^ 64 - 1 ∨ quick (Q (s % 5)) (u s) = c s
    --> b : slow (j 0) (s + 5) = c (s + 5) ∧ if Q ((s + 5) % 5) = 0 then u (s + 5) = c (s + 5) else quick (Q ((s + 5) % 5)) (u (s + 5)) = 2 ^ 64 - 1 ∨ quick (Q ((s + 5) % 5)) (u (s + 5)) = c (s + 5)
    simp only [Nat.add_mod_right, Nat.mod_eq_of_lt k.1, e, line, get, slot] at a b k ⊢
    --> a : slow (j 0) s = c s ∧ if Q s = 0 then u s = c s else quick (Q s) (u s) = 2 ^ 64 - 1 ∨ quick (Q s) (u s) = c s
    --> b : slow (j 0) (s + 5) = c (s + 5) ∧ if Q s = 0 then u (s + 5) = c (s + 5) else quick (Q s) (u (s + 5)) = 2 ^ 64 - 1 ∨ quick (Q s) (u (s + 5)) = c (s + 5)
    --> k : s < 5 ∧ (if Q s = 0 then ok else if (if Q s = 0 then u s else quick (Q s) (u s)) ≠ 2 ^ 64 - 1 ∧ (if Q s = 0 then u (s + 5) else quick (Q s) (u (s + 5))) ≠ 2 ^ 64 - 1 then ok else ok + 2) ≤ E.2.2
    --> ⊢ (long)
    generalize E.2.2 = x at k ⊢; clear * - a b k; /-> x : ℕ;  k : s < 5 ∧ … ≤ x  ⊢ (long) -/ grind
  have o x : own x = s.freeze (if kind = 1 then 0 else Lang.not (act 0)) x := by
    simp only [own, frozen, Cell.freeze]; /-> ⊢ (if E.2.2 < 2 then x else x ^^^ (x ^^^ s.s) &&& if E.2.2 < 2 then 0 else if E.2.2 % 2 = 1 then 0 else Lang.not (act 0)) = x ^^^ (x ^^^ s.s) &&& if kind = 1 then 0 else Lang.not (act 0) -/ split_ifs <;> first | omega | simp
  simp only [g 0 E rfl (by omega), g 1 W rfl (by omega), g 2 N rfl (by omega), g 3 S rfl (by omega), g 4 G rfl (by omega), o]

def pop (x : ℕ) : ℕ := #{l ∈ range 64 | x.testBit l}

def Sparse (x : ℕ) : Prop := ∀ l, x.testBit l → ¬ x.testBit (l + 1)

def duo (x i : ℕ) : ℕ := (x.testBit (2 * i)).toNat + (x.testBit (2 * i + 1)).toNat

def quarter (x k : ℕ) : ℕ := ∑ i ∈ range 8, duo x (8 * k + i)

theorem sum_range_mul (f : ℕ → ℕ) (a b) : ∑ i ∈ range (a * b), f i = ∑ k ∈ range b, ∑ i ∈ range a, f (a * k + i) := by
  induction b <;> simp [mul_add, sum_range_add, *]

theorem pop_eq (x) : pop x = ∑ i ∈ range 32, duo x i := by
  rw [pop, card_filter, sum_range_mul _ 2 32]; /-> ⊢ (∑ k ∈ range 32, ∑ i ∈ range 2, if x.testBit (2 * k + i) = true then 1 else 0) = ∑ i ∈ range 32, duo x i -/ simp only [sum_range_succ _ 1, sum_range_one, duo, Bool.toNat, Bool.cond_eq_ite, add_zero]

theorem quarter_le (x k) : quarter x k ≤ 16 := sum_le_card_nsmul _ _ 2 fun _ _ => add_le_add (Bool.toNat_le _) (Bool.toNat_le _)

theorem chunk_two (x i) : chunk 2 x i = (x.testBit (2 * i)).toNat + 2 * (x.testBit (2 * i + 1)).toNat := by
  simp only [chunk, Nat.toNat_testBit, ← Nat.shiftRight_eq_div_pow, Nat.shiftRight_succ]; /-> ⊢ x >>> (2 * i) % 2 ^ 2 = x >>> (2 * i) % 2 + 2 * (x >>> (2 * i) / 2 % 2) -/ omega

theorem events_eq {ch z i : ℕ} (h : Sparse (ch ||| z)) (l : i < 32) : let a := duo (ch &&& Lang.not z) i; let b := duo (z &&& Lang.not ch) i
    64 ^ chunk 2 (events ch z) i / 64 = a + 64 * b + 4096 * duo (ch &&& z) i ∧ a + b + duo (ch &&& z) i ≤ 1 := by
  have this x (s : Sparse x) : (wadd x 0x5555555555555555).testBit (2 * i + 1) = (x.testBit (2 * i) || x.testBit (2 * i + 1)) := by
    have := @Chunks.add 2 x 0x5555555555555555 _ (fun _ => 1) _ (fun _ _ => chunk_two ..) (by unfold Chunks; decide) (fun i _ => ⟨rfl, ?_⟩) i l
    --> this : chunk 2 (wadd x 6148914691236517205) i = (x.testBit (2 * i)).toNat + 2 * (x.testBit (2 * i + 1)).toNat + 1
    rw [chunk_two] at this; revert this; generalize (wadd ..).testBit _ = a, (wadd ..).testBit _ = b; revert a b
    --> ⊢ ∀ (a b : Bool), b.toNat + 2 * a.toNat = (x.testBit (2 * i)).toNat + 2 * (x.testBit (2 * i + 1)).toNat + 1 → a = …
    all_goals specialize s (2 * i); revert s; cases x.testBit (2 * i) <;> cases x.testBit _ <;> decide
  simp only [chunk_two, duo, events, Nat.testBit_or, Nat.testBit_and, Nat.testBit_shiftRight, add_comm 1, 
    this ch fun l a b => h l (by simp [a]) (by simp [b]), this z fun l a b => h l (by simp [a]) (by simp [b]),
    testBit_const (x := 0x5555555555555555) (· % 2 = 0) (by decide), testBit_const (x := 0xaaaaaaaaaaaaaaaa) (· % 2 = 1) (by decide)]
  specialize h (2 * i); simp only [Nat.testBit_or] at h
  --> h : (ch.testBit (2 * i) || z.testBit (2 * i)) = true → ¬(ch.testBit (2 * i + 1) || z.testBit (2 * i + 1)) = true
  --> ⊢ (long)
  simp [show 2 * i < 64 ∧ 2 * i + 1 < 64 by omega]
  revert h; cases ch.testBit (2 * i) <;> cases z.testBit (2 * i) <;> cases ch.testBit _ <;> cases z.testBit _ <;> decide

theorem fxDigits_eq {ch z k : ℕ} (h : Sparse (ch ||| z)) (l : k < 4) :
    fxDigits (chunk 16 (events ch z) k) = quarter (ch &&& Lang.not z) k + 64 * quarter (z &&& Lang.not ch) k + 4096 * quarter (ch &&& z) k := by
  simp only [quarter, mul_sum, ← sum_add_distrib]
  --> ⊢ fxDigits (chunk 16 (events ch z) k) = ∑ x ∈ range 8, (duo (ch &&& Lang.not z) (8 * k + x) + 64 * duo (z &&& Lang.not ch) (8 * k + x) + 4096 * duo (ch &&& z) (8 * k + x))
  refine sum_congr rfl fun i m => ?_
  --> i : ℕ;  m : i ∈ range 8
  --> ⊢ 64 ^ (chunk 16 (events ch z) k / 4 ^ i % 4) / 64 = duo (ch &&& Lang.not z) (8 * k + i) + 64 * duo (z &&& Lang.not ch) (8 * k + i) + 4096 * duo (ch &&& z) (8 * k + i)
  rw [mem_range] at m
  --> m : i < 8
  rw [← (events_eq h (by omega)).1, show _ % 4 = chunk 2 (chunk 16 (events ch z) k) i by simp [chunk, Nat.shiftRight_eq_div_pow, pow_mul]]
  --> ⊢ 64 ^ chunk 2 (chunk 16 (events ch z) k) i / 64 = 64 ^ chunk 2 (events ch z) (8 * k + i) / 64
  simp [chunk_two, mul_add, ← mul_assoc, add_assoc, show 2 * i < 16 ∧ 2 * i + 1 < 16 by omega]

theorem fxWide_eq {a b c : ℕ} (ha : a < 64) (hb : b < 64) : fxWide (a + 64 * b + 4096 * c) = a + 2 ^ 21 * b + 2 ^ 42 * c := by
  generalize h : a + _ + _ = n
  --> n : ℕ;  h : a + 64 * b + 4096 * c = n  ⊢ fxWide n = a + 2 ^ 21 * b + 2 ^ 42 * c
  rw [fxWide, show n % 64 = a by omega, show n / 64 % 64 = b by omega, show n / 4096 = c by omega]; /-> ⊢ a + 2097152 * b + 4398046511104 * c = a + 2 ^ 21 * b + 2 ^ 42 * c -/ simp

theorem digits_eq {x p a b c m n : ℕ} (h : ∀ k < 4, lookup (wadd (chunk 16 x k) p) = quarter a k + m * quarter b k + n * quarter c k) (l : m + n < 2 ^ 50) :
    digits x p = pop a + m * pop b + n * pop c := by
  simp only [pop_eq, sum_range_mul _ 8 4, mul_sum (range 4), ← sum_add_distrib (s := range 4)]
  --> ⊢ digits x p = ∑ x ∈ range 4, (∑ i ∈ range 8, duo a (8 * x + i) + m * ∑ i ∈ range 8, duo b (8 * x + i) + n * ∑ i ∈ range 8, duo c (8 * x + i))
  refine (Lang.fold_induction (fun k s => s = ∑ k ∈ range k, (quarter a k + m * quarter b k + n * quarter c k) ∧ s ≤ k * 2 ^ 60) (by simp) fun k i s _ => ?_).1
  --> k : ℕ;  i : k < 4;  s : ℕ
  --> x✝ : s = ∑ k ∈ range k, (quarter a k + m * quarter b k + n * quarter c k) ∧ s ≤ k * 2 ^ 60
  --> ⊢ wadd s (lookup (wadd (x >>> (16 * k) % 65536) p)) = ∑ k ∈ range (k + 1), (quarter a k + m * quarter b k + n * quarter c k) ∧ wadd s (lookup (wadd (x >>> (16 * k) % 65536) p)) ≤ (k + 1) * 2 ^ 60
  have : quarter a k + m * quarter b k + n * quarter c k ≤ 2 ^ 60 := by grw [quarter_le, quarter_le, quarter_le]; /-> ⊢ 16 + m * 16 + n * 16 ≤ 2 ^ 60 -/ omega
  erw [h k i]; /-> ⊢ wadd s … = ∑ k ∈ range (k + 1), (quarter a k + m * quarter b k + n * quarter c k) ∧ wadd s (quarter a k + m * quarter b k + n * quarter c k) ≤ (k + 1) * 2 ^ 60 -/ rw [sum_range_succ, wadd_lt] <;> omega

theorem counts_eq {ch z : ℕ} (h : Sparse (ch ||| z)) :
    counts (events ch z) = pop (ch &&& Lang.not z) + 2 ^ 21 * pop (z &&& Lang.not ch) + 2 ^ 42 * pop (ch &&& z) := by
  have this k (l : k < 4) : lookup (wadd (chunk 16 (events ch z) k) 65536) =
      quarter (ch &&& Lang.not z) k + 2 ^ 21 * quarter (z &&& Lang.not ch) k + 2 ^ 42 * quarter (ch &&& z) k := by
    rw [← fxWide_eq ((quarter_le ..).trans_lt (by simp)) ((quarter_le ..).trans_lt (by simp)), ← fxDigits_eq h l]
    --> ⊢ lookup (wadd (chunk 16 (events ch z) k) 65536) = fxWide (fxDigits (chunk 16 (events ch z) k))
    have := chunk_lt 16 (events ch z) k
    --> this : chunk 16 (events ch z) k < 2 ^ 16
    simp (disch := omega) only [lookup, fxAll, wadd_lt, if_pos, if_neg, Nat.add_sub_cancel]
  exact digits_eq this (by simp)

theorem tag_eq (x) : tag x = fxRank (digits x 0 % 131072) <<< 52 := by
  simp (disch := omega) only [tag, lookup, fxAll, wadd_lt, if_pos, if_neg, Nat.add_sub_cancel]; /-> ⊢ 4503599627370496 * fxRank (digits x 0 % 131072) = fxRank (digits x 0 % 131072) <<< 52 -/ omega

theorem tag_mod (x : ℕ) : tag x % 2 ^ 52 = 0 := by simp only [tag_eq]; /-> ⊢ fxRank (digits x 0 % 131072) <<< 52 % 2 ^ 52 = 0 -/ omega

theorem untag_eq (F : Fast.Tab.Facts) {ch z y : ℕ} (h : ch < 2 ^ 52 ∧ z < 2 ^ 52 ∧ y < 2 ^ 52) (s : Sparse (ch ||| z)) :
    untag (y ||| tag (events ch z)) = counts (events ch z) := by
  have e := digits_eq (x := events ch z) (p := 0) (fun k l => .trans (by
    --> k : ℕ;  l : k < 4  ⊢ lookup (wadd (chunk 16 (events ch z) k) 0) = fxDigits (chunk 16 (events ch z) k)
    have := chunk_lt 16 (events ch z) k; rw [wadd_lt (by omega)]; exact if_pos this) (fxDigits_eq s l)) (by simp)
  --> e : digits (events ch z) 0 = pop (ch &&& Lang.not z) + 64 * pop (z &&& Lang.not ch) + 4096 * pop (ch &&& z)
  have l : pop (ch &&& Lang.not z) + pop (z &&& Lang.not ch) + pop (ch &&& z) ≤ 26 := by
    simp only [pop_eq, ← sum_add_distrib]
    --> ⊢ ∑ x ∈ range 32, (duo (ch &&& Lang.not z) x + duo (z &&& Lang.not ch) x + duo (ch &&& z) x) ≤ 26
    refine (sum_le_sum (g := fun i => if i < 26 then 1 else 0) fun i l => ?_).trans (by decide)
    --> i : ℕ;  l : i ∈ range 32
    --> ⊢ duo (ch &&& Lang.not z) i + duo (z &&& Lang.not ch) i + duo (ch &&& z) i ≤ if i < 26 then 1 else 0
    split_ifs; /-> h✝ : i < 26  ⊢ duo (ch &&& Lang.not z) i + duo (z &&& Lang.not ch) i + duo (ch &&& z) i ≤ 1 -/ exact (events_eq s (mem_range.1 l)).2
    --> h✝ : ¬i < 26  ⊢ duo (ch &&& Lang.not z) i + duo (z &&& Lang.not ch) i + duo (ch &&& z) i ≤ 0
    have this {x} (h : x < 2 ^ 52) l (k : 52 ≤ l) := Nat.testBit_lt_two_pow (h.trans_le (Nat.pow_le_pow_right two_pos k))
    --> this : ∀ {x : ℕ}, x < 2 ^ 52 → ∀ (l : ℕ), 52 ≤ l → x.testBit l = false
    simp (disch := omega) [duo, this h.1, this h.2.1]
  rw [counts_eq s, tag_eq, e, Nat.mod_eq_of_lt (by omega), ← fxWide_eq (by omega) (by omega)]
  --> ⊢ untag (y ||| fxRank (pop (ch &&& Lang.not z) + 64 * pop (z &&& Lang.not ch) + 4096 * pop (ch &&& z)) <<< 52) = fxWide (pop (ch &&& Lang.not z) + 64 * pop (z &&& Lang.not ch) + 4096 * pop (ch &&& z))
  generalize pop (ch &&& Lang.not z) = a, pop (z &&& _) = b, pop (ch &&& z) = d at *
  --> a b d : ℕ;  e : digits (events ch z) 0 = a + 64 * b + 4096 * d;  l : a + b + d ≤ 26
  --> ⊢ untag (y ||| fxRank (a + 64 * b + 4096 * d) <<< 52) = fxWide (a + 64 * b + 4096 * d)
  generalize hc : a + _ + _ = c
  --> c : ℕ;  hc : a + 64 * b + 4096 * d = c  ⊢ untag (y ||| fxRank c <<< 52) = fxWide c
  have : c % 64 = a ∧ c / 64 = b + 64 * d ∧ c / 4096 = d := by omega
  have f := (F.1 c (by omega)).resolve_left (by simp only [this]; /-> ⊢ ¬26 < a + (b + 64 * d) % 64 + d -/ omega)
  --> f : fxUnrank (fxRank c) = c
  have r : fxRank c < 4096 := Nat.mod_lt _ (by simp)
  replace h := h.2.2
  --> h : y < 2 ^ 52
  clear * - f r h
  simp only [untag, Nat.shiftRight_or_distrib, Nat.shiftRight_eq_zero _ _ h, Nat.shiftLeft_shiftRight, Nat.zero_or]
  --> ⊢ lookup (wadd (fxRank c) 262144) = fxWide c
  simp (disch := omega) only [lookup, fxAll, wadd_lt, if_pos, if_neg, Nat.add_sub_cancel, f]

def steps (x l : ℕ) : ℕ := #{k ∈ range l | x.testBit k ≠ x.testBit (k + 1)}

theorem touching_eq (d G C : ℕ) {l : ℕ} (h : l < 64) : (touching d G C).testBit l ↔ d + steps C l ≤ steps G l := by
  unfold touching
  extract_lets +onlyGivenNames unit c g rise s
  --> unit c g : ℕ;  rise : ℕ → ℕ;  s : ℕ
  --> ⊢ (Lang.fold 8 (wsub 13308322306587658368 s, 0) fun k s => (wsub (wadd s.1 unit) (rise k), s.2 >>> 1 ||| s.1 &&& 9259542123273814144)).2.testBit l = true ↔ d + steps C l ≤ steps G l
  have U : Chunks 8 unit fun _ => 1 := by unfold Chunks; /-> ⊢ ∀ i < 64 / 8, chunk 8 unit i = (fun x => 1) i -/ decide
  --> U : Chunks 8 unit fun x => 1
  have bit x k : Chunks 8 (x >>> k &&& unit) fun i => (Nat.testBit x (8 * i + k)).toNat := fun i h => by
    --> x k i : ℕ;  h : i < 64 / 8
    --> ⊢ chunk 8 (x >>> k &&& unit) i = (fun i => (x.testBit (8 * i + k)).toNat) i
    rw [show chunk .. = chunk 8 (x >>> k) i &&& chunk 8 unit i by simp only [chunk, Nat.shiftRight_and_distrib, Nat.and_mod_two_pow], U i h]
    --> ⊢ chunk 8 (x >>> k) i &&& (fun x => 1) i = (fun i => (x.testBit (8 * i + k)).toNat) i
    simp [chunk, ← Nat.shiftRight_add, Nat.toNat_testBit, ← Nat.shiftRight_eq_div_pow, add_comm]
  obtain ⟨S, S0, S1⟩ : ∃ S : ℕ → ℕ, S 0 = min d 64 ∧ ∀ l, S (l + 1) = S l + ((c.testBit l).toNat + (g.testBit l).toNat) :=
    ⟨Nat.rec _ fun l s => s + _, rfl, fun _ => rfl⟩
  have b l := add_le_add (c.testBit l).toNat_le (g.testBit l).toNat_le
  --> b : ∀ (l : ℕ), (c.testBit l).toNat + (g.testBit l).toNat ≤ 1 + 1
  have mono : Monotone S := monotone_nat_of_le_succ (by simp [S1])
  have le l : S l ≤ 64 + 2 * l := by induction l with | zero => simp [S0] | succ l => linarith [b l, S1 l]
  have R k : Chunks 8 (rise k) fun i => S (8 * i + k + 1) - S (8 * i + k) := (bit c k).add (bit g k) fun i _ => by simp [S1]; /-> k i : ℕ;  x✝ : i < 64 / 8  ⊢ (c.testBit (8 * i + k)).toNat + (g.testBit (8 * i + k)).toNat < 256 -/ linarith [b (8 * i + k)]
  trans S l ≤ l
  swap
  --> ⊢ S l ≤ l ↔ d + steps C l ≤ steps G l
  · have a : steps G l ≤ l := (card_filter_le ..).trans (by simp)
    suffices S l + steps G l = min d 64 + steps C l + l by omega
    clear * - S0 S1 h; simp only [steps, card_filter]
    --> ⊢ (S l + ∑ i ∈ range l, if G.testBit i ≠ G.testBit (i + 1) then 1 else 0) = (min d 64 + ∑ i ∈ range l, if C.testBit i ≠ C.testBit (i + 1) then 1 else 0) + l
    induction l with | zero => simpa | succ l ih => ?_
    --> ih : l < 64 → (S l + ∑ i ∈ range l, if G.testBit i ≠ G.testBit (i + 1) then 1 else 0) = (min d 64 + ∑ i ∈ range l, if C.testBit i ≠ C.testBit (i + 1) then 1 else 0) + l
    --> h : l + 1 < 64
    --> ⊢ (S (l + 1) + ∑ i ∈ range (l + 1), …) = (min d 64 + ∑ i ∈ range (l + 1), …) + (l + 1)
    simp only [S1, sum_range_succ, c, g, Lang.testBit_not, Nat.testBit_xor, Nat.testBit_shiftRight, add_comm 1, decide_eq_true (Nat.lt_of_succ_lt h)]
    --> ⊢ S l + ((C.testBit l ^^ C.testBit (l + 1)).toNat + (G.testBit l ^^ G.testBit (l + 1) ^^ true).toNat) + ((∑ i ∈ range l, …) + if G.testBit l ≠ G.testBit (l + 1) then 1 else 0) = min d 64 + ((∑ i ∈ range l, …) + if C.testBit l ≠ C.testBit (l + 1) then 1 else 0) + (l + 1)
    cases C.testBit l <;> cases C.testBit (l + 1) <;> cases G.testBit l <;> cases G.testBit (l + 1) <;> simp at ih ⊢ <;> omega
  --> ⊢ (Lang.fold 8 (wsub 13308322306587658368 s, 0) fun k s => (wsub (wadd s.1 unit) (rise k), s.2 >>> 1 ||| s.1 &&& 9259542123273814144)).2.testBit l = true ↔ S l ≤ l
  clear S1 b bit
  have sum : Chunks 8 s fun i => S (8 * i) := by
    have this := Lang.fold_induction (n := 8) (x := 0) (fun k s => Chunks 8 s fun i => S (8 * i + k) - S (8 * i)) (by simp [Chunks, chunk])
      fun k _ _ a => a.add (R k) fun i _ => by
        --> k : ℕ;  x✝² : k < 8;  a : Chunks 8 x✝¹ fun i => S (8 * i + k) - S (8 * i);  i : ℕ;  x✝ : i < 64 / 8
        --> ⊢ S (8 * i + k) - S (8 * i) + (S (8 * i + k + 1) - S (8 * i + k)) = S (8 * i + (k + 1)) - S (8 * i) ∧ S (8 * i + (k + 1)) - S (8 * i) < 2 ^ 8
        have := le (8 * i + k + 1); have := @mono (8 * i) (8 * i + k); have := mono (Nat.le_add_right (8 * i + k) 1); simp only [← add_assoc]; /-> this✝¹ : S (8 * i + k + 1) ≤ 64 + 2 * (8 * i + k + 1);  this✝ : 8 * i ≤ 8 * i + k → S (8 * i) ≤ S (8 * i + k);  this : S (8 * i + k) ≤ S (8 * i + k + 1)  ⊢ … = S (8 * i + k + 1) - S (8 * i) ∧ S (8 * i + k + 1) - S (8 * i) < 2 ^ 8 -/ omega
    --> this : Chunks 8 (Lang.fold 8 0 fun k x => wadd x (rise k)) fun i => S (8 * i + 8) - S (8 * i)
    let T | 0 => 0 | i + 1 => S (8 * i)
    have m : Monotone T := monotone_nat_of_le_succ (by rintro (_ | _); /-> ⊢ T 0 ≤ T (0 + 1) -/ exacts [Nat.zero_le _, mono (by simp)])
    refine fun i h => (Lang.fold_induction (fun k s => Chunks 8 s fun i => T (i + 1) - T (i + 1 - 2 ^ k)) ?_ (fun k _ _ a => ?_) i h).trans
      (congrArg (_ - T ·) (Nat.sub_eq_zero_of_le h))
    --> i : ℕ;  h : i < 64 / 8
    --> ⊢ Chunks 8 (wadd (shl (Lang.fold 8 0 fun k s => wadd s (rise k)) 8) (min d 64)) fun i => T (i + 1) - T (i + 1 - 2 ^ 0)
    · refine (this.shl 1).add (g := fun i => if i = 0 then min d 64 else 0) ((by decide : ∀ d ≤ 64, ∀ i < 8, chunk 8 d i = if i = 0 then d else 0) _ (by simp)) ?_
      --> ⊢ ∀ i < 64 / 8, ((if 1 ≤ i then S (8 * (i - 1) + 8) - S (8 * (i - 1)) else 0) + if i = 0 then min d 64 else 0) = T (i + 1) - T (i + 1 - 2 ^ 0) ∧ T (i + 1) - T (i + 1 - 2 ^ 0) < 2 ^ 8
      rintro (_ | i) h <;> simp [T, S0, mul_add]
      --> h✝ : i✝ < 64 / 8;  h : i + 1 < 64 / 8  ⊢ S (8 * i + 8) - S (8 * i) < 256
      have := le (8 * i + 8); /-> this : S (8 * i + 8) ≤ 64 + 2 * (8 * i + 8) -/ omega
    --> i : ℕ;  h : i < 64 / 8;  k : ℕ;  x✝¹ : k < 3;  a : Chunks 8 x✝ fun i => T (i + 1) - T (i + 1 - 2 ^ k)
    --> ⊢ Chunks 8 (wadd x✝ (shl x✝ (8 <<< k))) fun i => T (i + 1) - T (i + 1 - 2 ^ (k + 1))
    refine a.add (Nat.shiftLeft_eq .. ▸ a.shl (2 ^ k)) fun i h => ?_
    --> h✝ : i✝ < 64 / 8
    --> ⊢ (T (i + 1) - T (i + 1 - 2 ^ k) + if 2 ^ k ≤ i then T (i - 2 ^ k + 1) - T (i - 2 ^ k + 1 - 2 ^ k) else 0) = T (i + 1) - T (i + 1 - 2 ^ (k + 1)) ∧ T (i + 1) - T (i + 1 - 2 ^ (k + 1)) < 2 ^ 8
    rw [pow_succ 2 k, mul_two, ← Nat.sub_sub]; generalize 2 ^ k = n
    --> n : ℕ
    --> ⊢ (T (i + 1) - T (i + 1 - n) + if n ≤ i then T (i - n + 1) - T (i - n + 1 - n) else 0) = T (i + 1) - T (i + 1 - n - n) ∧ T (i + 1) - T (i + 1 - n - n) < 2 ^ 8
    have _ : T (i + 1) ≤ _ := le _
    --> a : Chunks 8 x✝¹ fun i => T (i + 1) - T (i + 1 - 2 ^ k);  x✝ : T (i + 1) ≤ 64 + 2 * (8 * i)
    have := m (Nat.sub_le (i + 1 - n) n); have := m (Nat.sub_le (i + 1) n)
    --> this✝ : T (i + 1 - n - n) ≤ T (i + 1 - n);  this : T (i + 1 - n) ≤ T (i + 1)
    split_ifs with e
    --> e : n ≤ i
    --> ⊢ T (i + 1) - T (i + 1 - n) + (T (i - n + 1) - T (i - n + 1 - n)) = T (i + 1) - T (i + 1 - n - n) ∧ …
    · rw [← Nat.sub_add_comm e]; /-> ⊢ T (i + 1) - T (i + 1 - n) + (T (i + 1 - n) - T (i + 1 - n - n)) = T (i + 1) - T (i + 1 - n - n) ∧ … -/ omega
    --> e : ¬n ≤ i
    --> ⊢ T (i + 1) - T (i + 1 - n) + 0 = T (i + 1) - T (i + 1 - n - n) ∧ T (i + 1) - T (i + 1 - n - n) < 2 ^ 8
    · rw [show i + 1 - n = 0 by omega, Nat.zero_sub]; /-> ⊢ T (i + 1) - T 0 + 0 = T (i + 1) - T 0 ∧ T (i + 1) - T 0 < 2 ^ 8 -/ omega
  refine ((Lang.fold_induction (fun k (s : ℕ × ℕ) => (Chunks 8 s.1 fun i => 128 + (8 * i + k) - S (8 * i + k)) ∧
    ∀ l, s.2.testBit l ↔ l < 64 ∧ 8 ≤ l % 8 + k ∧ S (l + k - 8) ≤ l + k - 8) ⟨?_, by simp; omega⟩ fun k _ s ⟨a, b⟩ => ⟨?_, fun l => ?_⟩).2 l).trans (by simp [h])
  --> ⊢ Chunks 8 (wsub 13308322306587658368 s, 0).1 fun i => 128 + (8 * i + 0) - S (8 * i + 0)
  · exact .sub (f := (128 + 8 * ·)) (by unfold Chunks; decide) sum fun i _ => by have := le (8 * i); simp; /-> i : ℕ;  x✝ : i < 64 / 8;  this : S (8 * i) ≤ 64 + 2 * (8 * i)  ⊢ 128 + 8 * i - S (8 * i) + S (8 * i) = 128 + 8 * i -/ omega
  --> sum : Chunks 8 s✝ fun i => S (8 * i);  k : ℕ;  x✝¹ : k < 8;  s : ℕ × ℕ
  --> x✝ : (Chunks 8 s.1 fun i => 128 + (8 * i + k) - S (8 * i + k)) ∧ ∀ (l : ℕ), s.2.testBit l = true ↔ l < 64 ∧ 8 ≤ l % 8 + k ∧ S (l + k - 8) ≤ l + k - 8
  --> a : Chunks 8 s.1 fun i => 128 + (8 * i + k) - S (8 * i + k)
  --> b : ∀ (l : ℕ), s.2.testBit l = true ↔ l < 64 ∧ 8 ≤ l % 8 + k ∧ S (l + k - 8) ≤ l + k - 8
  --> ⊢ Chunks 8 ….1 fun i => 128 + (8 * i + (k + 1)) - S (8 * i + (k + 1))
  · refine (a.add (h := fun i => 128 + (8 * i + k) - S (8 * i + k) + 1) U (by omega)).sub (R k) fun i _ => ?_
    --> i : ℕ;  x✝ : i < 64 / 8
    --> ⊢ … + (S (8 * i + k + 1) - S (8 * i + k)) = 128 + (8 * i + k) - S (8 * i + k) + 1
    have := le (8 * i + k + 1); have := le (8 * i + k); have := mono (Nat.le_add_right (8 * i + k) 1); simp only [← add_assoc]; /-> this✝¹ : S (8 * i + k + 1) ≤ 64 + 2 * (8 * i + k + 1);  this✝ : S (8 * i + k) ≤ 64 + 2 * (8 * i + k);  this : S (8 * i + k) ≤ S (8 * i + k + 1)  ⊢ 128 + 8 * i + k + 1 - S (8 * i + k + 1) + (S (8 * i + k + 1) - S (8 * i + k)) = 128 + 8 * i + k - S (8 * i + k) + 1 -/ omega
  --> h : l✝ < 64;  sum : Chunks 8 s✝ fun i => S (8 * i);  k : ℕ;  x✝¹ : k < 8;  s : ℕ × ℕ
  --> x✝ : (Chunks 8 s.1 fun i => 128 + (8 * i + k) - S (8 * i + k)) ∧ ∀ (l : ℕ), s.2.testBit l = true ↔ l < 64 ∧ 8 ≤ l % 8 + k ∧ S (l + k - 8) ≤ l + k - 8
  --> a : Chunks 8 s.1 fun i => 128 + (8 * i + k) - S (8 * i + k)
  --> b : ∀ (l : ℕ), s.2.testBit l = true ↔ l < 64 ∧ 8 ≤ l % 8 + k ∧ S (l + k - 8) ≤ l + k - 8
  --> ⊢ ….2.testBit l = true ↔ l < 64 ∧ 8 ≤ l % 8 + (k + 1) ∧ S (l + (k + 1) - 8) ≤ l + (k + 1) - 8
  have e (h : l < 64) (k : l % 8 = 7) := congrArg (·.testBit 7) (a (l / 8) (by omega))
  --> e : l < 64 → l % 8 = 7 → (chunk 8 s.1 (l / 8)).testBit 7 = ((fun i => 128 + (8 * i + k) - S (8 * i + k)) (l / 8)).testBit 7
  simp only [Nat.testBit_or, Nat.testBit_and, Nat.testBit_shiftRight, Bool.or_eq_true, b, testBit_chunk,
    testBit_const (x := 0x8080808080808080) (· % 8 = 7) (by decide)] at e ⊢
  --> e : l < 64 → l % 8 = 7 → (decide (7 < 8) && s.1.testBit (8 * (l / 8) + 7)) = (128 + (8 * (l / 8) + k) - S (8 * (l / 8) + k)).testBit 7
  --> ⊢ 1 + l < 64 ∧ 8 ≤ (1 + l) % 8 + k ∧ S (1 + l + k - 8) ≤ 1 + l + k - 8 ∨ (s.1.testBit l && decide (l < 64 ∧ l % 8 = 7)) = true ↔ …
  by_cases p : l < 64 ∧ l % 8 = 7
  --> p : l < 64 ∧ l % 8 = 7
  · specialize e p.1 p.2
    --> e : (decide (7 < 8) && s.1.testBit (8 * (l / 8) + 7)) = (128 + (8 * (l / 8) + k) - S (8 * (l / 8) + k)).testBit 7
    rw [show 8 * (l / 8) + 7 = l by omega, show 8 * (l / 8) + k = l + (k + 1) - 8 by omega] at e
    --> e : (decide (7 < 8) && s.1.testBit l) = (128 + (l + (k + 1) - 8) - S (l + (k + 1) - 8)).testBit 7
    simp [p, show s.1.testBit l = _ from e, Nat.testBit_eq_decide_div_mod_eq (i := 7)]; /-> ⊢ … ∨ (128 + (l + (k + 1) - 8) - S (l + (k + 1) - 8)) / 128 % 2 = 1 ↔ 8 ≤ 7 + (k + 1) ∧ … -/ omega
  --> p : ¬(l < 64 ∧ l % 8 = 7)
  · rw [show 1 + l + k = l + (k + 1) by omega]; simp [p]; /-> ⊢ 1 + l < 64 ∧ 8 ≤ (1 + l) % 8 + k ∧ … ↔ l < 64 ∧ 8 ≤ l % 8 + (k + 1) ∧ S (l + (k + 1) - 8) ≤ l + (k + 1) - 8 -/ omega

end SP.Fast

end

section -- Brick.Main




/-! Soundness of the lower test. -/

namespace SP
open Finset _root_.Src
namespace BK
noncomputable section
variable (D : Mason) (t : ℝ) (w : ℝ × (ℕ → ℕ)) (q : ℕ) (ω : Src)

def start := walls D (ω.via (q + ·))

def fill (i : ℕ) := D.weight (fun k => w.2 (8 * k + i % 8))
  (pass D (D.F.rule (fun x y z v => w.2 (8 * D.C.index x y z + v) - 1536) (i % 8)) (q + 8 * D.W.size + D.F.size * D.F.rows * i) ω)

def scale := bkRoot w.1 / t.exp

def once := bkValue (scale t (start D q ω)) (8 * D.rounds) (fill D (start D q ω) q ω)

def stride := 8 * D.W.size + D.F.size * D.F.rows * (8 * D.rounds)

theorem walls_nonneg : 0 ≤ (walls D ω).1 := by simp only [walls, Mason.walls, bkWeight]; positivity

theorem scale_nonneg : 0 ≤ scale t w := by unfold scale bkRoot; /-> ⊢ 0 ≤ √√√w.1 / Real.exp t -/ positivity

variable {D t w q ω} {ξ : Src} {r i j : ℕ}

theorem fill_nonneg : 0 ≤ fill D w q ω := fun _ => weight_nonneg ..

theorem once_nonneg : 0 ≤ once D t q ω := value_nonneg (scale_nonneg ..) fill_nonneg

theorem start_congr (h : ∀ k < 8 * D.W.size, ω.U (q + k) = ξ.U (r + k)) : start D q ω = start D r ξ :=
  congrArg D.walls (funext fun i => ite_congr rfl (fun _ => h i (by omega)) (by simp))

theorem fill_congr (e : i % 8 = j % 8) (h : ∀ k < D.F.size * D.F.rows,
    ω.U (q + 8 * D.W.size + D.F.size * D.F.rows * i + k) = ξ.U (r + 8 * D.W.size + D.F.size * D.F.rows * j + k)) : fill D w q ω i = fill D w r ξ j := by
  simp +contextual only [fill, pass, e, h]

theorem once_congr (h : ∀ k < stride D, ω.U (q + k) = ξ.U (r + k)) : once D t q ω = once D t r ξ := by
  rw [once, start_congr fun k l => h k (Nat.lt_add_right _ l)]
  --> ⊢ bkValue (scale t (start D r ξ)) (8 * D.rounds) (fill D (start D r ξ) q ω) = once D t r ξ
  exact (fair_value (scale_nonneg ..)).same (.of fun i l => fill_congr rfl fun k m => by simpa only [add_assoc] using h _ (by grw [stride, ← Nat.add_one_le_of_lt l]; /-> i : ℕ;  l : i < 8 * D.rounds;  k : ℕ;  m : k < D.F.size * D.F.rows  ⊢ 8 * D.W.size + (D.F.size * D.F.rows * i + k) < 8 * D.W.size + D.F.size * D.F.rows * (i + 1) -/ linarith))

theorem reads_start : Reads {i | q ≤ i.1 ∧ i.1 < q + 8 * D.W.size} (start D q) :=
  .of_finset (range (8 * D.W.size)) (fun i h => .U (p := q + i) (by simpa using h)) fun _ _ e => start_congr (by simpa using e)

theorem reads_fill : Reads {x | q + 8 * D.W.size ≤ x.1 ∧ (x.1 - (q + 8 * D.W.size)) / (D.F.size * D.F.rows) = i} (fill D w q · i) :=
  .of_finset (range (D.F.size * D.F.rows)) (fun k h => .U (p := q + 8 * D.W.size + D.F.size * D.F.rows * i + k) fun _ =>
    And.intro (by omega) (Nat.div_eq_of_lt_le (by grind) (by grind))) fun _ _ e => fill_congr rfl fun k l => e k (mem_range.2 l)

theorem reads_both (i) : Reads {x | q ≤ x.1} fun ω => (bkValue (scale t (start D q ω)), fill D (start D q ω) q ω i) :=
  (reads_start.mono fun _ => And.left).bind (fun w ω => (bkValue (scale t w), fill D w q ω i)) fun _ => (reads_fill.mono fun _ h => Nat.le_of_add_right_le h.1).map _

theorem reads_once (h : r ≤ q) : Reads {x | r ≤ x.1} (once D t q) := (reads_stay (fun _ => fair_value (scale_nonneg ..)) reads_both _).1.mono fun _ => h.trans

theorem Ex_once (F : Brick.Shell.Facts) (V : D.valid = 1) : Ex (once D t q) ≤ Real.exp (Ent (D.T.P ·) - t) := by
  refine (Ex_bind reads_start (fun w ω => bkValue (scale t w) (8 * D.rounds) (fill D w q ω)) (fun _ =>
    (reads_stay (S := {x | q + 8 * D.W.size ≤ x.1}) (fun _ => fair_value (scale_nonneg ..)) (fun _ => (reads_fill.mono fun _ => And.left).map _) _).1) (by simp)).trans_le ?_
  --> ⊢ (Ex fun ω => Ex fun ω_1 => bkValue (scale t (start D q ω)) (8 * D.rounds) (fill D (start D q ω) q ω_1)) ≤ …
  grw [Real.exp_sub, ← Ex_walls F V, ← Ex_via (S := .univ) (f := fun ω => worth D (walls D ω))
    (((reads_start (D := D) (q := 0)).mono (by simp)).of fun _ _ e => congrArg _ (by simpa [start] using! e)) (add_right_injective q), div_eq_mul_inv, ← Ex_mul_const]
  --> ⊢ … ≤ Ex fun ω => worth D (walls D (ω.via fun x => q + x)) * (Real.exp t)⁻¹
  refine Ex_mono' (reads_start.map (worth D · * _)) (fun _ => Ex_nonneg fun _ => value_nonneg (scale_nonneg ..) fill_nonneg) fun ω =>
    (Ex_value (z := fun v => Z D fun k => (start D q ω).2 (8 * k + v)) _ (scale_nonneg ..) (fun _ => Z_nonneg _)
      fun j => ⟨reads_fill.mono fun _ => And.right, fun _ => fill_nonneg j, Ex_pass F V ..⟩).trans_eq ?_
  --> ω : Src
  --> ⊢ scale t (start D q ω) * ∏ v ∈ range 8, (Z D fun k => (start D q ω).2 (8 * k + v)) ^ 8⁻¹ = …
  rw [worth, Real.mul_rpow (prod_nonneg (by simp)) (walls_nonneg ..), Real.finsetProd_rpow _ _ (by simp), scale, start, root_eq (walls_nonneg ..)]; /-> ⊢ (walls D (ω.via fun x => q + x)).1 ^ 8⁻¹ / Real.exp t * (∏ i ∈ range 8, Z D fun k => (walls D (ω.via fun x => q + x)).2 (8 * k + i)) ^ 8⁻¹ = (∏ i ∈ range 8, Z D fun k => (walls D (ω.via fun x => q + x)).2 (8 * k + i)) ^ 8⁻¹ * (walls D (ω.via fun x => q + x)).1 ^ 8⁻¹ * (Real.exp t)⁻¹ -/ ring

end
end BK
open BK

theorem btest (F : Brick.Shell.Facts) (p : ℕ) (D : Mason) (t : ℝ) : ∃ A, Reads {i | p ≤ i.1} A ∧
    (∀ ω : Src, bkTest (Fast.rng ω.U ω.V) p D t = 1 → A ω) ∧ Pr A ≤ Real.exp (Ent (D.T.P ·) - t) := by
  by_cases ok : D.valid = 1
  swap; /-> ok : ¬D.valid = 1 -/ exact ⟨_, .const False, fun _ => by simp [bkTest, ite_eq_iff (c := 1), ok], by simp [Pr, Real.exp_nonneg]⟩
  --> ok : D.valid = 1
  let N := 8 * D.rounds
  let q := p + N + D.runs
  let V (ω) := bkValue (scale t (start D q ω))
  let y (ω) := fill D (start D q ω) q ω
  let Y (ω j) := once D t (q + stride D * j) ω
  have H (w) := fair_value (scale_nonneg t w)
  --> H : ∀ (w : ℝ × (ℕ → ℕ)), Fair 8 (bkValue (scale t w))
  have R (j) : Reads {x | q ≤ x.1} fun ω => (bkMean, Y ω j) := (reads_once (by simp)).map _
  have RY := reads_stay (fun _ => fair_mean) R
  --> RY : ∀ (n : ℕ), (Reads {x | q ≤ x.1} fun ω => bkMean n (Y ω)) ∧ Reads {x | q ≤ x.1} fun ω => bkStay 1 bkMean n (Y ω)
  obtain ⟨r, l⟩ := coins (p := p) (n := N + D.runs) (r := fun i ω => if i < N then bkStay 8 (V ω) i (y ω) else bkStay 1 bkMean (i - N + 1) (Y ω))
    (fun i => by rw [← add_assoc]; split_ifs; /-> i : ℕ;  h✝ : i < N  ⊢ Reads {x | p + N + D.runs ≤ x.1} fun ω => bkStay 8 (V ω) i (y ω) -/ exacts [(reads_stay (fun _ => H _) reads_both _).2, (RY _).2])
    fun i ω => by split_ifs; /-> i : ℕ;  ω : Src;  h✝ : i < N  ⊢ bkStay 8 (V ω) i (y ω) ∈ Set.Icc 0 1 -/ exacts [(H _).stay_mem fill_nonneg, fair_mean.stay_mem fun _ => once_nonneg]
  --> r : Reads {x | p ≤ x.1} fun ω => ∀ (i : Fin (N + D.runs)), ↑(ω.U (p + ↑i)) ≤ 2 ^ 64 * if ↑i < N then bkStay 8 (V ω) (↑i) (y ω) else bkStay 1 bkMean (↑i - N + 1) (Y ω)
  --> l : (Ex fun ω => ∏ i ∈ range (N + D.runs), if i < N then bkStay 8 (V ω) i (y ω) else bkStay 1 bkMean (i - N + 1) (Y ω)) ≤ Pr fun ω => ∀ (i : Fin (N + D.runs)), ↑(ω.U (p + ↑i)) ≤ 2 ^ 64 * if ↑i < N then bkStay 8 (V ω) (↑i) (y ω) else bkStay 1 bkMean (↑i - N + 1) (Y ω)
  refine ⟨_, r.map Not, fun ω e h => (ite_ne_right_iff.1 (e.trans_ne one_ne_zero)).1.not_ge ?_, ?_⟩
  --> ω : Src;  e : bkTest (Fast.rng ω.U ω.V) p D t = 1
  --> h : ∀ (i : Fin (N + D.runs)), ↑(ω.U (p + ↑i)) ≤ 2 ^ 64 * if ↑i < N then bkStay 8 (V ω) (↑i) (y ω) else bkStay 1 bkMean (↑i - N + 1) (Y ω)
  --> ⊢ (long)
  · clear e l r
    refine le_of_le_of_eq (div_nonneg (sum_nonneg fun _ _ => once_nonneg) (Nat.cast_nonneg _))
      (fair_mean.sift (w' := Y ω) fun j k => ⟨(H (start D (q + stride D * j) ω)).sift fun i l => ⟨rfl, fill_nonneg i, ?_⟩, once_nonneg, ?_⟩).symm
    --> j : ℕ;  k : j < D.runs + 1;  i : ℕ;  l : i < 8 * D.rounds
    --> ⊢ (if j = 0 then (Fast.rng ω.U ω.V).U (p + i) else 0) = 0 ∨ ↑(if j = 0 then (Fast.rng ω.U ω.V).U (p + i) else 0) ≤ 2 ^ 64 * bkStay 8 (bkValue (scale t (start D (q + stride D * j) ω))) i (fill D (start D (q + stride D * j) ω) (q + stride D * j) ω)
    all_goals obtain _ | j := j
    --> k : 0 < D.runs + 1
    --> ⊢ (if 0 = 0 then (Fast.rng ω.U ω.V).U (p + i) else 0) = 0 ∨ ↑(if 0 = 0 then (Fast.rng ω.U ω.V).U (p + i) else 0) ≤ 2 ^ 64 * bkStay 8 (bkValue (scale t (start D (q + stride D * 0) ω))) i (fill D (start D (q + stride D * 0) ω) (q + stride D * 0) ω)
    exacts [.inr (by simpa only [if_pos (show i < N from l)] using! h ⟨i, by omega⟩), .inl rfl, .inl rfl, .inr (by simpa [← add_assoc] using! h ⟨N + j, by omega⟩)]
  --> ⊢ (Pr fun ω => ¬∀ (i : Fin (N + D.runs)), ↑(ω.U (p + ↑i)) ≤ 2 ^ 64 * if ↑i < N then bkStay 8 (V ω) (↑i) (y ω) else bkStay 1 bkMean (↑i - N + 1) (Y ω)) ≤ …
  have a := exchange (N := N) (V := V) (y := y) (f := fun ω => (∏ m ∈ Ico 1 (D.runs + 1), bkStay 1 bkMean m (Y ω)) * 1) (l := N.zero_le) (fun _ => H _) reads_both (fun _ => fill_nonneg)
    (.map (.of_finset _ (fun _ _ => (RY _).2) fun _ _ => prod_congr rfl) (· * (1 : ℝ))) fun i hi j hj c => by
    --> i : ℕ;  hi : i < N;  j : ℕ;  hj : j < N;  c : i % 8 = j % 8
    --> ⊢ ∃ π, Function.Injective π ∧ ∀ (ω : Src), V (ω.via π) = V ω ∧ y (ω.via π) = y ω ∘ ⇑(Equiv.swap i j) ∧ (∏ m ∈ Ico 1 (D.runs + 1), bkStay 1 bkMean m (Y (ω.via π))) * 1 = (∏ m ∈ Ico 1 (D.runs + 1), bkStay 1 bkMean m (Y ω)) * 1
    refine (blocks (q + 8 * D.W.size) (D.F.size * D.F.rows) hi hj).imp fun π => .imp_right fun ⟨fix, e⟩ ω => ?_
    --> π : ℕ → ℕ
    --> x✝ : (∀ (z : ℕ), z < q + 8 * D.W.size ∨ q + 8 * D.W.size + D.F.size * D.F.rows * N ≤ z → π z = z) ∧ ∀ (l k : ℕ), k < D.F.size * D.F.rows → π (q + 8 * D.W.size + D.F.size * D.F.rows * l + k) = q + 8 * D.W.size + D.F.size * D.F.rows * (Equiv.swap i j) l + k
    --> ω : Src
    --> fix : ∀ (z : ℕ), z < q + 8 * D.W.size ∨ q + 8 * D.W.size + D.F.size * D.F.rows * N ≤ z → π z = z
    --> e : ∀ (l k : ℕ), k < D.F.size * D.F.rows → π (q + 8 * D.W.size + D.F.size * D.F.rows * l + k) = q + 8 * D.W.size + D.F.size * D.F.rows * (Equiv.swap i j) l + k
    have w : start D q (ω.via π) = start D q ω := start_congr fun k l => congrArg ω.U (fix (q + k) (by omega))
    replace e : y (ω.via π) = y ω ∘ Equiv.swap i j := funext fun l => by
      --> l : ℕ  ⊢ y (ω.via π) l = (y ω ∘ ⇑(Equiv.swap i j)) l
      simp only [y, w]; /-> ⊢ fill D (start D q ω) q (ω.via π) l = (fill D (start D q ω) q ω ∘ ⇑(Equiv.swap i j)) l -/ exact fill_congr (by clear * - c; grind) fun k m => congrArg ω.U (e l k m)
    refine ⟨by simp only [V, w], e, congrArg (fun Y => (∏ m ∈ _, bkStay 1 bkMean m Y) * 1) ?_⟩; ext (_ | l)
    --> ⊢ Y (ω.via π) 0 = Y ω 0
    · exact (congrArg₂ (fun w => bkValue (scale t w) N) w e).trans ((H _).same (.swap hi hj c))
    --> l : ℕ  ⊢ Y (ω.via π) (l + 1) = Y ω (l + 1)
    exact once_congr fun k _ => congrArg ω.U (fix (_ + k) (.inr (by rw [mul_add_one]; unfold stride N; /-> k : ℕ;  x✝ : k < stride D  ⊢ q + 8 * D.W.size + D.F.size * D.F.rows * (8 * D.rounds) ≤ q + ((8 * D.W.size + D.F.size * D.F.rows * (8 * D.rounds)) * l + (8 * D.W.size + D.F.size * D.F.rows * (8 * D.rounds))) + k -/ omega)))
  --> a : (Ex fun ω => short (V ω) 0 (y ω) * ((∏ m ∈ Ico 0 N, bkStay 8 (V ω) m (y ω)) * ((∏ m ∈ Ico 1 (D.runs + 1), bkStay 1 bkMean m (Y ω)) * 1))) = Ex fun ω => short (V ω) N (y ω) * ((∏ m ∈ Ico 1 (D.runs + 1), bkStay 1 bkMean m (Y ω)) * 1)
  have b := exchange (N := D.runs + 1) (n := 1) (fun _ => fair_mean) R (fun _ _ => once_nonneg) (.const 1) (fun i hi j hj _ =>
    (blocks q (stride D) hi hj).imp fun π => .imp_right fun e ω => ⟨rfl, funext fun l => once_congr fun k m => by exact congrArg ω.U (e.2 l k m), rfl⟩) (by simp)
  --> b : (Ex fun ω => short bkMean 1 (Y ω) * ((∏ m ∈ Ico 1 (D.runs + 1), bkStay 1 bkMean m (Y ω)) * 1)) = Ex fun ω => short bkMean (D.runs + 1) (Y ω) * 1
  have c : Ex (fun ω => bkMean (D.runs + 1) (Y ω)) ≤ Real.exp (Ent (D.T.P ·) - t) := by
    simp only [bkMean, div_eq_mul_inv]
    --> ⊢ (Ex fun ω => (∑ j ∈ range (D.runs + 1), Y ω j) * (↑(D.runs + 1))⁻¹) ≤ …
    grw [Ex_mul_const, Ex_sum fun _ _ => reads_once (Nat.zero_le _), sum_le_card_nsmul _ _ _ fun _ _ => Ex_once F ok]; simp; field_simp; /-> ⊢ 1 ≤ 1 -/ rfl
  have d := Ex_mono ((RY (D.runs + 1)).1.map (1 - ·)) ((RY (D.runs + 1)).1.map fun x => max (1 - x) 0 * 1) (by simp)
  --> d : (Ex fun ω => 1 - bkMean (D.runs + 1) (Y ω)) ≤ Ex fun ω => max (1 - bkMean (D.runs + 1) (Y ω)) 0 * 1
  rw [Ex_sub (S := ∅) (.const _) (RY _).1, Ex_const] at d
  --> d : (1 - Ex fun ω => bkMean (D.runs + 1) (Y ω)) ≤ Ex fun ω => max (1 - bkMean (D.runs + 1) (Y ω)) 0 * 1
  replace l := (d.trans (a.trans (.trans (by simp [short, bkMean, Y, once, V, y, N]) b)).ge).trans (Eq.trans_le (congrArg Ex (funext fun ω => ?_)) l)
  --> l : (1 - Ex fun ω => bkMean (D.runs + 1) (Y ω)) ≤ …
  · simp only [Pr, show ∀ P, ind (¬ P) = 1 - ind P from fun P => by by_cases h : P <;> simp [h]] at l ⊢
    --> l : … ≤ Ex fun ω => ind (∀ (i : Fin (N + D.runs)), …)
    --> ⊢ (Ex fun ω => 1 - ind (∀ (i : Fin (N + D.runs)), …)) ≤ …
    rw [Ex_sub (S := ∅) (.const _) (r.map _), Ex_const]; /-> ⊢ (1 - Ex fun ω => …) ≤ … -/ linarith only [l, c]
  --> ω : Src
  --> ⊢ short (V ω) 0 (y ω) * ((∏ m ∈ Ico 0 N, bkStay 8 (V ω) m (y ω)) * ((∏ m ∈ Ico 1 (D.runs + 1), bkStay 1 bkMean m (Y ω)) * 1)) = ∏ i ∈ range (N + D.runs), if i < N then bkStay 8 (V ω) i (y ω) else bkStay 1 bkMean (i - N + 1) (Y ω)
  rw [prod_range_add, prod_congr rfl fun i h => if_pos (mem_range.1 h), prod_Ico_eq_prod_range]
  --> ⊢ short (V ω) 0 (y ω) * ((∏ k ∈ range (N - 0), bkStay 8 (V ω) (0 + k) (y ω)) * …) = (∏ x ∈ range N, bkStay 8 (V ω) x (y ω)) * ∏ x ∈ range D.runs, if N + x < N then bkStay 8 (V ω) (N + x) (y ω) else bkStay 1 bkMean (N + x - N + 1) (Y ω)
  simp [short, V, bkValue, add_comm 1, prod_Ico_eq_prod_range]

end SP

end

section -- LMacro.Piece


/-! Flat pieces that form an antichain in the cube `|x| ≤ M` give a lower bound. -/

namespace SP.LM
open Filter MeasureTheory

theorem le_value {M r : ℕ} (hM : 0 < M) {u : ℝ}
    (h : ∀ᶠ K : ℕ in atTop, u * K ^ 3 ≤ Real.log (Problem.count (2 * (K * M + r + 1) + 1))) : u ≤ 8 * M ^ 3 * value := by
  rw [← div_le_iff₀' (by positivity)]
  --> ⊢ u / (8 * ↑M ^ 3) ≤ value
  refine le_of_forall_gt_imp_ge_of_dense fun b hb => (div_le_iff₀ (by positivity)).2 ?_
  --> b : ℝ;  hb : value < b  ⊢ u ≤ b * (8 * ↑M ^ 3)
  have h1 := eventually_lt_of_limsup_lt hb (isBoundedUnder_of ⟨2, fun L =>
    div_le_of_le_mul₀ (by positivity) two_pos.le (count_le L)⟩)
  --> h1 : ∀ᶠ (a : ℕ) in atTop, Real.log ↑(Problem.count a) / ↑a ^ 3 < b
  have h2 : Tendsto (fun K => 2 * (K * M + r + 1) + 1) atTop atTop :=
    tendsto_atTop_mono (fun K => by dsimp; nlinarith) tendsto_id
  refine ge_of_tendsto (((by fun_prop : Continuous fun e : ℝ => b * (2 * M + (2 * r + 3) * e) ^ 3).tendsto' 0 _
    (by ring)).comp tendsto_inv_atTop_nhds_zero_nat) ?_
  --> ⊢ ∀ᶠ (c : ℕ) in atTop, u ≤ ((fun e => b * (2 * ↑M + (2 * ↑r + 3) * e) ^ 3) ∘ fun n => (↑n)⁻¹) c
  filter_upwards [h, h2.eventually h1, eventually_gt_atTop 0] with K h h1 h0
  --> K : ℕ;  h : u * ↑K ^ 3 ≤ Real.log ↑(Problem.count (2 * (K * M + r + 1) + 1))
  --> h1 : Real.log ↑(Problem.count (2 * (K * M + r + 1) + 1)) / ↑(2 * (K * M + r + 1) + 1) ^ 3 < b
  --> h0 : 0 < K  ⊢ u ≤ ((fun e => b * (2 * ↑M + (2 * ↑r + 3) * e) ^ 3) ∘ fun n => (↑n)⁻¹) K
  push_cast [Function.comp] at h1 ⊢; field_simp at h1 ⊢; ring_nf at h h1 ⊢; linarith

/-- `S` is flat, and its area vector is at least `n`. -/
structure Piece (M : ℕ) (S : Set R4) (n : R4) : Prop where
  pos : ∀ k, 0 < n k
  box : ∀ x ∈ S, ∀ k, |x k| ≤ M
  flat : ∃ c, ∀ x ∈ S, ∑ k, n k * x k = c
  area : ∃ W : Set R4, IsOpen W ∧ .ofReal (∑ k, n k) ≤ volume W ∧ ∀ x ∈ W, ∃ a ∈ S, ∃ t ∈ Set.Ioo 0 1, ∀ k, x k = a k + t

variable {M : ℕ}

theorem Piece.many {S n} (h : Piece M S n) {u : ℝ} (hu : u < Ent n) : ∀ᶠ r in atTop, ∀ᶠ K : ℕ in atTop, ∀ I : Set Z4,
    (∀ z : Z4, ∀ a ∈ S, ∀ t, (∀ k, z k = K * a k + t) → (z ∈ I ↔ t < 0)) →
      Many I ({z | ∃ a ∈ S, ∃ t, ∀ k, z k = K * a k + t} ∩ Small (K * M + r + 1)) (u * K ^ 3) := by
  classical
  obtain ⟨pos, box, ⟨c, hc⟩, W, hW, vol, hS⟩ := h
  --> pos : ∀ (k : Fin 4), 0 < n k;  box : ∀ x ∈ S, ∀ (k : Fin 4), |x k| ≤ ↑M;  c : ℝ
  --> hc : ∀ x ∈ S, ∑ k, n k * x k = c;  W : Set R4;  hW : IsOpen W
  --> vol : ENNReal.ofReal (∑ k, n k) ≤ volume W
  --> hS : ∀ x ∈ W, ∃ a ∈ S, ∃ t ∈ Set.Ioo 0 1, ∀ (k : Fin 4), x k = a k + t
  have n0 : 0 < ∑ k, n k := Finset.sum_pos (fun k _ => pos k) Finset.univ_nonempty
  obtain ⟨s, ⟨s0, -, hs⟩, hu⟩ := exists_rate ((div_lt_iff₀' n0).2 hu)
  --> s : ℝ;  hu : u / ∑ k, n k < s;  s0 : 0 ≤ s;  hs : Good ((∑ i, n i)⁻¹ • n) s
  obtain ⟨v, hv, v0, hu⟩ := ((eventually_gt_nhds n0).and
    (((continuous_mul_const s).tendsto _).eventually_const_lt ((div_lt_iff₀' n0).1 hu))).exists_lt
  --> v : ℝ;  hv : v < ∑ k, n k;  v0 : 0 < v;  hu : u < v * s
  obtain ⟨C, CW, hC, vol⟩ := hW.exists_lt_isCompact (((ENNReal.ofReal_lt_ofReal_iff n0).2 hv).trans_le vol)
  --> C : Set R4;  CW : C ⊆ W;  hC : IsCompact C;  vol : ENNReal.ofReal v < volume C
  obtain ⟨δ, δ0, hδ⟩ := hC.exists_thickening_subset_open hW CW
  --> δ : ℝ;  δ0 : 0 < δ;  hδ : Metric.thickening δ C ⊆ W
  let p := (∑ k, n k)⁻¹ • n
  have hp : p ∈ stdSimplex ℝ _ := ⟨fun k => (mul_pos (inv_pos.2 n0) (pos k)).le, by simp [p, ← Finset.mul_sum, n0.ne']⟩
  --> hp : p ∈ stdSimplex ℝ (Fin 4)
  filter_upwards [hs] with r (hs : GoodAt p s r)
  --> r : ℕ;  hs : GoodAt p s r  ⊢ ∀ᶠ (K : ℕ) in atTop, …
  filter_upwards [(tendsto_const_div_atTop_nhds_zero_nat (r + 1 : ℝ)).eventually_lt_const δ0,
    tendsto_natCast_atTop_atTop.eventually_gt_atTop (0 : ℝ)] with K hK K0 I hI
  --> K : ℕ;  hK : (↑r + 1) / ↑K < δ;  K0 : 0 < ↑K;  I : Set Z4
  --> hI : ∀ (z : Z4), ∀ a ∈ S, ∀ (t : ℝ), (∀ (k : Fin 4), ↑(z k) = ↑K * a k + t) → (z ∈ I ↔ t < 0)
  let l (z) := dot p z - K * c / ∑ k, n k
  have hl {z : Z4} {a t} (ha : a ∈ S) (h : ∀ k, z k = K * a k + t) : l z = t := by
    simp only [l, dot, h, p, ← hc a ha, Pi.smul_apply, smul_eq_mul, Fin.sum_univ_four] at n0 ⊢; field_simp; /-> n0 : 0 < n 0 + n 1 + n 2 + n 3  ⊢ n 0 * (↑K * a 0 + t) + n 1 * (↑K * a 1 + t) + n 2 * (↑K * a 2 + t) + n 3 * (↑K * a 3 + t) - ↑K * (n 0 * a 0 + n 1 * a 1 + n 2 * a 2 + n 3 * a 3) = (n 0 + n 1 + n 2 + n 3) * t -/ ring
  let U : Set Z4 := {z | ∃ a ∈ S, ∃ t, ∀ k, z k = K * a k + t}
  have shift {z} (h : z ∈ U) (j : ℤ) : z - j ∈ U := let ⟨a, ha, t, h⟩ := h; ⟨a, ha, t - j, fun k => by simp [h]; /-> z : Z4;  h✝ : z ∈ U;  j : ℤ;  a : R4;  ha : a ∈ S;  t : ℝ;  h : ∀ (k : Fin 4), ↑(z k) = ↑K * a k + t;  k : Fin 4  ⊢ ↑K * a k + t - ↑j = ↑K * a k + (t - ↑j) -/ ring⟩
  have small {z} (h : z ∈ U) {j : ℕ} (hj : |l z| ≤ j) : z ∈ Small (K * M + j) := fun k => by
    --> z : Z4;  h : z ∈ U;  j : ℕ;  hj : |l z| ≤ ↑j;  k : Fin 4  ⊢ |z k| ≤ ↑(K * M + j)
    obtain ⟨a, ha, t, h⟩ := h
    --> a : R4;  ha : a ∈ S;  t : ℝ;  h : ∀ (k : Fin 4), ↑(z k) = ↑K * a k + t
    rify; /-> ⊢ |↑(z k)| ≤ ↑K * ↑M + ↑j -/ grw [h, abs_add_le, abs_mul, box a ha, ← hl ha h, hj, abs_of_pos K0]
  let G := {z ∈ Finset.Icc (-(K * M + 1 : ℕ) : Z4) (K * M + 1 : ℕ) | ⌊l z⌋ = 0 ∧ ∀ y ∈ Small r, z + y ∈ U}
  have hG {z} (h : z ∈ G) := (Finset.mem_filter.1 h).2
  --> hG : ∀ {z : Z4}, z ∈ G → ⌊l z⌋ = 0 ∧ ∀ y ∈ Small r, z + y ∈ U
  have fl (z) (j : ℤ) : ⌊l (z - j)⌋ = ⌊l z⌋ - j := by simp [l, dot_int hp.2, sub_right_comm _ (j : ℝ)]
  have one {z} (h : ⌊l z⌋ = 0) : |l z| ≤ 1 := have := Int.floor_eq_zero_iff.1 h; abs_le.2 ⟨by linarith [this.1], this.2.le⟩
  refine (hs I _ G l (fun x hx y hy j hj => ?_) fun x hx y hy => ?_).mono le_rfl ?_
  --> x : Z4;  hx : x ∈ G;  y : Z4;  hy : y ∈ G;  j : ℤ;  hj : ∀ (i : Fin 4), y i = x i + j  ⊢ j = 0
  · have := (hG hx).1
    --> this : ⌊l x⌋ = 0
    rw [show x = y - j by ext; simp [hj], fl, (hG hy).1] at this; /-> this : 0 - j = 0 -/ omega
  --> x : Z4;  hx : x ∈ G;  y : Z4;  hy : y ∈ Small r
  --> ⊢ x - ↑⌊l x⌋ + y ∈ … ∩ Small (K * M + r + 1) ∧ (x - ↑⌊l x⌋ + y ∈ I ↔ l x - ↑⌊l x⌋ + dot p y < 0)
  · have e : l (x + y) = l x + dot p y := by simp [l]; /-> ⊢ dot p x + dot p y - ↑K * c / ∑ k, n k = dot p x - ↑K * c / ∑ k, n k + dot p y -/ ring
    have hU := (hG hx).2 y hy
    --> hU : x + y ∈ U
    simp only [(hG hx).1, Int.cast_zero, sub_zero]
    --> ⊢ x + y ∈ … ∧ (x + y ∈ I ↔ l x + dot p y < 0)
    refine ⟨⟨hU, small hU (j := r + 1) ?_⟩, let ⟨a, ha, t, h⟩ := hU; by rw [← e, hl ha h, hI _ a ha t h]⟩
    --> ⊢ |l (x + y)| ≤ ↑(r + 1)
    grw [e, abs_add_le, one (hG hx).1, abs_dot_le hp hy]; /-> ⊢ 1 + ↑r ≤ ↑(r + 1) -/ simp [add_comm]
  --> ⊢ u * ↑K ^ 3 ≤ s * ↑G.card
  have cover : C ⊆ ⋃ g ∈ G ×ˢ Finset.Ico (0 : ℤ) K, Set.Icc (fun k => (g.1 k + g.2 : ℝ) / K) fun k => (g.1 k + g.2 + 1) / K := by
    intro x hx
    --> x : R4;  hx : x ∈ C
    --> ⊢ x ∈ ⋃ g ∈ G ×ˢ Finset.Ico 0 ↑K, Set.Icc (fun k => (↑(g.1 k) + ↑g.2) / ↑K) fun k => (↑(g.1 k) + ↑g.2 + 1) / ↑K
    let z : Z4 := fun k => ⌊K * x k⌋
    have hz (k) : z k ≤ K * x k ∧ K * x k < z k + 1 := ⟨Int.floor_le _, Int.lt_floor_add_one _⟩
    have near (y) (hy : y ∈ Small r) : z + y ∈ U ∧ l (z + y) ∈ Set.Ioo (0 : ℝ) K := by
      obtain ⟨a, ha, t, ht, h⟩ := hS (fun k => (z + y) k / K) <| hδ <| Metric.mem_thickening_iff.2
        ⟨x, hx, (dist_pi_lt_iff δ0).2 fun k => hK.trans_le' <| abs_sub_le_iff.2 <| by
          --> k : Fin 4  ⊢ ↑((z + y) k) / ↑K - x k ≤ (↑r + 1) / ↑K ∧ x k - ↑((z + y) k) / ↑K ≤ (↑r + 1) / ↑K
          have := abs_le.1 (hy k); rify at this
          --> this : -↑r ≤ ↑(y k) ∧ ↑(y k) ≤ ↑r
          constructor <;> field_simp <;> simp <;> linarith only [this, hz k]⟩
      --> a : R4;  ha : a ∈ S;  t : ℝ;  ht : t ∈ Set.Ioo 0 1;  h : ∀ (k : Fin 4), ↑((z + y) k) / ↑K = a k + t
      have h (k) : (z + y) k = K * a k + K * t := by rw [← mul_add, ← h]; /-> ⊢ ↑((z + y) k) = ↑K * (↑((z + y) k) / ↑K) -/ field_simp
      exact ⟨⟨a, ha, _, h⟩, hl ha h ▸ ⟨mul_pos K0 ht.1, mul_lt_of_lt_one_right K0 ht.2⟩⟩
    obtain ⟨hU, h1, h2⟩ := add_zero z ▸ near 0 (zero_small r)
    --> hU : z ∈ U;  h1 : 0 < l z;  h2 : l z < ↑K
    have e : ⌊l (z - ⌊l z⌋)⌋ = 0 := by rw [fl, sub_self]
    have b (k) := abs_le.1 (small (shift hU _) (j := 1) (mod_cast one e) k)
    --> b : ∀ (k : Fin 4), -↑(K * M + 1) ≤ (z - ↑⌊l z⌋) k ∧ (z - ↑⌊l z⌋) k ≤ ↑(K * M + 1)
    refine Set.mem_iUnion₂.2 ⟨(z - ⌊l z⌋, ⌊l z⌋), Finset.mk_mem_product (Finset.mem_filter.2
      ⟨Finset.mem_Icc.2 (forall_and.1 b), e, fun y hy => add_sub_right_comm z y _ ▸ shift (near y hy).1 _⟩)
      (Finset.mem_Ico.2 ⟨Int.floor_nonneg.2 h1.le, Int.floor_lt.2 h2⟩), fun k => ?_, fun k => ?_⟩
    --> k : Fin 4  ⊢ (fun k => (↑((z - ↑⌊l z⌋, ⌊l z⌋).1 k) + ↑(z - ↑⌊l z⌋, ⌊l z⌋).2) / ↑K) k ≤ x k
    all_goals simp; field_simp; linarith only [hz k]
  have := vol.le.trans ((measure_mono cover).trans (measure_biUnion_finset_le _ _))
  --> this : ENNReal.ofReal v ≤ ∑ i ∈ G ×ˢ Finset.Ico 0 ↑K, volume (Set.Icc (fun k => (↑(i.1 k) + ↑i.2) / ↑K) fun k => (↑(i.1 k) + ↑i.2 + 1) / ↑K)
  simp [Real.volume_Icc_pi, ← sub_div] at this
  --> this : ENNReal.ofReal v ≤ ↑G.card * ↑K * ENNReal.ofReal (↑K)⁻¹ ^ 4
  have := ENNReal.toReal_mono (by finiteness) this
  --> this : (ENNReal.ofReal v).toReal ≤ (↑G.card * ↑K * ENNReal.ofReal (↑K)⁻¹ ^ 4).toReal
  simp [v0.le] at this
  --> this : v ≤ ↑G.card * ↑K * (↑K ^ 4)⁻¹
  grw [hu, this]; field_simp; /-> ⊢ ↑G.card * s ≤ ↑G.card * s -/ rfl

def Anti {ι : Type} (S : ι → Set R4) : Prop := ∀ i j, ∀ x ∈ S i, ∀ y ∈ S j, x ≤ y → i = j ∧ x = y

variable {ι : Type} [Fintype ι] {S : ι → Set R4} {n : ι → R4}

theorem pieces (hM : 0 < M) (h : ∀ i, Piece M (S i) (n i)) (anti : Anti S) : ∑ i, Ent (n i) ≤ 8 * M ^ 3 * value := by
  refine le_of_tendsto (((by fun_prop : Continuous fun e : ℝ => ∑ i, (Ent (n i) - e)).tendsto' 0 _ (by simp)).mono_left
    (nhdsWithin_le_nhds (s := Set.Ioi 0))) (eventually_nhdsWithin_of_forall fun e he => ?_)
  --> e : ℝ;  he : e ∈ Set.Ioi 0  ⊢ ∑ i, (Ent (n i) - e) ≤ 8 * ↑M ^ 3 * value
  obtain ⟨r, hr⟩ := (eventually_all.2 fun i => (h i).many (sub_lt_self _ he)).exists
  --> r : ℕ
  --> hr : ∀ (i : ι), ∀ᶠ (K : ℕ) in atTop, ∀ (I : Set Z4), (∀ (z : Z4), ∀ a ∈ S i, ∀ (t : ℝ), (∀ (k : Fin 4), ↑(z k) = ↑K * a k + t) → (z ∈ I ↔ t < 0)) → Many I ({z | ∃ a ∈ S i, ∃ t, ∀ (k : Fin 4), ↑(z k) = ↑K * a k + t} ∩ Small (K * M + r + 1)) ((Ent (n i) - e) * ↑K ^ 3)
  refine le_value hM (r := r) ?_
  --> ⊢ ∀ᶠ (K : ℕ) in atTop, (∑ i, (Ent (n i) - e)) * ↑K ^ 3 ≤ Real.log ↑(Problem.count (2 * (K * M + r + 1) + 1))
  filter_upwards [eventually_all.2 hr, tendsto_natCast_atTop_atTop.eventually_gt_atTop (0 : ℝ)] with K hK K0
  --> K : ℕ
  --> hK : ∀ (i : ι) (I : Set Z4), (∀ (z : Z4), ∀ a ∈ S i, ∀ (t : ℝ), (∀ (k : Fin 4), ↑(z k) = ↑K * a k + t) → (z ∈ I ↔ t < 0)) → Many I ({z | ∃ a ∈ S i, ∃ t, ∀ (k : Fin 4), ↑(z k) = ↑K * a k + t} ∩ Small (K * M + r + 1)) ((Ent (n i) - e) * ↑K ^ 3)
  --> K0 : 0 < ↑K
  refine ((Many.sum (S := .univ) (fun i _ => hK i {z | ∃ j, ∃ b ∈ S j, ∀ k, z k < K * b k} fun z a ha t ht => ?_) ?_).mono
    (by simp) (Finset.sum_mul ..).le).le_count fun x y h ⟨j, b, hb, e⟩ => ⟨j, b, hb, fun k => (e k).trans_le' (mod_cast h k)⟩
  --> i : ι;  x✝ : i ∈ Finset.univ;  z : Z4;  a : R4;  ha : a ∈ S i;  t : ℝ
  --> ht : ∀ (k : Fin 4), ↑(z k) = ↑K * a k + t
  --> ⊢ z ∈ {z | ∃ j, ∃ b ∈ S j, ∀ (k : Fin 4), ↑(z k) < ↑K * b k} ↔ t < 0
  · refine ⟨fun ⟨j, b, hb, e⟩ => not_le.1 fun t0 => ?_, fun _ => ⟨i, a, ha, fun k => by linarith [ht k]⟩⟩
    --> he : e✝ ∈ Set.Ioi 0
    --> hr : ∀ (i : ι), ∀ᶠ (K : ℕ) in atTop, ∀ (I : Set Z4), … → Many I … ((Ent (n i) - e✝) * ↑K ^ 3)
    --> hK : ∀ (i : ι) (I : Set Z4), … → Many I … ((Ent (n i) - e✝) * ↑K ^ 3)
    --> x✝ : z ∈ {z | ∃ j, ∃ b ∈ S j, ∀ (k : Fin 4), ↑(z k) < ↑K * b k};  j : ι;  b : R4;  hb : b ∈ S j
    --> e : ∀ (k : Fin 4), ↑(z k) < ↑K * b k;  t0 : 0 ≤ t  ⊢ False
    obtain ⟨-, rfl⟩ := anti i j a ha b hb fun k => le_of_mul_le_mul_left (by linarith [e k, ht k]) K0
    --> hb : a ∈ S j;  e : ∀ (k : Fin 4), ↑(z k) < ↑K * a k
    linarith [e 0, ht 0]
  --> ⊢ ∀ i ∈ Finset.univ, ∀ j ∈ Finset.univ, ∀ x ∈ {z | ∃ a ∈ S i, ∃ t, ∀ (k : Fin 4), ↑(z k) = ↑K * a k + t} ∩ Small (K * M + r + 1), x ∈ {z | ∃ a ∈ S j, ∃ t, ∀ (k : Fin 4), ↑(z k) = ↑K * a k + t} ∩ Small (K * M + r + 1) → i = j
  · rintro i - j - z ⟨⟨a, ha, t, ht⟩, -⟩ ⟨⟨b, hb, s, hs⟩, -⟩
    --> i j : ι;  z : Z4;  a : R4;  ha : a ∈ S i;  t : ℝ;  ht : ∀ (k : Fin 4), ↑(z k) = ↑K * a k + t;  b : R4
    --> hb : b ∈ S j;  s : ℝ;  hs : ∀ (k : Fin 4), ↑(z k) = ↑K * b k + s
    cases le_total s t
    --> h✝ : s ≤ t
    · exact (anti i j a ha b hb fun k => le_of_mul_le_mul_left (by linarith [hs k, ht k]) K0).1
    --> h✝ : t ≤ s
    · exact (anti j i b hb a ha fun k => le_of_mul_le_mul_left (by linarith [hs k, ht k]) K0).1.symm

theorem volume_perm (σ : Equiv.Perm (Fin 4)) (W : Set R4) : volume {x : R4 | x ∘ σ ∈ W} = volume W :=
  (volume_preserving_arrowCongr' σ.symm (.refl ℝ) (.id _)).measure_preimage_equiv W

theorem Piece.perm {S n} (h : Piece M S n) (σ : Equiv.Perm (Fin 4)) : Piece M {x | x ∘ σ ∈ S} (n ∘ σ.symm) := by
  obtain ⟨pos, box, ⟨c, hc⟩, W, hW, vol, hS⟩ := h
  --> pos : ∀ (k : Fin 4), 0 < n k;  box : ∀ x ∈ S, ∀ (k : Fin 4), |x k| ≤ ↑M;  c : ℝ
  --> hc : ∀ x ∈ S, ∑ k, n k * x k = c;  W : Set R4;  hW : IsOpen W
  --> vol : ENNReal.ofReal (∑ k, n k) ≤ volume W
  --> hS : ∀ x ∈ W, ∃ a ∈ S, ∃ t ∈ Set.Ioo 0 1, ∀ (k : Fin 4), x k = a k + t
  refine ⟨fun _ => pos _, fun x hx k => by simpa using box _ hx (σ.symm k), ⟨c, fun x hx => ?_⟩, _,
    hW.preimage (f := (· ∘ σ)) (by fun_prop), (Equiv.sum_comp σ.symm n ▸ vol).trans (volume_perm σ W).ge, fun x hx => ?_⟩
  --> x : R4;  hx : x ∈ {x | x ∘ ⇑σ ∈ S}  ⊢ ∑ k, (n ∘ ⇑(Equiv.symm σ)) k * x k = c
  · rw [← hc _ hx, ← Equiv.sum_comp σ]; /-> ⊢ ∑ i, (n ∘ ⇑(Equiv.symm σ)) (σ i) * x (σ i) = ∑ k, n k * (x ∘ ⇑σ) k -/ simp
  --> x : R4;  hx : x ∈ (fun x => x ∘ ⇑σ) ⁻¹' W
  --> ⊢ ∃ a ∈ {x | x ∘ ⇑σ ∈ S}, ∃ t ∈ Set.Ioo 0 1, ∀ (k : Fin 4), x k = a k + t
  · obtain ⟨a, ha, t, ht, e⟩ := hS _ hx
    --> a : R4;  ha : a ∈ S;  t : ℝ;  ht : t ∈ Set.Ioo 0 1
    --> e : ∀ (k : Fin 4), (fun x => x ∘ ⇑σ) x k = a k + t
    exact ⟨a ∘ σ.symm, by simpa [Function.comp_assoc], t, ht, fun k => by simpa using e (σ.symm k)⟩

theorem Piece.neg {S n} (h : Piece M S n) : Piece M {x | -x ∈ S} n := by
  obtain ⟨pos, box, ⟨c, hc⟩, W, hW, vol, hS⟩ := h
  --> pos : ∀ (k : Fin 4), 0 < n k;  box : ∀ x ∈ S, ∀ (k : Fin 4), |x k| ≤ ↑M;  c : ℝ
  --> hc : ∀ x ∈ S, ∑ k, n k * x k = c;  W : Set R4;  hW : IsOpen W
  --> vol : ENNReal.ofReal (∑ k, n k) ≤ volume W
  --> hS : ∀ x ∈ W, ∃ a ∈ S, ∃ t ∈ Set.Ioo 0 1, ∀ (k : Fin 4), x k = a k + t
  refine ⟨pos, fun x hx k => by simpa using box _ hx k, ⟨-c, fun x hx => by simp [← hc _ hx]⟩, _,
    hW.preimage (f := (1 - ·)) (by fun_prop), ?_, fun x hx => ?_⟩
  --> ⊢ ENNReal.ofReal (∑ k, n k) ≤ volume ((fun x => 1 - x) ⁻¹' W)
  · rwa [(Measure.measurePreserving_sub_left volume 1).measure_preimage hW.nullMeasurableSet]
  --> x : R4;  hx : x ∈ (fun x => 1 - x) ⁻¹' W
  --> ⊢ ∃ a ∈ {x | -x ∈ S}, ∃ t ∈ Set.Ioo 0 1, ∀ (k : Fin 4), x k = a k + t
  · obtain ⟨a, ha, t, ht, e⟩ := hS _ hx
    --> a : R4;  ha : a ∈ S;  t : ℝ;  ht : t ∈ Set.Ioo 0 1;  e : ∀ (k : Fin 4), (fun x => 1 - x) x k = a k + t
    exact ⟨-a, by simpa, 1 - t, by simpa using ht.symm, fun k => by have := e k; simp at this ⊢; /-> k : Fin 4;  this : 1 - x k = a k + t  ⊢ x k = -a k + (1 - t) -/ linarith⟩

theorem pieces_sorted (hM : 0 < M) (h : ∀ i, Piece M (S i) (n i)) (anti : Anti S) (hS : ∀ i, ∀ x ∈ S i, StrictMono x) :
    3 * ∑ i, Ent (n i) ≤ M ^ 3 * value := by
  have := pieces hM (fun i : Equiv.Perm (Fin 4) × ι => (h i.2).perm i.1) fun ⟨σ, i⟩ ⟨τ, j⟩ x hx y hy hxy => by
    --> x✝¹ x✝ : Equiv.Perm (Fin 4) × ι;  x y : R4;  hxy : x ≤ y;  σ : Equiv.Perm (Fin 4);  i : ι
    --> hx : x ∈ {x | x ∘ ⇑(σ, i).1 ∈ S (σ, i).2};  τ : Equiv.Perm (Fin 4);  j : ι
    --> hy : y ∈ {x | x ∘ ⇑(τ, j).1 ∈ S (τ, j).2}  ⊢ (σ, i) = (τ, j) ∧ x = y
    obtain ⟨rfl, e⟩ := anti i j (x ∘ σ) hx (y ∘ τ) hy fun k => by
      --> k : Fin 4  ⊢ (x ∘ ⇑σ) k ≤ (y ∘ ⇑τ) k
      obtain ⟨l, h1, h2⟩ := (by decide : ∀ (ρ : Equiv.Perm (Fin 4)) k, ∃ l ≤ k, k ≤ ρ l) (τ.trans σ.symm) k
      --> l : Fin 4;  h1 : l ≤ k;  h2 : k ≤ (Equiv.trans τ (Equiv.symm σ)) l
      exact ((hS i _ hx).monotone h2).trans (le_trans (by simpa using hxy _) ((hS j _ hy).monotone h1))
    --> e : x ∘ ⇑σ = y ∘ ⇑τ;  hy : y ∈ {x | x ∘ ⇑(τ, i).1 ∈ S (τ, i).2}  ⊢ (σ, i) = (τ, i) ∧ x = y
    obtain rfl : x = y := hxy.eq_of_not_lt fun h => (Fintype.sum_strictMono h).ne <| by
      --> h : x < y  ⊢ (fun f => ∑ x, f x) x = (fun f => ∑ x, f x) y
      dsimp only; rw [← Equiv.sum_comp σ x, ← Equiv.sum_comp τ y]; /-> ⊢ ∑ i, x (σ i) = ∑ i, y (τ i) -/ exact congrArg (∑ k, · k) e
    --> ⊢ (σ, i) = (τ, i) ∧ x = x
    have := (σ.injective_comp x).1 (hS i _ hx).injective
    --> this : Function.Injective x
    simpa using Equiv.ext fun k => this (congrFun e k)
  --> this : ∑ i, Ent (n i.2 ∘ ⇑(Equiv.symm i.1)) ≤ 8 * ↑M ^ 3 * value
  simp [Fintype.sum_prod_type, Ent_perm, Fintype.card_perm, Nat.factorial] at this
  --> this : 24 * ∑ x, Ent (n x) ≤ 8 * ↑M ^ 3 * value
  linarith

theorem pieces_chamber (hM : 0 < M) (h : ∀ i, Piece M (S i) (n i)) (anti : Anti S)
    (hS : ∀ i, ∀ x ∈ S i, StrictMono x ∧ x 1 + x 2 < 0 ∧ 0 < x 0 + x 3) : 6 * ∑ i, Ent (n i) ≤ M ^ 3 * value := by
  have := pieces_sorted (S := Sum.elim S fun i => {x | -(x ∘ Fin.revPerm) ∈ S i}) (n := Sum.elim n fun i => n i ∘ Fin.revPerm) hM
    (Sum.rec h fun i => (h i).neg.perm Fin.revPerm) ?_
    (Sum.rec (fun i x hx => (hS i x hx).1) fun i x hx a b e => by simpa using (hS i _ hx).1 (Fin.rev_lt_rev.2 e))
  --> this : 3 * ∑ i, Ent (Sum.elim n (fun i => n i ∘ ⇑Fin.revPerm) i) ≤ ↑M ^ 3 * value
  · simp only [Fintype.sum_sum_type, Sum.elim_inl, Sum.elim_inr, Ent_perm] at this; /-> this : 3 * (∑ a₁, Ent (n a₁) + ∑ a₁, Ent (n a₁)) ≤ ↑M ^ 3 * value -/ linarith
  --> ⊢ Anti (Sum.elim S fun i => {x | -x ∘ ⇑Fin.revPerm ∈ S i})
  rintro (i | i) (j | j) x hx y hy e
  --> i j : ι;  x : R4;  hx : x ∈ Sum.elim S (fun i => {x | -x ∘ ⇑Fin.revPerm ∈ S i}) (Sum.inl i);  y : R4
  --> hy : y ∈ Sum.elim S (fun i => {x | -x ∘ ⇑Fin.revPerm ∈ S i}) (Sum.inl j);  e : x ≤ y
  --> ⊢ Sum.inl i = Sum.inl j ∧ x = y
  · simpa using anti i j x hx y hy e
  rotate_right
  --> i j : ι;  x : R4;  hx : x ∈ Sum.elim S (fun i => {x | -x ∘ ⇑Fin.revPerm ∈ S i}) (Sum.inr i);  y : R4
  --> hy : y ∈ Sum.elim S (fun i => {x | -x ∘ ⇑Fin.revPerm ∈ S i}) (Sum.inr j);  e : x ≤ y
  --> ⊢ Sum.inr i = Sum.inr j ∧ x = y
  · obtain ⟨rfl, e⟩ := anti j i _ hy _ hx fun k => neg_le_neg (e _)
    --> e : -y ∘ ⇑Fin.revPerm = -x ∘ ⇑Fin.revPerm
    --> hx : x ∈ Sum.elim S (fun i => {x | -x ∘ ⇑Fin.revPerm ∈ S i}) (Sum.inr j)
    --> ⊢ Sum.inr j = Sum.inr j ∧ x = y
    exact ⟨rfl, Fin.revPerm.surjective.injective_comp_right (neg_inj.1 e.symm)⟩
  --> i j : ι;  x : R4;  hx : x ∈ Sum.elim S (fun i => {x | -x ∘ ⇑Fin.revPerm ∈ S i}) (Sum.inl i);  y : R4
  --> hy : y ∈ Sum.elim S (fun i => {x | -x ∘ ⇑Fin.revPerm ∈ S i}) (Sum.inr j);  e : x ≤ y
  --> ⊢ Sum.inl i = Sum.inr j ∧ x = y
  all_goals
    have a := (hS i _ hx).2
    have b := (hS j _ hy).2
    simp [Fin.rev] at a b
    linarith only [a.1, a.2, b.1, b.2, e 0, e 1, e 2, e 3]

/-- The Kuhn simplex in which the first three coordinates are ordered like `r`, times an interval. -/
def Kuhn (r : Fin 3 → ℕ) : Set R4 := {y | (∀ k, y k ∈ Set.Ioo 0 1) ∧ ∀ i j, r i < r j → y i.castSucc < y j.castSucc}

theorem isOpen_kuhn (r) : IsOpen (Kuhn r) := isOpen_iff_eventually.2 fun y h =>
  (eventually_all.2 fun k => (continuous_apply k).continuousAt.eventually_mem (isOpen_Ioo.mem_nhds (h.1 k))).and <|
    eventually_all.2 fun i => eventually_all.2 fun j => eventually_all.2 fun e =>
      (continuous_apply _).continuousAt.eventually_lt (continuous_apply _).continuousAt (h.2 i j e)

theorem volume_kuhn (r) : .ofReal (1 / 6) ≤ volume (Kuhn r) := by
  have ne (i j : Fin 4) (h : i ≠ j) : ∀ᵐ y : R4, y i ≠ y j := (measure_eq_zero_iff_ae_notMem (s := {y : R4 | y i = y j})).1 <|
    Measure.addHaar_submodule volume (LinearMap.eqLocus (.proj i : R4 →ₗ[ℝ] ℝ) (.proj j : R4 →ₗ[ℝ] ℝ)) fun e => by
      --> i j : Fin 4;  h : i ≠ j;  e : (LinearMap.proj i).eqLocus (LinearMap.proj j) = ⊤  ⊢ False
      simpa [h] using Submodule.eq_top_iff'.1 e (Pi.single j 1)
  choose e he using (by decide : ∀ σ : Equiv.Perm (Fin 3), ∃ τ : Equiv.Perm (Fin 4), ∀ i : Fin 3, τ i.castSucc = (σ i).castSucc)
  --> e : Equiv.Perm (Fin 3) → Equiv.Perm (Fin 4)
  --> he : ∀ (σ : Equiv.Perm (Fin 3)) (i : Fin 3), (e σ) i.castSucc = (σ i).castSucc
  have : volume (Set.univ.pi fun _ : Fin 4 => Set.Ioo (0 : ℝ) 1) ≤ volume (⋃ σ, {y : R4 | y ∘ e σ ∈ Kuhn r}) := by
    refine measure_mono_ae ?_
    --> ⊢ (Set.univ.pi fun x => Set.Ioo 0 1) ≤ᵐ[volume] ⋃ σ, {y | y ∘ ⇑(e σ) ∈ Kuhn r}
    filter_upwards [eventually_all.2 fun i => eventually_all.2 fun j => eventually_all.2 (ne i j)] with y h hy
    --> y : Fin 4 → ℝ;  h : ∀ (i i_1 : Fin 4), i ≠ i_1 → y i ≠ y i_1
    --> hy : Set.univ.pi (fun x => Set.Ioo 0 1) y
    --> ⊢ (⋃ (σ : Equiv.Perm (Fin 3)), {y | y ∘ ⇑(e σ) ∈ Kuhn r}) y
    refine Set.mem_iUnion.2 ⟨(Tuple.sort r).symm.trans (Tuple.sort (y ∘ Fin.castSucc)), fun k => hy _ trivial, fun i j hij => ?_⟩
    --> i j : Fin 3;  hij : r i < r j
    --> ⊢ (y ∘ ⇑(e ((Equiv.symm (Tuple.sort r)).trans (Tuple.sort (y ∘ Fin.castSucc))))) i.castSucc < (y ∘ ⇑(e ((Equiv.symm (Tuple.sort r)).trans (Tuple.sort (y ∘ Fin.castSucc))))) j.castSucc
    simp only [Function.comp, he]
    --> ⊢ y (… i).castSucc < y (… j).castSucc
    exact (Tuple.monotone_sort (y ∘ Fin.castSucc) ((Tuple.monotone_sort r).reflect_lt (by simpa)).le).lt_of_ne
      (h _ _ (by simp; /-> ⊢ ¬i = j -/ grind))
  --> this : volume (Set.univ.pi fun x => Set.Ioo 0 1) ≤ volume (⋃ σ, {y | y ∘ ⇑(e σ) ∈ Kuhn r})
  grw [measure_iUnion_fintype_le] at this
  --> this : volume (Set.univ.pi fun x => Set.Ioo 0 1) ≤ ∑ i, volume {y | y ∘ ⇑(e i) ∈ Kuhn r}
  simp [volume_perm, Real.volume_pi_Ioo, Fintype.card_perm, Nat.factorial] at this
  --> this : 1 ≤ 6 * volume (Kuhn r)
  simpa using ENNReal.div_le_of_le_mul' this

end SP.LM

end

section -- LMacro.Main



/-! The surface `∑ x + W (uu x) = 0`, with `W` piecewise linear on a Kuhn triangulation, is an antichain. -/

namespace SP
open Filter MeasureTheory Numerics
namespace LM
noncomputable section

def indi (t y : ℝ) : ℕ := if t < y then 1 else 0

theorem layer {y z B C : Fin 3 → ℝ} {a b : ℝ} (hy : ∀ i, y i ∈ Set.Icc 0 1) (hz : ∀ i, z i ∈ Set.Icc 0 1)
    (h : ∀ t ∈ Set.Ioo 0 1, a + ∑ i, indi t (y i) * B i ≤ b + ∑ i, indi t (z i) * C i) :
    a + ∑ i, y i * B i ≤ b + ∑ i, z i * C i := by
  have e (t y) : (indi t y : ℝ) = (Set.Iio y).indicator 1 t := by simp [indi, Set.indicator]
  have int (y) : Integrable (fun t => (indi t y : ℝ)) (volume.restrict (.Ioo 0 1)) := by
    simp only [e]; /-> ⊢ Integrable (fun t => (Set.Iio y).indicator 1 t) (volume.restrict (Set.Ioo 0 1)) -/ exact (integrable_const 1).indicator measurableSet_Iio
  have val {y} (h : y ∈ Set.Icc 0 1) : ∫ t in .Ioo 0 1, (indi t y : ℝ) = y := by
    simp [e, integral_indicator_one, Set.Iio_inter_Ioo, h.1, h.2]
  have := setIntegral_mono_on (μ := volume) (by unfold IntegrableOn; fun_prop) (by unfold IntegrableOn; fun_prop) measurableSet_Ioo h
  --> this : ∫ (x : ℝ) in Set.Ioo 0 1, a + ∑ i, ↑(indi x (y i)) * B i ≤ ∫ (x : ℝ) in Set.Ioo 0 1, b + ∑ i, ↑(indi x (z i)) * C i
  simp (disch := intros; fun_prop) only [integral_add, integral_finsetSum] at this
  --> this : (∫ (a_1 : ℝ) in Set.Ioo 0 1, a) + ∑ i, ∫ (a : ℝ) in Set.Ioo 0 1, ↑(indi a (y i)) * B i ≤ (∫ (a : ℝ) in Set.Ioo 0 1, b) + ∑ i, ∫ (a : ℝ) in Set.Ioo 0 1, ↑(indi a (z i)) * C i
  simpa [integral_mul_const, fun i => val (hy i), fun i => val (hz i)] using this

theorem piecewise {ι : Type} [Finite ι] {C : ι → Set ℝ} {A B : ι → ℝ} (hC : ∀ i, IsClosed (C i)) (hB : ∀ i, 0 < B i)
    (cover : ∀ t ∈ Set.Icc 0 1, ∃ i, t ∈ C i) (e : ∀ i j, ∀ t ∈ C i, t ∈ C j → A i + t * B i ≤ A j + t * B j)
    {i j} (hi : 0 ∈ C i) (hj : 1 ∈ C j) : A i < A j + B j := by
  obtain ⟨ε, ε0, hε⟩ := (eventually_all.2 fun i => eventually_lt_nhds (hB i)).exists_gt
  --> ε : ℝ;  ε0 : 0 < ε;  hε : ∀ (i : ι), ε < B i
  suffices 1 ∈ ⋃ j, C j ∩ {t | A i + t * ε ≤ A j + t * B j} by
    --> this : 1 ∈ ⋃ j, C j ∩ {t | A i + t * ε ≤ A j + t * B j}
    simp at this; obtain ⟨k, hk, h⟩ := this; /-> k : ι;  hk : 1 ∈ C k;  h : A i + ε ≤ A k + B k -/ linarith [e k j 1 hk hj]
  refine ((isClosed_iUnion_of_finite fun j => (hC j).inter (isClosed_le (by fun_prop) (by fun_prop))).inter
    isClosed_Icc).mem_of_ge_of_forall_exists_gt (Set.mem_iUnion.2 ⟨i, hi, by simp⟩) zero_le_one fun t ⟨h, ht⟩ => ?_
  --> t : ℝ;  x✝ : t ∈ (⋃ i_1, C i_1 ∩ {b | A i + b * ε ≤ A i_1 + b * B i_1}) ∩ Set.Ico 0 1
  --> h : t ∈ ⋃ i_1, C i_1 ∩ {b | A i + b * ε ≤ A i_1 + b * B i_1};  ht : t ∈ Set.Ico 0 1
  --> ⊢ ((⋃ i_1, C i_1 ∩ {b | A i + b * ε ≤ A i_1 + b * B i_1}) ∩ Set.Ioc t 1).Nonempty
  simp at h; obtain ⟨k, hk, h⟩ := h
  --> k : ι;  hk : t ∈ C k;  h : A i + t * ε ≤ A k + t * B k
  have near := Ioc_mem_nhdsGT ht.2
  --> near : Set.Ioc t 1 ∈ nhdsWithin t (Set.Ioi t)
  obtain ⟨l, hl⟩ := frequently_exists.1 (eventually_of_mem near fun s hs => cover s ⟨ht.1.trans hs.1.le, hs.2⟩).frequently
  --> l : ι;  hl : ∃ᶠ (x : ℝ) in nhdsWithin t (Set.Ioi t), x ∈ C l
  have := e k l t hk ((hC l).mem_of_frequently_of_tendsto hl nhdsWithin_le_nhds)
  --> this : A k + t * B k ≤ A l + t * B l
  obtain ⟨s, h1, h2⟩ := (hl.and_eventually near).exists
  --> s : ℝ;  h1 : s ∈ C l;  h2 : t < s ∧ s ≤ 1
  exact ⟨s, Set.mem_iUnion.2 ⟨l, h1, by simp; nlinarith only [this, h, h2.1, hε l]⟩, h2⟩

abbrev C3 := Fin 3 → ℕ
def IsCell (c : C3) : Prop := c 0 < c 1 ∧ c 1 < c 2 ∧ c 2 < 3 * lmn ∧ c 0 % 3 ≠ c 1 % 3 ∧ (c 0 + c 1 + c 2) % 3 = 0
def loc (a : ℕ) (t : ℝ) : ℝ := (t - lmG (a / 3)) / lmGap a
def uu (x : R4) : Fin 3 → ℝ := ![x 2 - x 1, x 1 + x 2 - 2 * x 0, 2 * x 3]
def yy (c : C3) (x : R4) (i : Fin 3) : ℝ := loc (c i) (uu x i)
def In (c : C3) (y : Fin 3 → ℝ) : Prop := (∀ i, y i ∈ Set.Icc 0 1) ∧ ∀ i j, c i % 3 < c j % 3 → y i ≤ y j
def Op (c : C3) (y : Fin 3 → ℝ) : Prop := (∀ i, y i ∈ Set.Ioo 0 1) ∧ ∀ i j, c i % 3 < c j % 3 → y i < y j
def rise (c : C3) (i : Fin 3) : ℝ := lmAt (c 0) (c 1) (c 2) (3 - c i % 3) - lmAt (c 0) (c 1) (c 2) (2 - c i % 3)
def ht (v : C3) : ℝ := lmH (v 0) (v 1) (v 2)
def aff (c : C3) (y : Fin 3 → ℝ) : ℝ := ht (c · / 3) + ∑ i, y i * rise c i
def lev (c : C3) (x : R4) : ℝ := ∑ k, x k + aff c (yy c x)
def Face (c : C3) : Set R4 := {x | Op c (yy c x) ∧ lev c x = 0}
def nrm (c : C3) : R4 := fun k => lmNormal (c 0) (c 1) (c 2) k

variable {c d : C3} {x : R4} {y : Fin 3 → ℝ}

theorem isCell_iff : IsCell c ↔ StrictMono c ∧ (∀ i, c i < 3 * lmn) ∧ ∀ i j, c i % 3 = c j % 3 → i = j := by
  simp [IsCell, Fin.strictMono_iff_lt_succ, Fin.forall_fin_succ]; /-> ⊢ c 0 < c 1 ∧ c 1 < c 2 ∧ c 2 < 3 * lmn ∧ ¬c 0 % 3 = c 1 % 3 ∧ (c 0 + c 1 + c 2) % 3 = 0 ↔ (c 0 < c 1 ∧ c 1 < c 2) ∧ (c 0 < 3 * lmn ∧ c 1 < 3 * lmn ∧ c 2 < 3 * lmn) ∧ (¬c 0 % 3 = c 1 % 3 ∧ ¬c 0 % 3 = c 2 % 3) ∧ (¬c 1 % 3 = c 0 % 3 ∧ ¬c 1 % 3 = c 2 % 3) ∧ ¬c 2 % 3 = c 0 % 3 ∧ ¬c 2 % 3 = c 1 % 3 -/ grind

theorem Op.in (h : Op c y) : In c y := ⟨fun i => Set.Ioo_subset_Icc_self (h.1 i), fun i j e => (h.2 i j e).le⟩

theorem In.vertex (h : In c y) (hc : IsCell c) (t : ℝ) :
    ∃ j ≤ 3, (∀ i, (c i + j) / 3 = c i / 3 + indi t (y i)) ∧ aff c (indi t <| y ·) = ht fun i => (c i + j) / 3 := by
  have e (a j : ℕ) : (a + j) / 3 = a / 3 + (a % 3 + j) / 3 := by omega
  have inj := (isCell_iff.1 hc).2.2
  --> inj : ∀ (i j : Fin 3), c i % 3 = c j % 3 → i = j
  obtain ⟨j, j3, hj⟩ : ∃ j ≤ 3, ∀ i, indi t (y i) = (c i % 3 + j) / 3 := by
    obtain ⟨k, hk⟩ := Finite.exists_max fun i => if t < y i then 3 - c i % 3 else 0
    --> k : Fin 3
    --> hk : ∀ (x : Fin 3), (if t < y x then 3 - c x % 3 else 0) ≤ if t < y k then 3 - c k % 3 else 0
    refine ⟨if t < y k then 3 - c k % 3 else 0, by grind, fun i => ?_⟩
    --> i : Fin 3  ⊢ indi t (y i) = (c i % 3 + if t < y k then 3 - c k % 3 else 0) / 3
    have a := hk i; have b := h.2 k i; have := inj k i
    --> a : (if t < y i then 3 - c i % 3 else 0) ≤ if t < y k then 3 - c k % 3 else 0
    --> b : c k % 3 < c i % 3 → y k ≤ y i;  this : c k % 3 = c i % 3 → k = i
    clear * - a b this; grind [indi]
  refine ⟨j, j3, fun i => by rw [hj, e], ?_⟩
  --> ⊢ (aff c fun x => ↑(indi t (y x))) = ht fun i => (c i + j) / 3
  simp only [aff, ht, rise, lmAt, hj, Fin.sum_univ_three, e (c _)]
  have ne := hc.2.2.2.1
  --> ne : c 0 % 3 ≠ c 1 % 3  ⊢ (long)
  rw [show c 2 % 3 = 3 - c 0 % 3 - c 1 % 3 by have := hc.2.2.2.2; /-> this : (c 0 + c 1 + c 2) % 3 = 0 -/ omega]
  have := Nat.mod_lt (c 0) three_pos; have := Nat.mod_lt (c 1) three_pos
  --> this✝ : c 0 % 3 < 3;  this : c 1 % 3 < 3  ⊢ (long)
  interval_cases c 0 % 3 <;> interval_cases c 1 % 3 <;> first | omega | interval_cases j <;> simp <;> ring

theorem loc_mem {a t} (h : (0 : ℝ) < lmGap a ∧ (lmG (a / 3 + 1) : ℝ) = lmG (a / 3) + lmGap a) :
    loc a t ∈ Set.Icc 0 1 ↔ lmG (a / 3) ≤ t ∧ t ≤ lmG (a / 3 + 1) := by
  simp [loc, le_div_iff₀ h.1, div_le_iff₀ h.1, h.2, add_comm (lmGap a : ℝ)]

variable (H : LMacro.Num.Facts)
include H

theorem grid_mono : StrictMono fun k => (lmG k : ℝ) := strictMono_nat_of_lt_succ fun k => Nat.cast_lt.2 <| by
  --> ⊢ lmG k < lmG (k + 1)
  have := H.1.2.2.2 k; /-> this : k < lmn → lmGrid k < lmGrid (k + 1) -/ grind [lmG]

theorem gap (a) : (0 : ℝ) < lmGap a ∧ (lmG (a / 3 + 1) : ℝ) = lmG (a / 3) + lmGap a := by
  have := Nat.cast_lt.1 (grid_mono H (lt_add_one (a / 3)))
  --> this : lmG (a / 3) < lmG (a / 3 + 1)
  norm_cast; unfold lmGap; /-> ⊢ 0 < lmG (a / 3 + 1) - lmG (a / 3) ∧ lmG (a / 3 + 1) = lmG (a / 3) + (lmG (a / 3 + 1) - lmG (a / 3)) -/ omega

theorem loc_eq (a t) : t = lmG (a / 3) + loc a t * lmGap a := by simp [loc, div_mul_cancel₀ _ (gap H a).1.ne']

theorem loc_le {a b s t} (hs : loc a s ∈ Set.Icc 0 1) (ht : loc b t ∈ Set.Icc 0 1) :
    s ≤ t ↔ (a / 3 : ℕ) + loc a s ≤ (b / 3 : ℕ) + loc b t := by
  have a1 := (loc_mem (gap H a)).1 hs
  --> a1 : ↑(lmG (a / 3)) ≤ s ∧ s ≤ ↑(lmG (a / 3 + 1))
  have b1 := (loc_mem (gap H b)).1 ht
  --> b1 : ↑(lmG (b / 3)) ≤ t ∧ t ≤ ↑(lmG (b / 3 + 1))
  have m := (grid_mono H).monotone
  --> m : Monotone fun k => ↑(lmG k)
  obtain h | h | h | h : a / 3 + 1 ≤ b / 3 ∨ a / 3 = b / 3 ∨ a / 3 = b / 3 + 1 ∨ b / 3 + 1 < a / 3 := by omega
  · exact iff_of_true (a1.2.trans ((m h).trans b1.1)) (by grw [← h]; push_cast; /-> ⊢ ↑(a / 3) + loc a s ≤ ↑(a / 3) + 1 + loc b t -/ linarith [hs.2, ht.1])
  · simp [loc, h, show lmGap a = lmGap b by simp [lmGap, h], div_le_div_iff_of_pos_right (gap H b).1]
  · have e := loc_eq H a s
    --> e : s = ↑(lmG (a / 3)) + loc a s * ↑(lmGap a)
    rw [h] at e ⊢; push_cast
    --> e : s = ↑(lmG (b / 3 + 1)) + loc a s * ↑(lmGap a)
    --> ⊢ s ≤ t ↔ ↑(b / 3) + 1 + loc a s ≤ ↑(b / 3) + loc b t
    have e' := loc_eq H b t
    --> e' : t = ↑(lmG (b / 3)) + loc b t * ↑(lmGap b)
    obtain ⟨a0, -⟩ := gap H a; obtain ⟨b0, b2⟩ := gap H b
    --> a0 : 0 < ↑(lmGap a);  b0 : 0 < ↑(lmGap b);  b2 : ↑(lmG (b / 3 + 1)) = ↑(lmG (b / 3)) + ↑(lmGap b)
    refine ⟨fun h => ?_, fun h => by nlinarith only [h, e, e', a0, b0, b2, hs.1, ht.2]⟩
    --> h : s ≤ t  ⊢ ↑(b / 3) + 1 + loc a s ≤ ↑(b / 3) + loc b t
    have : loc a s ≤ 0 ∧ 1 ≤ loc b t := by constructor <;> nlinarith only [h, e, e', a0, b0, b2, a1.1, b1.2, hs.1]
    linarith
  · exact iff_of_false (b1.2.trans_lt ((grid_mono H h).trans_le a1.1)).not_ge
      (by grw [← Nat.add_one_le_of_lt h]; push_cast; /-> ⊢ ¬↑(b / 3) + 1 + 1 + loc a s ≤ ↑(b / 3) + loc b t -/ linarith [hs.1, ht.2])

theorem In.mono {u : Fin 3 → ℝ} (h : In c fun i => loc (c i) (u i)) {i j} (e : c i < c j) : u i ≤ u j := by
  rw [loc_le H (h.1 i) (h.1 j)]
  --> ⊢ ↑(c i / 3) + loc (c i) (u i) ≤ ↑(c j / 3) + loc (c j) (u j)
  obtain e | e : c i / 3 + 1 ≤ c j / 3 ∨ c i / 3 = c j / 3 := by omega
  · grw [← e]; push_cast; /-> ⊢ ↑(c i / 3) + loc (c i) (u i) ≤ ↑(c i / 3) + 1 + loc (c j) (u j) -/ linarith [(h.1 i).2, (h.1 j).1]
  · simpa [e] using h.2 i j (by omega)

theorem Op.mono (h : Op c (yy c x)) {i j} (e : c i < c j) : uu x i < uu x j := by
  rw [← not_le, loc_le H (h.in.1 j) (h.in.1 i), not_le, ← yy, ← yy]
  --> ⊢ ↑(c i / 3) + yy c x i < ↑(c j / 3) + yy c x j
  obtain e | e : c i / 3 + 1 ≤ c j / 3 ∨ c i / 3 = c j / 3 := by omega
  · grw [← e]; push_cast; /-> ⊢ ↑(c i / 3) + yy c x i < ↑(c i / 3) + 1 + yy c x j -/ linarith [(h.1 i).2, (h.1 j).1]
  · simpa [e] using h.2 i j (by omega)

theorem In.same (h : In c (yy c x)) (h' : In d (yy d x)) (i) : (c i / 3 : ℕ) + yy c x i = (d i / 3 : ℕ) + yy d x i :=
  ((loc_le H (h.1 i) (h'.1 i)).1 le_rfl).antisymm ((loc_le H (h'.1 i) (h.1 i)).1 le_rfl)

theorem In.conform (h : In c (yy c x)) (h' : In d (yy d x)) (hc : IsCell c) (hd : IsCell d) : lev c x ≤ lev d x := by
  refine add_le_add le_rfl (layer h.1 h'.1 fun t ⟨t0, t1⟩ => ?_)
  --> t : ℝ;  x✝ : t ∈ Set.Ioo 0 1;  t0 : 0 < t;  t1 : t < 1
  --> ⊢ (ht fun x => c x / 3) + ∑ i, ↑(indi t (yy c x i)) * rise c i ≤ (ht fun x => d x / 3) + ∑ i, ↑(indi t (yy d x i)) * rise d i
  obtain ⟨j, -, a, b⟩ := h.vertex hc t
  --> j : ℕ;  a : ∀ (i : Fin 3), (c i + j) / 3 = c i / 3 + indi t (yy c x i)
  --> b : (aff c fun x_1 => ↑(indi t (yy c x x_1))) = ht fun i => (c i + j) / 3
  obtain ⟨k, -, a', b'⟩ := h'.vertex hd t
  --> k : ℕ;  a' : ∀ (i : Fin 3), (d i + k) / 3 = d i / 3 + indi t (yy d x i)
  --> b' : (aff d fun x_1 => ↑(indi t (yy d x x_1))) = ht fun i => (d i + k) / 3
  refine (b.trans ((congrArg ht (funext fun i => Int.ofNat_inj.1 ?_)).trans b'.symm)).le
  --> i : Fin 3  ⊢ ↑((c i + j) / 3) = ↑((d i + k) / 3)
  have e (n : ℕ) {y} (h : y ∈ Set.Icc 0 1) : (n + indi t y : ℕ) = ⌈n + y - t⌉ := by
    rw [eq_comm, Int.ceil_eq_iff, indi]; /-> ⊢ ↑↑(n + if t < y then 1 else 0) - 1 < ↑n + y - t ∧ ↑n + y - t ≤ ↑↑(n + if t < y then 1 else 0) -/ split_ifs <;> push_cast <;> constructor <;> linarith [h.1, h.2]
  rw [a, a', e _ (h.1 i), e _ (h'.1 i), h.same H h']

theorem Op.unique (h : Op c (yy c x)) (h' : Op d (yy d x)) (hc : IsCell c) (hd : IsCell d) : c = d := by
  have e (n : ℕ) {y : ℝ} (h : y ∈ Set.Ioo 0 1) : ⌊n + y⌋ = n := by simp [h.1.le, h.2]
  have q (i) : c i / 3 = d i / 3 := Int.ofNat_inj.1 (by rw [← e _ (h.1 i), h.in.same H h'.in, e _ (h'.1 i)])
  have y (i) : yy c x i = yy d x i := by simpa [q] using h.in.same H h'.in i
  have o (i j) (a : c i % 3 < c j % 3) : d i % 3 < d j % 3 := by
    have b := h.2 i j a; have e := h'.2 j i; have := (isCell_iff.1 hd).2.2 i j
    --> b : yy c x i < yy c x j;  e : d j % 3 < d i % 3 → yy d x j < yy d x i
    --> this : d i % 3 = d j % 3 → i = j
    clear * - b e this y; grind
  ext i
  --> i : Fin 3  ⊢ c i = d i
  have ex (r) (hr : r < 3) : ∃ j, c j % 3 = r := by simp [Fin.exists_fin_succ]; have := hc.2.2.2; /-> this : c 0 % 3 ≠ c 1 % 3 ∧ (c 0 + c 1 + c 2) % 3 = 0  ⊢ c 0 % 3 = r ∨ c 1 % 3 = r ∨ c 2 % 3 = r -/ omega
  obtain ⟨j, hj⟩ := ex ((c i + 1) % 3) (by omega)
  --> j : Fin 3;  hj : c j % 3 = (c i + 1) % 3
  obtain ⟨k, hk⟩ := ex ((c i + 2) % 3) (by omega)
  --> k : Fin 3;  hk : c k % 3 = (c i + 2) % 3
  have := q i; have := o i j; have := o j k; have := o k i; /-> this✝² : c i / 3 = d i / 3;  this✝¹ : c i % 3 < c j % 3 → d i % 3 < d j % 3;  this✝ : c j % 3 < c k % 3 → d j % 3 < d k % 3;  this : c k % 3 < c i % 3 → d k % 3 < d i % 3 -/ omega

def Dom (x : R4) : Prop := lmG 0 ≤ uu x 0 ∧ uu x 0 ≤ uu x 1 ∧ uu x 1 ≤ uu x 2 ∧ uu x 2 ≤ lmG lmn

theorem Dom.cover (h : Dom x) : ∃ c : Subtype IsCell, In c (yy c x) := by
  have mono : Monotone (uu x) := Fin.monotone_iff_le_succ.2 (Fin.forall_fin_two.2 ⟨h.2.1, h.2.2.1⟩)
  have ex (i) : ∃ k < lmn, loc (3 * k) (uu x i) ∈ Set.Icc 0 1 := by
    simp only [loc_mem (gap H _), Nat.mul_div_right _ three_pos]
    --> ⊢ ∃ k < lmn, ↑(lmG k) ≤ uu x i ∧ uu x i ≤ ↑(lmG (k + 1))
    by_contra! e
    --> e : ∀ k < lmn, ↑(lmG k) ≤ uu x i → ↑(lmG (k + 1)) < uu x i  ⊢ False
    have l (k) (hk : k < lmn) : lmG (k + 1) < uu x i := by
      induction k with
      --> hk : 0 < lmn  ⊢ ↑(lmG (0 + 1)) < uu x i
      | zero => exact e 0 hk (h.1.trans (mono i.zero_le))
      --> ih : k < lmn → ↑(lmG (k + 1)) < uu x i;  hk : k + 1 < lmn  ⊢ ↑(lmG (k + 1 + 1)) < uu x i
      | succ k ih => exact e _ hk (ih (by omega)).le
    have := l _ (Nat.sub_lt H.1.1 one_pos)
    --> this : ↑(lmG (lmn - 1 + 1)) < uu x i
    rw [Nat.sub_one_add_one H.1.1.ne'] at this; /-> this : ↑(lmG lmn) < uu x i -/ exact this.not_ge ((mono i.le_last).trans h.2.2.2)
  choose k hk hy using ex
  --> k : Fin 3 → ℕ;  hk : ∀ (i : Fin 3), k i < lmn
  --> hy : ∀ (i : Fin 3), loc (3 * k i) (uu x i) ∈ Set.Icc 0 1
  obtain ⟨σ, hσ⟩ : ∃ σ : Equiv.Perm _, Monotone ((fun i => loc (3 * k i) (uu x i)) ∘ σ) := ⟨_, Tuple.monotone_sort _⟩
  --> σ : Equiv.Perm (Fin 3);  hσ : Monotone ((fun i => loc (3 * k i) (uu x i)) ∘ ⇑σ)
  let e (i) := 3 * k i + σ.symm i
  have er (i) : e i % 3 = σ.symm i := by simp [e]
  have he : In e (yy e x) := by
    rw [show yy e x = fun i => loc (3 * k i) (uu x i) by ext i; /-> i : Fin 3  ⊢ yy e x i = loc (3 * k i) (uu x i) -/ simp [yy, loc, lmGap, show e i / 3 = k i by simp only [e]; /-> ⊢ (3 * k i + ↑((Equiv.symm σ) i)) / 3 = k i -/ omega]]
    --> ⊢ In e fun i => loc (3 * k i) (uu x i)
    exact ⟨hy, fun i j a => by rw [er, er] at a; /-> i j : Fin 3;  a : ↑((Equiv.symm σ) i) < ↑((Equiv.symm σ) j)  ⊢ (fun i => loc (3 * k i) (uu x i)) i ≤ (fun i => loc (3 * k i) (uu x i)) j -/ simpa using hσ a.le⟩
  obtain ⟨τ, hτ⟩ : ∃ τ : Equiv.Perm _, Monotone (e ∘ τ) := ⟨_, Tuple.monotone_sort _⟩
  --> τ : Equiv.Perm (Fin 3);  hτ : Monotone (e ∘ ⇑τ)
  have inj (i j) : e (τ i) % 3 = e (τ j) % 3 → i = j := by simp [er, Fin.val_inj]
  replace hτ := hτ.strictMono_of_injective fun i j a => inj i j (congrArg (· % 3) a)
  --> hτ : StrictMono (e ∘ ⇑τ)
  have : uu x ∘ τ = uu x := Tuple.unique_monotone (τ := 1) (monotone_iff_forall_lt.2 fun i j a => he.mono H (hτ a)) mono
  refine ⟨⟨e ∘ τ, isCell_iff.2 ⟨hτ, fun i => by have := hk (τ i); simp [e]; omega, inj⟩⟩, ?_⟩
  --> ⊢ In (↑⟨e ∘ ⇑τ, ⋯⟩) (yy (↑⟨e ∘ ⇑τ, ⋯⟩) x)
  unfold yy; rw [← this]; /-> ⊢ In ↑⟨e ∘ ⇑τ, ⋯⟩ fun i => loc (↑⟨e ∘ ⇑τ, ⋯⟩ i) ((uu x ∘ ⇑τ) i) -/ exact ⟨fun _ => he.1 _, fun _ _ => he.2 _ _⟩

theorem In.range (h : In c y) (hc : IsCell c) : 0 ≤ aff c y ∧
    aff c y ≤ 63 / 64 * (lmG (c 2 / 3) - lmG (c 1 / 3)) + ∑ i, y i * (63 / 64 * ![(0 : ℝ), -lmGap (c 1), lmGap (c 2)] i) := by
  refine ⟨le_trans (by simp) (layer (a := 0) (B := 0) h.1 h.1 fun t _ => ?_), layer h.1 h.1 fun t _ => ?_⟩
  --> t : ℝ;  x✝ : t ∈ Set.Ioo 0 1
  --> ⊢ 0 + ∑ i, ↑(indi t (y i)) * 0 i ≤ (ht fun x => c x / 3) + ∑ i, ↑(indi t (y i)) * rise c i
  all_goals obtain ⟨j, hj, a, b⟩ := h.vertex hc t; unfold aff at b; rw [b, ht]
  --> j : ℕ;  hj : j ≤ 3;  a : ∀ (i : Fin 3), (c i + j) / 3 = c i / 3 + indi t (y i)
  --> b : (ht fun x => c x / 3) + ∑ i, (fun x => ↑(indi t (y x))) i * rise c i = ht fun i => (c i + j) / 3
  --> ⊢ 0 + ∑ i, ↑(indi t (y i)) * 0 i ≤ ↑(lmH ((c 0 + j) / 3) ((c 1 + j) / 3) ((c 2 + j) / 3))
  · simp
  --> j : ℕ;  hj : j ≤ 3;  a : ∀ (i : Fin 3), (c i + j) / 3 = c i / 3 + indi t (y i)
  --> b : (ht fun x => c x / 3) + ∑ i, (fun x => ↑(indi t (y x))) i * rise c i = ht fun i => (c i + j) / 3
  --> ⊢ ↑(lmH ((c 0 + j) / 3) ((c 1 + j) / 3) ((c 2 + j) / 3)) ≤ 63 / 64 * (↑(lmG (c 2 / 3)) - ↑(lmG (c 1 / 3))) + ∑ i, ↑(indi t (y i)) * (63 / 64 * ![0, -↑(lmGap (c 1)), ↑(lmGap (c 2))] i)
  have e (i) : (lmG ((c i + j) / 3) : ℝ) = lmG (c i / 3) + indi t (y i) * lmGap (c i) := by
    rw [a, indi]; /-> ⊢ ↑(lmG (c i / 3 + if t < y i then 1 else 0)) = ↑(lmG (c i / 3)) + ↑(if t < y i then 1 else 0) * ↑(lmGap (c i)) -/ split_ifs <;> simp [(gap H _).2]
  unfold IsCell at hc
  --> hc : c 0 < c 1 ∧ c 1 < c 2 ∧ c 2 < 3 * lmn ∧ c 0 % 3 ≠ c 1 % 3 ∧ (c 0 + c 1 + c 2) % 3 = 0
  have := (Nat.cast_le (α := ℝ)).2 (H.2.1 ((c 2 + j) / 3) (by omega) ((c 1 + j) / 3) (by omega) ((c 0 + j) / 3) (by omega))
  --> this : ↑(64 * lmH ((c 0 + j) / 3) ((c 1 + j) / 3) ((c 2 + j) / 3) + 63 * lmG ((c 1 + j) / 3)) ≤ ↑(63 * lmG ((c 2 + j) / 3))
  simp [e, Fin.sum_univ_three] at this ⊢; /-> this : 64 * ↑(lmH ((c 0 + j) / 3) ((c 1 + j) / 3) ((c 2 + j) / 3)) + 63 * (↑(lmG (c 1 / 3)) + ↑(indi t (y 1)) * ↑(lmGap (c 1))) ≤ 63 * (↑(lmG (c 2 / 3)) + ↑(indi t (y 2)) * ↑(lmGap (c 2)))  ⊢ … ≤ … + (-(↑(indi t (y 1)) * (63 / 64 * ↑(lmGap (c 1)))) + ↑(indi t (y 2)) * (63 / 64 * ↑(lmGap (c 2)))) -/ linarith

theorem face (h : x ∈ Face c) (hc : IsCell c) :
    Dom x ∧ (∀ k, |x k| ≤ lmHalf) ∧ StrictMono x ∧ x 1 + x 2 < 0 ∧ 0 < x 0 + x 3 := by
  have m := (grid_mono H).monotone
  --> m : Monotone fun k => ↑(lmG k)
  have a := ((m (Nat.zero_le _)).trans_lt (lt_add_of_pos_right _ (mul_pos (h.1.1 0).1 (gap H _).1))).trans_eq (loc_eq H _ _).symm
  --> a : (fun k => ↑(lmG k)) 0 < uu x 0
  have b := ((loc_mem (gap H _)).1 (h.1.in.1 2)).2.trans (m (show _ ≤ lmn by have := hc.2.2.1; /-> this : c 2 < 3 * lmn -/ omega))
  --> b : uu x 2 ≤ (fun k => ↑(lmG k)) lmn
  have e := (⟨a, b, h.1.mono H hc.1, h.1.mono H hc.2.1, loc_eq H (c 1) (uu x 1), loc_eq H (c 2) (uu x 2), h.2,
    h.1.in.range H hc⟩ : _ ∧ _ ∧ _ ∧ _ ∧ _ ∧ _ ∧ _ ∧ _)
  --> e : (fun k => ↑(lmG k)) 0 < uu x 0 ∧ uu x 2 ≤ (fun k => ↑(lmG k)) lmn ∧ uu x 0 < uu x 1 ∧ uu x 1 < uu x 2 ∧ uu x 1 = ↑(lmG (c 1 / 3)) + loc (c 1) (uu x 1) * ↑(lmGap (c 1)) ∧ uu x 2 = ↑(lmG (c 2 / 3)) + loc (c 2) (uu x 2) * ↑(lmGap (c 2)) ∧ lev c x = 0 ∧ 0 ≤ aff c (yy c x) ∧ aff c (yy c x) ≤ 63 / 64 * (↑(lmG (c 2 / 3)) - ↑(lmG (c 1 / 3))) + ∑ i, yy c x i * (63 / 64 * ![0, -↑(lmGap (c 1)), ↑(lmGap (c 2))] i)
  simp only [Dom, Fin.strictMono_iff_lt_succ, Fin.forall_fin_succ, abs_le]
  simp [uu, yy, lev, Fin.sum_univ_four, Fin.sum_univ_three, H.1.2.2.1] at e ⊢
  --> ⊢ (↑(lmG 0) ≤ x 2 - x 1 ∧ x 2 ≤ x 1 + x 2 - 2 * x 0 + x 1 ∧ x 1 + x 2 ≤ 2 * x 3 + 2 * x 0 ∧ x 3 ≤ ↑lmHalf) ∧ ((-↑lmHalf ≤ x 0 ∧ x 0 ≤ ↑lmHalf) ∧ (-↑lmHalf ≤ x 1 ∧ x 1 ≤ ↑lmHalf) ∧ (-↑lmHalf ≤ x 2 ∧ x 2 ≤ ↑lmHalf) ∧ -↑lmHalf ≤ x 3 ∧ x 3 ≤ ↑lmHalf) ∧ (x 0 < x 1 ∧ x 1 < x 2 ∧ x 2 < x 3) ∧ x 1 + x 2 < 0 ∧ 0 < x 0 + x 3
  and_intros <;> linarith only [e]

theorem nrm_pos (hc : IsCell c) (k) : 0 < nrm c k := Nat.cast_pos.2 <|
  ((H.2.2.1 _ hc.2.2.1 _ hc.2.1 _ hc.1).resolve_left hc.2.2.2.1).neg_resolve_left hc.2.2.2.2 k k.2

theorem nrm_eq (hc : IsCell c) : nrm c = fun k : Fin 4 => lmGap (c 0) * lmGap (c 1) * lmGap (c 2) +
    lmPart (c 0) (c 1) (c 2) k.1 3 2 - (lmPart (c 0) (c 1) (c 2) k 2 3 : ℝ) := funext fun k => by
  --> ⊢ nrm c k = ↑(lmGap (c 0)) * ↑(lmGap (c 1)) * ↑(lmGap (c 2)) + ↑(lmPart (c 0) (c 1) (c 2) (↑k) 3 2) - ↑(lmPart (c 0) (c 1) (c 2) (↑k) 2 3)
  rw [nrm, lmNormal, Nat.cast_sub (Nat.lt_of_sub_pos (Nat.cast_pos.1 (nrm_pos H hc k))).le]; /-> ⊢ ↑(lmGap (c 0) * lmGap (c 1) * lmGap (c 2) + lmPart (c 0) (c 1) (c 2) (↑k) 3 2) - … = ↑(lmGap (c 0)) * ↑(lmGap (c 1)) * ↑(lmGap (c 2)) + ↑(lmPart (c 0) (c 1) (c 2) (↑k) 3 2) - ↑(lmPart (c 0) (c 1) (c 2) (↑k) 2 3) -/ simp

theorem lev_lt (hc : IsCell c) {y} (h : x < y) : 0 < lev c y - lev c x := by
  have a := (gap H (c 0)).1; have b := (gap H (c 1)).1; have e := (gap H (c 2)).1
  --> a : 0 < ↑(lmGap (c 0));  b : 0 < ↑(lmGap (c 1));  e : 0 < ↑(lmGap (c 2))
  obtain ⟨le, k, lt⟩ := Pi.lt_def.1 (sub_pos.2 h)
  --> le : 0 ≤ y - x;  k : Fin 4;  lt : 0 k < (y - x) k
  convert! div_pos (Finset.sum_pos' (fun k _ => mul_nonneg (nrm_pos H hc k).le (le k))
    ⟨k, Finset.mem_univ k, mul_pos (nrm_pos H hc k) lt⟩) (mul_pos a (mul_pos b e)) using 1
  --> ⊢ lev c y - lev c x = (∑ i, nrm c i * (y - x) i) / (↑(lmGap (c 0)) * (↑(lmGap (c 1)) * ↑(lmGap (c 2))))
  simp [nrm_eq H hc, lev, aff, yy, loc, uu, rise, lmPart, Fin.sum_univ_four, Fin.sum_univ_three]
  field_simp; ring

theorem anti : Anti fun c : Subtype IsCell => Face c := fun c d x hx y hy h => by
  --> ⊢ c = d ∧ x = y
  obtain rfl | h := h.eq_or_lt
  --> hy : x ∈ (fun c => Face ↑c) d;  h : x ≤ x  ⊢ c = d ∧ x = x
  · exact ⟨Subtype.ext (hx.1.unique H hy.1 c.2 d.2), rfl⟩
  --> h : x < y
  have : Finite (Subtype IsCell) := (Set.finite_Iic fun _ => 3 * lmn).subset (t := {c | IsCell c})
    fun c h i => ((isCell_iff.1 h).2.1 i).le
  let z (t : ℝ) : R4 := fun k => x k + t * (y k - x k)
  have e (c t) : lev c x + t * (lev c y - lev c x) = lev c (z t) := by
    simp [z, lev, aff, yy, loc, uu, Fin.sum_univ_four, Fin.sum_univ_three]; ring
  refine absurd (piecewise (C := fun c : Subtype IsCell => {t | In c (yy c (z t))}) (A := (lev · x)) (i := c) (j := d)
    (fun c => ?_) (fun c => lev_lt H c.2 h) (fun t ⟨t0, t1⟩ => Dom.cover H ?_)
    (fun c d t a b => by simpa only [e] using In.conform H a b c.2 d.2) (by simpa [z] using hx.1.in)
    (by simpa [z] using hy.1.in)) (by simp [hx.2, hy.2])
  --> hx : x ∈ (fun c => Face ↑c) c✝  ⊢ IsClosed {t | In (↑c) (yy (↑c) (z t))}
  · have cont (i) : Continuous fun t => yy c (z t) i := by unfold yy loc uu; /-> ⊢ Continuous fun t => (![z t 2 - z t 1, z t 1 + z t 2 - 2 * z t 0, 2 * z t 3] i - ↑(lmG (↑c i / 3))) / ↑(lmGap (↑c i)) -/ fun_prop
    simp only [In, Set.ofPred_and, Set.ofPred_forall]
    --> ⊢ IsClosed ((⋂ i, {x | yy (↑c) (z x) i ∈ Set.Icc 0 1}) ∩ ⋂ i, ⋂ i_1, ⋂ (_ : ↑c i % 3 < ↑c i_1 % 3), {x | yy (↑c) (z x) i ≤ yy (↑c) (z x) i_1})
    exact (isClosed_iInter fun i => isClosed_Icc.preimage (cont i)).inter
      (isClosed_iInter fun i => isClosed_iInter fun j => isClosed_iInter fun _ => isClosed_le (cont i) (cont j))
  --> t : ℝ;  x✝ : t ∈ Set.Icc 0 1;  t0 : 0 ≤ t;  t1 : t ≤ 1  ⊢ Dom (z t)
  · have a := (face H hx c.2).1
    --> a : Dom x
    have b := (face H hy d.2).1
    --> b : Dom y
    have mix {a b c d : ℝ} (h : a ≤ b) (h' : c ≤ d) : a + t * (c - a) ≤ b + t * (d - b) := by nlinarith only [h, h', t0, t1]
    simp [Dom, uu, z] at a b ⊢
    --> a : ↑(lmG 0) ≤ x 2 - x 1 ∧ x 2 ≤ x 1 + x 2 - 2 * x 0 + x 1 ∧ x 1 + x 2 ≤ 2 * x 3 + 2 * x 0 ∧ 2 * x 3 ≤ ↑(lmG lmn)
    --> b : ↑(lmG 0) ≤ y 2 - y 1 ∧ y 2 ≤ y 1 + y 2 - 2 * y 0 + y 1 ∧ y 1 + y 2 ≤ 2 * y 3 + 2 * y 0 ∧ 2 * y 3 ≤ ↑(lmG lmn)
    --> ⊢ ↑(lmG 0) ≤ x 2 + t * (y 2 - x 2) - (x 1 + t * (y 1 - x 1)) ∧ x 2 + t * (y 2 - x 2) ≤ x 1 + t * (y 1 - x 1) + (x 2 + t * (y 2 - x 2)) - 2 * (x 0 + t * (y 0 - x 0)) + (x 1 + t * (y 1 - x 1)) ∧ x 1 + t * (y 1 - x 1) + (x 2 + t * (y 2 - x 2)) ≤ 2 * (x 3 + t * (y 3 - x 3)) + 2 * (x 0 + t * (y 0 - x 0)) ∧ 2 * (x 3 + t * (y 3 - x 3)) ≤ ↑(lmG lmn)
    and_intros <;> linarith only [mix a.1 b.1, mix a.2.1 b.2.1, mix a.2.2.1 b.2.2.1, mix a.2.2.2 b.2.2.2]

theorem piece (hc : IsCell c) : Piece lmHalf (Face c) ((72 : ℝ)⁻¹ • nrm c) := by
  have a := (gap H (c 0)).1; have b := (gap H (c 1)).1; have e := (gap H (c 2)).1
  --> a : 0 < ↑(lmGap (c 0));  b : 0 < ↑(lmGap (c 1));  e : 0 < ↑(lmGap (c 2))
  let X (u v s w : ℝ) : R4 := ![-(w + s / 2 + v) / 3, (v - u) / 2 - (w + s / 2 + v) / 3, (v + u) / 2 - (w + s / 2 + v) / 3, s / 2]
  let o := X (lmG (c 0 / 3)) (lmG (c 1 / 3)) (lmG (c 2 / 3)) (ht (c · / 3))
  let A := (Matrix.of ![X (lmGap (c 0)) 0 0 (rise c 0), X 0 (lmGap (c 1)) 0 (rise c 1), X 0 0 (lmGap (c 2)) (rise c 2), 1]).transpose.toLin'
  have det : |A.det| = (∑ k, nrm c k) / 12 := by
    refine (abs_eq (by unfold nrm; positivity)).2 (.inl ?_)
    --> ⊢ LinearMap.det A = (∑ k, nrm c k) / 12
    simp only [A, LinearMap.det_toLin', Matrix.det_transpose]
    --> ⊢ (Matrix.of ![X (↑(lmGap (c 0))) 0 0 (rise c 0), X 0 (↑(lmGap (c 1))) 0 (rise c 1), X 0 0 (↑(lmGap (c 2))) (rise c 2), 1]).det = (∑ k, nrm c k) / 12
    rw [Matrix.det_succ_row_zero]
    --> ⊢ ∑ j, (-1) ^ ↑j * Matrix.of … 0 j * ((Matrix.of ![X (↑(lmGap (c 0))) 0 0 (rise c 0), X 0 (↑(lmGap (c 1))) 0 (rise c 1), X 0 0 (↑(lmGap (c 2))) (rise c 2), 1]).submatrix Fin.succ j.succAbove).det = (∑ k, nrm c k) / 12
    simp [Matrix.det_fin_three, Fin.sum_univ_four, Fin.succAbove, X, nrm_eq H hc, rise, lmPart]; ring
  have ne : A.det ≠ 0 := abs_pos.1 (det ▸ div_pos (Finset.sum_pos (fun k _ => nrm_pos H hc k) Finset.univ_nonempty) (by simp))
  refine ⟨fun k => by simpa using nrm_pos H hc k, fun x h => (face H h hc).2.1, ⟨∑ k, nrm c k * o k / 72, fun x h => ?_⟩,
    (-o + ·) ⁻¹' (A '' Kuhn (c · % 3)), .preimage (by fun_prop) (A.isOpenMap_of_finiteDimensional
      (A.equivOfDetNeZero ne).surjective _ (isOpen_kuhn _)), ?_, fun x ⟨y, hy, hx⟩ => ⟨(x · - y 3), ?_, _, hy.1 3, by simp⟩⟩
  --> x : R4;  h : x ∈ Face c  ⊢ ∑ k, (72⁻¹ • nrm c) k * x k = ∑ k, nrm c k * o k / 72
  · have := h.2
    --> this : lev c x = 0
    simp [nrm_eq H hc, lev, aff, yy, loc, uu, rise, lmPart, Fin.sum_univ_four, Fin.sum_univ_three, o, X] at this ⊢
    field_simp at this; linear_combination this / 72
  --> ⊢ ENNReal.ofReal (∑ k, (72⁻¹ • nrm c) k) ≤ volume ((fun x => -o + x) ⁻¹' ⇑A '' Kuhn fun x => c x % 3)
  · grw [measure_preimage_add, Measure.addHaar_image_linearMap, ← volume_kuhn, ← ENNReal.ofReal_mul (abs_nonneg _), det]
    --> ⊢ ENNReal.ofReal (∑ k, (72⁻¹ • nrm c) k) ≤ ENNReal.ofReal ((∑ k, nrm c k) / 12 * (1 / 6))
    exact ENNReal.ofReal_le_ofReal (by simp [← Finset.mul_sum]; /-> ⊢ 72⁻¹ * ∑ i, nrm c i ≤ (∑ i, nrm c i) / 12 * 6⁻¹ -/ linarith)
  --> x : R4;  x✝ : x ∈ (fun x => -o + x) ⁻¹' ⇑A '' Kuhn fun x => c x % 3
  --> y : Fin (Nat.succ 0).succ.succ.succ → ℝ;  hy : y ∈ Kuhn fun x => c x % 3
  --> hx : A y = (fun x => -o + x) x  ⊢ (fun x_1 => x x_1 - y 3) ∈ Face c
  obtain rfl := eq_neg_add_iff_add_eq.1 hx
  --> x✝ : o + A y ∈ (fun x => -o + x) ⁻¹' ⇑A '' Kuhn fun x => c x % 3
  --> hx : A y = (fun x => -o + x) (o + A y)  ⊢ (fun x => (o + A y) x - y 3) ∈ Face c
  have : yy c ((o + A y) · - y 3) = (y ·.castSucc) := by
    ext i; /-> i : Fin 3  ⊢ yy c (fun x => (o + A y) x - y 3) i = y i.castSucc -/ fin_cases i <;> simp [yy, loc, uu, o, A, X, Matrix.mulVec, dotProduct, Fin.sum_univ_four] <;> field_simp <;> ring
  refine ⟨this ▸ ⟨fun _ => hy.1 _, hy.2⟩, ?_⟩
  --> ⊢ (lev c fun x => (o + A y) x - y 3) = 0
  rw [lev, this]
  --> ⊢ (∑ k, ((o + A y) k - y 3) + aff c fun x => y x.castSucc) = 0
  simp [aff, o, A, X, Matrix.mulVec, dotProduct, Fin.sum_univ_four, Fin.sum_univ_three]; ring

theorem code {i} (h : i < lmN) : IsCell (lmCode i ·) := by_contra fun e => h.ne ((H.2.2.2.1 i h).symm.trans (if_neg e))

end
end LM
open LM

theorem lmVec_pos (H : LMacro.Num.Facts) {i} (h : i < lmN) (k : Fin 4) : 0 < lmVec i k :=
  Nat.cast_pos.1 (nrm_pos H (code H h) k)

theorem lmScale_pos (H : LMacro.Num.Facts) : 0 < lmScale := by have := H.1.2.1; unfold lmScale; /-> this : 0 < lmHalf  ⊢ 0 < 12 * lmHalf ^ 3 -/ positivity

theorem lower_macro (H : LMacro.Num.Facts) : ∑ i ∈ Finset.range lmN, Ent (fun k => lmVec i k) ≤ lmScale * value := by
  have := pieces_chamber H.1.2.1 (fun i : Fin lmN => piece H (code H i.2)) (fun i j x hx y hy h =>
    (anti H ⟨_, code H i.2⟩ ⟨_, code H j.2⟩ x hx y hy h).imp_left fun e => Fin.ext <| by
      --> i j : Fin lmN;  x : R4;  hx : x ∈ Face fun x => lmCode ↑i ↑x;  y : R4
      --> hy : y ∈ Face fun x => lmCode ↑j ↑x;  h : x ≤ y
      --> e : ⟨fun x => lmCode ↑i ↑x, ⋯⟩ = ⟨fun x => lmCode ↑j ↑x, ⋯⟩  ⊢ ↑i = ↑j
      rw [← H.2.2.2.1 i i.2, ← H.2.2.2.1 j j.2]
      --> ⊢ lmIndex (lmCode (↑i) 0) (lmCode (↑i) 1) (lmCode (↑i) 2) = lmIndex (lmCode (↑j) 0) (lmCode (↑j) 1) (lmCode (↑j) 2)
      exact congrArg (fun c => lmIndex (c.1 0) (c.1 1) (c.1 2)) e) fun i x h => (face H h (code H i.2)).2.2
  --> this : 6 * ∑ i, Ent (72⁻¹ • nrm fun x => lmCode ↑i ↑x) ≤ ↑lmHalf ^ 3 * value
  simp only [Ent_smul, ← Finset.mul_sum] at this
  --> this : 6 * (72⁻¹ * ∑ i, Ent (nrm fun x => lmCode ↑i ↑x)) ≤ ↑lmHalf ^ 3 * value
  rw [Finset.sum_range, lmScale]
  --> ⊢ (∑ i, Ent fun k => ↑(lmVec ↑i ↑k)) ≤ ↑(12 * lmHalf ^ 3) * value
  show ∑ i : Fin lmN, Ent (nrm (lmCode i ·)) ≤ _
  --> ⊢ ∑ i, Ent (nrm fun x => lmCode ↑i ↑x) ≤ ↑(12 * lmHalf ^ 3) * value
  push_cast; /-> ⊢ ∑ i, Ent (nrm fun x => lmCode ↑i ↑x) ≤ 12 * ↑lmHalf ^ 3 * value -/ linarith

end SP

end

section -- LStat.Main






namespace SP.LS
open Finset _root_.Src Numerics Real


def Rare (f : Rng → ℕ) (p : ℝ) : Prop := ∃ A, Reads {i | 32 ≤ i.1} A ∧ (∀ ω : Src, f (Fast.rng ω.U ω.V) = 1 → A ω) ∧ Pr A ≤ p

theorem yield_pos : 0 < lsYield := by unfold lsYield; /-> ⊢ 0 < if lsSpare < 2 then 0.958 else if lsSpare = 2 then 0.933 else 0.919 -/ positivity

variable (F : Brick.Shell.Facts) (W : LStat.Walk.Facts)
include F

theorem rare_test (n x) : Rare (lsTest · n x) (exp (E (bkVec n) - x)) := btest F 32 (bkTuned n (lsMargin n x)) x

include W

theorem rare_check (t) (σ : St) : Rare (fun g => lsCheck (lsTest g) (σ.field t))
    (if lsDone σ.node σ.a σ.c (t - σ.s) = 1 then 1 else exp (-(σ.x / (lsSpan σ.a * lsDelta)))) := by
  have any {f p} (h : 1 ≤ p) : Rare f p := ⟨_, .const True, by simp, by simpa [Pr]⟩
  simp only [lsCheck, St.field, OfNat.ofNat_ne_zero, OfNat.ofNat_ne_one, Nat.succ_ne_self, if_true, if_false]; split_ifs with _ h
  --> _ : lsDone σ.node σ.a σ.c (t - σ.s) = 1  ⊢ Rare (fun g => 1) 1
  · exact any le_rfl
  --> _ : ¬lsDone σ.node σ.a σ.c (t - σ.s) = 1;  h : σ.node < lmN ∨ σ.a = 0
  --> ⊢ Rare (fun g => 0) (rexp (-(σ.x / (↑(lsSpan σ.a) * ↑lsDelta))))
  · exact ⟨_, .const False, by simp, by simp [Pr, exp_nonneg]⟩
  --> _ : ¬lsDone σ.node σ.a σ.c (t - σ.s) = 1;  h : ¬(σ.node < lmN ∨ σ.a = 0)
  --> ⊢ Rare (fun g => lsTest g σ.node (↑σ.c / ↑σ.a)) (rexp (-(σ.x / (↑(lsSpan σ.a) * ↑lsDelta))))
  obtain x0 | x0 := le_total σ.x 0
  --> x0 : σ.x ≤ 0
  · exact any (one_le_exp (neg_nonneg.2 (div_nonpos_of_nonpos_of_nonneg x0 (by positivity))))
  --> x0 : 0 ≤ σ.x
  refine (rare_test F ..).imp fun A ⟨r, a, p⟩ => ⟨r, a, ?_⟩
  --> A : Src → Prop
  --> x✝ : Reads {i | 32 ≤ i.1} A ∧ (∀ (ω : Src), (fun x => lsTest x σ.node (↑σ.c / ↑σ.a)) (Fast.rng ω.U ω.V) = 1 → A ω) ∧ Pr A ≤ rexp (E (bkVec σ.node) - ↑σ.c / ↑σ.a)
  --> r : Reads {i | 32 ≤ i.1} A
  --> a : ∀ (ω : Src), (fun x => lsTest x σ.node (↑σ.c / ↑σ.a)) (Fast.rng ω.U ω.V) = 1 → A ω
  --> p : Pr A ≤ rexp (E (bkVec σ.node) - ↑σ.c / ↑σ.a)  ⊢ Pr A ≤ rexp (-(σ.x / (↑(lsSpan σ.a) * ↑lsDelta)))
  obtain ⟨h, a0⟩ := not_or.1 h
  --> h : ¬σ.node < lmN;  a0 : ¬σ.a = 0
  have : σ.a ≤ (lsSpan σ.a * lsDelta : ℝ) := mod_cast mul_comm lsDelta _ ▸ (Nat.lt_mul_div_succ σ.a W.1.1).le
  grw [p, ← this, St.x, funext (f := lsVec _) fun _ => if_neg h, exp_le_exp]; field_simp; /-> ⊢ E (bkVec σ.node) * ↑σ.a - ↑σ.c ≤ -(↑σ.c - E (bkVec σ.node) * ↑σ.a) -/ simp

omit F in
theorem total_le (M : LMacro.Num.Facts) {f : ℕ → St → ℝ} (f0 : ∀ t σ, 0 ≤ f t σ)
    (hf : ∀ t (σ : St), lsDone σ.node σ.a σ.c (t - σ.s) ≠ 1 → 1 - exp (-(σ.x / (lsSpan σ.a * lsDelta))) ≤ f t σ)
    (h : lsPar 19 * (Ex owed / (lsGift + lsNats * lsLoan + 2 ^ 32)) + lsYield * ∑ t ∈ range lsSteps, Ex (fun ω => f t (last t ω.U)) ≤ lsNats + lsPar 20 / (2 ^ 32 : ℕ)) : lsTotal ≤ value := by
  have L := (start_le W).trans (avg_mono fun u _ => add_le_add le_rfl (ladder W f0 hf (min lsSteps 14) (by
    --> u : ℕ;  x✝ : u < 2 ^ 64  ⊢ (cell (lsCell u)).Fits
    simp only [St.Fits, cell, lsClaim, table_eq]; grw [Nat.sub_le, min_le_right]; unfold lsHigh; gcongr; /-> ⊢ 0 ≤ if 1024 * lsVec (lsCell u) 0 < lsPar 27 * lsSize (lsCell u) then lsSteps else lsPar 4 -/ simp)))
  --> L : (∑ i ∈ range lmN, ↑(lsShare i) * ↑(lsClaim i) - ↑lsMass * ∑ i ∈ range lmN, E (lmVec i)) / 2 ^ 64 ≤ avg 64 fun u => ↑(lsRebate (lsCell u)) + (mean lsSteps (min lsSteps 14) (fun x => debt x.node) (cell (lsCell u)) + ↑lsDelta * ∑ t ∈ Ico (cell (lsCell u)).s lsSteps, mean t (min lsSteps 14) (f t) (cell (lsCell u)))
  have e : Ex owed = avg 64 (fun u => lsRebate (lsCell u)) + Ex fun ω => (debt ·.node) (last lsSteps ω.U) :=
    (Ex_add ((reads_last 0).map fun x => (lsRebate x.1 : ℝ)) ((reads_last lsSteps).map (debt ·.2.node))).trans (by rw [avg, ← Ex_U 0])
  simp only [show ∀ i, (cell i).s = 0 by simp [cell], avg_add, avg_sum, ← Ex_last, ← add_assoc, ← e, ← range_eq_Ico] at L
  --> L : … ≤ Ex owed + ↑lsDelta * ∑ x ∈ range lsSteps, Ex fun ω => f x (last x ω.U)
  have o0 : 0 ≤ Ex owed := Ex_nonneg fun _ => add_nonneg (Nat.cast_nonneg _) (debt_nonneg _)
  have G : (lsGift + lsNats * lsLoan + 2 ^ 32 : ℝ) * lsYield ≤ lsPar 19 * lsDelta := mod_cast W.2.1.1
  have G0 : (0 : ℝ) < lsGift + lsNats * lsLoan + 2 ^ 32 := by positivity
  replace G := mul_le_mul_of_nonneg_left G (div_nonneg o0 G0.le)
  --> G : Ex owed / … * ((↑lsGift + ↑lsNats * ↑lsLoan + 2 ^ 32) * lsYield) ≤ Ex owed / (↑lsGift + ↑lsNats * ↑lsLoan + 2 ^ 32) * (↑(lsPar 19) * ↑lsDelta)
  rw [← mul_assoc, div_mul_cancel₀ _ G0.ne'] at G
  --> G : Ex owed * lsYield ≤ Ex owed / (↑lsGift + ↑lsNats * ↑lsLoan + 2 ^ 32) * (↑(lsPar 19) * ↑lsDelta)
  have v := lower_macro M
  --> v : (∑ i ∈ range lmN, Ent fun k => ↑(lmVec i ↑k)) ≤ ↑lmScale * value
  have v0 := nonneg_of_mul_nonneg_right ((sum_nonneg fun _ _ => E_nonneg _).trans v) (mod_cast lmScale_pos M)
  --> v0 : 0 ≤ value
  unfold E at L
  --> L : (… - ↑lsMass * ∑ i ∈ range lmN, Ent fun x => ↑(lmVec i ↑x)) / 2 ^ 64 ≤ …
  grw [v, div_le_iff₀ (by simp)] at L
  --> L : … - ↑lsMass * (↑lmScale * value) ≤ (Ex owed + …) * 2 ^ 64
  refine div_le_of_le_mul₀ (by positivity) v0 ?_
  --> ⊢ ∑ i ∈ range lmN, ↑(lsShare i) * ↑(lsClaim i) - 2 ^ 64 * ↑lsDelta * (↑lsNats + ↑(lsPar 20) / ↑(2 ^ 32)) / lsYield ≤ value * (↑lsMass * ↑lmScale)
  have y := yield_pos
  --> y : 0 < lsYield
  rw [← le_div_iff₀ y] at G
  --> G : Ex owed ≤ Ex owed / (↑lsGift + ↑lsNats * ↑lsLoan + 2 ^ 32) * (↑(lsPar 19) * ↑lsDelta) / lsYield
  grw [← h, mul_add, add_div, mul_left_comm _ lsYield, mul_div_cancel_left₀ _ y.ne']; norm_num only at L G ⊢; /-> L : … ≤ … * 18446744073709551616;  G : Ex owed ≤ Ex owed / (↑lsGift + ↑lsNats * ↑lsLoan + 4294967296) * (↑(lsPar 19) * ↑lsDelta) / lsYield  ⊢ … - (18446744073709551616 * ↑lsDelta * (↑(lsPar 19) * (Ex owed / (↑lsGift + ↑lsNats * ↑lsLoan + 4294967296))) / lsYield + 18446744073709551616 * ↑lsDelta * ∑ t ∈ range lsSteps, Ex fun ω => f t (last t ω.U)) ≤ value * (↑lsMass * ↑lmScale) -/ linear_combination L + 2 ^ 64 * G

omit F W in
theorem spare (R : Prob.Num.Facts) {d} (H : lsBatch d < 2) {A : ℕ → Src → Prop} (a : ∀ t (ω : Src), lsSlot (Fast.rng ω.U ω.V) t = 1 → A t ω) :
    ∃ c : ℕ → ℕ, ∑ t ∈ range lsK, (if c t = 1 then 0 else if t = 0 ∨ lsSteps < t then 2 else 2 / (lsSpare + 1) : ℝ) < 2 ∧
      ∀ t, c t = 1 → ∀ ω : Src, ω.U = rU d lsK t (if t < 30000 then lsLim t else 0) → ω.V = rV d lsK t → A t ω :=
  ⟨fun t => lsSlot (source (pool d lsK (lsPar 5)) d lsK t (if t < 30000 then lsLim t else 0)) t, (sum_tasks ..).symm.trans_lt (by simpa [lsBatch] using H),
    fun t l ω U V => a t _ (by simpa only [Fast.source_eq R, ← U, ← V] using l)⟩

theorem lower (R : Prob.Num.Facts) (M : LMacro.Num.Facts) {P : Chance.Draw → Prop} (h : 1 / 10 ^ 9 < Chance.law.real {d | P d}) (H : ∀ d, P d → lsBatch d < 2 ∧ True) :
    lsTotal ≤ value := by
  choose A r a p using fun b => rare_test F (lsBase b 0) (lsBase b 1 / 256)
  --> A : ℕ → Src → Prop;  r : ∀ (b : ℕ), Reads {i | 32 ≤ i.1} (A b)
  --> a : ∀ (b : ℕ) (ω : Src), (fun x => lsTest x (lsBase b 0) (↑(lsBase b 1) / 256)) (Fast.rng ω.U ω.V) = 1 → A b ω
  --> p : ∀ (b : ℕ), Pr (A b) ≤ rexp (E (bkVec (lsBase b 0)) - ↑(lsBase b 1) / 256)
  choose C r' c q using rare_check F W
  --> C : ℕ → St → Src → Prop;  r' : ∀ (t : ℕ) (σ : St), Reads {i | 32 ≤ i.1} (C t σ)
  --> c : ∀ (t : ℕ) (σ : St) (ω : Src), (fun g => lsCheck (lsTest g) (σ.field t)) (Fast.rng ω.U ω.V) = 1 → C t σ ω
  --> q : ∀ (t : ℕ) (σ : St), Pr (C t σ) ≤ if lsDone σ.node σ.a σ.c (t - σ.s) = 1 then 1 else rexp (-(σ.x / (↑(lsSpan σ.a) * ↑lsDelta)))
  have main (A : ℕ → Src → Prop) (a : ∀ t, Reads .univ (A t) ∧ ∀ ω : Src, lsSlot (Fast.rng ω.U ω.V) t = 1 → A t ω) :=
    Prob.spares (fun t => t = 0 ∨ lsSteps < t) h (a · |>.1) (fun d p => spare R (H d p).1 (a · |>.2)) W.2.1.2
  --> main : ∀ (A : ℕ → Src → Prop), (∀ (t : ℕ), Reads Set.univ (A t) ∧ ∀ (ω : Src), lsSlot (Fast.rng ω.U ω.V) t = 1 → A t ω) → (∀ t < lsK, t = 0 ∨ lsSteps < t → 0 < Pr (A t)) ∧ (∑ t ∈ range lsK, if t = 0 ∨ lsSteps < t then -log (Pr (A t)) else Prob.worth lsSpare * (1 - Pr (A t))) ≤ ↑(21 + 2 * lsSpare)
  obtain ⟨pos, S⟩ := main (fun t => if t = 0 then fun ω => lsCensus ω.U (lsPar 19) (lsPar 20) = 1
      else if t ≤ lsSteps then fun ω => C (t - 1) (last (t - 1) ω.U) ω else A (t - (1 + lsSteps))) fun t => by
    --> t : ℕ
    --> ⊢ Reads Set.univ (if t = 0 then fun ω => lsCensus ω.U (lsPar 19) (lsPar 20) = 1 else if t ≤ lsSteps then fun ω => C (t - 1) (last (t - 1) ω.U) ω else A (t - (1 + lsSteps))) ∧ ∀ (ω : Src), lsSlot (Fast.rng ω.U ω.V) t = 1 → (if t = 0 then fun ω => lsCensus ω.U (lsPar 19) (lsPar 20) = 1 else if t ≤ lsSteps then fun ω => C (t - 1) (last (t - 1) ω.U) ω else A (t - (1 + lsSteps))) ω
    simp only [lsSlot, walk_eq, show ∀ U V, (Fast.rng U V).U = U from fun _ _ => rfl]; split_ifs
    --> h✝ : t = 0
    --> ⊢ (Reads Set.univ …) ∧ ∀ (ω : Src), … → (fun ω => lsCensus ω.U (lsPar 19) (lsPar 20) = 1) ω
    exacts [⟨reads_census .., fun _ => id⟩, ⟨((reads_last _).map (·.2)).univ.bind (C _) fun _ => (r' ..).univ, fun _ => c _ _ _⟩, ⟨(r _).univ, a _⟩]
  --> pos : ∀ t < lsK, t = 0 ∨ lsSteps < t → 0 < Pr (if t = 0 then fun ω => lsCensus ω.U (lsPar 19) (lsPar 20) = 1 else if t ≤ lsSteps then fun ω => C (t - 1) (last (t - 1) ω.U) ω else A (t - (1 + lsSteps)))
  clear H h a c main
  rw [← lsNats, show Prob.worth lsSpare = lsYield from rfl] at S
  --> S : (∑ t ∈ range lsK, if t = 0 ∨ lsSteps < t then -log (Pr (if t = 0 then fun ω => lsCensus ω.U (lsPar 19) (lsPar 20) = 1 else if t ≤ lsSteps then fun ω => C (t - 1) (last (t - 1) ω.U) ω else A (t - (1 + lsSteps)))) else lsYield * (1 - Pr (if t = 0 then fun ω => lsCensus ω.U (lsPar 19) (lsPar 20) = 1 else if t ≤ lsSteps then fun ω => C (t - 1) (last (t - 1) ω.U) ω else A (t - (1 + lsSteps))))) ≤ ↑lsNats
  simp [lsK, sum_range_add] at pos S
  --> pos : ∀ t < 1 + lsSteps + lsBases, …
  have z := pos 0 (by simp) (by simp)
  --> z : 0 < Pr (if 0 = 0 then fun ω => lsCensus ω.U (lsPar 19) (lsPar 20) = 1 else if 0 ≤ lsSteps then fun ω => C (0 - 1) (last (0 - 1) ω.U) ω else A (0 - (1 + lsSteps)))
  rw [if_pos rfl] at z
  --> z : 0 < Pr fun ω => lsCensus ω.U (lsPar 19) (lsPar 20) = 1
  have f0 (t σ) : 0 ≤ 1 - Pr (C t σ) := sub_nonneg.2 Pr_le_one
  replace S := S.trans' (add_le_add (add_le_add le_rfl (sum_le_sum (f := fun t => lsYield * Ex fun ω => 1 - Pr (C t (last t ω.U))) fun t h => by
    --> t : ℕ;  h : t ∈ range lsSteps
    --> ⊢ (lsYield * Ex fun ω => 1 - Pr (C t (last t ω.U))) ≤ if lsSteps < 1 + t then -log (Pr (if 1 + t ≤ lsSteps then fun ω => C t (last t ω.U) ω else A (1 + t - (1 + lsSteps)))) else lsYield * (1 - Pr (if 1 + t ≤ lsSteps then fun ω => C t (last t ω.U) ω else A (1 + t - (1 + lsSteps))))
    have e : Ex (fun ω => 1 - Pr (C t (last t ω.U))) = 1 - Pr fun ω => C t (last t ω.U) ω := by
      rw [Ex_sub (S := ∅) (.const _) ((reads_last t).map fun x => Pr (C t x.2)), Ex_const]
      --> ⊢ (1 - Ex fun ω => Pr (C t (lsCell (ω.U 0), last t ω.U).2)) = 1 - Pr fun ω => C t (last t ω.U) ω
      exact congrArg _ (Ex_bind (reads_last t) (fun x ω => ind (C t x.2 ω)) (fun _ => (r' ..).map _) (by simp)).symm
    rw [mem_range] at h
    --> h : t < lsSteps
    rw [e, if_neg (by omega), if_pos (by omega)])) (sum_le_sum (f := excess) fun b h => by
    --> b : ℕ;  h : b ∈ range lsBases
    --> ⊢ excess b ≤ if lsSteps < 1 + lsSteps + b then -log (Pr (if 1 + lsSteps + b ≤ lsSteps then fun ω => C (1 + lsSteps + b - 1) (last (1 + lsSteps + b - 1) ω.U) ω else A b)) else lsYield * (1 - Pr (if 1 + lsSteps + b ≤ lsSteps then fun ω => C (1 + lsSteps + b - 1) (last (1 + lsSteps + b - 1) ω.U) ω else A b))
    have := pos (1 + lsSteps + b) (by simpa using h) (by omega)
    --> this : 0 < Pr (if 1 + lsSteps + b = 0 then fun ω => lsCensus ω.U (lsPar 19) (lsPar 20) = 1 else if 1 + lsSteps + b ≤ lsSteps then fun ω => C (1 + lsSteps + b - 1) (last (1 + lsSteps + b - 1) ω.U) ω else A (1 + lsSteps + b - (1 + lsSteps)))
    simp (disch := omega) only [if_neg, if_pos, Nat.add_sub_cancel_left] at this ⊢
    --> this : 0 < Pr (A b)  ⊢ excess b ≤ -log (Pr (A b))
    exact max_le (by linarith only [(log_le_iff_le_exp this).2 (p b)]) (neg_nonneg.2 (log_nonpos this.le Pr_le_one))))
  --> S : (-log (Pr …) + ∑ i ∈ range lsSteps, lsYield * Ex fun ω => 1 - Pr (C i (last i ω.U))) + ∑ i ∈ range lsBases, excess i ≤ ↑lsNats
  rw [← mul_sum] at S
  --> S : (… + lsYield * ∑ i ∈ range lsSteps, …) + ∑ i ∈ range lsBases, excess i ≤ ↑lsNats
  have := (log_le_iff_le_exp z).2 (census W (by
    --> ⊢ ∑ b ∈ range lsBases, excess b ≤ ↑lsNats
    linarith only [S, log_nonpos z.le Pr_le_one, mul_nonneg yield_pos.le (sum_nonneg (s := range lsSteps) fun t _ => Ex_nonneg fun ω => f0 t (last t ω.U))]) ..)
  --> this : log (Pr fun ω => lsCensus ω.U (lsPar 19) (lsPar 20) = 1) ≤ ↑(lsPar 20) / 2 ^ 32 + ∑ b ∈ range lsBases, excess b + ↑(lsPar 19) * -(Ex owed / (↑lsGift + ↑lsNats * ↑lsLoan + 2 ^ 32))
  exact total_le W M f0 (fun t σ h => sub_le_sub_left ((q t σ).trans_eq (if_neg h)) _) (by rw [Nat.cast_pow, Nat.cast_two]; /-> ⊢ (↑(lsPar 19) * (Ex owed / (↑lsGift + ↑lsNats * ↑lsLoan + 2 ^ 32)) + lsYield * ∑ t ∈ range lsSteps, Ex fun ω => 1 - Pr (C t (last t ω.U))) ≤ ↑lsNats + ↑(lsPar 20) / 2 ^ 32 -/ linarith only [S, this])

end SP.LS

end

section -- LStat.Final



theorem final : Brick.Shell.Facts → LStat.Walk.Facts → Prob.Num.Facts → LMacro.Num.Facts → LStat.Bound.Facts → Lower (0.582906757) :=
  fun F W R M B => B.1.trans (SP.LS.lower F W R M B.2.1 fun _ => id)

end

theorem main : Facts → Lower (0.582906757) := by
  rw [Facts.clean]; rintro ⟨h0, h1, h2, h3, h4, h5, h6, h7, h8, h9, h10, h11, h12, h13, _⟩
  --> h0 : ∀ k < 9, ∀ i < Numerics.prBin k, ∀ j < Numerics.prBin k, Numerics.prPat k i < 256 ∧ Numerics.prPop (Numerics.prPat k i) = k ∧ (Numerics.prPat k i ≠ Numerics.prPat k j ∨ i = j)
  --> h1 : ∀ b < 2049, 0 < Numerics.prRes b ∧ ∑ x ∈ Finset.range 256, Numerics.prCells b (Numerics.prPop x) + 2 * Numerics.prRes b = 65536
  --> h2 : ∀ b < 2049, ∀ x < 256, Numerics.prAlias b x < 256 ∧ Numerics.prThr b x < 256 ∧ ∑ i ∈ Finset.range 256, Numerics.prCount b i x ≤ Numerics.prCells b (Numerics.prPop x)
  --> h3 : ∀ b < 2049, ∀ k < 9, ∀ e < 2, ↑(Numerics.prCells b k) / 65536 ≤ Numerics.prPmf (↑(min (b + e) 2048) / 2048) k
  --> h4 : ∀ c < 131072, 26 < c % 64 + c / 64 % 64 + c / 4096 ∨ Numerics.fxUnrank (Numerics.fxRank c) = c
  --> h5 : 0 < Numerics.lmn ∧ 0 < Numerics.lmHalf ∧ Numerics.lmG Numerics.lmn = 2 * Numerics.lmHalf ∧ ∀ k < Numerics.lmn, Numerics.lmGrid k < Numerics.lmGrid (k + 1)
  --> h6 : ∀ c < Numerics.lmn + 1, ∀ b < c + 1, ∀ a < b + 1, 64 * Numerics.lmH a b c + 63 * Numerics.lmG b ≤ 63 * Numerics.lmG c
  --> h7 : ∀ c < 3 * Numerics.lmn, ∀ b < c, ∀ a < b, a % 3 = b % 3 ∨ (a + b + c) % 3 ≠ 0 ∨ ∀ k < 4, 0 < Numerics.lmNormal a b c k
  --> h8 : ∀ i < Numerics.lmN, Numerics.lmIndex (Numerics.lmCode i 0) (Numerics.lmCode i 1) (Numerics.lmCode i 2) = i
  --> h9 : ∀ z < 16384, ↑(max (Src.bkOdds z) (2 ^ 63 - Src.bkOdds (z ^^^ 16383))) * Real.exp (↑(Src.bkGain z) / ↑(2 ^ 32)) ≤ ↑(2 ^ 63)
  --> h10 : 0 < Src.lsDelta ∧ 0 < Src.lsBases ∧ Src.lsEnds Numerics.lmN < 2 ^ 64 - 1
  --> h11 : ↑(Src.lsGift + Src.lsNats * Src.lsLoan + 2 ^ 32) * Src.lsYield ≤ ↑(Numerics.lsPar 19 * Src.lsDelta) ∧ Src.lsSpare ≤ 3
  --> h12 : 0.582906757 ≤ Src.lsTotal;  h13 : 1 / 10 ^ 9 < Chance.law.real {d | Src.Passes d}
  --> right✝ : True
  exact final ⟨h9, trivial⟩ ⟨h10, h11, trivial⟩ ⟨h0, h1, h2, h3, trivial⟩ ⟨h5, h6, h7, h8, trivial⟩ ⟨h12, h13, trivial⟩
```

## Numerical facts for the upper bound

The proof assumes some finite numerical facts, as the proposition `Facts`, with their definitions in the namespace `Numerics`. They were checked in ball arithmetic by a generated program, which isn't shown.

Some assertions are random. `Passes d` says that those hold for a draw `d` of independent uniform numbers, whose law is `Chance.law`. Of them, `Facts` says only that they hold with probability above 10⁻⁹.

## Proof for the upper bound

What is the same as in the lower bound's proof, or nearly so, is left out.

```lean
run_cmd Lean.Elab.Command.lintersRef.set #[] -- They only cost time.

def Dimer.Num.Facts : Prop :=
  True

def UMacro.Data.Facts : Prop :=
  (∀ «l» : ℕ, «l» < Numerics.«umL» → (((0 : ℕ) < (Numerics.«umDens» «l»)) ∧ ((Numerics.«dmR» ((Numerics.«umNu» «l» (0 : ℕ)) + ((Numerics.«umL1» «l») / (2 : ℝ))) ((Numerics.«umNu» «l» (0 : ℕ)) - ((Numerics.«umL1» «l») / (2 : ℝ))) ((Numerics.«umL3» «l») / (2 : ℝ))) ≤ (((Numerics.«umL3» «l») / (2 : ℝ)) + (0.000000005 : ℝ))))) ∧
  True

def Prob.Num.Facts : Prop :=
  (∀ «k» : ℕ, «k» < (9 : ℕ) → (∀ «i» : ℕ, «i» < (Numerics.«prBin» «k») → (∀ «j» : ℕ, «j» < (Numerics.«prBin» «k») → (((Numerics.«prPat» «k» «i») < (256 : ℕ)) ∧ (((Numerics.«prPop» (Numerics.«prPat» «k» «i»)) = «k») ∧ (((Numerics.«prPat» «k» «i») ≠ (Numerics.«prPat» «k» … (the rest restates the numerics in Lean)

def Fast.Tab.Facts : Prop :=
  (∀ «c» : ℕ, «c» < (131072 : ℕ) → (((26 : ℕ) < (((«c» % (64 : ℕ)) + ((«c» / (64 : ℕ)) % (64 : ℕ))) + («c» / (4096 : ℕ)))) ∨ ((Numerics.«fxUnrank» (Numerics.«fxRank» «c»)) = «c»))) ∧
  True

def Prob.Log.Facts : Prop :=
  True

def Est.Net.Facts : Prop :=
  True

-- Left out here: 51 repetitive declarations (Facts, not, testBit_not, …, cuRun).
section

def Cusp.Tab.Facts : Prop :=
  True

-- Left out here: 20 repetitive declarations (CuCell, CuGame, mass, …, cuSolve).

def Cusp.Dp.Facts : Prop :=
  True

end

section -- Cusp.Grid




noncomputable def Src.«cuUnpack» («x» : ℕ) : Src.«CuRange» := ((Src.«CuRange».mk («x» / ((2 : ℕ) ^ (37 : ℕ))) («x» % ((2 : ℕ) ^ (27 : ℕ))) ((«x» / ((2 : ℕ) ^ (27 : ℕ))) % (1024 : ℕ))))

noncomputable def Src.«cuEnd» : (ℕ → ℕ) := (fun («x» : ℕ) => ((«x» % ((2 : ℕ) ^ (27 : ℕ))) + ((«x» / ((2 : ℕ) ^ (27 : ℕ))) % (1024 : ℕ))))

noncomputable def Src.«cuLayout» («n» : ℕ) («f» : (ℕ → (ℕ × ℕ))) : ((ℕ → Src.«CuRange») × ℕ × (ℕ → ℕ)) := (let «packed» : (ℕ → ℕ) := (Lang.fix fun («packed» : (ℕ → ℕ)) («c» : ℕ) => (let r' := («f» «c»); let «lo» : ℕ := (r'.1); let «hi» : ℕ := (r'.2); let «size» : ℕ := ((((«hi» - «lo») - (1 : ℕ)) / (8 : ℕ)) + (1 : ℕ)); (((if («c» = (0 : ℕ)) then (1 : ℕ) else (Src.«cuEnd» («packed» («c» - (1 : ℕ))))) + (((2 : ℕ) ^ (27 : ℕ)) * «size»)) + (((2 : ℕ) ^ (37 : ℕ)) * («hi» - ((8 : ℕ) * «size»)))))); let «end» : ℕ := (Src.«cuEnd» («packed» («n» - (1 : ℕ)))); let «owner» : (ℕ → ℕ) := (Lang.fix fun («owner» : (ℕ → ℕ)) («x» : ℕ) => (let «c» : ℕ := (if («x» = (0 : ℕ)) then (0 : ℕ) else («owner» («x» - (1 : ℕ)))); (if («x» < (Src.«cuEnd» («packed» «c»))) then «c» else («c» + (1 : ℕ))))); ((fun («c» : ℕ) => (Src.«cuUnpack» («packed» «c»))), ((8 : ℕ) * «end»), «owner»))

noncomputable def Src.«cuGrid» («E» : Src.«CuGame») («sites» : ℕ) («rank» : (ℕ → ℕ)) («flag» : (ℕ → ℕ)) («fit» : (ℕ → ℕ → ℕ)) («C» : ℕ) («NL» : ℕ) («cfg» : (ℕ → ℕ)) : Src.«CuGrid» := (let «R» : ℕ := (Src.«CuGame».«R» «E»); let «end» : ℕ := ((((«R» * (635 : ℕ)) >>> («NL» + (9 : ℕ))) + (1 : ℕ)) <<< … (the rest restates the numerics in Lean)

def Cusp.Grid.Facts : Prop :=
  True

-- Left out here: 22 repetitive declarations (cuF, cuCaps, cuFixed, …, cuPrices).

structure Src.«CuRate» where
  «r» : ℕ
  «N» : ℕ

noncomputable def Src.«cuRate» («k» : ℕ) : Src.«CuRate» := (let «x» : ℕ := (Src.«cuPrices» «k»); (Src.«CuRate».mk («x» / ((2 : ℕ) ^ (29 : ℕ))) («x» % ((2 : ℕ) ^ (29 : ℕ)))))

noncomputable def Src.«cuPlan» («E» : Src.«CuGame») («l» : ℕ) («n» : ℕ) : Src.«CuGrid» := (let r' := ((«l» * (Src.«cuF» + (1 : ℕ))), (Numerics.«cuCfg» (2 : ℕ) «n» «l»), (Numerics.«cuCfg» (3 : ℕ) «n» «l»)); let «i» : ℕ := (r'.1); let «NL» : ℕ := (r'.2.1); let «p» : ℕ := (r'.2.2); (Src.«cuGrid» «E» Src.«cuF» (fun («g» : ℕ) => ((Numerics.«cuFlag» («i» + «g»)) / (4 : ℕ))) (fun («g» : ℕ) => ((Numerics.«cuFlag» («i» + «g»)) % (4 : ℕ))) (fun («v» : ℕ) («w» : ℕ) => (Src.«cuFit» «l» «v» «w»)) (Numerics.«cuCfg» (1 : ℕ) «n» «l») «NL» (Src.«cuSums» ((65 : ℕ) * «NL») (fun («k» : ℕ) => (Numerics.«cuWindow» («p» + «k»))))))

def Cusp.Data.Facts : Prop :=
  True

-- Left out here: 82 repetitive declarations (cuFine, cuPay, cuAllows, …, esOdds).

noncomputable def Src.«esBit» («l» : ℕ) : ℕ := (((2 : ℕ) ^ «l»))

-- Left out here: 40 repetitive declarations (Model, esChunk, esRule, …, esDecay).

def Src.«esReach» : ℕ := (5 : ℕ)

noncomputable def Src.«esGap» («c» : ℕ) : ℕ := (((«c» + (1 : ℕ)) + (((«c» - (7 : ℕ)) ^ (2 : ℕ)) / (3 : ℕ))))

noncomputable def Src.«esKnot» («M» : ℕ) («X» : ℕ) («g» : ℕ) («e» : ℕ) («b» : ℕ) : ℕ := (let «D» : (ℕ → ℕ) := (fun («k» : ℕ) => ((((18380612886100967937 : ℕ) >>> ((8 : ℕ) * («k» - (1 : ℕ)))) % (256 : ℕ)) * (min «k» (1 : ℕ)))); let r' := (((«b» - (4 : ℕ)) + ((4 : ℕ) - «b»)), (max «g» (4 : ℕ)), («M» … (the rest restates the numerics in Lean)

noncomputable def Src.«esKernel» («M1» : ℕ) («M2» : ℕ) («w» : ℕ) («cx» : ℝ) («cz» : ℝ) («gaps» : ℕ) : ((ℕ → ℕ) × (ℕ → ℕ → ℕ)) := (let r' := ((min «gaps» (1 : ℕ)), («M1» / (2 : ℕ))); let «on» : ℕ := (r'.1); let «h» : ℕ := (r'.2); let «trig» : (ℕ → ℕ) := (Lang.fix fun («trig» : (ℕ → ℕ)) («i» : ℕ) => … (the rest restates the numerics in Lean)

def Est.Far.Facts : Prop :=
  True

end

section -- Est.Model











def Src.«esFour» : ℕ := (281479271743489 : ℕ)

-- Left out here: 10 repetitive declarations (esOnes, esPop, esTimes, …, utNet).

noncomputable def Src.«utOut» («y» : ℕ) : ℝ := ((((Nat.cast «y» : ℝ) / (65536 : ℝ)) - (16 : ℝ)))

-- Left out here: 27 repetitive declarations (utDiffer, utVee, utMode, …, ltWeave).

noncomputable def Src.«ltClamp» : (ℕ → ℕ) := (fun («Q» : ℕ) => (max (1 : ℕ) (min «Q» (((2 : ℕ) ^ (63 : ℕ)) - (1 : ℕ)))))

-- Left out here: 28 repetitive declarations (ltFlip, ltAnneal, ltRow, …, ltWeight).

structure Src.«Tries» where
  «runs» : ℕ
  «share» : ℕ

-- Left out here: 48 repetitive declarations (ltRule, Design, ltTest, …, cuRepeats).

noncomputable def Src.«cuSure» : ℕ := (Src.«cuRepeats» Src.«cuFixed»)

noncomputable def Src.«cuK» : ℕ := (Src.«cuSure» + Src.«cuRandom»)

-- Left out here: 25 repetitive declarations (CuClaim, cuPoint, cuType, …, Passes).


def Cusp.Bound.Facts : Prop :=
  ((Src.«cuTotal») ≤ (0.582972532 : ℝ)) ∧
  ((1 : ℝ) / 10 ^ 9 < Chance.law.real {d | Src.Passes d}) ∧
  True

end

section -- Lang.Bits


namespace Lang
open Src
variable (x : ℕ) {k : ℕ}

@[simp] theorem word_eq : word x = x % 2 ^ 64 := by rw [word]; split_ifs <;> omega

theorem shl_eq' (h : k ≤ 64) : shl x k = (x % 2 ^ (64 - k)) <<< k := …  -- left out, as it's much like another proof

theorem shl_eq (k : ℕ) : shl x k = x <<< k % 2 ^ 64 := …  -- left out, as it's much like another proof

theorem rol_eq (h : k ≤ 64) : rol x k = (x % 2 ^ (64 - k)) <<< k + (x % 2 ^ 64) >>> (64 - k) := by
  rw [rol, shl_eq' x h, word_eq]

@[simp] theorem testBit_shl (k l : ℕ) : (shl x k).testBit l = (l < 64 && (k ≤ l && x.testBit (l - k))) := by
  rw [shl_eq, Nat.testBit_mod_two_pow, Nat.testBit_shiftLeft]

@[simp] theorem testBit_rol (h : k ≤ 64) (l : ℕ) : (rol x k).testBit l = (l < 64 && x.testBit ((l + (64 - k)) % 64)) := …  -- left out, as it's much like another proof

@[simp] theorem testBit_ror (h : k ≤ 64) (l : ℕ) : (ror x k).testBit l = (l < 64 && x.testBit ((l + k) % 64)) := by
  rw [ror, testBit_rol _ (by omega), Nat.sub_sub_self h]

end Lang

end

section -- validation
def Src.Facts : Prop :=
  (∀ «l» : ℕ, «l» < Numerics.«umL» → (((0 : ℕ) < (Numerics.«umDens» «l»)) ∧ ((Numerics.«dmR» ((Numerics.«umNu» «l» (0 : ℕ)) + ((Numerics.«umL1» «l») / (2 : ℝ))) ((Numerics.«umNu» «l» (0 : ℕ)) - ((Numerics.«umL1» «l») / (2 : ℝ))) ((Numerics.«umL3» «l») / (2 : ℝ))) ≤ … (the rest restates the numerics in Lean)
theorem Lang.langLit320 : Numerics.langLit320 = ((2 : ℕ) ^ (46 : ℕ)) := by decide +kernel
theorem Lang.langLit319 : Numerics.langLit319 = ((((3 : ℕ) + (1 : ℕ)) + ((2 : ℕ) % (3 : ℕ))) % (4 : ℕ)) := by decide +kernel
theorem Lang.langLit318 : Numerics.langLit318 = ((((3 : ℕ) + (1 : ℕ)) + ((1 : ℕ) % (3 : ℕ))) % (4 : ℕ)) := by decide +kernel
theorem Lang.langLit317 : Numerics.langLit317 = ((((3 : ℕ) + (1 : ℕ)) + ((0 : ℕ) % (3 : ℕ))) % (4 : ℕ)) := by decide +kernel
theorem Lang.langLit316 : Numerics.langLit316 = ((4 : ℕ) * (3 : ℕ)) := by decide +kernel
theorem Lang.langLit315 : Numerics.langLit315 = ((2 : ℕ) * (1000 : ℕ)) := by decide +kernel
theorem Lang.langLit314 : Numerics.langLit314 = (((2 : ℕ) * (1000 : ℕ)) + (1 : ℕ)) := by decide +kernel
theorem Lang.langLit313 : Numerics.langLit313 = ((0 : ℕ) + (8 : ℕ)) := by decide +kernel
theorem Lang.langLit312 : Numerics.langLit312 = ((2 : ℕ) ^ (min (0 : ℕ) (8 : ℕ))) := by decide +kernel
theorem Lang.langLit311 : Numerics.langLit311 = (((1322 : ℕ) / ((10 : ℕ) ^ (4 : ℕ))) % (10 : ℕ)) := by decide +kernel
theorem Lang.langLit310 : Numerics.langLit310 = (((2213 : ℕ) / ((10 : ℕ) ^ (4 : ℕ))) % (10 : ℕ)) := by decide +kernel
theorem Lang.langLit309 : Numerics.langLit309 = (((1322 : ℕ) / ((10 : ℕ) ^ (7 : ℕ))) % (10 : ℕ)) := by decide +kernel
theorem Lang.langLit308 : Numerics.langLit308 = (((2213 : ℕ) / ((10 : ℕ) ^ (7 : ℕ))) % (10 : ℕ)) := by decide +kernel
theorem Lang.langLit307 : Numerics.langLit307 = (((1322 : ℕ) / ((10 : ℕ) ^ (6 : ℕ))) % (10 : ℕ)) := by decide +kernel
theorem Lang.langLit306 : Numerics.langLit306 = (((2213 : ℕ) / ((10 : ℕ) ^ (6 : ℕ))) % (10 : ℕ)) := by decide +kernel
theorem Lang.langLit305 : Numerics.langLit305 = (((1322 : ℕ) / ((10 : ℕ) ^ (5 : ℕ))) % (10 : ℕ)) := by decide +kernel
theorem Lang.langLit304 : Numerics.langLit304 = (((2213 : ℕ) / ((10 : ℕ) ^ (5 : ℕ))) % (10 : ℕ)) := by decide +kernel
theorem Lang.langLit303 : Numerics.langLit303 = (min (5 : ℕ) (7 : ℕ)) := by decide +kernel
theorem Lang.langLit302 : Numerics.langLit302 = (min (4 : ℕ) (7 : ℕ)) := by decide +kernel
theorem Lang.langLit301 : Numerics.langLit301 = (min (6 : ℕ) (7 : ℕ)) := by decide +kernel
theorem Lang.langLit300 : Numerics.langLit300 = (min (((2 : ℕ) * (1 : ℕ)) + (1 : ℕ)) (7 : ℕ)) := by decide +kernel
theorem Lang.langLit299 : Numerics.langLit299 = (min ((2 : ℕ) * (1 : ℕ)) (7 : ℕ)) := by decide +kernel

-- Left out here: 28 repetitive declarations (langLit298, langLit297, langLit296, …, langLit271).
theorem Lang.langLit270 : Numerics.langLit270 = (((512 : ℕ) + ((1024 : ℕ) * (512 : ℕ))) + ((1048576 : ℕ) * (512 : ℕ))) := by decide +kernel
theorem Lang.langLit269 : Numerics.langLit269 = (((3 : ℕ) * (0 : ℕ)) + (2 : ℕ)) := by decide +kernel
theorem Lang.langLit268 : Numerics.langLit268 = (((3 : ℕ) * (0 : ℕ)) + (1 : ℕ)) := by decide +kernel
theorem Lang.langLit267 : Numerics.langLit267 = (((3 : ℕ) * (0 : ℕ)) + (0 : ℕ)) := by decide +kernel
theorem Lang.langLit266 : Numerics.langLit266 = ((3 : ℕ) * (8 : ℕ)) := by decide +kernel
theorem Lang.langLit265 : Numerics.langLit265 = ((3 : ℕ) * (7 : ℕ)) := by decide +kernel
theorem Lang.langLit264 : Numerics.langLit264 = ((3 : ℕ) * (6 : ℕ)) := by decide +kernel
theorem Lang.langLit263 : Numerics.langLit263 = ((3 : ℕ) * (5 : ℕ)) := by decide +kernel
theorem Lang.langLit262 : Numerics.langLit262 = ((3 : ℕ) * (4 : ℕ)) := by decide +kernel
theorem Lang.langLit261 : Numerics.langLit261 = ((3 : ℕ) * (3 : ℕ)) := by decide +kernel
theorem Lang.langLit260 : Numerics.langLit260 = ((3 : ℕ) * (2 : ℕ)) := by decide +kernel
theorem Lang.langLit259 : Numerics.langLit259 = ((3 : ℕ) * (1 : ℕ)) := by decide +kernel
theorem Lang.langLit258 : Numerics.langLit258 = ((3 : ℕ) * (0 : ℕ)) := by decide +kernel
theorem Lang.langLit257 : Numerics.langLit257 = ((5 : ℕ) * ((2 : ℕ) ^ (40 : ℕ))) := by decide +kernel
theorem Lang.langLit256 : Numerics.langLit256 = ((11 : ℕ) + (1 : ℕ)) := by decide +kernel
theorem Lang.langLit255 : Numerics.langLit255 = (((2 : ℕ) ^ (32 : ℕ)) + (1 : ℕ)) := by decide +kernel
theorem Lang.langLit254 : Numerics.langLit254 = ((64 : ℕ) + (1 : ℕ)) := by decide +kernel
theorem Lang.langLit253 : Numerics.langLit253 = (((77 : ℕ) - (3 : ℕ)) + ((2 : ℕ) - (2 : ℕ))) := by decide +kernel
theorem Lang.langLit252 : Numerics.langLit252 = (((77 : ℕ) - (3 : ℕ)) + ((2 : ℕ) - (1 : ℕ))) := by decide +kernel
theorem Lang.langLit251 : Numerics.langLit251 = (((77 : ℕ) - (3 : ℕ)) + ((2 : ℕ) - (0 : ℕ))) := by decide +kernel
theorem Lang.langLit250 : Numerics.langLit250 = ((77 : ℕ) - (3 : ℕ)) := by decide +kernel
theorem Lang.langLit249 : Numerics.langLit249 = ((256 : ℕ) * (7 : ℕ)) := by decide +kernel
theorem Lang.langLit248 : Numerics.langLit248 = ((256 : ℕ) * (6 : ℕ)) := by decide +kernel
theorem Lang.langLit247 : Numerics.langLit247 = ((256 : ℕ) * (5 : ℕ)) := by decide +kernel
theorem Lang.langLit246 : Numerics.langLit246 = ((256 : ℕ) * (4 : ℕ)) := by decide +kernel
theorem Lang.langLit245 : Numerics.langLit245 = ((256 : ℕ) * (3 : ℕ)) := by decide +kernel
theorem Lang.langLit244 : Numerics.langLit244 = ((256 : ℕ) * (2 : ℕ)) := by decide +kernel
theorem Lang.langLit243 : Numerics.langLit243 = ((256 : ℕ) * (1 : ℕ)) := by decide +kernel
theorem Lang.langLit242 : Numerics.langLit242 = ((256 : ℕ) * (0 : ℕ)) := by decide +kernel
theorem Lang.langLit241 : Numerics.langLit241 = (((1 : ℕ) % (65536 : ℕ)) * (77 : ℕ)) := by decide +kernel
theorem Lang.langLit240 : Numerics.langLit240 = ((16384 : ℕ) * (4294967297 : ℕ)) := by decide +kernel
theorem Lang.langLit239 : Numerics.langLit239 = ((20480 : ℕ) <<< (32 : ℕ)) := by decide +kernel
theorem Lang.langLit238 : Numerics.langLit238 = ((8192 : ℕ) + ((2 : ℕ) ^ (33 : ℕ))) := by decide +kernel
theorem Lang.langLit237 : Numerics.langLit237 = (((2 : ℕ) ^ (41 : ℕ)) + ((2 : ℕ) ^ (27 : ℕ))) := by decide +kernel
theorem Lang.langLit236 : Numerics.langLit236 = ((((2 : ℕ) ^ (37 : ℕ)) + ((2 : ℕ) ^ (16 : ℕ))) - ((2 : ℕ) ^ (33 : ℕ))) := by decide +kernel
theorem Lang.langLit235 : Numerics.langLit235 = (((2 : ℕ) ^ (31 : ℕ)) + ((2 : ℕ) ^ (14 : ℕ))) := by decide +kernel
theorem Lang.langLit234 : Numerics.langLit234 = (((0 : ℕ) % (65536 : ℕ)) * (77 : ℕ)) := by decide +kernel
theorem Lang.langLit233 : Numerics.langLit233 = ((13 : ℕ) + (3 : ℕ)) := by decide +kernel
theorem Lang.langLit232 : Numerics.langLit232 = ((13 : ℕ) + (2 : ℕ)) := by decide +kernel
theorem Lang.langLit231 : Numerics.langLit231 = ((13 : ℕ) + (1 : ℕ)) := by decide +kernel
theorem Lang.langLit230 : Numerics.langLit230 = ((13 : ℕ) + (0 : ℕ)) := by decide +kernel
theorem Lang.langLit229 : Numerics.langLit229 = ((1 : ℕ) + ((3 : ℕ) % (2 : ℕ))) := by decide +kernel
theorem Lang.langLit228 : Numerics.langLit228 = ((28 : ℕ) + (3 : ℕ)) := by decide +kernel
theorem Lang.langLit227 : Numerics.langLit227 = ((1 : ℕ) + ((2 : ℕ) % (2 : ℕ))) := by decide +kernel
theorem Lang.langLit226 : Numerics.langLit226 = ((28 : ℕ) + (2 : ℕ)) := by decide +kernel
theorem Lang.langLit225 : Numerics.langLit225 = ((1 : ℕ) + ((1 : ℕ) % (2 : ℕ))) := by decide +kernel
theorem Lang.langLit224 : Numerics.langLit224 = ((28 : ℕ) + (1 : ℕ)) := by decide +kernel
theorem Lang.langLit223 : Numerics.langLit223 = ((1 : ℕ) + ((0 : ℕ) % (2 : ℕ))) := by decide +kernel
theorem Lang.langLit222 : Numerics.langLit222 = ((28 : ℕ) + (0 : ℕ)) := by decide +kernel
theorem Lang.langLit221 : Numerics.langLit221 = ((256 : ℕ) - (1 : ℕ)) := by decide +kernel
theorem Lang.langLit220 : Numerics.langLit220 = (((2 : ℕ) ^ (20 : ℕ)) - ((256 : ℕ) / (2 : ℕ))) := by decide +kernel
theorem Lang.langLit219 : Numerics.langLit219 = (((2 : ℕ) ^ (48 : ℕ)) + ((2 : ℕ) ^ (27 : ℕ))) := by decide +kernel
theorem Lang.langLit218 : Numerics.langLit218 = ((2048 : ℕ) - (1 : ℕ)) := by decide +kernel
theorem Lang.langLit217 : Numerics.langLit217 = ((2048 : ℕ) - ((2048 : ℕ) / (2 : ℕ))) := by decide +kernel
theorem Lang.langLit216 : Numerics.langLit216 = (((2 : ℕ) ^ (20 : ℕ)) + (256 : ℕ)) := by decide +kernel
theorem Lang.langLit215 : Numerics.langLit215 = (((2 : ℕ) ^ (33 : ℕ)) - ((2 : ℕ) ^ (20 : ℕ))) := by decide +kernel
theorem Lang.langLit214 : Numerics.langLit214 = ((((2 : ℕ) ^ (62 : ℕ)) + ((2 : ℕ) ^ (41 : ℕ))) + ((2 : ℕ) ^ (20 : ℕ))) := by decide +kernel
theorem Lang.langLit213 : Numerics.langLit213 = ((63 : ℕ) - ((4 : ℕ) * ((7 : ℕ) - (6 : ℕ)))) := by decide +kernel
theorem Lang.langLit212 : Numerics.langLit212 = ((63 : ℕ) - ((4 : ℕ) * ((7 : ℕ) - (5 : ℕ)))) := by decide +kernel
theorem Lang.langLit211 : Numerics.langLit211 = ((63 : ℕ) - ((4 : ℕ) * ((7 : ℕ) - (4 : ℕ)))) := by decide +kernel
theorem Lang.langLit210 : Numerics.langLit210 = ((63 : ℕ) - ((4 : ℕ) * ((7 : ℕ) - (3 : ℕ)))) := by decide +kernel
theorem Lang.langLit209 : Numerics.langLit209 = ((63 : ℕ) - ((4 : ℕ) * ((7 : ℕ) - (2 : ℕ)))) := by decide +kernel
theorem Lang.langLit208 : Numerics.langLit208 = ((63 : ℕ) - ((4 : ℕ) * ((7 : ℕ) - (1 : ℕ)))) := by decide +kernel
theorem Lang.langLit207 : Numerics.langLit207 = ((63 : ℕ) - ((4 : ℕ) * ((7 : ℕ) - (0 : ℕ)))) := by decide +kernel
theorem Lang.langLit206 : Numerics.langLit206 = ((63 : ℕ) * (281479271743489 : ℕ)) := by decide +kernel
theorem Lang.langLit205 : Numerics.langLit205 = ((64 : ℕ) * (281479271743489 : ℕ)) := by decide +kernel
theorem Lang.langLit204 : Numerics.langLit204 = ((448 : ℕ) * (281479271743489 : ℕ)) := by decide +kernel
theorem Lang.langLit203 : Numerics.langLit203 = ((8191 : ℕ) * (281479271743489 : ℕ)) := by decide +kernel
theorem Lang.langLit202 : Numerics.langLit202 = (((2 : ℕ) ^ (64 : ℕ)) - (2 : ℕ)) := by decide +kernel
theorem Lang.langLit201 : Numerics.langLit201 = (((3 : ℕ) / (2 : ℕ)) % (2 : ℕ)) := by decide +kernel
theorem Lang.langLit200 : Numerics.langLit200 = (((2 : ℕ) / (2 : ℕ)) % (2 : ℕ)) := by decide +kernel
theorem Lang.langLit199 : Numerics.langLit199 = (((1 : ℕ) / (2 : ℕ)) % (2 : ℕ)) := by decide +kernel
theorem Lang.langLit198 : Numerics.langLit198 = (((0 : ℕ) / (2 : ℕ)) % (2 : ℕ)) := by decide +kernel
theorem Lang.langLit197 : Numerics.langLit197 = (((2 : ℕ) ^ (21 : ℕ)) * (0 : ℕ)) := by decide +kernel
theorem Lang.langLit196 : Numerics.langLit196 = (((77 : ℕ) - (3 : ℕ)) + (3 : ℕ)) := by decide +kernel

-- Left out here: 32 repetitive declarations (langLit195, langLit194, langLit193, …, langLit164).
theorem Lang.langLit163 : Numerics.langLit163 = ((24 : ℕ) + ((3 : ℕ) * ((11 : ℕ) - (1 : ℕ)))) := by decide +kernel

-- Left out here: 25 repetitive declarations (langLit162, langLit161, langLit160, …, langLit138).
theorem Lang.langLit137 : Numerics.langLit137 = (((17 : ℕ) * ((2 : ℕ) ^ (34 : ℕ))) - ((2 : ℕ) ^ (20 : ℕ))) := by decide +kernel

-- Left out here: 42 repetitive declarations (langLit136, langLit135, langLit134, …, langLit95).
theorem Lang.langLit94 : Numerics.langLit94 = (((6 : ℕ) + (((2 : ℕ) + (1 : ℕ)) % (3 : ℕ))) % (3 : ℕ)) := by decide +kernel
theorem Lang.langLit93 : Numerics.langLit93 = (((6 : ℕ) + (((2 : ℕ) + (1 : ℕ)) % (3 : ℕ))) / (3 : ℕ)) := by decide +kernel

-- Left out here: 16 repetitive declarations (langLit92, langLit91, langLit90, …, langLit77).
theorem Lang.langLit76 : Numerics.langLit76 = (((2 : ℕ) ^ (40 : ℕ)) - ((9 : ℕ) * ((2 : ℕ) ^ (28 : ℕ)))) := by decide +kernel

-- Left out here: 39 repetitive declarations (langLit75, langLit74, langLit73, …, langLit37).
theorem Lang.langLit36 : Numerics.langLit36 = ((2 : ℕ) ^ (49 : ℕ)) := by decide +kernel
theorem Lang.langLit35 : Numerics.langLit35 = ((2 : ℕ) ^ (33 : ℕ)) := by decide +kernel
theorem Lang.langLit34 : Numerics.langLit34 = ((2 : ℕ) ^ (17 : ℕ)) := by decide +kernel
theorem Lang.langLit33 : Numerics.langLit33 = ((2 : ℕ) ^ (48 : ℕ)) := by decide +kernel
theorem Lang.langLit32 : Numerics.langLit32 = ((2 : ℕ) ^ (32 : ℕ)) := by decide +kernel
theorem Lang.langLit31 : Numerics.langLit31 = ((2 : ℕ) ^ (37 : ℕ)) := by decide +kernel
theorem Lang.langLit30 : Numerics.langLit30 = ((2 : ℕ) ^ (41 : ℕ)) := by decide +kernel
theorem Lang.langLit29 : Numerics.langLit29 = ((2 : ℕ) ^ (40 : ℕ)) := by decide +kernel
theorem Lang.langLit28 : Numerics.langLit28 = ((64 : ℕ) >>> (6 : ℕ)) := by decide +kernel
theorem Lang.langLit27 : Numerics.langLit27 = ((64 : ℕ) >>> (5 : ℕ)) := by decide +kernel
theorem Lang.langLit26 : Numerics.langLit26 = ((64 : ℕ) >>> (4 : ℕ)) := by decide +kernel
theorem Lang.langLit25 : Numerics.langLit25 = ((64 : ℕ) >>> (3 : ℕ)) := by decide +kernel
theorem Lang.langLit24 : Numerics.langLit24 = ((64 : ℕ) >>> (2 : ℕ)) := by decide +kernel
theorem Lang.langLit23 : Numerics.langLit23 = ((64 : ℕ) >>> (1 : ℕ)) := by decide +kernel
theorem Lang.langLit22 : Numerics.langLit22 = ((64 : ℕ) >>> (0 : ℕ)) := by decide +kernel
theorem Lang.langLit21 : Numerics.langLit21 = ((1 : ℕ) + ((32 : ℕ) * (1 : ℕ))) := by decide +kernel
theorem Lang.langLit20 : Numerics.langLit20 = ((1 : ℕ) + ((32 : ℕ) * (0 : ℕ))) := by decide +kernel
theorem Lang.langLit19 : Numerics.langLit19 = ((2 : ℕ) ^ (27 : ℕ)) := by decide +kernel
theorem Lang.langLit18 : Numerics.langLit18 = ((2 : ℕ) ^ (60 : ℕ)) := by decide +kernel
theorem Lang.langLit17 : Numerics.langLit17 = ((2 : ℕ) ^ (29 : ℕ)) := by decide +kernel
theorem Lang.langLit16 : Numerics.langLit16 = ((21 : ℕ) * ((2 : ℕ) ^ (32 : ℕ))) := by decide +kernel
theorem Lang.langLit15 : Numerics.langLit15 = ((2 : ℕ) ^ (16 : ℕ)) := by decide +kernel
theorem Lang.langLit14 : Numerics.langLit14 = ((2 : ℕ) ^ (30 : ℕ)) := by decide +kernel
theorem Lang.langLit13 : Numerics.langLit13 = ((3 : ℕ) + (2 : ℕ)) := by decide +kernel
theorem Lang.langLit12 : Numerics.langLit12 = ((3 : ℕ) + (1 : ℕ)) := by decide +kernel
theorem Lang.langLit11 : Numerics.langLit11 = ((2 : ℕ) ^ (28 : ℕ)) := by decide +kernel
theorem Lang.langLit10 : Numerics.langLit10 = ((2 : ℕ) ^ (36 : ℕ)) := by decide +kernel
theorem Lang.langLit9 : Numerics.langLit9 = ((1 : ℕ) + ((2 : ℕ) ^ (36 : ℕ))) := by decide +kernel
theorem Lang.langLit8 : Numerics.langLit8 = ((2 : ℕ) ^ (22 : ℕ)) := by decide +kernel
theorem Lang.langLit7 : Numerics.langLit7 = ((2 : ℕ) ^ (15 : ℕ)) := by decide +kernel
theorem Lang.langLit6 : Numerics.langLit6 = ((0 : ℕ) + (2 : ℕ)) := by decide +kernel
theorem Lang.langLit5 : Numerics.langLit5 = ((0 : ℕ) + (1 : ℕ)) := by decide +kernel
theorem Lang.langLit4 : Numerics.langLit4 = ((2 : ℕ) ^ (12 : ℕ)) := by decide +kernel
theorem Lang.langLit3 : Numerics.langLit3 = ((2 : ℕ) ^ (25 : ℕ)) := by decide +kernel
theorem Lang.langLit2 : Numerics.langLit2 = ((2 : ℕ) ^ (23 : ℕ)) := by decide +kernel
theorem Lang.langLit1 : Numerics.langLit1 = ((2 : ℕ) ^ (24 : ℕ)) := by decide +kernel
theorem Lang.langLit0 : Numerics.langLit0 = ((2 : ℕ) ^ (31 : ℕ)) := by decide +kernel
theorem Lang.langOne (x : ℕ) : x / Numerics.langOne = x := x.div_one
theorem Lang.guard1 (T : (ℕ → ℕ → ℕ → ℕ → ℕ)) (i x0 x1 x2 x3) : (if x0 < i then T x0 x1 x2 x3 else (Numerics.langZero : ℕ)) = Lang.past T i x0 x1 x2 x3 := by
  rw [Lang.past]; /-> ⊢ (if x0 < i then T x0 x1 x2 x3 else Numerics.langZero) = (if x0 < i then T x0 else 0) x1 x2 x3 -/ split_ifs <;> simp [Numerics.langZero]

-- Left out here: 192 repetitive declarations (guard0, sadd_eq, bword_eq, …, ror1v100_rule).
namespace SP.Cusp
open Finset _root_.Src

@[simp] theorem sums_zero (n f) : cuSums n f 0 = 0 := Lang.fix_eq ..

theorem sums_succ (n f i) : cuSums n f (i + 1) = cuSums n f i + f i := (Lang.fix_eq ..).trans (by simp [cuSums])

theorem sums_eq (n f i) : cuSums n f i = ∑ j ∈ range i, f j := by
  induction i <;> simp [sums_succ, sum_range_succ, *]

theorem sums_mono (n f) : Monotone (cuSums n f) := monotone_nat_of_le_succ (by simp [sums_succ])

theorem sum_sums {α} [AddCommMonoid α] (n f m) (G : ℕ → α) :
    ∑ x ∈ range (cuSums n f m), G x = ∑ i ∈ range m, ∑ y ∈ range (f i), G (cuSums n f i + y) := by
  induction m with
  | zero => simp
  | succ m ih => rw [sums_succ, sum_range_add, ih, sum_range_succ]

theorem lt_bits : ∀ n, n < 2 ^ cuBits n := Lang.fix_induction (fun n b => n < 2 ^ b) fun S n h => by
  split
  · omega
  · have := h (n / 2) (by omega); omega

variable {n i x : ℕ} {f : ℕ → ℕ}

theorem find_eq (m : Monotone f) (hi : i < n) (h : f i ≤ x ∧ x < f (i + 1)) : cuFind n f x = i := …  -- left out, as it's proved elsewhere

theorem owner_eq (m : Monotone f) (f0 : f 0 = 0) (hi : i < n) (h : f i ≤ x ∧ x < f (i + 1)) : cuOwner n f x = i := by
  refine Lang.fix_induction (fun x j => ∀ i < n, f i ≤ x ∧ x < f (i + 1) → j = i) (fun S x H i hi h => ?_) x i hi h
  --> hi✝ : i✝ < n;  h✝ : f i✝ ≤ x✝ ∧ x✝ < f (i✝ + 1);  S : ℕ → ℕ
  --> H : ∀ j < x, ∀ i < n, f i ≤ j ∧ j < f (i + 1) → S j = i
  --> ⊢ (have i := if x = 0 then 0 else S (x - 1); if x < f (i + 1) then i else if x < f (i + 2) then i + 1 else cuFind n f x) = i
  extract_lets j
  --> j : ℕ  ⊢ (if x < f (j + 1) then j else if x < f (j + 2) then j + 1 else cuFind n f x) = i
  have : j ≤ i := by
    rcases x with _ | x
    --> h✝ : f i✝ ≤ x ∧ x < f (i✝ + 1);  H : ∀ j < 0, ∀ i < n, f i ≤ j ∧ j < f (i + 1) → S j = i
    --> h : f i ≤ 0 ∧ 0 < f (i + 1)
    · simp [j]
    --> H : ∀ j < x + 1, ∀ i < n, f i ≤ j ∧ j < f (i + 1) → S j = i;  h : f i ≤ x + 1 ∧ x + 1 < f (i + 1)
    obtain ⟨k, a, b⟩ := Nat.exists_not_and_succ_of_not_zero_of_exists (p := (x < f ·)) (by omega) ⟨i + 1, by omega⟩
    --> k : ℕ;  a : ¬x < f k;  b : x < f (k + 1)
    have := @m (i + 1) k
    --> this : i + 1 ≤ k → f (i + 1) ≤ f k
    simp [j, H x x.lt_succ_self k (by omega) (by omega)]; /-> ⊢ k ≤ i -/ omega
  rw [find_eq m hi h]
  --> ⊢ (if x < f (j + 1) then j else if x < f (j + 2) then j + 1 else i) = i
  have := @m (j + 1) i; have := @m (j + 2) i; have := @m (i + 1) (j + 1)
  --> this✝¹ : j + 1 ≤ i → f (j + 1) ≤ f i;  this✝ : j + 2 ≤ i → f (j + 2) ≤ f i
  --> this : i + 1 ≤ j + 1 → f (i + 1) ≤ f (j + 1)
  split_ifs <;> omega

theorem find_sums (hi : i < n) (h : x < f i) : cuFind n (cuSums n f) (cuSums n f i + x) = i :=
  find_eq (sums_mono n f) hi (by rw [sums_succ]; omega)

theorem run_induction {r} (P : ℕ → ℕ → Prop) (H : ∀ (T : ℕ → ℕ) i, (∀ j < i, 0 < j → P j (T j)) → P i (r T i)) : ∀ i, 0 < i → P i (cuRun n r i) :=
  Lang.fix_induction (fun i x => 0 < i → P i x) fun S i h i0 => by
    --> ⊢ P i (have «at» := fun p => S (i - 1 - (i - 1 - p)); if i = 0 then 0 else r «at» i)
    simp only [i0.ne', if_false]
    --> ⊢ P i (r (fun p => S (i - 1 - (i - 1 - p))) i)
    exact H _ i fun j l => (show i - 1 - (i - 1 - j) = j by omega).symm ▸ h j l

end SP.Cusp

end

section -- Cusp.Sound



/-! The DP is sound for any path. -/

namespace SP.Cusp
open Finset _root_.Src

/-- The potential of column `n` at scale `z`. -/
noncomputable def pot (E : CuGame) (z n : ℕ) (a q : ℝ) : ℝ :=
  2 * z * (E.lam (n * z) * ((n + 1) * a - q) + E.lam ((n + 1) * z) * (q - n * a))

/-- `on z a u q F`: in the units of scale `z`, the path has the height `q` and the slope `u` at `a`, and will gain `F` more than if it went straight on.
`due g` is the penalty at the sites from `g` on. -/
structure Path (E : CuGame) (due : ℕ → ℝ) (gain : ℝ) where
  on : ℕ → ℝ → ℝ → ℝ → ℝ → Prop
  lam : Antitone E.lam
  anti : Antitone due
  due0 (g) : 0 ≤ due g
  w0 (g) : 0 < E.w g ∧ E.v g ≤ E.w g
  mono : Monotone fun g => (E.v g : ℝ) / E.w g
  start (z) : on z 0 0 0 gain
  scale {z a u q F} : on (2 * z) a u q F ↔ on z (2 * a) (2 * u) (4 * q) F
  exit {z n : ℕ} {a u q F b} : 0 < z → on z a u q F → n ≤ u → u ≤ n + 1 → a ≤ b → ∃ a' u' q' F', on z a' u' q' F' ∧ a ≤ a' ∧ a' ≤ b ∧ u ≤ u' ∧ u' ≤ n + 1 ∧
    n * (a' - a) ≤ q' - q ∧ q' - q ≤ (n + 1) * (a' - a) ∧ F + pot E z n a q ≤ F' + pot E z n a' q' ∧ (a' = b ∨ u' = n + 1)
  bound {z n : ℕ} {a u q F} : on z a u q F → n ≤ u → a * z ≤ E.R → F ≤ 2 * E.lam (n * z) * (E.R - a * z) ∧ q * z * z + n * z * (E.R - a * z) ≤ E.c ∧ 0 ≤ q * z * z
  pay {z n g k x y : ℕ} {a u q F} : on z a u q F → a * z = E.R * (E.v g / E.w g) → n ≤ u → u ≤ n + 1 → E.allows g k (n * z) ((n + 1) * z) = 1 →
    x ≤ q * z * z → q * z * z ≤ y → E.pay g k x y + due (g + 1) ≤ due g

variable {E : CuGame} {due : ℕ → ℝ} {gain : ℝ} (Γ : Path E due gain)

include Γ in
theorem Path.le_R (g) : E.R * (E.v g / E.w g : ℝ) ≤ E.R := mul_le_of_le_one_right (by simp) (div_le_one_of_le₀ (mod_cast (Γ.w0 g).2) (by simp))

theorem sub_le (x y : ℕ) : (x - y : ℝ) ≤ (x - y : ℕ) := sub_le_iff_le_add.2 (mod_cast le_tsub_add)

def Valid (z j n g m x : ℕ) : Prop := ∀ a u q F, Γ.on z a u q F → 0 < z → a * z ≤ E.R * (E.v g / E.w g) →
  j ≤ a ∧ a ≤ j + 1 ∧ n ≤ u ∧ u ≤ n + 1 → m ≤ q + n * (j + 1 - a) → q + n * (j + 1 - a) ≤ m + 1 → 2 ^ 60 + F + pot E z n a q - due g ≤ x

theorem link_le {x A B p h w : ℕ} {t : ℝ} (a : p - h - w ≤ t) (b : t ≤ p - h) : x + (A - B) * t ≤ cuLink x A B p h w := by
  have : x + A * p + B * h + (B - A) * w ≤ cuLink x A B p h w + (B * p + A * h) := le_tsub_add
  have c : B ≤ B - A + A := le_tsub_add
  generalize B - A = d at *
  --> d : ℕ;  this : x + A * p + B * h + d * w ≤ cuLink x A B p h w + (B * p + A * h);  c : B ≤ d + A
  rify at this c
  --> this : ↑x + ↑A * ↑p + ↑B * ↑h + ↑d * ↑w ≤ ↑(cuLink x A B p h w) + (↑B * ↑p + ↑A * ↑h)
  --> c : ↑B ≤ ↑d + ↑A
  nlinarith [d.cast_nonneg (α := ℝ)]

theorem cover {t : ℝ} {m : ℕ} (k : ℕ) (a : m ≤ t) (b : t ≤ m + k + 1) : ∃ i ≤ k, m + i ≤ t ∧ t ≤ m + i + 1 := by
  induction k with
  --> b : t ≤ ↑m + ↑0 + 1  ⊢ ∃ i ≤ 0, ↑m + ↑i ≤ t ∧ t ≤ ↑m + ↑i + 1
  | zero => exact ⟨0, by simp_all⟩
  | succ k ih =>
    --> ih : t ≤ ↑m + ↑k + 1 → ∃ i ≤ k, ↑m + ↑i ≤ t ∧ t ≤ ↑m + ↑i + 1;  b : t ≤ ↑m + ↑(k + 1) + 1
    --> ⊢ ∃ i ≤ k + 1, ↑m + ↑i ≤ t ∧ t ≤ ↑m + ↑i + 1
    obtain h | h := le_total t (m + k + 1)
    --> h : t ≤ ↑m + ↑k + 1
    · obtain ⟨i, c, d⟩ := ih h; /-> i : ℕ;  c : i ≤ k;  d : ↑m + ↑i ≤ t ∧ t ≤ ↑m + ↑i + 1 -/ exact ⟨i, by omega, d⟩
    --> h : ↑m + ↑k + 1 ≤ t
    · exact ⟨_, le_rfl, by push_cast; linarith, b⟩

section
variable (l : Antitone E.lam)
include l

theorem mass_eq (z j n g) : (E.mass ⟨z, j, n, g⟩ : ℝ) = z * (E.lam (n * z) - E.lam ((n + 1) * z)) := by
  rw [CuGame.mass, Nat.cast_mul, Nat.cast_sub (l (by gcongr; /-> ⊢ { z := z, j := j, n := n, g := g }.n ≤ { z := z, j := j, n := n, g := g }.n + 1 -/ simp))]

theorem pot_half (z j j' n g : ℕ) {f} (h : f ≤ 1) (a q : ℝ) : pot E z (2 * n + f) (2 * a) (4 * q) =
    pot E (2 * z) n a q + ((2 * E.mass ⟨z, j, 2 * n + f, g⟩ : ℕ) - (E.mass ⟨2 * z, j', n, g⟩ / 2 : ℕ)) * (4 * ((n + f) * a - q)) := by
  rw [Nat.cast_div_charZero (by simp [CuGame.mass, mul_assoc])]
  --> ⊢ pot E z (2 * n + f) (2 * a) (4 * q) = pot E (2 * z) n a q + (… - ↑(E.mass …) / ↑2) * (4 * ((↑n + ↑f) * a - q))
  interval_cases f <;> push_cast [mass_eq l, pot] <;> ring_nf
end

variable {Γ} {z j n g m x y : ℕ}

theorem Valid.mono {g'} (h : Valid Γ z j n g' m x) (l : g ≤ g') (k : x ≤ y) : Valid Γ z j n g m y := fun a u q F o z0 s b c d => by
  --> ⊢ 2 ^ 60 + F + pot E z n a q - due g ≤ ↑y
  grw [← Γ.anti l, ← k]
  --> ⊢ 2 ^ 60 + F + pot E z n a q - due g' ≤ ↑x
  exact h a u q F o z0 (s.trans (by gcongr _ * ?_; exact Γ.mono l)) b c d

theorem valid_bound (h : E.c + n * (j + 1) * z * z < (m * z + n * E.R) * z ∨
    x = cuLink (2 ^ 60 + 2 * E.R * E.lam (n * z)) (2 * E.mass ⟨z, j, n, g⟩) 0 (n * (j + 1)) m 1) : Valid Γ z j n g m x := fun a u q F o z0 s b c d => by
  --> ⊢ 2 ^ 60 + F + pot E z n a q - due g ≤ ↑x
  have := Γ.bound o b.2.2.1 (s.trans (Γ.le_R g))
  --> this : F ≤ 2 * ↑(E.lam (n * z)) * (↑E.R - a * ↑z) ∧ q * ↑z * ↑z + ↑n * ↑z * (↑E.R - a * ↑z) ≤ ↑E.c ∧ 0 ≤ q * ↑z * ↑z
  obtain h | rfl := h
  --> h : E.c + n * (j + 1) * z * z < (m * z + n * E.R) * z
  · rify at h; grw [c] at h; /-> h : ↑E.c + ↑n * (↑j + 1) * ↑z * ↑z < ((q + ↑n * (↑j + 1 - a)) * ↑z + ↑n * ↑E.R) * ↑z -/ linarith
  --> ⊢ 2 ^ 60 + F + pot E z n a q - due g ≤ ↑(cuLink (2 ^ 60 + 2 * E.R * E.lam (n * z)) (2 * E.mass { z := z, j := j, n := n, g := g }) 0 (n * (j + 1)) m 1)
  · refine le_trans ?_ (link_le (t := n * a - q) ?_ ?_) <;> push_cast [mass_eq Γ.lam, pot] <;> linarith [Γ.due0 g]

theorem valid_ghost {k} (h : ∀ i ≤ k, Valid Γ (2 * z) (j / 2) (n / 2) g (y + i) x)
    (e : y = (m + 2 * (n / 2) * (1 - j % 2) - n % 2) / 4) (e' : k = (m + 2 * (n / 2) * (1 - j % 2)) / 4 - y) :
    Valid Γ z j n g m (cuLink x (2 * E.mass ⟨z, j, n, g⟩) (E.mass ⟨2 * z, j / 2, n / 2, g⟩ / 2) ((n + n % 2) * (j + 1)) m (1 + n % 2)) := by
  intro a u q F o z0 s b c d
  --> a u q F : ℝ;  o : Γ.on z a u q F;  z0 : 0 < z;  s : a * ↑z ≤ ↑E.R * (↑(E.v g) / ↑(E.w g))
  --> b : ↑j ≤ a ∧ a ≤ ↑j + 1 ∧ ↑n ≤ u ∧ u ≤ ↑n + 1;  c : ↑m ≤ q + ↑n * (↑j + 1 - a)
  --> d : q + ↑n * (↑j + 1 - a) ≤ ↑m + 1  ⊢ 2 ^ 60 + F + pot E z n a q - due g ≤ ↑…
  obtain ⟨a, u, q, rfl, rfl, rfl⟩ : ∃ a' u' q', a = 2 * a' ∧ u = 2 * u' ∧ q = 4 * q' := ⟨a / 2, u / 2, q / 4, by grind⟩
  --> ⊢ 2 ^ 60 + F + pot E z n (2 * a) (4 * q) - due g ≤ …
  have : n = 2 * (n / 2) + n % 2 ∧ n % 2 ≤ 1 ∧ j + (1 - j % 2) = 2 * (j / 2) + 1 ∧ 1 - j % 2 ≤ 1 := by omega
  generalize n / 2 = N, n % 2 = f, 1 - j % 2 = r, j / 2 = J at *
  --> N f r J : ℕ;  h : ∀ i ≤ k, Valid Γ (2 * z) J N g (y + i) x;  e : y = (m + 2 * N * r - f) / 4
  --> e' : k = (m + 2 * N * r) / 4 - y;  this : n = 2 * N + f ∧ f ≤ 1 ∧ j + r = 2 * J + 1 ∧ r ≤ 1
  --> ⊢ … ≤ ↑(cuLink x … (E.mass { z := 2 * z, j := J, n := N, g := g } / 2) ((n + f) * (j + 1)) m (1 + f))
  obtain ⟨rfl, hf, hj, hr⟩ := this
  --> b : ↑j ≤ 2 * a ∧ 2 * a ≤ ↑j + 1 ∧ ↑(2 * N + f) ≤ 2 * u ∧ 2 * u ≤ ↑(2 * N + f) + 1
  --> c : ↑m ≤ 4 * q + ↑(2 * N + f) * (↑j + 1 - 2 * a)
  --> d : 4 * q + ↑(2 * N + f) * (↑j + 1 - 2 * a) ≤ ↑m + 1;  hf : f ≤ 1;  hj : j + r = 2 * J + 1
  --> hr : r ≤ 1
  --> ⊢ 2 ^ 60 + F + pot E z (2 * N + f) (2 * a) (4 * q) - due g ≤ ↑(cuLink x (2 * E.mass { z := z, j := j, n := 2 * N + f, g := g }) … ((2 * N + f + f) * (j + 1)) m (1 + f))
  replace e' : m + 2 * N * r ≤ 4 * (y + k) + 3 := by omega
  replace e : y = 0 ∨ 4 * y + f ≤ m + 2 * N * r := by omega
  rw [pot_half Γ.lam z j J N g hf]
  --> ⊢ 2 ^ 60 + F + (pot E (2 * z) N a q + (↑… - ↑…) * (4 * ((↑N + ↑f) * a - q))) - due g ≤ ↑(cuLink x (2 * E.mass { z := z, j := j, n := 2 * N + f, g := g }) (E.mass { z := 2 * z, j := J, n := N, g := g } / 2) ((2 * N + f + f) * (j + 1)) m (1 + f))
  have q0 := (Γ.bound o b.2.2.1 (s.trans (Γ.le_R g))).2.2
  --> q0 : 0 ≤ 4 * q * ↑z * ↑z
  simp [z0] at q0
  --> q0 : 0 ≤ q
  rify at hf hj hr e e' b c d
  --> hf : ↑f ≤ 1;  hj : ↑j + ↑r = 2 * ↑J + 1;  hr : ↑r ≤ 1;  e : ↑y = 0 ∨ 4 * ↑y + ↑f ≤ ↑m + 2 * ↑N * ↑r
  --> e' : ↑m + 2 * ↑N * ↑r ≤ 4 * (↑y + ↑k) + 3
  --> b : ↑j ≤ 2 * a ∧ 2 * a ≤ ↑j + 1 ∧ 2 * ↑N + ↑f ≤ 2 * u ∧ 2 * u ≤ 2 * ↑N + ↑f + 1
  --> c : ↑m ≤ 4 * q + (2 * ↑N + ↑f) * (↑j + 1 - 2 * a)
  --> d : 4 * q + (2 * ↑N + ↑f) * (↑j + 1 - 2 * a) ≤ ↑m + 1
  have f0 := f.cast_nonneg (α := ℝ); have r0 := r.cast_nonneg (α := ℝ); have N0 := N.cast_nonneg (α := ℝ)
  --> f0 : 0 ≤ ↑f;  r0 : 0 ≤ ↑r;  N0 : 0 ≤ ↑N
  obtain ⟨b1, b2, b3, b4⟩ := b
  --> b1 : ↑j ≤ 2 * a;  b2 : 2 * a ≤ ↑j + 1;  b3 : 2 * ↑N + ↑f ≤ 2 * u;  b4 : 2 * u ≤ 2 * ↑N + ↑f + 1
  have : 0 ≤ f * (j + 1 - 2 * a) ∧ f * (j + 1 - 2 * a) ≤ f * 1 ∧ 0 ≤ N * (J + 1 - a) :=
    ⟨mul_nonneg f0 (by linarith), by gcongr; linarith, mul_nonneg N0 (by linarith)⟩
  have hN := congrArg ((N : ℝ) * ·) hj
  --> hN : ↑N * (↑j + ↑r) = ↑N * (2 * ↑J + 1)
  obtain ⟨i, hi, u1, u2⟩ := cover (t := q + N * (J + 1 - a)) (m := y) k (by cases e <;> linarith) (by linarith)
  --> i : ℕ;  hi : i ≤ k;  u1 : ↑y + ↑i ≤ q + ↑N * (↑J + 1 - a);  u2 : q + ↑N * (↑J + 1 - a) ≤ ↑y + ↑i + 1
  have := h i hi a u q F (Γ.scale.2 o) (by omega) (by push_cast; linarith) (by and_intros <;> linarith) (by simpa) (by simpa)
  --> this : 2 ^ 60 + F + pot E (2 * z) N a q - due g ≤ ↑x
  refine le_trans (by linarith) (link_le (t := 4 * ((N + f) * a - q)) ?_ ?_) <;> push_cast <;> linarith

variable (Γ) in
/-- A bound for the paths that stay in the column up to `a`. -/
def Ahead (z j n g m x : ℕ) (a : ℝ) : Prop := ∀ u q F, Γ.on z a u q F → 0 < z → a * z ≤ E.R * (E.v g / E.w g) → n ≤ u ∧ u ≤ n + 1 ∧ j ≤ a ∧ a ≤ j + 1 →
  m ≤ q + n * (j + 1 - a) → q + n * (j + 1 - a) ≤ m + 1 + (a - j) → 2 ^ 60 + F + pot E z n a q - due g ≤ x ∨ Valid Γ z j n g m x

theorem Ahead.mono {a} (h : Ahead Γ z j n g m x a) (k : x ≤ y) : Ahead Γ z j n g m y a := fun u q F o z0 s b c d =>
  (h u q F o z0 s b c d).imp (·.trans (by gcongr)) (·.mono le_rfl k)

theorem ahead_row (h : ∀ i ≤ 1, Valid Γ z (j + 1) n g (m + n + i) x) : Ahead Γ z j n g m x (j + 1) := fun u q F o z0 s b c d => by
  --> ⊢ 2 ^ 60 + F + pot E z n (↑j + 1) q - due g ≤ ↑x ∨ Valid Γ z j n g m x
  obtain ⟨i, hi, u1, u2⟩ := cover 1 c (by simpa using d)
  --> i : ℕ;  hi : i ≤ 1;  u1 : ↑m + ↑i ≤ q + ↑n * (↑j + 1 - (↑j + 1))
  --> u2 : q + ↑n * (↑j + 1 - (↑j + 1)) ≤ ↑m + ↑i + 1
  refine .inl (h i hi _ u q F o z0 s ?_ ?_ ?_) <;> push_cast <;> and_intros <;> linarith

theorem ahead_pool {V : ℕ → ℕ} (H : Ahead Γ z j n g m x (j + 1)) (h : ∀ f ≤ 1, V f = x ∨ z % 2 = 0 ∧ ∀ k < 8, ∃ y, Valid Γ (z / 2) (2 * j + 2) (2 * n + f) g (4 * m + (2 * n + f) + k) y ∧
    cuLink y (E.mass ⟨z, j, n, g⟩ / 2) (2 * E.mass ⟨z / 2, 2 * j + 2, 2 * n + f, g⟩) (4 * (n + f) * (j + 1)) (4 * m + k) 1 ≤ V f) :
    Ahead Γ z j n g m (max (V 0) (V 1)) (j + 1) := fun u q F o z0 s b c d => by
  --> ⊢ 2 ^ 60 + F + pot E z n (↑j + 1) q - due g ≤ ↑(max (V 0) (V 1)) ∨ Valid Γ z j n g m (max (V 0) (V 1))
  obtain ⟨f, hf, u1, u2⟩ := cover (t := 2 * u) (m := 2 * n) 1 (by push_cast; linarith) (by push_cast; /-> ⊢ 2 * u ≤ 2 * ↑n + 1 + 1 -/ linarith)
  --> f : ℕ;  hf : f ≤ 1;  u1 : ↑(2 * n) + ↑f ≤ 2 * u;  u2 : 2 * u ≤ ↑(2 * n) + ↑f + 1
  obtain ⟨k, hk, q1, q2⟩ := cover (t := 4 * q) (m := 4 * m) 7 (by push_cast; linarith) (by push_cast; /-> ⊢ 4 * q ≤ 4 * ↑m + 7 + 1 -/ linarith)
  --> k : ℕ;  hk : k ≤ 7;  q1 : ↑(4 * m) + ↑k ≤ 4 * q;  q2 : 4 * q ≤ ↑(4 * m) + ↑k + 1
  have le : V f ≤ max (V 0) (V 1) := by interval_cases f <;> simp
  obtain e | ⟨e, h⟩ := h f hf
  --> e : V f = x
  · exact H.mono (e ▸ le) u q F o z0 s b c d
  --> e : z % 2 = 0
  --> h : ∀ k < 8, ∃ y, Valid Γ (z / 2) (2 * j + 2) (2 * n + f) g (4 * m + (2 * n + f) + k) y ∧ cuLink y (E.mass { z := z, j := j, n := n, g := g } / 2) (2 * E.mass { z := z / 2, j := 2 * j + 2, n := 2 * n + f, g := g }) (4 * (n + f) * (j + 1)) (4 * m + k) 1 ≤ V f
  obtain ⟨y, h, l⟩ := h k (by omega)
  --> y : ℕ;  h : Valid Γ (z / 2) (2 * j + 2) (2 * n + f) g (4 * m + (2 * n + f) + k) y
  --> l : cuLink y (E.mass { z := z, j := j, n := n, g := g } / 2) (2 * E.mass { z := z / 2, j := 2 * j + 2, n := 2 * n + f, g := g }) (4 * (n + f) * (j + 1)) (4 * m + k) 1 ≤ V f
  obtain ⟨z, rfl⟩ := Nat.dvd_of_mod_eq_zero e
  --> H : Ahead Γ (2 * z) j n g m x (↑j + 1)
  --> h✝¹ : ∀ f ≤ 1, V f = x ∨ 2 * z % 2 = 0 ∧ ∀ k < 8, ∃ y, Valid Γ (2 * z / 2) (2 * j + 2) (2 * n + f) g (4 * m + (2 * n + f) + k) y ∧ cuLink y (E.mass { z := 2 * z, j := j, n := n, g := g } / 2) (2 * E.mass { z := 2 * z / 2, j := 2 * j + 2, n := 2 * n + f, g := g }) (4 * (n + f) * (j + 1)) (4 * m + k) 1 ≤ V f
  --> o : Γ.on (2 * z) (↑j + 1) u q F;  z0 : 0 < 2 * z
  --> s : (↑j + 1) * ↑(2 * z) ≤ ↑E.R * (↑(E.v g) / ↑(E.w g));  e : 2 * z % 2 = 0
  --> h✝ : ∀ k < 8, ∃ y, Valid Γ (2 * z / 2) (2 * j + 2) (2 * n + f) g (4 * m + (2 * n + f) + k) y ∧ cuLink y (E.mass { z := 2 * z, j := j, n := n, g := g } / 2) (2 * E.mass { z := 2 * z / 2, j := 2 * j + 2, n := 2 * n + f, g := g }) (4 * (n + f) * (j + 1)) (4 * m + k) 1 ≤ V f
  --> h : Valid Γ (2 * z / 2) (2 * j + 2) (2 * n + f) g (4 * m + (2 * n + f) + k) y
  --> l : cuLink y (E.mass { z := 2 * z, j := j, n := n, g := g } / 2) (2 * E.mass { z := 2 * z / 2, j := 2 * j + 2, n := 2 * n + f, g := g }) (4 * (n + f) * (j + 1)) (4 * m + k) 1 ≤ V f
  --> ⊢ 2 ^ 60 + F + pot E (2 * z) n (↑j + 1) q - due g ≤ ↑(max (V 0) (V 1)) ∨ Valid Γ (2 * z) j n g m (max (V 0) (V 1))
  rw [show 2 * z / 2 = z by omega] at h l
  --> h : Valid Γ z (2 * j + 2) (2 * n + f) g (4 * m + (2 * n + f) + k) y
  --> l : cuLink y … (2 * E.mass { z := z, j := 2 * j + 2, n := 2 * n + f, g := g }) (4 * (n + f) * (j + 1)) (4 * m + k) 1 ≤ V f
  push_cast at u1 u2 q1 q2 s
  --> u1 : 2 * ↑n + ↑f ≤ 2 * u;  u2 : 2 * u ≤ 2 * ↑n + ↑f + 1;  q1 : 4 * ↑m + ↑k ≤ 4 * q
  --> q2 : 4 * q ≤ 4 * ↑m + ↑k + 1;  s : (↑j + 1) * (2 * ↑z) ≤ ↑E.R * (↑(E.v g) / ↑(E.w g))
  have := h _ _ _ F (Γ.scale.1 o) (by omega) (by linarith) (by push_cast; and_intros <;> linarith) (by push_cast; linarith) (by push_cast; /-> ⊢ 4 * q + (2 * ↑n + ↑f) * (2 * ↑j + 2 + 1 - 2 * (↑j + 1)) ≤ 4 * ↑m + (2 * ↑n + ↑f) + ↑k + 1 -/ linarith)
  --> this : 2 ^ 60 + F + pot E z (2 * n + f) (2 * (↑j + 1)) (4 * q) - due g ≤ ↑y
  rw [pot_half Γ.lam z (2 * j + 2) j n g hf] at this
  --> this : 2 ^ 60 + F + (pot E (2 * z) n (↑j + 1) q + (↑(2 * E.mass { z := z, j := 2 * j + 2, n := 2 * n + f, g := g }) - ↑(E.mass { z := 2 * z, j := j, n := n, g := g } / 2)) * (4 * ((↑n + ↑f) * (↑j + 1) - q))) - due g ≤ ↑y
  left
  --> ⊢ 2 ^ 60 + F + pot E (2 * z) n (↑j + 1) q - due g ≤ ↑(max (V 0) (V 1))
  grw [← le, ← l]
  --> ⊢ … ≤ ↑(cuLink y (E.mass { z := 2 * z, j := j, n := n, g := g } / 2) (2 * E.mass { z := z, j := 2 * j + 2, n := 2 * n + f, g := g }) (4 * (n + f) * (j + 1)) (4 * m + k) 1)
  refine le_trans (by linarith) (link_le (t := 4 * ((n + f) * (j + 1) - q)) ?_ ?_) <;> push_cast <;> linarith

theorem ahead_site {t s} (h : Valid Γ z j n (g + 1) m x) (hn : n ≤ 4096) (hs : E.allows g s (n * z) ((n + 1) * z) = 1) (e : t = m + E.tilt ⟨z, j, n, g⟩) :
    Ahead Γ z j n g m (x - E.pay g s ((t - 4097) * z * z) ((t - 4094) * z * z)) (E.R * (E.v g / E.w g) / z) := fun u q F o z0 s b c d => by
  --> ⊢ 2 ^ 60 + F + pot E z n (↑E.R * (↑(E.v g) / ↑(E.w g)) / ↑z) q - due g ≤ ↑(x - E.pay g s✝ ((t - 4097) * z * z) ((t - 4094) * z * z)) ∨ Valid Γ z j n g m (x - E.pay g s✝ ((t - 4097) * z * z) ((t - 4094) * z * z))
  generalize ha : E.R * (E.v g / E.w g : ℝ) / z = a at *
  --> a : ℝ;  ha : ↑E.R * (↑(E.v g) / ↑(E.w g)) / ↑z = a;  o : Γ.on z a u q F
  --> s : a * ↑z ≤ ↑E.R * (↑(E.v g) / ↑(E.w g));  b : ↑n ≤ u ∧ u ≤ ↑n + 1 ∧ ↑j ≤ a ∧ a ≤ ↑j + 1
  --> c : ↑m ≤ q + ↑n * (↑j + 1 - a);  d : q + ↑n * (↑j + 1 - a) ≤ ↑m + 1 + (a - ↑j)
  --> ⊢ 2 ^ 60 + F + pot E z n a q - due g ≤ … ∨ …
  have w0 := (Γ.w0 g).1
  --> w0 : 0 < E.w g
  rw [div_eq_iff (by positivity)] at ha
  --> ha : ↑E.R * (↑(E.v g) / ↑(E.w g)) = a * ↑z
  have le : j * z * E.w g ≤ E.R * E.v g := by rify; grw [b.2.2.1, ← ha]; field_simp; /-> ⊢ ↑E.R * ↑(E.v g) ≤ ↑E.R * ↑(E.v g) -/ rfl
  have t1 := Nat.floor_le (a := (n + 1) * (a - j)) (mul_nonneg (by positivity) (by linarith))
  --> t1 : ↑⌊(↑n + 1) * (a - ↑j)⌋₊ ≤ (↑n + 1) * (a - ↑j)
  have t2 := Nat.lt_floor_add_one ((n + 1) * (a - j))
  --> t2 : (↑n + 1) * (a - ↑j) < ↑⌊(↑n + 1) * (a - ↑j)⌋₊ + 1
  rw [CuGame.tilt, ← Nat.floor_div_eq_div (K := ℝ), show _ / _ = (n + 1) * (a - j) by push_cast [le]; field_simp at ha ⊢; linarith] at e
  --> e : t = m + (⌊(↑n + 1) * (a - ↑j)⌋₊ + (4096 - { z := z, j := j, n := n, g := g }.n))
  generalize ⌊(n + 1) * (a - j)⌋₊ = k at *
  --> k : ℕ;  e : t = m + (k + (4096 - { z := z, j := j, n := n, g := g }.n))
  --> t1 : ↑k ≤ (↑n + 1) * (a - ↑j);  t2 : (↑n + 1) * (a - ↑j) < ↑k + 1
  have q0 := (Γ.bound o b.1 (s.trans (Γ.le_R g))).2.2
  --> q0 : 0 ≤ q * ↑z * ↑z
  generalize hp : E.pay g _ _ _ = p
  --> p : ℕ;  hp : E.pay g s✝ ((t - 4097) * z * z) ((t - 4094) * z * z) = p
  --> ⊢ 2 ^ 60 + F + pot E z n a q - due g ≤ ↑(x - p) ∨ Valid Γ z j n g m (x - p)
  have : p + due (g + 1) ≤ due g := hp ▸ Γ.pay o ha.symm b.1 b.2.1 hs (by
    --> ⊢ ↑((t - 4097) * z * z) ≤ q * ↑z * ↑z
    obtain h | h : t - 4097 = 0 ∨ t - 4097 + n + 1 = m + k := by simp at e; /-> e : t = m + (k + (4096 - n)) -/ omega
    · simpa [h]
    · rify at h ⊢; gcongr; linarith) (by
    --> ⊢ q * ↑z * ↑z ≤ ↑((t - 4094) * z * z)
    have h : m + k + 2 ≤ t - 4094 + n := by simp at e; omega
    rify at h ⊢; gcongr; /-> h : ↑m + ↑k + 2 ≤ ↑(t - 4094) + ↑n  ⊢ q ≤ ↑(t - 4094) -/ linarith)
  exact .inr fun a u q F o z0 s b c d => by
    --> hs : E.allows g s✝¹ (n * z) ((n + 1) * z) = 1;  ha : ↑E.R * (↑(E.v g) / ↑(E.w g)) = a✝ * ↑z
    --> o✝ : Γ.on z a✝ u✝ q✝ F✝;  s✝ : a✝ * ↑z ≤ ↑E.R * (↑(E.v g) / ↑(E.w g))
    --> b✝ : ↑n ≤ u✝ ∧ u✝ ≤ ↑n + 1 ∧ ↑j ≤ a✝ ∧ a✝ ≤ ↑j + 1;  c✝ : ↑m ≤ q✝ + ↑n * (↑j + 1 - a✝)
    --> d✝ : q✝ + ↑n * (↑j + 1 - a✝) ≤ ↑m + 1 + (a✝ - ↑j);  t1 : ↑k ≤ (↑n + 1) * (a✝ - ↑j)
    --> t2 : (↑n + 1) * (a✝ - ↑j) < ↑k + 1;  q0 : 0 ≤ q✝ * ↑z * ↑z
    --> hp : E.pay g s✝¹ ((t - 4097) * z * z) ((t - 4094) * z * z) = p
    --> b : ↑j ≤ a ∧ a ≤ ↑j + 1 ∧ ↑n ≤ u ∧ u ≤ ↑n + 1;  d : q + ↑n * (↑j + 1 - a) ≤ ↑m + 1
    --> ⊢ 2 ^ 60 + F + pot E z n a q - due g ≤ ↑(x - p)
    linarith [h a u q F o z0 (s.trans (by gcongr _ * ?_; exact Γ.mono g.le_succ)) b c d, sub_le x p]

theorem valid_step {b} (H : Ahead Γ z j n g m x b) (hb : 0 < z → b = min (j + 1 : ℝ) (E.R * (E.v g / E.w g) / z))
    (h : ∀ i ≤ 1, ∃ y, Valid Γ z j (n + 1) g (m + i) y ∧ ∀ t : ℝ, (n + 1) * (j + 1) - (m + i) - 1 ≤ t → t ≤ (n + 1) * (j + 1) - (m + i) →
      y + (2 * E.mass ⟨z, j, n, g⟩ - 2 * E.mass ⟨z, j, n + 1, g⟩) * t ≤ x) : Valid Γ z j n g m x := fun a u q F o z0 s B c d => by
  --> ⊢ 2 ^ 60 + F + pot E z n a q - due g ≤ ↑x
  replace hb (a) : a ≤ b ↔ a ≤ j + 1 ∧ a * z ≤ E.R * (E.v g / E.w g) := by rw [hb z0, le_min_iff, le_div_iff₀ (by simpa)]
  obtain ⟨a', u', q', F', o', a1, a2, u1, u2, q1, q2, l, e⟩ := Γ.exit z0 o B.2.2.1 B.2.2.2 ((hb a).2 ⟨B.2.1, s⟩)
  --> a' u' q' F' : ℝ;  o' : Γ.on z a' u' q' F';  a1 : a ≤ a';  a2 : a' ≤ b;  u1 : u ≤ u';  u2 : u' ≤ ↑n + 1
  --> q1 : ↑n * (a' - a) ≤ q' - q;  q2 : q' - q ≤ (↑n + 1) * (a' - a)
  --> l : F + pot E z n a q ≤ F' + pot E z n a' q';  e : a' = b ∨ u' = ↑n + 1
  obtain ⟨a2, s'⟩ := (hb a').1 a2
  --> a2 : a' ≤ ↑j + 1;  s' : a' * ↑z ≤ ↑E.R * (↑(E.v g) / ↑(E.w g))
  obtain rfl | rfl := e
  --> H : Ahead Γ z j n g m x a'
  --> hb : ∀ (a : ℝ), a ≤ a' ↔ a ≤ ↑j + 1 ∧ a * ↑z ≤ ↑E.R * (↑(E.v g) / ↑(E.w g));  a2 : a' ≤ a'
  · refine (H u' q' F' o' z0 s' ?_ ?_ ?_).elim (by intro; linarith) (· a u q F o z0 s B c d) <;> and_intros <;> linarith
  --> o' : Γ.on z a' (↑n + 1) q' F';  u1 : u ≤ ↑n + 1;  u2 : ↑n + 1 ≤ ↑n + 1
  obtain ⟨i, hi, m1, m2⟩ := cover (t := q' + (n + 1) * (j + 1 - a')) (m := m) 1 (by linarith) (by push_cast; /-> ⊢ q' + (↑n + 1) * (↑j + 1 - a') ≤ ↑m + 1 + 1 -/ linarith)
  --> i : ℕ;  hi : i ≤ 1;  m1 : ↑m + ↑i ≤ q' + (↑n + 1) * (↑j + 1 - a')
  --> m2 : q' + (↑n + 1) * (↑j + 1 - a') ≤ ↑m + ↑i + 1
  obtain ⟨y, v, h⟩ := h i hi
  --> y : ℕ;  v : Valid Γ z j (n + 1) g (m + i) y
  --> h : ∀ (t : ℝ), (↑n + 1) * (↑j + 1) - (↑m + ↑i) - 1 ≤ t → t ≤ (↑n + 1) * (↑j + 1) - (↑m + ↑i) → ↑y + (2 * ↑(E.mass { z := z, j := j, n := n, g := g }) - 2 * ↑(E.mass { z := z, j := j, n := n + 1, g := g })) * t ≤ ↑x
  specialize h ((n + 1) * a' - q') (by linarith) (by linarith)
  --> h : ↑y + … * ((↑n + 1) * a' - q') ≤ ↑x
  specialize v a' _ q' F' o' z0 s' (by push_cast; and_intros <;> linarith) (by simpa) (by simpa)
  --> v : 2 ^ 60 + F' + pot E z (n + 1) a' q' - due g ≤ ↑y
  push_cast [mass_eq Γ.lam, pot] at h v l ⊢
  --> l : F + 2 * ↑z * (↑(E.lam (n * z)) * ((↑n + 1) * a - q) + ↑(E.lam ((n + 1) * z)) * (q - ↑n * a)) ≤ F' + 2 * ↑z * (↑(E.lam (n * z)) * ((↑n + 1) * a' - q') + ↑(E.lam ((n + 1) * z)) * (q' - ↑n * a'))
  --> h : ↑y + (2 * (↑z * (↑(E.lam (n * z)) - ↑(E.lam ((n + 1) * z)))) - 2 * (↑z * (↑(E.lam ((n + 1) * z)) - ↑(E.lam ((n + 1 + 1) * z))))) * ((↑n + 1) * a' - q') ≤ ↑x
  --> v : 2 ^ 60 + F' + 2 * ↑z * (↑(E.lam ((n + 1) * z)) * ((↑n + 1 + 1) * a' - q') + ↑(E.lam ((n + 1 + 1) * z)) * (q' - (↑n + 1) * a')) - due g ≤ ↑y
  --> ⊢ 2 ^ 60 + F + 2 * ↑z * (↑(E.lam (n * z)) * ((↑n + 1) * a - q) + ↑(E.lam ((n + 1) * z)) * (q - ↑n * a)) - due g ≤ ↑x
  linarith

section
variable {G : CuGrid} {T pen : ℕ → ℕ} {c i : ℕ} (hc : G.cell c = ⟨z, j, n, g⟩)
  (H : ∀ {i' d z j n g m k}, i' ≤ i → 0 < cuAt G i' d ⟨z, j, n, g⟩ m k → ∀ h < k, Valid Γ z j n g (m + h) (T (cuAt G i' d ⟨z, j, n, g⟩ m k + h)))
include hc H

theorem valid_halo : Valid Γ z j n g m (cuHalo E G T i c m) := by
  simp only [cuHalo, hc, min_def]
  split_ifs with a b
  --> a : E.c + n * (j + 1) * z * z < (m * z + n * E.R) * z  ⊢ Valid Γ z j n g m 0
  · exact valid_bound (.inl a)
  --> a : ¬E.c + n * (j + 1) * z * z < (m * z + n * E.R) * z
  --> b : 0 < cuAt G i (G.parent c (n / 2)) { z := 2 * z, j := j / 2, n := n / 2, g := g } ((m + 2 * (n / 2) * (1 - j % 2) - n % 2) / 4) ((m + 2 * (n / 2) * (1 - j % 2)) / 4 - (m + 2 * (n / 2) * (1 - j % 2) - n % 2) / 4 + 1)
  --> ⊢ Valid Γ z j n g m (cuLink (2 ^ 60 + 2 * E.R * E.lam (n * z)) (2 * E.mass { z := z, j := j, n := n, g := g }) 0 (n * (j + 1)) m 1)
  any_goals exact valid_bound (.inr rfl)
  --> a : ¬E.c + n * (j + 1) * z * z < (m * z + n * E.R) * z
  --> b : 0 < cuAt G i (G.parent c (n / 2)) { z := 2 * z, j := j / 2, n := n / 2, g := g } ((m + 2 * (n / 2) * (1 - j % 2) - n % 2) / 4) ((m + 2 * (n / 2) * (1 - j % 2)) / 4 - (m + 2 * (n / 2) * (1 - j % 2) - n % 2) / 4 + 1)
  --> ⊢ (long)
  refine valid_ghost (fun i hi => (H le_rfl b i (by omega)).mono le_rfl ?_) rfl rfl
  --> H : ∀ {i' d z j n g m k : ℕ}, i' ≤ i✝ → …;  b : 0 < cuAt G i✝ (G.parent c (n / 2)) … … …
  --> hi : i ≤ (m + 2 * (n / 2) * (1 - j % 2)) / 4 - (m + 2 * (n / 2) * (1 - j % 2) - n % 2) / 4  ⊢ (long)
  obtain rfl | l := hi.eq_or_lt
  --> H : ∀ {i' d z j n g m k : ℕ}, i' ≤ i → …;  b : 0 < cuAt G i (G.parent c (n / 2)) … … …
  --> hi : … ≤ (m + 2 * (n / 2) * (1 - j % 2)) / 4 - (m + 2 * (n / 2) * (1 - j % 2) - n % 2) / 4  ⊢ (long)
  · simp
  --> l : i < (m + 2 * (n / 2) * (1 - j % 2)) / 4 - (m + 2 * (n / 2) * (1 - j % 2) - n % 2) / 4  ⊢ (long)
  · simp [show i = 0 by omega]

theorem valid_pool (h : Ahead Γ z j n g m x (j + 1)) : Ahead Γ z j n g m (cuPool E G T i c m x) (j + 1) := by
  unfold cuPool
  rw [hc]
  extract_lets X A V
  --> X : CuCell;  A : ℕ;  V : ℕ → ℕ  ⊢ Ahead Γ z j n g m (max (V 0) (V 1)) (↑j + 1)
  refine ahead_pool h fun f _ => ?_
  --> f : ℕ;  x✝ : f ≤ 1
  --> ⊢ V f = x ∨ z % 2 = 0 ∧ ∀ k < 8, ∃ y, Valid Γ (z / 2) (2 * j + 2) (2 * n + f) g (4 * m + (2 * n + f) + k) y ∧ cuLink y (E.mass { z := z, j := j, n := n, g := g } / 2) (2 * E.mass { z := z / 2, j := 2 * j + 2, n := 2 * n + f, g := g }) (4 * (n + f) * (j + 1)) (4 * m + k) 1 ≤ V f
  simp only [V]
  split_ifs with a
  --> a : X.z % 2 = 0 ∧ 0 < cuAt G i (G.kid c (2 * X.n + f)) { z := X.z / 2, j := 2 * X.j + 2, n := 2 * X.n + f, g := X.g } (4 * m + (2 * X.n + f)) 8
  --> ⊢ (long)
  · refine .inr ⟨a.1, fun k hk => ⟨_, H le_rfl a.2 k hk, ?_⟩⟩
    --> k : ℕ;  hk : k < 8  ⊢ (long)
    have K {y A B p M} (h : y + B * k + A * (7 - k) ≤ M) : cuLink y A B p (4 * m + k) 1 ≤ cuLink M A B p (4 * m) 1 - 7 * A := by
      clear * - h hk; simp only [cuLink, mul_add]; /-> ⊢ y + A * p + (B * (4 * m) + B * k) + (B - A) * 1 - (B * p + (A * (4 * m) + A * k)) ≤ M + A * p + B * (4 * m) + (B - A) * 1 - (B * p + A * (4 * m)) - 7 * A -/ interval_cases k <;> omega
    exact K (Lang.fold_induction (fun n x => k < n → _ ≤ x) (by simp) (by clear * -; grind) hk)
  --> a : ¬(X.z % 2 = 0 ∧ 0 < cuAt G i (G.kid c (2 * X.n + f)) { z := X.z / 2, j := 2 * X.j + 2, n := 2 * X.n + f, g := X.g } (4 * m + (2 * X.n + f)) 8)
  --> ⊢ x = x ∨ z % 2 = 0 ∧ ∀ k < 8, ∃ y, … ∧ … ≤ x
  · simp

theorem valid_entry {D} (hD : cuSteps E G c D = 1)
    (hp : ∀ {s m k}, s < G.blocks → 0 < (G.block s).at m k → ∀ h < k, pen ((G.block s).at m k + h) = cuFee E (G.kind s) (m + h)) :
    Valid Γ z j n g ((G.column c).height i) (cuEntry E G pen T i c D) := by
  simp only [cuEntry]
  refine iteInduction (fun ⟨a, l⟩ => ?_) fun _ => valid_halo hc H
  --> x✝ : D.start ≤ i ∧ i - D.start < D.count;  a : D.start ≤ i;  l : i - D.start < D.count  ⊢ (long)
  obtain ⟨h, rfl⟩ := exists_add_of_le a
  --> h : ℕ;  H : ∀ {i' d z j n g m k : ℕ}, i' ≤ D.start + h → …
  --> x✝ : D.start ≤ D.start + h ∧ D.start + h - D.start < D.count;  a : D.start ≤ D.start + h
  --> l : D.start + h - D.start < D.count  ⊢ (long)
  simp only [cuSteps, hc, one_ne_zero.ite_eq_left_iff, Nat.add_sub_cancel_left] at hD l ⊢
  --> l : h < D.count  ⊢ (long)
  obtain ⟨b, dr, ga, r, er, f, ef, p⟩ := hD.resolve_left (by omega)
  --> b : 8 * (G.column c).base ≤ D.start
  --> dr : D.drop = 2 * E.mass { z := z, j := j, n := n, g := g } - 2 * E.mass { z := z, j := j, n := n + 1, g := g }
  --> ga : D.gain = cuLink (2 ^ 60) (2 * E.mass { z := z, j := j, n := n, g := g }) (2 * E.mass { z := z, j := j, n := n + 1, g := g }) ((n + 1) * (j + 1)) ((G.column c).height D.start) (D.count + 1)
  --> r : 0 < D.turn
  --> er : D.turn = cuAt G D.start (c - 1) { z := z, j := j, n := n + 1, g := g } ((G.column c).height D.start) (D.count + 1)
  --> f : 0 < D.next
  --> ef : D.next = cuAt G D.start (G.owner (D.next / 8)) { z := z, j := j + (1 - E.site { z := z, j := j, n := n, g := g }), n := n, g := g + (1 - (1 - E.site { z := z, j := j, n := n, g := g })) } ((G.column c).height D.start + (1 - E.site { z := z, j := j, n := n, g := g }) * n) (D.count + (1 - E.site { z := z, j := j, n := n, g := g }))
  --> p : 1 - E.site { z := z, j := j, n := n, g := g } = 1 ∧ D.pen = 0 ∨ 1 - E.site { z := z, j := j, n := n, g := g } = 0 ∧ 0 < D.pen ∧ D.pen = cuPen E G (G.holder (D.pen / 8)) { z := z, j := j, n := n, g := g } ((G.column c).height D.start) D.count
  --> ⊢ (long)
  rw [show (G.column c).height (D.start + h) = (G.column c).height D.start + h by simp only [CuRange.height]; /-> ⊢ (G.column c).low + (D.start + h - 8 * (G.column c).base) = (G.column c).low + (D.start - 8 * (G.column c).base) + h -/ omega]
  --> ⊢ Valid Γ z j n g ((G.column c).height D.start + h) (max (max (T (D.turn + h) + D.gain - (D.drop * h + 2 ^ 60)) (T (D.turn + (h + 1)) + D.gain - (D.drop * (h + 1) + 2 ^ 60))) (if D.pen = 0 then if h < D.ihi ∧ D.ilo ≤ h then cuPool E G T (D.start + h) c ((G.column c).height D.start + h) (max (T (D.next + h)) (T (D.next + (h + 1)))) else max (T (D.next + h)) (T (D.next + (h + 1))) else T (D.next + h) - pen (D.pen + h)))
  clear hD
  generalize (G.column c).height D.start = m at *
  --> m : ℕ;  ga : D.gain = cuLink (2 ^ 60) … … ((n + 1) * (j + 1)) m (D.count + 1)
  --> er : D.turn = cuAt G D.start (c - 1) { z := z, j := j, n := n + 1, g := g } m (D.count + 1)
  --> ef : D.next = cuAt G D.start (G.owner (D.next / 8)) … (m + …) …
  --> p : … ∨ … ∧ 0 < D.pen ∧ D.pen = cuPen E G (G.holder (D.pen / 8)) { z := z, j := j, n := n, g := g } m D.count
  --> ⊢ Valid Γ z j n g (m + h) (max … (if D.pen = 0 then if h < D.ihi ∧ D.ilo ≤ h then cuPool E G T (D.start + h) c (m + h) … else … else T (D.next + h) - pen (D.pen + h)))
  replace r := H a (r.trans_eq er)
  --> r : ∀ h < D.count + 1, Valid Γ z j (n + 1) g (m + h) (T (cuAt G D.start (c - 1) { z := z, j := j, n := n + 1, g := g } m (D.count + 1) + h))
  replace f := H a (f.trans_eq ef)
  simp only [← er, ← ef] at r f
  --> r : ∀ h < D.count + 1, Valid Γ z j (n + 1) g (m + h) (T (D.turn + h))
  --> f : ∀ h < D.count + (1 - E.site { z := z, j := j, n := n, g := g }), Valid Γ z (j + (1 - E.site { z := z, j := j, n := n, g := g })) n (g + (1 - (1 - E.site { z := z, j := j, n := n, g := g }))) (m + (1 - E.site { z := z, j := j, n := n, g := g }) * n + h) (T (D.next + h))
  have e (z0 : 0 < z) : E.R * (E.v g / E.w g : ℝ) / z < j + 1 ↔ E.site ⟨z, j, n, g⟩ ≠ 0 := by
    have := (Γ.w0 g).1
    --> this : 0 < E.w g
    field_simp; norm_cast; simp [CuGame.site]; /-> ⊢ E.R * E.v g < E.w g * z * (j + 1) ↔ E.R * E.v g < (j + 1) * z * E.w g -/ ring_nf
  refine valid_step (b := if E.site ⟨z, j, n, g⟩ = 0 then j + 1 else E.R * (E.v g / E.w g) / z) (.mono ?_ (le_max_right ..))
    (by clear * - e; grind) fun i hi => ⟨_, add_assoc m h i ▸ r (h + i) (by omega), fun t a b => ?_⟩
  --> ⊢ Ahead Γ z j n g (m + h) … (if E.site { z := z, j := j, n := n, g := g } = 0 then ↑j + 1 else ↑E.R * (↑(E.v g) / ↑(E.w g)) / ↑z)
  · obtain s | s : E.site ⟨z, j, n, g⟩ = 1 ∨ _ = 0 := ite_eq_or_eq ..
    --> s : E.site { z := z, j := j, n := n, g := g } = 1
    all_goals change E.site ⟨z, j, n, g⟩ = _ at s; simp only [s, Nat.reduceEqDiff, reduceIte, Nat.reduceSub, false_and, true_and, or_false, false_or, zero_mul, one_mul, add_zero] at f p ⊢
    --> f : ∀ h < D.count, Valid Γ z j n (g + 1) (m + h) (T (D.next + h))
    --> p : 0 < D.pen ∧ D.pen = cuPen E G (G.holder (D.pen / 8)) { z := z, j := j, n := n, g := g } m D.count
    --> ⊢ Ahead Γ z j n g (m + h) … (↑E.R * (↑(E.v g) / ↑(E.w g)) / ↑z)
    · rw [if_neg p.1.ne']
      --> ⊢ Ahead Γ z j n g (m + h) (T (D.next + h) - pen (D.pen + h)) (↑E.R * (↑(E.v g) / ↑(E.w g)) / ↑z)
      simp only [cuPen] at p
      --> p : 0 < D.pen ∧ D.pen = if G.holder (D.pen / 8) < G.blocks ∧ (G.kind (G.holder (D.pen / 8))).z = z ∧ (G.kind (G.holder (D.pen / 8))).g = g ∧ n ≤ 4096 ∧ E.allows g (G.kind (G.holder (D.pen / 8))).n (n * z) ((n + 1) * z) = 1 then (G.block (G.holder (D.pen / 8))).at (m + E.tilt { z := z, j := j, n := n, g := g }) D.count else 0
      split_ifs at p with q; swap; /-> q : ¬(G.holder (D.pen / 8) < G.blocks ∧ (G.kind (G.holder (D.pen / 8))).z = z ∧ (G.kind (G.holder (D.pen / 8))).g = g ∧ n ≤ 4096 ∧ E.allows g (G.kind (G.holder (D.pen / 8))).n (n * z) ((n + 1) * z) = 1);  p : 0 < D.pen ∧ D.pen = 0 -/ omega
      --> q : G.holder (D.pen / 8) < G.blocks ∧ (G.kind (G.holder (D.pen / 8))).z = z ∧ (G.kind (G.holder (D.pen / 8))).g = g ∧ n ≤ 4096 ∧ E.allows g (G.kind (G.holder (D.pen / 8))).n (n * z) ((n + 1) * z) = 1
      --> p : 0 < D.pen ∧ D.pen = …
      rw [p.2, hp q.1 (p.2 ▸ p.1) h l, cuFee, q.2.1, q.2.2.1]
      --> ⊢ Ahead Γ z j n g (m + h) (T (D.next + h) - E.pay g (G.kind (G.holder (D.pen / 8))).n ((m + E.tilt { z := z, j := j, n := n, g := g } + h - 4097) * z * z) ((m + E.tilt { z := z, j := j, n := n, g := g } + h - 4094) * z * z)) (↑E.R * (↑(E.v g) / ↑(E.w g)) / ↑z)
      exact ahead_site (f h l) q.2.2.2.1 q.2.2.2.2 (by ring)
    --> s : E.site { z := z, j := j, n := n, g := g } = 0
    --> f : ∀ h < D.count + 1, Valid Γ z (j + 1) n g (m + n + h) (T (D.next + h));  p : D.pen = 0
    --> ⊢ Ahead Γ z j n g (m + h) … (↑j + 1)
    rw [if_pos p]
    --> ⊢ Ahead Γ z j n g (m + h) (if h < D.ihi ∧ D.ilo ≤ h then … else …) (↑j + 1)
    refine (fun a => iteInduction (motive := (Ahead Γ z j n g _ · _)) (fun _ => valid_pool hc H a) fun _ => a) ?_
    --> ⊢ Ahead Γ z j n g (m + h) (max (T (D.next + h)) (T (D.next + (h + 1)))) (↑j + 1)
    refine ahead_row fun i hi => (show m + n + (h + i) = m + h + n + i by ring) ▸ (f (h + i) (by omega)).mono le_rfl ?_
    --> hi : i ≤ 1  ⊢ T (D.next + (h + i)) ≤ max (T (D.next + h)) (T (D.next + (h + 1)))
    interval_cases i <;> simp
  --> hi : i ≤ 1;  t : ℝ;  a : (↑n + 1) * (↑j + 1) - (↑(m + h) + ↑i) - 1 ≤ t
  --> b : t ≤ (↑n + 1) * (↑j + 1) - (↑(m + h) + ↑i)
  --> ⊢ ↑(T (D.turn + (h + i))) + (2 * ↑(E.mass { z := z, j := j, n := n, g := g }) - 2 * ↑(E.mass { z := z, j := j, n := n + 1, g := g })) * t ≤ ↑…
  refine le_trans ?_ (Nat.cast_le.2 (le_max_of_le_left (a := T (D.turn + (h + i)) + D.gain - (D.drop * (h + i) + 2 ^ 60)) (by interval_cases i <;> [apply le_max_left; apply le_max_right])))
  --> ⊢ … ≤ ↑(T (D.turn + (h + i)) + D.gain - (D.drop * (h + i) + 2 ^ 60))
  have K := fun t a b => (link_le (t := t) a b).trans_eq (congrArg _ ga.symm)
  --> K : ∀ (t : ℝ), ↑((n + 1) * (j + 1)) - ↑m - ↑(D.count + 1) ≤ t → t ≤ ↑((n + 1) * (j + 1)) - ↑m → ↑(2 ^ 60) + (↑(2 * E.mass { z := z, j := j, n := n, g := g }) - ↑(2 * E.mass { z := z, j := j, n := n + 1, g := g })) * t ≤ ↑D.gain
  have hk : h + i ≤ D.count := by omega
  grw [← sub_le, dr]
  --> ⊢ … ≤ ↑(T (D.turn + (h + i)) + D.gain) - ↑((2 * E.mass { z := z, j := j, n := n, g := g } - 2 * E.mass { z := z, j := j, n := n + 1, g := g }) * (h + i) + 2 ^ 60)
  rify at hk
  --> hk : ↑h + ↑i ≤ ↑D.count
  have := (h + i).cast_nonneg (α := ℝ)
  --> this : 0 ≤ ↑(h + i)
  obtain o | o := le_total (2 * E.mass ⟨z, j, n, g⟩) (2 * E.mass ⟨z, j, n + 1, g⟩)
  --> o : 2 * E.mass { z := z, j := j, n := n, g := g } ≤ 2 * E.mass { z := z, j := j, n := n + 1, g := g }
  all_goals push_cast [o, Nat.sub_eq_zero_of_le] at a b K this ⊢
  --> a : (↑n + 1) * (↑j + 1) - (↑m + ↑h + ↑i) - 1 ≤ t;  b : t ≤ (↑n + 1) * (↑j + 1) - (↑m + ↑h + ↑i)
  --> K : ∀ (t : ℝ), (↑n + 1) * (↑j + 1) - ↑m - (↑D.count + 1) ≤ t → t ≤ (↑n + 1) * (↑j + 1) - ↑m → 1152921504606846976 + (2 * ↑(E.mass { z := z, j := j, n := n, g := g }) - 2 * ↑(E.mass …)) * t ≤ ↑D.gain
  --> this : 0 ≤ ↑h + ↑i  ⊢ … ≤ ↑(T (D.turn + (h + i))) + ↑D.gain - (0 * (↑h + ↑i) + 1152921504606846976)
  · linarith [K t (by linarith) (by linarith)]
  --> o : 2 * E.mass { z := z, j := j, n := n + 1, g := g } ≤ 2 * E.mass { z := z, j := j, n := n, g := g }
  --> a : (↑n + 1) * (↑j + 1) - (↑m + ↑h + ↑i) - 1 ≤ t;  b : t ≤ (↑n + 1) * (↑j + 1) - (↑m + ↑h + ↑i)
  --> K : ∀ (t : ℝ), (↑n + 1) * (↑j + 1) - ↑m - (↑D.count + 1) ≤ t → t ≤ (↑n + 1) * (↑j + 1) - ↑m → 1152921504606846976 + (2 * ↑(E.mass { z := z, j := j, n := n, g := g }) - 2 * ↑(E.mass …)) * t ≤ ↑D.gain
  --> this : 0 ≤ ↑h + ↑i
  --> ⊢ … ≤ ↑(T (D.turn + (h + i))) + ↑D.gain - ((2 * ↑(E.mass { z := z, j := j, n := n, g := g }) - 2 * ↑(E.mass …)) * (↑h + ↑i) + 1152921504606846976)
  · linarith [K (t + h + i) (by linarith) (by linarith)]
end

theorem range_at {S : CuRange} {o c m k h} (O : S.owned o c = 1) (H : 0 < S.at m k) (l : h < k) : o ((S.at m k + h) / 8) = c ∧ S.height (S.at m k + h) = m + h := by
  simp only [CuRange.at, CuRange.height, CuRange.owned, one_ne_zero.ite_eq_left_iff] at *
  --> H : 0 < if S.low ≤ m ∧ m + k ≤ S.low + 8 * S.size then 8 * S.base + (m - S.low) else 0
  --> O : ∀ b < S.size, o (S.base + b) = c
  --> ⊢ o (((if S.low ≤ m ∧ m + k ≤ S.low + 8 * S.size then 8 * S.base + (m - S.low) else 0) + h) / 8) = c ∧ S.low + ((if S.low ≤ m ∧ m + k ≤ S.low + 8 * S.size then 8 * S.base + (m - S.low) else 0) + h - 8 * S.base) = m + h
  split_ifs at H ⊢; swap; /-> h✝ : ¬(S.low ≤ m ∧ m + k ≤ S.low + 8 * S.size);  H : 0 < 0  ⊢ o ((0 + h) / 8) = c ∧ S.low + (0 + h - 8 * S.base) = m + h -/ omega
  --> h✝ : S.low ≤ m ∧ m + k ≤ S.low + 8 * S.size;  H : 0 < 8 * S.base + (m - S.low)
  --> ⊢ o ((8 * S.base + (m - S.low) + h) / 8) = c ∧ S.low + (8 * S.base + (m - S.low) + h - 8 * S.base) = m + h
  exact ⟨(congrArg o (by omega)).trans (O ((m - S.low + h) / 8) (by omega)), by omega⟩

theorem solve_le (Γ : Path E due gain) {G b} (h : cuSolve E G b = 1) : gain ≤ b + due 0 := by
  unfold cuSolve at h
  extract_lets pen V z p at h
  --> pen V : ℕ → ℕ;  z p : ℕ
  --> h : (if (∀ c < G.cols, (G.column c).owned G.owner c = 1 ∧ cuSteps E G c (G.step c) = 1) ∧ (∀ s < G.blocks, (G.block s).owned G.holder s = 1) ∧ 0 < z ∧ 0 < p ∧ V p ≤ 2 ^ 60 + b then 1 else 0) = 1
  obtain ⟨C, B, z0, a, l⟩ := one_ne_zero.ite_eq_left_iff.1 h
  --> C : ∀ c < G.cols, (G.column c).owned G.owner c = 1 ∧ cuSteps E G c (G.step c) = 1
  --> B : ∀ s < G.blocks, (G.block s).owned G.holder s = 1;  z0 : 0 < z;  a : 0 < p;  l : V p ≤ 2 ^ 60 + b
  let OK (i x) := ∀ c < G.cols, G.owner (i / 8) = c → Valid Γ (G.cell c).z (G.cell c).j (G.cell c).n (G.cell c).g ((G.column c).height i) x
  have has {T : ℕ → ℕ} {i} (H : ∀ j < i, 0 < j → OK j (T j)) {i' d z j n g m k} (le : i' ≤ i) (a : 0 < cuAt G i' d ⟨z, j, n, g⟩ m k) (h) (l : h < k) :
      Valid Γ z j n g (m + h) (T (cuAt G i' d ⟨z, j, n, g⟩ m k + h)) := by
    simp only [cuAt] at a ⊢
    --> a : 0 < if d < G.cols ∧ (G.cell d).z = z ∧ (G.cell d).j = j ∧ (G.cell d).n = n ∧ g ≤ (G.cell d).g ∧ (G.column d).at m k + k ≤ i' then (G.column d).at m k else 0
    --> ⊢ Valid Γ z j n g (m + h) (T ((if d < G.cols ∧ (G.cell d).z = z ∧ (G.cell d).j = j ∧ (G.cell d).n = n ∧ g ≤ (G.cell d).g ∧ (G.column d).at m k + k ≤ i' then (G.column d).at m k else 0) + h))
    split_ifs at a ⊢ with e; swap; /-> e : ¬(d < G.cols ∧ (G.cell d).z = z ∧ (G.cell d).j = j ∧ (G.cell d).n = n ∧ g ≤ (G.cell d).g ∧ (G.column d).at m k + k ≤ i');  a : 0 < 0  ⊢ Valid Γ z j n g (m + h) (T (0 + h)) -/ omega
    --> e : d < G.cols ∧ (G.cell d).z = z ∧ (G.cell d).j = j ∧ (G.cell d).n = n ∧ g ≤ (G.cell d).g ∧ (G.column d).at m k + k ≤ i'
    --> a : 0 < (G.column d).at m k  ⊢ Valid Γ z j n g (m + h) (T ((G.column d).at m k + h))
    obtain ⟨lt, rfl, rfl, rfl, b, _⟩ := e
    --> h✝ : (if … ∧ … ∧ 0 < z ∧ 0 < p ∧ V p ≤ 2 ^ 60 + b✝ then 1 else 0) = 1;  z0 : 0 < z
    --> l✝ : V p ≤ 2 ^ 60 + b✝;  lt : d < G.cols;  b : g ≤ (G.cell d).g
    --> right✝ : (G.column d).at m k + k ≤ i'
    --> ⊢ Valid Γ (G.cell d).z (G.cell d).j (G.cell d).n g (m + h) (T ((G.column d).at m k + h))
    obtain ⟨o, e⟩ := range_at (C d lt).1 a l
    --> o : G.owner (((G.column d).at m k + h) / 8) = d
    --> e : (G.column d).height ((G.column d).at m k + h) = m + h
    exact e ▸ (H _ (by omega) (by omega) d lt o).mono b le_rfl
  have ok : ∀ i, 0 < i → OK i (V i) := by
    refine run_induction OK fun T i H c hc e => ?_
    --> T : ℕ → ℕ;  i : ℕ;  H : ∀ j < i, 0 < j → OK j (T j);  c : ℕ;  hc : c < G.cols
    --> e : G.owner (i / 8) = c
    --> ⊢ Valid Γ (G.cell c).z (G.cell c).j (G.cell c).n (G.cell c).g ((G.column c).height i) ((fun c => cuEntry E G pen T i c (G.step c)) (G.owner (i / 8)))
    rw [e]
    --> ⊢ Valid Γ (G.cell c).z (G.cell c).j (G.cell c).n (G.cell c).g ((G.column c).height i) (… c)
    refine valid_entry rfl (has H) (C c hc).2 fun hs e h l => ?_
    --> hs : s✝ < G.blocks;  e : 0 < (G.block s✝).at m✝ k✝;  h : ℕ;  l : h < k✝
    --> ⊢ pen ((G.block s✝).at m✝ k✝ + h) = cuFee E (G.kind s✝) (m✝ + h)
    simp only [pen, range_at (B _ hs) e l]
  have := (has (fun i _ => ok i) le_rfl a 0 one_pos).mono le_rfl l _ _ _ _ (Γ.start z) z0 (by rw [zero_mul]; /-> ⊢ 0 ≤ ↑E.R * (↑(E.v 0) / ↑(E.w 0)) -/ positivity)
  --> this : ↑0 ≤ 0 ∧ 0 ≤ ↑0 + 1 ∧ ↑0 ≤ 0 ∧ 0 ≤ ↑0 + 1 → ↑(0 + 0) ≤ 0 + ↑0 * (↑0 + 1 - 0) → 0 + ↑0 * (↑0 + 1 - 0) ≤ ↑(0 + 0) + 1 → 2 ^ 60 + gain + pot E z 0 0 0 - due 0 ≤ ↑(2 ^ 60 + b)
  simp [pot] at this
  --> this : 2 ^ 60 + gain ≤ 1152921504606846976 + ↑b + due 0
  linarith

end SP.Cusp

end

section -- Cusp.Convex


/-! The curve of contact elements of a convex function on `[0, ∞)`. -/

namespace SP.Cusp
variable (P : ℝ → ℝ)

def Con (a u : ℝ) : Prop := 0 ≤ u ∧ ∀ x ≥ 0, P u + (x - u) * a ≤ P x

def hgt (a u : ℝ) : ℝ := u * a - P u + P 0

def fut (a u x : ℝ) : ℝ := P (max x u) - P u - (max x u - u) * a

variable {P} {a u a' u' lo hi : ℝ}

theorem Con.hgt (h : Con P a u) : 0 ≤ hgt P a u := by unfold Cusp.hgt; /-> ⊢ 0 ≤ u * a - P u + P 0 -/ linarith [h.2 0 le_rfl]

theorem Con.all (h : Con P a u) (c : ConvexOn ℝ .univ P) (u0 : 0 < u) (x) : P u + (x - u) * a ≤ P x :=
  (le_or_gt 0 x).elim (h.2 x) fun l => by nlinarith [c.secant_mono_aux1 trivial trivial l u0, h.2 0 le_rfl]

theorem subgrad (c : ConvexOn ℝ .univ P) (u : ℝ) : ∃ a, ∀ x, P u + (x - u) * a ≤ P x := by
  refine ⟨derivWithin P (.Ioi u) u, fun x => ?_⟩
  --> x : ℝ  ⊢ P u + (x - u) * derivWithin P (Set.Ioi u) u ≤ P x
  obtain h | rfl | h := lt_trichotomy x u
  --> h : x < u
  · have := (c.slope_le_leftDeriv_of_mem_interior trivial (by simp) h).trans (c.leftDeriv_le_rightDeriv_of_mem_interior (by simp))
    --> this : slope P x u ≤ derivWithin P (Set.Ioi u) u
    rw [slope_def_field, div_le_iff₀ (by simpa)] at this; /-> this : P u - P x ≤ derivWithin P (Set.Ioi u) u * (u - x) -/ linarith
  --> ⊢ P x + (x - x) * derivWithin P (Set.Ioi x) x ≤ P x
  · simp
  --> h : u < x
  · have := c.rightDeriv_le_slope_of_mem_interior (by simp) trivial h
    --> this : derivWithin P (Set.Ioi u) u ≤ slope P u x
    rw [slope_def_field, le_div_iff₀ (by simpa)] at this; /-> this : derivWithin P (Set.Ioi u) u * (x - u) ≤ P x - P u -/ linarith

theorem Con.exit (h : Con P a u) (c : ConvexOn ℝ .univ P) {b} (ha : a ≤ b) (hu : u ≤ hi) :
    ∃ a' u', Con P a' u' ∧ a ≤ a' ∧ a' ≤ b ∧ u ≤ u' ∧ u' ≤ hi ∧ (a' = b ∨ u' = hi) := by
  obtain rfl | l := hu.eq_or_lt
  --> hu : u ≤ u  ⊢ ∃ a' u', Con P a' u' ∧ a ≤ a' ∧ a' ≤ b ∧ u ≤ u' ∧ u' ≤ u ∧ (a' = b ∨ u' = u)
  · exact ⟨a, u, by simp [h, ha]⟩
  --> l : u < hi
  obtain ⟨d, hd⟩ := subgrad c hi
  --> d : ℝ;  hd : ∀ (x : ℝ), P hi + (x - hi) * d ≤ P x
  obtain e | e := le_total d b
  --> e : d ≤ b
  · exact ⟨d, hi, ⟨h.1.trans hu, fun x _ => hd x⟩, by nlinarith [hd u, h.2 hi (h.1.trans hu)], by simp [e, hu]⟩
  --> e : b ≤ d
  have := c.locallyLipschitz.continuous
  --> this : Continuous P
  obtain ⟨v, m, hv⟩ := isCompact_Icc.exists_isMinOn (Set.nonempty_Icc.2 hu) (f := fun x => P x - x * b) (by fun_prop)
  --> v : ℝ;  m : v ∈ Set.Icc u hi;  hv : IsMinOn (fun x => P x - x * b) (Set.Icc u hi) v
  rw [isMinOn_iff] at hv
  --> hv : ∀ x ∈ Set.Icc u hi, P v - v * b ≤ P x - x * b
  refine ⟨b, v, ⟨h.1.trans m.1, fun x hx => ?_⟩, by simpa [ha]⟩
  --> x : ℝ;  hx : x ≥ 0  ⊢ P v + (x - v) * b ≤ P x
  obtain p | p := le_total x u
  --> p : x ≤ u
  · nlinarith [hv u ⟨le_rfl, hu⟩, h.2 x hx]
  --> p : u ≤ x
  obtain q | q := le_total x hi
  --> q : x ≤ hi
  · linarith [hv x ⟨p, q⟩]
  --> q : hi ≤ x
  · nlinarith [hv hi ⟨hu, le_rfl⟩, hd x]

theorem Con.between (h : Con P a u) (h' : Con P a' u') (ha : a ≤ a') (l : lo ≤ u) (r : u' ≤ hi) :
    lo * (a' - a) ≤ Cusp.hgt P a' u' - Cusp.hgt P a u ∧ Cusp.hgt P a' u' - Cusp.hgt P a u ≤ hi * (a' - a) := by
  unfold Cusp.hgt; /-> ⊢ lo * (a' - a) ≤ u' * a' - P u' + P 0 - (u * a - P u + P 0) ∧ u' * a' - P u' + P 0 - (u * a - P u + P 0) ≤ hi * (a' - a) -/ constructor <;> nlinarith [h.2 u' h'.1, h'.2 u h.1]

theorem Con.fut_le (h : Con P a u) (h' : Con P a' u') (c : ConvexOn ℝ .univ P) (ha : a ≤ a') (l : lo ≤ u) (hu : u ≤ u') (r : u' ≤ hi) (x : ℝ) :
    (fut P a u x - fut P a' u' x) * (hi - lo) ≤ (max x lo - lo) * (hi * (a' - a) - (Cusp.hgt P a' u' - Cusp.hgt P a u)) +
      (max x hi - hi) * (Cusp.hgt P a' u' - Cusp.hgt P a u - lo * (a' - a)) := by
  obtain ⟨A, B⟩ := h.between h' ha l r
  --> A : lo * (a' - a) ≤ Cusp.hgt P a' u' - Cusp.hgt P a u
  --> B : Cusp.hgt P a' u' - Cusp.hgt P a u ≤ hi * (a' - a)
  rw [← sub_nonneg] at A B ha
  --> ha : 0 ≤ a' - a;  A : 0 ≤ Cusp.hgt P a' u' - Cusp.hgt P a u - lo * (a' - a)
  --> B : 0 ≤ hi * (a' - a) - (Cusp.hgt P a' u' - Cusp.hgt P a u)
  obtain p | p := le_or_gt x u
  --> p : x ≤ u
  · grw [← le_max_right, ← le_max_right]; /-> ⊢ … ≤ (lo - lo) * … + (hi - hi) * … -/ simp [fut, p, p.trans hu]
  --> p : u < x
  obtain q | q := le_or_gt u' x
  --> q : u' ≤ x
  · grw [← le_max_left, ← le_max_left]; simp [fut, Cusp.hgt, p.le, q]; /-> ⊢ (P x - P u - (x - u) * a - (P x - P u' - (x - u') * a')) * (hi - lo) ≤ (x - lo) * (hi * (a' - a) - (u' * a' - P u' - (u * a - P u))) + (x - hi) * (u' * a' - P u' - (u * a - P u) - lo * (a' - a)) -/ linarith
  --> q : x < u'
  have s := c.secant_mono_aux1 trivial trivial p q
  --> s : (u' - u) * P x ≤ (u' - x) * P u + (x - u) * P u'
  obtain ⟨t, e⟩ : ∃ t, P u' = P u + (u' - u) * (a + t) := ⟨(P u' - P u) / (u' - u) - a, by grind⟩
  have t0 : 0 ≤ t := by nlinarith only [h.2 u' h'.1, e, p, q]
  replace s : P x ≤ P u + (x - u) * (a + t) := le_of_mul_le_mul_left (s.trans_eq (by rw [e]; ring)) (by linarith)
  simp [fut, Cusp.hgt, p.le, q.le, q.le.trans r, l.trans p.le, e]
  --> ⊢ (P x - P u - (x - u) * a) * (hi - lo) ≤ (x - lo) * (hi * (a' - a) - (u' * a' - (P u + (u' - u) * (a + t)) - (u * a - P u)))
  rw [← sub_nonneg] at l r s hu; rw [← sub_pos] at p q
  --> l : 0 ≤ u - lo;  hu : 0 ≤ u' - u;  r : 0 ≤ hi - u';  p : 0 < x - u;  q : 0 < u' - x
  --> s : 0 ≤ P u + (x - u) * (a + t) - P x
  linarith [mul_nonneg s (add_nonneg (add_nonneg l hu) r), show 0 ≤ (x - u + (u - lo)) * (hi - u') * (a' - a - t) + t * (u - lo) * (hi - u' + (u' - x)) by
    have : 0 ≤ a' - a - t := by nlinarith only [h'.2 u h.1, e, p, q]
    positivity]

-- Left out here: 20 repetitive declarations (Z4, R4, IsSurf, …, fld).
end SP.Cusp
namespace SP.UM
open Finset Real Filter Topology

theorem finner {α ι P : Type} [DecidableEq P] [DecidableEq ι] (I : Finset ι) (f : ι → α → P)
    (e : ι → P → ℝ) (w : α → ℝ) (k : ℕ) (T : Finset α) (z : ι → ℝ) (hT : T.Nonempty)
    (hz : ∀ j, ∑ p ∈ T.image (f j), exp (e j p) ≤ z j)
    (sep : ∀ a ∈ T, ∀ b ∈ T, a ≠ b → ∃ A : α → Prop, A a ∧ ¬ A b ∧ ∃ J ⊆ I, #J = k ∧
      ∀ j ∈ J, ∀ s ∈ T, ∀ t ∈ T, f j s = f j t → A s → A t) :
    ∃ t ∈ T, k * (log (∑ s ∈ T, exp (w s)) - w t) ≤ ∑ j ∈ I, (log (z j) - e j (f j t)) := by
  classical
  induction T using Finset.strongInduction generalizing z with | H T ih => ?_
  --> ih : ∀ t ⊂ T, ∀ (z : ι → ℝ), t.Nonempty → (∀ (j : ι), ∑ p ∈ image (f j) t, rexp (e j p) ≤ z j) → (∀ a ∈ t, ∀ b ∈ t, a ≠ b → ∃ A, A a ∧ ¬A b ∧ ∃ J ⊆ I, #J = k ∧ ∀ j ∈ J, ∀ s ∈ t, ∀ t_1 ∈ t, f j s = f j t_1 → A s → A t_1) → ∃ t_1 ∈ t, ↑k * (log (∑ s ∈ t, rexp (w s)) - w t_1) ≤ ∑ j ∈ I, (log (z j) - e j (f j t_1))
  let Z (S : Finset α) (j : ι) := ∑ p ∈ S.image (f j), exp (e j p)
  let W (S : Finset α) := ∑ s ∈ S, exp (w s)
  have Zp {S : Finset α} (h : S.Nonempty) (j) : 0 < Z S j := sum_pos (fun _ _ => exp_pos _) (h.image _)
  have Wp {S : Finset α} (h : S.Nonempty) : 0 < W S := sum_pos (fun _ _ => exp_pos _) h
  have zp (j) := (Zp hT j).trans_le (hz j)
  --> zp : ∀ (j : ι), 0 < z j
  have WT := Wp hT
  --> WT : 0 < W T
  obtain ⟨a, rfl⟩ | ⟨a, ha, b, hb, hab⟩ := hT.exists_eq_singleton_or_nontrivial
  --> a : α;  ih : ∀ t ⊂ {a}, …;  hT : {a}.Nonempty
  --> hz : ∀ (j : ι), ∑ p ∈ image (f j) {a}, rexp (e j p) ≤ z j
  --> sep : ∀ a_1 ∈ {a}, ∀ b ∈ {a}, a_1 ≠ b → ∃ A, A a_1 ∧ ¬A b ∧ ∃ J ⊆ I, #J = k ∧ ∀ j ∈ J, ∀ s ∈ {a}, ∀ t ∈ {a}, f j s = f j t → A s → A t
  --> WT : 0 < W {a}
  --> ⊢ ∃ t ∈ {a}, ↑k * (log (∑ s ∈ {a}, rexp (w s)) - w t) ≤ ∑ j ∈ I, (log (z j) - e j (f j t))
  · refine ⟨a, by simp, le_trans (by simp) (sum_nonneg fun j _ => ?_)⟩
    --> j : ι;  x✝ : j ∈ I  ⊢ 0 ≤ log (z j) - e j (f j a)
    simpa [le_log_iff_exp_le (zp j)] using hz j
  --> a : α;  ha : a ∈ ↑T;  b : α;  hb : b ∈ ↑T;  hab : a ≠ b
  obtain ⟨A, Aa, Ab, J, JI, rfl, hJ⟩ := sep a ha b hb hab
  --> A : α → Prop;  Aa : A a;  Ab : ¬A b;  J : Finset ι;  JI : J ⊆ I
  --> hJ : ∀ j ∈ J, ∀ s ∈ T, ∀ t ∈ T, f j s = f j t → A s → A t
  --> ih : ∀ t ⊂ T, ∀ (z : ι → ℝ), t.Nonempty → … → (∀ a ∈ t, ∀ b ∈ t, a ≠ b → ∃ A, A a ∧ ¬A b ∧ ∃ J_1 ⊆ I, #J_1 = #J ∧ ∀ j ∈ J_1, …) → ∃ t_1 ∈ t, ↑(#J) * (log (∑ s ∈ t, rexp (w s)) - w t_1) ≤ …
  --> sep : ∀ a ∈ T, ∀ b ∈ T, a ≠ b → ∃ A, A a ∧ ¬A b ∧ ∃ J_1 ⊆ I, #J_1 = #J ∧ ∀ j ∈ J_1, …
  --> ⊢ ∃ t ∈ T, ↑(#J) * (log (∑ s ∈ T, rexp (w s)) - w t) ≤ ∑ j ∈ I, (log (z j) - e j (f j t))
  obtain ⟨S, ST, hS, le⟩ : ∃ S ⊂ T, S.Nonempty ∧ ∑ j ∈ J, Z S j / z j ≤ #J * (W S / W T) := by
    by_contra! h
    --> h : ∀ S ⊂ T, S.Nonempty → ↑(#J) * (W S / W T) < ∑ j ∈ J, Z S j / z j  ⊢ False
    have := add_lt_add (h {t ∈ T | A t} (filter_ssubset.2 ⟨b, hb, Ab⟩) ⟨a, mem_filter.2 ⟨ha, Aa⟩⟩)
      (h {t ∈ T | ¬ A t} (filter_ssubset.2 ⟨a, ha, not_not.2 Aa⟩) ⟨b, mem_filter.2 ⟨hb, Ab⟩⟩)
    --> this : ↑(#J) * (W ({t ∈ T | A t}) / W T) + ↑(#J) * (W ({t ∈ T | ¬A t}) / W T) < ∑ j ∈ J, Z ({t ∈ T | A t}) j / z j + ∑ j ∈ J, Z ({t ∈ T | ¬A t}) j / z j
    rw [← mul_add, ← add_div, sum_filter_add_sum_filter_not, div_self WT.ne', ← sum_add_distrib,
      ← nsmul_eq_mul] at this
    --> this : #J • 1 < ∑ x ∈ J, (Z ({t ∈ T | A t}) x / z x + Z ({t ∈ T | ¬A t}) x / z x)
    refine this.not_ge (sum_le_card_nsmul _ _ _ fun j hj => ?_)
    --> j : ι;  hj : j ∈ J  ⊢ Z ({t ∈ T | A t}) j / z j + Z ({t ∈ T | ¬A t}) j / z j ≤ 1
    rw [← add_div, div_le_one (zp j), ← sum_union, ← image_union, filter_union_filter_not_eq]
    --> ⊢ ∑ x ∈ image (f j) T, rexp (e j x) ≤ z j
    · exact hz j
    --> ⊢ Disjoint (image (f j) ({t ∈ T | A t})) (image (f j) ({t ∈ T | ¬A t}))
    · simp only [disjoint_left, mem_image, mem_filter]
      --> ⊢ ∀ ⦃a : P⦄, (∃ a_1, (a_1 ∈ T ∧ A a_1) ∧ f j a_1 = a) → ¬∃ a_2, (a_2 ∈ T ∧ ¬A a_2) ∧ f j a_2 = a
      rintro _ ⟨s, hs, rfl⟩ ⟨t, ht, e⟩
      --> hz : ∀ (j : ι), ∑ p ∈ image (f j) T, rexp (e✝ j p) ≤ z j
      --> ih : ∀ t ⊂ T, ∀ (z : ι → ℝ), t.Nonempty → (∀ (j : ι), ∑ p ∈ image (f j) t, rexp (e✝ j p) ≤ z j) → … → ∃ t_1 ∈ t, … ≤ ∑ j ∈ I, (log (z j) - e✝ j (f j t_1))
      --> s : α;  hs : s ∈ T ∧ A s;  t : α;  ht : t ∈ T ∧ ¬A t;  e : f j t = f j s  ⊢ False
      exact ht.2 (hJ j hj s hs.1 t ht.1 e.symm hs.2)
  have WS := Wp hS
  --> WS : 0 < W S
  obtain ⟨t, ht, h⟩ := ih S ST (fun j => if j ∈ J then Z S j else z j) hS (fun j => by
    --> j : ι  ⊢ ∑ p ∈ image (f j) S, rexp (e j p) ≤ if j ∈ J then Z S j else z j
    split_ifs
    --> h✝ : j ∈ J  ⊢ ∑ p ∈ image (f j) S, rexp (e j p) ≤ Z S j
    exacts [le_rfl, le_trans (by gcongr) (hz j)]) fun a ha b hb hab => by
      --> ha✝ : a✝ ∈ ↑T;  hb✝ : b✝ ∈ ↑T;  hab✝ : a✝ ≠ b✝;  Aa : A a✝;  Ab : ¬A b✝;  ha : a ∈ S;  hb : b ∈ S
      --> ⊢ ∃ A, A a ∧ ¬A b ∧ ∃ J_1 ⊆ I, #J_1 = #J ∧ ∀ j ∈ J_1, ∀ s ∈ S, ∀ t ∈ S, f j s = f j t → A s → A t
      obtain ⟨A, h1, h2, J, h3, h4, h5⟩ := sep a (ST.1 ha) b (ST.1 hb) hab
      --> Aa : A✝ a✝;  Ab : ¬A✝ b✝;  JI : J✝ ⊆ I;  hJ : ∀ j ∈ J✝, ∀ s ∈ T, ∀ t ∈ T, f j s = f j t → A✝ s → A✝ t
      --> ih : ∀ t ⊂ T, ∀ (z : ι → ℝ), t.Nonempty → … → (∀ a ∈ t, ∀ b ∈ t, a ≠ b → ∃ A, A a ∧ ¬A b ∧ ∃ J ⊆ I, #J = #J✝ ∧ ∀ j ∈ J, …) → ∃ t_1 ∈ t, ↑(#J✝) * (log (∑ s ∈ t, rexp (w s)) - w t_1) ≤ …
      --> sep : ∀ a ∈ T, ∀ b ∈ T, a ≠ b → ∃ A, A a ∧ ¬A b ∧ ∃ J ⊆ I, #J = #J✝ ∧ ∀ j ∈ J, …
      --> le : ∑ j ∈ J✝, Z S j / z j ≤ ↑(#J✝) * (W S / W T);  h1 : A a;  h2 : ¬A b;  h3 : J ⊆ I;  h4 : #J = #J✝
      --> h5 : ∀ j ∈ J, ∀ s ∈ T, ∀ t ∈ T, f j s = f j t → A s → A t
      --> ⊢ ∃ A, A a ∧ ¬A b ∧ ∃ J ⊆ I, #J = #J✝ ∧ ∀ j ∈ J, ∀ s ∈ S, ∀ t ∈ S, f j s = f j t → A s → A t
      exact ⟨A, h1, h2, J, h3, h4, fun j hj s hs t ht => h5 j hj s (ST.1 hs) t (ST.1 ht)⟩
  --> t : α;  ht : t ∈ S
  --> h : ↑(#J) * (log (∑ s ∈ S, rexp (w s)) - w t) ≤ ∑ j ∈ I, (log (if j ∈ J then Z S j else z j) - e j (f j t))
  refine ⟨t, ST.1 ht, ?_⟩
  --> ⊢ ↑(#J) * (log (∑ s ∈ T, rexp (w s)) - w t) ≤ ∑ j ∈ I, (log (z j) - e j (f j t))
  have : ∑ j ∈ J, (log (Z S j) - log (z j) - (log (W S) - log (W T))) ≤
      ∑ j ∈ J, (Z S j / z j / (W S / W T) - 1) := sum_le_sum fun j _ => by
    --> j : ι;  x✝ : j ∈ J
    --> ⊢ log (Z S j) - log (z j) - (log (W S) - log (W T)) ≤ Z S j / z j / (W S / W T) - 1
    have := Zp hS j
    --> this : 0 < Z S j
    have := zp j
    --> this : 0 < z j
    rw [← log_div, ← log_div, ← log_div]
    --> ⊢ log (Z S j / z j / (W S / W T)) ≤ Z S j / z j / (W S / W T) - 1
    apply log_le_sub_one_of_pos
    --> ⊢ 0 < Z S j / z j / (W S / W T)
    all_goals positivity
  rw [← div_le_iff₀ (by positivity), sum_div] at le
  --> le : ∑ i ∈ J, Z S i / z i / (W S / W T) ≤ ↑(#J)
  rw [← sum_sdiff JI] at h ⊢
  --> h : … ≤ ∑ x ∈ I \ J, (log (if x ∈ J then Z S x else z x) - e x (f x t)) + ∑ x ∈ J, (log (if x ∈ J then Z S x else z x) - e x (f x t))
  --> ⊢ … ≤ ∑ x ∈ I \ J, (log (z x) - e x (f x t)) + ∑ x ∈ J, (log (z x) - e x (f x t))
  rw [sum_congr (Eq.refl (I \ J)) fun j hj => by rw [if_neg (Finset.mem_sdiff.1 hj).2]] at h
  --> h : … ≤ ∑ j ∈ I \ J, (log (z j) - e j (f j t)) + …
  simp +contextual only [sum_sub_distrib, sum_const, nsmul_eq_mul, if_true, W] at h this le ⊢
  --> h : … ≤ ∑ x ∈ I \ J, log (z x) - ∑ x ∈ I \ J, e x (f x t) + (∑ x ∈ J, log (Z S x) - ∑ x ∈ J, e x (f x t))
  --> this : ∑ x ∈ J, log (Z S x) - ∑ x ∈ J, log (z x) - (↑(#J) * log (∑ s ∈ S, rexp (w s)) - ↑(#J) * log (∑ s ∈ T, rexp (w s))) ≤ ∑ x ∈ J, Z S x / z x / ((∑ s ∈ S, rexp (w s)) / ∑ s ∈ T, rexp (w s)) - ↑(#J) * 1
  --> le : ∑ x ∈ J, Z S x / z x / ((∑ s ∈ S, rexp (w s)) / ∑ s ∈ T, rexp (w s)) ≤ ↑(#J)
  --> ⊢ … ≤ ∑ x ∈ I \ J, log (z x) - ∑ x ∈ I \ J, e x (f x t) + (∑ x ∈ J, log (z x) - ∑ x ∈ J, e x (f x t))
  linarith

/-- The representative of a column with last coordinate zero. -/
def pr (x : Z4) : Z4 := fun i => x i - x 3

theorem tiles_pr {h : Z4 → ℤ} (H : IsSurf h) (y r : Z4) : tiles h (y + pr r) = tiles h (y + r) := by
  have (y : Z4) : h (y + pr r) = h (y + r) + -r 3 := by
    rw [← H.add_const]; congr 1; ext i; simp [pr]; /-> i : Fin 4  ⊢ y i + (r i - r 3) = y i + r i + -r 3 -/ ring
  simp [tiles, add_right_comm y _ (Pi.single _ _), this]

theorem surf_add {h : Z4 → ℤ} (H : IsSurf h) (y : Z4) : IsSurf fun x => h (y + x) :=
  ⟨fun _ _ e => H.mono (by gcongr), fun x => by rw [← add_assoc, H.shift]⟩

theorem surf_perm {h : Z4 → ℤ} (H : IsSurf h) (σ : Fin 4 → Fin 4) : IsSurf fun x => h (x ∘ σ) :=
  ⟨fun _ _ e => H.mono fun _ => e _, fun x => H.shift (x ∘ σ)⟩

noncomputable def box (D n : ℕ) : Finset Z4 := Icc ![-D, -D, -D, 0] ![n + D - 1, n + D - 1, n + D - 1, 0]

theorem mem_box {D n : ℕ} {x : Z4} : x ∈ box D n ↔
    -D ≤ x 0 ∧ -D ≤ x 1 ∧ -D ≤ x 2 ∧ x 0 < n + D ∧ x 1 < n + D ∧ x 2 < n + D ∧ x 3 = 0 := by
  simp [box, Pi.le_def, Fin.forall_fin_succ]; /-> ⊢ (-↑D ≤ x 0 ∧ -↑D ≤ x 1 ∧ -↑D ≤ x 2 ∧ 0 ≤ x 3) ∧ x 0 < ↑n + ↑D ∧ x 1 < ↑n + ↑D ∧ x 2 < ↑n + ↑D ∧ x 3 ≤ 0 ↔ … -/ omega

theorem card_box (D n : ℕ) : #(box D n) = (n + 2 * D) ^ 3 := by
  have : ((n : ℤ) + D + D).toNat = n + 2 * D := by omega
  simp [box, Pi.card_Icc, Fin.prod_univ_four, this, pow_succ]

theorem box_sub (D n : ℕ) : box 0 n ⊆ box D n := fun x => by simp only [mem_box]; /-> ⊢ -↑0 ≤ x 0 ∧ -↑0 ≤ x 1 ∧ -↑0 ≤ x 2 ∧ x 0 < ↑n + ↑0 ∧ x 1 < ↑n + ↑0 ∧ x 2 < ↑n + ↑0 ∧ x 3 = 0 → -↑D ≤ x 0 ∧ -↑D ≤ x 1 ∧ -↑D ≤ x 2 ∧ x 0 < ↑n + ↑D ∧ x 1 < ↑n + ↑D ∧ x 2 < ↑n + ↑D ∧ x 3 = 0 -/ omega

theorem box_ne {n : ℕ} (h : 0 < n) : (box 0 n).Nonempty := ⟨0, by simpa [mem_box]⟩

theorem distinct_box (n : ℕ) : Distinct (box 0 n) := fun x hx y hy k h => by
  --> ⊢ k = 0
  have := h 3; rw [mem_box] at hx hy; /-> hx : -↑0 ≤ x 0 ∧ -↑0 ≤ x 1 ∧ -↑0 ≤ x 2 ∧ x 0 < ↑n + ↑0 ∧ x 1 < ↑n + ↑0 ∧ x 2 < ↑n + ↑0 ∧ x 3 = 0;  hy : -↑0 ≤ y 0 ∧ -↑0 ≤ y 1 ∧ -↑0 ≤ y 2 ∧ y 0 < ↑n + ↑0 ∧ y 1 < ↑n + ↑0 ∧ y 2 < ↑n + ↑0 ∧ y 3 = 0;  this : y 3 = x 3 + k -/ omega

theorem rim (D : ℕ) : Tendsto (fun n : ℕ => (#(box D n \ box 0 n) : ℝ) / n ^ 3) atTop (𝓝 0) := by
  have := (((tendsto_const_div_atTop_nhds_zero_nat (2 * D : ℝ)).const_add 1).pow 3).sub_const 1
  --> this : Tendsto (fun x => (1 + 2 * ↑D / ↑x) ^ 3 - 1) atTop (𝓝 ((1 + 0) ^ 3 - 1))
  rw [add_zero, one_pow, sub_self] at this
  --> this : Tendsto (fun x => (1 + 2 * ↑D / ↑x) ^ 3 - 1) atTop (𝓝 0)
  refine this.congr' ((eventually_gt_atTop 0).mono fun n hn => ?_)
  --> n : ℕ;  hn : 0 < n  ⊢ (1 + 2 * ↑D / ↑n) ^ 3 - 1 = (fun n => ↑(#(box D n \ box 0 n)) / ↑n ^ 3) n
  simp [cast_card_sdiff (box_sub D n), card_box]; /-> ⊢ (1 + 2 * ↑D / ↑n) ^ 3 - 1 = ((↑n + 2 * ↑D) ^ 3 - ↑n ^ 3) / ↑n ^ 3 -/ field_simp

theorem near (r : Z4) : ∀ᶠ D in atTop, ∀ n, ∀ x ∈ box 0 n, x + pr r ∈ box D n := by
  filter_upwards [eventually_ge_atTop (∑ i, (r i).natAbs)] with D h n x
  --> D : ℕ;  h : ∑ i, (r i).natAbs ≤ D;  n : ℕ;  x : Z4  ⊢ x ∈ box 0 n → x + pr r ∈ box D n
  rw [Fin.sum_univ_four] at h
  --> h : (r 0).natAbs + (r 1).natAbs + (r 2).natAbs + (r 3).natAbs ≤ D
  simp only [mem_box, pr, Pi.add_apply]; /-> ⊢ -↑0 ≤ x 0 ∧ -↑0 ≤ x 1 ∧ -↑0 ≤ x 2 ∧ x 0 < ↑n + ↑0 ∧ x 1 < ↑n + ↑0 ∧ x 2 < ↑n + ↑0 ∧ x 3 = 0 → -↑D ≤ x 0 + (r 0 - r 3) ∧ -↑D ≤ x 1 + (r 1 - r 3) ∧ -↑D ≤ x 2 + (r 2 - r 3) ∧ x 0 + (r 0 - r 3) < ↑n + ↑D ∧ x 1 + (r 1 - r 3) < ↑n + ↑D ∧ x 2 + (r 2 - r 3) < ↑n + ↑D ∧ x 3 + (r 3 - r 3) = 0 -/ omega

noncomputable def Fr (R : Finset Z4) (μ : R4) : ℝ := log (Zfree μ R) / #R

theorem shearer {R : Finset Z4} (hR : Distinct R) (ne : R.Nonempty) :
    ∃ e : ℕ → ℝ, Tendsto (fun n => e n / n ^ 3) atTop (𝓝 0) ∧ ∀ n (μ : Z4 → R4)
      (T : Finset (box 0 n → Finset (Fin 4))) (Q : (Z4 → ℤ) → Prop) (w : _ → ℝ), T.Nonempty →
      (∀ t ∈ T, ∃ h, IsSurf h ∧ Q h ∧ ∀ x, t x = tiles h x) → ∃ h, IsSurf h ∧ Q h ∧
      log (∑ t ∈ T, exp (w t)) ≤ w (tiles h ·) + (∑ r ∈ R, ∑ y ∈ box 0 n, ∑ i ∈ tiles h (y + r), μ y i) / #R +
        ∑ y ∈ box 0 n, Fr R (μ y) + e n := by
  obtain ⟨D, hD⟩ := ((eventually_all_finset R).2 fun r _ => near (-r)).exists
  --> D : ℕ;  hD : ∀ i ∈ R, ∀ (n : ℕ), ∀ x ∈ box 0 n, x + pr (-i) ∈ box D n
  refine ⟨fun n => Fr R 0 * #(box D n \ box 0 n), by simpa [mul_div_assoc] using (rim D).const_mul (Fr R 0),
    fun n μ T Q w hT hH => ?_⟩
  --> n : ℕ;  μ : Z4 → R4;  T : Finset (↥(box 0 n) → Finset (Fin 4));  Q : (Z4 → ℤ) → Prop
  --> w : (↥(box 0 n) → Finset (Fin 4)) → ℝ;  hT : T.Nonempty
  --> hH : ∀ t ∈ T, ∃ h, IsSurf h ∧ Q h ∧ ∀ (x : ↥(box 0 n)), t x = tiles h ↑x
  --> ⊢ ∃ h, IsSurf h ∧ Q h ∧ log (∑ t ∈ T, rexp (w t)) ≤ … + (fun n => Fr R 0 * ↑(#(box D n \ box 0 n))) n
  choose! H h1 h2 h3 using hH
  --> H : (↥(box 0 n) → Finset (Fin 4)) → Z4 → ℤ;  h1 : ∀ t ∈ T, IsSurf (H t);  h2 : ∀ t ∈ T, Q (H t)
  --> h3 : ∀ t ∈ T, ∀ (x : ↥(box 0 n)), t x = tiles (H t) ↑x
  obtain ⟨t, ht, h⟩ := finner (box D n) (fun y t (r : R) => tiles (H t) (y + r))
    (fun y p => -∑ r, ∑ i ∈ p r, (if y ∈ box 0 n then μ y else 0) i) w #R T
    (fun y => Zfree (if y ∈ box 0 n then μ y else 0) R) hT (fun y =>
      sum_le_sum_of_subset_of_nonneg (image_subset_iff.2 fun t ht =>
        mem_Pat.2 ⟨_, surf_add (h1 t ht) y, by simp [tiles, add_assoc]⟩) fun _ _ _ => (exp_pos _).le)
    fun a _ b _ hab => by
      --> a : ↥(box 0 n) → Finset (Fin 4);  x✝¹ : a ∈ T;  b : ↥(box 0 n) → Finset (Fin 4);  x✝ : b ∈ T
      --> hab : a ≠ b
      --> ⊢ ∃ A, A a ∧ ¬A b ∧ ∃ J ⊆ box D n, #J = #R ∧ ∀ j ∈ J, ∀ s ∈ T, ∀ t ∈ T, ((fun r => tiles (H s) (j + ↑r)) = fun r => tiles (H t) (j + ↑r)) → A s → A t
      obtain ⟨x, hx⟩ := Function.ne_iff.1 hab
      --> x : ↥(box 0 n);  hx : a x ≠ b x
      refine ⟨(a x = · x), rfl, hx, R.image (fun r => x + pr (-r)), image_subset_iff.2 fun r hr => hD r hr n x x.2,
        card_image_of_injOn fun r hr s hs e => ?_, forall_mem_image.2 fun r hr s hs t ht e f => ?_⟩
      --> r : Z4;  hr : r ∈ ↑R;  s : Z4;  hs : s ∈ ↑R;  e : ↑x + pr (-r) = ↑x + pr (-s)  ⊢ r = s
      · have e (i) : s i = r i + (s 3 - r 3) := by have := congrFun e i; simp [pr] at this; /-> this : -r i + r 3 = -s i + s 3 -/ omega
        ext i; /-> i : Fin 4  ⊢ r i = s i -/ rw [e, hR r hr s hs _ e, add_zero]
      --> r : Z4;  hr : r ∈ R;  s : ↥(box 0 n) → Finset (Fin 4);  hs : s ∈ T;  t : ↥(box 0 n) → Finset (Fin 4)
      --> ht : t ∈ T
      --> e : (fun r_1 => tiles (H s) (↑x + pr (-r) + ↑r_1)) = fun r_1 => tiles (H t) (↑x + pr (-r) + ↑r_1)
      --> f : (fun x_1 => a x = x_1 x) s  ⊢ (fun x_1 => a x = x_1 x) t
      · have := congrFun e ⟨r, hr⟩
        --> this : tiles (H s) (↑x + pr (-r) + ↑⟨r, hr⟩) = tiles (H t) (↑x + pr (-r) + ↑⟨r, hr⟩)
        rwa [← tiles_pr (h1 s hs), ← tiles_pr (h1 t ht), show x + pr (-r) + pr r = x by ext; simp [pr]; /-> x✝ : Fin 4  ⊢ ↑x x✝ + (-r x✝ + r 3) + (r x✝ - r 3) = ↑x x✝ -/ ring,
          ← h3 s hs, ← h3 t ht, ← f] at this
  --> t : ↥(box 0 n) → Finset (Fin 4);  ht : t ∈ T
  --> h : ↑(#R) * (log (∑ s ∈ T, rexp (w s)) - w t) ≤ ∑ j ∈ box D n, (log (Zfree (if j ∈ box 0 n then μ j else 0) R) - -∑ r, ∑ i ∈ (fun r => tiles (H t) (j + ↑r)) r, (if j ∈ box 0 n then μ j else 0) i)
  refine ⟨H t, h1 t ht, h2 t ht, ?_⟩
  --> ⊢ log (∑ t ∈ T, rexp (w t)) ≤ (w fun x => tiles (H t) ↑x) + (∑ r ∈ R, ∑ y ∈ box 0 n, ∑ i ∈ tiles (H t) (y + r), μ y i) / ↑(#R) + ∑ y ∈ box 0 n, Fr R (μ y) + …
  have : (0 : ℝ) < #R := by simpa
  rw [← sum_sdiff (box_sub D n)] at h
  --> h : … ≤ ∑ x ∈ box D n \ box 0 n, (log (Zfree (if x ∈ box 0 n then μ x else 0) R) - -∑ r, ∑ i ∈ (fun r => tiles (H t) (x + ↑r)) r, (if x ∈ box 0 n then μ x else 0) i) + ∑ x ∈ box 0 n, (log (Zfree (if x ∈ box 0 n then μ x else 0) R) - -∑ r, ∑ i ∈ (fun r => tiles (H t) (x + ↑r)) r, (if x ∈ box 0 n then μ x else 0) i)
  rw [sum_congr (Eq.refl (_ \ box 0 n)) fun j hj => by rw [if_neg (Finset.mem_sdiff.1 hj).2]] at h
  --> h : … ≤ ∑ j ∈ box D n \ box 0 n, (log (Zfree 0 R) - -∑ r, ∑ i ∈ (fun r => tiles (H t) (j + ↑r)) r, 0 i) + …
  simp +contextual only [if_true, sub_neg_eq_add, sum_add_distrib, Pi.zero_apply,
    sum_const_zero, sum_const, nsmul_eq_mul, mul_zero] at h
  --> h : … ≤ ↑(#(box D n \ box 0 n)) * log (Zfree 0 R) + 0 + (∑ x ∈ box 0 n, log (Zfree (μ x) R) + ∑ x ∈ box 0 n, ∑ x_1, ∑ x_2 ∈ tiles (H t) (x + ↑x_1), μ x x_2)
  simp only [← h3 t ht, Fr, ← sum_div]
  --> ⊢ log (∑ t ∈ T, rexp (w t)) ≤ (w fun x => t x) + … + (∑ i ∈ box 0 n, log (Zfree (μ i) R)) / ↑(#R) + log (Zfree 0 R) / ↑(#R) * ↑(#(box D n \ box 0 n))
  rw [← sum_coe_sort R, sum_comm]
  --> ⊢ log (∑ t ∈ T, rexp (w t)) ≤ (w fun x => t x) + (∑ y ∈ box 0 n, ∑ x, ∑ i ∈ tiles (H t) (y + ↑x), μ y i) / ↑(#R) + … + …
  field_simp
  --> ⊢ log (∑ t ∈ T, rexp (w t)) * ↑(#R) ≤ (w fun x => t x) * ↑(#R) + ∑ y ∈ box 0 n, … + ∑ i ∈ box 0 n, log (Zfree (μ i) R) + log (Zfree 0 R) * ↑(#(box D n \ box 0 n))
  linarith

/-- The density of tiles of type `i` in a translate of the cube. -/
noncomputable def dn (n : ℕ) (h : Z4 → ℤ) (r : Z4) (i : Fin 4) : ℝ :=
  (∑ y ∈ box 0 n, if i ∈ tiles h (y + r) then 1 else 0) / n ^ 3

theorem sum_dn (n h r) (μ : R4) :
    (∑ y ∈ box 0 n, ∑ i ∈ tiles h (y + r), μ i) / n ^ 3 = ∑ i, μ i * dn n h r i := by
  simp only [dn, ← mul_div_assoc, ← sum_div, mul_sum]
  --> ⊢ … = (∑ i, ∑ i_1 ∈ box 0 n, μ i * if i ∈ tiles h (i_1 + r) then 1 else 0) / ↑n ^ 3
  rw [sum_comm]; /-> ⊢ … = (∑ y ∈ box 0 n, ∑ x, μ x * if x ∈ tiles h (y + r) then 1 else 0) / ↑n ^ 3 -/ simp

theorem folner {h : ℕ → Z4 → ℤ} (H : ∀ n, IsSurf (h n)) (r i) :
    Tendsto (fun n => dn n (h n) r i - dn n (h n) 0 i) atTop (𝓝 0) := by
  have (r s : Z4) : ∃ D, ∀ n, dn n (h n) r i - dn n (h n) s i ≤ #(box D n \ box 0 n) / n ^ 3 := by
    refine (near (r - s)).exists.imp fun D hD n => ?_
    --> D : ℕ;  hD : ∀ (n : ℕ), ∀ x ∈ box 0 n, x + pr (r - s) ∈ box D n;  n : ℕ
    rw [dn, dn, ← sub_div]; gcongr
    --> ⊢ ((∑ y ∈ box 0 n, if i ∈ tiles (h n) (y + r) then 1 else 0) - ∑ y ∈ box 0 n, if i ∈ tiles (h n) (y + s) then 1 else 0) ≤ ↑(#(box D n \ box 0 n))
    let f (y : Z4) : ℝ := if i ∈ tiles (h n) (y + s) then 1 else 0
    have h1 := sum_le_sum_of_subset_of_nonneg (f := f) (image_subset_iff.2 (hD n)) fun _ _ _ => by positivity
    --> h1 : ∑ i ∈ image (fun x => x + pr (r - s)) (box 0 n), f i ≤ ∑ i ∈ box D n, f i
    have h2 := sum_le_card_nsmul (box D n \ box 0 n) f 1 fun _ _ => by grind
    --> h2 : (box D n \ box 0 n).sum f ≤ #(box D n \ box 0 n) • 1
    rw [sum_image (by simp), ← sum_sdiff (box_sub D n)] at h1
    --> h1 : ∑ x ∈ box 0 n, f (x + pr (r - s)) ≤ ∑ x ∈ box D n \ box 0 n, f x + ∑ x ∈ box 0 n, f x
    simp only [f, add_right_comm _ _ s, tiles_pr (H n), add_add_sub_cancel, nsmul_one] at h1 h2
    --> h1 : (∑ x ∈ box 0 n, if i ∈ tiles (h n) (x + r) then 1 else 0) ≤ (∑ x ∈ box D n \ box 0 n, if i ∈ tiles (h n) (x + s) then 1 else 0) + ∑ x ∈ box 0 n, if i ∈ tiles (h n) (x + s) then 1 else 0
    --> h2 : (∑ x ∈ box D n \ box 0 n, if i ∈ tiles (h n) (x + s) then 1 else 0) ≤ ↑(#(box D n \ box 0 n))
    linarith
  obtain ⟨D, hD⟩ := this r 0
  --> D : ℕ;  hD : ∀ (n : ℕ), dn n (h n) r i - dn n (h n) 0 i ≤ ↑(#(box D n \ box 0 n)) / ↑n ^ 3
  obtain ⟨E, hE⟩ := this 0 r
  --> E : ℕ;  hE : ∀ (n : ℕ), dn n (h n) 0 i - dn n (h n) r i ≤ ↑(#(box E n \ box 0 n)) / ↑n ^ 3
  exact tendsto_of_tendsto_of_tendsto_of_le_of_le (neg_zero (G := ℝ) ▸ (rim E).neg) (rim D)
    (fun n => by linarith [hE n]) hD

theorem total {h : ℕ → Z4 → ℤ} (H : ∀ n, IsSurf (h n)) : Tendsto (fun n => ∑ i, dn n (h n) 0 i) atTop (𝓝 1) := by
  let s (k : ℕ) : Z4 := fun j => if j < k then 1 else 0
  have := (tendsto_finsetSum univ fun (i : Fin 4) _ => folner H (s i) i).const_sub 1
  --> this : Tendsto (fun x => 1 - ∑ c, (dn x (h x) (s ↑c) c - dn x (h x) 0 c)) atTop (𝓝 (1 - ∑ c, 0))
  rw [sum_const_zero, sub_zero] at this
  --> this : Tendsto (fun x => 1 - ∑ c, (dn x (h x) (s ↑c) c - dn x (h x) 0 c)) atTop (𝓝 1)
  refine this.congr' ((eventually_gt_atTop 0).mono fun n hn => ?_)
  --> n : ℕ;  hn : 0 < n
  --> ⊢ 1 - ∑ c, (dn n (h n) (s ↑c) c - dn n (h n) 0 c) = (fun n => ∑ i, dn n (h n) 0 i) n
  suffices ∑ i : Fin 4, dn n (h n) (s i) i = 1 by simp [this]
  have (y : Z4) : (∑ i : Fin 4, if i ∈ tiles (h n) (y + s i) then 1 else 0 : ℝ) = 1 := by
    have (i : Fin 4) : (if i ∈ tiles (h n) (y + s i) then 1 else 0 : ℝ) = h n (y + s (i + 1)) - h n (y + s i) := by
      simp [show s (i + 1) = s i + Pi.single i 1 by revert i; decide, ← add_assoc, (H n).step]
    simp only [this]
    --> ⊢ ∑ x, (↑(h n (y + s (↑x + 1))) - ↑(h n (y + s ↑x))) = 1
    simp [Fin.sum_univ_four, show s 4 = 1 by decide, show s 0 = 0 by decide, (H n).shift]; /-> ⊢ ↑(h n (y + s 1)) + ↑(h n (y + s 2)) + ↑(h n (y + s 3)) + (↑(h n y) + 1) - (↑(h n y) + ↑(h n (y + s 1)) + ↑(h n (y + s 2)) + ↑(h n (y + s 3))) = 1 -/ ring
  simp only [dn, ← sum_div, sum_comm (s := univ), this]
  --> ⊢ (∑ x ∈ box 0 n, 1) / ↑n ^ 3 = 1
  simp [card_box, hn.ne']

theorem Pat_ne (R) : (Pat R).Nonempty := nonempty_of_sum_ne_zero (Zfree_pos 0 R).ne'

theorem cube_le {R : Finset Z4} (hR : Distinct R) (ne : R.Nonempty) (μ : R4) (c : ℝ) :
    ∃ u : ℕ → ℝ, Tendsto u atTop (𝓝 (Fr R μ - c)) ∧ ∀ n > 0, Fr (box 0 n) (μ · + c) ≤ u n := by
  obtain ⟨e, he, K⟩ := shearer hR ne
  --> e : ℕ → ℝ;  he : Tendsto (fun n => e n / ↑n ^ 3) atTop (𝓝 0)
  --> K : ∀ (n : ℕ) (μ : Z4 → R4) (T : Finset (↥(box 0 n) → Finset (Fin 4))) (Q : (Z4 → ℤ) → Prop) (w : (↥(box 0 n) → Finset (Fin 4)) → ℝ), T.Nonempty → (∀ t ∈ T, ∃ h, IsSurf h ∧ Q h ∧ ∀ (x : ↥(box 0 n)), t x = tiles h ↑x) → ∃ h, IsSurf h ∧ Q h ∧ log (∑ t ∈ T, rexp (w t)) ≤ (w fun x => tiles h ↑x) + (∑ r ∈ R, ∑ y ∈ box 0 n, ∑ i ∈ tiles h (y + r), μ y i) / ↑(#R) + ∑ y ∈ box 0 n, Fr R (μ y) + e n
  choose h H _ K using fun n => K n (fun _ => μ) _ (fun _ => True) (fun t => -∑ x, ∑ i ∈ t x, (μ i + c)) (Pat_ne _)
    (by simp [mem_Pat])
  --> h : ℕ → Z4 → ℤ;  H : ∀ (n : ℕ), IsSurf (h n);  h✝ : ∀ (n : ℕ), True
  --> K : ∀ (n : ℕ), log (∑ t ∈ Pat (box 0 n), rexp (-∑ x, ∑ i ∈ t x, (μ i + c))) ≤ -∑ x, ∑ i ∈ (fun x => tiles (h n) ↑x) x, (μ i + c) + (∑ r ∈ R, ∑ y ∈ box 0 n, ∑ i ∈ tiles (h n) (y + r), μ i) / ↑(#R) + ∑ y ∈ box 0 n, Fr R μ + e n
  have := ((((tendsto_finsetSum R fun r _ => tendsto_finsetSum univ fun i _ =>
    (folner H r i).const_mul (μ i)).div_const #R).add he).const_add (Fr R μ)).sub ((total H).const_mul c)
  --> this : Tendsto (fun x => Fr R μ + ((∑ c ∈ R, ∑ c_1, μ c_1 * (dn x (h x) c c_1 - dn x (h x) 0 c_1)) / ↑(#R) + e x / ↑x ^ 3) - c * ∑ i, dn x (h x) 0 i) atTop (𝓝 (Fr R μ + ((∑ c ∈ R, ∑ c, μ c * 0) / ↑(#R) + 0) - c * 1))
  simp only [mul_zero, sum_const_zero, zero_div, add_zero, mul_one] at this
  --> this : Tendsto … atTop (𝓝 (Fr R μ - c))
  refine ⟨_, this, fun n hn => (div_le_div_of_nonneg_right (K n) (by simp)).trans_eq ?_⟩
  --> n : ℕ;  hn : n > 0
  --> ⊢ (-∑ x, ∑ i ∈ (fun x => tiles (h n) ↑x) x, (μ i + c) + (∑ r ∈ R, ∑ y ∈ box 0 n, ∑ i ∈ tiles (h n) (y + r), μ i) / ↑(#R) + ∑ y ∈ box 0 n, Fr R μ + e n) / ↑(#(box 0 n)) = Fr R μ + ((∑ c ∈ R, ∑ c_1, μ c_1 * (dn n (h n) c c_1 - dn n (h n) 0 c_1)) / ↑(#R) + e n / ↑n ^ 3) - c * ∑ i, dn n (h n) 0 i
  have := sum_dn n (h n) 0
  --> this : ∀ (μ : R4), (∑ y ∈ box 0 n, ∑ i ∈ tiles (h n) (y + 0), μ i) / ↑n ^ 3 = ∑ i, μ i * dn n (h n) 0 i
  have hR := ne.card_pos
  --> hR : 0 < #R
  simp only [add_zero] at this
  --> this : ∀ (μ : R4), (∑ x ∈ box 0 n, ∑ x ∈ tiles (h n) x, μ x) / ↑n ^ 3 = ∑ i, μ i * dn n (h n) 0 i
  rw [sum_coe_sort _ fun x => ∑ i ∈ tiles (h n) x, (μ i + c), add_div, add_div, add_div, div_right_comm, sum_div]
  --> ⊢ (-∑ i ∈ box 0 n, ∑ i ∈ tiles (h n) i, (μ i + c)) / ↑(#(box 0 n)) + (∑ i ∈ R, (∑ y ∈ box 0 n, ∑ i ∈ tiles (h n) (y + i), μ i) / ↑(#(box 0 n))) / ↑(#R) + (∑ y ∈ box 0 n, Fr R μ) / ↑(#(box 0 n)) + e n / ↑(#(box 0 n)) = …
  simp only [sum_const, card_box, mul_zero, add_zero, Nat.cast_pow, neg_div, this, sum_dn]
  --> ⊢ -∑ i, (μ i + c) * dn n (h n) 0 i + (∑ x ∈ R, ∑ i, μ i * dn n (h n) x i) / ↑(#R) + n ^ 3 • Fr R μ / ↑n ^ 3 + e n / ↑n ^ 3 = …
  simp [mul_sub, add_mul, sum_add_distrib, ← mul_sum]
  --> ⊢ -(c * ∑ i, dn n (h n) 0 i) + -∑ x, μ x * dn n (h n) 0 x + … + ↑n ^ 3 * Fr R μ / ↑n ^ 3 + e n / ↑n ^ 3 = Fr R μ + ((∑ x ∈ R, ∑ x_1, μ x_1 * dn n (h n) x x_1 - ↑(#R) * ∑ x, μ x * dn n (h n) 0 x) / ↑(#R) + e n / ↑n ^ 3) - c * ∑ i, dn n (h n) 0 i
  field_simp; /-> ⊢ ↑n ^ 3 * ((-(c * ∑ i, dn n (h n) 0 i) + -∑ x, μ x * dn n (h n) 0 x) * ↑(#R) + … + ↑(#R) * Fr R μ) + ↑(#R) * e n = ↑(#R) * ↑n ^ 3 * Fr R μ + (↑n ^ 3 * (∑ x ∈ R, ∑ x_1, μ x_1 * dn n (h n) x x_1 - (∑ x, μ x * dn n (h n) 0 x) * ↑(#R)) + ↑(#R) * e n) - (c * ∑ i, dn n (h n) 0 i) * ↑(#R) * ↑n ^ 3 -/ ring

theorem Press_le_Fr {R : Finset Z4} (hR : Distinct R) (ne : R.Nonempty) (μ) : Press μ ≤ Fr R μ := by
  rw [Fr, le_div_iff₀ (by simpa), le_log_iff_exp_le (Zfree_pos _ _)]
  --> ⊢ rexp (Press μ * ↑(#R)) ≤ Zfree μ R
  exact exp_Press_le μ hR

theorem Fr_ne (μ) : ((Fr · μ) '' {R | Distinct R ∧ R.Nonempty}).Nonempty :=
  ⟨_, _, ⟨distinct_box 1, box_ne one_pos⟩, rfl⟩

theorem tendsto_Fr (μ : R4) : Tendsto (fun n => Fr (box 0 n) μ) atTop (𝓝 (Press μ)) := by
  refine tendsto_order.2 ⟨fun a h => (eventually_gt_atTop 0).mono fun n hn =>
    h.trans_le (Press_le_Fr (distinct_box n) (box_ne hn) μ), fun a h => ?_⟩
  --> a : ℝ;  h : a > Press μ  ⊢ ∀ᶠ (b : ℕ) in atTop, Fr (box 0 b) μ < a
  obtain ⟨_, ⟨R, hR, rfl⟩, h⟩ := exists_lt_of_csInf_lt (Fr_ne μ) h
  --> R : Finset Z4;  hR : R ∈ {R | Distinct R ∧ R.Nonempty};  h : (fun x => Fr x μ) R < a
  obtain ⟨u, h1, h2⟩ := cube_le hR.1 hR.2 μ 0
  --> u : ℕ → ℝ;  h1 : Tendsto u atTop (𝓝 (Fr R μ - 0))
  --> h2 : ∀ n > 0, (Fr (box 0 n) fun x => μ x + 0) ≤ u n
  simp only [add_zero, sub_zero] at h1 h2
  --> h1 : Tendsto u atTop (𝓝 (Fr R μ));  h2 : ∀ n > 0, (Fr (box 0 n) fun x => μ x) ≤ u n
  filter_upwards [eventually_gt_atTop 0, h1.eventually_lt_const h] with n hn using (h2 n hn).trans_lt

end UM
open Finset Real Filter UM

theorem Press_add_const (μ : R4) (c : ℝ) : Press (fun i => μ i + c) = Press μ - c := by
  have (μ : R4) (c : ℝ) : Press (μ · + c) + c ≤ Press μ := by
    refine le_csInf (Fr_ne μ) ?_
    --> ⊢ ∀ b ∈ (fun R => log (Zfree μ R) / ↑(#R)) '' {R | Distinct R ∧ R.Nonempty}, (Press fun x => μ x + c) + c ≤ b
    rintro _ ⟨R, hR, rfl⟩
    --> R : Finset Z4;  hR : R ∈ {R | Distinct R ∧ R.Nonempty}
    --> ⊢ (Press fun x => μ x + c) + c ≤ (fun R => log (Zfree μ R) / ↑(#R)) R
    obtain ⟨u, h1, h2⟩ := cube_le hR.1 hR.2 μ c
    --> u : ℕ → ℝ;  h1 : Tendsto u atTop (nhds (Fr R μ - c))
    --> h2 : ∀ n > 0, (Fr (UM.box 0 n) fun x => μ x + c) ≤ u n
    exact le_sub_iff_add_le.1 (ge_of_tendsto h1 ((eventually_gt_atTop 0).mono fun n hn =>
      (Press_le_Fr (distinct_box n) (box_ne hn) _).trans (h2 n hn)))
  have h := this (μ · + c) (-c)
  --> h : (Press fun x => μ x + c + -c) + -c ≤ Press fun x => μ x + c
  simp only [add_neg_cancel_right] at h
  --> h : (Press fun x => μ x) + -c ≤ Press fun x => μ x + c
  linarith [this μ c]

theorem Press_anti : Antitone Press := fun μ ν h => le_Press fun R hR _ =>
  (exp_Press_le ν hR).trans (by unfold Zfree; gcongr; /-> t : ↥R → Finset (Fin 4);  a✝² : t ∈ Pat R;  x : ↥R;  a✝¹ : x ∈ univ;  i : Fin 4;  a✝ : i ∈ t x  ⊢ μ i ≤ ν i -/ apply h)

theorem Press_convex : ConvexOn ℝ Set.univ Press := by
  refine ⟨convex_univ, fun μ _ ν _ a b ha hb hab => le_of_tendsto_of_tendsto' (tendsto_Fr _)
    (((tendsto_Fr μ).const_mul a).add ((tendsto_Fr ν).const_mul b)) fun n => ?_⟩
  --> μ : R4;  x✝¹ : μ ∈ Set.univ;  ν : R4;  x✝ : ν ∈ Set.univ;  a b : ℝ;  ha : 0 ≤ a;  hb : 0 ≤ b
  --> hab : a + b = 1;  n : ℕ
  --> ⊢ Fr (UM.box 0 n) (a • μ + b • ν) ≤ a * Fr (UM.box 0 n) μ + b * Fr (UM.box 0 n) ν
  generalize UM.box 0 n = R
  --> R : Finset Z4  ⊢ Fr R (a • μ + b • ν) ≤ a * Fr R μ + b * Fr R ν
  simp only [Fr, ← mul_div_assoc, ← add_div]
  --> ⊢ log (Zfree (a • μ + b • ν) R) / ↑(#R) ≤ (a * log (Zfree μ R) + b * log (Zfree ν R)) / ↑(#R)
  gcongr
  --> ⊢ log (Zfree (a • μ + b • ν) R) ≤ a * log (Zfree μ R) + b * log (Zfree ν R)
  have h := sum_le_sum fun t (_ : t ∈ Pat R) => @convexOn_exp.2 (-∑ x, ∑ i ∈ t x, μ i - log (Zfree μ R)) trivial
    (-∑ x, ∑ i ∈ t x, ν i - log (Zfree ν R)) trivial a b ha hb hab
  --> h : ∑ i ∈ Pat R, rexp (a • (-∑ x, ∑ i ∈ i x, μ i - log (Zfree μ R)) + b • (-∑ x, ∑ i ∈ i x, ν i - log (Zfree ν R))) ≤ ∑ i ∈ Pat R, (a • rexp (-∑ x, ∑ i ∈ i x, μ i - log (Zfree μ R)) + b • rexp (-∑ x, ∑ i ∈ i x, ν i - log (Zfree ν R)))
  have (μ : R4) : ∑ t ∈ Pat R, exp (-∑ x, ∑ i ∈ t x, μ i - log (Zfree μ R)) = 1 := by
    simp only [exp_sub, ← sum_div, exp_log (Zfree_pos _ _)]
    --> ⊢ (∑ i ∈ Pat R, rexp (-∑ x, ∑ i ∈ i x, μ i)) / Zfree μ R = 1
    exact div_self (Zfree_pos _ _).ne'
  simp only [smul_eq_mul, sum_add_distrib, ← mul_sum, this, mul_one, hab] at h
  --> h : ∑ x ∈ Pat R, rexp (a * (-∑ x_1, ∑ i ∈ x x_1, μ i - log (Zfree μ R)) + b * (-∑ x_1, ∑ i ∈ x x_1, ν i - log (Zfree ν R))) ≤ 1
  rw [log_le_iff_le_exp (Zfree_pos _ _), ← div_le_one (exp_pos _), Zfree, sum_div]
  --> ⊢ ∑ i ∈ Pat R, rexp (-∑ x, ∑ i ∈ i x, (a • μ + b • ν) i) / rexp (a * log (Zfree μ R) + b * log (Zfree ν R)) ≤ 1
  convert h using 2
  --> x✝ : ↥R → Finset (Fin 4);  a✝ : x✝ ∈ Pat R
  --> ⊢ rexp (-∑ x, ∑ i ∈ x✝ x, (a • μ + b • ν) i) / … = rexp (a * (-∑ x, ∑ i ∈ x✝ x, μ i - log (Zfree μ R)) + b * (-∑ x, ∑ i ∈ x✝ x, ν i - log (Zfree ν R)))
  simp [← exp_sub, sum_add_distrib, ← mul_sum]; /-> ⊢ -(b * ∑ i ∈ R.attach, ∑ i ∈ x✝ i, ν i) + -(a * ∑ i ∈ R.attach, ∑ i ∈ x✝ i, μ i) - … = a * (-∑ x ∈ R.attach, ∑ i ∈ x✝ x, μ i - log (Zfree μ R)) + b * (-∑ x ∈ R.attach, ∑ i ∈ x✝ x, ν i - log (Zfree ν R)) -/ ring

theorem Press_perm (μ : R4) (σ : Equiv.Perm (Fin 4)) : Press (μ ∘ σ) = Press μ := by
  suffices ∀ (μ : R4) (σ : Equiv.Perm (Fin 4)), Press (μ ∘ σ) ≤ Press μ from
    (this μ σ).antisymm (by simpa [Function.comp_def] using this (μ ∘ σ) σ.symm)
  refine fun μ σ => le_Press fun R hR _ => ?_
  --> R : Finset Z4;  hR : Distinct R;  x✝ : R.Nonempty  ⊢ rexp (Press (μ ∘ ⇑σ) * ↑(#R)) ≤ Zfree μ R
  let f : Z4 ≃ Z4 := σ.symm.arrowCongr (.refl _)
  let g : R ≃ R.map f.toEmbedding := f.subtypeEquiv (by simp)
  rw [← card_map f.toEmbedding]
  --> ⊢ rexp (Press (μ ∘ ⇑σ) * ↑(#(Finset.map f.toEmbedding R))) ≤ Zfree μ R
  refine (exp_Press_le _ (forall_mem_map.2 fun x hx => forall_mem_map.2 fun y hy k h =>
    hR x hx y hy k (σ.surjective.forall.2 h))).trans ?_
  --> ⊢ Zfree (μ ∘ ⇑σ) (Finset.map f.toEmbedding R) ≤ Zfree μ R
  refine le_trans ?_ (sum_le_sum_of_subset_of_nonneg
    (s := (Pat _).map (g.symm.arrowCongr σ.finsetCongr).toEmbedding) (forall_mem_map.2 fun t ht => ?_)
    fun _ _ _ => (exp_pos _).le)
  --> ⊢ … ≤ ∑ i ∈ Finset.map (g.symm.arrowCongr (Equiv.finsetCongr σ)).toEmbedding (Pat (Finset.map f.toEmbedding R)), rexp (-∑ x, ∑ i ∈ i x, μ i)
  · simp only [Zfree, ← g.sum_comp]; /-> ⊢ ∑ x ∈ Pat (Finset.map f.toEmbedding R), rexp (-∑ i, ∑ i ∈ x (g i), (μ ∘ ⇑σ) i) ≤ … -/ simp
  --> t : ↥(Finset.map f.toEmbedding R) → Finset (Fin 4);  ht : t ∈ Pat (Finset.map f.toEmbedding R)
  --> ⊢ (g.symm.arrowCongr (Equiv.finsetCongr σ)).toEmbedding t ∈ Pat R
  · obtain ⟨h, H, e⟩ := mem_Pat.1 ht
    --> h : Z4 → ℤ;  H : IsSurf h;  e : ∀ (x : ↥(Finset.map f.toEmbedding R)), t x = tiles h ↑x
    refine mem_Pat.2 ⟨_, surf_perm H σ, fun x => ?_⟩
    --> x : ↥R  ⊢ (g.symm.arrowCongr (Equiv.finsetCongr σ)).toEmbedding t x = tiles (fun x => h (x ∘ ⇑σ)) ↑x
    ext i
    --> i : Fin 4
    --> ⊢ i ∈ (g.symm.arrowCongr (Equiv.finsetCongr σ)).toEmbedding t x ↔ i ∈ tiles (fun x => h (x ∘ ⇑σ)) ↑x
    simp [e, tiles, show (g x).1 = x.1 ∘ σ from rfl, Pi.add_comp, Pi.single_comp_equiv]

theorem Press_le_add {μ ν : R4} {c : ℝ} (h : ∀ i, ν i ≤ μ i + c) : Press μ ≤ Press ν + c := by
  simpa [Press_add_const] using Press_anti (b := (μ · + c)) h

end SP

end

section -- UMacro.Flow


/-! A divergence-free field on the facet `x 3 = 0`, constant on Kuhn tetrahedra, bounds the value.
A tetrahedron is named by four times its centroid. The field is `(f a b c, f b c a, f c a b)`. -/

namespace SP.UM
open Finset Real Filter Topology
noncomputable section

def Flat (n : ℕ) (h : Z4 → ℤ) : Prop := ∀ x : Z4, (∀ i, 0 ≤ x i) → ∀ i j, x i = 0 → n ≤ x j → h x = 0

open Classical in
def Seen (n : ℕ) : Finset (box 0 n → Finset (Fin 4)) := {t | ∃ h, IsSurf h ∧ Flat n h ∧ ∀ x, t x = tiles h x}

theorem surf_of {L n : ℕ} (hn : L ≤ n) (p : {h : Fin L × Fin L × Fin L → Fin (L + 1) // Antitone h}) :
    ∃ h, IsSurf h ∧ Flat n h ∧ ∀ a, ∀ k < L, 0 ≤ h ![a.1, a.2.1, a.2.2, k] ↔ p.1 a ≤ k := by
  let u : _ ⊕ Fin 4 → Z4 := Sum.elim (fun a : Fin L × Fin L × Fin L => ![a.1, a.2.1, a.2.2, p.1 a]) (Pi.single · L)
  obtain ⟨h, e⟩ : ∃ h : Z4 → ℤ, ∀ x k, k ≤ h x ↔ ∃ j, ∀ i, k ≤ x i - u j i :=
    ⟨fun x => univ.sup' univ_nonempty fun j => univ.inf' univ_nonempty (x - u j), by simp [-Sum.exists]⟩
  refine ⟨h, isSurf_iff.2 fun x y k H => ?_, fun x H i j hi hj => le_antisymm ?_ ((e _ _).2 ⟨.inr j, ?_⟩), fun a k hk => ?_⟩
  --> x y : Z4;  k : ℤ;  H : ∀ (i : Fin 4), x i ≤ y i + k  ⊢ h x ≤ h y + k
  · exact sub_le_iff_le_add.1 ((e _ _).2 (((e x _).1 le_rfl).imp fun j h i => by linarith [h i, H i]))
  --> x : Z4;  H : ∀ (i : Fin 4), 0 ≤ x i;  i j : Fin 4;  hi : x i = 0;  hj : ↑n ≤ x j  ⊢ h x ≤ 0
  · obtain ⟨j, hj⟩ := (e x _).1 le_rfl
    --> hj✝ : ↑n ≤ x j✝;  j : Fin L × Fin L × Fin L ⊕ Fin 4;  hj : ∀ (i : Fin 4), h x ≤ x i - u j i
    have : ∀ i, 0 ≤ u j i := by cases j <;> simp [u, Fin.forall_fin_succ, Pi.single_apply, apply_ite]
    linarith [hj i, this i]
  --> x : Z4;  H : ∀ (i : Fin 4), 0 ≤ x i;  i j : Fin 4;  hi : x i = 0;  hj : ↑n ≤ x j
  --> ⊢ ∀ (i : Fin 4), 0 ≤ x i - u (Sum.inr j) i
  · simp [u, Pi.single_apply]; /-> ⊢ ∀ (i : Fin 4), (if i = j then ↑L else 0) ≤ x i -/ grind
  --> a : Fin L × Fin L × Fin L;  k : ℕ;  hk : k < L
  · refine (e _ _).trans ⟨?_, fun h => ⟨.inl a, by simpa [u, Fin.forall_fin_succ]⟩⟩
    --> ⊢ (∃ j, ∀ (i : Fin 4), 0 ≤ ![↑↑a.1, ↑↑a.2.1, ↑↑a.2.2, ↑k] i - u j i) → ↑(↑p a) ≤ k
    rintro ⟨b | j, h⟩
    --> e : ∀ (x : Z4) (k : ℤ), k ≤ h✝ x ↔ ∃ j, ∀ (i : Fin 4), k ≤ x i - u j i;  b : Fin L × Fin L × Fin L
    --> h : ∀ (i : Fin 4), 0 ≤ ![↑↑a.1, ↑↑a.2.1, ↑↑a.2.2, ↑k] i - u (Sum.inl b) i
    · simp [u, Fin.forall_fin_succ] at h
      --> h : b.1 ≤ a.1 ∧ b.2.1 ≤ a.2.1 ∧ b.2.2 ≤ a.2.2 ∧ ↑(↑p b) ≤ k
      exact le_trans (@p.2 b a ⟨h.1, h.2.1, h.2.2.1⟩) h.2.2.2
    --> e : ∀ (x : Z4) (k : ℤ), k ≤ h✝ x ↔ ∃ j, ∀ (i : Fin 4), k ≤ x i - u j i;  j : Fin 4
    --> h : ∀ (i : Fin 4), 0 ≤ ![↑↑a.1, ↑↑a.2.1, ↑↑a.2.2, ↑k] i - u (Sum.inr j) i
    · have := h j; /-> this : 0 ≤ ![↑↑a.1, ↑↑a.2.1, ↑↑a.2.2, ↑k] j - u (Sum.inr j) j -/ fin_cases j <;> simp [u] at this <;> omega

theorem flat_ext {n g h} (G : IsSurf g) (H : IsSurf h) (a : Flat n g) (b : Flat n h)
    (e : ∀ x : box 0 n, tiles g x = tiles h x) (k : ℕ) (x : Z4) (h0 : ∀ i, 0 ≤ x i) (h3 : x 3 = 0) (hk : n ≤ x 0 + k) :
    g x = h x := by
  by_cases! c : ∃ j, n ≤ x j
  --> c : ∃ j, ↑n ≤ x j
  · exact c.elim fun j c => (a x h0 3 j h3 c).trans (b x h0 3 j h3 c).symm
  --> c : ∀ (j : Fin 4), x j < ↑n
  have := c 0
  --> this : x 0 < ↑n
  have := flat_ext G H a b e (k - 1) (x + Pi.single 0 1) (by simp [Pi.single_apply]; grind) (by simpa) (by simp; /-> ⊢ ↑n ≤ x 0 + 1 + ↑(k - 1) -/ omega)
  --> this : g (x + Pi.single 0 1) = h (x + Pi.single 0 1)
  rwa [G.step, H.step, e ⟨x, by simp [mem_box, h0, h3, c]⟩, add_left_inj] at this

theorem count_le {L n : ℕ} (hn : L ≤ n) : Problem.count L ≤ #(Seen n) ^ 4 := by
  classical
  choose h H F e using surf_of hn
  --> h : { h // Antitone h } → Z4 → ℤ;  H : ∀ (p : { h // Antitone h }), IsSurf (h p)
  --> F : ∀ (p : { h // Antitone h }), Flat n (h p)
  --> e : ∀ (p : { h // Antitone h }) (a : Fin L × Fin L × Fin L), ∀ k < L, 0 ≤ h p ![↑↑a.1, ↑↑a.2.1, ↑↑a.2.2, ↑k] ↔ ↑(↑p a) ≤ k
  have H' (p i) := surf_perm (H p) (Equiv.swap 3 i)
  --> H' : ∀ (p : { h // Antitone h }) (i : Fin 4), IsSurf fun x => h p (x ∘ ⇑(Equiv.swap 3 i))
  have F (p i) : Flat n fun x => h p (x ∘ Equiv.swap 3 i) := fun x h j k a b =>
    F p _ (fun _ => h _) (Equiv.swap 3 i j) (Equiv.swap 3 i k) (by simpa) (by simpa)
  refine (Nat.card_le_card_of_injective (β := Fin 4 → Seen n) (fun p i => ⟨_, by
    --> p : { h // Antitone h };  i : Fin 4  ⊢ ?m.105 p i ∈ Seen n
    rw [Seen, mem_filter]; exact ⟨mem_univ _, _, H' p i, F p i, fun _ => rfl⟩⟩) fun p q t => ?_).trans (by simp)
  --> p q : { h // Antitone h }
  --> t : (fun p i => ⟨fun x => tiles (fun x => h p (x ∘ ⇑(Equiv.swap 3 i))) ↑x, ⋯⟩) p = (fun p i => ⟨fun x => tiles (fun x => h p (x ∘ ⇑(Equiv.swap 3 i))) ↑x, ⋯⟩) q
  --> ⊢ p = q
  have (x : Z4) : h p x = h q x := by
    obtain ⟨i, hi⟩ := Finite.exists_min x
    --> i : Fin 4;  hi : ∀ (x_1 : Fin 4), x i ≤ x x_1
    simpa [Function.comp_def, (H _).add_const] using flat_ext (H' p i) (H' q i) (F p i) (F q i)
      (fun x => congr(($t i).1 x)) n (fun j => x (Equiv.swap 3 i j) + -x i) (by simp [hi]) (by simp) (by simp [hi])
  ext a : 2
  --> a : Fin L × Fin L × Fin L  ⊢ ↑p a = ↑q a
  have (k) (hk) := (e p a k hk).symm.trans (this _ ▸ e q a k hk)
  --> this : ∀ k < L, ↑(↑p a) ≤ k ↔ ↑(↑q a) ≤ k
  have := And.intro (this (p.1 a)) (this (q.1 a)); /-> this : (↑(↑p a) < L → (↑(↑p a) ≤ ↑(↑p a) ↔ ↑(↑q a) ≤ ↑(↑p a))) ∧ (↑(↑q a) < L → (↑(↑p a) ≤ ↑(↑q a) ↔ ↑(↑q a) ≤ ↑(↑q a))) -/ omega

def S3 (n : ℕ) (F : ℕ → ℕ → ℕ → ℝ) : ℝ := ∑ x ∈ range n, ∑ y ∈ range n, ∑ z ∈ range n, F x y z

theorem S3_swap (n F) : S3 n F = S3 n fun x y z => F y x z := sum_comm
theorem S3_rot (n F) : S3 n F = S3 n fun x y z => F y z x := sum_comm_cycle
theorem S3_add (n F G) : S3 n (fun x y z => F x y z + G x y z) = S3 n F + S3 n G := by simp only [S3, sum_add_distrib]

theorem sum_box (n) (F : Z4 → ℝ) : ∑ y ∈ box 0 n, F y = S3 n fun x y z => F ![x, y, z, 0] := by
  simp only [S3, ← sum_product']
  --> ⊢ ∑ y ∈ box 0 n, F y = ∑ x ∈ range n ×ˢ range n ×ˢ range n, F ![↑x.1, ↑x.2.1, ↑x.2.2, 0]
  refine (sum_nbij' (fun x : ℕ × ℕ × ℕ => ![(x.1 : ℤ), x.2.1, x.2.2, 0]) (fun x => ((x 0).toNat, (x 1).toNat, (x 2).toNat))
    ?_ ?_ ?_ ?_ ?_).symm <;> simp +contextual [mem_box, funext_iff, Fin.forall_fin_succ]

theorem sum_blocks (K m) (F : ℕ → ℝ) : ∑ x ∈ range (K * m), F x = ∑ x ∈ range m, ∑ s ∈ range K, F (K * x + s) := by
  induction m <;> simp [Nat.mul_succ, sum_range_add, *]

theorem S3_blocks (K m F) :
    S3 (K * m) F = S3 m fun x y z => S3 K fun s t u => F (K * x + s) (K * y + t) (K * z + u) := by
  simp only [S3, sum_blocks]
  --> ⊢ ∑ x ∈ range m, ∑ s ∈ range K, ∑ x_1 ∈ range m, ∑ s_1 ∈ range K, ∑ x_2 ∈ range m, ∑ s_2 ∈ range K, F (K * x + s) (K * x_1 + s_1) (K * x_2 + s_2) = ∑ x ∈ range m, ∑ x_1 ∈ range m, ∑ z ∈ range m, ∑ x_2 ∈ range K, ∑ x_3 ∈ range K, ∑ x_4 ∈ range K, F (K * x + x_2) (K * x_1 + x_3) (K * z + x_4)
  exact sum_congr rfl fun _ _ => sum_comm.trans (sum_congr rfl fun _ _ => sum_comm_cycle)

def vec (f : ℕ → ℕ → ℕ → ℝ) (a b c : ℕ) : R4 := ![f a b c, f b c a, f c a b, 0]

def Flow (Γ : ℕ → ℕ → ℕ → ℝ) : Prop := ∀ x y z, Γ 0 y z = 0 ∧
  Γ (x + 1) y z + Γ (y + 1) z x + Γ (z + 1) x y = Γ x y z + Γ y z x + Γ z x y

theorem Flow.parts {Γ} (G : Flow Γ) (n) (h : ℕ → ℕ → ℕ → ℝ) (H : ∀ y z, h n y z = 0) :
    S3 n (fun x y z => Γ (x + 1) y z * h (x + 1) y z) = S3 n fun x y z => Γ x y z * h x y z := by
  simpa [sum_range_succ, H, fun y z => (G 0 y z).1, S3] using
    (sum_range_succ' (fun x => ∑ y ∈ range n, ∑ z ∈ range n, Γ x y z * h x y z) n).symm

theorem seen_le {N} (hN : 0 < N) : ∃ e : ℕ → ℝ, Tendsto (fun n => e n / n ^ 3) atTop (𝓝 0) ∧ ∀ n Γ, Flow Γ →
    log #(Seen n) ≤ S3 n (fun x y z => Fr (box 0 N) (vec (fun x => Γ (x + 1)) x y z)) + e n := by
  refine (shearer (distinct_box N) (box_ne hN)).imp fun e => .imp_right fun K n Γ G => ?_
  --> e : ℕ → ℝ
  --> K : ∀ (n : ℕ) (μ : Z4 → R4) (T : Finset (↥(box 0 n) → Finset (Fin 4))) (Q : (Z4 → ℤ) → Prop) (w : (↥(box 0 n) → Finset (Fin 4)) → ℝ), T.Nonempty → (∀ t ∈ T, ∃ h, IsSurf h ∧ Q h ∧ ∀ (x : ↥(box 0 n)), t x = tiles h ↑x) → ∃ h, IsSurf h ∧ Q h ∧ log (∑ t ∈ T, rexp (w t)) ≤ (w fun x => tiles h ↑x) + (∑ r ∈ box 0 N, ∑ y ∈ box 0 n, ∑ i ∈ tiles h (y + r), μ y i) / ↑(#(box 0 N)) + ∑ y ∈ box 0 n, Fr (box 0 N) (μ y) + e n
  --> n : ℕ;  Γ : ℕ → ℕ → ℕ → ℝ;  G : Flow Γ
  obtain ⟨h, H, F, K⟩ := K n (fun y => vec (fun x => Γ (x + 1)) (y 0).toNat (y 1).toNat (y 2).toNat) (Seen n) (Flat n) 0
    ((surf_of (le_refl n) ⟨0, antitone_const⟩).elim fun h H => ⟨(tiles h ·), by simpa [Seen] using ⟨h, H.1, H.2.1, by simp⟩⟩)
    (by simp [Seen])
  --> h : Z4 → ℤ;  H : IsSurf h;  F : Flat n h
  --> K : log (∑ t ∈ Seen n, rexp (0 t)) ≤ (0 fun x => tiles h ↑x) + (∑ r ∈ box 0 N, ∑ y ∈ box 0 n, ∑ i ∈ tiles h (y + r), vec (fun x => Γ (x + 1)) (y 0).toNat (y 1).toNat (y 2).toNat i) / ↑(#(box 0 N)) + ∑ y ∈ box 0 n, Fr (box 0 N) (vec (fun x => Γ (x + 1)) (y 0).toNat (y 1).toNat (y 2).toNat) + e n
  rw [sum_eq_zero (s := box 0 N) fun r hr => ?_] at K
  --> K : log (∑ t ∈ Seen n, rexp (0 t)) ≤ (0 fun x => tiles h ↑x) + 0 / ↑(#(box 0 N)) + … + e n
  · simpa [sum_box] using K
  --> r : Z4;  hr : r ∈ box 0 N
  --> ⊢ ∑ y ∈ box 0 n, ∑ i ∈ tiles h (y + r), vec (fun x => Γ (x + 1)) (y 0).toNat (y 1).toNat (y 2).toNat i = 0
  let g (x y z : ℕ) : ℝ := h (![x + r 0, y + r 1, z + r 2, r 3])
  rw [mem_box] at hr
  --> hr : -↑0 ≤ r 0 ∧ -↑0 ≤ r 1 ∧ -↑0 ≤ r 2 ∧ r 0 < ↑N + ↑0 ∧ r 1 < ↑N + ↑0 ∧ r 2 < ↑N + ↑0 ∧ r 3 = 0
  have z (j) (x y z) (e) : g x y z = 0 := Int.cast_eq_zero.2 (F _ (by simp [Fin.forall_fin_succ]; omega) 3 j (by simp [hr]) e)
  have a := G.parts n g fun _ _ => z 0 _ _ _ (by simp; /-> ⊢ 0 ≤ r 0 -/ omega)
  --> a : (S3 n fun x y z => Γ (x + 1) y z * g (x + 1) y z) = S3 n fun x y z => Γ x y z * g x y z
  have b := G.parts n (fun y z x => g x y z) fun _ _ => z 1 _ _ _ (by simp; /-> ⊢ 0 ≤ r 1 -/ omega)
  --> b : (S3 n fun x y z => Γ (x + 1) y z * g z (x + 1) y) = S3 n fun x y z => Γ x y z * g z x y
  have c := G.parts n (fun z x y => g x y z) fun _ _ => z 2 _ _ _ (by simp; /-> ⊢ 0 ≤ r 2 -/ omega)
  --> c : (S3 n fun x y z => Γ (x + 1) y z * g y z (x + 1)) = S3 n fun x y z => Γ x y z * g y z x
  have d := congrArg (S3 n) (funext₃ fun x y z => congrArg (· * g x y z) (G x y z).2)
  --> d : (S3 n fun x y z => (Γ (x + 1) y z + Γ (y + 1) z x + Γ (z + 1) x y) * g x y z) = S3 n fun x y z => (Γ x y z + Γ y z x + Γ z x y) * g x y z
  rw [S3_rot, eq_comm, S3_rot] at b
  --> b : (S3 n fun x y z => Γ y z x * g x y z) = S3 n fun x y z => Γ (y + 1) z x * g x (y + 1) z
  rw [S3_rot, S3_rot, eq_comm, S3_rot, S3_rot] at c
  --> c : (S3 n fun x y z => Γ z x y * g x y z) = S3 n fun x y z => Γ (z + 1) x y * g x y (z + 1)
  have eta (x y : Z4) : x + y = ![x 0 + y 0, x 1 + y 1, x 2 + y 2, x 3 + y 3] := (FinVec.etaExpand_eq _).symm
  simp only [sum_box, H.sum_tiles, Fin.sum_univ_four, eta]
  simp [vec, g, S3, mul_sub, add_mul, sum_add_distrib, add_right_comm _ (1 : ℤ)] at a b c d ⊢
  --> a : ∑ x ∈ range n, ∑ x_1 ∈ range n, ∑ x_2 ∈ range n, Γ (x + 1) x_1 x_2 * ↑(h ![↑x + r 0 + 1, ↑x_1 + r 1, ↑x_2 + r 2, r 3]) = ∑ x ∈ range n, ∑ x_1 ∈ range n, ∑ x_2 ∈ range n, Γ x x_1 x_2 * ↑(h ![↑x + r 0, ↑x_1 + r 1, ↑x_2 + r 2, r 3])
  --> b : ∑ x ∈ range n, ∑ x_1 ∈ range n, ∑ x_2 ∈ range n, Γ x_1 x_2 x * ↑(h ![↑x + r 0, ↑x_1 + r 1, ↑x_2 + r 2, r 3]) = ∑ x ∈ range n, ∑ x_1 ∈ range n, ∑ x_2 ∈ range n, Γ (x_1 + 1) x_2 x * ↑(h ![↑x + r 0, ↑x_1 + r 1 + 1, ↑x_2 + r 2, r 3])
  --> c : ∑ x ∈ range n, ∑ x_1 ∈ range n, ∑ x_2 ∈ range n, Γ x_2 x x_1 * ↑(h ![↑x + r 0, ↑x_1 + r 1, ↑x_2 + r 2, r 3]) = ∑ x ∈ range n, ∑ x_1 ∈ range n, ∑ x_2 ∈ range n, Γ (x_2 + 1) x x_1 * ↑(h ![↑x + r 0, ↑x_1 + r 1, ↑x_2 + r 2 + 1, r 3])
  --> ⊢ (long)
  linarith

theorem value_le_flow {m N : ℕ} (hm : 0 < m) (hN : 0 < N) (Γ : ℕ → _) (G : ∀ K > 0, Flow (Γ K)) {c : ℝ}
    (h : Tendsto (fun K : ℕ => S3 (K * m) (fun x y z => Fr (box 0 N) (vec (fun x => Γ K (x + 1)) x y z)) / K ^ 3) atTop (𝓝 c)) :
    value ≤ 4 / m ^ 3 * c := by
  obtain ⟨e, he, K⟩ := seen_le hN
  --> e : ℕ → ℝ;  he : Tendsto (fun n => e n / ↑n ^ 3) atTop (𝓝 0)
  --> K : ∀ (n : ℕ) (Γ : ℕ → ℕ → ℕ → ℝ), Flow Γ → log ↑(#(Seen n)) ≤ (S3 n fun x y z => Fr (box 0 N) (vec (fun x => Γ (x + 1)) x y z)) + e n
  have m0 : (0 : ℝ) < (m : ℝ)⁻¹ := by positivity
  have := ((((h.add ((he.comp (tendsto_id.atTop_mul_const' hm)).mul_const (m ^ 3 : ℝ))).comp
    (tendsto_nat_ceil_atTop.comp (tendsto_id.const_mul_atTop m0))).mul
    ((tendsto_nat_ceil_mul_div_atTop m0.le).pow 3)).const_mul 4).comp tendsto_natCast_atTop_atTop
  --> this : Tendsto ((fun x => 4 * (((fun x => (S3 (x * m) fun x_1 y z => Fr (box 0 N) (vec (fun x_2 => Γ x (x_2 + 1)) x_1 y z)) / ↑x ^ 3 + ((fun n => e n / ↑n ^ 3) ∘ fun x => id x * m) x * ↑m ^ 3) ∘ (fun x => ⌈x⌉₊) ∘ fun x => (↑m)⁻¹ * id x) x * (↑⌈(↑m)⁻¹ * x⌉₊ / x) ^ 3)) ∘ Nat.cast) atTop (𝓝 (4 * ((c + 0 * ↑m ^ 3) * (↑m)⁻¹ ^ 3)))
  refine (limsup_le_limsup ((eventually_gt_atTop 0).mono fun L hL => ?_)
    (isCoboundedUnder_le_of_le _ (x := 0) fun _ => by positivity) this.isBoundedUnder_le).trans_eq (this.limsup_eq.trans (by ring))
  --> L : ℕ;  hL : 0 < L
  --> ⊢ log ↑(Problem.count L) / ↑L ^ 3 ≤ ((fun x => 4 * (((fun x => (S3 (x * m) fun x_1 y z => Fr (box 0 N) (vec (fun x_2 => Γ x (x_2 + 1)) x_1 y z)) / ↑x ^ 3 + ((fun n => e n / ↑n ^ 3) ∘ fun x => id x * m) x * ↑m ^ 3) ∘ (fun x => ⌈x⌉₊) ∘ fun x => (↑m)⁻¹ * id x) x * (↑⌈(↑m)⁻¹ * x⌉₊ / x) ^ 3)) ∘ Nat.cast) L
  have k0 : 0 < ⌈(m : ℝ)⁻¹ * L⌉₊ := by positivity
  have le := Nat.le_ceil ((m : ℝ)⁻¹ * L)
  --> le : (↑m)⁻¹ * ↑L ≤ ↑⌈(↑m)⁻¹ * ↑L⌉₊
  dsimp
  --> ⊢ log ↑(Problem.count L) / ↑L ^ 3 ≤ 4 * (((S3 (⌈(↑m)⁻¹ * ↑L⌉₊ * m) fun x y z => Fr (box 0 N) (vec (fun x => Γ ⌈(↑m)⁻¹ * ↑L⌉₊ (x + 1)) x y z)) / ↑⌈(↑m)⁻¹ * ↑L⌉₊ ^ 3 + e (⌈(↑m)⁻¹ * ↑L⌉₊ * m) / ↑(⌈(↑m)⁻¹ * ↑L⌉₊ * m) ^ 3 * ↑m ^ 3) * (↑⌈(↑m)⁻¹ * ↑L⌉₊ / ↑L) ^ 3)
  generalize ⌈(m : ℝ)⁻¹ * L⌉₊ = k at *
  --> k : ℕ;  k0 : 0 < k;  le : (↑m)⁻¹ * ↑L ≤ ↑k
  --> ⊢ log ↑(Problem.count L) / ↑L ^ 3 ≤ 4 * (((S3 (k * m) fun x y z => Fr (box 0 N) (vec (fun x => Γ k (x + 1)) x y z)) / ↑k ^ 3 + e (k * m) / ↑(k * m) ^ 3 * ↑m ^ 3) * (↑k / ↑L) ^ 3)
  rw [inv_mul_le_iff₀' (by positivity)] at le
  --> le : ↑L ≤ ↑k * ↑m
  have : 0 < Problem.count L := Nat.card_pos_iff.2 ⟨⟨0, antitone_const⟩, inferInstance⟩
  grw [count_le (n := k * m) (mod_cast le), Nat.cast_pow, log_pow, K _ _ (G k k0)]
  --> ⊢ ↑4 * (… + e (k * m)) / ↑L ^ 3 ≤ 4 * (((S3 (k * m) fun x y z => Fr (box 0 N) (vec (fun x => Γ k (x + 1)) x y z)) / ↑k ^ 3 + e (k * m) / ↑(k * m) ^ 3 * ↑m ^ 3) * (↑k / ↑L) ^ 3)
  push_cast; field_simp; /-> ⊢ … + e (k * m) ≤ … + e (k * m) -/ rfl

def lt1 (s t : ℕ) : ℕ := if s < t then 1 else 0

def six (F : ℕ → ℕ → ℕ → ℝ) : ℝ := F 1 2 3 + F 2 3 1 + F 3 1 2 + F 2 1 3 + F 1 3 2 + F 3 2 1

def rk (s t u : ℕ) : ℕ := 1 + lt1 t s + lt1 u s

theorem order_types (F : ℕ → ℕ → ℕ → ℝ) :
    Tendsto (fun K : ℕ => S3 K (fun s t u => F (rk s t u) (rk t u s) (rk u s t)) / K ^ 3) atTop (𝓝 (six F / 6)) := by
  have l {s t} (h : s ∈ range t) : lt1 s t = 1 ∧ lt1 t s = 0 := by grind [lt1]
  have l0 (s) : lt1 s s = 0 := by simp [lt1]
  have two (K) (G : ℕ → ℕ → ℝ) : ∑ s ∈ range K, ∑ t ∈ range K, G (lt1 t s) (lt1 s t) =
      K * G 0 0 + K * (K - 1) / 2 * (G 0 1 + G 1 0) := by
    induction K <;> simp +contextual [sum_range_succ, sum_add_distrib, -mem_range, *]; /-> a✝ : ∑ s ∈ range n✝, ∑ t ∈ range n✝, G (lt1 t s) (lt1 s t) = ↑n✝ * G 0 0 + ↑n✝ * (↑n✝ - 1) / 2 * (G 0 1 + G 1 0)  ⊢ ↑n✝ * G 0 0 + ↑n✝ * (↑n✝ - 1) / 2 * (G 0 1 + G 1 0) + ↑n✝ * G 1 0 + (↑n✝ * G 0 1 + G 0 0) = (↑n✝ + 1) * G 0 0 + (↑n✝ + 1) * ↑n✝ / 2 * (G 0 1 + G 1 0) -/ ring
  let t := F 1 1 3 + F 1 3 1 + F 3 1 1 + F 1 2 2 + F 2 1 2 + F 2 2 1
  have e (K) : S3 K (fun s t u => F (rk s t u) (rk t u s) (rk u s t)) =
      K * (F 1 1 1 + (K - 1) / 2 * (t + (K - 2) / 3 * six F)) := by
    unfold S3 rk
    --> ⊢ ∑ x ∈ range K, ∑ y ∈ range K, ∑ z ∈ range K, (fun s t u => F (1 + lt1 t s + lt1 u s) (1 + lt1 u t + lt1 s t) (1 + lt1 s u + lt1 t u)) x y z = …
    induction K with
    --> ⊢ ∑ x ∈ range 0, ∑ y ∈ range 0, ∑ z ∈ range 0, … = ↑0 * (F 1 1 1 + (↑0 - 1) / 2 * (t + (↑0 - 2) / 3 * six F))
    | zero => simp
    | succ K ih =>
      --> ih : ∑ x ∈ range K, ∑ y ∈ range K, ∑ z ∈ range K, (fun s t u => F (1 + lt1 t s + lt1 u s) (1 + lt1 u t + lt1 s t) (1 + lt1 s u + lt1 t u)) x y z = ↑K * (F 1 1 1 + (↑K - 1) / 2 * (t + (↑K - 2) / 3 * six F))
      --> ⊢ ∑ x ∈ range (K + 1), ∑ y ∈ range (K + 1), ∑ z ∈ range (K + 1), … = ↑(K + 1) * (F 1 1 1 + (↑(K + 1) - 1) / 2 * (t + (↑(K + 1) - 2) / 3 * six F))
      simp +contextual [sum_range_succ, sum_add_distrib, -mem_range, l, l0, ih, two K fun a b => F (1 + a) (1 + b) 3,
        two K fun a b => F (1 + a) 3 (1 + b), two K fun a b => F 3 (1 + a) (1 + b), t, six]
      ring
  refine ((Continuous.tendsto' (f := fun x => x ^ 2 * F 1 1 1 + (1 - x) / 2 * (x * t + (1 - 2 * x) / 3 * six F))
    (by fun_prop) 0 _ (by ring)).comp tendsto_inv_atTop_nhds_zero_nat).congr' ((eventually_gt_atTop 0).mono fun K _ => ?_)
  --> K : ℕ;  x✝ : 0 < K
  --> ⊢ ((fun x => x ^ 2 * F 1 1 1 + (1 - x) / 2 * (x * t + (1 - 2 * x) / 3 * six F)) ∘ fun n => (↑n)⁻¹) K = … K
  simp [e]; /-> ⊢ (↑K ^ 2)⁻¹ * F 1 1 1 + (1 - (↑K)⁻¹) / 2 * ((↑K)⁻¹ * t + (1 - 2 * (↑K)⁻¹) / 3 * six F) = ↑K * (F 1 1 1 + (↑K - 1) / 2 * (t + (↑K - 2) / 3 * six F)) / ↑K ^ 3 -/ field_simp

def tets (m : ℕ) (F : ℕ → ℕ → ℕ → ℝ) : ℝ := S3 m fun x y z => six fun a b c => F (4 * x + a) (4 * y + b) (4 * z + c)

structure DivFree (f : ℕ → ℕ → ℕ → ℝ) : Prop where
  symm : ∀ a b c, f a b c = f a c b
  wall : ∀ y z, f 1 (4 * y + 2) (4 * z + 3) = 0
  face : ∀ x y z, f (4 * (x + 1) + 1) (4 * y + 2) (4 * z + 3) = f (4 * x + 3) (4 * y + 1) (4 * z + 2)
  diag : ∀ r s t, r = 1 ∧ s = 2 ∧ t = 3 ∨ r = 2 ∧ s = 3 ∧ t = 1 → ∀ x y z,
    f (4 * x + r) (4 * y + s) (4 * z + t) + f (4 * y + r) (4 * z + t) (4 * x + s) =
    f (4 * x + s) (4 * y + r) (4 * z + t) + f (4 * y + s) (4 * z + t) (4 * x + r)

def half (f : ℕ → ℕ → ℕ → ℝ) (x y z s t u : ℕ) : ℝ :=
  f (4 * x + (1 + lt1 t s + lt1 u s)) (4 * y + (3 - lt1 t s - lt1 t u)) (4 * z + (2 - lt1 u s + lt1 t u)) / 2

def flux (f : ℕ → ℕ → ℕ → ℝ) (x y z s t u : ℕ) : ℝ := half f x y z s t u + half f x z y s u t

theorem DivFree.succ {f K} (D : DivFree f) (hK : 0 < K) (x y z) :
    half f ((x + 1) / K) (y / K) (z / K) ((x + 1) % K) (y % K) (z % K) =
    half f (x / K) (y / K) (z / K) (x % K + 1) (y % K) (z % K) := by
  have lt (x) := Nat.mod_lt x hK
  --> lt : ∀ (x : ℕ), x % K < K
  have s (a y z) := D.symm a (4 * y + 3) (4 * z + 2)
  --> s : ∀ (a y z : ℕ), f a (4 * y + 3) (4 * z + 2) = f a (4 * z + 2) (4 * y + 3)
  have := Nat.mod_add_div x K
  --> this : x % K + K * (x / K) = x
  obtain e | e := (Nat.add_one_le_of_lt (lt x)).eq_or_lt
  --> e : x % K + 1 = K
  · have := (Nat.div_mod_unique hK (a := x + 1) (d := x / K + 1) (c := 0)).2 ⟨by linarith, hK⟩
    --> this : (x + 1) / K = x / K + 1 ∧ (x + 1) % K = 0
    simp only [this, e, half, lt1, lt, if_true, Nat.not_lt_zero, if_false]
    --> ⊢ f (4 * (x / K + 1) + (1 + 0 + 0)) (4 * (y / K) + (3 - 0 - if y % K < z % K then 1 else 0)) (4 * (z / K) + (2 - 0 + if y % K < z % K then 1 else 0)) / 2 = f (4 * (x / K) + (1 + 1 + 1)) (4 * (y / K) + (3 - 1 - if y % K < z % K then 1 else 0)) (4 * (z / K) + (2 - 1 + if y % K < z % K then 1 else 0)) / 2
    split <;> simp [s, D.face]; /-> h✝ : ¬y % K < z % K  ⊢ f (4 * (x / K) + 3) (4 * (z / K) + 1) (4 * (y / K) + 2) = f (4 * (x / K) + 3) (4 * (y / K) + 2) (4 * (z / K) + 1) -/ apply D.symm
  --> e : x % K + 1 < K
  · simp only [(Nat.div_mod_unique hK (a := x + 1) (d := x / K)).2 ⟨by linarith, e⟩]

theorem DivFree.flow {f} (D : DivFree f) (K) (hK : 0 < K) :
    Flow fun x y z => flux f (x / K) (y / K) (z / K) (x % K) (y % K) (z % K) := by
  have s (a y z) := D.symm a (4 * y + 3) (4 * z + 2)
  --> s : ∀ (a y z : ℕ), f a (4 * y + 3) (4 * z + 2) = f a (4 * z + 2) (4 * y + 3)
  refine fun x y z => ⟨by simp [flux, half, lt1]; split_ifs <;> simp [s, D.wall], ?_⟩
  --> x y z : ℕ  ⊢ (long)
  simp only [flux, D.succ hK]
  generalize x % K = s, y % K = t, z % K = u, x / K = x, y / K = y, z / K = z
  --> s t u : ℕ
  --> ⊢ half f x y z (s + 1) t u + half f x z y (s + 1) u t + (half f y z x (t + 1) u s + half f y x z (t + 1) s u) + (half f z x y (u + 1) s t + half f z y x (u + 1) t s) = half f x y z s t u + half f x z y s u t + (half f y z x t u s + half f y x z t s u) + (half f z x y u s t + half f z y x u t s)
  have a (r s t h) := And.intro (D.diag r s t h x y z) (And.intro (D.diag r s t h y z x) (D.diag r s t h z x y))
  obtain ⟨⟨a, b, c⟩, d, e, g⟩ := And.intro (a 1 2 3 (by simp)) (a 2 3 1 (by simp))
  --> a : f (4 * x + 1) (4 * y + 2) (4 * z + 3) + f (4 * y + 1) (4 * z + 3) (4 * x + 2) = f (4 * x + 2) (4 * y + 1) (4 * z + 3) + f (4 * y + 2) (4 * z + 3) (4 * x + 1)
  --> b : f (4 * y + 1) (4 * z + 2) (4 * x + 3) + f (4 * z + 1) (4 * x + 3) (4 * y + 2) = f (4 * y + 2) (4 * z + 1) (4 * x + 3) + f (4 * z + 2) (4 * x + 3) (4 * y + 1)
  --> c : f (4 * z + 1) (4 * x + 2) (4 * y + 3) + f (4 * x + 1) (4 * y + 3) (4 * z + 2) = f (4 * z + 2) (4 * x + 1) (4 * y + 3) + f (4 * x + 2) (4 * y + 3) (4 * z + 1)
  --> d : f (4 * x + 2) (4 * y + 3) (4 * z + 1) + f (4 * y + 2) (4 * z + 1) (4 * x + 3) = f (4 * x + 3) (4 * y + 2) (4 * z + 1) + f (4 * y + 3) (4 * z + 1) (4 * x + 2)
  --> e : f (4 * y + 2) (4 * z + 3) (4 * x + 1) + f (4 * z + 2) (4 * x + 1) (4 * y + 3) = f (4 * y + 3) (4 * z + 2) (4 * x + 1) + f (4 * z + 3) (4 * x + 1) (4 * y + 2)
  --> g : f (4 * z + 2) (4 * x + 3) (4 * y + 1) + f (4 * x + 2) (4 * y + 1) (4 * z + 3) = f (4 * z + 3) (4 * x + 2) (4 * y + 1) + f (4 * x + 3) (4 * y + 1) (4 * z + 2)
  simp only [half, lt1, Nat.lt_succ_iff, ← not_lt, ite_not]
  simp only [D.symm] at a b c d e g
  --> a : … + f (4 * y + 1) (4 * x + 2) (4 * z + 3) = … + f (4 * y + 2) (4 * x + 1) (4 * z + 3)
  --> b : f (4 * y + 1) (4 * x + 3) (4 * z + 2) + … = f (4 * y + 2) (4 * x + 3) (4 * z + 1) + …
  --> d : … + f (4 * y + 2) (4 * x + 3) (4 * z + 1) = … + f (4 * y + 3) (4 * x + 2) (4 * z + 1)
  --> e : f (4 * y + 2) (4 * x + 1) (4 * z + 3) + … = f (4 * y + 3) (4 * x + 1) (4 * z + 2) + …  ⊢ (long)
  clear * - D a b c d e g
  split_ifs <;> first | omega | simp only [Nat.reduceAdd, Nat.reduceSub, D.symm] <;> linarith

theorem DivFree.value_le {f} (D : DivFree f) {m : ℕ} (hm : 0 < m) :
    value ≤ 4 / m ^ 3 * (tets m (fun a b c => Press (vec f a b c)) / 6) := by
  have lim {F : ℕ → ℕ → ℕ → ℕ → ℝ} {G : ℕ → ℕ → ℕ → ℝ} (h : ∀ x y z, Tendsto (F · x y z) atTop (𝓝 (G x y z))) :
      Tendsto (S3 m <| F ·) atTop (𝓝 (S3 m G)) :=
    tendsto_finsetSum _ fun _ _ => tendsto_finsetSum _ fun _ _ => tendsto_finsetSum _ fun _ _ => h ..
  have div (F c) : S3 m F / c = S3 m fun x y z => F x y z / c := by simp only [S3, sum_div]
  refine ge_of_tendsto (f := fun N => 4 / m ^ 3 * (tets m (fun a b c => Fr (box 0 N) (vec f a b c)) / 6))
    (.const_mul _ (.div_const (lim fun _ _ _ => by unfold six; apply_rules [tendsto_Fr, Tendsto.add]) _))
    ((eventually_gt_atTop 0).mono fun N hN => value_le_flow hm hN _ D.flow ?_)
  --> N : ℕ;  hN : 0 < N
  --> ⊢ Tendsto (fun K => (S3 (K * m) fun x y z => Fr (box 0 N) (vec (fun x y z => flux f ((x + 1) / K) (y / K) (z / K) ((x + 1) % K) (y % K) (z % K)) x y z)) / ↑K ^ 3) atTop (𝓝 ((tets m fun a b c => Fr (box 0 N) (vec f a b c)) / 6))
  simp only [S3_blocks, tets, div]
  --> ⊢ Tendsto (fun K => S3 m fun x y z => (S3 K fun s t u => Fr (box 0 N) (vec … (K * x + s) (K * y + t) (K * z + u))) / ↑K ^ 3) atTop (𝓝 (S3 m fun x y z => (six fun a b c => Fr (box 0 N) (vec f (4 * x + a) (4 * y + b) (4 * z + c))) / 6))
  refine lim fun x y z => ?_
  --> x y z : ℕ
  --> ⊢ Tendsto (fun x_1 => (S3 x_1 fun s t u => Fr (box 0 N) (vec (fun x y z => flux f ((x + 1) / x_1) (y / x_1) (z / x_1) ((x + 1) % x_1) (y % x_1) (z % x_1)) (x_1 * x + s) (x_1 * y + t) (x_1 * z + u))) / ↑x_1 ^ 3) atTop (𝓝 (… / 6))
  convert order_types fun s t u => Fr (box 0 N) ![flux f x y z (s + 1) t u, flux f y z x (t + 1) u s, flux f z x y (u + 1) s t, 0]
    using 3 with K
  --> K : ℕ
  --> ⊢ (S3 K fun s t u => Fr (box 0 N) (vec (fun x y z => flux f ((x + 1) / K) (y / K) (z / K) ((x + 1) % K) (y % K) (z % K)) (K * x + s) (K * y + t) (K * z + u))) = S3 K fun s t u => Fr (box 0 N) ![flux f x y z (rk s t u + 1) (rk t u s) (rk u s t), flux f y z x (rk t u s + 1) (rk u s t) (rk s t u), flux f z x y (rk u s t + 1) (rk s t u) (rk t u s), 0]
  · refine sum_congr rfl fun s hs => sum_congr rfl fun t ht => sum_congr rfl fun u hu => ?_
    --> s : ℕ;  hs : s ∈ range K;  t : ℕ;  ht : t ∈ range K;  u : ℕ;  hu : u ∈ range K
    --> ⊢ (fun s t u => …) s t u = (fun s t u => …) s t u
    have (x s) (h : s ∈ range K) : (K * x + s) / K = x ∧ (K * x + s) % K = s := (Nat.div_mod_unique (by grind)).2 (by grind)
    have a (s t) : lt1 s (t + 1) = 1 - lt1 t s := by grind [lt1]
    have b (s t u) : lt1 (rk s t u) (rk t u s) = lt1 s t ∧ lt1 (rk t u s) (rk s t u) = lt1 t s := by grind (splits := 20) [lt1, rk]
    simp only [vec, flux, D.succ (K := K) (by grind)]
    simp only [this, hs, ht, hu, half, a, b]
  --> ⊢ … = six fun s t u => Fr (box 0 N) ![flux f x y z (s + 1) t u, flux f y z x (t + 1) u s, flux f z x y (u + 1) s t, 0]
  · simp [six, flux, half, lt1, vec, D.symm]

end
end SP.UM

end

section -- UMacro.Sym



/-! The field is the curl of a piecewise linear potential. By symmetry, only `c < b` and `b + c ≤ a` matter. -/

namespace SP.UM
open Finset Numerics
noncomputable section

def PF (x y ν : ℝ) : ℝ := Press (fld x y ν)

theorem PF_neg (x y ν) : PF (-x) y ν = PF x y ν ∧ PF x (-y) ν = PF x y ν := by
  refine ⟨.trans ?_ (Press_perm _ (Equiv.swap 0 1)), .trans ?_ (Press_perm _ (Equiv.swap 2 3))⟩ <;>
    refine congrArg Press (funext fun i => ?_) <;> fin_cases i <;> simp [fld, Equiv.swap_apply_def] <;> ring

theorem Press_vec (a b c) : Press ![a, b, c, 0] = PF (b - c) a ((b + c - a) / 2) - a / 2 := by
  rw [PF, ← Press_add_const, ← Press_perm _ (Equiv.swap 0 1 * Equiv.swap 1 2)]
  --> ⊢ Press (![a, b, c, 0] ∘ ⇑(Equiv.swap 0 1 * Equiv.swap 1 2)) = Press fun i => fld (b - c) a ((b + c - a) / 2) i + a / 2
  congr; ext i; /-> i : Fin 4  ⊢ (![a, b, c, 0] ∘ ⇑(Equiv.swap 0 1 * Equiv.swap 1 2)) i = fld (b - c) a ((b + c - a) / 2) i + a / 2 -/ fin_cases i <;> simp [fld, Equiv.swap_apply_def] <;> ring

theorem unpack (a b c) : let g := a % 2097152 + 2097152 * (b % 2097152) + 4398046511104 * c
    umB1 g = a % 2097152 ∧ umB3 g = b % 2097152 ∧ umB2 g = c := by
  simp only [umB1, umB2, umB3]; /-> ⊢ (… + 4398046511104 * c) % 2097152 = a % 2097152 ∧ (a % 2097152 + 2097152 * (b % 2097152) + 4398046511104 * c) / 2097152 % 2097152 = b % 2097152 ∧ (a % 2097152 + 2097152 * (b % 2097152) + 4398046511104 * c) / 4398046511104 = c -/ omega

def nd (x y z : ℕ) : ℕ := umNode (x - y) (y - z) z

def pot0 (x y z : ℕ) : ℝ := if y ≤ z then 0 else if y ≤ x then umB1 (nd x y z) - 1048576 else
  if z ≤ x then umB1 (nd y x z) - umB2 (nd y x z) else umB3 (nd y z x) - umB2 (nd y z x)

def pot (x y z : ℕ) : ℝ := pot0 x y z - pot0 x z y

theorem pot_sorted {x y z} (a : y ≤ x) (b : z ≤ y) : pot x y z = umB1 (nd x y z) - 1048576 ∧
    pot y x z = umB1 (nd x y z) - umB2 (nd x y z) ∧ pot z x y = umB3 (nd x y z) - umB2 (nd x y z) := by
  obtain rfl | a := a.eq_or_lt <;> obtain rfl | b := b.eq_or_lt <;>
    simp (disch := omega) only [pot, pot0, if_pos, if_neg, nd, umNode, unpack] <;> simp

def vtx {α : Type} (F : ℕ → ℕ → ℕ → α) (a b c k : ℕ) : α := F ((a + k) / 4) ((b + k) / 4) ((c + k) / 4)

def curl (a b c : ℕ) : ℝ :=
  (vtx pot c a b (4 - b % 4) - vtx pot c a b (3 - b % 4)) / 4096 + (vtx pot b a c (4 - c % 4) - vtx pot b a c (3 - c % 4)) / 4096

theorem curl_free : DivFree curl := by
  have (x z : ℕ) : pot x 0 z = 0 := by simp only [pot, pot0, nd, umNode, unpack]; simp
  refine ⟨fun _ _ _ => add_comm .., by simp [curl, vtx, this], fun _ _ _ => ?_, ?_⟩
  --> x✝² x✝¹ x✝ : ℕ
  --> ⊢ curl (4 * (x✝² + 1) + 1) (4 * x✝¹ + 2) (4 * x✝ + 3) = curl (4 * x✝² + 3) (4 * x✝¹ + 1) (4 * x✝ + 2)
  · simp [curl, vtx, add_assoc, Nat.mul_add_div]
  --> ⊢ ∀ (r s t : ℕ), r = 1 ∧ s = 2 ∧ t = 3 ∨ r = 2 ∧ s = 3 ∧ t = 1 → ∀ (x y z : ℕ), curl (4 * x + r) (4 * y + s) (4 * z + t) + curl (4 * y + r) (4 * z + t) (4 * x + s) = curl (4 * x + s) (4 * y + r) (4 * z + t) + curl (4 * y + s) (4 * z + t) (4 * x + r)
  · rintro r s t (h | h) x y z <;> simp [curl, vtx, add_assoc, Nat.mul_add_div, h, pot] <;> ring

def dif (B : ℕ → ℕ) (x X : ℕ) : ℝ := B X - B x

def lam3 (_ _ y Y z Z : ℕ) : ℝ := dif umB3 y Y - dif umB2 y Y + dif umB1 z Z - dif umB2 z Z

def PE (x X y Y z Z : ℕ) : ℝ := PF ((dif umB1 x X + dif umB1 y Y + dif umB1 z Z - dif umB3 x X) / 4096) (lam3 x X y Y z Z / 4096)
  ((2 * dif umB2 x X + dif umB2 y Y + dif umB2 z Z - dif umB1 x X - dif umB3 x X - dif umB1 y Y - dif umB3 y Y) / 2 / 4096)

def onTet (F : ℕ → ℕ → ℕ → ℕ → ℕ → ℕ → ℝ) (a b c : ℕ) : ℝ := let w := vtx nd a b c
  F (w (3 - a % 4)) (w (4 - a % 4)) (w (3 - b % 4)) (w (4 - b % 4)) (w (3 - c % 4)) (w (4 - c % 4))

theorem Press_curl {a b c} (h : b < a) (k : c < b) : Press (vec curl a b c) = onTet PE a b c - onTet lam3 a b c / 8192 := by
  have e (k) := @pot_sorted ((a + k) / 4) ((b + k) / 4) ((c + k) / 4) (by omega) (by omega)
  have s (b c x k) : pot x ((b + k) / 4) ((c + k) / 4) = -pot x ((c + k) / 4) ((b + k) / 4) := by simp [pot]
  simp only [vec, Press_vec, curl, vtx, s c b, s b a, s c a, e, onTet, PE, lam3, dif]
  exact congrArg₂ _ (by congr 1 <;> ring) (by ring)

abbrev IsTet (a b c : ℕ) : Prop := a % 4 ≠ 0 ∧ b % 4 ≠ 0 ∧ c % 4 ≠ 0 ∧ a % 4 ≠ b % 4 ∧ a % 4 + b % 4 + c % 4 = 6

theorem mirror {a b c} (t : IsTet a b c) (h : b < a) (k : c < b) :
    onTet PE a (a - c) (a - b) = onTet PE a b c ∧ onTet lam3 a (a - c) (a - b) = -onTet lam3 a b c := by
  have e (k) (hk : k < 4) : let g := vtx nd a (a - c) (a - b) k; let h := vtx nd a b c ((7 - a % 4 - k) % 4)
      umB1 g = umB3 h ∧ umB3 g = umB1 h ∧ umB2 g = umB2 h := by
    generalize hj : (7 - a % 4 - k) % 4 = j
    --> j : ℕ;  hj : (7 - a % 4 - k) % 4 = j
    --> ⊢ let g := vtx nd a (a - c) (a - b) k; let h := vtx nd a b c j; …
    have : (a + k) / 4 = (a + j) / 4 ∧ (a - c + k) / 4 + (c + j) / 4 = (a + j) / 4 ∧
      (a - b + k) / 4 + (b + j) / 4 = (a + j) / 4 := by clear t; omega
    simp only [vtx, nd, this.1]
    generalize (a + j) / 4 = x, (b + j) / 4 = y, (c + j) / 4 = z, (a - c + k) / 4 = u, (a - b + k) / 4 = v at this
    --> x y z u v : ℕ;  this : (a + k) / 4 = x ∧ u + z = x ∧ v + y = x
    --> ⊢ umB1 (umNode (x - u) (u - v) v) = umB3 (umNode (x - y) (y - z) z) ∧ umB3 (umNode (x - u) (u - v) v) = umB1 (umNode (x - y) (y - z) z) ∧ umB2 (umNode (x - u) (u - v) v) = umB2 (umNode (x - y) (y - z) z)
    rw [show x - u = z by omega, show u - v = y - z by omega, show x - y = v by omega]
    --> ⊢ umB1 (umNode z (y - z) v) = umB3 (umNode v (y - z) z) ∧ umB3 (umNode z (y - z) v) = umB1 (umNode v (y - z) z) ∧ umB2 (umNode z (y - z) v) = umB2 (umNode v (y - z) z)
    simp only [umNode, unpack, max_comm, min_comm, or_comm, and_self]
  simp only [onTet, PE]
  rw [← (PF_neg ..).1, ← (PF_neg ..).2, show (a - c) % 4 = (a % 4 + 4 - c % 4) % 4 by omega,
    show (a - b) % 4 = (a % 4 + 4 - b % 4) % 4 by omega]
  have := a.mod_lt four_pos; have := b.mod_lt four_pos; have := c.mod_lt four_pos
  --> this✝¹ : a % 4 < 4;  this✝ : b % 4 < 4;  this : c % 4 < 4  ⊢ (long)
  unfold IsTet at t
  --> t : a % 4 ≠ 0 ∧ b % 4 ≠ 0 ∧ c % 4 ≠ 0 ∧ a % 4 ≠ b % 4 ∧ a % 4 + b % 4 + c % 4 = 6  ⊢ (long)
  generalize a % 4 = r, b % 4 = s, c % 4 = u at *
  --> r s u : ℕ;  t : r ≠ 0 ∧ s ≠ 0 ∧ u ≠ 0 ∧ r ≠ s ∧ r + s + u = 6
  --> e : ∀ k < 4, let g := vtx nd a (a - c) (a - b) k; let h := vtx nd a b c ((7 - r - k) % 4); …
  --> this✝¹ : r < 4;  this✝ : s < 4;  this : u < 4  ⊢ (long)
  obtain rfl : u = 6 - r - s := by omega
  interval_cases r <;> interval_cases s <;> first | omega | (simp [lam3, dif, e]; ring_nf; trivial)

theorem tets_eq (m F) : tets m F = S3 (4 * m) fun a b c => if IsTet a b c then F a b c else 0 := by
  simp [S3_blocks, tets, S3.eq_1 4, sum_range_succ, IsTet, six]
  congr! 4; ring

theorem S3_sort (n) (F : ℕ → ℕ → ℕ → ℝ) (s : ∀ a b c, F a b c = F b a c) (t : ∀ a b c, F a b c = F a c b)
    (z : ∀ a c, F a a c = 0) : S3 n F / 6 = S3 n fun a b c => if b < a ∧ c < b then F a b c else 0 := by
  set G := fun a b c => if b < a ∧ c < b then F a b c else 0
  --> ⊢ S3 n F / 6 = S3 n G
  have : F = fun a b c => G a b c + G b a c + (G b c a + G c b a) + (G c a b + G a c b) := by
    ext a b c; /-> a b c : ℕ  ⊢ F a b c = G a b c + G b a c + (G b c a + G c b a) + (G c a b + G a c b) -/ grind (splits := 20)
  rw [this, S3_add, S3_add, S3_rot _ fun a b c => G c a b + G a c b, ← S3_rot _ fun a b c => G a b c + G b a c, S3_add, ← S3_swap _ G]
  --> ⊢ (S3 n G + S3 n G + (S3 n G + S3 n G) + (S3 n G + S3 n G)) / 6 = S3 n G
  ring

def twice (a b c : ℕ) (v : ℝ) : ℝ := if c < b ∧ b + c ≤ a then (if b + c < a then 2 else 1) * v else 0

theorem value_le_half {m : ℕ} (hm : 0 < m) : value ≤ 4 / m ^ 3 * tets m fun a b c => twice a b c (onTet PE a b c) := by
  refine (curl_free.value_le hm).trans_eq (congrArg _ ?_)
  --> ⊢ (tets m fun a b c => Press (vec curl a b c)) / 6 = tets m fun a b c => twice a b c (onTet PE a b c)
  rw [tets_eq, tets_eq, S3_sort _ _ (fun a b c => if_congr (by omega) (.trans ?_ (Press_perm _ (Equiv.swap 0 1))) rfl)
    (fun a b c => if_congr (by omega) (.trans ?_ (Press_perm _ (Equiv.swap 1 2))) rfl) (by simp [IsTet]), ← sub_eq_zero]
  --> ⊢ ((S3 (4 * m) fun a b c => if b < a ∧ c < b then if IsTet a b c then Press (vec curl a b c) else 0 else 0) - S3 (4 * m) fun a b c => if IsTet a b c then twice a b c (onTet PE a b c) else 0) = 0
  · simp only [S3, ← sum_sub_distrib, ← sum_product']
    --> ⊢ ∑ x ∈ range (4 * m) ×ˢ range (4 * m) ×ˢ range (4 * m), ((if x.2.1 < x.1 ∧ x.2.2 < x.2.1 then if IsTet x.1 x.2.1 x.2.2 then Press (vec curl x.1 x.2.1 x.2.2) else 0 else 0) - if IsTet x.1 x.2.1 x.2.2 then twice x.1 x.2.1 x.2.2 (onTet PE x.1 x.2.1 x.2.2) else 0) = 0
    rw [← sum_filter_of_ne (p := fun x => IsTet x.1 x.2.1 x.2.2 ∧ x.2.1 < x.1 ∧ x.2.2 < x.2.1) (by grind [twice])]
    --> ⊢ ∑ x ∈ … with IsTet x.1 x.2.1 x.2.2 ∧ x.2.1 < x.1 ∧ x.2.2 < x.2.1, … = 0
    refine sum_involution (fun x _ => (x.1, x.1 - x.2.2, x.1 - x.2.1)) ?_ ?_ ?_ ?_ <;> rintro ⟨a, b, c⟩ h <;>
      simp only [mem_filter, mem_product, mem_range, Prod.ext_iff, ne_eq, true_and] at h ⊢
    --> a b c : ℕ;  h : (a < 4 * m ∧ b < 4 * m ∧ c < 4 * m) ∧ IsTet a b c ∧ b < a ∧ c < b
    --> ⊢ ((if b < a ∧ c < b then if IsTet a b c then Press (vec curl a b c) else 0 else 0) - if IsTet a b c then twice a b c (onTet PE a b c) else 0) + ((if a - c < a ∧ a - b < a - c then if IsTet a (a - c) (a - b) then Press (vec curl a (a - c) (a - b)) else 0 else 0) - if IsTet a (a - c) (a - b) then twice a (a - c) (a - b) (onTet PE a (a - c) (a - b)) else 0) = 0
    all_goals have t : IsTet a (a - c) (a - b) ∧ a - c < a ∧ a - b < a - c := by omega
    --> t : IsTet a (a - c) (a - b) ∧ a - c < a ∧ a - b < a - c
    · simp only [if_pos h.2.1, if_pos t.1, if_pos h.2.2, if_pos t.2, Press_curl t.2.1 t.2.2, Press_curl h.2.2.1 h.2.2.2,
        mirror h.2.1 h.2.2.1 h.2.2.2, twice]
      --> ⊢ (onTet PE a b c - onTet lam3 a b c / 8192 - if c < b ∧ b + c ≤ a then (if b + c < a then 2 else 1) * onTet PE a b c else 0) + (onTet PE a b c - -onTet lam3 a b c / 8192 - if a - b < a - c ∧ a - c + (a - b) ≤ a then (if a - c + (a - b) < a then 2 else 1) * onTet PE a b c else 0) = 0
      split_ifs <;> first | ring1 | omega
    --> t : IsTet a (a - c) (a - b) ∧ a - c < a ∧ a - b < a - c  ⊢ ¬… = 0 → ¬(a - c = b ∧ a - b = c)
    · intro k e
      --> k : ¬((if b < a ∧ c < b then if IsTet a b c then Press (vec curl a b c) else 0 else 0) - if IsTet a b c then twice a b c (onTet PE a b c) else 0) = 0
      --> e : a - c = b ∧ a - b = c  ⊢ False
      have := (mirror h.2.1 h.2.2.1 h.2.2.2).2
      --> this : onTet lam3 a (a - c) (a - b) = -onTet lam3 a b c
      rw [e.1, e.2] at this
      --> this : onTet lam3 a b c = -onTet lam3 a b c
      rw [if_pos h.2.2, if_pos h.2.1, if_pos h.2.1, Press_curl h.2.2.1 h.2.2.2, twice, if_pos (by omega), if_neg (by omega)] at k
      --> k : ¬onTet PE a b c - onTet lam3 a b c / 8192 - 1 * onTet PE a b c = 0
      exact k (by linarith)
    --> t : IsTet a (a - c) (a - b) ∧ a - c < a ∧ a - b < a - c
    --> ⊢ (a < 4 * m ∧ a - c < 4 * m ∧ a - b < 4 * m) ∧ IsTet a (a - c) (a - b) ∧ a - c < a ∧ a - b < a - c
    all_goals omega
  --> a b c : ℕ  ⊢ Press (vec curl a b c) = Press (vec curl b a c ∘ ⇑(Equiv.swap 0 1))
  all_goals congr 1; ext i; fin_cases i <;> simp [vec, Equiv.swap_apply_def, curl_free.symm]

end
end SP.UM

end

section -- Dimer.Ron


/-! `dmI` bounds the Riemann sums of `F`. -/

namespace SP.Dimer
open Real Finset Numerics intervalIntegral

noncomputable def F (A B t : ℝ) : ℝ := log (max 1 (A - B * sin t ^ 2))

theorem F_cont (A B : ℝ) : Continuous (F A B) := Continuous.log (by fun_prop) fun _ => by positivity

theorem dmS_eq (r t : ℝ) (k : ℕ) (c p : ℝ) : dmS r (r * sin t ^ 2) (sin t * cos t) t k c p =
    c * r ^ k * (∫ x in 0..t, sin x ^ (2 * k)) - p * (r * sin t ^ 2) ^ k * (sin t * cos t)
      + ∑ j ∈ range k, ∫ x in 0..t, (r * sin x ^ 2) ^ (j + 1) / (j + 1) := by
  induction k generalizing c p with
  --> ⊢ dmS r (r * sin t ^ 2) (sin t * cos t) t 0 c p = (c * r ^ 0 * ∫ (x : ℝ) in 0..t, sin x ^ (2 * 0)) - p * (r * sin t ^ 2) ^ 0 * (sin t * cos t) + ∑ j ∈ range 0, …
  | zero => rw [dmS]; /-> ⊢ (if 0 = 0 then c * t - p * (sin t * cos t) else dmS r (r * sin t ^ 2) (sin t * cos t) t (0 - 1) (r * (c * ↑0 + 1) / ↑(2 * 0 * 0) * ↑(2 * 0 - 1)) (r * (c * ↑0 + 1) / ↑(2 * 0 * 0) + p * (r * sin t ^ 2))) = … -/ simp
  | succ k ih =>
    --> ih : ∀ (c p : ℝ), dmS r (r * sin t ^ 2) (sin t * cos t) t k c p = (c * r ^ k * ∫ (x : ℝ) in 0..t, sin x ^ (2 * k)) - p * (r * sin t ^ 2) ^ k * (sin t * cos t) + ∑ j ∈ range k, ∫ (x : ℝ) in 0..t, (r * sin x ^ 2) ^ (j + 1) / (↑j + 1)
    --> ⊢ dmS r (r * sin t ^ 2) (sin t * cos t) t (k + 1) c p = (c * r ^ (k + 1) * ∫ (x : ℝ) in 0..t, sin x ^ (2 * (k + 1))) - p * (r * sin t ^ 2) ^ (k + 1) * (sin t * cos t) + ∑ j ∈ range (k + 1), …
    rw [dmS, sum_range_succ, integral_div]
    --> ⊢ (if k + 1 = 0 then c * t - p * (sin t * cos t) else dmS r (r * sin t ^ 2) (sin t * cos t) t (k + 1 - 1) (r * (c * ↑(k + 1) + 1) / ↑(2 * (k + 1) * (k + 1)) * ↑(2 * (k + 1) - 1)) (r * (c * ↑(k + 1) + 1) / ↑(2 * (k + 1) * (k + 1)) + p * (r * sin t ^ 2))) = … + ((∑ x ∈ range k, ∫ (x_1 : ℝ) in 0..t, (r * sin x_1 ^ 2) ^ (x + 1) / (↑x + 1)) + (∫ (x : ℝ) in 0..t, (r * sin x ^ 2) ^ (k + 1)) / (↑k + 1))
    simp only [Nat.succ_ne_zero, if_false, Nat.add_sub_cancel, ih, mul_pow, ← pow_mul, integral_const_mul,
      show 2 * (k + 1) = 2 * k + 2 from rfl, integral_sin_pow, Nat.add_succ_sub_one, sin_zero]
    push_cast
    field_simp
    ring

theorem int_le (A : ℝ) {B : ℝ} (hB : 0 < B) : ∫ t in 0..π / 2, F A B t ≤ dmI A B := by
  unfold dmI
  --> ⊢ ∫ (t : ℝ) in 0..π / 2, F A B t ≤ have v := max 0 (min 1 ((A - 1) / B)); have t := arcsin √v; t * log A - dmS (B / A) (B / A * v) (√v * √(1 - v)) t 40 0 0
  extract_lets v t
  --> v t : ℝ
  --> ⊢ ∫ (t : ℝ) in 0..π / 2, F A B t ≤ t * log A - dmS (B / A) (B / A * v) (√v * √(1 - v)) t 40 0 0
  have v0 : 0 ≤ v := le_max_left _ _
  have v1 : v ≤ 1 := by simp [v]
  have t0 : 0 ≤ t := arcsin_nonneg.2 (sqrt_nonneg _)
  have t1 : t ≤ π / 2 := arcsin_le_pi_div_two _
  have hs : sin t = √v := sin_arcsin (by linarith [sqrt_nonneg v]) (by simpa using v1)
  have hc : cos t = √(1 - v) := by rw [cos_arcsin, sq_sqrt v0]
  have hv : sin t ^ 2 = v := by rw [hs, sq_sqrt v0]
  have mono {x y : ℝ} (h0 : 0 ≤ x) (h : x < y) (h1 : y ≤ π / 2) : sin x ^ 2 < sin y ^ 2 :=
    pow_lt_pow_left₀ (sin_lt_sin_of_lt_of_le_pi_div_two (by linarith) h1 h)
      (sin_nonneg_of_nonneg_of_le_pi h0 (by linarith)) two_ne_zero
  have I := (F_cont A B).intervalIntegrable (μ := MeasureTheory.volume)
  --> I : ∀ (a b : ℝ), IntervalIntegrable (F A B) MeasureTheory.volume a b
  have h2 : ∫ x in t..π / 2, F A B x ≤ ∫ _ in t..π / 2, 0 := by
    refine integral_mono_on_of_le_Ioo t1 (I _ _) (by simp) fun x hx => ?_
    --> x : ℝ;  hx : x ∈ Set.Ioo t (π / 2)  ⊢ F A B x ≤ 0
    have h := hv ▸ mono t0 hx.1 hx.2.le
    --> h : v < sin x ^ 2
    have h := (min_lt_iff.1 (max_lt_iff.1 h).2).resolve_left (sin_sq_le_one x).not_gt
    --> h : (A - 1) / B < sin x ^ 2
    rw [div_lt_iff₀ hB] at h
    --> h : A - 1 < sin x ^ 2 * B
    rw [F, max_eq_left (by linarith), log_one]
  --> h2 : ∫ (x : ℝ) in t..π / 2, F A B x ≤ ∫ (x : ℝ) in t..π / 2, 0
  rw [← hs, ← hc, ← hv, dmS_eq, ← integral_add_adjacent_intervals (I 0 t) (I _ _),
    ← integral_finsetSum fun _ _ => Continuous.intervalIntegrable (by fun_prop) _ _]
  --> ⊢ (∫ (x : ℝ) in 0..t, F A B x) + ∫ (x : ℝ) in t..π / 2, F A B x ≤ t * log A - ((0 * (B / A) ^ 40 * ∫ (x : ℝ) in 0..t, sin x ^ (2 * 40)) - 0 * (B / A * sin t ^ 2) ^ 40 * (sin t * cos t) + ∫ (x : ℝ) in 0..t, ∑ i ∈ range 40, (B / A * sin x ^ 2) ^ (i + 1) / (↑i + 1))
  generalize 40 = k
  --> k : ℕ
  --> ⊢ … ≤ t * log A - ((0 * (B / A) ^ k * ∫ (x : ℝ) in 0..t, sin x ^ (2 * k)) - 0 * (B / A * sin t ^ 2) ^ k * (sin t * cos t) + ∫ (x : ℝ) in 0..t, ∑ i ∈ range k, …)
  have h1 : ∫ x in 0..t, F A B x ≤ ∫ x in 0..t, log A - ∑ j ∈ range k, (B / A * sin x ^ 2) ^ (j + 1) / (j + 1) := by
    refine integral_mono_on_of_le_Ioo t0 (I _ _) (Continuous.intervalIntegrable (by fun_prop) _ _) fun x hx => ?_
    --> x : ℝ;  hx : x ∈ Set.Ioo 0 t
    --> ⊢ F A B x ≤ log A - ∑ j ∈ range k, (B / A * sin x ^ 2) ^ (j + 1) / (↑j + 1)
    have h := hv ▸ mono hx.1.le hx.2 t1
    --> h : sin x ^ 2 < v
    have h := (lt_min_iff.1 ((lt_max_iff.1 h).resolve_left (sq_nonneg _).not_gt)).2
    --> h : sin x ^ 2 < (A - 1) / B
    rw [lt_div_iff₀ hB] at h
    --> h : sin x ^ 2 * B < A - 1
    have hA : 0 < A := by nlinarith [sq_nonneg (sin x)]
    have hl : B / A * sin x ^ 2 < 1 := by field_simp; /-> ⊢ B * sin x ^ 2 < A -/ linarith
    have := sum_le_hasSum (range k) (fun _ _ => by positivity)
      (hasSum_pow_div_log_of_abs_lt_one (x := B / A * sin x ^ 2) (by rwa [abs_of_nonneg (by positivity)]))
    --> this : ∑ i ∈ range k, (B / A * sin x ^ 2) ^ (i + 1) / (↑i + 1) ≤ -log (1 - B / A * sin x ^ 2)
    rw [F, max_eq_right (by linarith), show A - B * sin x ^ 2 = A * (1 - B / A * sin x ^ 2) by field_simp,
      log_mul hA.ne' (by linarith)]
    --> ⊢ log A + log (1 - B / A * sin x ^ 2) ≤ log A - ∑ j ∈ range k, (B / A * sin x ^ 2) ^ (j + 1) / (↑j + 1)
    linarith
  rw [integral_sub (by simp) (Continuous.intervalIntegrable (by fun_prop) _ _)] at h1
  --> h1 : ∫ (x : ℝ) in 0..t, F A B x ≤ (∫ (x : ℝ) in 0..t, log A) - ∫ (x : ℝ) in 0..t, …
  simp only [integral_const, smul_eq_mul] at h1 h2
  --> h1 : ∫ (x : ℝ) in 0..t, F A B x ≤ (t - 0) * log A - …
  --> h2 : ∫ (x : ℝ) in t..π / 2, F A B x ≤ (π / 2 - t) * 0
  linarith

theorem dmI_nonneg (A : ℝ) {B : ℝ} (hB : 0 < B) : 0 ≤ dmI A B :=
  (integral_nonneg (by positivity) fun _ _ => log_nonneg (le_max_left _ _)).trans (int_le A hB)

theorem riemann {A B ρ : ℝ} (hB : 0 < B) (h : dmI A B / π < ρ) :
    ∀ᶠ n : ℕ in .atTop, ∑ z ∈ range n, F A B (z * (π / n)) ≤ 2 * (ρ * n) := by
  have I := (F_cont A B).intervalIntegrable (μ := MeasureTheory.volume)
  --> I : ∀ (a b : ℝ), IntervalIntegrable (F A B) MeasureTheory.volume a b
  obtain ⟨ε, hε, rfl⟩ := exists_pos_add_of_lt' h
  --> ε : ℝ;  hε : 0 < ε;  h : dmI A B / π < dmI A B / π + ε
  --> ⊢ ∀ᶠ (n : ℕ) in Filter.atTop, ∑ z ∈ range n, F A B (↑z * (π / ↑n)) ≤ 2 * ((dmI A B / π + ε) * ↑n)
  obtain ⟨δ, hδ, hu⟩ := Metric.uniformContinuousOn_iff.1
    ((isCompact_Icc (a := 0) (b := π)).uniformContinuousOn_of_continuous (F_cont A B).continuousOn) ε hε
  --> δ : ℝ;  hδ : δ > 0
  --> hu : ∀ x ∈ Set.Icc 0 π, ∀ y ∈ Set.Icc 0 π, dist x y < δ → dist (F A B x) (F A B y) < ε
  filter_upwards [(tendsto_const_div_atTop_nhds_zero_nat π).eventually_lt_const hδ, Filter.eventually_gt_atTop 0] with n hd hn
  --> n : ℕ;  hd : π / ↑n < δ;  hn : 0 < n
  have d0 : 0 < π / n := by positivity
  have dn : n * (π / n) = π := by field_simp
  have dI : dmI A B = dmI A B / π * n * (π / n) := by field_simp
  generalize π / n = d at *
  --> d : ℝ;  hd : d < δ;  d0 : 0 < d;  dn : ↑n * d = π;  dI : dmI A B = dmI A B / π * ↑n * d
  --> ⊢ ∑ z ∈ range n, F A B (↑z * d) ≤ 2 * ((dmI A B / π + ε) * ↑n)
  have h1 : ∑ z ∈ range n, ∫ _ in z * d..(z + 1 : ℕ) * d, F A B (z * d) - ε ≤
      ∑ z ∈ range n, ∫ x in z * d..(z + 1 : ℕ) * d, F A B x := by
    push_cast
    --> ⊢ ∑ x ∈ range n, ∫ (x_1 : ℝ) in ↑x * d..(↑x + 1) * d, F A B (↑x * d) - ε ≤ ∑ x ∈ range n, ∫ (x : ℝ) in ↑x * d..(↑x + 1) * d, F A B x
    refine sum_le_sum fun z hz => integral_mono_on (by linarith) (by simp) (I _ _) fun x ⟨h1, h2⟩ => ?_
    --> z : ℕ;  hz : z ∈ range n;  x : ℝ;  x✝ : x ∈ Set.Icc (↑z * d) ((↑z + 1) * d);  h1 : ↑z * d ≤ x
    --> h2 : x ≤ (↑z + 1) * d  ⊢ F A B (↑z * d) - ε ≤ F A B x
    have : (z + 1 : ℝ) * d ≤ n * d := by gcongr; /-> ⊢ ↑z + 1 ≤ ↑n -/ exact_mod_cast mem_range.1 hz
    have : 0 ≤ z * d := by positivity
    linarith [(abs_lt.1 (hu x ⟨by linarith, by linarith⟩ (z * d) ⟨this, by linarith⟩
      (abs_lt.2 ⟨by linarith, by linarith⟩))).1]
  --> h1 : ∑ z ∈ range n, ∫ (x : ℝ) in ↑z * d..↑(z + 1) * d, F A B (↑z * d) - ε ≤ ∑ z ∈ range n, ∫ (x : ℝ) in ↑z * d..↑(z + 1) * d, F A B x
  have h2 : ∫ x in π / 2..π, F A B x = ∫ x in 0..π / 2, F A B x := by
    simpa [F, sub_half] using (integral_comp_sub_left (a := 0) (b := π / 2) (F A B) π).symm
  rw [sum_integral_adjacent_intervals (a := fun z => z * d) fun _ _ => I _ _, dn, Nat.cast_zero, zero_mul,
    ← integral_add_adjacent_intervals (I 0 (π / 2)) (I _ _), h2] at h1
  --> h1 : … ≤ (∫ (x : ℝ) in 0..π / 2, F A B x) + ∫ (x : ℝ) in 0..π / 2, F A B x
  simp [add_mul, ← mul_sum] at h1
  --> h1 : d * ∑ i ∈ range n, F A B (↑i * d) ≤ ((∫ (x : ℝ) in 0..π / 2, F A B x) + ∫ (x : ℝ) in 0..π / 2, F A B x) + ↑n * (d * ε)
  have : 0 ≤ d * n * ε := by positivity
  exact le_of_mul_le_mul_left (by linarith [int_le A hB]) d0

end SP.Dimer

end

section -- Dimer.Fermi


/-! Non-colliding walks with steps 0 and 1 are counted by a determinant, which is bounded in Fourier space. -/

namespace SP.Dimer
open Finset Matrix
open scoped Real Nat

theorem sum_le_fiber {α β : Type*} {A : Finset α} (f : α → β) (B : Finset β) {w : α → ℝ} {C : ℝ} (hC : 0 ≤ C)
    (hf : ∀ a ∈ A, f a ∈ B) (h : ∀ a (S : Finset α), (∀ b ∈ S, f b = f a) → ∑ b ∈ S, w b ≤ C) :
    ∑ a ∈ A, w a ≤ #B * C := by
  classical
  rw [← sum_fiberwise_of_maps_to hf, ← nsmul_eq_mul]
  --> ⊢ ∑ j ∈ B, ∑ i ∈ A with f i = j, w i ≤ #B • C
  refine sum_le_card_nsmul _ _ _ fun y _ => ?_
  --> y : β;  x✝ : y ∈ B  ⊢ ∑ i ∈ A with f i = y, w i ≤ C
  obtain e | ⟨a, ha⟩ := eq_empty_or_nonempty {a ∈ A | f a = y}
  --> e : {a ∈ A | f a = y} = ∅
  · rwa [e]
  --> a : α;  ha : a ∈ {a ∈ A | f a = y}
  · exact h a _ (by simp_all)

variable {α ι : Type} [Fintype ι] {w : ℤ → ℝ} {n T : ℕ} {ρ : ℝ}

theorem det_sum [DecidableEq ι] (S : Finset α) (c : ι → α → ℂ) (g : ι → α → ι → ℂ) :
    det (of fun j i => ∑ k ∈ S, c j k * g j k i) =
      ∑ r ∈ Fintype.piFinset fun _ => S, (∏ j, c j (r j)) * det (of fun j i => g j (r j) i) := by
  simp only [← det_mul_column]
  --> ⊢ … = ∑ x ∈ Fintype.piFinset fun x => S, (of fun i j => c i (x i) * of (fun j i => g j (x j) i) i j).det
  refine Eq.trans (congrArg det ?_) (detRowAlternating.toMultilinearMap.map_sum_finset (fun j k i => c j k * g j k i) _)
  --> ⊢ (of fun j i => ∑ k ∈ S, c j k * g j k i) = fun i => ∑ j ∈ S, fun i_1 => c i j * g i j i_1
  ext; /-> i✝ j✝ : ι  ⊢ of (fun j i => ∑ k ∈ S, c j k * g j k i) i✝ j✝ = (∑ j ∈ S, fun i => c i✝ j * g i✝ j i) j✝ -/ simp

structure Walks (T : ℕ) (X : α → ℕ → ι → ℤ) : Prop where
  step : ∀ a s i, X a (s + 1) i - X a s i = 0 ∨ X a (s + 1) i - X a s i = 1
  inj : ∀ a, ∀ s ≤ T, (X a s).Injective

omit [Fintype ι] in
theorem Walks.mono [LinearOrder ι] {X : α → ℕ → ι → ℤ} (W : Walks T X) {a : α} (h : Monotone (X a 0)) (s : ℕ) (hs : s ≤ T) :
    Monotone (X a s) := by
  induction s with
  --> hs : 0 ≤ T  ⊢ Monotone (X a 0)
  | zero => exact h
  --> ih : s ≤ T → Monotone (X a s);  hs : s + 1 ≤ T  ⊢ Monotone (X a (s + 1))
  | succ s ih => exact monotone_iff_forall_lt.2 fun i j h => by grind [(ih (by omega)).strictMono_of_injective (W.inj a s (by omega)) h, W.step a s i, W.step a s j]

theorem lgv [LinearOrder ι] (hw : ∀ e, 0 ≤ w e) (f : ℕ → ℤ → ℂ) (f0 : ∀ d : ℤ, |d| < n → f 0 d = if d = 0 then 1 else 0)
    (fs : ∀ s d, f (s + 1) d = ∑ e ∈ {0, 1}, w e * f s (d + e)) {X : α → ℕ → ι → ℤ} (W : Walks T X)
    {y : ι → ℤ} (hy : StrictMono y) (X0 : ∀ a, X a 0 = y) (M : ℕ) (hM : M ≤ T) (A : Finset α) (x : ι → ℤ) (hx : Monotone x)
    (XM : ∀ a ∈ A, X a M = x) (hr : ∀ i j, -n < y i - x j ∧ y i - x j + M < n)
    (hX : ∀ a ∈ A, ∀ b ∈ A, (∀ s ≤ M, X a s = X b s) → a = b) :
    ∑ a ∈ A, ∏ s ∈ range M, ∏ i, w (X a (s + 1) i - X a s i) ≤ (det (of fun j i => f M (y i - x j))).re := by
  induction M using Nat.strong_induction_on generalizing A x with | _ M ih => ?_
  --> ih : ∀ m < M, m ≤ T → ∀ (A : Finset α) (x : ι → ℤ), Monotone x → (∀ a ∈ A, X a m = x) → (∀ (i j : ι), -↑n < y i - x j ∧ y i - x j + ↑m < ↑n) → (∀ a ∈ A, ∀ b ∈ A, (∀ s ≤ m, X a s = X b s) → a = b) → ∑ a ∈ A, ∏ s ∈ range m, ∏ i, w (X a (s + 1) i - X a s i) ≤ (of fun j i => f m (y i - x j)).det.re
  by_cases hi : x.Injective
  swap
  --> hi : ¬Function.Injective x
  · obtain ⟨i, j, e, ne⟩ := Function.not_injective_iff.1 hi
    --> i j : ι;  e : x i = x j;  ne : i ≠ j
    rw [det_zero_of_row_eq ne (by ext; simp [e]), sum_eq_zero fun a ha => (hi (XM a ha ▸ W.inj a M hM)).elim]
    --> ⊢ 0 ≤ Complex.re 0
    rfl
  --> hi : Function.Injective x
  replace hx := hx.strictMono_of_injective hi
  --> hx : StrictMono x
  obtain _ | M := M
  --> ih : ∀ m < 0, m ≤ T → ∀ (A : Finset α) (x : ι → ℤ), Monotone x → (∀ a ∈ A, X a m = x) → (∀ (i j : ι), -↑n < y i - x j ∧ y i - x j + ↑m < ↑n) → (∀ a ∈ A, ∀ b ∈ A, (∀ s ≤ m, X a s = X b s) → a = b) → ∑ a ∈ A, ∏ s ∈ range m, ∏ i, w (X a (s + 1) i - X a s i) ≤ (of fun j i => f m (y i - x j)).det.re
  --> hM : 0 ≤ T;  XM : ∀ a ∈ A, X a 0 = x;  hr : ∀ (i j : ι), -↑n < y i - x j ∧ y i - x j + ↑0 < ↑n
  --> hX : ∀ a ∈ A, ∀ b ∈ A, (∀ s ≤ 0, X a s = X b s) → a = b
  --> ⊢ ∑ a ∈ A, ∏ s ∈ range 0, ∏ i, w (X a (s + 1) i - X a s i) ≤ (of fun j i => f 0 (y i - x j)).det.re
  · have h (σ : Equiv.Perm ι) : (∀ i, y i - x (σ i) = 0) ↔ σ = 1 ∧ y = x := by
      refine ⟨fun h => ?_, fun h => by simp [h]⟩
      --> h : ∀ (i : ι), y i - x (σ i) = 0  ⊢ σ = 1 ∧ y = x
      have : σ = 1 := Equiv.coe_inj.1 (StrictMono.eq_id fun i j l => hx.lt_iff_lt.1 (by grind [hy l, h i, h j]))
      exact ⟨this, funext (by simpa [this, sub_eq_zero] using h)⟩
    have e (i j) := f0 (y i - x j) (abs_lt.2 (by simpa using hr i j))
    --> e : ∀ (i j : ι), f 0 (y i - x j) = if y i - x j = 0 then 1 else 0
    simp only [det_apply', of_apply, e, Fintype.prod_boole, h]
    --> ⊢ … ≤ (∑ x_1, ↑↑(Equiv.Perm.sign x_1) * if x_1 = 1 ∧ y = x then 1 else 0).re
    by_cases e : y = x
    --> e : y = x
    · simpa [e] using card_le_one.2 fun a ha b hb => hX a ha b hb (by simp [X0])
    --> e : ¬y = x
    · simpa [e] using eq_empty_of_forall_notMem fun a ha => e (X0 a ▸ XM a ha)
  --> ih : ∀ m < M + 1, …;  hM : M + 1 ≤ T;  XM : ∀ a ∈ A, X a (M + 1) = x
  --> hr : ∀ (i j : ι), -↑n < y i - x j ∧ y i - x j + ↑(M + 1) < ↑n
  --> hX : ∀ a ∈ A, ∀ b ∈ A, (∀ s ≤ M + 1, X a s = X b s) → a = b
  --> ⊢ ∑ a ∈ A, ∏ s ∈ range (M + 1), ∏ i, w (X a (s + 1) i - X a s i) ≤ (of fun j i => f (M + 1) (y i - x j)).det.re
  simp only [fs]
  --> ⊢ … ≤ (of fun j i => ∑ e ∈ {0, 1}, ↑(w e) * f M (y i - x j + e)).det.re
  rw [det_sum, Complex.re_sum, ← sum_fiberwise_of_maps_to (g := fun a i => X a (M + 1) i - X a M i)
    (t := Fintype.piFinset fun _ => {0, 1}) (by simp [W.step])]
  --> ⊢ ∑ j ∈ Fintype.piFinset fun x => {0, 1}, ∑ i ∈ A with (fun i_1 => X i (M + 1) i_1 - X i M i_1) = j, ∏ s ∈ range (M + 1), ∏ i_1, w (X i (s + 1) i_1 - X i s i_1) ≤ ∑ i ∈ Fintype.piFinset fun x => {0, 1}, ((∏ j, ↑(w (i j))) * (of fun j i_1 => f M (y i_1 - x j + i j)).det).re
  refine sum_le_sum fun r r01 => ?_
  --> r : ι → ℤ;  r01 : r ∈ Fintype.piFinset fun x => {0, 1}
  --> ⊢ ∑ i ∈ A with … = r, … ≤ ((∏ j, ↑(w (r j))) * (of fun j i => f M (y i - x j + r j)).det).re
  simp only [Fintype.mem_piFinset, mem_insert, mem_singleton] at r01
  --> r01 : ∀ (a : ι), r a = 0 ∨ r a = 1
  simp only [← Complex.ofReal_prod, Complex.re_ofReal_mul, sub_add]
  --> ⊢ … ≤ (∏ i, w (r i)) * (of fun j i => f M (y i - (x j - r j))).det.re
  refine le_trans (le_of_eq ?_) (mul_le_mul_of_nonneg_left (ih M M.lt_succ_self (by omega)
    {a ∈ A | (fun i => X a (M + 1) i - X a M i) = r} (fun j => x j - r j) ?_ ?_ ?_ ?_) (prod_nonneg fun _ _ => hw _))
  --> ⊢ … = (∏ i, w (r i)) * ∑ a ∈ A with (fun i => X a (M + 1) i - X a M i) = r, ∏ s ∈ range M, ∏ i, w (X a (s + 1) i - X a s i)
  · rw [mul_sum]
    --> ⊢ … = ∑ i ∈ A with (fun i_1 => X i (M + 1) i_1 - X i M i_1) = r, (∏ i, w (r i)) * ∏ s ∈ range M, ∏ i_1, w (X i (s + 1) i_1 - X i s i_1)
    exact sum_congr rfl fun a ha => by rw [prod_range_succ_comm, ← (mem_filter.1 ha).2]
  --> ⊢ Monotone fun j => x j - r j
  · exact monotone_iff_forall_lt.2 fun i j h => by grind [hx h, r01 i, r01 j]
  --> ⊢ ∀ a ∈ {a ∈ A | (fun i => X a (M + 1) i - X a M i) = r}, X a M = fun j => x j - r j
  · intro a ha
    --> a : α;  ha : a ∈ {a ∈ A | (fun i => X a (M + 1) i - X a M i) = r}
    simp [← (mem_filter.1 ha).2, XM a (mem_filter.1 ha).1]
  --> ⊢ ∀ (i j : ι), -↑n < y i - (x j - r j) ∧ y i - (x j - r j) + ↑M < ↑n
  · intro i j
    --> i j : ι
    have := hr i j; have := r01 j; /-> this✝ : -↑n < y i - x j ∧ y i - x j + ↑(M + 1) < ↑n;  this : r j = 0 ∨ r j = 1 -/ omega
  --> ⊢ ∀ a ∈ {a ∈ A | (fun i => X a (M + 1) i - X a M i) = r}, ∀ b ∈ {a ∈ A | (fun i => X a (M + 1) i - X a M i) = r}, (∀ s ≤ M, X a s = X b s) → a = b
  · simp only [mem_filter]
    --> ⊢ ∀ (a : α), a ∈ A ∧ … → ∀ (b : α), b ∈ A ∧ (fun i => X b (M + 1) i - X b M i) = r → (∀ s ≤ M, X a s = X b s) → a = b
    refine fun a ha b hb h => hX a ha.1 b hb.1 fun s hs => ?_
    --> a : α;  ha : a ∈ A ∧ (fun i => X a (M + 1) i - X a M i) = r;  b : α
    --> hb : b ∈ A ∧ (fun i => X b (M + 1) i - X b M i) = r;  h : ∀ s ≤ M, X a s = X b s;  s : ℕ
    --> hs : s ≤ M + 1  ⊢ X a s = X b s
    obtain hs | rfl := Nat.le_succ_iff.1 hs
    --> hs : s ≤ M
    exacts [h s hs, (XM a ha.1).trans (XM b hb.1).symm]

def Good (w : ℤ → ℝ) (ρ : ℝ) (n : ℕ) : Prop :=
  0 < n ∧ ∃ ζ : ℂ, IsPrimitiveRoot ζ n ∧ ∏ z ∈ range n, max 1 ‖w 0 + w 1 * ζ ^ z‖ ≤ Real.exp (ρ * n)

theorem good (hw : ∀ e, 0 < w e) (h : Numerics.dmI ((w 0 + w 1) ^ 2) (4 * w 0 * w 1) / π < ρ) :
    ∀ᶠ n in .atTop, Good w ρ n := by
  filter_upwards [riemann (by simp [hw]) h, Filter.eventually_gt_atTop 0] with n h hn
  --> n : ℕ;  h : ∑ z ∈ range n, F ((w 0 + w 1) ^ 2) (4 * w 0 * w 1) (↑z * (π / ↑n)) ≤ 2 * (ρ * ↑n)
  --> hn : 0 < n
  refine ⟨hn, _, Complex.isPrimitiveRoot_exp n hn.ne', ?_⟩
  --> ⊢ ∏ z ∈ range n, max 1 ‖↑(w 0) + ↑(w 1) * Complex.exp (2 * ↑π * Complex.I / ↑n) ^ z‖ ≤ rexp (ρ * ↑n)
  rw [← Real.log_le_iff_le_exp (by positivity), Real.log_prod fun _ _ => by positivity]
  --> ⊢ ∑ i ∈ range n, Real.log (max 1 ‖↑(w 0) + ↑(w 1) * Complex.exp (2 * ↑π * Complex.I / ↑n) ^ i‖) ≤ ρ * ↑n
  refine le_of_mul_le_mul_left (le_trans (le_of_eq ?_) h) two_pos
  --> ⊢ 2 * … = ∑ z ∈ range n, F ((w 0 + w 1) ^ 2) (4 * w 0 * w 1) (↑z * (π / ↑n))
  rw [mul_sum]
  --> ⊢ ∑ i ∈ range n, 2 * … = …
  refine sum_congr rfl fun z _ => ?_
  --> z : ℕ;  x✝ : z ∈ range n  ⊢ 2 * Real.log (max 1 ‖↑(w 0) + ↑(w 1) * … ^ z‖) = …
  have e (x : ℂ) : 2 * Real.log (max 1 ‖x‖) = Real.log (max 1 (‖x‖ ^ 2)) := by
    rcases le_total 1 ‖x‖ with h | h <;> simp [h]
  rw [e, F, ← Complex.exp_nat_mul, show z * (2 * π * Complex.I / n) = (2 * (z * (π / n)) : ℝ) * Complex.I by push_cast; /-> ⊢ ↑z * (2 * ↑π * Complex.I / ↑n) = 2 * (↑z * (↑π / ↑n)) * Complex.I -/ ring]
  --> ⊢ Real.log (max 1 (‖↑(w 0) + ↑(w 1) * Complex.exp (↑(2 * (↑z * (π / ↑n))) * Complex.I)‖ ^ 2)) = Real.log (max 1 ((w 0 + w 1) ^ 2 - 4 * w 0 * w 1 * Real.sin (↑z * (π / ↑n)) ^ 2))
  generalize z * (π / n) = t
  --> t : ℝ
  --> ⊢ Real.log (max 1 (‖↑(w 0) + ↑(w 1) * Complex.exp (↑(2 * t) * Complex.I)‖ ^ 2)) = Real.log (max 1 ((w 0 + w 1) ^ 2 - 4 * w 0 * w 1 * Real.sin t ^ 2))
  simp only [Complex.sq_norm, Complex.normSq_apply, Complex.add_re, Complex.add_im, Complex.re_ofReal_mul, Complex.im_ofReal_mul,
    Complex.ofReal_re, Complex.ofReal_im, Complex.exp_ofReal_mul_I_re, Complex.exp_ofReal_mul_I_im]
  --> ⊢ Real.log (max 1 ((w 0 + w 1 * Real.cos (2 * t)) * (w 0 + w 1 * Real.cos (2 * t)) + (0 + w 1 * Real.sin (2 * t)) * (0 + w 1 * Real.sin (2 * t)))) = …
  congr 2
  --> ⊢ … + … = (w 0 + w 1) ^ 2 - 4 * w 0 * w 1 * Real.sin t ^ 2
  grind [Real.sin_sq_add_cos_sq (2 * t), Real.sin_sq_eq_half_sub t]

theorem Good.kernel [DecidableEq ι] (G : Good w ρ n) : ∃ f : ℕ → ℤ → ℂ,
    (∀ d : ℤ, |d| < n → f 0 d = if d = 0 then 1 else 0) ∧ (∀ s d, f (s + 1) d = ∑ e ∈ {0, 1}, w e * f s (d + e)) ∧
    ∀ M (x y : ι → ℤ), ‖det (of fun j i => f M (y i - x j))‖ ≤ Real.exp (ρ * n) ^ M * (Fintype.card ι)! := by
  obtain ⟨hn, ζ, hζ, h⟩ := G
  --> hn : 0 < n;  ζ : ℂ;  hζ : IsPrimitiveRoot ζ n
  --> h : ∏ z ∈ range n, max 1 ‖↑(w 0) + ↑(w 1) * ζ ^ z‖ ≤ rexp (ρ * ↑n)
  have z0 := hζ.ne_zero hn.ne'
  --> z0 : ζ ≠ 0
  have z1 := hζ.norm'_eq_one hn.ne'
  --> z1 : ‖ζ‖ = 1
  refine ⟨fun s d => ∑ z ∈ range n, (w 0 + w 1 * ζ ^ z) ^ s / n * (ζ ^ d) ^ z, fun d hd => ?_, fun s d => ?_, fun M x y => ?_⟩
  --> d : ℤ;  hd : |d| < ↑n
  --> ⊢ (fun s d => ∑ z ∈ range n, (↑(w 0) + ↑(w 1) * ζ ^ z) ^ s / ↑n * (ζ ^ d) ^ z) 0 d = if d = 0 then 1 else 0
  · split_ifs with e
    --> e : d = 0  ⊢ (fun s d => ∑ z ∈ range n, (↑(w 0) + ↑(w 1) * ζ ^ z) ^ s / ↑n * (ζ ^ d) ^ z) 0 d = 1
    · simp [e, hn.ne']
    --> e : ¬d = 0  ⊢ (fun s d => ∑ z ∈ range n, (↑(w 0) + ↑(w 1) * ζ ^ z) ^ s / ↑n * (ζ ^ d) ^ z) 0 d = 0
    have : ζ ^ d ≠ 1 := fun h => e (Int.eq_zero_of_abs_lt_dvd ((hζ.zpow_eq_one_iff_dvd d).1 h) hd)
    have e : (ζ ^ d) ^ n = 1 := by rw [← zpow_natCast, ← _root_.zpow_mul, hζ.zpow_eq_one_iff_dvd]; /-> ⊢ ↑n ∣ d * ↑n -/ simp
    simp [← mul_sum, geom_sum_eq this, e]
  --> s : ℕ;  d : ℤ
  --> ⊢ (fun s d => ∑ z ∈ range n, (↑(w 0) + ↑(w 1) * ζ ^ z) ^ s / ↑n * (ζ ^ d) ^ z) (s + 1) d = ∑ e ∈ {0, 1}, ↑(w e) * (fun s d => ∑ z ∈ range n, (↑(w 0) + ↑(w 1) * ζ ^ z) ^ s / ↑n * (ζ ^ d) ^ z) s (d + e)
  · simp only [sum_pair zero_ne_one, mul_sum, ← sum_add_distrib, zpow_add_one₀ z0, add_zero]
    --> ⊢ ∑ z ∈ range n, (↑(w 0) + ↑(w 1) * ζ ^ z) ^ (s + 1) / ↑n * (ζ ^ d) ^ z = ∑ x ∈ range n, (↑(w 0) * ((↑(w 0) + ↑(w 1) * ζ ^ x) ^ s / ↑n * (ζ ^ d) ^ x) + ↑(w 1) * ((↑(w 0) + ↑(w 1) * ζ ^ x) ^ s / ↑n * (ζ ^ d * ζ) ^ x))
    exact sum_congr rfl fun _ _ => by rw [pow_succ]; /-> x✝ : x✝¹ ∈ range n  ⊢ (↑(w 0) + ↑(w 1) * ζ ^ x✝¹) ^ s * (↑(w 0) + ↑(w 1) * ζ ^ x✝¹) / ↑n * (ζ ^ d) ^ x✝¹ = ↑(w 0) * ((↑(w 0) + ↑(w 1) * ζ ^ x✝¹) ^ s / ↑n * (ζ ^ d) ^ x✝¹) + ↑(w 1) * ((↑(w 0) + ↑(w 1) * ζ ^ x✝¹) ^ s / ↑n * (ζ ^ d * ζ) ^ x✝¹) -/ ring
  --> M : ℕ;  x y : ι → ℤ
  --> ⊢ ‖(of fun j i => (fun s d => ∑ z ∈ range n, (↑(w 0) + ↑(w 1) * ζ ^ z) ^ s / ↑n * (ζ ^ d) ^ z) M (y i - x j)).det‖ ≤ …
  simp only [sub_eq_neg_add, zpow_add₀ z0, mul_pow, ← mul_assoc]
  --> ⊢ ‖(of fun j i => ∑ x_1 ∈ range n, (↑(w 0) + ↑(w 1) * ζ ^ x_1) ^ M / ↑n * (ζ ^ (-x j)) ^ x_1 * (ζ ^ y i) ^ x_1).det‖ ≤ …
  rw [det_sum]
  --> ⊢ ‖∑ r ∈ Fintype.piFinset fun x => range n, (∏ j, (↑(w 0) + ↑(w 1) * ζ ^ r j) ^ M / ↑n * (ζ ^ (-x j)) ^ r j) * (of fun j i => (ζ ^ y i) ^ r j).det‖ ≤ …
  refine (norm_sum_le_of_le _ (n := fun _ => Real.exp (ρ * n) ^ M / n ^ Fintype.card ι * (Fintype.card ι)!)
    fun r hr => ?_).trans_eq (by simp; /-> ⊢ ↑n ^ Fintype.card ι * (rexp (ρ * ↑n) ^ M / ↑n ^ Fintype.card ι * ↑(Fintype.card ι)!) = … -/ field_simp)
  --> r : ι → ℕ;  hr : r ∈ Fintype.piFinset fun x => range n
  --> ⊢ ‖…‖ ≤ rexp (ρ * ↑n) ^ M / ↑n ^ Fintype.card ι * ↑(Fintype.card ι)!
  by_cases hi : r.Injective
  swap
  --> hi : ¬Function.Injective r
  · obtain ⟨i, j, e, ne⟩ := Function.not_injective_iff.1 hi
    --> i j : ι;  e : r i = r j;  ne : i ≠ j
    rw [det_zero_of_row_eq ne (by ext; simp [e]), mul_zero, norm_zero]
    --> ⊢ 0 ≤ rexp (ρ * ↑n) ^ M / ↑n ^ Fintype.card ι * ↑(Fintype.card ι)!
    positivity
  --> hi : Function.Injective r
  simp only [norm_mul, norm_prod, norm_pow, norm_zpow, z1, _root_.one_zpow, one_pow, mul_one, norm_div, Complex.norm_natCast,
    prod_div_distrib, prod_const, prod_pow, card_univ]
  --> ⊢ (∏ x, ‖↑(w 0) + ↑(w 1) * ζ ^ r x‖) ^ M / ↑n ^ Fintype.card ι * ‖(of fun j i => (ζ ^ y i) ^ r j).det‖ ≤ …
  gcongr
  --> ⊢ ∏ x, ‖↑(w 0) + ↑(w 1) * ζ ^ r x‖ ≤ rexp (ρ * ↑n)
  · rw [← prod_image (f := fun z => ‖w 0 + w 1 * ζ ^ z‖) hi.injOn]
    --> ⊢ ∏ x ∈ image r univ, ‖↑(w 0) + ↑(w 1) * ζ ^ x‖ ≤ rexp (ρ * ↑n)
    exact (prod_le_prod (by simp) fun _ _ => le_max_right 1 _).trans ((prod_le_prod_of_subset_of_one_le
      (by simpa [image_subset_iff] using hr) (by simp) (by simp)).trans h)
  --> ⊢ ‖(of fun j i => (ζ ^ y i) ^ r j).det‖ ≤ ↑(Fintype.card ι)!
  · simpa using det_le (A := of fun j i => (ζ ^ y i) ^ r j) (abv := IsAbsoluteValue.toAbsoluteValue (‖·‖)) (x := 1) (by simp [z1])

theorem Good.le (G : Good w ρ n) (hw : ∀ e, 0 ≤ w e) {X : α → ℕ → ι → ℤ} (M : ℕ) (W : Walks M X)
    {y : ι → ℤ} (X0 : ∀ a, X a 0 = y) (A : Finset α) (hr : ∀ i j, y i + M < y j + n)
    (hX : ∀ a b, (∀ s ≤ M, X a s = X b s) → a = b) : ∑ a ∈ A, ∏ s ∈ range M, ∏ i, w (X a (s + 1) i - X a s i) ≤
      (M + 1) ^ Fintype.card ι * (Real.exp (ρ * n) ^ M * (Fintype.card ι)!) := by
  classical
  have hm (a i s) : y i ≤ X a s i ∧ X a s i ≤ y i + s := by
    induction s with
    --> ⊢ y i ≤ X a 0 i ∧ X a 0 i ≤ y i + ↑0
    | zero => simp [X0]
    --> ih : y i ≤ X a s i ∧ X a s i ≤ y i + ↑s  ⊢ y i ≤ X a (s + 1) i ∧ X a (s + 1) i ≤ y i + ↑(s + 1)
    | succ s ih => have := W.step a s i; /-> this : X a (s + 1) i - X a s i = 0 ∨ X a (s + 1) i - X a s i = 1 -/ omega
  refine (sum_le_fiber (X · M) (Fintype.piFinset fun i => Icc (y i) (y i + M))
    (C := Real.exp (ρ * n) ^ M * (Fintype.card ι)!) (by positivity) (by simp [hm]) fun a S hS => ?_).trans_eq (by simp [add_assoc])
  --> a : α;  S : Finset α;  hS : ∀ b ∈ S, X b M = X a M
  --> ⊢ ∑ b ∈ S, ∏ s ∈ range M, ∏ i, w (X b (s + 1) i - X b s i) ≤ rexp (ρ * ↑n) ^ M * ↑(Fintype.card ι)!
  let _ := LinearOrder.lift' y (X0 a ▸ W.inj a 0 M.zero_le)
  have hy : StrictMono y := fun _ _ => id
  obtain ⟨f, f0, fs, hf⟩ := @Good.kernel ι _ _ _ _ LinearOrder.toDecidableEq G
  --> f : ℕ → ℤ → ℂ;  f0 : ∀ (d : ℤ), |d| < ↑n → f 0 d = if d = 0 then 1 else 0
  --> fs : ∀ (s : ℕ) (d : ℤ), f (s + 1) d = ∑ e ∈ {0, 1}, ↑(w e) * f s (d + e)
  --> hf : ∀ (M : ℕ) (x y : ι → ℤ), ‖(of fun j i => f M (y i - x j)).det‖ ≤ rexp (ρ * ↑n) ^ M * ↑(Fintype.card ι)!
  refine (lgv hw f f0 fs W hy X0 M le_rfl S _ (W.mono (X0 a ▸ hy.monotone) M le_rfl) hS (fun i j => ?_) fun a _ b _ => hX a b).trans
    ((Complex.re_le_norm _).trans (hf _ _ _))
  --> i j : ι  ⊢ -↑n < y i - X a M j ∧ y i - X a M j + ↑M < ↑n
  have := hr i j; have := hr j i; have := hm a j M; /-> this✝¹ : y i + ↑M < y j + ↑n;  this✝ : y j + ↑M < y i + ↑n;  this : y j ≤ X a M j ∧ X a M j ≤ y j + ↑M -/ omega

end SP.Dimer

end

section -- Dimer.Box



/-! In the coordinates `H s y r = h (s, 0, y, r)`, a surface on an `m × n × N` box is determined by its slice `s = 0`
and by non-colliding walks that start there. The level surfaces `r - H = const` are laid side by side on one line. -/

namespace SP.Dimer
open Finset Real

abbrev Ht := ℕ → ℤ → ℤ → ℤ

def Lip (H : Ht) : Prop := ∀ (k : ℤ) (s : ℕ) y r (s' : ℕ) y' r',
  0 ≤ k ∧ s ≤ s' + k ∧ y ≤ y' + k ∧ r ≤ r' + k → H s y r ≤ H s' y' r' + k

abbrev Occ (H : Ht) (s : ℕ) (u : ℤ × ℤ) : Prop := H s (u.1 - 1) (u.2 - 1) = H s u.1 u.2

def tr (H : Ht) (u : ℤ × ℤ) : ℕ → ℤ × ℤ
  | 0 => u
  | s + 1 => let v := tr H u s; if H (s + 1) v.1 v.2 = H s v.1 v.2 then v else (v.1 + 1, v.2 + 1)

variable {H : Ht} {u v : ℤ × ℤ} {m M n N : ℕ} {μ : R4} {ρ : ℝ}

theorem Lip.le (L : Lip H) (k : ℤ) (s : ℕ) (y r) (s' : ℕ) (y' r')
    (h : 0 ≤ k ∧ s ≤ s' + k ∧ y ≤ y' + k ∧ r ≤ r' + k := by omega) : H s y r ≤ H s' y' r' + k := L _ _ _ _ _ _ _ h

theorem Lip.step (L : Lip H) (s y r) : H s (y - 1) (r - 1) ≤ H (s + 1) (y - 1) (r - 1) + 0 ∧
    H (s + 1) (y - 1) (r - 1) ≤ H s y r + 1 ∧ H s y r ≤ H (s + 1) y r + 0 ∧ H (s + 1) y r ≤ H s (y - 1) (r - 1) + 1 ∧
    H s (y - 1) (r - 1) ≤ H s y r + 0 ∧ H (s + 1) (y - 1) (r - 1) ≤ H (s + 1) y r + 0 := by
  refine ⟨?_, ?_, ?_, ?_, ?_, ?_⟩ <;> apply L <;> omega

theorem Lip.spec (L : Lip H) (h : Occ H 0 u) (s : ℕ) : ∃ d : ℤ, tr H u s = (u.1 + d, u.2 + d) ∧ 0 ≤ d ∧ d ≤ s ∧
    H s (u.1 + d - 1) (u.2 + d - 1) = H 0 u.1 u.2 + d ∧ H s (u.1 + d) (u.2 + d) = H 0 u.1 u.2 + d := by
  induction s with
  --> ⊢ ∃ d, tr H u 0 = (u.1 + d, u.2 + d) ∧ 0 ≤ d ∧ d ≤ ↑0 ∧ H 0 (u.1 + d - 1) (u.2 + d - 1) = H 0 u.1 u.2 + d ∧ H 0 (u.1 + d) (u.2 + d) = H 0 u.1 u.2 + d
  | zero => exact ⟨0, by simpa [tr]⟩
  | succ s ih =>
    --> ih : ∃ d, tr H u s = (u.1 + d, u.2 + d) ∧ 0 ≤ d ∧ d ≤ ↑s ∧ H s (u.1 + d - 1) (u.2 + d - 1) = H 0 u.1 u.2 + d ∧ H s (u.1 + d) (u.2 + d) = H 0 u.1 u.2 + d
    --> ⊢ ∃ d, tr H u (s + 1) = (u.1 + d, u.2 + d) ∧ 0 ≤ d ∧ d ≤ ↑(s + 1) ∧ H (s + 1) (u.1 + d - 1) (u.2 + d - 1) = H 0 u.1 u.2 + d ∧ H (s + 1) (u.1 + d) (u.2 + d) = H 0 u.1 u.2 + d
    obtain ⟨d, e, h⟩ := ih
    --> d : ℤ;  e : tr H u s = (u.1 + d, u.2 + d)
    --> h : 0 ≤ d ∧ d ≤ ↑s ∧ H s (u.1 + d - 1) (u.2 + d - 1) = H 0 u.1 u.2 + d ∧ H s (u.1 + d) (u.2 + d) = H 0 u.1 u.2 + d
    have := L.step s (u.1 + d) (u.2 + d)
    --> this : H s (u.1 + d - 1) (u.2 + d - 1) ≤ H (s + 1) (u.1 + d - 1) (u.2 + d - 1) + 0 ∧ H (s + 1) (u.1 + d - 1) (u.2 + d - 1) ≤ H s (u.1 + d) (u.2 + d) + 1 ∧ H s (u.1 + d) (u.2 + d) ≤ H (s + 1) (u.1 + d) (u.2 + d) + 0 ∧ H (s + 1) (u.1 + d) (u.2 + d) ≤ H s (u.1 + d - 1) (u.2 + d - 1) + 1 ∧ H s (u.1 + d - 1) (u.2 + d - 1) ≤ H s (u.1 + d) (u.2 + d) + 0 ∧ H (s + 1) (u.1 + d - 1) (u.2 + d - 1) ≤ H (s + 1) (u.1 + d) (u.2 + d) + 0
    have := L.step s (u.1 + d + 1) (u.2 + d + 1)
    simp only [tr, e, add_sub_cancel_right] at this ⊢
    --> this : … ∧ H (s + 1) (u.1 + d) (u.2 + d) ≤ H s (u.1 + d + 1) (u.2 + d + 1) + 1 ∧ H s (u.1 + d + 1) (u.2 + d + 1) ≤ H (s + 1) (u.1 + d + 1) (u.2 + d + 1) + 0 ∧ H (s + 1) (u.1 + d + 1) (u.2 + d + 1) ≤ H s (u.1 + d) (u.2 + d) + 1 ∧ H s (u.1 + d) (u.2 + d) ≤ H s (u.1 + d + 1) (u.2 + d + 1) + 0 ∧ H (s + 1) (u.1 + d) (u.2 + d) ≤ H (s + 1) (u.1 + d + 1) (u.2 + d + 1) + 0
    --> ⊢ ∃ d_1, (if H (s + 1) (u.1 + d) (u.2 + d) = H s (u.1 + d) (u.2 + d) then (u.1 + d, u.2 + d) else (u.1 + d + 1, u.2 + d + 1)) = (u.1 + d_1, u.2 + d_1) ∧ 0 ≤ d_1 ∧ d_1 ≤ ↑(s + 1) ∧ H (s + 1) (u.1 + d_1 - 1) (u.2 + d_1 - 1) = H 0 u.1 u.2 + d_1 ∧ H (s + 1) (u.1 + d_1) (u.2 + d_1) = H 0 u.1 u.2 + d_1
    split_ifs
    --> h✝ : H (s + 1) (u.1 + d) (u.2 + d) = H s (u.1 + d) (u.2 + d)
    --> ⊢ ∃ d_1, (u.1 + d, u.2 + d) = (u.1 + d_1, u.2 + d_1) ∧ …
    · exact ⟨d, rfl, by omega⟩
    --> h✝ : ¬H (s + 1) (u.1 + d) (u.2 + d) = H s (u.1 + d) (u.2 + d)
    --> ⊢ ∃ d_1, (u.1 + d + 1, u.2 + d + 1) = (u.1 + d_1, u.2 + d_1) ∧ …
    · exact ⟨d + 1, by simp only [← add_assoc, add_sub_cancel_right, true_and]; /-> ⊢ 0 ≤ d + 1 ∧ d + 1 ≤ ↑(s + 1) ∧ H (s + 1) (u.1 + d) (u.2 + d) = H 0 u.1 u.2 + d + 1 ∧ H (s + 1) (u.1 + d + 1) (u.2 + d + 1) = H 0 u.1 u.2 + d + 1 -/ omega⟩

theorem Lip.occ (L : Lip H) (h : Occ H 0 u) (s : ℕ) : Occ H s (tr H u s) := by
  obtain ⟨d, h⟩ := L.spec h s
  --> d : ℤ
  --> h : tr H u s = (u.1 + d, u.2 + d) ∧ 0 ≤ d ∧ d ≤ ↑s ∧ H s (u.1 + d - 1) (u.2 + d - 1) = H 0 u.1 u.2 + d ∧ H s (u.1 + d) (u.2 + d) = H 0 u.1 u.2 + d
  simp [Occ, h]

theorem Lip.inj (L : Lip H) (hu : Occ H 0 u) (hv : Occ H 0 v) {s : ℕ} (h : tr H u s = tr H v s) : u = v := by
  induction s with
  --> h : tr H u 0 = tr H v 0
  | zero => exact h
  | succ s ih =>
    --> ih : tr H u s = tr H v s → u = v;  h : tr H u (s + 1) = tr H v (s + 1)
    have a := L.occ hu s
    --> a : Occ H s (tr H u s)
    have b := L.occ hv s
    --> b : Occ H s (tr H v s)
    refine ih ?_
    --> ⊢ tr H u s = tr H v s
    simp only [tr] at h
    --> h : (if H (s + 1) (tr H u s).1 (tr H u s).2 = H s (tr H u s).1 (tr H u s).2 then tr H u s else ((tr H u s).1 + 1, (tr H u s).2 + 1)) = if H (s + 1) (tr H v s).1 (tr H v s).2 = H s (tr H v s).1 (tr H v s).2 then tr H v s else ((tr H v s).1 + 1, (tr H v s).2 + 1)
    generalize tr H u s = p, tr H v s = q at a b h
    --> p q : ℤ × ℤ;  a : Occ H s p;  b : Occ H s q
    --> h : (if H (s + 1) p.1 p.2 = H s p.1 p.2 then p else (p.1 + 1, p.2 + 1)) = if H (s + 1) q.1 q.2 = H s q.1 q.2 then q else (q.1 + 1, q.2 + 1)
    --> ⊢ p = q
    have c := L.step s p.1 p.2
    --> c : H s (p.1 - 1) (p.2 - 1) ≤ H (s + 1) (p.1 - 1) (p.2 - 1) + 0 ∧ H (s + 1) (p.1 - 1) (p.2 - 1) ≤ H s p.1 p.2 + 1 ∧ H s p.1 p.2 ≤ H (s + 1) p.1 p.2 + 0 ∧ H (s + 1) p.1 p.2 ≤ H s (p.1 - 1) (p.2 - 1) + 1 ∧ H s (p.1 - 1) (p.2 - 1) ≤ H s p.1 p.2 + 0 ∧ H (s + 1) (p.1 - 1) (p.2 - 1) ≤ H (s + 1) p.1 p.2 + 0
    have d := L.step s q.1 q.2
    --> d : H s (q.1 - 1) (q.2 - 1) ≤ H (s + 1) (q.1 - 1) (q.2 - 1) + 0 ∧ H (s + 1) (q.1 - 1) (q.2 - 1) ≤ H s q.1 q.2 + 1 ∧ H s q.1 q.2 ≤ H (s + 1) q.1 q.2 + 0 ∧ H (s + 1) q.1 q.2 ≤ H s (q.1 - 1) (q.2 - 1) + 1 ∧ H s (q.1 - 1) (q.2 - 1) ≤ H s q.1 q.2 + 0 ∧ H (s + 1) (q.1 - 1) (q.2 - 1) ≤ H (s + 1) q.1 q.2 + 0
    split_ifs at h with e f f
    --> e : H (s + 1) p.1 p.2 = H s p.1 p.2;  f : H (s + 1) q.1 q.2 = H s q.1 q.2;  h : p = q
    · exact h
    --> e : H (s + 1) p.1 p.2 = H s p.1 p.2;  f : ¬H (s + 1) q.1 q.2 = H s q.1 q.2
    --> h : p = (q.1 + 1, q.2 + 1)
    · simp only [h, Occ, add_sub_cancel_right] at a c e; /-> a : H s q.1 q.2 = H s (q.1 + 1) (q.2 + 1);  c : H s q.1 q.2 ≤ H (s + 1) q.1 q.2 + 0 ∧ H (s + 1) q.1 q.2 ≤ H s (q.1 + 1) (q.2 + 1) + 1 ∧ H s (q.1 + 1) (q.2 + 1) ≤ H (s + 1) (q.1 + 1) (q.2 + 1) + 0 ∧ H (s + 1) (q.1 + 1) (q.2 + 1) ≤ H s q.1 q.2 + 1 ∧ H s q.1 q.2 ≤ H s (q.1 + 1) (q.2 + 1) + 0 ∧ H (s + 1) q.1 q.2 ≤ H (s + 1) (q.1 + 1) (q.2 + 1) + 0;  e : H (s + 1) (q.1 + 1) (q.2 + 1) = H s (q.1 + 1) (q.2 + 1) -/ omega
    --> e : ¬H (s + 1) p.1 p.2 = H s p.1 p.2;  f : H (s + 1) q.1 q.2 = H s q.1 q.2
    --> h : (p.1 + 1, p.2 + 1) = q
    · simp only [← h, Occ, add_sub_cancel_right] at b d f; /-> b : H s p.1 p.2 = H s (p.1 + 1) (p.2 + 1);  d : H s p.1 p.2 ≤ H (s + 1) p.1 p.2 + 0 ∧ H (s + 1) p.1 p.2 ≤ H s (p.1 + 1) (p.2 + 1) + 1 ∧ H s (p.1 + 1) (p.2 + 1) ≤ H (s + 1) (p.1 + 1) (p.2 + 1) + 0 ∧ H (s + 1) (p.1 + 1) (p.2 + 1) ≤ H s p.1 p.2 + 1 ∧ H s p.1 p.2 ≤ H s (p.1 + 1) (p.2 + 1) + 0 ∧ H (s + 1) p.1 p.2 ≤ H (s + 1) (p.1 + 1) (p.2 + 1) + 0;  f : H (s + 1) (p.1 + 1) (p.2 + 1) = H s (p.1 + 1) (p.2 + 1) -/ omega
    --> e : ¬H (s + 1) p.1 p.2 = H s p.1 p.2;  f : ¬H (s + 1) q.1 q.2 = H s q.1 q.2
    --> h : (p.1 + 1, p.2 + 1) = (q.1 + 1, q.2 + 1)
    · simpa [Prod.ext_iff] using h

theorem Lip.surj (L : Lip H) {s : ℕ} (h : Occ H s v) : ∃ u, Occ H 0 u ∧ tr H u s = v := by
  induction s generalizing v with
  --> h : Occ H 0 v  ⊢ ∃ u, Occ H 0 u ∧ tr H u 0 = v
  | zero => exact ⟨v, h, rfl⟩
  | succ s ih =>
    --> ih : ∀ {v : ℤ × ℤ}, Occ H s v → ∃ u, Occ H 0 u ∧ tr H u s = v;  h : Occ H (s + 1) v
    --> ⊢ ∃ u, Occ H 0 u ∧ tr H u (s + 1) = v
    have := L.step s v.1 v.2
    --> this : H s (v.1 - 1) (v.2 - 1) ≤ H (s + 1) (v.1 - 1) (v.2 - 1) + 0 ∧ H (s + 1) (v.1 - 1) (v.2 - 1) ≤ H s v.1 v.2 + 1 ∧ H s v.1 v.2 ≤ H (s + 1) v.1 v.2 + 0 ∧ H (s + 1) v.1 v.2 ≤ H s (v.1 - 1) (v.2 - 1) + 1 ∧ H s (v.1 - 1) (v.2 - 1) ≤ H s v.1 v.2 + 0 ∧ H (s + 1) (v.1 - 1) (v.2 - 1) ≤ H (s + 1) v.1 v.2 + 0
    have := L.step s (v.1 - 1) (v.2 - 1)
    --> this : H s (v.1 - 1 - 1) (v.2 - 1 - 1) ≤ H (s + 1) (v.1 - 1 - 1) (v.2 - 1 - 1) + 0 ∧ H (s + 1) (v.1 - 1 - 1) (v.2 - 1 - 1) ≤ H s (v.1 - 1) (v.2 - 1) + 1 ∧ … ∧ H (s + 1) (v.1 - 1) (v.2 - 1) ≤ H s (v.1 - 1 - 1) (v.2 - 1 - 1) + 1 ∧ H s (v.1 - 1 - 1) (v.2 - 1 - 1) ≤ H s (v.1 - 1) (v.2 - 1) + 0 ∧ H (s + 1) (v.1 - 1 - 1) (v.2 - 1 - 1) ≤ H (s + 1) (v.1 - 1) (v.2 - 1) + 0
    unfold Occ at *
    --> ih : ∀ {v : ℤ × ℤ}, H s (v.1 - 1) (v.2 - 1) = H s v.1 v.2 → ∃ u, H 0 (u.1 - 1) (u.2 - 1) = H 0 u.1 u.2 ∧ tr H u s = v
    --> h : H (s + 1) (v.1 - 1) (v.2 - 1) = H (s + 1) v.1 v.2
    --> ⊢ ∃ u, H 0 (u.1 - 1) (u.2 - 1) = H 0 u.1 u.2 ∧ tr H u (s + 1) = v
    by_cases e : H (s + 1) (v.1 - 1) (v.2 - 1) = H s (v.1 - 1) (v.2 - 1)
    --> e : H (s + 1) (v.1 - 1) (v.2 - 1) = H s (v.1 - 1) (v.2 - 1)
    · obtain ⟨u, o, rfl⟩ := @ih v (by omega)
      --> u : ℤ × ℤ;  o : H 0 (u.1 - 1) (u.2 - 1) = H 0 u.1 u.2
      --> h : H (s + 1) ((tr H u s).1 - 1) ((tr H u s).2 - 1) = H (s + 1) (tr H u s).1 (tr H u s).2
      --> e : H (s + 1) ((tr H u s).1 - 1) ((tr H u s).2 - 1) = H s ((tr H u s).1 - 1) ((tr H u s).2 - 1)
      --> ⊢ ∃ u_1, H 0 (u_1.1 - 1) (u_1.2 - 1) = H 0 u_1.1 u_1.2 ∧ tr H u_1 (s + 1) = tr H u s
      exact ⟨u, o, if_pos (by omega)⟩
    --> e : ¬H (s + 1) (v.1 - 1) (v.2 - 1) = H s (v.1 - 1) (v.2 - 1)
    · obtain ⟨u, h, f⟩ := @ih (v.1 - 1, v.2 - 1) (by dsimp; /-> ⊢ H s (v.1 - 1 - 1) (v.2 - 1 - 1) = H s (v.1 - 1) (v.2 - 1) -/ omega)
      --> u : ℤ × ℤ;  h : H 0 (u.1 - 1) (u.2 - 1) = H 0 u.1 u.2;  f : tr H u s = (v.1 - 1, v.2 - 1)
      exact ⟨u, h, by simp [tr, e, f]⟩

noncomputable def rect (a : ℤ) (n N : ℕ) : Finset (ℤ × ℤ) := Ioc a (a + n) ×ˢ Ioc a (a + N)

theorem mem_rect {a : ℤ} : u ∈ rect a n N ↔ (a < u.1 ∧ u.1 ≤ a + n) ∧ a < u.2 ∧ u.2 ≤ a + N := by simp [rect]

theorem card_rect (a : ℤ) : #(rect a n N) = n * N := by simp [rect]

/-- `U` is the set of particles that start in the window. -/
def Start (H : Ht) (M n N : ℕ) (U : Finset (ℤ × ℤ)) : Prop := ∀ u, u ∈ U ↔ u ∈ rect 0 (n + 2 * M) (N + 2 * M) ∧ Occ H 0 u

variable {U : Finset (ℤ × ℤ)}

theorem Lip.cone (L : Lip H) (S : Start H M n N U) {s : ℕ} (h : Occ H s v)
    (hv : s < v.1 ∧ v.1 ≤ n + 2 * M ∧ s < v.2 ∧ v.2 ≤ N + 2 * M) : ∃ u ∈ U, tr H u s = v := by
  obtain ⟨u, o, rfl⟩ := L.surj h
  --> u : ℤ × ℤ;  o : Occ H 0 u;  h : Occ H s (tr H u s)
  --> hv : ↑s < (tr H u s).1 ∧ (tr H u s).1 ≤ ↑n + 2 * ↑M ∧ ↑s < (tr H u s).2 ∧ (tr H u s).2 ≤ ↑N + 2 * ↑M
  --> ⊢ ∃ u_1 ∈ U, tr H u_1 s = tr H u s
  obtain ⟨d, e, _⟩ := L.spec o s
  --> d : ℤ;  e : tr H u s = (u.1 + d, u.2 + d)
  --> right✝ : 0 ≤ d ∧ d ≤ ↑s ∧ H s (u.1 + d - 1) (u.2 + d - 1) = H 0 u.1 u.2 + d ∧ H s (u.1 + d) (u.2 + d) = H 0 u.1 u.2 + d
  simp only [e] at hv
  --> hv : ↑s < u.1 + d ∧ u.1 + d ≤ ↑n + 2 * ↑M ∧ ↑s < u.2 + d ∧ u.2 + d ≤ ↑N + 2 * ↑M
  exact ⟨u, (S u).2 ⟨mem_rect.2 (by omega), o⟩, rfl⟩

theorem Lip.count (L : Lip H) (S : Start H M n N U) (φ : ℕ → ℤ × ℤ → ℤ)
    (hφ : ∀ s v, 0 ≤ φ s v ∧ φ s v ≤ 1 ∧ (φ s v ≠ 0 → Occ H s v)) {T : Finset ℕ} (hT : T ⊆ range M) (c : ℝ) :
    c * ∑ s ∈ range M, ∑ u : U, (φ s (tr H u s) : ℝ) ≤
      c * ∑ s ∈ T, ∑ v ∈ rect M n N, (φ s v : ℝ) + |c| * (M * ((n + 3 * M) * (N + 3 * M)) - #T * (n * N)) := by
  have e (s) : ∑ u : U, φ s (tr H u s) = ∑ v ∈ U.image (tr H · s), φ s v := by
    rw [sum_image fun u hu v hv => L.inj ((S u).1 hu).2 ((S v).1 hv).2, ← sum_coe_sort U]
  have h1 : ∑ s ∈ T, ∑ v ∈ rect M n N, φ s v ≤ ∑ s ∈ range M, ∑ u : U, φ s (tr H u s) := by
    refine (sum_le_sum fun s hs => ?_).trans (sum_le_sum_of_subset_of_nonneg hT fun _ _ _ => sum_nonneg (by simp [hφ]))
    --> s : ℕ;  hs : s ∈ T  ⊢ ∑ v ∈ rect (↑M) n N, φ s v ≤ ∑ u, φ s (tr H (↑u) s)
    rw [e, ← sum_filter_ne_zero]
    --> ⊢ ∑ x ∈ rect (↑M) n N with φ s x ≠ 0, φ s x ≤ ∑ v ∈ image (fun x => tr H x s) U, φ s v
    refine sum_le_sum_of_subset_of_nonneg (fun v hv => ?_) (by simp [hφ])
    --> v : ℤ × ℤ;  hv : v ∈ {x ∈ rect (↑M) n N | φ s x ≠ 0}  ⊢ v ∈ image (fun x => tr H x s) U
    rw [mem_filter, mem_rect] at hv
    --> hv : ((↑M < v.1 ∧ v.1 ≤ ↑M + ↑n) ∧ ↑M < v.2 ∧ v.2 ≤ ↑M + ↑N) ∧ φ s v ≠ 0
    have := mem_range.1 (hT hs)
    --> this : s < M
    exact mem_image.2 (L.cone S ((hφ s v).2.2 hv.2) (by omega))
  have h2 : ∑ s ∈ range M, ∑ u : U, φ s (tr H u s) ≤ ∑ s ∈ range M, ∑ v ∈ rect 0 (n + 3 * M) (N + 3 * M), φ s v := by
    refine sum_le_sum fun s hs => e s ▸ sum_le_sum_of_subset_of_nonneg (image_subset_iff.2 fun u hu => ?_) (by simp [hφ])
    --> s : ℕ;  hs : s ∈ range M;  u : ℤ × ℤ;  hu : u ∈ U  ⊢ tr H u s ∈ rect 0 (n + 3 * M) (N + 3 * M)
    obtain ⟨d, e, _⟩ := L.spec ((S u).1 hu).2 s
    --> d : ℤ;  e : tr H u s = (u.1 + d, u.2 + d)
    --> right✝ : 0 ≤ d ∧ d ≤ ↑s ∧ H s (u.1 + d - 1) (u.2 + d - 1) = H 0 u.1 u.2 + d ∧ H s (u.1 + d) (u.2 + d) = H 0 u.1 u.2 + d
    simp only [e, S u, mem_rect, mem_range] at hu hs ⊢
    --> hu : ((0 < u.1 ∧ u.1 ≤ 0 + ↑(n + 2 * M)) ∧ 0 < u.2 ∧ u.2 ≤ 0 + ↑(N + 2 * M)) ∧ Occ H 0 u;  hs : s < M
    --> ⊢ (0 < u.1 + d ∧ u.1 + d ≤ 0 + ↑(n + 3 * M)) ∧ 0 < u.2 + d ∧ u.2 + d ≤ 0 + ↑(N + 3 * M)
    omega
  have h3 := sum_le_sum_of_subset_of_nonneg (f := fun p => 1 - φ p.1 p.2) (product_subset_product hT
    (show rect M n N ⊆ rect 0 (n + 3 * M) (N + 3 * M) from fun v => by simp only [mem_rect]; omega)) (by simp [hφ])
  --> h3 : ∑ i ∈ T ×ˢ rect (↑M) n N, (1 - φ i.1 i.2) ≤ ∑ i ∈ range M ×ˢ rect 0 (n + 3 * M) (N + 3 * M), (1 - φ i.1 i.2)
  simp only [sum_product, sum_sub_distrib, sum_const, card_product, card_rect, card_range, nsmul_eq_mul] at h3
  --> h3 : ↑(#T * (n * N)) * 1 - ∑ x ∈ T, ∑ x_1 ∈ rect (↑M) n N, φ x x_1 ≤ ↑(M * ((n + 3 * M) * (N + 3 * M))) * 1 - ∑ x ∈ range M, ∑ x_1 ∈ rect 0 (n + 3 * M) (N + 3 * M), φ x x_1
  rw [← sub_le_iff_le_add', ← mul_sub]
  --> ⊢ c * (∑ s ∈ range M, ∑ u, ↑(φ s (tr H (↑u) s)) - ∑ s ∈ T, ∑ v ∈ rect (↑M) n N, ↑(φ s v)) ≤ |c| * (↑M * ((↑n + 3 * ↑M) * (↑N + 3 * ↑M)) - ↑(#T) * (↑n * ↑N))
  refine (le_abs_self _).trans ((abs_mul _ _).trans_le (mul_le_mul_of_nonneg_left ?_ (abs_nonneg _)))
  --> ⊢ |… - …| ≤ … - ↑(#T) * (↑n * ↑N)
  rify at h1 h2 h3
  --> h1 : ∑ x ∈ T, ∑ x_1 ∈ rect (↑M) n N, ↑(φ x x_1) ≤ ∑ x ∈ range M, ∑ x_1, ↑(φ x (tr H (↑x_1) x))
  --> h2 : ∑ x ∈ range M, ∑ x_1, ↑(φ x (tr H (↑x_1) x)) ≤ ∑ x ∈ range M, ∑ x_1 ∈ rect 0 (n + 3 * M) (N + 3 * M), ↑(φ x x_1)
  --> h3 : ↑(#T) * (↑n * ↑N) * 1 - ∑ x ∈ T, ∑ x_1 ∈ rect (↑M) n N, ↑(φ x x_1) ≤ ↑M * ((↑n + 3 * ↑M) * (↑N + 3 * ↑M)) * 1 - ∑ x ∈ range M, ∑ x_1 ∈ rect 0 (n + 3 * M) (N + 3 * M), ↑(φ x x_1)
  exact abs_le.2 ⟨by linarith, by linarith⟩

noncomputable def En (μ : R4) (m M n N : ℕ) (H : Ht) : ℝ := ∑ s ∈ range m, ∑ v ∈ rect M n N,
  (μ 0 * (H (s + 1 + 1) v.1 v.2 - H (s + 1) v.1 v.2 : ℤ) + μ 1 * (H s (v.1 - 1) (v.2 - 1) + 1 - H (s + 1) v.1 v.2 : ℤ)
    + μ 3 * (H (s + 1) v.1 (v.2 + 1) - H (s + 1) v.1 v.2 : ℤ))

noncomputable def cost (μ : R4) (ρ m M n N : ℝ) : ℝ :=
  (|μ 0| + |μ 1|) * (M * ((n + 3 * M) * (N + 3 * M)) - m * (n * N)) + ρ * (M * (n + 3 * M) * (N + 2 * n + 6 * M))

theorem Lip.move (L : Lip H) (s : ℕ) :
    (tr H u (s + 1)).1 - (tr H u s).1 = H (s + 1) (tr H u s).1 (tr H u s).2 - H s (tr H u s).1 (tr H u s).2 := by
  have := L.step s (tr H u s).1 (tr H u s).2
  simp only [tr]
  --> ⊢ (if H (s + 1) (tr H u s).1 (tr H u s).2 = H s (tr H u s).1 (tr H u s).2 then tr H u s else ((tr H u s).1 + 1, (tr H u s).2 + 1)).1 - (tr H u s).1 = …
  split_ifs <;> (try dsimp) <;> omega

theorem Lip.energy (L : Lip H) (S : Start H M n N U) (hM : m < M) (h0 : 0 ≤ ρ) (h3 : -μ 3 ≤ ρ) {l : ℕ}
    (hl : l = (n + 3 * M) * (N + n + 5 * M - (H 0 0 (N + 2 * M) - H 0 0 0))) : -En μ m M n N H ≤ cost μ ρ m M n N - M * (ρ * l) +
    ∑ s ∈ range M, ∑ u : U, -(μ 0 * ((tr H u (s + 1)).1 - (tr H u s).1 : ℤ) + μ 1 * (1 - ((tr H u (s + 1)).1 - (tr H u s).1) : ℤ)) := by
  have c0 := L.count S (fun s v => H (s + 1) v.1 v.2 - H s v.1 v.2) (fun s v => by grind [L.step s v.1 v.2])
    (T := (range m).map (addRightEmbedding 1)) (by simp [subset_iff]; omega) (μ 0)
  --> c0 : μ 0 * ∑ s ∈ range M, ∑ u, ↑(H (s + 1) (tr H (↑u) s).1 (tr H (↑u) s).2 - H s (tr H (↑u) s).1 (tr H (↑u) s).2) ≤ μ 0 * ∑ s ∈ map (addRightEmbedding 1) (range m), ∑ v ∈ rect (↑M) n N, ↑(H (s + 1) v.1 v.2 - H s v.1 v.2) + |μ 0| * (↑M * ((↑n + 3 * ↑M) * (↑N + 3 * ↑M)) - ↑(#(map (addRightEmbedding 1) (range m))) * (↑n * ↑N))
  have c1 := L.count S (fun s v => H s (v.1 - 1) (v.2 - 1) + 1 - H (s + 1) v.1 v.2) (fun s v => by grind [L.step s v.1 v.2])
    (range_mono hM.le) (μ 1)
  --> c1 : μ 1 * ∑ s ∈ range M, ∑ u, ↑(H s ((tr H (↑u) s).1 - 1) ((tr H (↑u) s).2 - 1) + 1 - H (s + 1) (tr H (↑u) s).1 (tr H (↑u) s).2) ≤ μ 1 * ∑ s ∈ range m, ∑ v ∈ rect (↑M) n N, ↑(H s (v.1 - 1) (v.2 - 1) + 1 - H (s + 1) v.1 v.2) + |μ 1| * (↑M * ((↑n + 3 * ↑M) * (↑N + 3 * ↑M)) - ↑(#(range m)) * (↑n * ↑N))
  have e (s) (u : U) : H s ((tr H u s).1 - 1) ((tr H u s).2 - 1) + 1 = 1 + H s (tr H u s).1 (tr H u s).2 := by
    rw [L.occ ((S u).1 u.2).2 s, add_comm]
  have c2 : 0 ≤ ∑ s ∈ range m, ∑ v ∈ rect M n N, (H (s + 1) v.1 (v.2 + 1) - H (s + 1) v.1 v.2) :=
    sum_nonneg fun s _ => sum_nonneg fun v _ => by simpa using L.le 0 (s + 1) v.1 v.2 (s + 1) v.1 (v.2 + 1)
  have c3 : ∑ s ∈ range m, ∑ v ∈ rect M n N, (H (s + 1) v.1 (v.2 + 1) - H (s + 1) v.1 v.2) ≤
      M * ((n + 3 * M) * (H 0 0 (N + 2 * M) - H 0 0 0 + (n + M))) := by
    have : 0 ≤ H 0 0 (N + 2 * M) - H 0 0 0 := by simpa using L.le 0 0 0 0 0 0 (N + 2 * M)
    trans ∑ s ∈ range m, ∑ y ∈ range n, (H 0 0 (N + 2 * M) - H 0 0 0 + (n + M))
    --> ⊢ … ≤ ∑ s ∈ range m, ∑ y ∈ range n, …
    · simp only [rect, sum_product, Int.Ioc_eq_finset_map, sum_map, add_sub_cancel_left, Int.toNat_natCast]
      --> ⊢ ∑ x ∈ range m, ∑ x_1 ∈ range n, ∑ x_2 ∈ range N, (H (x + 1) ((Nat.castEmbedding.trans (addLeftEmbedding (↑M + 1))) x_1) ((Nat.castEmbedding.trans (addLeftEmbedding (↑M + 1))) x_2 + 1) - H (x + 1) ((Nat.castEmbedding.trans (addLeftEmbedding (↑M + 1))) x_1) ((Nat.castEmbedding.trans (addLeftEmbedding (↑M + 1))) x_2)) ≤ …
      refine sum_le_sum fun s hs => sum_le_sum fun y hy => ?_
      --> s : ℕ;  hs : s ∈ range m;  y : ℕ;  hy : y ∈ range n
      --> ⊢ ∑ x ∈ range N, (H (s + 1) (… y) (… x + 1) - H (s + 1) (… y) (… x)) ≤ H 0 0 (↑N + 2 * ↑M) - H 0 0 0 + (↑n + ↑M)
      rw [mem_range] at hs hy
      --> hs : s < m;  hy : y < n
      have := L.le 0 0 0 0 (s + 1) (M + 1 + y) (M + 1)
      --> this : H 0 0 0 ≤ H (s + 1) (↑M + 1 + ↑y) (↑M + 1) + 0
      have := L.le (n + M) (s + 1) (M + 1 + y) (M + 1 + N) 0 0 (N + 2 * M)
      --> this : H (s + 1) (↑M + 1 + ↑y) (↑M + 1 + ↑N) ≤ H 0 0 (↑N + 2 * ↑M) + (↑n + ↑M)
      have := sum_range_sub (fun r => H (s + 1) (M + 1 + y) (M + 1 + r)) N
      --> this : ∑ i ∈ range N, (H (s + 1) (↑M + 1 + ↑y) (↑M + 1 + ↑(i + 1)) - H (s + 1) (↑M + 1 + ↑y) (↑M + 1 + ↑i)) = … - H (s + 1) (↑M + 1 + ↑y) (↑M + 1 + ↑0)
      simp [← add_assoc] at this ⊢
      --> this : ∑ x ∈ range N, H (s + 1) (↑M + 1 + ↑y) (↑M + 1 + ↑x + 1) - ∑ x ∈ range N, H (s + 1) (↑M + 1 + ↑y) (↑M + 1 + ↑x) = … - H (s + 1) (↑M + 1 + ↑y) (↑M + 1)
      --> ⊢ ∑ x ∈ range N, H (s + 1) (↑M + 1 + ↑y) (↑M + 1 + ↑x + 1) ≤ H 0 0 (↑N + 2 * ↑M) - H 0 0 0 + ↑n + ↑M + ∑ x ∈ range N, H (s + 1) (↑M + 1 + ↑y) (↑M + 1 + ↑x)
      omega
    --> ⊢ ∑ s ∈ range m, ∑ y ∈ range n, … ≤ ↑M * ((↑n + 3 * ↑M) * (H 0 0 (↑N + 2 * ↑M) - H 0 0 0 + (↑n + ↑M)))
    · simp only [sum_const, card_range, nsmul_eq_mul]
      --> ⊢ ↑m * (↑n * …) ≤ …
      gcongr; /-> ⊢ ↑n ≤ ↑n + 3 * ↑M -/ omega
  simp only [e, sum_map, card_map, card_range, addRightEmbedding_apply] at c0 c1
  --> c0 : … ≤ μ 0 * ∑ x ∈ range m, ∑ x_1 ∈ rect (↑M) n N, ↑(H (x + 1 + 1) x_1.1 x_1.2 - H (x + 1) x_1.1 x_1.2) + |μ 0| * (… - ↑m * (↑n * ↑N))
  --> c1 : μ 1 * ∑ x ∈ range M, ∑ x_1, ↑(1 + H x (tr H (↑x_1) x).1 (tr H (↑x_1) x).2 - H (x + 1) (tr H (↑x_1) x).1 (tr H (↑x_1) x).2) ≤ … + |μ 1| * (… - ↑m * (↑n * ↑N))
  simp only [L.move]
  --> ⊢ -En μ m M n N H ≤ … + ∑ x ∈ range M, ∑ x_1, -(μ 0 * ↑(H (x + 1) (tr H (↑x_1) x).1 (tr H (↑x_1) x).2 - H x (tr H (↑x_1) x).1 (tr H (↑x_1) x).2) + μ 1 * ↑(1 - (H (x + 1) (tr H (↑x_1) x).1 (tr H (↑x_1) x).2 - H x (tr H (↑x_1) x).1 (tr H (↑x_1) x).2)))
  simp only [En, cost, sum_add_distrib, sum_neg_distrib, ← mul_sum, sub_sub_eq_add_sub]
  rify at c0 c1 c2 c3 hl ⊢
  --> c0 : μ 0 * ∑ x ∈ range M, ∑ x_1, (↑(H (x + 1) (tr H (↑x_1) x).1 (tr H (↑x_1) x).2) - ↑(H x (tr H (↑x_1) x).1 (tr H (↑x_1) x).2)) ≤ μ 0 * ∑ x ∈ range m, ∑ x_1 ∈ rect (↑M) n N, (↑(H (x + 1 + 1) x_1.1 x_1.2) - ↑(H (x + 1) x_1.1 x_1.2)) + …
  --> c1 : μ 1 * ∑ x ∈ range M, ∑ x_1, (1 + ↑(H x (tr H (↑x_1) x).1 (tr H (↑x_1) x).2) - ↑(H (x + 1) (tr H (↑x_1) x).1 (tr H (↑x_1) x).2)) ≤ μ 1 * ∑ x ∈ range m, ∑ x_1 ∈ rect (↑M) n N, (↑(H x (x_1.1 - 1) (x_1.2 - 1)) + 1 - ↑(H (x + 1) x_1.1 x_1.2)) + …
  --> c2 : 0 ≤ ∑ x ∈ range m, ∑ x_1 ∈ rect (↑M) n N, (↑(H (x + 1) x_1.1 (x_1.2 + 1)) - ↑(H (x + 1) x_1.1 x_1.2))
  --> c3 : ∑ x ∈ range m, ∑ x_1 ∈ rect (↑M) n N, (↑(H (x + 1) x_1.1 (x_1.2 + 1)) - ↑(H (x + 1) x_1.1 x_1.2)) ≤ ↑M * ((↑n + 3 * ↑M) * (↑(H 0 0 (↑N + 2 * ↑M)) - ↑(H 0 0 0) + (↑n + ↑M)))
  --> hl : ↑l = (↑n + 3 * ↑M) * (↑N + ↑n + 5 * ↑M - (↑(H 0 0 (↑N + 2 * ↑M)) - ↑(H 0 0 0)))  ⊢ (long)
  rw [hl]
  linarith [mul_le_mul h3 c3 c2 h0]

theorem Lip.decode {G : Ht} (L : Lip H) (K : Lip G) (S : Start H M n N U)
    (h0 : ∀ y r : ℤ, 0 ≤ y ∧ y ≤ n + 2 * M ∧ 0 ≤ r ∧ r ≤ N + 2 * M → H 0 y r = G 0 y r)
    (h : ∀ s ≤ M, ∀ u ∈ U, tr H u s = tr G u s) (s : ℕ) (y r : ℤ)
    (hs : s ≤ M ∧ s ≤ y ∧ y ≤ n + 2 * M ∧ s ≤ r ∧ r ≤ N + 2 * M) : H s y r = G s y r := by
  induction s generalizing y r with
  --> hs : 0 ≤ M ∧ ↑0 ≤ y ∧ y ≤ ↑n + 2 * ↑M ∧ ↑0 ≤ r ∧ r ≤ ↑N + 2 * ↑M  ⊢ H 0 y r = G 0 y r
  | zero => exact h0 y r hs.2
  | succ s ih =>
    --> ih : ∀ (y r : ℤ), s ≤ M ∧ ↑s ≤ y ∧ y ≤ ↑n + 2 * ↑M ∧ ↑s ≤ r ∧ r ≤ ↑N + 2 * ↑M → H s y r = G s y r
    --> hs : s + 1 ≤ M ∧ ↑(s + 1) ≤ y ∧ y ≤ ↑n + 2 * ↑M ∧ ↑(s + 1) ≤ r ∧ r ≤ ↑N + 2 * ↑M
    --> ⊢ H (s + 1) y r = G (s + 1) y r
    have := ih y r (by omega)
    --> this : H s y r = G s y r
    by_cases o : H s (y - 1) (r - 1) = H s y r
    --> o : H s (y - 1) (r - 1) = H s y r
    · obtain ⟨u, hu, e⟩ := L.cone (v := (y, r)) S o (by dsimp; /-> ⊢ ↑s < y ∧ y ≤ ↑n + 2 * ↑M ∧ ↑s < r ∧ r ≤ ↑N + 2 * ↑M -/ omega)
      --> u : ℤ × ℤ;  hu : u ∈ U;  e : tr H u s = (y, r)
      have a := L.move (u := u) s
      --> a : (tr H u (s + 1)).1 - (tr H u s).1 = H (s + 1) (tr H u s).1 (tr H u s).2 - H s (tr H u s).1 (tr H u s).2
      have b := K.move (u := u) s
      --> b : (tr G u (s + 1)).1 - (tr G u s).1 = G (s + 1) (tr G u s).1 (tr G u s).2 - G s (tr G u s).1 (tr G u s).2
      simp only [← h _ hs.1 u hu, ← h s (by omega) u hu, e] at a b
      --> a : (tr H u (s + 1)).1 - y = H (s + 1) y r - H s y r
      --> b : (tr H u (s + 1)).1 - y = G (s + 1) y r - G s y r
      omega
    --> o : ¬H s (y - 1) (r - 1) = H s y r
    · have := ih (y - 1) (r - 1) (by omega)
      --> this : H s (y - 1) (r - 1) = G s (y - 1) (r - 1)
      have := L.step s y r
      --> this : H s (y - 1) (r - 1) ≤ H (s + 1) (y - 1) (r - 1) + 0 ∧ H (s + 1) (y - 1) (r - 1) ≤ H s y r + 1 ∧ H s y r ≤ H (s + 1) y r + 0 ∧ H (s + 1) y r ≤ H s (y - 1) (r - 1) + 1 ∧ H s (y - 1) (r - 1) ≤ H s y r + 0 ∧ H (s + 1) (y - 1) (r - 1) ≤ H (s + 1) y r + 0
      have := K.step s y r
      --> this : G s (y - 1) (r - 1) ≤ G (s + 1) (y - 1) (r - 1) + 0 ∧ G (s + 1) (y - 1) (r - 1) ≤ G s y r + 1 ∧ G s y r ≤ G (s + 1) y r + 0 ∧ G (s + 1) y r ≤ G s (y - 1) (r - 1) + 1 ∧ G s (y - 1) (r - 1) ≤ G s y r + 0 ∧ G (s + 1) (y - 1) (r - 1) ≤ G (s + 1) y r + 0
      omega

theorem fiber {α : Type} [Fintype α] {G : α → Ht} (L : Lip H) (K : ∀ a, Lip (G a)) (hM : m < M) (h0 : 0 ≤ ρ) (h3 : -μ 3 ≤ ρ)
    (hG : ∀ l ≥ M, Good (fun e => exp (-(μ 0 * e + μ 1 * (1 - e : ℤ)))) ρ l)
    (G0 : ∀ a (y r : ℤ), 0 ≤ y ∧ y ≤ n + 2 * M ∧ 0 ≤ r ∧ r ≤ N + 2 * M → G a 0 y r = H 0 y r)
    (hX : ∀ a b, (∀ s (y r : ℤ), s ≤ M ∧ s ≤ y ∧ y ≤ n + 2 * M ∧ s ≤ r ∧ r ≤ N + 2 * M → G a s y r = G b s y r) → a = b)
    {V : ℕ} (hV : V = (n + 3 * M) * (N + 3 * M)) :
    ∑ a, exp (-En μ m M n N (G a)) ≤ exp (cost μ ρ m M n N) * ((M + 1) ^ V * V ^ V) := by
  obtain ⟨U, S0⟩ : ∃ U, Start H M n N U := ⟨_, fun _ => mem_filter⟩
  have S (a) : Start (G a) M n N U := fun u => (S0 u).trans <| and_congr_right fun h => by
    --> a : α;  u : ℤ × ℤ;  h : u ∈ rect 0 (n + 2 * M) (N + 2 * M)  ⊢ Occ H 0 u ↔ Occ (G a) 0 u
    rw [mem_rect] at h
    --> h : (0 < u.1 ∧ u.1 ≤ 0 + ↑(n + 2 * M)) ∧ 0 < u.2 ∧ u.2 ≤ 0 + ↑(N + 2 * M)
    rw [Occ, Occ, G0, G0] <;> omega
  have hU (u : U) := mem_rect.1 ((S0 u).1 u.2).1
  --> hU : ∀ (u : ↥U), (0 < (↑u).1 ∧ (↑u).1 ≤ 0 + ↑(n + 2 * M)) ∧ 0 < (↑u).2 ∧ (↑u).2 ≤ 0 + ↑(N + 2 * M)
  have O (a) (u : U) := ((S a u).1 u.2).2
  --> O : ∀ (a : α) (u : ↥U), Occ (G a) 0 ↑u
  have hD := L.le (N + 2 * M) 0 0 (N + 2 * M) 0 0 0
  --> hD : H 0 0 (↑N + 2 * ↑M) ≤ H 0 0 0 + (↑N + 2 * ↑M)
  obtain ⟨l, hl⟩ : ∃ l : ℕ, l = (n + 3 * M) * (N + n + 5 * M - (H 0 0 (N + 2 * M) - H 0 0 0)) :=
    ⟨_, Int.toNat_of_nonneg (mul_nonneg (by omega) (by omega))⟩
  have hc : Fintype.card U ≤ V := by
    grw [Fintype.card_coe, card_le_card fun u h => ((S0 u).1 h).1, card_rect, hV]
    --> ⊢ (n + 2 * M) * (N + 2 * M) ≤ (n + 3 * M) * (N + 3 * M)
    gcongr <;> simp
  have key := (hG l (by zify; exact hl ▸ le_trans (by omega) (le_mul_of_one_le_right (by omega) (by omega)))).le (fun _ => exp_nonneg _)
    (X := fun a s (u : U) => (n + 3 * M) * (u.1.2 - H 0 u.1.1 u.1.2) + (tr (G a) u s).1)
    (y := fun u => (n + 3 * M) * (u.1.2 - H 0 u.1.1 u.1.2) + u.1.1) M ⟨fun a s u => ?_, fun a s _ u v h => ?_⟩ (fun _ => rfl) univ
    (fun u v => ?_) fun a b h => hX a b ((K a).decode (K b) (S a) (fun y r h => by rw [G0 _ _ _ h, G0 _ _ _ h]) fun s hs u hu => ?_)
  · refine (sum_le_sum fun a _ => exp_le_exp.2 ((K a).energy (S a) hM h0 h3 (l := l) (by rw [G0, G0] <;> omega))).trans ?_
    --> ⊢ ∑ i, rexp (cost μ ρ ↑m ↑M ↑n ↑N - ↑M * (ρ * ↑l) + ∑ s ∈ range M, ∑ u, -(μ 0 * ↑((tr (G i) (↑u) (s + 1)).1 - (tr (G i) (↑u) s).1) + μ 1 * ↑(1 - ((tr (G i) (↑u) (s + 1)).1 - (tr (G i) (↑u) s).1)))) ≤ …
    simp only [exp_add, exp_sum, ← mul_sum, add_sub_add_left_eq_sub] at key ⊢
    --> key : ∑ x, ∏ x_1 ∈ range M, ∏ x_2, rexp (-(μ 0 * ↑((tr (G x) (↑x_2) (x_1 + 1)).1 - (tr (G x) (↑x_2) x_1).1) + μ 1 * ↑(1 - ((tr (G x) (↑x_2) (x_1 + 1)).1 - (tr (G x) (↑x_2) x_1).1)))) ≤ (↑M + 1) ^ Fintype.card ↥U * (rexp (ρ * ↑l) ^ M * ↑(Fintype.card ↥U).factorial)
    --> ⊢ rexp (cost μ ρ ↑m ↑M ↑n ↑N - ↑M * (ρ * ↑l)) * ∑ i, ∏ x ∈ range M, ∏ x_1, rexp (-(μ 0 * ↑((tr (G i) (↑x_1) (x + 1)).1 - (tr (G i) (↑x_1) x).1) + μ 1 * ↑(1 - ((tr (G i) (↑x_1) (x + 1)).1 - (tr (G i) (↑x_1) x).1)))) ≤ …
    grw [key, exp_sub, exp_nat_mul, (Nat.factorial_le hc).trans V.factorial_le_pow, hc]
    --> ⊢ rexp (cost μ ρ ↑m ↑M ↑n ↑N) / rexp (ρ * ↑l) ^ M * ((↑M + 1) ^ V * (rexp (ρ * ↑l) ^ M * ↑(V ^ V))) ≤ …
    · push_cast; field_simp; /-> ⊢ ↑V ^ V ≤ ↑V ^ V -/ rfl
    --> ⊢ 1 ≤ ↑M + 1
    · simp
  --> a : α;  s : ℕ;  u : ↥U
  --> ⊢ (↑n + 3 * ↑M) * ((↑u).2 - H 0 (↑u).1 (↑u).2) + (tr (G a) (↑u) (s + 1)).1 - ((↑n + 3 * ↑M) * ((↑u).2 - H 0 (↑u).1 (↑u).2) + (tr (G a) (↑u) s).1) = 0 ∨ (↑n + 3 * ↑M) * ((↑u).2 - H 0 (↑u).1 (↑u).2) + (tr (G a) (↑u) (s + 1)).1 - ((↑n + 3 * ↑M) * ((↑u).2 - H 0 (↑u).1 (↑u).2) + (tr (G a) (↑u) s).1) = 1
  · simp only [tr]; /-> ⊢ … + (if G a (s + 1) (tr (G a) (↑u) s).1 (tr (G a) (↑u) s).2 = G a s (tr (G a) (↑u) s).1 (tr (G a) (↑u) s).2 then tr (G a) (↑u) s else ((tr (G a) (↑u) s).1 + 1, (tr (G a) (↑u) s).2 + 1)).1 - … = 0 ∨ … + (if G a (s + 1) (tr (G a) (↑u) s).1 (tr (G a) (↑u) s).2 = G a s (tr (G a) (↑u) s).1 (tr (G a) (↑u) s).2 then tr (G a) (↑u) s else ((tr (G a) (↑u) s).1 + 1, (tr (G a) (↑u) s).2 + 1)).1 - … = 1 -/ split_ifs <;> simp
  --> a : α;  s : ℕ;  x✝ : s ≤ M;  u v : ↥U
  --> h : (↑n + 3 * ↑M) * ((↑u).2 - H 0 (↑u).1 (↑u).2) + (tr (G a) (↑u) s).1 = (↑n + 3 * ↑M) * ((↑v).2 - H 0 (↑v).1 (↑v).2) + (tr (G a) (↑v) s).1
  --> ⊢ u = v
  · refine Subtype.ext ((K a).inj (s := s) (O a u) (O a v) ?_)
    --> ⊢ tr (G a) (↑u) s = tr (G a) (↑v) s
    obtain ⟨d, e, _⟩ := (K a).spec (O a u) s
    --> d : ℤ;  e : tr (G a) (↑u) s = ((↑u).1 + d, (↑u).2 + d)
    --> right✝ : 0 ≤ d ∧ d ≤ ↑s ∧ G a s ((↑u).1 + d - 1) ((↑u).2 + d - 1) = G a 0 (↑u).1 (↑u).2 + d ∧ G a s ((↑u).1 + d) ((↑u).2 + d) = G a 0 (↑u).1 (↑u).2 + d
    obtain ⟨c, f, _⟩ := (K a).spec (O a v) s
    --> c : ℤ;  f : tr (G a) (↑v) s = ((↑v).1 + c, (↑v).2 + c)
    --> right✝ : 0 ≤ c ∧ c ≤ ↑s ∧ G a s ((↑v).1 + c - 1) ((↑v).2 + c - 1) = G a 0 (↑v).1 (↑v).2 + c ∧ G a s ((↑v).1 + c) ((↑v).2 + c) = G a 0 (↑v).1 (↑v).2 + c
    have := hU u; have := hU v
    --> this✝ : (0 < (↑u).1 ∧ (↑u).1 ≤ 0 + ↑(n + 2 * M)) ∧ 0 < (↑u).2 ∧ (↑u).2 ≤ 0 + ↑(N + 2 * M)
    --> this : (0 < (↑v).1 ∧ (↑v).1 ≤ 0 + ↑(n + 2 * M)) ∧ 0 < (↑v).2 ∧ (↑v).2 ≤ 0 + ↑(N + 2 * M)
    have := G0 a u.1.1 u.1.2 (by omega)
    --> this : G a 0 (↑u).1 (↑u).2 = H 0 (↑u).1 (↑u).2
    have := G0 a v.1.1 v.1.2 (by omega)
    --> this : G a 0 (↑v).1 (↑v).2 = H 0 (↑v).1 (↑v).2
    simp only [e, f, Prod.mk.injEq] at h ⊢
    --> h : … + ((↑u).1 + d) = … + ((↑v).1 + c)  ⊢ (↑u).1 + d = (↑v).1 + c ∧ (↑u).2 + d = (↑v).2 + c
    have E : u.1.2 - H 0 u.1.1 u.1.2 = v.1.2 - H 0 v.1.1 v.1.2 := by
      apply le_antisymm <;> exact Int.le_of_lt_add_one (lt_of_mul_lt_mul_left (a := (n + 3 * M : ℤ)) (by rw [mul_add_one]; omega) (by omega))
    rw [E, add_right_inj] at h
    --> h : (↑u).1 + d = (↑v).1 + c
    have := (K a).le (max 0 (u.1.2 + d - 1 - (v.1.2 + c))) s (u.1.1 + d - 1) (u.1.2 + d - 1) s (v.1.1 + c) (v.1.2 + c)
    --> this : G a s ((↑u).1 + d - 1) ((↑u).2 + d - 1) ≤ G a s ((↑v).1 + c) ((↑v).2 + c) + max 0 ((↑u).2 + d - 1 - ((↑v).2 + c))
    have := (K a).le (max 0 (v.1.2 + c - 1 - (u.1.2 + d))) s (v.1.1 + c - 1) (v.1.2 + c - 1) s (u.1.1 + d) (u.1.2 + d)
    --> this : G a s ((↑v).1 + c - 1) ((↑v).2 + c - 1) ≤ G a s ((↑u).1 + d) ((↑u).2 + d) + max 0 ((↑v).2 + c - 1 - ((↑u).2 + d))
    omega
  --> u v : ↥U
  --> ⊢ (↑n + 3 * ↑M) * ((↑u).2 - H 0 (↑u).1 (↑u).2) + (↑u).1 + ↑M < (↑n + 3 * ↑M) * ((↑v).2 - H 0 (↑v).1 (↑v).2) + (↑v).1 + ↑l
  · have := hU u; have := hU v
    --> this✝ : (0 < (↑u).1 ∧ (↑u).1 ≤ 0 + ↑(n + 2 * M)) ∧ 0 < (↑u).2 ∧ (↑u).2 ≤ 0 + ↑(N + 2 * M)
    --> this : (0 < (↑v).1 ∧ (↑v).1 ≤ 0 + ↑(n + 2 * M)) ∧ 0 < (↑v).2 ∧ (↑v).2 ≤ 0 + ↑(N + 2 * M)
    have := L.le (N + 2 * M - u.1.2) 0 0 (N + 2 * M) 0 u.1.1 u.1.2
    --> this : H 0 0 (↑N + 2 * ↑M) ≤ H 0 (↑u).1 (↑u).2 + (↑N + 2 * ↑M - (↑u).2)
    have := L.le (v.1.1 + v.1.2) 0 v.1.1 v.1.2 0 0 0
    --> this : H 0 (↑v).1 (↑v).2 ≤ H 0 0 0 + ((↑v).1 + (↑v).2)
    have : 0 ≤ (n + 3 * M) * (N + n + 5 * M - (H 0 0 (N + 2 * M) - H 0 0 0) + (v.1.2 - H 0 v.1.1 v.1.2)
      - (u.1.2 - H 0 u.1.1 u.1.2) - 1) := mul_nonneg (by omega) (by omega)
    linarith [show u.1.1 < v.1.1 + n + 2 * M by omega]
  --> a b : α
  --> h : ∀ s ≤ M, (fun u => (↑n + 3 * ↑M) * ((↑u).2 - H 0 (↑u).1 (↑u).2) + (tr (G a) (↑u) s).1) = fun u => (↑n + 3 * ↑M) * ((↑u).2 - H 0 (↑u).1 (↑u).2) + (tr (G b) (↑u) s).1
  --> s : ℕ;  hs : s ≤ M;  u : ℤ × ℤ;  hu : u ∈ U  ⊢ tr (G a) u s = tr (G b) u s
  · have := add_left_cancel (congrFun (h s hs) ⟨u, hu⟩)
    --> this : (tr (G a) (↑⟨u, hu⟩) s).1 = (tr (G b) (↑⟨u, hu⟩) s).1
    obtain ⟨d, e, -⟩ := (K a).spec (O a ⟨u, hu⟩) s
    --> d : ℤ;  e : tr (G a) (↑⟨u, hu⟩) s = ((↑⟨u, hu⟩).1 + d, (↑⟨u, hu⟩).2 + d)
    obtain ⟨d', e', -⟩ := (K b).spec (O b ⟨u, hu⟩) s
    --> d' : ℤ;  e' : tr (G b) (↑⟨u, hu⟩) s = ((↑⟨u, hu⟩).1 + d', (↑⟨u, hu⟩).2 + d')
    simpa [e, e'] using this

end SP.Dimer

end

section -- Dimer.Main



namespace SP.Dimer
open Finset Real Numerics

variable {h : Z4 → ℤ} {m M n N : ℕ} {μ : R4} {ρ : ℝ}

def pt (p : ℕ × ℤ × ℤ) : Z4 := ![p.1 + 1, 0, p.2.1, p.2.2]

def ht (h : Z4 → ℤ) : Ht := fun s y r => h ![s, 0, y, r] - h ![0, 0, 0, 0]

theorem lip (H : IsSurf h) : Lip (ht h) := fun k s y r s' y' r' e => by
  --> ⊢ ht h s y r ≤ ht h s' y' r' + k
  have := H.le ![s, 0, y, r] ![s', 0, y', r'] k (by simp [Fin.forall_fin_succ, e])
  --> this : h ![↑s, 0, y, r] ≤ h ![↑s', 0, y', r'] + k
  simp only [ht]; /-> ⊢ h ![↑s, 0, y, r] - h ![0, 0, 0, 0] ≤ h ![↑s', 0, y', r'] - h ![0, 0, 0, 0] + k -/ omega

theorem tile_eq (H : IsSurf h) (s y r i) : (if i ∈ tiles h (pt (s, y, r)) then 1 else 0) = ![ht h (s + 1 + 1) y r,
    ht h s (y - 1) (r - 1) + 1, ht h (s + 1) (y + 1) r, ht h (s + 1) y (r + 1)] i - ht h (s + 1) y r := by
  rw [← sub_eq_of_eq_add' (H.step _ i)]
  --> ⊢ h (pt (s, y, r) + Pi.single i 1) - h (pt (s, y, r)) = …
  fin_cases i <;> simp [ht, pt, sub_add_eq_add_sub, ← H.shift, -Matrix.cons_add] <;> congr 1 <;> ext j <;> fin_cases j <;> simp

theorem finite_le (h2 : μ 2 = 0) (hM : m < M) (h0 : 0 ≤ ρ) (h3 : -μ 3 ≤ ρ)
    (hG : ∀ l ≥ M, Good (fun e => exp (-(μ 0 * e + μ 1 * (1 - e : ℤ)))) ρ l) {V : ℕ} (hV : V = (n + 3 * M) * (N + 3 * M)) :
    exp (Press μ * (m * (n * N))) ≤ (N + n + 6 * M + 1) ^ V * (exp (cost μ ρ m M n N) * ((M + 1) ^ V * V ^ V)) := by
  have inj : pt.Injective := fun p q => by simp [pt, Prod.ext_iff]
  let R := (range m ×ˢ rect M n N).image pt
  have hR : Distinct R := by
    simp only [Distinct, R, forall_mem_image]
    --> ⊢ ∀ ⦃x : ℕ × ℤ × ℤ⦄, x ∈ range m ×ˢ rect (↑M) n N → ∀ ⦃x_1 : ℕ × ℤ × ℤ⦄, x_1 ∈ range m ×ˢ rect (↑M) n N → ∀ (k : ℤ), (∀ (i : Fin 4), pt x_1 i = pt x i + k) → k = 0
    exact fun p _ q _ k e => by simpa [pt] using (e 1).symm
  refine le_trans (by simp [R, card_image_of_injective _ inj, card_rect]) ((exp_Press_le μ hR).trans ?_)
  --> ⊢ Zfree μ R ≤ (↑N + ↑n + 6 * ↑M + 1) ^ V * (rexp (cost μ ρ ↑m ↑M ↑n ↑N) * ((↑M + 1) ^ V * ↑V ^ V))
  choose h H e using fun t : Pat R => mem_Pat.1 t.2
  --> h : ↥(Pat R) → Z4 → ℤ;  H : ∀ (t : ↥(Pat R)), IsSurf (h t)
  --> e : ∀ (t : ↥(Pat R)) (x : ↥R), ↑t x = tiles (h t) ↑x
  have en (t : Pat R) : ∑ x, ∑ i ∈ t.1 x, μ i = En μ m M n N (ht (h t)) := by
    simp only [e]
    --> ⊢ ∑ x, ∑ x ∈ tiles (h t) ↑x, μ x = En μ m M n N (ht (h t))
    rw [sum_coe_sort R fun x => ∑ i ∈ tiles (h t) x, μ i, sum_image inj.injOn, sum_product]
    --> ⊢ ∑ x ∈ range m, ∑ y ∈ rect (↑M) n N, ∑ i ∈ tiles (h t) (pt (x, y)), μ i = En μ m M n N (ht (h t))
    refine sum_congr rfl fun s _ => sum_congr rfl fun (y, r) _ => ?_
    --> s : ℕ;  x✝² : s ∈ range m;  x✝¹ : ℤ × ℤ;  y r : ℤ;  x✝ : (y, r) ∈ rect (↑M) n N
    --> ⊢ ∑ i ∈ tiles (h t) (pt (s, y, r)), μ i = μ 0 * ↑(ht (h t) (s + 1 + 1) (y, r).1 (y, r).2 - ht (h t) (s + 1) (y, r).1 (y, r).2) + μ 1 * ↑(ht (h t) s ((y, r).1 - 1) ((y, r).2 - 1) + 1 - ht (h t) (s + 1) (y, r).1 (y, r).2) + μ 3 * ↑(ht (h t) (s + 1) (y, r).1 ((y, r).2 + 1) - ht (h t) (s + 1) (y, r).1 (y, r).2)
    trans ∑ i, μ i * (if i ∈ tiles (h t) (pt (s, y, r)) then 1 else 0 : ℤ)
    --> ⊢ ∑ i ∈ tiles (h t) (pt (s, y, r)), μ i = ∑ i, μ i * ↑(if i ∈ tiles (h t) (pt (s, y, r)) then 1 else 0)
    · simp
    --> ⊢ ∑ i, μ i * ↑(if i ∈ tiles (h t) (pt (s, y, r)) then 1 else 0) = …
    · simp only [tile_eq (H t)]
      --> ⊢ ∑ x, μ x * ↑(![ht (h t) (s + 1 + 1) y r, ht (h t) s (y - 1) (r - 1) + 1, ht (h t) (s + 1) (y + 1) r, ht (h t) (s + 1) y (r + 1)] x - ht (h t) (s + 1) y r) = μ 0 * ↑(ht (h t) (s + 1 + 1) y r - ht (h t) (s + 1) y r) + μ 1 * ↑(ht (h t) s (y - 1) (r - 1) + 1 - ht (h t) (s + 1) y r) + μ 3 * ↑(ht (h t) (s + 1) y (r + 1) - ht (h t) (s + 1) y r)
      simp [Fin.sum_univ_four, h2]
  rw [Zfree, ← sum_coe_sort]
  --> ⊢ ∑ i, rexp (-∑ x, ∑ i ∈ ↑i x, μ i) ≤ …
  simp only [en]
  --> ⊢ ∑ x, rexp (-En μ m M n N (ht (h x))) ≤ …
  refine (sum_le_fiber (fun t (u : rect (-1) (n + 3 * M) (N + 3 * M)) => ht (h t) 0 u.1.1 u.1.2)
    (Fintype.piFinset fun _ => Ico 0 ((N + n + 6 * M + 1 : ℕ) : ℤ)) (C := exp (cost μ ρ m M n N) * ((M + 1) ^ V * V ^ V))
    (by positivity) (fun t _ => Fintype.mem_piFinset.2 fun u => ?_) fun t S hS => ?_).trans_eq ?_
  --> t : ↥(Pat R);  x✝ : t ∈ univ;  u : ↥(rect (-1) (n + 3 * M) (N + 3 * M))
  --> ⊢ ht (h t) 0 (↑u).1 (↑u).2 ∈ Ico 0 ↑(N + n + 6 * M + 1)
  · have := mem_rect.1 u.2
    --> this : (-1 < (↑u).1 ∧ (↑u).1 ≤ -1 + ↑(n + 3 * M)) ∧ -1 < (↑u).2 ∧ (↑u).2 ≤ -1 + ↑(N + 3 * M)
    have := (lip (H t)).le 0 0 0 0 0 u.1.1 u.1.2
    --> this : ht (h t) 0 0 0 ≤ ht (h t) 0 (↑u).1 (↑u).2 + 0
    have := (lip (H t)).le (N + n + 6 * M) 0 u.1.1 u.1.2 0 0 0
    --> this : ht (h t) 0 (↑u).1 (↑u).2 ≤ ht (h t) 0 0 0 + (↑N + ↑n + 6 * ↑M)
    have : ht (h t) 0 0 0 = 0 := sub_self _
    exact mem_Ico.2 (by omega)
  --> t : ↥(Pat R);  S : Finset ↥(Pat R)
  --> hS : ∀ b ∈ S, (fun u => ht (h b) 0 (↑u).1 (↑u).2) = fun u => ht (h t) 0 (↑u).1 (↑u).2
  --> ⊢ ∑ b ∈ S, rexp (-En μ m M n N (ht (h b))) ≤ rexp (cost μ ρ ↑m ↑M ↑n ↑N) * ((↑M + 1) ^ V * ↑V ^ V)
  · rw [← sum_coe_sort]
    --> ⊢ ∑ i, rexp (-En μ m M n N (ht (h ↑i))) ≤ rexp (cost μ ρ ↑m ↑M ↑n ↑N) * ((↑M + 1) ^ V * ↑V ^ V)
    refine fiber (lip (H t)) (fun a : S => lip (H a)) hM h0 h3 hG
      (fun a y r _ => congrFun (hS a a.2) ⟨(y, r), mem_rect.2 (by dsimp only; omega)⟩) (fun a b E => ?_) hV
    --> a b : ↥S
    --> E : ∀ (s : ℕ) (y r : ℤ), s ≤ M ∧ ↑s ≤ y ∧ y ≤ ↑n + 2 * ↑M ∧ ↑s ≤ r ∧ r ≤ ↑N + 2 * ↑M → ht (h ↑a) s y r = ht (h ↑b) s y r
    --> ⊢ a = b
    refine Subtype.ext (Subtype.ext (funext fun ⟨x, hx⟩ => Finset.ext fun i => ?_))
    --> x✝ : ↥R;  x : Z4;  hx : x ∈ R;  i : Fin 4  ⊢ i ∈ ↑↑a ⟨x, hx⟩ ↔ i ∈ ↑↑b ⟨x, hx⟩
    simp only [e]
    --> ⊢ i ∈ tiles (h ↑a) x ↔ i ∈ tiles (h ↑b) x
    obtain ⟨⟨s, y, r⟩, hp, rfl⟩ := mem_image.1 hx
    --> s : ℕ;  y r : ℤ;  hp : (s, y, r) ∈ range m ×ˢ rect (↑M) n N;  hx : pt (s, y, r) ∈ R
    --> ⊢ i ∈ tiles (h ↑a) (pt (s, y, r)) ↔ i ∈ tiles (h ↑b) (pt (s, y, r))
    simp only [mem_product, mem_rect, mem_range] at hp
    --> hp : s < m ∧ (↑M < y ∧ y ≤ ↑M + ↑n) ∧ ↑M < r ∧ r ≤ ↑M + ↑N
    have := tile_eq (H a) s y r i
    --> this : (if i ∈ tiles (h ↑a) (pt (s, y, r)) then 1 else 0) = ![ht (h ↑a) (s + 1 + 1) y r, ht (h ↑a) s (y - 1) (r - 1) + 1, ht (h ↑a) (s + 1) (y + 1) r, ht (h ↑a) (s + 1) y (r + 1)] i - ht (h ↑a) (s + 1) y r
    simp (disch := omega) only [E] at this
    --> this : … = ![ht (h ↑b) (s + 1 + 1) y r, ht (h ↑b) s (y - 1) (r - 1) + 1, ht (h ↑b) (s + 1) (y + 1) r, ht (h ↑b) (s + 1) y (r + 1)] i - ht (h ↑b) (s + 1) y r
    rw [← tile_eq (H b)] at this
    --> this : (if i ∈ tiles (h ↑a) (pt (s, y, r)) then 1 else 0) = if i ∈ tiles (h ↑b) (pt (s, y, r)) then 1 else 0
    split_ifs at this <;> first | omega | simp only [*]
  --> ⊢ ↑(#(Fintype.piFinset fun x => Ico 0 ↑(N + n + 6 * M + 1))) * … = (↑N + ↑n + 6 * ↑M + 1) ^ V * (rexp (cost μ ρ ↑m ↑M ↑n ↑N) * ((↑M + 1) ^ V * ↑V ^ V))
  · simp only [Fintype.card_piFinset, Int.card_Ico, sub_zero, Int.toNat_natCast, prod_const, card_univ, Fintype.card_coe, card_rect, ← hV]
    --> ⊢ ↑((N + n + 6 * M + 1) ^ V) * … = …
    push_cast; /-> ⊢ … = (↑N + ↑n + 6 * ↑M + 1) ^ V * (rexp (cost μ ρ ↑m ↑M ↑n ↑N) * ((↑M + 1) ^ V * ↑V ^ V)) -/ rfl

theorem le_rho (h2 : μ 2 = 0) (h3 : -μ 3 ≤ ρ)
    (h : dmI ((exp (-μ 0) + exp (-μ 1)) ^ 2) (4 * exp (-μ 0) * exp (-μ 1)) / π < ρ) : Press μ ≤ ρ := by
  have h0 : 0 ≤ ρ := (div_nonneg (dmI_nonneg _ (by positivity)) pi_nonneg).trans h.le
  rw [add_comm, mul_right_comm] at h
  --> h : dmI ((rexp (-μ 1) + rexp (-μ 0)) ^ 2) (4 * rexp (-μ 1) * rexp (-μ 0)) / π < ρ
  obtain ⟨l, hl⟩ := Filter.eventually_atTop.1 (good (w := fun e => exp (-(μ 0 * e + μ 1 * (1 - e : ℤ)))) (ρ := ρ)
    (fun _ => exp_pos _) (by simpa using h))
  --> l : ℕ;  hl : ∀ (b : ℕ), l ≤ b → Good (fun e => rexp (-(μ 0 * ↑e + μ 1 * ↑(1 - e)))) ρ b
  let v (t : ℝ) := (1 + 3 * t + 3 * t ^ 3) * (1 + 3 * t ^ 2 + 3 * t ^ 4)
  let g (t : ℝ) := (|μ 0| + |μ 1|) * ((1 + t ^ 2) * v t - 1) + 13 * (t + t ^ 2) * v t
    + ρ * (1 + t ^ 2) * (1 + 3 * t + 3 * t ^ 3) * (1 + 2 * t + 6 * t ^ 2 + 6 * t ^ 4)
  refine ge_of_tendsto ((Continuous.tendsto' (f := g) (by fun_prop) 0 ρ (by simp [g, v])).comp tendsto_inv_atTop_nhds_zero_nat) ?_
  --> ⊢ ∀ᶠ (c : ℕ) in Filter.atTop, Press μ ≤ (g ∘ fun n => (↑n)⁻¹) c
  filter_upwards [Filter.eventually_gt_atTop l, Filter.eventually_gt_atTop 0] with k hk k0
  --> k : ℕ;  hk : l < k;  k0 : 0 < k  ⊢ Press μ ≤ (g ∘ fun n => (↑n)⁻¹) k
  have := finite_le (n := k ^ 3) (N := k ^ 4) h2 (lt_add_one (k ^ 2)) h0 h3 (fun j _ => hl j (by nlinarith)) rfl
  --> this : rexp (Press μ * (↑(k ^ 2) * (↑(k ^ 3) * ↑(k ^ 4)))) ≤ (↑(k ^ 4) + ↑(k ^ 3) + 6 * ↑(k ^ 2 + 1) + 1) ^ ((k ^ 3 + 3 * (k ^ 2 + 1)) * (k ^ 4 + 3 * (k ^ 2 + 1))) * (rexp (cost μ ρ ↑(k ^ 2) ↑(k ^ 2 + 1) ↑(k ^ 3) ↑(k ^ 4)) * ((↑(k ^ 2 + 1) + 1) ^ ((k ^ 3 + 3 * (k ^ 2 + 1)) * (k ^ 4 + 3 * (k ^ 2 + 1))) * ↑((k ^ 3 + 3 * (k ^ 2 + 1)) * (k ^ 4 + 3 * (k ^ 2 + 1))) ^ ((k ^ 3 + 3 * (k ^ 2 + 1)) * (k ^ 4 + 3 * (k ^ 2 + 1)))))
  have hc : (k ^ 4 + k ^ 3 + 6 * (k ^ 2 + 1) + 1) * ((k ^ 2 + 1 + 1) * ((k ^ 3 + 3 * (k ^ 2 + 1)) * (k ^ 4 + 3 * (k ^ 2 + 1))))
      ≤ exp (k + 1) ^ 13 := by
    grw [← add_one_le_exp, ← sub_nonneg]
    --> ⊢ 0 ≤ (↑k + 1 + 1) ^ 13 - …
    ring_nf; /-> ⊢ 0 ≤ 8066 + ↑k * 53248 + ↑k ^ 2 * 159321 + ↑k ^ 3 * 292804 + ↑k ^ 4 * 365498 + ↑k ^ 5 * 329328 + ↑k ^ 6 * 219219 + ↑k ^ 7 * 109687 + ↑k ^ 8 * 41004 + ↑k ^ 9 * 11376 + ↑k ^ 10 * 2247 + ↑k ^ 11 * 298 + ↑k ^ 12 * 22 -/ positivity
  rw [mul_left_comm _ (exp _), ← mul_pow, ← mul_pow] at this
  --> this : … ≤ … * ((↑(k ^ 4) + ↑(k ^ 3) + 6 * ↑(k ^ 2 + 1) + 1) * ((↑(k ^ 2 + 1) + 1) * …)) ^ …
  push_cast at this
  --> this : rexp (Press μ * (↑k ^ 2 * (↑k ^ 3 * ↑k ^ 4))) ≤ rexp (cost μ ρ (↑k ^ 2) (↑k ^ 2 + 1) (↑k ^ 3) (↑k ^ 4)) * ((↑k ^ 4 + ↑k ^ 3 + 6 * (↑k ^ 2 + 1) + 1) * ((↑k ^ 2 + 1 + 1) * ((↑k ^ 3 + 3 * (↑k ^ 2 + 1)) * (↑k ^ 4 + 3 * (↑k ^ 2 + 1))))) ^ …
  grw [hc, ← exp_nat_mul, ← exp_nat_mul, ← exp_add, exp_le_exp, ← le_div_iff₀ (by positivity)] at this
  --> this : Press μ ≤ (cost μ ρ (↑k ^ 2) (↑k ^ 2 + 1) (↑k ^ 3) (↑k ^ 4) + ↑… * (↑13 * (↑k + 1))) / (↑k ^ 2 * (↑k ^ 3 * ↑k ^ 4))
  refine this.trans_eq ?_
  --> ⊢ (cost μ ρ (↑k ^ 2) (↑k ^ 2 + 1) (↑k ^ 3) (↑k ^ 4) + ↑((k ^ 3 + 3 * (k ^ 2 + 1)) * (k ^ 4 + 3 * (k ^ 2 + 1))) * (↑13 * (↑k + 1))) / (↑k ^ 2 * (↑k ^ 3 * ↑k ^ 4)) = (g ∘ fun n => (↑n)⁻¹) k
  simp only [Function.comp, g, v, cost]
  push_cast; field_simp; ring

theorem le_dmQ (μ : R4) : Press μ ≤ max (-μ 3) (dmQ (μ 0) (μ 1) (μ 2)) := by
  refine le_of_forall_gt_imp_ge_of_dense fun ρ h => ?_
  --> ρ : ℝ;  h : max (-μ 3) (dmQ (μ 0) (μ 1) (μ 2)) < ρ  ⊢ Press μ ≤ ρ
  simp only [max_lt_iff, dmQ] at h
  --> h : -μ 3 < ρ ∧ dmI ((rexp (μ 2 - μ 0) + rexp (μ 2 - μ 1)) ^ 2) (4 * rexp (μ 2 - μ 0) * rexp (μ 2 - μ 1)) / π - μ 2 < ρ
  have := le_rho (μ := fun i => μ i + -μ 2) (ρ := ρ + μ 2) (by simp) (by linarith)
    (by simp only [← sub_eq_add_neg, neg_sub]; /-> ⊢ dmI ((rexp (μ 2 - μ 0) + rexp (μ 2 - μ 1)) ^ 2) (4 * rexp (μ 2 - μ 0) * rexp (μ 2 - μ 1)) / π < ρ + μ 2 -/ linarith)
  --> this : (Press fun i => μ i + -μ 2) ≤ ρ + μ 2
  linarith [Press_add_const μ (-μ 2)]

end SP.Dimer

theorem SP.Press_le_dmR (μ : R4) : Press μ ≤ max (-μ 3) (Numerics.dmR (μ 0) (μ 1) (μ 2)) := by
  have h (i j k) (h : ![i, j, k, (3 : Fin 4)].Bijective) : Press μ ≤ max (-μ 3) (Numerics.dmQ (μ i) (μ j) (μ k)) :=
    (Press_perm μ (.ofBijective _ h)).ge.trans (Dimer.le_dmQ _)
  unfold Numerics.dmR
  --> ⊢ Press μ ≤ max (-μ 3) (Numerics.dmQ (max (μ 0) (μ 1)) (max (min (μ 0) (μ 1)) (μ 2)) (min (min (μ 0) (μ 1)) (μ 2)))
  rcases le_total (μ 0) (μ 1) with a | a <;> rcases le_total (min (μ 0) (μ 1)) (μ 2) with b | b <;>
    simp only [b, max_eq_left, max_eq_right, min_eq_left, min_eq_right] <;>
    simp only [a, max_eq_left, max_eq_right, min_eq_left, min_eq_right] <;> exact h _ _ _ (by decide)

end

section -- UMacro.Main



/-! Jensen's inequality onto the nodes. A random linear fingerprint shows that the weights add up to the histogram. -/

namespace SP
open Finset Numerics Chance MeasureTheory
namespace UM
noncomputable section

theorem PF_convex {u v w : ℝ} (hu : 0 ≤ u) (hv : 0 ≤ v) (hw : 0 ≤ w) (h : u + v + w = 1) (a b c d e f p q r) :
    PF (u * a + v * b + w * c) (u * d + v * e + w * f) (u * p + v * q + w * r) ≤ u * PF a d p + v * PF b e q + w * PF c f r := by
  have := Press_convex.map_sum_le (t := univ) (w := ![u, v, w]) (p := ![fld a d p, fld b e q, fld c f r])
    (by simp [Fin.forall_fin_succ, *]) (by simpa [Fin.sum_univ_three]) (by simp)
  --> this : Press (∑ i, ![u, v, w] i • ![fld a d p, fld b e q, fld c f r] i) ≤ ∑ i, ![u, v, w] i • Press (![fld a d p, fld b e q, fld c f r] i)
  simp [Fin.sum_univ_three, PF, fld] at this ⊢
  --> this : Press ![u * (p + a / 2) + v * (q + b / 2) + w * (r + c / 2), u * (p - a / 2) + v * (q - b / 2) + w * (r - c / 2), u * (d / 2) + v * (e / 2) + w * (f / 2), u * (-d / 2) + v * (-e / 2) + w * (-f / 2)] ≤ u * Press ![p + a / 2, p - a / 2, d / 2, -d / 2] + v * Press ![q + b / 2, q - b / 2, e / 2, -e / 2] + w * Press ![r + c / 2, r - c / 2, f / 2, -f / 2]
  --> ⊢ Press ![u * p + v * q + w * r + (u * a + v * b + w * c) / 2, u * p + v * q + w * r - (u * a + v * b + w * c) / 2, (u * d + v * e + w * f) / 2, (-(w * f) + (-(v * e) + -(u * d))) / 2] ≤ u * Press ![p + a / 2, p - a / 2, d / 2, -d / 2] + v * Press ![q + b / 2, q - b / 2, e / 2, -e / 2] + w * Press ![r + c / 2, r - c / 2, f / 2, -f / 2]
  exact this.trans_eq' (by ring_nf)

theorem PF_mono {x y ν X Y μ} (a : |x| ≤ X) (b : |y| ≤ Y) (c : μ ≤ ν) : PF x y ν ≤ PF X Y μ := by
  obtain ⟨u, v, hu, hv, h, rfl⟩ := Icc_subset_segment (abs_le.1 a)
  --> u v : ℝ;  hu : 0 ≤ u;  hv : 0 ≤ v;  h : u + v = 1;  a : |u • -X + v • X| ≤ X
  --> ⊢ PF (u • -X + v • X) y ν ≤ PF X Y μ
  have a := PF_convex hu hv le_rfl (by simpa) (-X) X 0 y y 0 ν ν 0
  --> a : PF (u * -X + v * X + 0 * 0) (u * y + v * y + 0 * 0) (u * ν + v * ν + 0 * 0) ≤ u * PF (-X) y ν + v * PF X y ν + 0 * PF 0 0 0
  obtain ⟨s, t, hu, hv, k, rfl⟩ := Icc_subset_segment (abs_le.1 b)
  --> s t : ℝ;  hu : 0 ≤ s;  hv : 0 ≤ t;  k : s + t = 1;  b : |s • -Y + t • Y| ≤ Y
  --> a : PF (u * -X + v * X + 0 * 0) (u * (s • -Y + t • Y) + v * (s • -Y + t • Y) + 0 * 0) (u * ν + v * ν + 0 * 0) ≤ u * PF (-X) (s • -Y + t • Y) ν + v * PF X (s • -Y + t • Y) ν + 0 * PF 0 0 0
  --> ⊢ PF (u • -X + v • X) (s • -Y + t • Y) ν ≤ PF X Y μ
  have b := PF_convex hu hv le_rfl (by simpa) X X 0 (-Y) Y 0 ν ν 0
  --> b : PF (s * X + t * X + 0 * 0) (s * -Y + t * Y + 0 * 0) (s * ν + t * ν + 0 * 0) ≤ s * PF X (-Y) ν + t * PF X Y ν + 0 * PF 0 0 0
  simp only [zero_mul, add_zero, PF_neg, ← add_mul, h, k, one_mul] at a b
  --> a : PF (u * -X + v * X) (s • -Y + t • Y) ν ≤ PF X (s • -Y + t • Y) ν
  --> b : PF X (s * -Y + t * Y) ν ≤ PF X Y ν
  exact a.trans (b.trans (Press_anti (by simpa [fld, Pi.le_def, Fin.forall_fin_succ])))

theorem jensen {u v w : ℕ} {W x y ν a b c d e f p q r : ℝ} (h : u + v + w = W) (hx : W * |x| ≤ u * a + v * b + w * c)
    (hy : W * |y| ≤ u * d + v * e + w * f) (hν : u * p + v * q + w * r ≤ W * ν) :
    W * PF x y ν ≤ u * PF a d p + v * PF b e q + w * PF c f r := by
  obtain rfl | hW := (show 0 ≤ W by rw [← h]; positivity).eq_or_lt
  --> h : ↑u + ↑v + ↑w = 0;  hx : 0 * |x| ≤ ↑u * a + ↑v * b + ↑w * c
  --> hy : 0 * |y| ≤ ↑u * d + ↑v * e + ↑w * f;  hν : ↑u * p + ↑v * q + ↑w * r ≤ 0 * ν
  --> ⊢ 0 * PF x y ν ≤ ↑u * PF a d p + ↑v * PF b e q + ↑w * PF c f r
  · norm_cast at h; /-> h : u + v + w = 0 -/ simp_all
  --> hW : 0 < W
  rw [← le_div_iff₀' hW]
  --> ⊢ PF x y ν ≤ (↑u * PF a d p + ↑v * PF b e q + ↑w * PF c f r) / W
  refine (PF_mono ?_ ?_ ?_).trans ((@PF_convex (u / W) (v / W) (w / W) ?_ ?_ ?_ ?_ a b c d e f p q r).trans_eq (by ring)) <;>
    first | positivity | (field_simp; linarith)

def rnd (d : Draw) (n : ℕ) : ℝ := randint d n 1073741824

theorem freivalds {P : Draw → Prop} (h : 1 / 10 ^ 9 < law.real {d | P d}) (c : ℕ →₀ ℝ) (k : ℝ)
    (H : ∀ d, P d → c.linearCombination ℝ (rnd d) + k = 0) : c = 0 ∧ k = 0 := by
  suffices c = 0 from ⟨this, by_contra fun e => by simp [this, e] at H; /-> this : c = 0;  e : ¬k = 0;  H : ∀ (d : Draw), ¬P d  ⊢ False -/ norm_num [H] at h⟩
  ext n; by_contra hn
  --> n : ℕ;  hn : ¬c n = 0 n  ⊢ False
  have m (j) : Measurable fun d => c j * rnd d j := by unfold rnd; /-> ⊢ Measurable fun d => c j * ↑(randint d j 1073741824) -/ fun_prop
  have ind : ProbabilityTheory.iIndepFun (fun j d => c j * rnd d j) law :=
    indep_uniform.comp (fun j u => c j * (⌊(1073741824 : ℕ) * u⌋₊ % 1073741824 : ℕ)) fun j =>
      (measurable_from_nat (f := … (left out)
  have ms : Measurable (∑ j ∈ c.support.erase n, fun d => c j * rnd d j) := by rw [sum_fn]; /-> ⊢ Measurable fun a => ∑ c_1 ∈ c.support.erase n, c c_1 * rnd a c_1 -/ exact measurable_sum _ fun j _ => m j
  refine h.not_ge (ENNReal.toReal_le_of_le_ofReal (by norm_num) (le_trans (measure_mono fun d hd => ?_)
    ((Measure.le_map_apply (ms.prodMk (m n)).aemeasurable {p | p.1 + p.2 + k = 0}).trans ?_)))
  --> d : Draw;  hd : d ∈ {d | P d}
  --> ⊢ d ∈ (fun a => ((∑ j ∈ c.support.erase n, fun d => c j * rnd d j) a, c n * rnd a n)) ⁻¹' {p | p.1 + p.2 + k = 0}
  · simpa [sum_erase_eq_sub (Finsupp.mem_support_iff.2 hn), Finsupp.linearCombination_apply, Finsupp.sum] using H d hd
  --> ⊢ (Measure.map (fun a => ((∑ j ∈ c.support.erase n, fun d => c j * rnd d j) a, c n * rnd a n)) law) {p | p.1 + p.2 + k = 0} ≤ ENNReal.ofReal (1 / 10 ^ 9)
  rw [(ind.indepFun_finsetSum_of_notMem m (notMem_erase _ _)).map_prod_eq_prod_map_map ms.aemeasurable (m n).aemeasurable,
    Measure.prod_apply (by measurability)]
  --> ⊢ ∫⁻ (x : ℝ), (Measure.map (fun d => c n * rnd d n) law) (Prod.mk x ⁻¹' {p | p.1 + p.2 + k = 0}) ∂Measure.map … law ≤ ENNReal.ofReal (1 / 10 ^ 9)
  have := Measure.isProbabilityMeasure_map (μ := law) ms.aemeasurable
  --> this : IsProbabilityMeasure (Measure.map (∑ j ∈ c.support.erase n, fun d => c j * rnd d j) law)
  refine lintegral_le_const (.of_forall fun y => ?_)
  --> y : ℝ  ⊢ … (Prod.mk y ⁻¹' {p | p.1 + p.2 + k = 0}) ≤ ENNReal.ofReal (1 / 10 ^ 9)
  rw [Measure.map_apply (m n) (by measurability), ← ofReal_measureReal]
  --> ⊢ ENNReal.ofReal (law.real ((fun d => c n * rnd d n) ⁻¹' Prod.mk y ⁻¹' {p | p.1 + p.2 + k = 0})) ≤ ENNReal.ofReal (1 / 10 ^ 9)
  refine ENNReal.ofReal_le_ofReal (not_lt.1 fun h => ?_)
  --> h : 1 / 10 ^ 9 < law.real ((fun d => c n * rnd d n) ⁻¹' Prod.mk y ⁻¹' {p | p.1 + p.2 + k = 0})
  --> ⊢ False
  obtain ⟨d, hd⟩ := nonempty_of_measureReal_ne_zero (lt_trans (by norm_num) h).ne'
  --> d : Draw;  hd : d ∈ (fun d => c n * rnd d n) ⁻¹' Prod.mk y ⁻¹' {p | p.1 + p.2 + k = 0}
  refine h.not_ge ((measureReal_mono fun e he => ?_).trans
    ((law_randint n (@randint_lt d n 1073741824 (by norm_num))).trans_le (by norm_num)))
  --> e : Draw;  he : e ∈ (fun d => c n * rnd d n) ⁻¹' Prod.mk y ⁻¹' {p | p.1 + p.2 + k = 0}
  --> ⊢ e ∈ {d_1 | randint d_1 n 1073741824 = randint d n 1073741824}
  exact Nat.cast_injective (mul_left_cancel₀ hn (add_left_cancel (add_right_cancel (Eq.trans he (Eq.symm hd)))))

def PN (n : ℕ) : ℝ := PF (umL1 (n % umL)) (umL3 (n % umL)) (umNu (n % umL) (n / umL))

theorem PN_eq {l} (h : l < umL) (k) : PN (k * umL + l) = PF (umL1 l) (umL3 l) (umNu l k) := by
  simp only [PN, (Nat.div_mod_unique (by omega) (a := k * umL + l) (d := k)).2 ⟨by ring, h⟩]

/-- `F` is the fingerprint of weights whose total pressure is at least `b`, unless it has a constant term. -/
def Lin (F : Draw → ℝ) (b : ℝ) : Prop := ∃ (c : ℕ →₀ ℝ) (k : ℕ),
  (∀ d, F d = c.linearCombination ℝ (rnd d) + k) ∧ (k = 0 → b ≤ c.linearCombination ℝ PN)

theorem Lin.zero : Lin (fun _ => 0) 0 := ⟨0, 0, by simp⟩
theorem Lin.node (w n) : Lin (fun d => w * rnd d n) (w * PN n) := ⟨.single n w, 0, by simp⟩

theorem Lin.add {F G a b} : Lin F a → Lin G b → Lin (fun d => F d + G d) (a + b)
  | ⟨c, k, h⟩, ⟨e, j, H⟩ => ⟨c + e, k + j, by simp; /-> ⊢ (∀ (d : Draw), F d + G d = (Finsupp.linearCombination ℝ (rnd d)) c + (Finsupp.linearCombination ℝ (rnd d)) e + (↑k + ↑j)) ∧ (k = 0 → j = 0 → a + b ≤ (Finsupp.linearCombination ℝ PN) c + (Finsupp.linearCombination ℝ PN) e) -/ grind⟩

theorem Lin.mono {F G a b} (h : Lin F a) (e : ∀ d, G d = F d) (l : b ≤ a) : Lin G b := by
  obtain ⟨c, k, h⟩ := h; /-> c : ℕ →₀ ℝ;  k : ℕ;  h : (∀ (d : Draw), F d = (Finsupp.linearCombination ℝ (rnd d)) c + ↑k) ∧ (k = 0 → a ≤ (Finsupp.linearCombination ℝ PN) c) -/ exact ⟨c, k, by grind⟩

theorem Lin.sum {n} {F : ℕ → Draw → ℝ} {b : ℕ → ℝ} (h : ∀ i < n, Lin (F i) (b i)) :
    Lin (fun d => ∑ i ∈ range n, F i d) (∑ i ∈ range n, b i) := by
  induction n with
  --> h : ∀ i < 0, Lin (F i) (b i)  ⊢ Lin (fun d => ∑ i ∈ range 0, F i d) (∑ i ∈ range 0, b i)
  | zero => exact .zero
  --> ih : (∀ i < n, Lin (F i) (b i)) → Lin (fun d => ∑ i ∈ range n, F i d) (∑ i ∈ range n, b i)
  --> h : ∀ i < n + 1, Lin (F i) (b i)
  --> ⊢ Lin (fun d => ∑ i ∈ range (n + 1), F i d) (∑ i ∈ range (n + 1), b i)
  | succ n ih => simpa only [sum_range_succ] using (ih (by grind)).add (h n (by simp))

-- The inner functions of `umPrint`.
def put (d : Draw) (c w x : ℕ) : ℕ :=
  let p := x * (c / 4294967296 % 65536)
  let n := p / 4294967296 * umL + c / 281474976710656
  let r := randint d n 1073741824 + 4294967296 * randint d (n + umL) 1073741824
  let v := (w * (p % 4294967296) + 4294967295) / 4294967296
  (w - v) * (r % 4294967296) + v * (r / 4294967296)

def item (d : Draw) (g p n : ℕ) : ℕ :=
  let u := g % 2097152; let v := g / 2097152 % 2097152; let w := 1048576 - (u + v)
  let a := umCorner (g / 4398046511104); let b := umCorner (g / 4398046511104 + 1); let c := umCorner (g / 4398046511104 + 2)
  let k := (u * (a % 4294967296) + v * (b % 4294967296) + w * (c % 4294967296) + 1048575) / 1048576
  let s := min 64 (umShear (g / 4398046511104 * 64 + (k / 8192 + n + 16 - p) / 32))
  let x (a) := s * (a % 4294967296) + ((64 - s) * k + n * 524288) - p * 524288
  put d a u (x a) + put d b v (x b) + put d c w (x c)

def edges (d : Draw) (x X y Y z Z : ℕ) : ℕ :=
  let i := umDist (umB1 X + umB1 Y + umB1 Z + umB3 x) (umB1 x + umB1 y + umB1 z + umB3 X)
  let j := umDist (umB3 Y + umB2 y + umB1 Z + umB2 z) (umB3 y + umB2 Y + umB1 z + umB2 Z)
  if i < umG1 ∧ j < umG3 then item d (umAt i j) (2 * umB2 X + umB2 Y + umB2 Z + umB1 x + umB3 x + umB1 y + umB3 y)
    (2 * umB2 x + umB2 y + umB2 z + umB1 X + umB3 X + umB1 Y + umB3 Y) else 1

def loop (F : ℕ → ℕ → ℕ → ℕ → ℕ → ℕ → ℝ) : ℝ := ∑ x ∈ range umM, ∑ y ∈ range (x + 1), ∑ z ∈ range (min y (x - y) + 1),
  six fun a b c => twice (4 * x + a) (4 * y + b) (4 * z + c) (onTet F (4 * x + a) (4 * y + b) (4 * z + c))

theorem loop_eq (F) : tets umM (fun a b c => twice a b c (onTet F a b c)) = loop F := by
  unfold tets S3 loop
  --> ⊢ ∑ x ∈ range umM, ∑ y ∈ range umM, ∑ z ∈ range umM, (fun x y z => six fun a b c => (fun a b c => twice a b c (onTet F a b c)) (4 * x + a) (4 * y + b) (4 * z + c)) x y z = ∑ x ∈ range umM, ∑ y ∈ range (x + 1), ∑ z ∈ range (min y (x - y) + 1), six fun a b c => twice (4 * x + a) (4 * y + b) (4 * z + c) (onTet F (4 * x + a) (4 * y + b) (4 * z + c))
  refine sum_congr rfl fun x hx => ?_
  --> x : ℕ;  hx : x ∈ range umM
  --> ⊢ ∑ y ∈ range umM, ∑ z ∈ range umM, (fun x y z => six fun a b c => (fun a b c => twice a b c (onTet F a b c)) (4 * x + a) (4 * y + b) (4 * z + c)) x y z = ∑ y ∈ range (x + 1), ∑ z ∈ range (min y (x - y) + 1), six fun a b c => twice (4 * x + a) (4 * y + b) (4 * z + c) (onTet F (4 * x + a) (4 * y + b) (4 * z + c))
  rw [sum_sigma', sum_sigma']
  --> ⊢ ∑ x_1 ∈ (range umM).sigma fun y => range umM, … x x_1.fst x_1.snd = ∑ x_1 ∈ (range (x + 1)).sigma fun y => range (min y (x - y) + 1), six fun a b c => twice (4 * x + a) (4 * x_1.fst + b) (4 * x_1.snd + c) (onTet F (4 * x + a) (4 * x_1.fst + b) (4 * x_1.snd + c))
  symm; refine sum_subset (fun p => ?_) fun p _ h => ?_
  --> p : (_ : ℕ) × ℕ
  --> ⊢ (p ∈ (range (x + 1)).sigma fun y => range (min y (x - y) + 1)) → p ∈ (range umM).sigma fun y => range umM
  · simp at hx ⊢; /-> hx : x < umM  ⊢ p.fst ≤ x → p.snd ≤ p.fst → p.snd ≤ x - p.fst → p.fst < umM ∧ p.snd < umM -/ omega
  --> p : (_ : ℕ) × ℕ;  x✝ : p ∈ (range umM).sigma fun y => range umM
  --> h : p ∉ (range (x + 1)).sigma fun y => range (min y (x - y) + 1)
  --> ⊢ (six fun a b c => twice (4 * x + a) (4 * p.fst + b) (4 * p.snd + c) (onTet F (4 * x + a) (4 * p.fst + b) (4 * p.snd + c))) = 0
  simp at h
  --> h : p.fst ≤ x → p.snd ≤ p.fst → x - p.fst < p.snd
  simp (disch := omega) only [six, twice, if_neg, add_zero]

theorem print_eq (d) : umPrint d = loop fun x X y Y z Z => edges d x X y Y z Z := by
  unfold umPrint
  extract_lets +onlyGivenNames key p i c
  --> key : ℕ → ℕ;  p : ℕ → ℕ → ℕ → ℕ;  i : ℕ → ℕ → ℕ → ℕ → ℕ;  c : ℕ → ℕ → ℕ → ℕ → ℕ → ℕ → ℕ  ⊢ (long)
  refine sum_congr rfl fun x _ => sum_congr rfl fun y hy => (Nat.cast_sum ..).trans (sum_congr rfl fun z hz => ?_)
  --> x : ℕ;  x✝ : x ∈ range umM;  y : ℕ;  hy : y ∈ range (x + 1);  z : ℕ
  --> hz : z ∈ range (min y (x - y) + 1)  ⊢ (long)
  rw [show edges d = c from rfl]
  clear_value c
  rw [mem_range] at hy hz
  --> hy : y < x + 1;  hz : z < min y (x - y) + 1  ⊢ (long)
  have (a b v : ℕ) (h) : (if a ≤ b + 1 ∧ b + a ≤ x + 2 then v else 0) = v := if_pos h
  simp (disch := omega) only [this]
  simp only [six, twice, Nat.cast_add, Nat.cast_ite, Nat.cast_mul, Nat.cast_zero, Nat.cast_one, Nat.cast_ofNat]
  have (x r k : ℕ) : (4 * x + r + k) / 4 = x + (r + k) / 4 := by omega
  simp only [onTet, vtx, nd, this, Nat.mul_add_mod, Nat.reduceMod, Nat.reduceSub, Nat.reduceAdd, Nat.reduceDiv]
  rfl

theorem good {c} (h : umGood c = 1) : c / 281474976710656 < umL ∧ c % 4294967296 = umKink (c / 281474976710656) ∧
    c / 4294967296 % 65536 = umDens (c / 281474976710656) := by simpa [umGood] using h

theorem lam_nonneg (l) : 0 ≤ umL1 l ∧ 0 ≤ umL3 l := by unfold umL1 umL3; /-> ⊢ 0 ≤ ↑(umX1 l) / 67108864 ∧ 0 ≤ ↑(umX3 l) / 67108864 -/ constructor <;> positivity

variable (D : UMacro.Data.Facts)
include D

theorem lin_put {c} (h : umGood c = 1) (w x : ℕ) : Lin (put · c w x)
    (w * PF (umL1 (c / 281474976710656)) (umL3 (c / 281474976710656)) ((c % 4294967296 : ℕ) / 2 ^ 26 - x / 2 ^ 32)) := by
  obtain ⟨hl, h⟩ := good h
  --> hl : c / 281474976710656 < umL
  --> h : c % 4294967296 = umKink (c / 281474976710656) ∧ c / 4294967296 % 65536 = umDens (c / 281474976710656)
  simp only [put, h]
  generalize c / 281474976710656 = l at hl
  --> l : ℕ;  hl : l < umL  ⊢ (long)
  have s0 := (D.1 l hl).1
  --> s0 : 0 < umDens l  ⊢ (long)
  obtain ⟨e, f⟩ := (Nat.div_mod_unique (a := x * umDens l) (b := 4294967296) (by simp)).1 ⟨rfl, rfl⟩
  --> e : x * umDens l % 4294967296 + 4294967296 * (x * umDens l / 4294967296) = x * umDens l
  --> f : x * umDens l % 4294967296 < 4294967296  ⊢ (long)
  generalize x * umDens l / 4294967296 = k, x * umDens l % 4294967296 = r at e f
  --> k r : ℕ;  e : r + 4294967296 * k = x * umDens l;  f : r < 4294967296
  --> ⊢ Lin (fun x => ↑((w - (w * r + 4294967295) / 4294967296) * ((randint x (k * umL + l) 1073741824 + 4294967296 * randint x (k * umL + l + umL) 1073741824) % 4294967296) + (w * r + 4294967295) / 4294967296 * ((randint x (k * umL + l) 1073741824 + 4294967296 * randint x (k * umL + l + umL) 1073741824) / 4294967296))) (↑w * PF (umL1 l) (umL3 l) (↑(umKink l) / 2 ^ 26 - ↑x / 2 ^ 32))
  have := Nat.mul_le_mul_left w f.le
  --> this : w * r ≤ w * 4294967296
  generalize hv : (w * r + 4294967295) / 4294967296 = v
  --> v : ℕ;  hv : (w * r + 4294967295) / 4294967296 = v  ⊢ Lin (fun x => ↑((w - v) * … + v * …)) …
  generalize hu : w - v = u
  --> u : ℕ;  hu : w - v = u  ⊢ Lin (fun x => ↑(u * … + …)) …
  obtain ⟨rfl, le⟩ : u + v = w ∧ w * r ≤ 2 ^ 32 * v := by omega
  --> ⊢ Lin … (↑(u + v) * …)
  refine ((Lin.node u (k * umL + l)).add (.node v ((k + 1) * umL + l))).mono (fun d => ?_) ?_
  --> d : Draw
  --> ⊢ ↑(u * ((randint d (k * umL + l) 1073741824 + 4294967296 * randint d (k * umL + l + umL) 1073741824) % 4294967296) + v * ((randint d (k * umL + l) 1073741824 + 4294967296 * randint d (k * umL + l + umL) 1073741824) / 4294967296)) = ↑u * rnd d (k * umL + l) + ↑v * rnd d ((k + 1) * umL + l)
  · have := @randint_lt d (k * umL + l) 1073741824 (by simp)
    --> this : randint d (k * umL + l) 1073741824 < 1073741824
    rw [rnd, rnd, add_one_mul, add_right_comm _ umL]; norm_cast; /-> ⊢ … + … = u * randint d (k * umL + l) 1073741824 + v * randint d (k * umL + l + umL) 1073741824 -/ congr 2 <;> omega
  --> ⊢ ↑(u + v) * … ≤ ↑u * PN (k * umL + l) + ↑v * PN ((k + 1) * umL + l)
  rw [PN_eq hl, PN_eq hl]
  --> ⊢ … ≤ ↑u * PF (umL1 l) (umL3 l) (umNu l k) + ↑v * PF (umL1 l) (umL3 l) (umNu l (k + 1))
  refine (jensen (w := 0) (c := 0) (f := 0) (r := 0) (by simp) ?_ ?_ ?_).trans_eq (add_eq_left.2 (by simp))
  --> ⊢ ↑(u + v) * |umL1 l| ≤ ↑u * umL1 l + ↑v * umL1 l + ↑0 * 0
  iterate 2 simp [abs_of_nonneg, lam_nonneg, add_mul]
  --> ⊢ ↑u * umNu l k + ↑v * umNu l (k + 1) + ↑0 * 0 ≤ ↑(u + v) * (↑(umKink l) / 2 ^ 26 - ↑x / 2 ^ 32)
  rify at e le
  --> e : ↑r + 4294967296 * ↑k = ↑x * ↑(umDens l);  le : (↑u + ↑v) * ↑r ≤ 2 ^ 32 * ↑v
  rw [show (x : ℝ) = (r + 4294967296 * k) / umDens l by rw [e]; /-> ⊢ ↑x = ↑x * ↑(umDens l) / ↑(umDens l) -/ field_simp]
  --> ⊢ … ≤ ↑(u + v) * (↑(umKink l) / 2 ^ 26 - (↑r + 4294967296 * ↑k) / ↑(umDens l) / 2 ^ 32)
  simp only [umNu]; push_cast; field_simp; /-> ⊢ (↑u * (↑(umKink l) * ↑(umDens l) - 67108864 * ↑k) + ↑v * (↑(umKink l) * ↑(umDens l) - 67108864 * (↑k + 1)) + 67108864 * ↑(umDens l) * 0 ^ 2) * 2 ^ 32 ≤ 67108864 * (↑u + ↑v) * (↑(umKink l) * ↑(umDens l) * 2 ^ 6 - (↑r + ↑k * 4294967296)) -/ linarith

theorem lin_item {g i j} (h : umFits g i j = 1) (p n : ℕ) {x y ν : ℝ} (hx : i = |x|) (hy : j = |y|) (hν : p - n = 2 * ν) :
    Lin (item · g p n) (2 ^ 20 * PF (x / 4096) (y / 4096) (ν / 4096)) := by
  unfold umFits at h; unfold item
  extract_lets u v w a b c k s X
  --> u v w a b c k s : ℕ;  X : ℕ → ℕ
  --> ⊢ Lin (fun x => ↑(put x a u (X a) + put x b v (X b) + put x c w (X c))) …
  extract_lets at h
  --> h : (if u + v ≤ 1048576 ∧ umGood a = 1 ∧ umGood b = 1 ∧ umGood c = 1 ∧ 17179869184 * i ≤ u * umX1 (a / 281474976710656) + v * umX1 (b / 281474976710656) + w * umX1 (c / 281474976710656) ∧ 17179869184 * j ≤ u * umX3 (a / 281474976710656) + v * umX3 (b / 281474976710656) + w * umX3 (c / 281474976710656) then 1 else 0) = 1
  obtain ⟨le, ha, hb, hc, h1, h3⟩ := (Ne.ite_eq_left_iff one_ne_zero).1 h
  --> le : u + v ≤ 1048576;  ha : umGood a = 1;  hb : umGood b = 1;  hc : umGood c = 1
  --> h1 : 17179869184 * i ≤ u * umX1 (a / 281474976710656) + v * umX1 (b / 281474976710656) + w * umX1 (c / 281474976710656)
  --> h3 : 17179869184 * j ≤ u * umX3 (a / 281474976710656) + v * umX3 (b / 281474976710656) + w * umX3 (c / 281474976710656)
  have hw : u + v + w = 2 ^ 20 := by omega
  have hk : u * (a % 4294967296) + v * (b % 4294967296) + w * (c % 4294967296) ≤ 2 ^ 20 * k := by omega
  have hX (a u) : u * (s * (a % 4294967296) + ((64 - s) * k + n * 524288)) ≤ u * (X a + p * 524288) :=
    Nat.mul_le_mul_left u le_tsub_add
  have H := add_le_add (add_le_add_three (hX a u) (hX b v) (hX c w)) (Nat.mul_le_mul_left (64 - s) hk)
  --> H : u * (s * (a % 4294967296) + ((64 - s) * k + n * 524288)) + v * (s * (b % 4294967296) + ((64 - s) * k + n * 524288)) + w * (s * (c % 4294967296) + ((64 - s) * k + n * 524288)) + (64 - s) * (u * (a % 4294967296) + v * (b % 4294967296) + w * (c % 4294967296)) ≤ u * (X a + p * 524288) + v * (X b + p * 524288) + w * (X c + p * 524288) + (64 - s) * (2 ^ 20 * k)
  have hs : s ≤ 64 := min_le_left ..
  clear_value X s k w u v a b c
  replace H := (Nat.cast_le (α := ℝ)).2 H
  --> H : ↑(… + …) ≤ ↑(… + (64 - s) * (2 ^ 20 * k))
  push_cast [hs] at H
  --> H : ↑u * (↑s * ↑(a % 4294967296) + ((64 - ↑s) * ↑k + ↑n * 524288)) + ↑v * (↑s * ↑(b % 4294967296) + ((64 - ↑s) * ↑k + ↑n * 524288)) + ↑w * (↑s * ↑(c % 4294967296) + ((64 - ↑s) * ↑k + ↑n * 524288)) + (64 - ↑s) * (↑u * ↑(a % 4294967296) + ↑v * ↑(b % 4294967296) + ↑w * ↑(c % 4294967296)) ≤ ↑u * (↑(X a) + ↑p * 524288) + ↑v * (↑(X b) + ↑p * 524288) + ↑w * (↑(X c) + ↑p * 524288) + (64 - ↑s) * (1048576 * ↑k)
  rify at hw h1 h3
  --> hw : ↑u + ↑v + ↑w = 2 ^ 20
  --> h1 : 17179869184 * ↑i ≤ ↑u * ↑(umX1 (a / 281474976710656)) + ↑v * ↑(umX1 (b / 281474976710656)) + ↑w * ↑(umX1 (c / 281474976710656))
  --> h3 : 17179869184 * ↑j ≤ ↑u * ↑(umX3 (a / 281474976710656)) + ↑v * ↑(umX3 (b / 281474976710656)) + ↑w * ↑(umX3 (c / 281474976710656))
  refine (((lin_put D ha u (X a)).add (lin_put D hb v (X b))).add (lin_put D hc w (X c))).mono (by simp) (jensen hw ?_ ?_ ?_)
  --> ⊢ 2 ^ 20 * |x / 4096| ≤ ↑u * umL1 (a / 281474976710656) + ↑v * umL1 (b / 281474976710656) + ↑w * umL1 (c / 281474976710656)
  iterate 2 simp only [umL1, umL3, abs_div, Nat.abs_ofNat]; linarith
  --> ⊢ ↑u * (↑(a % 4294967296) / 2 ^ 26 - ↑(X a) / 2 ^ 32) + ↑v * (↑(b % 4294967296) / 2 ^ 26 - ↑(X b) / 2 ^ 32) + ↑w * (↑(c % 4294967296) / 2 ^ 26 - ↑(X c) / 2 ^ 32) ≤ 2 ^ 20 * (ν / 4096)
  linear_combination (H - ((64 - s : ℝ) * k + (n - p) * 524288) * hw) / 2 ^ 32 + 128 * hν

theorem lin_edges (N : UMacro.Num.Facts) (x X y Y z Z) : Lin (edges · x X y Y z Z) (2 ^ 20 * PE x X y Y z Z) := by
  have (a b : ℕ) : (umDist a b : ℝ) = |(a - b : ℝ)| := by simp [umDist, max_sub_min_eq_abs']
  simp only [edges]
  split_ifs with h
  --> h : umDist (umB1 X + umB1 Y + umB1 Z + umB3 x) (umB1 x + umB1 y + umB1 z + umB3 X) < umG1 ∧ umDist (umB3 Y + umB2 y + umB1 Z + umB2 z) (umB3 y + umB2 Y + umB1 z + umB2 Z) < umG3
  --> ⊢ Lin (fun x_1 => ↑(item x_1 (umAt (umDist (umB1 X + umB1 Y + umB1 Z + umB3 x) (umB1 x + umB1 y + umB1 z + umB3 X)) (umDist (umB3 Y + umB2 y + umB1 Z + umB2 z) (umB3 y + umB2 Y + umB1 z + umB2 Z))) (2 * umB2 X + umB2 Y + umB2 Z + umB1 x + umB3 x + umB1 y + umB3 y) (2 * umB2 x + umB2 y + umB2 z + umB1 X + umB3 X + umB1 Y + umB3 Y))) (2 ^ 20 * PE x X y Y z Z)
  · refine lin_item D (N.1.2 _ h.2 _ h.1) _ _ ?_ ?_ ?_ <;> simp only [this, dif, lam3] <;> push_cast <;> ring_nf
  --> h : ¬(umDist (umB1 X + umB1 Y + umB1 Z + umB3 x) (umB1 x + umB1 y + umB1 z + umB3 X) < umG1 ∧ umDist (umB3 Y + umB2 y + umB1 Z + umB2 z) (umB3 y + umB2 Y + umB1 z + umB2 Z) < umG3)
  --> ⊢ Lin (fun x => ↑1) (2 ^ 20 * PE x X y Y z Z)
  · exact ⟨0, 1, by simp⟩

theorem lin_print (N : UMacro.Num.Facts) : Lin umPrint (2 ^ 20 * loop PE) := by
  have {F v} (h : Lin F (2 ^ 20 * v)) (a b c) : Lin (fun d => twice a b c (F d)) (2 ^ 20 * twice a b c v) := by
    unfold twice; /-> ⊢ Lin (fun d => if c < b ∧ b + c ≤ a then (if b + c < a then 2 else 1) * F d else 0) (2 ^ 20 * if c < b ∧ b + c ≤ a then (if b + c < a then 2 else 1) * v else 0) -/ split_ifs <;> simp [two_mul, mul_add, h, h.add h, Lin.zero]
  simp only [funext print_eq, loop, mul_sum, six, mul_add (2 ^ 20 : ℝ)]
  refine .sum fun x _ => .sum fun y _ => .sum fun z _ => .add (.add (.add (.add (.add ?_ ?_) ?_) ?_) ?_) ?_ <;>
    exact this (lin_edges D N ..) ..

end
end UM
open UM

theorem umW_nonneg (l k) : 0 ≤ umW l k := by unfold umW; /-> ⊢ 0 ≤ ↑(umMass l k) / ↑umScale -/ positivity

theorem Press_umKink (D : UMacro.Data.Facts) {l} (h : l < umL) : Press (fld (umL1 l) (umL3 l) (umNu l 0)) ≤ umL3 l / 2 + 0.000000005 :=
  (Press_le_dmR _).trans (max_le (by simp [fld]; linarith) (D.1 l h).2)

/-- `P` is the conjunction of all assertions about the draw. -/
theorem upper_macro (D : UMacro.Data.Facts) (N : UMacro.Num.Facts) {P : Draw → Prop} (h : 1 / 10 ^ 9 < law.real {d | P d})
    (H : ∀ d, P d → umPrint d = umHist d) :
    value ≤ umC + ∑ l ∈ range umL, ∑ k ∈ range (umK l), umW l k * Press (fld (umL1 l) (umL3 l) (umNu l k)) := by
  obtain ⟨c, k, e, le⟩ := lin_print D N
  --> c : ℕ →₀ ℝ;  k : ℕ;  e : ∀ (d : Draw), umPrint d = (Finsupp.linearCombination ℝ (rnd d)) c + ↑k
  --> le : k = 0 → 2 ^ 20 * loop PE ≤ (Finsupp.linearCombination ℝ PN) c
  obtain ⟨hc, hk⟩ := freivalds h (c - ∑ l ∈ range umL, (.single l (umIce l) + ∑ k ∈ range (umK l), .single (k * umL + l) (umMass l k)))
    k fun d hd => by rw [map_sub, sub_add_eq_add_sub, ← e, H d hd]; /-> d : Draw;  hd : P d  ⊢ umHist d - (Finsupp.linearCombination ℝ (rnd d)) (∑ l ∈ range umL, ((fun₀ | l => ↑(umIce l)) + ∑ k ∈ range (umK l), fun₀ | k * umL + l => ↑(umMass l k))) = 0 -/ simp [umHist, rnd]
  --> hc : c - ∑ l ∈ range umL, ((fun₀ | l => ↑(umIce l)) + ∑ k ∈ range (umK l), fun₀ | k * umL + l => ↑(umMass l k)) = 0
  --> hk : ↑k = 0
  calc value ≤ 2 ^ 20 * loop PE / umScale := (value_le_half N.1.1).trans_eq (by rw [loop_eq, umScale]; push_cast; /-> ⊢ 4 / ↑umM ^ 3 * loop PE = 2 ^ 20 * loop PE / (262144 * ↑umM ^ 3) -/ ring)
    _ ≤ _ := ?_
  --> ⊢ 2 ^ 20 * loop PE / ↑umScale ≤ …
  grw [le (mod_cast hk), sub_eq_zero.1 hc]
  --> ⊢ (Finsupp.linearCombination ℝ PN) (∑ l ∈ range umL, ((fun₀ | l => ↑(umIce l)) + ∑ k ∈ range (umK l), fun₀ | k * umL + l => ↑(umMass l k))) / ↑umScale ≤ …
  simp only [umC, umW, div_mul_eq_mul_div, ← sum_div, ← add_div, ← sum_add_distrib, map_sum, map_add, Finsupp.linearCombination_single, smul_eq_mul]
  --> ⊢ (∑ x ∈ range umL, (↑(umIce x) * PN x + ∑ x_1 ∈ range (umK x), ↑(umMass x x_1) * PN (x_1 * umL + x))) / ↑umScale ≤ (∑ x ∈ range umL, (↑(umIce x) * (umL3 x / 2 + 5e-9) + ∑ i ∈ range (umK x), ↑(umMass x i) * Press (fld (umL1 x) (umL3 x) (umNu x i)))) / ↑umScale
  gcongr with l hl <;> rw [mem_range] at hl
  --> l : ℕ;  hl : l < umL  ⊢ PN l ≤ umL3 l / 2 + 5e-9
  · simpa using (PN_eq hl 0).trans_le (Press_umKink D hl)
  --> l : ℕ;  hl : l < umL;  x : ℕ;  a✝ : x ∈ range (umK l)
  --> ⊢ PN (x * umL + l) ≤ Press (fld (umL1 l) (umL3 l) (umNu l x))
  · exact (PN_eq hl _).le

end SP

end

section -- Tube.Defs


/-! The folded torus. `g x y l` is the value of a surface at `(x + j, j, ⌈y/2⌉, -⌊y/2⌋)`, where
`x + 2 j - y % 2 = 2 l + (x + y) % 2`. The pair `(x, y)` is a line and `l` a lane. -/

namespace SP

structure IsRing (M₁ M₂ w v : ℕ) (g : ℤ → ℤ → ℤ → ℤ) : Prop where
  per₁ : ∀ x y l, g (x + M₁) y l = g x y l
  per₂ : ∀ x y l, g x (y + M₂) l = g x y l
  per₃ : ∀ x y l, g x y (l + w) = g x y l + v
  le₁ : ∀ x x' y l, x' = x + 1 ∨ x' = x - 1 → g x y l ≤ g x' y (l + (x + y) % 2)
  le₂ : ∀ x y y' l, y' = y + 1 ∨ y' = y - 1 → g x y l ≤ g x y' (l + (x + y) % 2 - 1) + y % 2

noncomputable def charge (w v : ℕ) (g : ℤ → ℤ → ℤ → ℤ) (x y : ℤ) : ℝ :=
  (∑ l ∈ Finset.range w, g x y l : ℤ) - ((x + y) % 2 * v + y % 2 * w : ℤ) / 2

/-- The jumps of a square wave of half-period `L`. -/
def kink (L : ℕ) (x : ℤ) : ℤ := if x % (2 * L) = 0 then 2 else if x % (2 * L) = L then -2 else 0

noncomputable def force (L₁ L₂ : ℕ) (l₁ l₃ σ : ℝ) (x y : ℤ) : ℝ :=
  l₁ * kink L₁ x + σ / (4 * L₂) * kink (2 * L₁) x + l₃ * kink L₂ y

noncomputable def ringWt (M₁ M₂ w v : ℕ) (φ : ℤ → ℤ → ℝ) (g : ℤ → ℤ → ℤ → ℤ) : ℝ :=
  Real.exp (∑ x ∈ Finset.range M₁, ∑ y ∈ Finset.range M₂, φ x y * charge w v g x y)

/-- One representative of each orbit of any one fine translation `g ↦ g x y (l + i) + j` with `i v + j w = gcd v w`.
It is finite. -/
def Reps (M₁ M₂ w v : ℕ) : Set (ℤ → ℤ → ℤ → ℤ) :=
  {g | IsRing M₁ M₂ w v g ∧ ∑ l ∈ Finset.range w, g 0 0 l ∈ Set.Ico 0 (v.gcd w : ℤ)}

noncomputable def Zorb (M₁ M₂ w v : ℕ) (φ : ℤ → ℤ → ℝ) : ℝ := ∑ᶠ g ∈ Reps M₁ M₂ w v, ringWt M₁ M₂ w v φ g

/-- `c` is at most the Legendre transform `s a` of the pressure along the line `(l₁, l₃)`. -/
def LeLeg (l₁ l₃ a c : ℝ) : Prop := ∀ ν, c ≤ Press (fld l₁ l₃ ν) + ν * a

def TubeIneq : Prop :=
  ∀ (L₁ m L₂ w v : ℕ) (l₁ l₃ σ c : ℝ), 0 < L₁ → 0 < m → 0 < L₂ → 0 < v → v < w → 0 < σ →
    LeLeg l₁ l₃ (v / w) c →
    Real.exp (c * (4 * L₁ * m * (2 * L₂) * w : ℕ)) ≤
      Real.pi / (2 * Real.arctan (Real.sinh (σ * v.gcd w / 2))) * Zorb (4 * L₁ * m) (2 * L₂) w v (force L₁ L₂ l₁ l₃ σ)

end SP

end

section -- Cusp.Mirror



/-! What convexity and symmetry say about the Legendre transforms along different lines. -/

namespace SP.Cusp
open UM
variable {x y a ν c : ℝ}

theorem mirror (x y ν : ℝ) {e f : ℝ} (he : |e| = 1) (hf : |f| = 1) {g} (h : g = ν - (e * x + f * y) / 2) : PF (x + e * g) (y + f * g) (ν - g) = PF x y ν + g / 2 := by
  have H (x y) (h : g = ν - (x + y) / 2) : PF (x + g) (y + g) (ν - g) - g / 2 = PF x y ν := by
    rw [PF, ← Press_add_const]
    --> ⊢ (Press fun i => fld (x + g) (y + g) (ν - g) i + g / 2) = PF x y ν
    refine .trans (congrArg _ (funext fun i => ?_)) (Press_perm _ (Equiv.swap 1 2))
    --> i : Fin 4  ⊢ fld (x + g) (y + g) (ν - g) i + g / 2 = (fld x y ν ∘ ⇑(Equiv.swap 1 2)) i
    fin_cases i <;> simp [fld, Equiv.swap_apply_def] <;> linarith
  have S (x y ν) : PF (e * x) (f * y) ν = PF x y ν := by
    obtain rfl | rfl := eq_or_eq_neg_of_abs_eq he <;> obtain rfl | rfl := eq_or_eq_neg_of_abs_eq hf <;> simp [PF_neg]
  rw [← S, ← S x, ← H _ _ h]
  --> ⊢ PF (e * (x + e * g)) (f * (y + f * g)) (ν - g) = PF (e * x + g) (f * y + g) (ν - g) - g / 2 + g / 2
  simp [mul_add, ← mul_assoc, ← abs_mul_abs_self e, ← abs_mul_abs_self f, he, hf, -abs_mul_abs_self]

variable (H : LeLeg x y a (PF x y ν + ν * a))
include H

theorem transfer (f m k : ℝ) (hf : |f| = 1) (hm : m = 0 ∨ 0 < m / (ν - (1 * x + f * y) / 2)) (hk : k = 0 ∨ 0 < k / (ν - (-1 * x + 1 * y) / 2)) {X Y}
    (hX : X = x - m + k) (hY : Y = y - f * m - k) : LeLeg X Y a (PF x y ν + ν * a - (1 / 2 - a) * (m + k)) := fun μ => by
  --> ⊢ PF x y ν + ν * a - (1 / 2 - a) * (m + k) ≤ Press (fld X Y μ) + μ * a
  have E {m g : ℝ} (h : m = 0 ∨ 0 < m / g) : ∃ α ≥ 0, m = α * g := ⟨m / g, h.elim (by simp [·]) fun h => ⟨h.le, (div_mul_cancel₀ _ (div_ne_zero_iff.1 h.ne').2).symm⟩⟩
  generalize hg : ν - (1 * x + f * y) / 2 = g, hh : ν - (-1 * x + 1 * y) / 2 = h at *
  --> g h : ℝ;  hg : ν - (1 * x + f * y) / 2 = g;  hh : ν - (-1 * x + 1 * y) / 2 = h
  --> hm : m = 0 ∨ 0 < m / g;  hk : k = 0 ∨ 0 < k / h
  obtain ⟨⟨α, α0, rfl⟩, β, β0, rfl⟩ := And.intro (E hm) (E hk)
  --> α : ℝ;  α0 : α ≥ 0;  hm : α * g = 0 ∨ 0 < α * g / g;  β : ℝ;  β0 : β ≥ 0
  --> hk : β * h = 0 ∨ 0 < β * h / h;  hX : X = x - α * g + β * h;  hY : Y = y - f * (α * g) - β * h
  --> ⊢ PF x y ν + ν * a - (1 / 2 - a) * (α * g + β * h) ≤ Press (fld X Y μ) + μ * a
  have := @PF_convex (1 / (1 + α + β)) (α / (1 + α + β)) (β / (1 + α + β)) (by positivity) (by positivity) (by positivity) (by field_simp)
    X (x + 1 * g) (x + -1 * h) Y (y + f * g) (y + 1 * h) μ (ν - g) (ν - h)
  --> this : PF (1 / (1 + α + β) * X + α / (1 + α + β) * (x + 1 * g) + β / (1 + α + β) * (x + -1 * h)) (1 / (1 + α + β) * Y + α / (1 + α + β) * (y + f * g) + β / (1 + α + β) * (y + 1 * h)) (1 / (1 + α + β) * μ + α / (1 + α + β) * (ν - g) + β / (1 + α + β) * (ν - h)) ≤ 1 / (1 + α + β) * PF X Y μ + α / (1 + α + β) * PF (x + 1 * g) (y + f * g) (ν - g) + β / (1 + α + β) * PF (x + -1 * h) (y + 1 * h) (ν - h)
  rw [mirror x y ν abs_one hf hg.symm, mirror x y ν (by simp) abs_one hh.symm, show _ + _ * (x + _) = x by rw [hX]; field_simp; /-> ⊢ x - α * g + β * h + α * (x + g) + β * (x + -h) = (1 + α + β) * x -/ ring,
    show _ + _ * (y + _) = y by rw [hY]; field_simp; ring] at this
  --> this : PF x y … ≤ 1 / (1 + α + β) * PF X Y μ + α / (1 + α + β) * (PF x y ν + g / 2) + β / (1 + α + β) * (PF x y ν + h / 2)
  replace := (H _).trans (add_le_add this le_rfl)
  --> this : PF x y ν + ν * a ≤ … + (1 / (1 + α + β) * μ + α / (1 + α + β) * (ν - g) + β / (1 + α + β) * (ν - h)) * a
  rw [← PF]
  --> ⊢ PF x y ν + ν * a - (1 / 2 - a) * (α * g + β * h) ≤ PF X Y μ + μ * a
  generalize PF X Y μ = p, PF x y ν = q at this
  --> p q : ℝ
  --> this : q + ν * a ≤ 1 / (1 + α + β) * p + α / (1 + α + β) * (q + g / 2) + β / (1 + α + β) * (q + h / 2) + …
  --> ⊢ q + ν * a - (1 / 2 - a) * (α * g + β * h) ≤ p + μ * a
  field_simp at this; /-> this : (q + ν * a) * (1 + α + β) * 2 ≤ p * 2 + α * (q * 2 + g) + β * (q * 2 + h) + a * 2 * (μ + α * (ν - g) + β * (ν - h)) -/ linarith

theorem wall : (x < 2 * ν + y → y < 2 * ν + x → a ≤ 1 / 2) ∧ (2 * ν + x < y → 2 * ν + y < x → 1 / 2 ≤ a) := by
  have := fun m a b => transfer H (-1) m m (by simp) (.inr a) (.inr b) (X := x) (Y := y) (by simp) (by simp) ν
  --> this : ∀ (m : ℝ), 0 < m / (ν - (1 * x + -1 * y) / 2) → 0 < m / (ν - (-1 * x + 1 * y) / 2) → PF x y ν + ν * a - (1 / 2 - a) * (m + m) ≤ Press (fld x y ν) + ν * a
  rw [← PF] at this
  --> this : ∀ (m : ℝ), 0 < m / (ν - (1 * x + -1 * y) / 2) → 0 < m / (ν - (-1 * x + 1 * y) / 2) → … ≤ PF x y ν + ν * a
  constructor <;> intro p q
  --> p : x < 2 * ν + y;  q : y < 2 * ν + x  ⊢ a ≤ 1 / 2
  · linarith [this 1 (div_pos one_pos (by linarith)) (div_pos one_pos (by linarith))]
  --> p : 2 * ν + x < y;  q : 2 * ν + y < x  ⊢ 1 / 2 ≤ a
  · linarith [this (-1) (div_pos_of_neg_of_neg (by simp) (by linarith)) (div_pos_of_neg_of_neg (by simp) (by linarith))]

theorem moved {X Y} (x0 : 0 ≤ x) (h : X = x ∧ Y = y ∨ x + y < 2 * ν ∧ X ≤ x ∧ Y + x ≤ X + y ∨ 2 * ν < x + y ∧ x ≤ X ∧ Y + x = X + y) :
    LeLeg X Y a (PF x y ν + ν * a - (1 / 2 - a) * (y - Y)) := by
  convert transfer H 1 ((y - Y + x - X) / 2) ((y - Y - x + X) / 2) abs_one ?_ ?_ (X := X) (Y := Y) (by ring) (by ring) using 3
  --> ⊢ y - Y = (y - Y + x - X) / 2 + (y - Y - x + X) / 2
  · ring
  --> ⊢ (y - Y + x - X) / 2 = 0 ∨ 0 < (y - Y + x - X) / 2 / (ν - (1 * x + 1 * y) / 2)
  all_goals rw [div_pos_iff]; clear H; grind

omit H in
theorem to_half {t b} (H : LeLeg x y a (t - c)) (x0 : 0 ≤ x) (c0 : 0 ≤ c) (h : b = a ∨ a ≤ b ∧ b = 1 / 2) : LeLeg x y b (t - 2 * (b - a) * |t| - c) := fun ν => by
  --> ⊢ t - 2 * (b - a) * |t| - c ≤ Press (fld x y ν) + ν * b
  obtain rfl | ⟨h, rfl⟩ := h
  --> H : LeLeg x y b (t - c)  ⊢ t - 2 * (b - b) * |t| - c ≤ Press (fld x y ν) + ν * b
  · linarith [H ν]
  --> h : a ≤ 1 / 2  ⊢ t - 2 * (1 / 2 - a) * |t| - c ≤ Press (fld x y ν) + ν * (1 / 2)
  have : -(ν - x / 2) ≤ _ := neg_le_Press (fld x y ν) 1
  --> this : -(ν - x / 2) ≤ Press (fld x y ν)
  obtain l | l := le_total ν (-2 * |t|) <;> nlinarith [H ν, le_abs_self t, abs_nonneg t]

end SP.Cusp

end

section -- Cusp.Game





/-! The pressure along a line is a path of its game. -/

namespace SP.Cusp
open Finset _root_.Src Numerics

theorem fld_jensen {ι} {s : Finset ι} {w x y ν : ι → ℝ} (h0 : ∀ i ∈ s, 0 ≤ w i) (h1 : ∑ i ∈ s, w i = 1) :
    Press (fld (∑ i ∈ s, w i * x i) (∑ i ∈ s, w i * y i) (∑ i ∈ s, w i * ν i)) ≤ ∑ i ∈ s, w i * Press (fld (x i) (y i) (ν i)) := by
  refine (Press_convex.map_sum_le h0 h1 (by simp)).trans' (congrArg _ ?_).le
  --> ⊢ fld (∑ i ∈ s, w i * x i) (∑ i ∈ s, w i * y i) (∑ i ∈ s, w i * ν i) = ∑ i ∈ s, w i • fld (x i) (y i) (ν i)
  ext k; /-> k : Fin 4  ⊢ fld (∑ i ∈ s, w i * x i) (∑ i ∈ s, w i * y i) (∑ i ∈ s, w i * ν i) k = (∑ i ∈ s, w i • fld (x i) (y i) (ν i)) k -/ fin_cases k <;> simp [fld, mul_add, mul_sub, sum_add_distrib, sum_div, mul_div_assoc, neg_div]

noncomputable def along (l : ℕ) (u : ℝ) : ℝ := Press (fld (umL1 l) (umL3 l) (umNu l 0 - u))

noncomputable def mean (l : ℕ) (f : ℝ → ℝ) : ℝ := ∑ k ∈ range (umK l), umW l k * f (k / umDens l)

theorem mean_le (l) {f g : ℝ → ℝ} (h : ∀ x, f x ≤ g x) : mean l f ≤ mean l g := by
  unfold mean; gcongr; /-> k : ℕ;  a✝ : k ∈ range (umK l)  ⊢ 0 ≤ umW l k -/ exacts [umW_nonneg .., h _]

theorem mean_ring (l) (f g : ℝ → ℝ) : mean l (fun x => f x + g x) = mean l f + mean l g ∧ mean l (fun x => f x - g x) = mean l f - mean l g := by
  simp [mean, mul_add, mul_sub, sum_add_distrib]

theorem mean_mul (l c) (f : ℝ → ℝ) : mean l (fun x => f x * c) = mean l f * c := by simp [mean, sum_mul, mul_assoc]

theorem along_convex (l) : ConvexOn ℝ .univ (along l) := ⟨convex_univ, fun x _ y _ a b ha hb e =>
  (Press_convex.2 trivial trivial ha hb e).trans' (congrArg Press (by simp [fld]; grind)).le⟩

theorem along_le (l) {x y} (h : x ≤ y) : along l x ≤ along l y ∧ along l y ≤ along l x + (y - x) :=
  ⟨Press_anti fun i => by fin_cases i <;> simp [fld] <;> linarith, Press_le_add fun i => by fin_cases i <;> simp [fld] <;> linarith⟩

theorem Con.left {l a u v} (h : Con (along l) a u) (e : u < v) (p : umL1 l < 2 * (umNu l 0 - v) + umL3 l) (q : umL3 l < 2 * (umNu l 0 - v) + umL1 l) : a ≤ 1 / 2 := by
  obtain ⟨d, hd⟩ := subgrad (along_convex l) v
  --> d : ℝ;  hd : ∀ (x : ℝ), along l v + (x - v) * d ≤ along l x
  refine le_trans (by nlinarith only [hd u, h.2 v (h.1.trans e.le), e]) ((wall (a := d) fun ν => ?_).1 p q)
  --> ν : ℝ
  --> ⊢ UM.PF (umL1 l) (umL3 l) (umNu l 0 - v) + (umNu l 0 - v) * d ≤ Press (fld (umL1 l) (umL3 l) ν) + ν * d
  have := hd (umNu l 0 - ν)
  --> this : along l v + (umNu l 0 - ν - v) * d ≤ along l (umNu l 0 - ν)
  simp only [along, sub_sub_cancel, UM.PF] at *; /-> hd : ∀ (x : ℝ), Press (fld (umL1 l) (umL3 l) (umNu l 0 - v)) + (x - v) * d ≤ Press (fld (umL1 l) (umL3 l) (umNu l 0 - x));  this : Press (fld (umL1 l) (umL3 l) (umNu l 0 - v)) + (umNu l 0 - ν - v) * d ≤ Press (fld (umL1 l) (umL3 l) ν)  ⊢ Press (fld (umL1 l) (umL3 l) (umNu l 0 - v)) + (umNu l 0 - v) * d ≤ Press (fld (umL1 l) (umL3 l) ν) + ν * d -/ linarith

theorem Con.touch {l a u} (h : Con (along l) a u) (u0 : 0 < u) : LeLeg (umL1 l) (umL3 l) a (along l u + (umNu l 0 - u) * a) := fun ν => by
  --> ⊢ along l u + (umNu l 0 - u) * a ≤ Press (fld (umL1 l) (umL3 l) ν) + ν * a
  have := h.all (along_convex l) u0 (umNu l 0 - ν)
  --> this : along l u + (umNu l 0 - ν - u) * a ≤ along l (umNu l 0 - ν)
  simp only [along, sub_sub_cancel] at *; /-> this : Press (fld (umL1 l) (umL3 l) (umNu l 0 - u)) + (umNu l 0 - ν - u) * a ≤ Press (fld (umL1 l) (umL3 l) ν)  ⊢ Press (fld (umL1 l) (umL3 l) (umNu l 0 - u)) + (umNu l 0 - u) * a ≤ Press (fld (umL1 l) (umL3 l) ν) + ν * a -/ linarith

def Zone (l k : ℕ) (u : ℝ) : Prop := k = 0 ∨ 0 < u ∧ (k = 1 ∧ umL1 l + umL3 l < 2 * (umNu l 0 - u) ∨ k = 2 ∧ 2 * (umNu l 0 - u) < umL1 l + umL3 l)

theorem zone_of {l C g k lo hi u} (h : Con (along l) (cuV l g / cuW l g) u) (e : cuAllows l C g k lo hi = 1) (C0 : 0 < C) (w0 : 0 < cuW l g)
    (a : lo ≤ C * u) (b : C * u ≤ hi) : Zone l k u := by
  rify at C0 w0
  --> C0 : 0 < ↑C;  w0 : 0 < ↑(cuW l g)
  obtain ⟨-, s, e⟩ | ⟨l0, e⟩ := one_ne_zero.ite_eq_left_iff.1 e
  --> s : cuW l g < 2 * cuV l g
  --> e : 2 ^ 27 * hi + (2 * C * umKink l, C * umX1 l, C * umX3 l).2.1 < (2 * C * umKink l, C * umX1 l, C * umX3 l).1 + (2 * C * umKink l, C * umX1 l, C * umX3 l).2.2 ∧ 2 ^ 27 * hi + (2 * C * umKink l, C * umX1 l, C * umX3 l).2.2 < (2 * C * umKink l, C * umX1 l, C * umX3 l).1 + (2 * C * umKink l, C * umX1 l, C * umX3 l).2.1
  · simp only [← Nat.add_one_le_iff] at e
    --> e : 2 ^ 27 * hi + C * umX1 l + 1 ≤ 2 * C * umKink l + C * umX3 l ∧ 2 ^ 27 * hi + C * umX3 l + 1 ≤ 2 * C * umKink l + C * umX1 l
    rify at s e
    --> s : ↑(cuW l g) < 2 * ↑(cuV l g)
    --> e : 2 ^ 27 * ↑hi + ↑C * ↑(umX1 l) + 1 ≤ 2 * ↑C * ↑(umKink l) + ↑C * ↑(umX3 l) ∧ 2 ^ 27 * ↑hi + ↑C * ↑(umX3 l) + 1 ≤ 2 * ↑C * ↑(umKink l) + ↑C * ↑(umX1 l)
    refine absurd (h.left (lt_add_of_pos_right u (b := 1 / 2 ^ 28 / C) (by positivity)) ?_ ?_) (not_le.2 (by field_simp; /-> ⊢ ↑(cuW l g) < 2 * ↑(cuV l g) -/ linarith only [s]))
    --> ⊢ umL1 l < 2 * (umNu l 0 - (u + 1 / 2 ^ 28 / ↑C)) + umL3 l
    all_goals simp only [umL1, umL3, umNu, Nat.cast_zero, zero_div]; field_simp; linarith only [e.1, e.2, b]
  --> l0 : 0 < lo
  rify at l0
  --> l0 : 0 < ↑lo
  have u0 := pos_of_mul_pos_right (l0.trans_le a) C0.le
  --> u0 : 0 < u
  refine .inr ⟨u0, e.imp (.imp_right fun e => ?_) fun e => (e.resolve_right fun ⟨_, s, e⟩ =>
    ((wall (h.touch u0)).2 ?_ ?_).not_gt (by field_simp; rify at s; linarith only [s])).imp_right fun e => ?_⟩
  --> e : 2 ^ 27 * hi + (2 * C * umKink l, C * umX1 l, C * umX3 l).2.1 + (2 * C * umKink l, C * umX1 l, C * umX3 l).2.2 < (2 * C * umKink l, C * umX1 l, C * umX3 l).1
  --> ⊢ umL1 l + umL3 l < 2 * (umNu l 0 - u)
  all_goals rify at e; refine lt_of_mul_lt_mul_left ?_ C0.le; simp only [umL1, umL3, umNu, Nat.cast_zero, zero_div]; linarith only [e, a, b]

variable (D : UMacro.Data.Facts) (L : Cusp.Line.Facts) {l R C : ℕ} (hl : l < umL) (R0 : 0 < R) (C0 : 0 < C)

theorem le_div (x y : ℕ) : (x / y : ℝ) ≤ (x / y + 1 : ℕ) := by
  simpa [Nat.floor_div_eq_div] using (Nat.lt_floor_add_one (x / y : ℝ)).le

theorem scale_eq (x k) : cuScale x k = x * k / 4096 + 1 := by
  rw [cuScale, ← Nat.mul_add_div (by simp), ← mul_assoc, ← add_mul, Nat.div_add_mod]

include D L hl R0 C0 in
theorem le_lam (y : ℕ) : mean l (fun x => max x (y / C) - y / C) ≤ R * (cuGame l R C).lam y / 2 ^ 59 := by
  have d0 := (D.1 l hl).1
  --> d0 : 0 < umDens l
  have M0 := L.2.2.1
  --> M0 : 0 < umM
  simp only [cuGame, scale_eq]
  --> ⊢ … ≤ ↑R * ↑((((∑ k ∈ range (umK l), umMass l k * (k * C - min y (umK l * C / umDens l + 1) * umDens l)) / (umDens l * C) + 1) * (2 ^ 60 / umM ^ 3 + 1) / 4096 + 1) / (128 * R) + 1) / 2 ^ 59
  grw [← le_div, ← le_div, Nat.cast_mul, ← le_div, ← le_div, min_le_left]
  --> ⊢ … ≤ ↑R * (↑(∑ k ∈ range (umK l), umMass l k * (k * C - y * umDens l)) / ↑(umDens l * C) * (↑(2 ^ 60) / ↑(umM ^ 3)) / ↑4096 / ↑(128 * R)) / 2 ^ 59
  push_cast [mean, sum_div, sum_mul, mul_sum, umW, umScale]
  --> ⊢ ∑ x ∈ range (umK l), ↑(umMass l x) / (262144 * ↑umM ^ 3) * (max (↑x / ↑(umDens l)) (↑y / ↑C) - ↑y / ↑C) ≤ ∑ i ∈ range (umK l), ↑R * (↑(umMass l i) * ↑(i * C - y * umDens l) / (↑(umDens l) * ↑C) * (1152921504606846976 / ↑umM ^ 3) / 4096 / (128 * ↑R)) / 2 ^ 59
  gcongr 1 with k
  --> k : ℕ;  a✝ : k ∈ range (umK l)
  --> ⊢ ↑(umMass l k) / (262144 * ↑umM ^ 3) * (max (↑k / ↑(umDens l)) (↑y / ↑C) - ↑y / ↑C) ≤ ↑R * (↑(umMass l k) * ↑(k * C - y * umDens l) / (↑(umDens l) * ↑C) * (1152921504606846976 / ↑umM ^ 3) / 4096 / (128 * ↑R)) / 2 ^ 59
  grw [show max (k / umDens l : ℝ) (y / C) ≤ (k * C - y * umDens l : ℕ) / (umDens l * C) + y / C from
    max_le (by grw [← sub_le]; push_cast; field_simp; linarith) (by simp; /-> ⊢ 0 ≤ ↑(k * C - y * umDens l) / (↑(umDens l) * ↑C) -/ positivity)]
  --> ⊢ ↑(umMass l k) / (262144 * ↑umM ^ 3) * (↑(k * C - y * umDens l) / (↑(umDens l) * ↑C) + ↑y / ↑C - ↑y / ↑C) ≤ …
  field_simp; /-> ⊢ ↑(umMass l k) * (↑(k * C - y * umDens l) + ↑(umDens l) * ↑y - ↑(umDens l) * ↑y) * 4096 * 128 * 2 ^ 59 ≤ ↑(umMass l k) * 262144 * ↑(k * C - y * umDens l) * 1152921504606846976 -/ linarith

variable {pen : ℕ → ℝ} (p0 : ∀ g < cuF, 0 ≤ pen g) (hp : ∀ g < cuF, ∀ u, Con (along l) (cuV l g / cuW l g) u → ∀ k x y : ℕ, Zone l k u →
  x ≤ 2 ^ 32 * hgt (along l) (cuV l g / cuW l g) u → 2 ^ 32 * hgt (along l) (cuV l g / cuW l g) u ≤ y → cuPay (l * (cuF + 1) + g) k x y ≤ pen g)

def path : Path (cuGame l R C) (fun g => ∑ i ∈ Ico g cuF, pen i) (2 ^ 60 * mean l (fut (along l) 0 0)) where
  on z α υ q F := ∃ a u, Con (along l) a u ∧ α * z = R * a ∧ υ * z = C * u ∧ q * z * z = R * C * hgt (along l) a u ∧ F = 2 ^ 60 * mean l (fut (along l) a u)
  lam x y h := by simp only [cuGame, scale_eq]; /-> ⊢ (((∑ k ∈ range (umK l), umMass l k * (k * C - min y (umK l * C / umDens l + 1) * umDens l)) / (umDens l * C) + 1) * (2 ^ 60 / umM ^ 3 + 1) / 4096 + 1) / (128 * R) + 1 ≤ (((∑ k ∈ range (umK l), umMass l k * (k * C - min x (umK l * C / umDens l + 1) * umDens l)) / (umDens l * C) + 1) * (2 ^ 60 / umM ^ 3 + 1) / 4096 + 1) / (128 * R) + 1 -/ gcongr
  anti x y h := sum_le_sum_of_subset_of_nonneg (Ico_subset_Ico_left h) fun g m _ => p0 g (mem_Ico.1 m).2
  due0 _ := sum_nonneg fun g m => p0 g (mem_Ico.1 m).2
  w0 g := (L.1 l hl (min g cuF) (by omega)).imp_right (·.1)
  mono := by
    --> ⊢ Monotone fun g => ↑((cuGame l R C).v g) / ↑((cuGame l R C).w g)
    refine monotone_nat_of_le_succ fun g => ?_
    --> g : ℕ
    --> ⊢ ↑((cuGame l R C).v g) / ↑((cuGame l R C).w g) ≤ ↑((cuGame l R C).v (g + 1)) / ↑((cuGame l R C).w (g + 1))
    obtain h | h := le_or_gt cuF g
    --> h : cuF ≤ g
    · simp [cuGame, h, h.trans g.le_succ]
    --> h : g < cuF
    have a := (L.1 l hl g (by omega)).1
    --> a : 0 < cuW l g
    obtain ⟨b, -, c⟩ := L.1 l hl (g + 1) (by omega)
    --> b : 0 < cuW l (g + 1);  c : cuV l (g + 1 - 1) * cuW l (g + 1) ≤ cuV l (g + 1) * cuW l (g + 1 - 1)
    simp [cuGame, h.le, h]
    --> ⊢ ↑(cuV l g) / ↑(cuW l g) ≤ ↑(cuV l (g + 1)) / ↑(cuW l (g + 1))
    rw [div_le_div_iff₀] <;> assumption_mod_cast
  start z := ⟨0, 0, ⟨le_rfl, fun x h => by simpa using (along_le l h).1⟩, by simp [hgt]⟩
  scale := by intros; push_cast; /-> a✝ u✝ q✝ F✝ : ℝ  ⊢ (∃ a u, Con (along l) a u ∧ a✝ * (2 * ↑z✝) = ↑R * a ∧ u✝ * (2 * ↑z✝) = ↑C * u ∧ q✝ * (2 * ↑z✝) * (2 * ↑z✝) = ↑R * ↑C * hgt (along l) a u ∧ F✝ = 2 ^ 60 * mean l (fut (along l) a u)) ↔ ∃ a u, Con (along l) a u ∧ 2 * a✝ * ↑z✝ = ↑R * a ∧ 2 * u✝ * ↑z✝ = ↑C * u ∧ 4 * q✝ * ↑z✝ * ↑z✝ = ↑R * ↑C * hgt (along l) a u ∧ F✝ = 2 ^ 60 * mean l (fut (along l) a u) -/ ring_nf
  exit := by
    rintro z n α υ q _ b z0 ⟨a, u, h, ea, eu, eq, rfl⟩ u1 u2 ab
    --> z n : ℕ;  α υ q b : ℝ;  z0 : 0 < z;  a u : ℝ;  h : Con (along l) a u;  ea : α * ↑z = ↑R * a
    --> eu : υ * ↑z = ↑C * u;  eq : q * ↑z * ↑z = ↑R * ↑C * hgt (along l) a u;  u1 : ↑n ≤ υ;  u2 : υ ≤ ↑n + 1
    --> ab : α ≤ b
    --> ⊢ ∃ a' u' q' F', (∃ a u, Con (along l) a u ∧ a' * ↑z = ↑R * a ∧ u' * ↑z = ↑C * u ∧ q' * ↑z * ↑z = ↑R * ↑C * hgt (along l) a u ∧ F' = 2 ^ 60 * mean l (fut (along l) a u)) ∧ α ≤ a' ∧ a' ≤ b ∧ υ ≤ u' ∧ u' ≤ ↑n + 1 ∧ ↑n * (a' - α) ≤ q' - q ∧ q' - q ≤ (↑n + 1) * (a' - α) ∧ 2 ^ 60 * mean l (fut (along l) a u) + pot (cuGame l R C) z n α q ≤ F' + pot (cuGame l R C) z n a' q' ∧ (a' = b ∨ u' = ↑n + 1)
    have cu {x : ℝ} : u ≤ x * z / C ↔ υ ≤ x := by field_simp; /-> ⊢ u * ↑C ≤ x * ↑z ↔ υ ≤ x -/ simp [← eu, mul_comm u, z0]
    have lo : (n * z : ℕ) / C ≤ u := by push_cast; grw [u1, eu]; field_simp; /-> ⊢ u ≤ u -/ rfl
    obtain ⟨a', u', h', a1, a2, v1, v2, e⟩ := h.exit (along_convex l) (b := b * z / R) (hi := ((n + 1) * z : ℕ) / C)
      (by grw [← ab, ea]; field_simp; rfl) (by push_cast; grw [← u2, eu]; field_simp; rfl)
    --> a' u' : ℝ;  h' : Con (along l) a' u';  a1 : a ≤ a';  a2 : a' ≤ b * ↑z / ↑R;  v1 : u ≤ u'
    --> v2 : u' ≤ ↑((n + 1) * z) / ↑C;  e : a' = b * ↑z / ↑R ∨ u' = ↑((n + 1) * z) / ↑C
    obtain ⟨A, B⟩ := h.between h' a1 lo v2
    --> A : ↑(n * z) / ↑C * (a' - a) ≤ hgt (along l) a' u' - hgt (along l) a u
    --> B : hgt (along l) a' u' - hgt (along l) a u ≤ ↑((n + 1) * z) / ↑C * (a' - a)
    rw [← sub_nonneg] at A B
    --> A : 0 ≤ hgt (along l) a' u' - hgt (along l) a u - ↑(n * z) / ↑C * (a' - a)
    --> B : 0 ≤ ↑((n + 1) * z) / ↑C * (a' - a) - (hgt (along l) a' u' - hgt (along l) a u)
    have H := mean_le l (h.fut_le h' (along_convex l) a1 lo v1 v2)
    --> H : (mean l fun x => (fut (along l) a u x - fut (along l) a' u' x) * (↑((n + 1) * z) / ↑C - ↑(n * z) / ↑C)) ≤ mean l fun x => (max x (↑(n * z) / ↑C) - ↑(n * z) / ↑C) * (↑((n + 1) * z) / ↑C * (a' - a) - (hgt (along l) a' u' - hgt (along l) a u)) + (max x (↑((n + 1) * z) / ↑C) - ↑((n + 1) * z) / ↑C) * (hgt (along l) a' u' - hgt (along l) a u - ↑(n * z) / ↑C * (a' - a))
    grw [(mean_ring ..).1, mean_mul, mean_mul, mean_mul, (mean_ring ..).2, le_lam D L hl R0 C0, le_lam D L hl R0 C0] at H
    --> H : (mean l (fut (along l) a u) - mean l (fut (along l) a' u')) * … ≤ ↑R * ↑((cuGame l R C).lam (n * z)) / 2 ^ 59 * … + ↑R * ↑((cuGame l R C).lam ((n + 1) * z)) / 2 ^ 59 * …
    obtain rfl : α = R * a / z := by field_simp; /-> ⊢ α * ↑z = ↑R * a -/ exact ea
    --> ⊢ ∃ a' u' q' F', … ∧ ↑R * a / ↑z ≤ a' ∧ a' ≤ b ∧ υ ≤ u' ∧ u' ≤ ↑n + 1 ∧ ↑n * (a' - ↑R * a / ↑z) ≤ q' - q ∧ q' - q ≤ (↑n + 1) * (a' - ↑R * a / ↑z) ∧ 2 ^ 60 * mean l (fut (along l) a u) + pot (cuGame l R C) z n (↑R * a / ↑z) q ≤ F' + pot (cuGame l R C) z n a' q' ∧ (a' = b ∨ u' = ↑n + 1)
    obtain rfl : υ = C * u / z := by field_simp; /-> ⊢ υ * ↑z = ↑C * u -/ exact eu
    --> ⊢ ∃ a' u' q' F', … ∧ ↑R * a / ↑z ≤ a' ∧ a' ≤ b ∧ ↑C * u / ↑z ≤ u' ∧ …
    obtain rfl : q = R * C * hgt (along l) a u / z / z := by rw [← eq]; /-> ⊢ q = q * ↑z * ↑z / ↑z / ↑z -/ field_simp
    --> ⊢ ∃ a' u' q' F', … ∧ ↑R * a / ↑z ≤ a' ∧ a' ≤ b ∧ ↑C * u / ↑z ≤ u' ∧ u' ≤ ↑n + 1 ∧ ↑n * (a' - ↑R * a / ↑z) ≤ q' - ↑R * ↑C * hgt (along l) a u / ↑z / ↑z ∧ q' - ↑R * ↑C * hgt (along l) a u / ↑z / ↑z ≤ (↑n + 1) * (a' - ↑R * a / ↑z) ∧ 2 ^ 60 * mean l (fut (along l) a u) + pot (cuGame l R C) z n (↑R * a / ↑z) (↑R * ↑C * hgt (along l) a u / ↑z / ↑z) ≤ F' + pot (cuGame l R C) z n a' q' ∧ (a' = b ∨ u' = ↑n + 1)
    refine ⟨R * a' / z, C * u' / z, R * C * hgt (along l) a' u' / z / z, _, ⟨a', u', h', by field_simp, by field_simp, by field_simp, rfl⟩,
      by gcongr, ?_, by gcongr, ?_, ?_, ?_, ?_, e.imp (fun e => by rw [e]; field_simp) fun e => by push_cast [e]; /-> e : u' = ↑((n + 1) * z) / ↑C  ⊢ ↑C * ((↑n + 1) * ↑z / ↑C) / ↑z = ↑n + 1 -/ field_simp⟩
    --> ⊢ ↑R * a' / ↑z ≤ b
    all_goals push_cast [pot] at a2 v2 A B H ⊢
    --> v2 : u' ≤ (↑n + 1) * ↑z / ↑C
    --> A : 0 ≤ hgt (along l) a' u' - hgt (along l) a u - ↑n * ↑z / ↑C * (a' - a)
    --> B : 0 ≤ (↑n + 1) * ↑z / ↑C * (a' - a) - (hgt (along l) a' u' - hgt (along l) a u)
    --> H : … * ((↑n + 1) * ↑z / ↑C - ↑n * ↑z / ↑C) ≤ … * ((↑n + 1) * ↑z / ↑C * (a' - a) - …) + … * (… - ↑n * ↑z / ↑C * (a' - a))
    · grw [a2]; field_simp; /-> ⊢ b ≤ b -/ rfl
    --> v2 : u' ≤ (↑n + 1) * ↑z / ↑C
    --> A : 0 ≤ hgt (along l) a' u' - hgt (along l) a u - ↑n * ↑z / ↑C * (a' - a)
    --> B : 0 ≤ (↑n + 1) * ↑z / ↑C * (a' - a) - (hgt (along l) a' u' - hgt (along l) a u)
    --> H : … * ((↑n + 1) * ↑z / ↑C - ↑n * ↑z / ↑C) ≤ … * ((↑n + 1) * ↑z / ↑C * (a' - a) - …) + … * (… - ↑n * ↑z / ↑C * (a' - a))
    --> ⊢ ↑C * u' / ↑z ≤ ↑n + 1
    · grw [v2]; field_simp; /-> ⊢ 1 ≤ 1 -/ rfl
    --> v2 : u' ≤ (↑n + 1) * ↑z / ↑C
    --> A : 0 ≤ hgt (along l) a' u' - hgt (along l) a u - ↑n * ↑z / ↑C * (a' - a)
    --> B : 0 ≤ (↑n + 1) * ↑z / ↑C * (a' - a) - (hgt (along l) a' u' - hgt (along l) a u)
    --> H : … * ((↑n + 1) * ↑z / ↑C - ↑n * ↑z / ↑C) ≤ … * ((↑n + 1) * ↑z / ↑C * (a' - a) - …) + … * (… - ↑n * ↑z / ↑C * (a' - a))
    --> ⊢ ↑n * (↑R * a' / ↑z - ↑R * a / ↑z) ≤ ↑R * ↑C * hgt (along l) a' u' / ↑z / ↑z - ↑R * ↑C * hgt (along l) a u / ↑z / ↑z
    · field_simp at A ⊢; /-> A : 0 * ↑C ≤ (hgt (along l) a' u' - hgt (along l) a u) * ↑C - ↑n * ↑z * (a' - a)  ⊢ ↑n * ↑z * (a' - a) ≤ (hgt (along l) a' u' - hgt (along l) a u) * ↑C -/ linarith
    --> v2 : u' ≤ (↑n + 1) * ↑z / ↑C
    --> A : 0 ≤ hgt (along l) a' u' - hgt (along l) a u - ↑n * ↑z / ↑C * (a' - a)
    --> B : 0 ≤ (↑n + 1) * ↑z / ↑C * (a' - a) - (hgt (along l) a' u' - hgt (along l) a u)
    --> H : … * ((↑n + 1) * ↑z / ↑C - ↑n * ↑z / ↑C) ≤ … * ((↑n + 1) * ↑z / ↑C * (a' - a) - …) + … * (… - ↑n * ↑z / ↑C * (a' - a))
    --> ⊢ ↑R * ↑C * hgt (along l) a' u' / ↑z / ↑z - ↑R * ↑C * hgt (along l) a u / ↑z / ↑z ≤ (↑n + 1) * (↑R * a' / ↑z - ↑R * a / ↑z)
    · field_simp at B ⊢; /-> B : 0 * ↑C ≤ (↑n + 1) * ↑z * (a' - a) - ↑C * (hgt (along l) a' u' - hgt (along l) a u)  ⊢ ↑C * (hgt (along l) a' u' - hgt (along l) a u) ≤ (↑n + 1) * ↑z * (a' - a) -/ linarith
    --> v2 : u' ≤ (↑n + 1) * ↑z / ↑C
    --> A : 0 ≤ hgt (along l) a' u' - hgt (along l) a u - ↑n * ↑z / ↑C * (a' - a)
    --> B : 0 ≤ (↑n + 1) * ↑z / ↑C * (a' - a) - (hgt (along l) a' u' - hgt (along l) a u)
    --> H : … * ((↑n + 1) * ↑z / ↑C - ↑n * ↑z / ↑C) ≤ … * ((↑n + 1) * ↑z / ↑C * (a' - a) - …) + … * (… - ↑n * ↑z / ↑C * (a' - a))
    --> ⊢ (long)
    · field_simp at H ⊢; /-> H : … * ↑z * (↑n + 1 - ↑n) * 2 ^ 59 ≤ ↑R * (↑((cuGame l R C).lam (n * z)) * ((↑n + 1) * ↑z * (a' - a) - ↑C * …) + ↑((cuGame l R C).lam ((n + 1) * z)) * (↑C * (hgt (along l) a' u' - hgt (along l) a u) - ↑n * ↑z * (a' - a)))  ⊢ (long) -/ linarith
  bound := by
    --> ⊢ ∀ {z n : ℕ} {a u q F : ℝ}, (∃ a_1 u_1, Con (along l) a_1 u_1 ∧ a * ↑z = ↑R * a_1 ∧ u * ↑z = ↑C * u_1 ∧ q * ↑z * ↑z = ↑R * ↑C * hgt (along l) a_1 u_1 ∧ F = 2 ^ 60 * mean l (fut (along l) a_1 u_1)) → ↑n ≤ u → a * ↑z ≤ ↑(cuGame l R C).R → F ≤ 2 * ↑((cuGame l R C).lam (n * z)) * (↑(cuGame l R C).R - a * ↑z) ∧ q * ↑z * ↑z + ↑n * ↑z * (↑(cuGame l R C).R - a * ↑z) ≤ ↑(cuGame l R C).c ∧ 0 ≤ q * ↑z * ↑z
    rintro z n α υ q _ ⟨a, u, h, ea, eu, eq, rfl⟩ u1 a1
    --> z n : ℕ;  α υ q a u : ℝ;  h : Con (along l) a u;  ea : α * ↑z = ↑R * a;  eu : υ * ↑z = ↑C * u
    --> eq : q * ↑z * ↑z = ↑R * ↑C * hgt (along l) a u;  u1 : ↑n ≤ υ;  a1 : α * ↑z ≤ ↑(cuGame l R C).R
    --> ⊢ 2 ^ 60 * mean l (fut (along l) a u) ≤ 2 * ↑((cuGame l R C).lam (n * z)) * (↑(cuGame l R C).R - α * ↑z) ∧ q * ↑z * ↑z + ↑n * ↑z * (↑(cuGame l R C).R - α * ↑z) ≤ ↑(cuGame l R C).c ∧ 0 ≤ q * ↑z * ↑z
    rw [ea, show (cuGame l R C).R = R from rfl] at a1 ⊢
    --> a1 : ↑R * a ≤ ↑R
    --> ⊢ 2 ^ 60 * mean l (fut (along l) a u) ≤ 2 * ↑((cuGame l R C).lam (n * z)) * (↑R - ↑R * a) ∧ q * ↑z * ↑z + ↑n * ↑z * (↑R - ↑R * a) ≤ ↑(cuGame l R C).c ∧ 0 ≤ q * ↑z * ↑z
    replace a1 : 0 ≤ 1 - a := by simpa [R0] using a1
    have lo : (n * z : ℕ) / C ≤ u := by push_cast; grw [u1, eu]; field_simp; rfl
    have := h.hgt
    --> this : 0 ≤ hgt (along l) a u
    rw [eq, ← mul_one_sub]
    --> ⊢ 2 ^ 60 * mean l (fut (along l) a u) ≤ 2 * ↑((cuGame l R C).lam (n * z)) * (↑R * (1 - a)) ∧ ↑R * ↑C * hgt (along l) a u + ↑n * ↑z * (↑R * (1 - a)) ≤ ↑(cuGame l R C).c ∧ 0 ≤ ↑R * ↑C * hgt (along l) a u
    refine ⟨?_, ?_, by positivity⟩
    --> ⊢ 2 ^ 60 * mean l (fut (along l) a u) ≤ 2 * ↑((cuGame l R C).lam (n * z)) * (↑R * (1 - a))
    · grw [mean_le l (g := fun x => (max x ((n * z : ℕ) / C) - (n * z : ℕ) / C) * (1 - a)) fun x => ?_, mean_mul, le_lam D L hl R0 C0]
      --> ⊢ 2 ^ 60 * (↑R * ↑((cuGame l R C).lam (n * z)) / 2 ^ 59 * (1 - a)) ≤ …
      · linarith
      --> x : ℝ  ⊢ fut (along l) a u x ≤ (max x (↑(n * z) / ↑C) - ↑(n * z) / ↑C) * (1 - a)
      grw [fut, (along_le l (le_max_right x u)).2, ← show max x u - u ≤ max x ((n * z : ℕ) / C) - (n * z : ℕ) / C by clear * - lo; grind]
      --> ⊢ along l u + (max x u - u) - along l u - (max x u - u) * a ≤ (max x u - u) * (1 - a)
      linarith
    --> ⊢ ↑R * ↑C * hgt (along l) a u + ↑n * ↑z * (↑R * (1 - a)) ≤ ↑(cuGame l R C).c
    have p := neg_le_Press (fld (umL1 l) (umL3 l) (umNu l 0 - u)) 1
    --> p : -fld (umL1 l) (umL3 l) (umNu l 0 - u) 1 ≤ Press (fld (umL1 l) (umL3 l) (umNu l 0 - u))
    have : hgt (along l) a u ≤ (2 * umKink l + umX3 l + 1) / 2 ^ 27 - u * (1 - a) := by
      grw [hgt, along, along, ← p, sub_zero, Press_umKink D hl]
      --> ⊢ u * a - -fld (umL1 l) (umL3 l) (umNu l 0 - u) 1 + (umL3 l / 2 + 5e-9) ≤ …
      simp [fld, umNu, umL3]; /-> ⊢ u * a - (umL1 l / 2 - (↑(umKink l) / 67108864 - u)) + (↑(umX3 l) / 67108864 / 2 + 5e-9) ≤ … -/ linarith [show 0 ≤ umL1 l by unfold umL1; /-> ⊢ 0 ≤ ↑(umX1 l) / 67108864 -/ positivity]
    simp only [cuGame]
    --> ⊢ ↑R * ↑C * hgt (along l) a u + ↑n * ↑z * (↑R * (1 - a)) ≤ ↑(R * C * (2 * umKink l + umX3 l + 1) / 2 ^ 27 + 1)
    grw [u1, eu, this, ← le_div]
    --> ⊢ ↑R * ↑C * ((2 * ↑(umKink l) + ↑(umX3 l) + 1) / 2 ^ 27 - u * (1 - a)) + ↑C * u * (↑R * (1 - a)) ≤ ↑(R * C * (2 * umKink l + umX3 l + 1)) / ↑(2 ^ 27)
    push_cast; /-> ⊢ … ≤ ↑R * ↑C * (2 * ↑(umKink l) + ↑(umX3 l) + 1) / 134217728 -/ linarith
  pay := by
    rintro z n g k x y α υ q _ ⟨a, u, h, ea, eu, eq, rfl⟩ e u1 u2 s hx hy
    --> z n g k x y : ℕ;  α υ q a u : ℝ;  h : Con (along l) a u;  ea : α * ↑z = ↑R * a;  eu : υ * ↑z = ↑C * u
    --> eq : q * ↑z * ↑z = ↑R * ↑C * hgt (along l) a u
    --> e : α * ↑z = ↑(cuGame l R C).R * (↑((cuGame l R C).v g) / ↑((cuGame l R C).w g));  u1 : ↑n ≤ υ
    --> u2 : υ ≤ ↑n + 1;  s : (cuGame l R C).allows g k (n * z) ((n + 1) * z) = 1;  hx : ↑x ≤ q * ↑z * ↑z
    --> hy : q * ↑z * ↑z ≤ ↑y
    --> ⊢ ↑((cuGame l R C).pay g k x y) + ∑ i ∈ Ico (g + 1) cuF, pen i ≤ ∑ i ∈ Ico g cuF, pen i
    simp only [cuGame, ea, eq, ite_eq_left_iff] at e s hx hy ⊢
    --> e : ↑R * a = ↑R * (↑(cuV l (min g cuF)) / ↑(cuW l (min g cuF)))
    --> s : ¬k = 0 → cuAllows l C g k (n * z) ((n + 1) * z) = 1;  hx : ↑x ≤ ↑R * ↑C * hgt (along l) a u
    --> hy : ↑R * ↑C * hgt (along l) a u ≤ ↑y
    --> ⊢ ↑(if g < cuF then cuPay (l * (cuF + 1) + g) k (x * 2 ^ 32 / (R * C)) (y * 2 ^ 32 / (R * C) + 1) else 0) + ∑ i ∈ Ico (g + 1) cuF, pen i ≤ ∑ i ∈ Ico g cuF, pen i
    split_ifs with hg
    swap; /-> hg : ¬g < cuF  ⊢ ↑0 + ∑ i ∈ Ico (g + 1) cuF, pen i ≤ ∑ i ∈ Ico g cuF, pen i -/ simp [not_lt.1 hg, (not_lt.1 hg).trans g.le_succ]
    --> hg : g < cuF
    --> ⊢ ↑(cuPay (l * (cuF + 1) + g) k (x * 2 ^ 32 / (R * C)) (y * 2 ^ 32 / (R * C) + 1)) + ∑ i ∈ Ico (g + 1) cuF, pen i ≤ ∑ i ∈ Ico g cuF, pen i
    obtain rfl : a = cuV l g / cuW l g := by simpa [hg.le, R0.ne'] using e
    rw [sum_eq_sum_Ico_succ_bot hg, add_le_add_iff_right]
    --> ⊢ ↑(cuPay (l * (cuF + 1) + g) k (x * 2 ^ 32 / (R * C)) (y * 2 ^ 32 / (R * C) + 1)) ≤ pen g
    have : Zone l k u := (em _).elim .inl fun e => zone_of h (s e) C0 (L.1 l hl g (by omega)).1 (by push_cast; grw [u1, eu]) (by push_cast; /-> e : ¬k = 0  ⊢ ↑C * u ≤ (↑n + 1) * ↑z -/ grw [← eu, u2])
    refine hp g hg u h _ _ _ this (Nat.cast_div_le.trans ?_) (le_trans ?_ (le_div ..)) <;> push_cast <;> field_simp <;> linarith

include D L hl p0 hp in
theorem line_le {n} (h : cuLine l n = 1) : 2 ^ 60 * mean l (fut (along l) 0 0) ≤ cuWeak l n + ∑ g ∈ range cuF, pen g := by
  simp only [cuLine] at h
  --> h : (if 0 < cuCfg 0 n l ∧ 0 < cuCfg 1 n l then cuSolve (cuGame l (cuCfg 0 n l) (cuCfg 1 n l)) (cuPlan (cuGame l (cuCfg 0 n l) (cuCfg 1 n l)) l n) (cuWeak l n) else 0) = 1
  split_ifs at h with a
  --> a : 0 < cuCfg 0 n l ∧ 0 < cuCfg 1 n l
  --> h : cuSolve (cuGame l (cuCfg 0 n l) (cuCfg 1 n l)) (cuPlan (cuGame l (cuCfg 0 n l) (cuCfg 1 n l)) l n) (cuWeak l n) = 1
  simpa using solve_le (path D L hl a.1 a.2 p0 hp) h

include D hl in
theorem sum_le_mean : ∑ k ∈ range (umK l), umW l k * Press (fld (umL1 l) (umL3 l) (umNu l k)) ≤
    mean l (fut (along l) 0 0) + (∑ k ∈ range (umK l), umMass l k : ℕ) / umScale * (umL3 l / 2 + 0.000000005) := by
  grw [← Press_umKink D hl, Nat.cast_sum, sum_div, sum_mul, mean, ← sum_add_distrib]
  --> ⊢ … ≤ ∑ x ∈ range (umK l), (umW l x * fut (along l) 0 0 (↑x / ↑(umDens l)) + ↑(umMass l x) / ↑umScale * Press (fld (umL1 l) (umL3 l) (umNu l 0)))
  refine sum_le_sum fun k _ => ?_
  --> k : ℕ;  x✝ : k ∈ range (umK l)
  --> ⊢ … ≤ umW l k * fut (along l) 0 0 (↑k / ↑(umDens l)) + ↑(umMass l k) / ↑umScale * …
  rw [fut, max_eq_left (by positivity)]
  --> ⊢ … ≤ umW l k * (along l (↑k / ↑(umDens l)) - along l 0 - (↑k / ↑(umDens l) - 0) * 0) + …
  simp [along, umNu, umW, mul_sub]

end SP.Cusp

end

section -- Cusp.Total



/-! From the pass probabilities `p J` of the jobs to the bound. -/

namespace SP.Cusp
open Finset _root_.Src Numerics Real

def Tested (J : ℕ) (X : CuClaim) (p : ℝ) : Prop :=
  if X.side = 0 then ∀ c, LeLeg (X.x1 / 2 ^ 26) (X.x3 / 2 ^ 26) (X.v / X.w) c → p ≤ exp ((X.t - c) * X.N)
  else ∀ (x y : ℕ) ν, p ≤ exp ((Press (fld (x / 2 ^ 26) (y / 2 ^ 26) ν) + ν * (X.v / X.w) + cuShift (cuLattice J) x y - cuShift (cuLattice J) X.x1 X.x3 - X.t) * X.N)

noncomputable def odds (p : ℕ → ℝ) (t : ℕ) : ℝ := (∑ s ∈ range (2 ^ 64), p (cuJob t s)) / 2 ^ 64

structure Odds (p : ℕ → ℝ) : Prop where
  ge (J) : 0 ≤ p J
  le (J) : p J ≤ 1
  point : ∀ J < cuFixed, Tested J (cuPoint J) (p J)
  type {l g k} : g < cuF + 1 → cuSite k = l * (cuF + 1) + g → if g = cuF then
    p (cuFixed + k) = 0 ∨ cuLine l (k - cuFirst (cuSite k)) = 1 else Tested (cuFixed + k) (cuType l g k) (p (cuFixed + k))
  prod : 0.99e-9 - (cuPooled : ℝ) * 1.8e-15 ≤ ∏ t ∈ range cuK, odds p t

theorem sum_mul_range {α} [AddCommMonoid α] (m n) (f : ℕ → α) : ∑ e ∈ range (m * n), f e = ∑ c ∈ range m, ∑ l ∈ range n, f (c * n + l) := by
  simpa [sums_eq] using sum_sums 0 (fun _ => n) m f

theorem sum_line (l) (f : ℕ → ℝ) : ∑ k ∈ range (cuWidth l), f (cuFirst (l * (cuF + 1)) + k) =
    ∑ g ∈ range (cuF + 1), ∑ i ∈ range (cuCount (l * (cuF + 1) + g)), f (cuFirst (l * (cuF + 1) + g) + i) := by
  have (a g : ℕ) : cuFirst (a + g) = cuFirst a + cuSums 0 (fun g => cuCount (a + g)) g := by simp [cuFirst, sums_eq, sum_range_add]
  simp only [cuWidth, add_one_mul, this, Nat.add_sub_cancel_left, sum_sums, add_assoc]

theorem site_eq {l g i} (hl : l < umL) (hg : g < cuF + 1) (hi : i < cuCount (l * (cuF + 1) + g)) :
    cuSite (cuFirst (l * (cuF + 1) + g) + i) = l * (cuF + 1) + g ∧ cuFirst (l * (cuF + 1) + g) + i < cuTypes := by
  have a : l * (cuF + 1) + g < umL * (cuF + 1) := by nlinarith only [hl, hg]
  have b : cuFirst (l * (cuF + 1) + g) + i < cuFirst (l * (cuF + 1) + g + 1) := by simpa [cuFirst, sums_succ]
  exact ⟨owner_eq (sums_mono _ _) (sums_zero ..) a ⟨le_self_add, b⟩, b.trans_le (sums_mono _ _ a)⟩

theorem leLeg_mix {s : Finset ℕ} {w x y t : ℕ → ℝ} {X Y a c : ℝ} (h : LeLeg X Y a c) (H : ∀ i ∈ s, ∀ c, LeLeg (x i) (y i) a c → c ≤ t i)
    (h0 : ∀ i ∈ s, 0 ≤ w i) (h1 : ∑ i ∈ s, w i = 1) (hx : |X| ≤ ∑ i ∈ s, w i * x i) (hy : |Y| ≤ ∑ i ∈ s, w i * y i) : c ≤ ∑ i ∈ s, w i * t i := by
  refine le_of_forall_pos_le_add fun ε e => ?_
  --> ε : ℝ;  e : 0 < ε  ⊢ c ≤ ∑ i ∈ s, w i * t i + ε
  have (i) (hi) := not_forall.1 (mt (H i hi (t i + ε)) (by simpa))
  --> this : ∀ i ∈ s, ∃ x_1, ¬t i + ε ≤ Press (fld (x i) (y i) x_1) + x_1 * a
  choose! ν hν using this
  --> ν : ℕ → ℝ;  hν : ∀ i ∈ s, ¬t i + ε ≤ Press (fld (x i) (y i) (ν i)) + ν i * a
  rw [← one_mul ε, ← h1]
  --> ⊢ c ≤ ∑ i ∈ s, w i * t i + (∑ i ∈ s, w i) * ε
  refine (h (∑ i ∈ s, w i * ν i)).trans ((add_le_add ((UM.PF_mono hx hy le_rfl).trans (fld_jensen h0 h1)) le_rfl).trans ?_)
  --> ⊢ ∑ i ∈ s, w i * Press (fld (x i) (y i) (ν i)) + (∑ i ∈ s, w i * ν i) * a ≤ …
  simp only [sum_mul, ← sum_add_distrib]
  --> ⊢ ∑ x_1 ∈ s, (w x_1 * Press (fld (x x_1) (y x_1) (ν x_1)) + w x_1 * ν x_1 * a) ≤ ∑ x ∈ s, (w x * t x + w x * ε)
  exact sum_le_sum fun i hi => by nlinarith only [hν i hi, h0 i hi]

/-- The most that the claim of point `J` can be wrong by. -/
noncomputable def excess (p : ℕ → ℝ) (J : ℕ) : ℝ := -log (p J) / cuSpec J 3

noncomputable def mix (l j : ℕ) (f : ℕ → ℝ) : ℝ := ∑ i ∈ range 3, cuShare l j i / 65536 * f (cuCorner l j i)

theorem cast_mix (l j f) : cuMix l j f = 65536 * mix l j (f ·) := by simp [cuMix, mix, sum_range_succ]; /-> ⊢ ↑(cuShare l j 0) * ↑(f (cuCorner l j 0)) + ↑(cuShare l j 1) * ↑(f (cuCorner l j 1)) + ↑(cuShare l j 2) * ↑(f (cuCorner l j 2)) = 65536 * (↑(cuShare l j 0) / 65536 * ↑(f (cuCorner l j 0)) + ↑(cuShare l j 1) / 65536 * ↑(f (cuCorner l j 1)) + ↑(cuShare l j 2) / 65536 * ↑(f (cuCorner l j 2))) -/ ring

theorem mix_le {l j} {f g : ℕ → ℝ} (h : ∀ i < 3, f (cuCorner l j i) ≤ g (cuCorner l j i)) : mix l j f ≤ mix l j g := by
  unfold mix; gcongr with i hi; /-> i : ℕ;  hi : i ∈ range 3  ⊢ f (cuCorner l j i) ≤ g (cuCorner l j i) -/ exact h i (mem_range.1 hi)

noncomputable def det (p : ℕ → ℝ) (l c k : ℕ) : ℝ := if c < cuCaps then 2 ^ 18 * mix l c (excess p) else 1 - p (cuFixed + k)

theorem lam_eq (l) : umX1 l / 2 ^ 26 = umL1 l ∧ umX3 l / 2 ^ 26 = umL3 l ∧ umX3 l / 67108864 = umL3 l := by norm_num [umL1, umL3]

theorem Con.leLeg {l a u} (h : Con (along l) a u) (a0 : 0 ≤ a) : LeLeg (umL1 l) (umL3 l) a (umL3 l / 2 + umNu l 0 * a - Cusp.hgt (along l) a u) := fun ν => by
  --> ⊢ umL3 l / 2 + umNu l 0 * a - Cusp.hgt (along l) a u ≤ Press (fld (umL1 l) (umL3 l) ν) + ν * a
  have t (ν) : umL3 l / 2 ≤ Press (fld (umL1 l) (umL3 l) ν) := (neg_le_Press _ 3).trans' (by simp [fld, neg_div])
  obtain c | c := le_total (umNu l 0) ν
  --> c : umNu l 0 ≤ ν
  · grw [c]; /-> ⊢ umL3 l / 2 + ν * a - Cusp.hgt (along l) a u ≤ Press (fld (umL1 l) (umL3 l) ν) + ν * a -/ linarith [t ν, h.hgt]
  --> c : ν ≤ umNu l 0
  have := h.2 _ (sub_nonneg.2 c)
  --> this : along l u + (umNu l 0 - ν - u) * a ≤ along l (umNu l 0 - ν)
  simp only [along, Cusp.hgt, sub_sub_cancel] at this ⊢
  --> this : Press (fld (umL1 l) (umL3 l) (umNu l 0 - u)) + (umNu l 0 - ν - u) * a ≤ Press (fld (umL1 l) (umL3 l) ν)
  --> ⊢ umL3 l / 2 + umNu l 0 * a - (u * a - Press (fld (umL1 l) (umL3 l) (umNu l 0 - u)) + Press (fld (umL1 l) (umL3 l) (umNu l 0 - 0))) ≤ …
  linarith [t (umNu l 0 - 0)]

theorem Con.bears {l g X v x y u} (h : Con (along l) (cuV l g / cuW l g) u) (z : Zone l X.zone u) (b : cuBears l g X v x y = 1) :
    let a : ℝ := cuV l g / cuW l g; let t := umL3 l / 2 + umNu l 0 * a - (0.5 - a) * (umL3 l - y / 67108864)
    LeLeg (x / 2 ^ 26) (y / 2 ^ 26) (v / cuW l g) (t - 2 * (v / cuW l g - a) * |t| - Cusp.hgt (along l) a u) := by
  obtain ⟨a, b⟩ := one_ne_zero.ite_eq_left_iff.1 b
  --> a : v = cuV l g ∨ X.side = 0 ∧ cuV l g ≤ v ∧ 2 * v = cuW l g
  --> b : x = umX1 l ∧ y = umX3 l ∨ X.side = 0 ∧ (X.zone = 1 ∧ x ≤ umX1 l ∧ y + umX1 l ≤ x + umX3 l ∨ X.zone = 2 ∧ umX1 l ≤ x ∧ y + umX1 l = x + umX3 l)
  refine to_half (fun ν => ?_) (by positivity) h.hgt ?_
  swap
  --> ⊢ ↑v / ↑(cuW l g) = ↑(cuV l g) / ↑(cuW l g) ∨ ↑(cuV l g) / ↑(cuW l g) ≤ ↑v / ↑(cuW l g) ∧ ↑v / ↑(cuW l g) = 1 / 2
  · obtain rfl | ⟨-, a, e⟩ := a
    --> b : cuBears l g X (cuV l g) x y = 1
    --> ⊢ ↑(cuV l g) / ↑(cuW l g) = ↑(cuV l g) / ↑(cuW l g) ∨ ↑(cuV l g) / ↑(cuW l g) ≤ ↑(cuV l g) / ↑(cuW l g) ∧ ↑(cuV l g) / ↑(cuW l g) = 1 / 2
    · simp
    --> a : cuV l g ≤ v;  e : 2 * v = cuW l g
    by_cases v0 : v = 0
    --> v0 : v = 0
    · simp [← e, v0]
    --> v0 : ¬v = 0
    · exact .inr ⟨by gcongr, by push_cast [← e]; /-> ⊢ ↑v / (2 * ↑v) = 1 / 2 -/ field_simp⟩
  --> ν : ℝ
  --> ⊢ umL3 l / 2 + umNu l 0 * (↑(cuV l g) / ↑(cuW l g)) - (0.5 - ↑(cuV l g) / ↑(cuW l g)) * (umL3 l - ↑y / 67108864) - Cusp.hgt (along l) (↑(cuV l g) / ↑(cuW l g)) u ≤ Press (fld (↑x / 2 ^ 26) (↑y / 2 ^ 26) ν) + ν * (↑(cuV l g) / ↑(cuW l g))
  obtain z | ⟨u0, z⟩ := z
  --> z : X.zone = 0
  · obtain ⟨rfl, rfl⟩ := b.resolve_right (by omega)
    --> b✝ : cuBears l g X v (umX1 l) (umX3 l) = 1
    --> b : umX1 l = umX1 l ∧ umX3 l = umX3 l ∨ X.side = 0 ∧ (X.zone = 1 ∧ umX1 l ≤ umX1 l ∧ umX3 l + umX1 l ≤ umX1 l + umX3 l ∨ X.zone = 2 ∧ umX1 l ≤ umX1 l ∧ umX3 l + umX1 l = umX1 l + umX3 l)
    --> ⊢ … - (0.5 - ↑(cuV l g) / ↑(cuW l g)) * (umL3 l - ↑(umX3 l) / 67108864) - … ≤ Press (fld (↑(umX1 l) / 2 ^ 26) (↑(umX3 l) / 2 ^ 26) ν) + ν * (↑(cuV l g) / ↑(cuW l g))
    simpa [lam_eq] using h.leLeg (by positivity) ν
  --> u0 : 0 < u
  --> z : X.zone = 1 ∧ umL1 l + umL3 l < 2 * (umNu l 0 - u) ∨ X.zone = 2 ∧ 2 * (umNu l 0 - u) < umL1 l + umL3 l
  refine le_trans ?_ (moved (h.touch u0) (UM.lam_nonneg l).1 ?_ ν)
  --> ⊢ … ≤ UM.PF (umL1 l) (umL3 l) (umNu l 0 - u) + (umNu l 0 - u) * (↑(cuV l g) / ↑(cuW l g)) - (1 / 2 - ↑(cuV l g) / ↑(cuW l g)) * (umL3 l - ↑y / 2 ^ 26)
  · have : -(-umL3 l / 2) ≤ along l 0 := neg_le_Press (fld _ _ _) 3
    change _ ≤ along l u + _ - _; rw [Cusp.hgt]; /-> ⊢ … - (u * (↑(cuV l g) / ↑(cuW l g)) - along l u + along l 0) ≤ along l u + … - … -/ linarith
  --> ⊢ ↑x / 2 ^ 26 = umL1 l ∧ ↑y / 2 ^ 26 = umL3 l ∨ umL1 l + umL3 l < 2 * (umNu l 0 - u) ∧ ↑x / 2 ^ 26 ≤ umL1 l ∧ ↑y / 2 ^ 26 + umL1 l ≤ ↑x / 2 ^ 26 + umL3 l ∨ 2 * (umNu l 0 - u) < umL1 l + umL3 l ∧ umL1 l ≤ ↑x / 2 ^ 26 ∧ ↑y / 2 ^ 26 + umL1 l = ↑x / 2 ^ 26 + umL3 l
  refine b.imp (by simp +contextual [lam_eq]) fun b => z.imp (fun z => ⟨z.2, ?_⟩) fun z => ⟨z.2, ?_⟩
  --> b : X.side = 0 ∧ (X.zone = 1 ∧ x ≤ umX1 l ∧ y + umX1 l ≤ x + umX3 l ∨ X.zone = 2 ∧ umX1 l ≤ x ∧ y + umX1 l = x + umX3 l)
  --> z : X.zone = 1 ∧ umL1 l + umL3 l < 2 * (umNu l 0 - u)
  --> ⊢ ↑x / 2 ^ 26 ≤ umL1 l ∧ ↑y / 2 ^ 26 + umL1 l ≤ ↑x / 2 ^ 26 + umL3 l
  all_goals rw [← (lam_eq l).1, ← (lam_eq l).2.1]; field_simp; norm_cast; omega

theorem det_le (L : Cusp.Line.Facts) {q : ℝ} {n : ℕ} (q1 : q ≤ 1) (h : q ≤ exp (-(n / 2 ^ 32))) : cuDet (min (n / 2 ^ 22) 10000) ≤ 16384 * (1 - q) := by
  obtain e | e := L.2.1 (min (n / 2 ^ 22) 10000) (by omega)
  --> e : cuDet (min (n / 2 ^ 22) 10000) = 0
  · rw [e]; /-> ⊢ ↑0 ≤ 16384 * (1 - q) -/ simpa
  --> e : ↑(cuDet (min (n / 2 ^ 22) 10000)) / 16384 ≤ 1 - rexp (-(↑(min (n / 2 ^ 22) 10000) / 1024))
  generalize cuDet _ = d at e
  --> d : ℕ;  e : ↑d / 16384 ≤ 1 - rexp (-(↑(min (n / 2 ^ 22) 10000) / 1024))  ⊢ ↑d ≤ 16384 * (1 - q)
  grw [min_le_left, Nat.cast_div_le, div_div] at e
  --> e : ↑d / 16384 ≤ 1 - rexp (-(↑n / (↑(2 ^ 22) * 1024)))
  norm_num at e h; /-> e : ↑d / 16384 ≤ 1 - rexp (-(↑n / 4294967296));  h : q ≤ rexp (-(↑n / 4294967296)) -/ linarith

variable {p : ℕ → ℝ} (O : Odds p)
include O

theorem Odds.excess0 (J) : 0 ≤ excess p J := div_nonneg (neg_nonneg.2 (log_nonpos (O.ge J) (O.le J))) (by simp)

theorem Odds.budget : (∀ t < cuK, 0 < odds p t ∧ odds p t ≤ 1) ∧ (∀ J < cuFixed, 0 < cuNet J 2 → 0 < p J) ∧ -21 ≤ log (0.99e-9 - cuPooled * 1.8e-15) ∧
    ∑ J ∈ range cuFixed, cuPower J * excess p J ≤ ∑ t ∈ range cuRandom, log (odds p (cuSure + t)) - log (0.99e-9 - cuPooled * 1.8e-15) := by
  have a : exp (-21) ≤ 0.99e-9 - cuPooled * 1.8e-15 := by
    grw [cuPooled, min_le_right, show (-21 : ℝ) = (21 : ℕ) * -1 by simp, exp_nat_mul, exp_neg_one_lt_d9.le]; /-> ⊢ 0.3678794412 ^ 21 ≤ 99e-11 - ↑30000 * 18e-16 -/ norm_num
  have a0 := (exp_pos _).trans_le a
  --> a0 : 0 < 99e-11 - ↑cuPooled * 18e-16
  have ne := prod_ne_zero_iff.1 (a0.trans_le O.prod).ne'
  --> ne : ∀ a ∈ range cuK, odds p a ≠ 0
  have b (t ht) : 0 < odds p t := (ne t (mem_range.2 ht)).lt_of_le' (div_nonneg (sum_nonneg fun _ _ => O.ge _) (by simp))
  have e {J i} (hJ : J < cuFixed) (hi : i < cuNet J 2) : cuRepeats J + i < cuK ∧ odds p (cuRepeats J + i) = p J := by
    have : cuRepeats J + i < cuSure := lt_of_lt_of_le (b := cuRepeats (J + 1)) (by simpa [cuRepeats, sums_succ]) (sums_mono _ _ hJ)
    refine ⟨this.trans_le le_self_add, ?_⟩
    --> ⊢ odds p (cuRepeats J + i) = p J
    simp only [odds, cuJob, this, if_true, sum_const, card_range, nsmul_eq_mul]
    --> ⊢ ↑(2 ^ 64) * p (cuFind cuFixed cuRepeats (cuRepeats J + i)) / 2 ^ 64 = p J
    rw [cuRepeats, find_sums hJ hi]; /-> ⊢ ↑(2 ^ 64) * p J / 2 ^ 64 = p J -/ norm_num
  refine ⟨fun t ht => ⟨b t ht, ?_⟩, fun J hJ hi => (e hJ hi).2 ▸ b _ (e hJ hi).1, (le_log_iff_exp_le a0).2 a, ?_⟩
  --> t : ℕ;  ht : t < cuK  ⊢ odds p t ≤ 1
  · grw [odds, sum_le_card_nsmul _ _ 1 fun _ _ => O.le _, card_range, nsmul_eq_mul]; /-> ⊢ ↑(2 ^ 64) * 1 / 2 ^ 64 ≤ 1 -/ norm_num
  --> ⊢ ∑ J ∈ range cuFixed, ↑(cuPower J) * excess p J ≤ ∑ t ∈ range cuRandom, log (odds p (cuSure + t)) - log (99e-11 - ↑cuPooled * 18e-16)
  grw [log_le_log a0 O.prod, log_prod ne, cuK, sum_range_add, sub_add_cancel_right, cuSure, cuRepeats, sum_sums, ← cuRepeats, ← sum_neg_distrib]
  --> ⊢ … ≤ ∑ x ∈ range cuFixed, -∑ y ∈ range (cuNet x 2), log (odds p (cuRepeats x + y))
  refine sum_le_sum fun J hJ => ?_
  --> J : ℕ;  hJ : J ∈ range cuFixed
  --> ⊢ ↑(cuPower J) * excess p J ≤ -∑ y ∈ range (cuNet J 2), log (odds p (cuRepeats J + y))
  rw [sum_congr rfl fun i hi => congrArg log (e (mem_range.1 hJ) (mem_range.1 hi)).2]
  --> ⊢ ↑(cuPower J) * excess p J ≤ -∑ i ∈ range (cuNet J 2), log (p J)
  by_cases h : cuSpec J 3 = 0 <;> simp [cuPower, excess, h]
  --> h : cuSpec J 3 = 0  ⊢ ↑(cuNet J 2) * log (p J) ≤ 0
  · exact mul_nonpos_of_nonneg_of_nonpos (by simp) (log_nonpos (O.ge J) (O.le J))
  --> h : ¬cuSpec J 3 = 0
  --> ⊢ ↑(cuNet J 2) * ↑(cuSpec J 3) * (-log (p J) / ↑(cuSpec J 3)) ≤ -(↑(cuNet J 2) * log (p J))
  · field_simp; /-> ⊢ -(↑(cuNet J 2) * log (p J)) ≤ -(↑(cuNet J 2) * log (p J)) -/ rfl

theorem Odds.net {J} (hJ : J < cuFixed) (h : 0 < cuPower J) :
    Tested J (cuPoint J) (p J) ∧ excess p J ≤ (21 * 2 ^ 32 / cuPower J + 1 : ℕ) / 2 ^ 32 ∧ ∀ x, p J ≤ exp (x * cuSpec J 3) → -x ≤ excess p J := by
  obtain ⟨a, b, c, d⟩ := O.budget
  --> a : ∀ t < cuK, 0 < odds p t ∧ odds p t ≤ 1;  b : ∀ J < cuFixed, 0 < cuNet J 2 → 0 < p J
  --> c : -21 ≤ log (99e-11 - ↑cuPooled * 18e-16)
  --> d : ∑ J ∈ range cuFixed, ↑(cuPower J) * excess p J ≤ ∑ t ∈ range cuRandom, log (odds p (cuSure + t)) - log (99e-11 - ↑cuPooled * 18e-16)
  obtain ⟨r0, N0⟩ := CanonicallyOrderedAdd.mul_pos.1 h
  --> r0 : 0 < cuNet J 2;  N0 : 0 < cuSpec J 3
  refine ⟨O.point J hJ, ?_, fun x l => ?_⟩
  --> ⊢ excess p J ≤ ↑(21 * 2 ^ 32 / cuPower J + 1) / 2 ^ 32
  · grw [← single_le_sum (fun J _ => mul_nonneg (cuPower J).cast_nonneg (O.excess0 J)) (mem_range.2 hJ), ← c,
      sum_nonpos fun t ht => (a (cuSure + t) (Nat.add_lt_add_left (mem_range.1 ht) _)).elim (log_nonpos ·.le)] at d
    --> d : ↑(cuPower J) * excess p J ≤ 0 - -21
    grw [← le_div]; push_cast; field_simp; /-> ⊢ excess p J * ↑(cuPower J) * 2 ^ 32 ≤ 90194313216 -/ linarith
  --> x : ℝ;  l : p J ≤ rexp (x * ↑(cuSpec J 3))
  · grw [excess, (log_le_iff_le_exp (b J hJ r0)).2 l]; field_simp; /-> ⊢ -x ≤ -x -/ rfl

theorem Odds.hinge {l j X} (h : cuHinge l j X = 1) : 2 ^ 32 * mix l j (excess p) ≤ X.N ∧
    if X.side = 0 then ∀ c, LeLeg (X.x1 / 2 ^ 26) (X.x3 / 2 ^ 26) (X.v / X.w) c → c ≤ X.t + mix l j (excess p)
    else ∀ ν, X.t - (Press (fld (X.x1 / 2 ^ 26) (X.x3 / 2 ^ 26) ν) + ν * (X.v / X.w)) ≤ mix l j (excess p) := by
  simp only [cuHinge, one_ne_zero.ite_eq_left_iff] at h
  obtain ⟨a, h1, b, s, m⟩ := h
  --> a : ∀ i < 3, cuCorner l j i < cuFixed ∧ (cuPoint (cuCorner l j i)).side = X.side ∧ (cuPoint (cuCorner l j i)).v = X.v ∧ (cuPoint (cuCorner l j i)).w = X.w ∧ 0 < cuPower (cuCorner l j i)
  --> h1 : (cuMix l j fun J => 1) = 65536
  --> b : (cuMix l j fun J => 21 * 2 ^ 32 / cuPower J + 1) ≤ 65536 * X.N
  --> s : 0 ≤ ∑ x ∈ range 3, ↑(cuShare l j x) * if X.side = 0 then X.t - (cuPoint (cuCorner l j x)).t else (cuPoint (cuCorner l j x)).t + cuShift (cuLattice (cuCorner l j x)) (cuPoint (cuCorner l j x)).x1 (cuPoint (cuCorner l j x)).x3 - cuShift (cuLattice (cuCorner l j x)) X.x1 X.x3 - X.t
  --> m : X.side ≠ 0 ∨ (65536 * X.x1 ≤ cuMix l j fun J => cuX J 0) ∧ 65536 * X.x3 ≤ cuMix l j fun J => cuX J 1
  have N (i hi) := O.net (a i hi).1 (a i hi).2.2.2.2
  --> N : ∀ i < 3, Tested (cuCorner l j i) (cuPoint (cuCorner l j i)) (p (cuCorner l j i)) ∧ excess p (cuCorner l j i) ≤ ↑(21 * 2 ^ 32 / cuPower (cuCorner l j i) + 1) / 2 ^ 32 ∧ ∀ (x : ℝ), p (cuCorner l j i) ≤ rexp (x * ↑(cuSpec (cuCorner l j i) 3)) → -x ≤ excess p (cuCorner l j i)
  simp only [← Nat.cast_le (α := ℝ), ← Nat.cast_inj (R := ℝ), cast_mix, Nat.cast_mul, Nat.cast_one, Nat.cast_ofNat] at h1 b m
  --> h1 : (65536 * mix l j fun x => 1) = 65536
  --> b : (65536 * mix l j fun x => ↑(21 * 2 ^ 32 / cuPower x + 1)) ≤ 65536 * ↑X.N
  --> m : X.side ≠ 0 ∨ (65536 * ↑X.x1 ≤ 65536 * mix l j fun x => ↑(cuX x 0)) ∧ 65536 * ↑X.x3 ≤ 65536 * mix l j fun x => ↑(cuX x 1)
  have lin (x : ℝ) := congrArg (· * x) h1
  --> lin : ∀ (x : ℝ), (65536 * mix l j fun x => 1) * x = 65536 * x
  constructor
  --> ⊢ 2 ^ 32 * mix l j (excess p) ≤ ↑X.N
  · grw [mix_le (g := fun J => (21 * 2 ^ 32 / cuPower J + 1 : ℕ) / 2 ^ 32) fun i hi => (N i hi).2.1]
    --> ⊢ (2 ^ 32 * mix l j fun J => ↑(21 * 2 ^ 32 / cuPower J + 1) / 2 ^ 32) ≤ ↑X.N
    simp only [mix, sum_range_succ, sum_range_zero] at b ⊢; linarith
  --> ⊢ if X.side = 0 then ∀ (c : ℝ), LeLeg (↑X.x1 / 2 ^ 26) (↑X.x3 / 2 ^ 26) (↑X.v / ↑X.w) c → c ≤ X.t + mix l j (excess p) else ∀ (ν : ℝ), X.t - (Press (fld (↑X.x1 / 2 ^ 26) (↑X.x3 / 2 ^ 26) ν) + ν * (↑X.v / ↑X.w)) ≤ mix l j (excess p)
  split_ifs at s ⊢ with e
  --> e : X.side = 0;  s : 0 ≤ ∑ x ∈ range 3, ↑(cuShare l j x) * (X.t - (cuPoint (cuCorner l j x)).t)
  --> ⊢ ∀ (c : ℝ), LeLeg (↑X.x1 / 2 ^ 26) (↑X.x3 / 2 ^ 26) (↑X.v / ↑X.w) c → c ≤ X.t + mix l j (excess p)
  · replace m := m.resolve_left (by simpa)
    --> m : (65536 * ↑X.x1 ≤ 65536 * mix l j fun x => ↑(cuX x 0)) ∧ 65536 * ↑X.x3 ≤ 65536 * mix l j fun x => ↑(cuX x 1)
    refine fun c l' => (leLeg_mix (s := range 3) (w := fun i => cuShare l j i / 65536) (x := fun i => cuX (cuCorner l j i) 0 / 2 ^ 26)
      (y := fun i => cuX (cuCorner l j i) 1 / 2 ^ 26) (t := fun i => (cuPoint (cuCorner l j i)).t + excess p (cuCorner l j i))
      l' (fun i hi c h => ?_) (fun _ _ => by positivity) ?_ ?_ ?_).trans ?_
    --> c✝ : ℝ;  l' : LeLeg (↑X.x1 / 2 ^ 26) (↑X.x3 / 2 ^ 26) (↑X.v / ↑X.w) c✝;  i : ℕ;  hi : i ∈ range 3
    --> c : ℝ
    --> h : LeLeg (↑(cuX (cuCorner l j i) 0) / 2 ^ 26) (↑(cuX (cuCorner l j i) 1) / 2 ^ 26) (↑X.v / ↑X.w) c
    --> ⊢ c ≤ (cuPoint (cuCorner l j i)).t + excess p (cuCorner l j i)
    · rw [mem_range] at hi
      --> hi : i < 3
      obtain ⟨t, -, o⟩ := N i hi
      --> t : Tested (cuCorner l j i) (cuPoint (cuCorner l j i)) (p (cuCorner l j i))
      --> o : ∀ (x : ℝ), p (cuCorner l j i) ≤ rexp (x * ↑(cuSpec (cuCorner l j i) 3)) → -x ≤ excess p (cuCorner l j i)
      simp only [Tested, a i hi, e, if_true] at t
      --> t : ∀ (c : ℝ), LeLeg (↑(cuPoint (cuCorner l j i)).x1 / 2 ^ 26) (↑(cuPoint (cuCorner l j i)).x3 / 2 ^ 26) (↑X.v / ↑X.w) c → p (cuCorner l j i) ≤ rexp (((cuPoint (cuCorner l j i)).t - c) * ↑(cuPoint (cuCorner l j i)).N)
      linarith only [o _ (t c h)]
    --> c : ℝ;  l' : LeLeg (↑X.x1 / 2 ^ 26) (↑X.x3 / 2 ^ 26) (↑X.v / ↑X.w) c
    --> ⊢ ∑ i ∈ range 3, ↑(cuShare l j i) / 65536 = 1
    all_goals have := lin X.t; simp [mix, sum_range_succ, abs_div, -mul_eq_mul_right_iff] at h1 m s this ⊢; linarith only [h1, m, s, this]
  --> e : ¬X.side = 0;  s : 0 ≤ ∑ x ∈ range 3, ↑(cuShare l j x) * (… - X.t)
  --> ⊢ ∀ (ν : ℝ), X.t - (Press (fld (↑X.x1 / 2 ^ 26) (↑X.x3 / 2 ^ 26) ν) + ν * (↑X.v / ↑X.w)) ≤ mix l j (excess p)
  intro ν
  --> ν : ℝ
  set P := Press _ + _ with eP
  --> ⊢ X.t - P ≤ mix l j (excess p)
  grw [← mix_le (f := fun J => (cuPoint J).t + cuShift (cuLattice J) (cuPoint J).x1 (cuPoint J).x3 - cuShift (cuLattice J) X.x1 X.x3 - P) (g := excess p) fun i hi => ?_]
  --> ⊢ X.t - P ≤ mix l j fun J => (cuPoint J).t + cuShift (cuLattice J) (cuPoint J).x1 (cuPoint J).x3 - cuShift (cuLattice J) X.x1 X.x3 - P
  · have := lin (X.t - P); simp only [mix, sum_range_succ, sum_range_zero] at s this ⊢; /-> this : 65536 * (0 + ↑(cuShare l j 0) / 65536 * 1 + ↑(cuShare l j 1) / 65536 * 1 + ↑(cuShare l j 2) / 65536 * 1) * (X.t - P) = 65536 * (X.t - P)  ⊢ (long) -/ linarith only [s, this]
  --> i : ℕ;  hi : i < 3
  --> ⊢ (cuPoint (cuCorner l j i)).t + cuShift (cuLattice (cuCorner l j i)) (cuPoint (cuCorner l j i)).x1 (cuPoint (cuCorner l j i)).x3 - cuShift (cuLattice (cuCorner l j i)) X.x1 X.x3 - P ≤ excess p (cuCorner l j i)
  obtain ⟨t, -, o⟩ := N i hi
  --> t : Tested (cuCorner l j i) (cuPoint (cuCorner l j i)) (p (cuCorner l j i))
  --> o : ∀ (x : ℝ), p (cuCorner l j i) ≤ rexp (x * ↑(cuSpec (cuCorner l j i) 3)) → -x ≤ excess p (cuCorner l j i)
  simp only [Tested, a i hi, e, if_false] at t
  --> t : ∀ (x y : ℕ) (ν : ℝ), p (cuCorner l j i) ≤ rexp ((Press (fld (↑x / 2 ^ 26) (↑y / 2 ^ 26) ν) + ν * (↑X.v / ↑X.w) + cuShift (cuLattice (cuCorner l j i)) x y - cuShift (cuLattice (cuCorner l j i)) (cuPoint (cuCorner l j i)).x1 (cuPoint (cuCorner l j i)).x3 - (cuPoint (cuCorner l j i)).t) * ↑(cuPoint (cuCorner l j i)).N)
  linarith only [o _ (t X.x1 X.x3 ν), eP]

theorem Odds.det0 (l c k) : 0 ≤ det p l c k := by
  unfold det mix
  --> ⊢ 0 ≤ if c < cuCaps then 2 ^ 18 * ∑ i ∈ range 3, ↑(cuShare l c i) / 65536 * excess p (cuCorner l c i) else 1 - p (cuFixed + k)
  split
  --> h✝ : c < cuCaps  ⊢ 0 ≤ 2 ^ 18 * ∑ i ∈ range 3, ↑(cuShare l c i) / 65536 * excess p (cuCorner l c i)
  exacts [mul_nonneg (by simp) (sum_nonneg fun _ _ => mul_nonneg (by positivity) (O.excess0 _)), sub_nonneg.2 (O.le _)]

variable (S : Cusp.Slots.Facts)
include S

theorem Odds.hinges : ∑ j ∈ range cuCaps, ∑ l ∈ range umL, cuHeap l j * (2 ^ 18 * mix l j (excess p)) ≤ cuKappa * ∑ J ∈ range cuFixed, cuPower J * excess p J := by
  simp only [mul_sum, ← mul_assoc, ← Nat.cast_mul]
  --> ⊢ ∑ x ∈ range cuCaps, ∑ x_1 ∈ range umL, ↑(cuHeap x_1 x) * 2 ^ 18 * mix x_1 x (excess p) ≤ ∑ x ∈ range cuFixed, ↑(cuKappa * cuPower x) * excess p x
  refine le_trans ?_ (sum_le_sum fun J h => mul_le_mul_of_nonneg_right (Nat.cast_le.2 (S.2.2.1 J (mem_range.1 h))) (O.excess0 _))
  --> ⊢ … ≤ ∑ i ∈ range cuFixed, ↑(4 * ∑ l ∈ range umL, ∑ j ∈ range cuCaps, (cuMix l j fun I => if I = i then 1 else 0) * cuHeap l j) * excess p i
  push_cast [mul_sum, sum_mul, cuMix, mix]
  --> ⊢ ∑ x ∈ range cuCaps, ∑ x_1 ∈ range umL, ∑ i ∈ range 3, ↑(cuHeap x_1 x) * 2 ^ 18 * (↑(cuShare x_1 x i) / 65536 * excess p (cuCorner x_1 x i)) ≤ ∑ x ∈ range cuFixed, ∑ x_1 ∈ range umL, ∑ x_2 ∈ range cuCaps, ∑ i ∈ range 3, 4 * ((↑(cuShare x_1 x_2 i) * if cuCorner x_1 x_2 i = x then 1 else 0) * ↑(cuHeap x_1 x_2)) * excess p x
  simp only [sum_comm (s := range cuFixed) (t := range _)]
  --> ⊢ … ≤ ∑ x ∈ range umL, ∑ x_1 ∈ range cuCaps, ∑ y ∈ range 3, ∑ x_2 ∈ range cuFixed, 4 * ((↑(cuShare x x_1 y) * if cuCorner x x_1 y = x_2 then 1 else 0) * ↑(cuHeap x x_1)) * excess p x_2
  rw [sum_comm]
  --> ⊢ ∑ y ∈ range umL, ∑ x ∈ range cuCaps, ∑ i ∈ range 3, ↑(cuHeap y x) * 2 ^ 18 * (↑(cuShare y x i) / 65536 * excess p (cuCorner y x i)) ≤ …
  gcongr with l hl j hj i hi
  --> l : ℕ;  hl : l ∈ range umL;  j : ℕ;  hj : j ∈ range cuCaps;  i : ℕ;  hi : i ∈ range 3
  --> ⊢ ↑(cuHeap l j) * 2 ^ 18 * (↑(cuShare l j i) / 65536 * excess p (cuCorner l j i)) ≤ ∑ x ∈ range cuFixed, 4 * ((↑(cuShare l j i) * if cuCorner l j i = x then 1 else 0) * ↑(cuHeap l j)) * excess p x
  rw [mem_range] at hj hl hi
  --> hl : l < umL;  hj : j < cuCaps;  hi : i < 3
  simp [S.2.1 l hl j hj i hi]
  --> ⊢ … ≤ 4 * (↑(cuShare l j i) * ↑(cuHeap l j)) * excess p (cuCorner l j i)
  linarith

theorem Odds.drawn : ∑ c ∈ range cuClasses, ∑ l ∈ range umL, ∑ k ∈ range (cuWidth l), cuRates (cuCaps + c) l k * (1 - p (cuFixed + (cuFirst (l * (cuF + 1)) + k))) ≤
    ∑ t ∈ range cuRandom, (2 ^ 64 / cuDiv t - cuKappa * (1 + log (2 ^ 64 / cuDiv t / cuKappa))) - cuKappa * ∑ t ∈ range cuRandom, log (odds p (cuSure + t)) := by
  let F (x) := 1 - p (cuFixed + cuPick (x % cuHeaps (cuClasses * umL)))
  have sub {m n} (h : m ≤ n) (f : ℕ → ℕ) : ∑ x ∈ range m, F (f x) ≤ ∑ x ∈ range n, F (f x) :=
    sum_le_sum_of_subset_of_nonneg (range_mono h) fun _ _ _ => sub_nonneg.2 (O.le _)
  refine Eq.trans_le ?_ ((sub S.2.2.2.1.1 id).trans ?_)
  --> ⊢ … = ∑ x ∈ range (cuHeaps (cuClasses * umL)), F (id x)
  · rw [sum_congr rfl fun x hx => show F (id x) = 1 - p (cuFixed + cuPick x) by simp only [F, id, Nat.mod_eq_of_lt (mem_range.1 hx : _ < cuHeaps (cuClasses * umL))],
      cuHeaps, sum_sums, sum_mul_range]
    --> ⊢ … = ∑ c ∈ range cuClasses, ∑ l ∈ range umL, ∑ y ∈ range (cuHeap ((c * umL + l) % umL) (cuCaps + (c * umL + l) / umL)), (1 - p (cuFixed + cuPick (cuSums (cuClasses * umL) (fun e => cuHeap (e % umL) (cuCaps + e / umL)) (c * umL + l) + y)))
    refine sum_congr rfl fun c hc => sum_congr rfl fun l hl => ?_
    --> c : ℕ;  hc : c ∈ range cuClasses;  l : ℕ;  hl : l ∈ range umL
    --> ⊢ ∑ k ∈ range (cuWidth l), ↑(cuRates (cuCaps + c) l k) * (1 - p (cuFixed + (cuFirst (l * (cuF + 1)) + k))) = ∑ y ∈ range (cuHeap ((c * umL + l) % umL) (cuCaps + (c * umL + l) / umL)), (1 - p (cuFixed + cuPick (cuSums (cuClasses * umL) (fun e => cuHeap (e % umL) (cuCaps + e / umL)) (c * umL + l) + y)))
    rw [mem_range] at hc hl
    --> hc : c < cuClasses;  hl : l < umL
    have e := (Nat.div_mod_unique hl.pos (a := c * umL + l) (d := c)).2 ⟨by ring, hl⟩
    --> e : (c * umL + l) / umL = c ∧ (c * umL + l) % umL = l
    have f {x} := @find_sums (cuClasses * umL) (c * umL + l) x (fun e => cuHeap (e % umL) (cuCaps + e / umL)) (by nlinarith only [hc, hl])
    --> f : ∀ {x : ℕ}, x < cuHeap ((c * umL + l) % umL) (cuCaps + (c * umL + l) / umL) → cuFind (cuClasses * umL) (cuSums (cuClasses * umL) fun e => cuHeap (e % umL) (cuCaps + e / umL)) (cuSums (cuClasses * umL) (fun e => cuHeap (e % umL) (cuCaps + e / umL)) (c * umL + l) + x) = c * umL + l
    simp only [e] at f
    --> f : ∀ {x : ℕ}, x < cuHeap l (cuCaps + c) → …
    simp +contextual only [e, cuPick, cuHeaps, f, ← mem_range]
    --> ⊢ … = ∑ x ∈ range (cuHeap l (cuCaps + c)), (1 - p (cuFixed + (cuFirst (l * (cuF + 1)) + cuFind (cuWidth l) (cuSums (cuWidth l) (cuRates (cuCaps + c) l)) (… + x - cuSums (cuClasses * umL) (fun e => cuHeap (e % umL) (cuCaps + e / umL)) (c * umL + l)))))
    rw [cuHeap, ← sums_eq (cuWidth l), sum_sums]
    --> ⊢ … = ∑ i ∈ range (cuWidth l), ∑ y ∈ range (cuRates (cuCaps + c) l i), (1 - p (cuFixed + (cuFirst (l * (cuF + 1)) + cuFind (cuWidth l) … (… + (cuSums (cuWidth l) (cuRates (cuCaps + c) l) i + y) - …))))
    refine sum_congr rfl fun k hk => ?_
    --> k : ℕ;  hk : k ∈ range (cuWidth l)
    --> ⊢ … = ∑ y ∈ range (cuRates (cuCaps + c) l k), (1 - p (cuFixed + (cuFirst (l * (cuF + 1)) + cuFind (cuWidth l) … (… + (cuSums (cuWidth l) (cuRates (cuCaps + c) l) k + y) - …))))
    simp +contextual only [Nat.add_sub_cancel_left, find_sums, ← mem_range, hk, sum_const, card_range, nsmul_eq_mul]
  --> ⊢ ∑ x ∈ range (cuEnds cuRandom), F (id x) ≤ …
  rw [cuEnds, sum_sums, ← cuEnds, mul_sum, ← sum_sub_distrib]
  --> ⊢ ∑ i ∈ range cuRandom, ∑ y ∈ range ((2 ^ 64 - 1) / cuDiv i), F (id (cuEnds i + y)) ≤ ∑ x ∈ range cuRandom, (2 ^ 64 / ↑(cuDiv x) - ↑cuKappa * (1 + log (2 ^ 64 / ↑(cuDiv x) / ↑cuKappa)) - ↑cuKappa * log (odds p (cuSure + x)))
  refine sum_le_sum fun t ht => ?_
  --> t : ℕ;  ht : t ∈ range cuRandom
  --> ⊢ ∑ y ∈ range ((2 ^ 64 - 1) / cuDiv t), F (id (cuEnds t + y)) ≤ 2 ^ 64 / ↑(cuDiv t) - ↑cuKappa * (1 + log (2 ^ 64 / ↑(cuDiv t) / ↑cuKappa)) - ↑cuKappa * log (odds p (cuSure + t))
  rw [mem_range] at ht
  --> ht : t < cuRandom
  have d0 := S.2.2.2.1.2 t ht
  --> d0 : 0 < cuDiv t
  have o0 := (O.budget.1 (cuSure + t) (Nat.add_lt_add_left ht _)).1
  --> o0 : 0 < odds p (cuSure + t)
  have k0 : 0 < cuKappa := Nat.succ_pos _
  have a := (sub ((Nat.div_mul_le_self (2 ^ 64 - 1) (cuDiv t)).trans tsub_le_self) (cuEnds t + · / cuDiv t)).trans_eq (c := 2 ^ 64 * (1 - odds p (cuSure + t)))
    (by simp [-Nat.reducePow, F, odds, cuJob]; /-> ⊢ 2 ^ 64 - ∑ x ∈ range (2 ^ 64), p (cuFixed + cuPick ((cuEnds t + x / cuDiv t) % cuHeaps (cuClasses * umL))) = 2 ^ 64 * (1 - (∑ x ∈ range (2 ^ 64), p (cuFixed + cuPick ((cuEnds t + x / cuDiv t) % cuHeaps (cuClasses * umL)))) / 2 ^ 64) -/ ring)
  --> a : ∑ x ∈ range ((2 ^ 64 - 1) / cuDiv t * cuDiv t), F (cuEnds t + x / cuDiv t) ≤ 2 ^ 64 * (1 - odds p (cuSure + t))
  rw [sum_mul_range] at a
  --> a : ∑ c ∈ range ((2 ^ 64 - 1) / cuDiv t), ∑ l ∈ range (cuDiv t), F (cuEnds t + (c * cuDiv t + l) / cuDiv t) ≤ 2 ^ 64 * (1 - odds p (cuSure + t))
  simp +contextual only [mul_comm _ (cuDiv t), Nat.mul_add_div d0, Nat.div_eq_of_lt, ← mem_range, add_zero, sum_const, card_range, nsmul_eq_mul, ← mul_sum] at a
  --> a : ↑(cuDiv t) * ∑ i ∈ range ((2 ^ 64 - 1) / cuDiv t), F (cuEnds t + i) ≤ 2 ^ 64 * (1 - odds p (cuSure + t))
  have b := log_le_sub_one_of_pos (x := 2 ^ 64 / cuDiv t / cuKappa * odds p (cuSure + t)) (by positivity)
  --> b : log (2 ^ 64 / ↑(cuDiv t) / ↑cuKappa * odds p (cuSure + t)) ≤ 2 ^ 64 / ↑(cuDiv t) / ↑cuKappa * odds p (cuSure + t) - 1
  rw [log_mul (by positivity) o0.ne', ← le_sub_iff_add_le] at b
  --> b : log (2 ^ 64 / ↑(cuDiv t) / ↑cuKappa) ≤ … - log (odds p (cuSure + t))
  refine ((le_div_iff₀' (by simpa)).2 a).trans ?_
  --> ⊢ 2 ^ 64 * (1 - odds p (cuSure + t)) / ↑(cuDiv t) ≤ …
  grw [b]; field_simp; /-> ⊢ 2 ^ 64 * (1 - odds p (cuSure + t)) ≤ 2 ^ 64 - (↑(cuDiv t) * ↑cuKappa + (2 ^ 64 * odds p (cuSure + t) - ↑(cuDiv t) * ↑cuKappa - ↑(cuDiv t) * ↑cuKappa * log (odds p (cuSure + t)))) - ↑(cuDiv t) * ↑cuKappa * log (odds p (cuSure + t)) -/ linarith

variable (D : UMacro.Data.Facts) (L : Cusp.Line.Facts)
include D L

theorem Odds.fine {l g k z x y : ℕ} {u} (hl : l < umL) (hg : g < cuF) (e : cuSite k = l * (cuF + 1) + g ∧ k < cuTypes) (h : Con (along l) (cuV l g / cuW l g) u)
    (Z : Zone l z u) (hx : x ≤ 2 ^ 32 * hgt (along l) (cuV l g / cuW l g) u) (hy : 2 ^ 32 * hgt (along l) (cuV l g / cuW l g) u ≤ y) :
    cuFine k z x y ≤ (cuRate k).r * (16384 * det p l (cuRule k).kind k) := by
  have := O.det0 l (cuRule k).kind k
  --> this : 0 ≤ det p l (cuRule k).kind k
  obtain ⟨-, B, H⟩ := one_ne_zero.ite_eq_left_iff.1 (S.1 k e.2)
  --> B : cuBears (cuSite k / (cuF + 1)) (cuSite k % (cuF + 1)) (cuFixed + k, cuRule k).2 (cuSpec (cuFixed + k, cuRule k).1 0) (cuX (cuFixed + k, cuRule k).1 0) (cuX (cuFixed + k, cuRule k).1 1) = 1
  --> H : cuCaps ≤ (cuFixed + k, cuRule k).2.kind ∨ cuSite k % (cuF + 1) ≠ cuF ∧ cuHinge (cuSite k / (cuF + 1)) (cuFixed + k, cuRule k).2.kind (cuType (cuSite k / (cuF + 1)) (cuSite k % (cuF + 1)) k) = 1
  have b := (if_neg hg.ne).mp (O.type (by omega) e.1)
  --> b : Tested (cuFixed + k) (cuType l g k) (p (cuFixed + k))
  replace e := (Nat.div_mod_unique cuF.add_one_pos (a := cuSite k) (d := l) (c := g)).2 ⟨by rw [e.1]; ring, by omega⟩
  --> e : cuSite k / (cuF + 1) = l ∧ cuSite k % (cuF + 1) = g
  rw [e.1, e.2] at B H
  --> B : cuBears l g (cuFixed + k, cuRule k).2 … (cuX (cuFixed + k, cuRule k).1 0) (cuX (cuFixed + k, cuRule k).1 1) = 1
  --> H : … ∨ g ≠ cuF ∧ cuHinge l (cuFixed + k, cuRule k).2.kind (cuType l g k) = 1
  unfold cuType at b H; unfold cuFine
  --> ⊢ ↑(have X := cuRule k; have e := if X.side = 0 then X.q - y else x - X.q; have fine := fun Y => if X.kind < cuCaps then if e ≤ Y.N then Y.r * e else 2 ^ 60 else Y.r * cuDet (min (Y.N * e / 2 ^ 22) 10000); if 0 < e ∧ (X.zone = 0 ∨ X.zone = z) then fine (cuRate k) else 0) ≤ …
  generalize cuRule k = X, cuRate k = Y at *
  --> X : CuRule;  Y : CuRate;  this : 0 ≤ det p l X.kind k
  --> B : cuBears l g (cuFixed + k, X).2 (cuSpec (cuFixed + k, X).1 0) (cuX (cuFixed + k, X).1 0) (cuX (cuFixed + k, X).1 1) = 1
  --> ⊢ ↑(have X := X; have e := …; have fine := …; if 0 < e ∧ (X.zone = 0 ∨ X.zone = z) then fine Y else 0) ≤ ↑Y.r * (16384 * det p l X.kind k)
  dsimp only at b H ⊢
  --> ⊢ ↑(if (0 < …) ∧ (X.zone = 0 ∨ X.zone = z) then if X.kind < cuCaps then if (if X.side = 0 then X.q - y else x - X.q) ≤ Y.N then Y.r * if X.side = 0 then X.q - y else x - X.q else 2 ^ 60 else Y.r * cuDet (min ((Y.N * if X.side = 0 then X.q - y else x - X.q) / 2 ^ 22) 10000) else 0) ≤ ↑Y.r * (16384 * det p l X.kind k)
  generalize cuSpec (cuFixed + k) 0 = v, cuX (cuFixed + k) 0 = x₁, cuX (cuFixed + k) 1 = x₃ at *
  --> v x₁ x₃ : ℕ;  B : cuBears l g (cuFixed + k, X).2 v x₁ x₃ = 1
  set n := if X.side = 0 then X.q - y else _
  --> ⊢ ↑(if 0 < n ∧ (X.zone = 0 ∨ X.zone = z) then if X.kind < cuCaps then if n ≤ Y.N then Y.r * n else 2 ^ 60 else Y.r * cuDet (min (Y.N * n / 2 ^ 22) 10000) else 0) ≤ ↑Y.r * (16384 * det p l X.kind k)
  refine iteInduction (motive := fun n : ℕ => (n : ℝ) ≤ _) (fun ⟨n0, z⟩ => ?_) fun _ => by rw [Nat.cast_zero]; /-> x✝ : ¬(0 < n ∧ (X.zone = 0 ∨ X.zone = z))  ⊢ 0 ≤ ↑Y.r * (16384 * det p l X.kind k) -/ positivity
  --> Z : Zone l z✝ u;  x✝ : 0 < n ∧ (X.zone = 0 ∨ X.zone = z✝);  n0 : 0 < n;  z : X.zone = 0 ∨ X.zone = z✝
  --> ⊢ ↑(if X.kind < cuCaps then if n ≤ Y.N then Y.r * n else 2 ^ 60 else …) ≤ ↑Y.r * (16384 * det p l X.kind k)
  replace : if X.side = 0 then (n + y : ℝ) = X.q else (n + X.q : ℝ) = x := by norm_cast; clear * - n0; /-> ⊢ if X.side = 0 then n + y = X.q else n + X.q = x -/ grind
  clear_value n
  have le := h.bears (z.elim .inl (· ▸ Z)) B
  --> le : have a := ↑(cuV l g) / ↑(cuW l g); have t := umL3 l / 2 + umNu l 0 * a - (0.5 - a) * (umL3 l - ↑x₃ / 67108864); LeLeg (↑x₁ / 2 ^ 26) (↑x₃ / 2 ^ 26) (↑v / ↑(cuW l g)) (t - 2 * (↑v / ↑(cuW l g) - a) * |t| - hgt (along l) a u)
  replace B (s : X.side ≠ 0) := (one_ne_zero.ite_eq_left_iff.1 B).imp (·.resolve_right (s ·.1)) (·.resolve_right (s ·.1))
  --> B : X.side ≠ 0 → v = cuV l g ∧ x₁ = umX1 l ∧ x₃ = umX3 l
  generalize cuV l g = V, cuW l g = W at *
  --> V W : ℕ;  h : Con (along l) (↑V / ↑W) u;  hx : ↑x ≤ 2 ^ 32 * hgt (along l) (↑V / ↑W) u
  --> hy : 2 ^ 32 * hgt (along l) (↑V / ↑W) u ≤ ↑y
  --> H : cuCaps ≤ X.kind ∨ g ≠ cuF ∧ cuHinge l X.kind { side := X.side, v := v, w := W, x1 := x₁, x3 := x₃, N := Y.N, t := umL3 l / 2 + umNu l 0 * (↑V / ↑W) - (0.5 - ↑V / ↑W) * (umL3 l - ↑x₃ / ↑(2 ^ 26)) - 2 * (↑v / ↑W - ↑V / ↑W) * |umL3 l / 2 + umNu l 0 * (↑V / ↑W) - (0.5 - ↑V / ↑W) * (umL3 l - ↑x₃ / ↑(2 ^ 26))| - ↑X.q / ↑(2 ^ 32) + if X.side = 0 then 0 else 5e-9 } = 1
  --> b : Tested (cuFixed + k) { side := X.side, v := v, w := W, x1 := x₁, x3 := x₃, N := Y.N, t := umL3 l / 2 + umNu l 0 * (↑V / ↑W) - (0.5 - ↑V / ↑W) * (umL3 l - ↑x₃ / ↑(2 ^ 26)) - 2 * (↑v / ↑W - ↑V / ↑W) * |umL3 l / 2 + umNu l 0 * (↑V / ↑W) - (0.5 - ↑V / ↑W) * (umL3 l - ↑x₃ / ↑(2 ^ 26))| - ↑X.q / ↑(2 ^ 32) + if X.side = 0 then 0 else 5e-9 } (p (cuFixed + k))
  --> le : have a := ↑V / ↑W; have t := …; LeLeg (↑x₁ / 2 ^ 26) (↑x₃ / 2 ^ 26) (↑v / ↑W) (t - 2 * (↑v / ↑W - a) * |t| - hgt (along l) a u)
  --> B : X.side ≠ 0 → v = V ∧ x₁ = umX1 l ∧ x₃ = umX3 l
  have ge : Press (fld (umL1 l) (umL3 l) (umNu l 0 - u)) ≤ u * (V / W) - hgt (along l) (V / W) u + (umL3 l / 2 + 0.000000005) := by
    grw [← Press_umKink D hl]; simp [hgt, along]; /-> ⊢ … ≤ u * (↑V / ↑W) - (u * (↑V / ↑W) - Press (fld (umL1 l) (umL3 l) (umNu l 0 - u)) + Press (fld (umL1 l) (umL3 l) (umNu l 0))) + Press (fld (umL1 l) (umL3 l) (umNu l 0)) -/ linarith
  rw [det]
  --> ⊢ … ≤ ↑Y.r * (16384 * if X.kind < cuCaps then 2 ^ 18 * mix l X.kind (excess p) else 1 - p (cuFixed + k))
  by_cases c : X.kind < cuCaps <;> simp only [c, if_true, if_false]
  --> c : X.kind < cuCaps
  --> ⊢ ↑(if n ≤ Y.N then Y.r * n else 2 ^ 60) ≤ ↑Y.r * (16384 * (2 ^ 18 * mix l X.kind (excess p)))
  · obtain ⟨a, b⟩ := O.hinge (H.resolve_left c.not_ge).2
    --> a : 2 ^ 32 * mix l X.kind (excess p) ≤ ↑{ side := X.side, v := v, w := W, x1 := x₁, x3 := x₃, N := Y.N, t := umL3 l / 2 + umNu l 0 * (↑V / ↑W) - (0.5 - ↑V / ↑W) * (umL3 l - ↑x₃ / ↑(2 ^ 26)) - 2 * (↑v / ↑W - ↑V / ↑W) * |umL3 l / 2 + umNu l 0 * (↑V / ↑W) - (0.5 - ↑V / ↑W) * (umL3 l - ↑x₃ / ↑(2 ^ 26))| - ↑X.q / ↑(2 ^ 32) + if X.side = 0 then 0 else 5e-9 }.N
    dsimp only at a b
    --> a : 2 ^ 32 * mix l X.kind (excess p) ≤ ↑Y.N
    have : n ≤ 2 ^ 32 * mix l X.kind (excess p) := by
      push_cast at b; split_ifs at b this with s
      --> s : X.side = 0
      --> b : ∀ (c : ℝ), LeLeg (↑x₁ / 2 ^ 26) (↑x₃ / 2 ^ 26) (↑v / ↑W) c → c ≤ umL3 l / 2 + umNu l 0 * (↑V / ↑W) - (0.5 - ↑V / ↑W) * (umL3 l - ↑x₃ / 67108864) - 2 * (↑v / ↑W - ↑V / ↑W) * |umL3 l / 2 + umNu l 0 * (↑V / ↑W) - (0.5 - ↑V / ↑W) * (umL3 l - ↑x₃ / 67108864)| - ↑X.q / 4294967296 + 0 + mix l X.kind (excess p)
      --> this : ↑n + ↑y = ↑X.q
      · linarith only [b _ le, this, hy]
      --> s : ¬X.side = 0
      --> b : ∀ (ν : ℝ), umL3 l / 2 + umNu l 0 * (↑V / ↑W) - (0.5 - ↑V / ↑W) * (umL3 l - ↑x₃ / 67108864) - 2 * (↑v / ↑W - ↑V / ↑W) * |umL3 l / 2 + umNu l 0 * (↑V / ↑W) - (0.5 - ↑V / ↑W) * (umL3 l - ↑x₃ / 67108864)| - ↑X.q / 4294967296 + 5e-9 - (Press (fld (↑x₁ / 2 ^ 26) (↑x₃ / 2 ^ 26) ν) + ν * (↑v / ↑W)) ≤ mix l X.kind (excess p)
      --> this : ↑n + ↑X.q = ↑x
      · simp only [B s, lam_eq] at b; /-> b : ∀ (ν : ℝ), umL3 l / 2 + umNu l 0 * (↑V / ↑W) - (0.5 - ↑V / ↑W) * (umL3 l - umL3 l) - 2 * (↑V / ↑W - ↑V / ↑W) * |umL3 l / 2 + umNu l 0 * (↑V / ↑W) - (0.5 - ↑V / ↑W) * (umL3 l - umL3 l)| - ↑X.q / 4294967296 + 5e-9 - (Press (fld (umL1 l) (umL3 l) ν) + ν * (↑V / ↑W)) ≤ mix l X.kind (excess p) -/ linarith only [b (umNu l 0 - u), this, hx, ge]
    rw [if_pos (Nat.cast_le.1 (this.trans a)), Nat.cast_mul]
    --> ⊢ ↑Y.r * ↑n ≤ ↑Y.r * (16384 * (2 ^ 18 * mix l X.kind (excess p)))
    gcongr; /-> ⊢ ↑n ≤ 16384 * (2 ^ 18 * mix l X.kind (excess p)) -/ linarith
  --> c : ¬X.kind < cuCaps
  --> ⊢ ↑(Y.r * cuDet (min (Y.N * n / 2 ^ 22) 10000)) ≤ ↑Y.r * (16384 * (1 - p (cuFixed + k)))
  simp only [Tested] at b
  rw [Nat.cast_mul]; gcongr
  --> ⊢ ↑(cuDet (min (Y.N * n / 2 ^ 22) 10000)) ≤ 16384 * (1 - p (cuFixed + k))
  refine det_le L (O.le _) ?_
  --> ⊢ p (cuFixed + k) ≤ rexp (-(↑(Y.N * n) / 2 ^ 32))
  push_cast at b
  split_ifs at b this with s <;> [grw [b _ le]; grw [b (umX1 l) (umX3 l) (umNu l 0 - u)]] <;>
    rw [show -((Y.N * n : ℕ) / 2 ^ 32 : ℝ) = -n / 2 ^ 32 * Y.N by push_cast; ring] <;> gcongr
  --> s : X.side = 0
  --> b : ∀ (c : ℝ), LeLeg (↑x₁ / 2 ^ 26) (↑x₃ / 2 ^ 26) (↑v / ↑W) c → p (cuFixed + k) ≤ rexp ((umL3 l / 2 + umNu l 0 * (↑V / ↑W) - (0.5 - ↑V / ↑W) * (umL3 l - ↑x₃ / 67108864) - 2 * (↑v / ↑W - ↑V / ↑W) * |umL3 l / 2 + umNu l 0 * (↑V / ↑W) - (0.5 - ↑V / ↑W) * (umL3 l - ↑x₃ / 67108864)| - ↑X.q / 4294967296 + 0 - c) * ↑Y.N)
  --> this : ↑n + ↑y = ↑X.q  ⊢ (long)
  · linarith only [this, hy]
  --> s : ¬X.side = 0
  --> b : ∀ (x y : ℕ) (ν : ℝ), p (cuFixed + k) ≤ rexp ((Press (fld (↑x / 2 ^ 26) (↑y / 2 ^ 26) ν) + ν * (↑v / ↑W) + cuShift (cuLattice (cuFixed + k)) x y - cuShift (cuLattice (cuFixed + k)) x₁ x₃ - (umL3 l / 2 + umNu l 0 * (↑V / ↑W) - (0.5 - ↑V / ↑W) * (umL3 l - ↑x₃ / 67108864) - 2 * (↑v / ↑W - ↑V / ↑W) * |umL3 l / 2 + umNu l 0 * (↑V / ↑W) - (0.5 - ↑V / ↑W) * (umL3 l - ↑x₃ / 67108864)| - ↑X.q / 4294967296 + 5e-9)) * ↑Y.N)
  --> this : ↑n + ↑X.q = ↑x  ⊢ (long)
  · simp only [B s, lam_eq]; /-> ⊢ Press (fld (umL1 l) (umL3 l) (umNu l 0 - u)) + (umNu l 0 - u) * (↑V / ↑W) + cuShift (cuLattice (cuFixed + k)) (umX1 l) (umX3 l) - cuShift (cuLattice (cuFixed + k)) (umX1 l) (umX3 l) - (umL3 l / 2 + umNu l 0 * (↑V / ↑W) - (0.5 - ↑V / ↑W) * (umL3 l - umL3 l) - 2 * (↑V / ↑W - ↑V / ↑W) * |umL3 l / 2 + umNu l 0 * (↑V / ↑W) - (0.5 - ↑V / ↑W) * (umL3 l - umL3 l)| - ↑X.q / 4294967296 + 5e-9) ≤ -↑n / 2 ^ 32 -/ linarith only [this, hx, ge]

theorem Odds.line {l} (hl : l < umL) : 2 ^ 60 * mean l (fut (along l) 0 0) ≤
    cuClaim l + 16384 * ∑ c ∈ range (cuCaps + cuClasses), ∑ k ∈ range (cuWidth l), cuRates c l k * det p l c (cuFirst (l * (cuF + 1)) + k) := by
  let f (k) := (cuRate k).r * (16384 * det p l (cuRule k).kind k)
  have f0 (k) : 0 ≤ f k := by have := O.det0 l (cuRule k).kind k; /-> this : 0 ≤ det p l (cuRule k).kind k -/ positivity
  have H {n} := line_le D L hl (pen := fun g => ∑ i ∈ range (cuCount (l * (cuF + 1) + g)), f (cuFirst (l * (cuF + 1) + g) + i)) (n := n)
    (fun _ _ => sum_nonneg fun _ _ => f0 _) fun g hg u h z x y Z hx hy => by
      --> n g : ℕ;  hg : g < cuF;  u : ℝ;  h : Con (along l) (↑(cuV l g) / ↑(cuW l g)) u;  z x y : ℕ
      --> Z : Zone l z u;  hx : ↑x ≤ 2 ^ 32 * hgt (along l) (↑(cuV l g) / ↑(cuW l g)) u
      --> hy : 2 ^ 32 * hgt (along l) (↑(cuV l g) / ↑(cuW l g)) u ≤ ↑y
      --> ⊢ ↑(cuPay (l * (cuF + 1) + g) z x y) ≤ ∑ i ∈ range (cuCount (l * (cuF + 1) + g)), f (cuFirst (l * (cuF + 1) + g) + i)
      rw [cuPay, if_neg (by unfold Zone at Z; clear * - Z; grind), Nat.cast_sum]
      --> ⊢ ∑ x_1 ∈ range (cuCount (l * (cuF + 1) + g)), ↑(cuFine (cuFirst (l * (cuF + 1) + g) + x_1) z x y) ≤ …
      exact sum_le_sum fun i hi => O.fine S D L hl hg (site_eq hl (by omega) (mem_range.1 hi)) h Z hx hy
  --> H : ∀ {n : ℕ}, cuLine l n = 1 → 2 ^ 60 * mean l (fut (along l) 0 0) ≤ ↑(cuWeak l n) + ∑ g ∈ range cuF, ∑ i ∈ range (cuCount (l * (cuF + 1) + g)), f (cuFirst (l * (cuF + 1) + g) + i)
  rw [sum_comm, mul_sum, sum_congr (g := fun k => f (cuFirst (l * (cuF + 1)) + k)) rfl fun k hk => by
    --> k : ℕ;  hk : k ∈ range (cuWidth l)
    --> ⊢ 16384 * ∑ x ∈ range (cuCaps + cuClasses), ↑(cuRates x l k) * det p l x (cuFirst (l * (cuF + 1)) + k) = f (cuFirst (l * (cuF + 1)) + k)
    have : cuFirst ((l + 1) * (cuF + 1)) ≤ cuTypes := sums_mono _ _ (Nat.mul_le_mul_right _ hl)
    rw [mem_range, cuWidth] at hk
    --> hk : k < cuFirst ((l + 1) * (cuF + 1)) - cuFirst (l * (cuF + 1))
    simp [cuRates, f, (one_ne_zero.ite_eq_left_iff.1 (S.1 (cuFirst (l * (cuF + 1)) + k) (by omega))).1]; ring, sum_line, sum_range_succ]
  --> ⊢ 2 ^ 60 * mean l (fut (along l) 0 0) ≤ ↑(cuClaim l) + (∑ x ∈ range cuF, ∑ i ∈ range (cuCount (l * (cuF + 1) + x)), f (cuFirst (l * (cuF + 1) + x) + i) + ∑ i ∈ range (cuCount (l * (cuF + 1) + cuF)), f (cuFirst (l * (cuF + 1) + cuF) + i))
  generalize (range cuF).sum (M := ℝ) _ = B at H ⊢
  --> B : ℝ;  H : ∀ {n : ℕ}, cuLine l n = 1 → 2 ^ 60 * mean l (fut (along l) 0 0) ≤ ↑(cuWeak l n) + B
  --> ⊢ 2 ^ 60 * mean l (fut (along l) 0 0) ≤ ↑(cuClaim l) + (B + …)
  suffices ∀ n ≤ cuCount (l * (cuF + 1) + cuF), min (2 ^ 60 * mean l (fut (along l) 0 0) - B) (cuWeak l n : ℝ) ≤ cuClaim l + ∑ i ∈ range n, f (cuFirst (l * (cuF + 1) + cuF) + i) by
    --> this : ∀ n ≤ cuCount (l * (cuF + 1) + cuF), min (2 ^ 60 * mean l (fut (along l) 0 0) - B) ↑(cuWeak l n) ≤ ↑(cuClaim l) + ∑ i ∈ range n, f (cuFirst (l * (cuF + 1) + cuF) + i)
    cases min_le_iff.1 (this _ le_rfl) <;> linarith [H (L.2.2.2.1 l hl)]
  intro n h
  --> n : ℕ;  h : n ≤ cuCount (l * (cuF + 1) + cuF)
  induction n with
  --> h : 0 ≤ cuCount (l * (cuF + 1) + cuF)  ⊢ min … ↑(cuWeak l 0) ≤ ↑(cuClaim l) + ∑ i ∈ range 0, …
  | zero => simp [cuWeak]
  | succ n ih =>
    --> ih : n ≤ cuCount (l * (cuF + 1) + cuF) → min (2 ^ 60 * mean l (fut (along l) 0 0) - B) ↑(cuWeak l n) ≤ ↑(cuClaim l) + ∑ i ∈ range n, f (cuFirst (l * (cuF + 1) + cuF) + i)
    --> h : n + 1 ≤ cuCount (l * (cuF + 1) + cuF)
    --> ⊢ min … ↑(cuWeak l (n + 1)) ≤ ↑(cuClaim l) + ∑ i ∈ range (n + 1), …
    have e := site_eq hl cuF.lt_succ_self h
    --> e : cuSite (cuFirst (l * (cuF + 1) + cuF) + n) = l * (cuF + 1) + cuF ∧ cuFirst (l * (cuF + 1) + cuF) + n < cuTypes
    have t := O.type cuF.lt_succ_self e.1
    --> t : if cuF = cuF then p (cuFixed + (cuFirst (l * (cuF + 1) + cuF) + n)) = 0 ∨ cuLine l (cuFirst (l * (cuF + 1) + cuF) + n - cuFirst (cuSite (cuFirst (l * (cuF + 1) + cuF) + n))) = 1 else Tested (cuFixed + (cuFirst (l * (cuF + 1) + cuF) + n)) (cuType l cuF (cuFirst (l * (cuF + 1) + cuF) + n)) (p (cuFixed + (cuFirst (l * (cuF + 1) + cuF) + n)))
    have c := (one_ne_zero.ite_eq_left_iff.1 (S.1 _ e.2)).2.2.resolve_right (by simp [e])
    --> c : cuCaps ≤ (cuFixed + (cuFirst (l * (cuF + 1) + cuF) + n), cuRule (cuFirst (l * (cuF + 1) + cuF) + n)).2.kind
    rw [if_pos rfl, e.1, Nat.add_sub_cancel_left] at t
    --> t : p (cuFixed + (cuFirst (l * (cuF + 1) + cuF) + n)) = 0 ∨ cuLine l n = 1
    grw [sum_range_succ, ← add_assoc, ← ih (by omega)]
    --> ⊢ … ≤ min (2 ^ 60 * mean l (fut (along l) 0 0) - B) ↑(cuWeak l n) + f (cuFirst (l * (cuF + 1) + cuF) + n)
    obtain t | t := t
    --> t : p (cuFixed + (cuFirst (l * (cuF + 1) + cuF) + n)) = 0
    · rw [← min_add_add_right]
      --> ⊢ … ≤ min (2 ^ 60 * mean l (fut (along l) 0 0) - B + …) (↑(cuWeak l n) + f (cuFirst (l * (cuF + 1) + cuF) + n))
      exact min_le_min (by simp [f0]) (by simp [f, det, c.not_gt, t, cuWeak, sum_range_succ]; /-> ⊢ ↑(cuClaim l) + 16384 * (∑ x ∈ range n, ↑(cuRate (cuFirst (l * (cuF + 1) + cuF) + x)).r + ↑(cuRate (cuFirst (l * (cuF + 1) + cuF) + n)).r) ≤ ↑(cuClaim l) + 16384 * ∑ x ∈ range n, ↑(cuRate (cuFirst (l * (cuF + 1) + cuF) + x)).r + ↑(cuRate (cuFirst (l * (cuF + 1) + cuF) + n)).r * 16384 -/ linarith)
    --> t : cuLine l n = 1
    · grw [min_le_left, ← f0]; /-> ⊢ 2 ^ 60 * mean l (fut (along l) 0 0) - B ≤ min (2 ^ 60 * mean l (fut (along l) 0 0) - B) ↑(cuWeak l n) + 0 -/ simpa using H t

theorem Odds.total : umC + ∑ l ∈ range umL, ∑ k ∈ range (umK l), umW l k * Press (fld (umL1 l) (umL3 l) (umNu l k)) ≤ cuTotal := by
  have a := sum_le_sum fun l hl => O.line S D L (mem_range.1 hl)
  --> a : ∑ i ∈ range umL, 2 ^ 60 * mean i (fut (along i) 0 0) ≤ ∑ i ∈ range umL, (↑(cuClaim i) + 16384 * ∑ c ∈ range (cuCaps + cuClasses), ∑ k ∈ range (cuWidth i), ↑(cuRates c i k) * det p i c (cuFirst (i * (cuF + 1)) + k))
  have b := O.hinges S
  --> b : ∑ j ∈ range cuCaps, ∑ l ∈ range umL, ↑(cuHeap l j) * (2 ^ 18 * mix l j (excess p)) ≤ ↑cuKappa * ∑ J ∈ range cuFixed, ↑(cuPower J) * excess p J
  grw [O.budget.2.2.2] at b
  --> b : … ≤ ↑cuKappa * (∑ t ∈ range cuRandom, log (odds p (cuSure + t)) - log (99e-11 - ↑cuPooled * 18e-16))
  rw [sum_add_distrib, ← mul_sum, ← mul_sum, sum_comm, sum_range_add] at a
  --> a : 2 ^ 60 * ∑ i ∈ range umL, mean i (fut (along i) 0 0) ≤ ∑ x ∈ range umL, ↑(cuClaim x) + 16384 * (∑ x ∈ range cuCaps, ∑ x_1 ∈ range umL, ∑ k ∈ range (cuWidth x_1), ↑(cuRates x x_1 k) * det p x_1 x (cuFirst (x_1 * (cuF + 1)) + k) + ∑ x ∈ range cuClasses, ∑ x_1 ∈ range umL, ∑ k ∈ range (cuWidth x_1), ↑(cuRates (cuCaps + x) x_1 k) * det p x_1 (cuCaps + x) (cuFirst (x_1 * (cuF + 1)) + k))
  simp only [det, Nat.not_lt.2 (cuCaps.le_add_right _), if_false] at a
  --> a : … ≤ ∑ x ∈ range umL, ↑(cuClaim x) + 16384 * ((∑ x ∈ range cuCaps, ∑ x_1 ∈ range umL, ∑ k ∈ range (cuWidth x_1), ↑(cuRates x x_1 k) * if x < cuCaps then 2 ^ 18 * mix x_1 x (excess p) else 1 - p (cuFixed + (cuFirst (x_1 * (cuF + 1)) + k))) + ∑ x ∈ range cuClasses, ∑ x_1 ∈ range umL, ∑ x_2 ∈ range (cuWidth x_1), ↑(cuRates (cuCaps + x) x_1 x_2) * (1 - p (cuFixed + (cuFirst (x_1 * (cuF + 1)) + x_2))))
  simp +contextual only [← mem_range, if_true, ← sum_mul] at a
  --> a : … ≤ ∑ x ∈ range umL, ↑(cuClaim x) + 16384 * (∑ x ∈ range cuCaps, ∑ x_1 ∈ range umL, (∑ i ∈ range (cuWidth x_1), ↑(cuRates x x_1 i)) * (2 ^ 18 * mix x_1 x (excess p)) + …)
  simp only [cuHeap, Nat.cast_sum] at b
  --> b : ∑ x ∈ range cuCaps, ∑ x_1 ∈ range umL, (∑ x_2 ∈ range (cuWidth x_1), ↑(cuRates x x_1 x_2)) * (2 ^ 18 * mix x_1 x (excess p)) ≤ …
  grw [sum_le_sum fun l hl => sum_le_mean D (mem_range.1 hl), cuTotal, sum_add_distrib, sum_add_distrib, ← sum_div]
  push_cast
  grw [b, O.drawn S] at a
  --> a : … ≤ ∑ x ∈ range umL, ↑(cuClaim x) + 16384 * (↑cuKappa * (∑ t ∈ range cuRandom, log (odds p (cuSure + t)) - log (99e-11 - ↑cuPooled * 18e-16)) + (∑ t ∈ range cuRandom, (2 ^ 64 / ↑(cuDiv t) - ↑cuKappa * (1 + log (2 ^ 64 / ↑(cuDiv t) / ↑cuKappa))) - ↑cuKappa * ∑ t ∈ range cuRandom, log (odds p (cuSure + t))))
  --> ⊢ (long)
  norm_num at a ⊢
  --> a : 1152921504606846976 * … ≤ ∑ x ∈ range umL, ↑(cuClaim x) + 16384 * (↑cuKappa * (… - log (99 / 100000000000 - ↑cuPooled * (9 / 5000000000000000))) + (∑ x ∈ range cuRandom, 18446744073709551616 / ↑(cuDiv x) - ∑ x ∈ range cuRandom, ↑cuKappa * (1 + log (18446744073709551616 / ↑(cuDiv x) / ↑cuKappa)) - …))
  --> ⊢ (long)
  linarith only [a]

end SP.Cusp

end

section -- Tube.Basic


/-! Symmetries of the folded torus, and finiteness of `Reps`. -/

namespace SP
open Finset
variable {M₁ M₂ w v L₁ L₂ m : ℕ} {g : ℤ → ℤ → ℤ → ℤ} {l₁ l₃ σ : ℝ}

namespace Tube
variable {A : Type} [AddCommGroup A] {f : ℤ → A} {a : A}

theorem of_step (h : ∀ i, f (i + 1) = f i + a) (i : ℤ) : f i = f 0 + i • a := by
  simpa using AddConstMapClass.map_add_zsmul (AddConstMap.mk f h) 0 i

theorem per_mul {w : ℤ} (h : ∀ l, f (l + w) = f l + a) (l k : ℤ) : f (l + w * k) = f l + k • a := by
  simpa [mul_comm] using AddConstMapClass.map_add_zsmul (AddConstMap.mk f h) l k

theorem per_mod {w : ℤ} (h : ∀ l, f (l + w) = f l + a) (l : ℤ) : f l = f (l % w) + (l / w) • a := by
  rw [← per_mul h, Int.emod_add_mul_ediv]

theorem sum_shift (h : ∀ l, f (l + w) = f l + a) (i : ℤ) :
    ∑ l ∈ range w, f (l + i) = ∑ l ∈ range w, f l + i • a := by
  simpa using of_step (f := fun i => ∑ l ∈ range w, f (l + i)) (a := a) (fun i => by
    --> ⊢ ∑ l ∈ range w, f (↑l + (i + 1)) = ∑ l ∈ range w, f (↑l + i) + a
    have := sum_range_sub (fun l => f (i + l)) w
    --> this : ∑ i_1 ∈ range w, (f (i + ↑(i_1 + 1)) - f (i + ↑i_1)) = f (i + ↑w) - f (i + ↑0)
    simp [h, sub_eq_iff_eq_add'] at this
    --> this : ∑ x ∈ range w, f (i + (↑x + 1)) = ∑ x ∈ range w, f (i + ↑x) + a
    simpa only [add_comm, add_left_comm] using this) i

theorem sum_neg (h : ∀ l, f (l + w) = f l) : ∑ l ∈ range w, f (-l) = ∑ l ∈ range w, f l := by
  have := sum_shift (f := f) (a := 0) (by simpa) (w := w) (1 - w)
  --> this : ∑ l ∈ range w, f (↑l + (1 - ↑w)) = ∑ l ∈ range w, f ↑l + (1 - ↑w) • 0
  rw [smul_zero, add_zero, ← sum_range_reflect] at this
  --> this : ∑ j ∈ range w, f (↑(w - 1 - j) + (1 - ↑w)) = ∑ l ∈ range w, f ↑l
  exact this ▸ sum_congr rfl fun l hl => congrArg f (by grind)

theorem lip {f : ℤ → ℤ} (h : ∀ i, |f (i + 1) - f i| ≤ 1) (i j : ℤ) : |f i - f j| ≤ |i - j| := by
  induction i using Int.inductionOn' (b := j) with
  --> ⊢ |f j - f j| ≤ |j - j|
  | zero => simp
  --> k : ℤ;  a✝¹ : j ≤ k;  a✝ : |f k - f j| ≤ |k - j|  ⊢ |f (k + 1) - f j| ≤ |k + 1 - j|
  | succ k => have := h k; /-> this : |f (k + 1) - f k| ≤ 1 -/ grind
  --> k : ℤ;  a✝¹ : k ≤ j;  a✝ : |f k - f j| ≤ |k - j|  ⊢ |f (k - 1) - f j| ≤ |k - 1 - j|
  | pred k => have := h (k - 1); /-> this : |f (k - 1 + 1) - f (k - 1)| ≤ 1 -/ grind

end Tube
open Tube

theorem kink_add {L : ℕ} {d : ℤ} (h : (2 * L : ℤ) ∣ d) (x : ℤ) : kink L (x + d) = kink L x := by
  obtain ⟨k, rfl⟩ := h
  --> k : ℤ  ⊢ kink L (x + 2 * ↑L * k) = kink L x
  simp only [kink, Int.add_mul_emod_self_left]

@[simp] theorem kink_neg (L : ℕ) (x : ℤ) : kink L (-x) = kink L x := by
  have := Int.emod_lt_of_pos x (b := 2 * L)
  --> this : 0 < 2 * ↑L → x % (2 * ↑L) < 2 * ↑L
  simp only [kink, Int.neg_emod, Int.dvd_iff_emod_eq_zero]; /-> ⊢ (if (if x % (2 * ↑L) = 0 then 0 else ↑(2 * ↑L).natAbs - x % (2 * ↑L)) = 0 then 2 else if (if x % (2 * ↑L) = 0 then 0 else ↑(2 * ↑L).natAbs - x % (2 * ↑L)) = ↑L then -2 else 0) = if x % (2 * ↑L) = 0 then 2 else if x % (2 * ↑L) = ↑L then -2 else 0 -/ omega

theorem sum_kink {L : ℕ} (hL : 0 < L) (k : ℕ) (d : ℕ → ℝ) :
    ∑ x ∈ range (2 * L * k), kink L x * d x = ∑ j ∈ range k, 2 * (d (2 * L * j) - d (2 * L * j + L)) := by
  induction k with
  --> ⊢ ∑ x ∈ range (2 * L * 0), ↑(kink L ↑x) * d x = ∑ j ∈ range 0, 2 * (d (2 * L * j) - d (2 * L * j + L))
  | zero => simp
  | succ k ih =>
    --> ih : ∑ x ∈ range (2 * L * k), ↑(kink L ↑x) * d x = ∑ j ∈ range k, 2 * (d (2 * L * j) - d (2 * L * j + L))
    --> ⊢ ∑ x ∈ range (2 * L * (k + 1)), ↑(kink L ↑x) * d x = ∑ j ∈ range (k + 1), …
    have : ∀ x ∈ range (2 * L), kink L ↑(2 * L * k + x) = if x = 0 then 2 else if x = L then -2 else 0 := by
      intro x hx
      --> x : ℕ;  hx : x ∈ range (2 * L)
      push_cast
      --> ⊢ kink L (2 * ↑L * ↑k + ↑x) = if x = 0 then 2 else if x = L then -2 else 0
      rw [add_comm, kink_add (by simp), kink, Int.emod_eq_of_lt] <;> grind
    rw [mul_add_one, sum_range_add, ih, sum_range_succ, add_right_inj,
      sum_eq_add_of_mem 0 L (by grind) (by grind) hL.ne fun x hx h => by rw [this x hx]; /-> x : ℕ;  hx : x ∈ range (2 * L);  h : x ≠ 0 ∧ x ≠ L  ⊢ ↑(if x = 0 then 2 else if x = L then -2 else 0) * d (2 * L * k + x) = 0 -/ simp [h],
      this 0 (by grind), this L (by grind)]
    --> ⊢ ↑(if 0 = 0 then 2 else if 0 = L then -2 else 0) * d (2 * L * k + 0) + ↑(if L = 0 then 2 else if L = L then -2 else 0) * d (2 * L * k + L) = 2 * (d (2 * L * k) - d (2 * L * k + L))
    simp [hL.ne']; /-> ⊢ 2 * d (2 * L * k) + -(2 * d (2 * L * k + L)) = 2 * (d (2 * L * k) - d (2 * L * k + L)) -/ ring

theorem sum_kink_zero (L k : ℕ) : ∑ x ∈ range (2 * L * k), (kink L x : ℝ) = 0 := by
  rcases L.eq_zero_or_pos with rfl | h
  --> ⊢ ∑ x ∈ range (2 * 0 * k), ↑(kink 0 ↑x) = 0
  · simp
  --> h : L > 0
  · simpa using sum_kink h k 1

theorem sum_force : ∑ x ∈ range (4 * L₁ * m), ∑ y ∈ range (2 * L₂), force L₁ L₂ l₁ l₃ σ x y = 0 := by
  have h1 := sum_kink_zero L₁ (2 * m)
  --> h1 : ∑ x ∈ range (2 * L₁ * (2 * m)), ↑(kink L₁ ↑x) = 0
  have h2 := sum_kink_zero (2 * L₁) m
  --> h2 : ∑ x ∈ range (2 * (2 * L₁) * m), ↑(kink (2 * L₁) ↑x) = 0
  have h3 := sum_kink_zero L₂ 1
  --> h3 : ∑ x ∈ range (2 * L₂ * 1), ↑(kink L₂ ↑x) = 0
  rw [show 2 * L₁ * (2 * m) = 4 * L₁ * m by ring] at h1
  --> h1 : ∑ x ∈ range (4 * L₁ * m), ↑(kink L₁ ↑x) = 0
  rw [show 2 * (2 * L₁) = 4 * L₁ by ring] at h2
  --> h2 : ∑ x ∈ range (4 * L₁ * m), ↑(kink (2 * L₁) ↑x) = 0
  rw [mul_one] at h3
  --> h3 : ∑ x ∈ range (2 * L₂), ↑(kink L₂ ↑x) = 0
  simp only [force, sum_add_distrib, ← mul_sum, h3, sum_const, ← smul_sum, h1, h2]
  --> ⊢ l₁ * #(range (2 * L₂)) • 0 + σ / (4 * ↑L₂) * #(range (2 * L₂)) • 0 + l₃ * #(range (4 * L₁ * m)) • 0 = 0
  simp

@[simp] theorem force_neg₁ (x y : ℤ) : force L₁ L₂ l₁ l₃ σ (-x) y = force L₁ L₂ l₁ l₃ σ x y := by simp [force]

@[simp] theorem force_neg₂ (x y : ℤ) : force L₁ L₂ l₁ l₃ σ x (-y) = force L₁ L₂ l₁ l₃ σ x y := by simp [force]

theorem force_add₁ {d : ℤ} (h : (4 * L₁ : ℤ) ∣ d) (x y : ℤ) :
    force L₁ L₂ l₁ l₃ σ (x + d) y = force L₁ L₂ l₁ l₃ σ x y := by
  rw [force, kink_add (.trans ⟨2, by ring⟩ h), kink_add (.trans ⟨1, by omega⟩ h), force]

namespace IsRing
variable (H : IsRing M₁ M₂ w v g)
include H

theorem fine (i j : ℤ) : IsRing M₁ M₂ w v fun x y l => g x y (l + i) + j where
  per₁ := by simp [H.per₁]
  per₂ := by simp [H.per₂]
  per₃ x y l := by have := H.per₃ x y (l + i); /-> this : g x y (l + i + ↑w) = g x y (l + i) + ↑v  ⊢ g x y (l + ↑w + i) + j = g x y (l + i) + j + ↑v -/ grind
  le₁ x x' y l h := by have := H.le₁ x x' y (l + i) h; ring_nf at this ⊢; /-> this : g x y (l + i) ≤ g x' y (l + i + (x + y) % 2)  ⊢ g x y (l + i) + j ≤ j + g x' y (l + i + (x + y) % 2) -/ omega
  le₂ x y y' l h := by have := H.le₂ x y y' (l + i) h; ring_nf at this ⊢; /-> this : g x y (l + i) ≤ g x y' (-1 + l + i + (x + y) % 2) + y % 2  ⊢ g x y (l + i) + j ≤ g x y' (-1 + l + i + (x + y) % 2) + y % 2 + j -/ omega

theorem neg₁ : IsRing M₁ M₂ w v fun x => g (-x) where
  per₁ x y l := by rw [← H.per₁]; /-> ⊢ g (-(x + ↑M₁) + ↑M₁) y l = g (-x) y l -/ simp
  per₂ x := H.per₂ _
  per₃ x := H.per₃ _
  le₁ x x' y l h := by convert H.le₁ (-x) (-x') y l (by omega) using 2; /-> ⊢ l + (x + y) % 2 = l + (-x + y) % 2 -/ omega
  le₂ x y y' l h := by convert H.le₂ (-x) y y' l h using 3; /-> ⊢ l + (x + y) % 2 - 1 = l + (-x + y) % 2 - 1 -/ omega

theorem neg₂ : IsRing M₁ M₂ w v fun x y => g x (-y) where
  per₁ x y := H.per₁ _ _
  per₂ x y l := by rw [← H.per₂]; /-> ⊢ g x (-(y + ↑M₂) + ↑M₂) l = g x (-y) l -/ simp
  per₃ x y := H.per₃ _ _
  le₁ x x' y l h := by convert H.le₁ x x' (-y) l h using 2; /-> ⊢ l + (x + y) % 2 = l + (x + -y) % 2 -/ omega
  le₂ x y y' l h := by convert H.le₂ x (-y) (-y') l (by omega) using 2; congr 1; /-> ⊢ l + (x + y) % 2 - 1 = l + (x + -y) % 2 - 1 -/ all_goals omega

theorem add₁ {d : ℤ} (hd : 2 ∣ d) : IsRing M₁ M₂ w v fun x => g (x + d) where
  per₁ x y l := by rw [add_right_comm, H.per₁]
  per₂ x := H.per₂ _
  per₃ x := H.per₃ _
  le₁ x x' y l h := by convert H.le₁ (x + d) (x' + d) y l (by omega) using 2; /-> ⊢ l + (x + y) % 2 = l + (x + d + y) % 2 -/ omega
  le₂ x y y' l h := by convert H.le₂ (x + d) y y' l h using 3; /-> ⊢ l + (x + y) % 2 - 1 = l + (x + d + y) % 2 - 1 -/ omega

theorem mono (x y : ℤ) : Monotone (g x y) := monotone_int_of_le_succ fun l => by
  --> ⊢ g x y l ≤ g x y (l + 1)
  convert (H.le₁ x (x + 1) y l (by omega)).trans (H.le₁ _ x _ _ (by omega)) using 2; /-> ⊢ l + 1 = l + (x + y) % 2 + (x + 1 + y) % 2 -/ omega

theorem succ_le (x y l : ℤ) : g x y (l + 1) ≤ g x y l + 1 := by
  grw [H.le₂ x y (y + 1) _ (by omega), H.le₂ x _ y _ (by omega), H.mono x y (b := l) (by omega)]; /-> ⊢ g x y l + (y + 1) % 2 + y % 2 ≤ g x y l + 1 -/ omega

theorem lip₁ (x x' y l : ℤ) : |g x y l - g x' y l| ≤ |x - x'| := by
  have (x x') (h : x' = x + 1 ∨ x' = x - 1) : g x y l ≤ g x' y l + 1 :=
    (H.le₁ x x' y l h).trans ((H.mono _ _ (by omega)).trans (H.succ_le ..))
  exact lip (f := (g · y l)) (fun x => by have a := this x (x + 1); have := this (x + 1) x; grind) x x'

theorem lip₂ (x y y' l : ℤ) : |g x y l - g x y' l| ≤ |y - y'| := by
  have (y y') (h : y' = y + 1 ∨ y' = y - 1) : g x y l ≤ g x y' l + 1 :=
    (H.le₂ x y y' l h).trans (add_le_add (H.mono _ _ (by omega)) (by omega))
  exact lip (f := (g x · l)) (fun x => by have a := this x (x + 1); have := this (x + 1) x; grind) y y'

theorem lip₃ (x y l l' : ℤ) : |g x y l - g x y l'| ≤ |l - l'| :=
  lip (fun l => by have := H.succ_le x y l; have := H.mono x y (lt_add_one l).le; grind) l l'

theorem eq_mod (x y l : ℤ) : g x y l = g (x % M₁) (y % M₂) (l % w) + l / w * v := by
  have h1 := per_mod (f := (g · y l)) (a := 0) (w := M₁) (by simp [H.per₁]) x
  --> h1 : g x y l = g (x % ↑M₁) y l + (x / ↑M₁) • 0
  have h2 := per_mod (f := (g (x % M₁) · l)) (a := 0) (w := M₂) (by simp [H.per₂]) y
  --> h2 : g (x % ↑M₁) y l = g (x % ↑M₁) (y % ↑M₂) l + (y / ↑M₂) • 0
  simp only [smul_zero, add_zero] at h1 h2
  --> h1 : g x y l = g (x % ↑M₁) y l;  h2 : g (x % ↑M₁) y l = g (x % ↑M₁) (y % ↑M₂) l
  exact h1.trans (h2.trans (per_mod (H.per₃ _ _) l))

theorem sum_fine (i j x y : ℤ) :
    ∑ l ∈ range w, (g x y (l + i) + j) = ∑ l ∈ range w, g x y l + (i * v + j * w) := by
  simp [sum_add_distrib, sum_shift (H.per₃ x y)]; /-> ⊢ ∑ l ∈ range w, g x y ↑l + i * ↑v + ↑w * j = ∑ l ∈ range w, g x y ↑l + (i * ↑v + j * ↑w) -/ ring

theorem charge_fine (i j x y : ℤ) :
    charge w v (fun x y l => g x y (l + i) + j) x y = charge w v g x y + (i * v + j * w) := by
  simp only [charge, H.sum_fine]; push_cast; /-> ⊢ ∑ x_1 ∈ range w, ↑(g x y ↑x_1) + (↑i * ↑v + ↑j * ↑w) - (↑((x + y) % 2) * ↑v + ↑(y % 2) * ↑w) / 2 = ∑ x_1 ∈ range w, ↑(g x y ↑x_1) - (↑((x + y) % 2) * ↑v + ↑(y % 2) * ↑w) / 2 + (↑i * ↑v + ↑j * ↑w) -/ ring

theorem charge_per₁ (h : 2 ∣ M₁) (x y : ℤ) : charge w v g (x + M₁) y = charge w v g x y := by
  simp only [charge, H.per₁, show (x + M₁ + y) % 2 = (x + y) % 2 by omega]

theorem charge_per₂ (h : 2 ∣ M₂) (x y : ℤ) : charge w v g x (y + M₂) = charge w v g x y := by
  simp only [charge, H.per₂, show (x + (y + M₂)) % 2 = (x + y) % 2 ∧ (y + M₂) % 2 = y % 2 by omega]

end IsRing

theorem Reps_finite (h1 : 0 < M₁) (h2 : 0 < M₂) (h3 : 0 < w) : (Reps M₁ M₂ w v).Finite := by
  let B : ℤ := M₁ + M₂ + w + v.gcd w
  refine .of_injOn (f := fun g (z : Fin M₁ × Fin M₂ × Fin w) => g z.1 z.2.1 z.2.2) ?_ ?_
    (Set.Finite.pi' fun _ => Set.finite_Icc (-B) B)
  --> ⊢ Set.MapsTo (fun g z => g ↑↑z.1 ↑↑z.2.1 ↑↑z.2.2) (Reps M₁ M₂ w v) {f | ∀ (i : Fin M₁ × Fin M₂ × Fin w), f i ∈ Set.Icc (-B) B}
  · rintro g ⟨H, e⟩ ⟨x, y, l⟩
    --> g : ℤ → ℤ → ℤ → ℤ;  H : IsRing M₁ M₂ w v g;  e : ∑ l ∈ range w, g 0 0 ↑l ∈ Set.Ico 0 ↑(v.gcd w)
    --> x : Fin M₁;  y : Fin M₂;  l : Fin w
    --> ⊢ (fun g z => g ↑↑z.1 ↑↑z.2.1 ↑↑z.2.2) g (x, y, l) ∈ Set.Icc (-B) B
    obtain ⟨a, ha, ha'⟩ := exists_le_of_sum_le (nonempty_range_iff.2 h3.ne') (g := fun _ => (v.gcd w : ℤ))
      (e.2.le.trans (by simp; /-> ⊢ ↑(v.gcd w) ≤ ↑w * ↑(v.gcd w) -/ nlinarith))
    --> a : ℕ;  ha : a ∈ range w;  ha' : g 0 0 ↑a ≤ ↑(v.gcd w)
    obtain ⟨b, hb, hb'⟩ := exists_le_of_sum_le (nonempty_range_iff.2 h3.ne') (sum_const_zero.trans_le e.1)
    --> b : ℕ;  hb : b ∈ range w;  hb' : 0 ≤ g 0 0 ↑b
    have := abs_le.1 (H.lip₁ x 0 y l)
    --> this : -|↑↑x - 0| ≤ g ↑↑x ↑↑y ↑↑l - g 0 ↑↑y ↑↑l ∧ g ↑↑x ↑↑y ↑↑l - g 0 ↑↑y ↑↑l ≤ |↑↑x - 0|
    have := abs_le.1 (H.lip₂ 0 y 0 l)
    --> this : -|↑↑y - 0| ≤ g 0 ↑↑y ↑↑l - g 0 0 ↑↑l ∧ g 0 ↑↑y ↑↑l - g 0 0 ↑↑l ≤ |↑↑y - 0|
    have := H.lip₃ 0 0 l a
    --> this : |g 0 0 ↑↑l - g 0 0 ↑a| ≤ |↑↑l - ↑a|
    have := H.lip₃ 0 0 l b
    --> this : |g 0 0 ↑↑l - g 0 0 ↑b| ≤ |↑↑l - ↑b|
    grind
  --> ⊢ Set.InjOn (fun g z => g ↑↑z.1 ↑↑z.2.1 ↑↑z.2.2) (Reps M₁ M₂ w v)
  · intro g hg g' hg' e
    --> g : ℤ → ℤ → ℤ → ℤ;  hg : g ∈ Reps M₁ M₂ w v;  g' : ℤ → ℤ → ℤ → ℤ;  hg' : g' ∈ Reps M₁ M₂ w v
    --> e : (fun g z => g ↑↑z.1 ↑↑z.2.1 ↑↑z.2.2) g = (fun g z => g ↑↑z.1 ↑↑z.2.1 ↑↑z.2.2) g'  ⊢ g = g'
    have {n : ℕ} (h : 0 < n) (x : ℤ) : ∃ i : Fin n, x % n = i := by
      have := Int.emod_nonneg x (b := n) (by omega)
      --> this : 0 ≤ x % ↑n
      have := Int.emod_lt_of_pos x (b := n) (by omega)
      --> this : x % ↑n < ↑n
      exact ⟨⟨(x % n).toNat, by omega⟩, by simpa⟩
    ext x y l
    --> x y l : ℤ  ⊢ g x y l = g' x y l
    obtain ⟨⟨a, ha⟩, ⟨b, hb⟩, c, hc⟩ := And.intro (this h1 x) (And.intro (this h2 y) (this h3 l))
    --> a : Fin M₁;  ha : x % ↑M₁ = ↑↑a;  b : Fin M₂;  hb : y % ↑M₂ = ↑↑b;  c : Fin w;  hc : l % ↑w = ↑↑c
    rw [hg.1.eq_mod, hg'.1.eq_mod, ha, hb, hc, add_left_inj]
    --> ⊢ g ↑↑a ↑↑b ↑↑c = g' ↑↑a ↑↑b ↑↑c
    exact congrFun e (a, b, c)

theorem charge_neg₁ (x y : ℤ) : charge w v (fun x => g (-x)) x y = charge w v g (-x) y := by
  simp only [charge, show (-x + y) % 2 = (x + y) % 2 by omega]

theorem charge_neg₂ (x y : ℤ) : charge w v (fun x y => g x (-y)) x y = charge w v g x (-y) := by
  simp only [charge, show (x + -y) % 2 = (x + y) % 2 ∧ -y % 2 = y % 2 by omega]

theorem charge_add₁ {d : ℤ} (h : 2 ∣ d) (x y : ℤ) :
    charge w v (fun x => g (x + d)) x y = charge w v g (x + d) y := by
  simp only [charge, show (x + d + y) % 2 = (x + y) % 2 by omega]

namespace IsRing
variable (H : IsRing (4 * L₁ * m) (2 * L₂) w v g)
include H

local notation "wt" => ringWt (4 * L₁ * m) (2 * L₂) w v (force L₁ L₂ l₁ l₃ σ)

theorem wt_fine (i j : ℤ) : wt (fun x y l => g x y (l + i) + j) = wt g := by
  simp [ringWt, H.charge_fine, mul_add _ (charge ..), sum_add_distrib, ← sum_mul, sum_force]

theorem row_per (x : ℤ) :
    ∑ y ∈ range (2 * L₂), force L₁ L₂ l₁ l₃ σ (x + ↑(4 * L₁ * m)) y * charge w v g (x + ↑(4 * L₁ * m)) y =
    ∑ y ∈ range (2 * L₂), force L₁ L₂ l₁ l₃ σ x y * charge w v g x y :=
  sum_congr rfl fun y _ => by rw [force_add₁ (by simp), H.charge_per₁ (by grind)]

theorem wt_neg₁ : wt (fun x => g (-x)) = wt g := by
  simp only [ringWt, charge_neg₁ (g := g)]
  --> ⊢ Real.exp (∑ x ∈ range (4 * L₁ * m), ∑ x_1 ∈ range (2 * L₂), force L₁ L₂ l₁ l₃ σ ↑x ↑x_1 * charge w v g (-↑x) ↑x_1) = Real.exp (∑ x ∈ range (4 * L₁ * m), ∑ y ∈ range (2 * L₂), force L₁ L₂ l₁ l₃ σ ↑x ↑y * charge w v g ↑x ↑y)
  rw [← sum_neg (f := fun x => ∑ y ∈ range (2 * L₂), force L₁ L₂ l₁ l₃ σ x y * charge w v g x y) H.row_per]
  --> ⊢ … = Real.exp (∑ l ∈ range (4 * L₁ * m), ∑ y ∈ range (2 * L₂), force L₁ L₂ l₁ l₃ σ (-↑l) ↑y * charge w v g (-↑l) ↑y)
  simp

theorem wt_neg₂ : wt (fun x y => g x (-y)) = wt g := by
  refine congrArg Real.exp (sum_congr rfl fun x _ => ?_)
  --> x : ℕ;  x✝ : x ∈ range (4 * L₁ * m)
  --> ⊢ ∑ y ∈ range (2 * L₂), force L₁ L₂ l₁ l₃ σ ↑x ↑y * charge w v (fun x y => g x (-y)) ↑x ↑y = ∑ y ∈ range (2 * L₂), force L₁ L₂ l₁ l₃ σ ↑x ↑y * charge w v g ↑x ↑y
  rw [← sum_neg (f := fun y => force L₁ L₂ l₁ l₃ σ x y * charge w v g x y) fun y => by
    --> y : ℤ
    --> ⊢ force L₁ L₂ l₁ l₃ σ (↑x) (y + ↑(2 * L₂)) * charge w v g (↑x) (y + ↑(2 * L₂)) = force L₁ L₂ l₁ l₃ σ (↑x) y * charge w v g (↑x) y
    rw [H.charge_per₂ (by simp), force, kink_add (by simp), force]]
  --> ⊢ … = ∑ l ∈ range (2 * L₂), force L₁ L₂ l₁ l₃ σ (↑x) (-↑l) * charge w v g (↑x) (-↑l)
  simp [charge_neg₂]

theorem wt_add₁ {d : ℤ} (h : (4 * L₁ : ℤ) ∣ d) : wt (fun x => g (x + d)) = wt g := by
  simpa [ringWt, charge_add₁ (.trans (by omega) h), force_add₁ h] using sum_shift (a := 0)
    (f := fun x => ∑ y ∈ range (2 * L₂), force L₁ L₂ l₁ l₃ σ x y * charge w v g x y)
    (fun x => (H.row_per x).trans (add_zero _).symm) d

end IsRing

theorem exists_fine (v w : ℕ) : ∃ i j : ℤ, i * v + j * w = v.gcd w :=
  ⟨v.gcdA w, v.gcdB w, by rw [v.gcd_eq_gcd_ab]; /-> ⊢ v.gcdA w * ↑v + v.gcdB w * ↑w = ↑v * v.gcdA w + ↑w * v.gcdB w -/ ring⟩

-- Left out here: 70 repetitive declarations (Src, bits64, word, …, Ex_U).
end SP
namespace SP
open Finset
variable {α β γ : Type} {S T : Set (ℕ × ℕ)} {c c' : ℝ}

/-- The random map `f` with weight `w` sends the measure `μ` on `A` to at most `c * ν` on `B`. The sets may be infinite. -/
structure Step (S : Set (ℕ × ℕ)) (c : ℝ) (A : Set α) (μ : α → ℝ) (B : Set β) (ν : β → ℝ)
    (f : α → Src → β) (w : α → Src → ℝ) : Prop where
  reads : ∀ x ∈ A, Reads S fun ω => (f x ω, w x ω)
  mem : ∀ x ∈ A, ∀ ω, f x ω ∈ B
  nonneg : ∀ x ∈ A, ∀ ω, 0 ≤ w x ω
  pos : 0 ≤ c
  le : ∀ y ∈ B, ∀ s : Finset α, (∀ x ∈ s, x ∈ A) → ∑ x ∈ s, μ x * Ex (fun ω => w x ω * ind (f x ω = y)) ≤ c * ν y

namespace Step
variable {A : Set α} {μ : α → ℝ} {B : Set β} {ν : β → ℝ} {C : Set γ} {ρ : γ → ℝ} {f : α → Src → β} {w : α → Src → ℝ}

theorem sum_le' (H : Step S c A μ B ν f w) {s : Finset α} (hs : ∀ x ∈ s, x ∈ A) (g : β → Src → ℝ)
    (r : ∀ y ∈ B, Reads T (g y)) (d : ∀ i ∈ S, i ∉ T) (g0 : ∀ y ∈ B, 0 ≤ Ex (g y)) : ∃ t : Finset β, (∀ y ∈ t, y ∈ B) ∧
    ∑ x ∈ s, μ x * Ex (fun ω => w x ω * g (f x ω) ω) ≤ c * ∑ y ∈ t, ν y * Ex (g y) := by
  classical
  choose! t ht using fun x hx => ((H.reads x (hs x hx)).map Prod.fst).range
  --> t : α → Finset β;  ht : ∀ x ∈ s, ∀ (a : β), a ∈ t x ↔ ∃ ω, (f x ω, w x ω).1 = a
  have hB : ∀ y ∈ s.biUnion t, y ∈ B := fun y hy => by
    --> y : β;  hy : y ∈ s.biUnion t  ⊢ y ∈ B
    obtain ⟨x, hx, hy⟩ := mem_biUnion.1 hy
    --> x : α;  hx : x ∈ s;  hy : y ∈ t x
    obtain ⟨ω, rfl⟩ := (ht x hx y).1 hy
    --> ω : Src;  hy✝ : (f x ω, w x ω).1 ∈ s.biUnion t;  hy : (f x ω, w x ω).1 ∈ t x  ⊢ (f x ω, w x ω).1 ∈ B
    exact H.mem x (hs x hx) ω
  refine ⟨_, hB, ?_⟩
  --> ⊢ (∑ x ∈ s, μ x * Ex fun ω => w x ω * g (f x ω) ω) ≤ c * ∑ y ∈ s.biUnion t, ν y * Ex (g y)
  rw [sum_congr rfl fun x hx => by rw [Ex_split (H.reads x (hs x hx)) (s.biUnion t)
    (fun ω => mem_biUnion.2 ⟨x, hx, (ht x hx _).2 ⟨ω, rfl⟩⟩) g (fun y hy => r y (hB y hy)) d, mul_sum], sum_comm, mul_sum]
  --> ⊢ ∑ y ∈ s.biUnion t, ∑ x ∈ s, μ x * ((Ex fun ω => w x ω * ind (f x ω = y)) * Ex (g y)) ≤ ∑ i ∈ s.biUnion t, c * (ν i * Ex (g i))
  simp only [← mul_assoc, ← sum_mul]
  --> ⊢ ∑ x ∈ s.biUnion t, (∑ i ∈ s, μ i * Ex fun ω => w i ω * ind (f i ω = x)) * Ex (g x) ≤ ∑ x ∈ s.biUnion t, c * ν x * Ex (g x)
  exact sum_le_sum fun y hy => mul_le_mul_of_nonneg_right (H.le y (hB y hy) s hs) (g0 y (hB y hy))

theorem sum_le (H : Step S c A μ B ν f w) {s : Finset α} (hs : ∀ x ∈ s, x ∈ A) (g : β → ℝ) (g0 : ∀ y ∈ B, 0 ≤ g y) :
    ∃ t : Finset β, (∀ y ∈ t, y ∈ B) ∧ ∑ x ∈ s, μ x * Ex (fun ω => w x ω * g (f x ω)) ≤ c * ∑ y ∈ t, ν y * g y := by
  simpa using H.sum_le' (T := ∅) hs (fun y _ => g y) (fun _ _ => .const _) (by simp) (by simpa)

theorem comp {g : β → Src → γ} {v : β → Src → ℝ} (H : Step S c A μ B ν f w) (K : Step T c' B ν C ρ g v) (d : ∀ i ∈ S, i ∉ T) :
    Step (S ∪ T) (c * c') A μ C ρ (fun x ω => g (f x ω) ω) fun x ω => w x ω * v (f x ω) ω where
  reads x hx := ((H.reads x hx).mono Set.subset_union_left).bind (fun p ω => (g p.1 ω, p.2 * v p.1 ω))
    fun ω => ((K.reads _ (H.mem x hx ω)).mono Set.subset_union_right).map fun p => (p.1, w x ω * p.2)
  mem x hx ω := K.mem _ (H.mem x hx ω) ω
  nonneg x hx ω := mul_nonneg (H.nonneg x hx ω) (K.nonneg _ (H.mem x hx ω) ω)
  pos := mul_nonneg H.pos K.pos
  le z hz s hs := by
    --> ⊢ (∑ x ∈ s, μ x * Ex fun ω => w x ω * v (f x ω) ω * ind (g (f x ω) ω = z)) ≤ c * c' * ρ z
    obtain ⟨t, ht, h⟩ := H.sum_le' hs (fun y ω => v y ω * ind (g y ω = z)) (fun y hy => (K.reads y hy).map fun p => p.2 * ind (p.1 = z))
      d fun y hy => Ex_nonneg fun ω => mul_nonneg (K.nonneg y hy ω) ind_nonneg
    --> t : Finset β;  ht : ∀ y ∈ t, y ∈ B
    --> h : (∑ x ∈ s, μ x * Ex fun ω => w x ω * (v (f x ω) ω * ind (g (f x ω) ω = z))) ≤ c * ∑ y ∈ t, ν y * Ex fun ω => v y ω * ind (g y ω = z)
    simpa only [mul_assoc] using h.trans (mul_le_mul_of_nonneg_left (K.le z hz t ht) H.pos)

/-- Changing everything: `f'` need only agree with `f` where its weight isn't 0, and `k` moves a constant between `c`, `μ`, `ν` and `w`. -/
theorem change {A' μ' ν' f' w'} (H : Step S c A μ B ν f w) (hA : A' ⊆ A) (r : ∀ x ∈ A', Reads T fun ω => (f' x ω, w' x ω))
    {k : ℝ} (k0 : 0 ≤ k) (c0 : 0 ≤ c') (hμ : ∀ x ∈ A', 0 ≤ μ x) (hν : ∀ y ∈ B, k * (c * ν y) ≤ c' * ν' y)
    (h : ∀ x ∈ A', ∀ ω, f' x ω ∈ B ∧ 0 ≤ w' x ω ∧ (w' x ω = 0 ∨ f' x ω = f x ω ∧ μ' x * w' x ω ≤ k * μ x * w x ω)) :
    Step T c' A' μ' B ν' f' w' := by
  refine ⟨r, fun x hx ω => (h x hx ω).1, fun x hx ω => (h x hx ω).2.1, c0, fun y hy s hs => ?_⟩
  --> y : β;  hy : y ∈ B;  s : Finset α;  hs : ∀ x ∈ s, x ∈ A'
  --> ⊢ (∑ x ∈ s, μ' x * Ex fun ω => w' x ω * ind (f' x ω = y)) ≤ c' * ν' y
  grw [← hν y hy, ← H.le y hy s fun x hx => hA (hs x hx), mul_sum]
  --> ⊢ … ≤ ∑ i ∈ s, k * (μ i * Ex fun ω => w i ω * ind (f i ω = y))
  refine sum_le_sum fun x hx => ?_
  --> x : α;  hx : x ∈ s
  --> ⊢ (μ' x * Ex fun ω => w' x ω * ind (f' x ω = y)) ≤ k * (μ x * Ex fun ω => w x ω * ind (f x ω = y))
  replace hx := hs x hx
  --> hx : x ∈ A'
  simp only [← Ex_const_mul, ← mul_assoc]
  --> ⊢ (Ex fun ω => μ' x * w' x ω * ind (f' x ω = y)) ≤ Ex fun ω => k * μ x * w x ω * ind (f x ω = y)
  refine Ex_mono ((r x hx).map fun p => μ' x * p.2 * ind (p.1 = y)) ((H.reads x (hA hx)).map fun p => k * μ x * p.2 * ind (p.1 = y)) fun ω => ?_
  --> ω : Src  ⊢ μ' x * w' x ω * ind (f' x ω = y) ≤ k * μ x * w x ω * ind (f x ω = y)
  obtain e | ⟨e, l⟩ := (h x hx ω).2.2
  --> e : w' x ω = 0
  · simpa [e] using mul_nonneg (mul_nonneg (mul_nonneg k0 (hμ x hx)) (H.nonneg x (hA hx) ω)) ind_nonneg
  --> e : f' x ω = f x ω;  l : μ' x * w' x ω ≤ k * μ x * w x ω
  · exact e ▸ mul_le_mul_of_nonneg_right l ind_nonneg

theorem congr {f' w'} (H : Step S c A μ B ν f w) (s : S ⊆ T) (hc : c = c') (hf : ∀ x ∈ A, ∀ ω, f x ω = f' x ω)
    (hw : ∀ x ∈ A, ∀ ω, w x ω = w' x ω) : Step T c' A μ B ν f' w' where
  reads x hx := by simpa only [hf x hx, hw x hx] using (H.reads x hx).mono s
  mem x hx ω := hf x hx ω ▸ H.mem x hx ω
  nonneg x hx ω := hw x hx ω ▸ H.nonneg x hx ω
  pos := hc ▸ H.pos
  le y hy s hs := hc ▸ le_of_eq_of_le (sum_congr rfl fun x hx => by simp only [hf x (hs x hx), hw x (hs x hx)]) (H.le y hy s hs)

/-- A deterministic map, such as forgetting part of the state. -/
theorem det (F : α → β) (m : ∀ x ∈ A, F x ∈ B) (h : ∀ y ∈ B, ∀ s : Finset α, (∀ x ∈ s, x ∈ A ∧ F x = y) → ∑ x ∈ s, μ x ≤ ν y) :
    Step S 1 A μ B ν (fun x _ => F x) fun _ _ => 1 := by
  classical
  refine ⟨fun _ _ => .const _, fun x hx _ => m x hx, by simp, by simp, fun y hy s hs => ?_⟩
  --> y : β;  hy : y ∈ B;  s : Finset α;  hs : ∀ x ∈ s, x ∈ A
  --> ⊢ (∑ x ∈ s, μ x * Ex fun ω => 1 * ind (F x = y)) ≤ 1 * ν y
  simpa [ind_eq, sum_filter] using h y hy {x ∈ s | F x = y} (by simp +contextual [hs])

theorem refl (h : ∀ x ∈ A, 0 ≤ μ x) : Step S 1 A μ A μ (fun x _ => x) fun _ _ => 1 :=
  det id (fun _ => id) fun y hy s hs =>
    (sum_le_sum_of_subset_of_nonneg (fun x hx => mem_singleton.2 (hs x hx).2) (by simp [h y hy])).trans (by simp)

/-- Coupling from the past: on `ok`, every starting point leads to `y`. Then `y` has law at most `c * ν / μ s`. -/
theorem cftp (H : Step S c A μ B ν f fun _ _ => 1) {s : Finset α} (hs : ∀ x ∈ s, x ∈ A ∧ 0 ≤ μ x) {y : Src → β} {ok : Src → Prop}
    (r : Reads T fun ω => (y ω, ok ω)) (m : ∀ ω, y ω ∈ B) (h : ∀ ω, ok ω → ∀ x ∈ A, f x ω = y ω) :
    Step T c .univ (fun _ : Unit => ∑ x ∈ s, μ x) B ν (fun _ => y) fun _ ω => ind (ok ω) := by
  refine ⟨fun _ _ => r.map fun p => (p.1, ind p.2), fun _ _ => m, by simp, H.pos, fun z hz t _ => ?_⟩
  --> z : β;  hz : z ∈ B;  t : Finset Unit;  x✝ : ∀ x ∈ t, x ∈ Set.univ
  --> ⊢ (∑ x ∈ t, (∑ x ∈ s, μ x) * Ex fun ω => ind (ok ω) * ind (y ω = z)) ≤ c * ν z
  simp only [← ind_and]
  --> ⊢ (∑ x ∈ t, (∑ x ∈ s, μ x) * Ex fun ω => ind (ok ω ∧ y ω = z)) ≤ c * ν z
  grw [← H.le z hz s fun x hx => (hs x hx).1, sum_le_univ_sum_of_nonneg fun _ => mul_nonneg (sum_nonneg fun x hx => (hs x hx).2) (Ex_nonneg (by simp))]
  --> ⊢ (∑ x, (∑ i ∈ s, μ i) * Ex fun ω => ind (ok ω ∧ y ω = z)) ≤ ∑ x ∈ s, μ x * Ex fun ω => 1 * ind (f x ω = z)
  simp only [Fintype.sum_unique, sum_mul, one_mul]
  --> ⊢ (∑ i ∈ s, μ i * Ex fun ω => ind (ok ω ∧ y ω = z)) ≤ ∑ x ∈ s, μ x * Ex fun ω => ind (f x ω = z)
  exact sum_le_sum fun x hx => mul_le_mul_of_nonneg_left
    (Pr_mono ((H.reads x (hs x hx).1).map (·.1 = z)) fun ω e => (h ω e.1 x (hs x hx).1).trans e.2) (hs x hx).2

end Step

/-- The state at time `n` of the chain that starts from `x` at time `a`. -/
def chain (f : ℕ → α → Src → α) (ω : Src) (a : ℕ) (x : α) : ℕ → α
  | 0 => x
  | n + 1 => if a ≤ n then f n (chain f ω a x n) ω else x

variable {f : ℕ → α → Src → α} {A : ℕ → Set α} {ω : Src} {a n : ℕ} {x y : α}

@[simp] theorem chain_self : chain f ω a x a = x := by cases a <;> simp [chain]

theorem chain_succ (h : a ≤ n) : chain f ω a x (n + 1) = f n (chain f ω a x n) ω := if_pos h

theorem chain_chain {b} (h : b ≤ a) (k : a ≤ n) : chain f ω a (chain f ω b x a) n = chain f ω b x n := by
  induction n, k using Nat.le_induction with
  --> ⊢ chain f ω a (chain f ω b x a) a = chain f ω b x a
  | base => simp
  --> ih : chain f ω a (chain f ω b x a) n = chain f ω b x n
  --> ⊢ chain f ω a (chain f ω b x a) (n + 1) = chain f ω b x (n + 1)
  | succ n k ih => rw [chain_succ k, ih, chain_succ (h.trans k)]

theorem chain_rel (R : ℕ → α → α → Prop) (m : ∀ i < n, ∀ x y, R i x y → R (i + 1) (f i x ω) (f i y ω)) (k : a ≤ n) (h : R a x y) :
    R n (chain f ω a x n) (chain f ω a y n) := by
  induction n, k using Nat.le_induction with
  --> m : ∀ i < a, ∀ (x y : α), R i x y → R (i + 1) (f i x ω) (f i y ω)
  --> ⊢ R a (chain f ω a x a) (chain f ω a y a)
  | base => simpa
  --> ih : (∀ i < n, ∀ (x y : α), R i x y → R (i + 1) (f i x ω) (f i y ω)) → R n (chain f ω a x n) (chain f ω a y n)
  --> m : ∀ i < n + 1, ∀ (x y : α), R i x y → R (i + 1) (f i x ω) (f i y ω)
  --> ⊢ R (n + 1) (chain f ω a x (n + 1)) (chain f ω a y (n + 1))
  | succ n k ih => simpa only [chain_succ k] using m n n.lt_succ_self _ _ (ih fun i hi => m i (by omega))

theorem chain_mem (m : ∀ i < n, ∀ x ∈ A i, f i x ω ∈ A (i + 1)) (k : a ≤ n) (h : x ∈ A a) : chain f ω a x n ∈ A n :=
  chain_rel (y := x) (fun i x _ => x ∈ A i) (fun i hi x _ => m i hi x) k h

/-- A chain started at any time from an `R`-top bounds all chains from time 0. Use it with `≤` and with `≥`. -/
theorem chain_top (m : ∀ i < n, ∀ x ∈ A i, f i x ω ∈ A (i + 1)) (R : α → α → Prop)
    (mono : ∀ i < n, ∀ x ∈ A i, ∀ y ∈ A i, R x y → R (f i x ω) (f i y ω)) (k : a ≤ n) (hy : y ∈ A a) (top : ∀ x ∈ A a, R x y)
    (hx : x ∈ A 0) : R (chain f ω 0 x n) (chain f ω a y n) := by
  have := chain_mem (n := a) (fun i hi => m i (by omega)) a.zero_le hx
  --> this : chain f ω 0 x a ∈ A a
  exact chain_chain a.zero_le k ▸ (chain_rel (fun i x y => x ∈ A i ∧ y ∈ A i ∧ R x y) (by grind) k ⟨this, hy, top _ this⟩).2.2

theorem Step.iter {S : ℕ → Set (ℕ × ℕ)} {c : ℕ → ℝ} {μ : ℕ → α → ℝ} {w : ℕ → α → Src → ℝ} (h0 : ∀ x ∈ A 0, 0 ≤ μ 0 x)
    (H : ∀ i < n, Step (S i) (c i) (A i) (μ i) (A (i + 1)) (μ (i + 1)) (f i) (w i)) (d : ∀ j < n, ∀ i < j, ∀ a ∈ S i, a ∉ S j) :
    Step {a | ∃ i < n, a ∈ S i} (∏ i ∈ range n, c i) (A 0) (μ 0) (A n) (μ n) (fun x ω => chain f ω 0 x n)
      fun x ω => ∏ i ∈ range n, w i (chain f ω 0 x i) ω := by
  induction n with
  --> H : ∀ i < 0, Step (S i) (c i) (A i) (μ i) (A (i + 1)) (μ (i + 1)) (f i) (w i)
  --> d : ∀ j < 0, ∀ i < j, ∀ a ∈ S i, a ∉ S j
  --> ⊢ Step {a | ∃ i < 0, a ∈ S i} (∏ i ∈ range 0, c i) (A 0) (μ 0) (A 0) (μ 0) (fun x ω => chain f ω 0 x 0) fun x ω => ∏ i ∈ range 0, w i (chain f ω 0 x i) ω
  | zero => exact .refl h0
  | succ n ih =>
    --> ih : (∀ i < n, Step (S i) (c i) (A i) (μ i) (A (i + 1)) (μ (i + 1)) (f i) (w i)) → (∀ j < n, ∀ i < j, ∀ a ∈ S i, a ∉ S j) → Step {a | ∃ i < n, a ∈ S i} (∏ i ∈ range n, c i) (A 0) (μ 0) (A n) (μ n) (fun x ω => chain f ω 0 x n) fun x ω => ∏ i ∈ range n, w i (chain f ω 0 x i) ω
    --> H : ∀ i < n + 1, Step (S i) (c i) (A i) (μ i) (A (i + 1)) (μ (i + 1)) (f i) (w i)
    --> d : ∀ j < n + 1, ∀ i < j, ∀ a ∈ S i, a ∉ S j
    --> ⊢ Step {a | ∃ i < n + 1, a ∈ S i} (∏ i ∈ range (n + 1), c i) (A 0) (μ 0) (A (n + 1)) (μ (n + 1)) (fun x ω => chain f ω 0 x (n + 1)) fun x ω => ∏ i ∈ range (n + 1), w i (chain f ω 0 x i) ω
    exact ((ih (fun i hi => H i (by omega)) fun i hi => d i (by omega)).comp (H n n.lt_succ_self)
      fun a ⟨i, hi, h⟩ => d n n.lt_succ_self i hi a h).congr (by grind) (prod_range_succ _ _).symm (by simp [chain]) (by simp [prod_range_succ])

-- Left out here: 35 repetitive declarations (search_spec, sum_bits, sum_divmod, …, real).
end SP
namespace SP
open Finset
namespace Step
variable {α β ι : Type} {S : Set (ℕ × ℕ)} {c : ℝ} {A A' : Set α} {B B' : Set β} {μ ν f w}

theorem within (H : Step S c A μ B ν f w) (a : A' ⊆ A) (b : B' ⊆ B) (m : ∀ x ∈ A', ∀ ω, f x ω ∈ B') : Step S c A' μ B' ν f w :=
  ⟨fun x h => H.reads x (a h), m, fun x h => H.nonneg x (a h), H.pos, fun y h s k => H.le y (b h) s fun x h => a (k x h)⟩

theorem weaken {c' : ℝ} (H : Step S c A μ B ν f w) (h : c ≤ c') (p : ∀ y ∈ B, 0 ≤ ν y) : Step S c' A μ B ν f w :=
  ⟨H.1, H.2, H.3, H.4.trans h, fun y a s b => (H.le y a s b).trans (mul_le_mul_of_nonneg_right h (p y a))⟩

/-- It is enough to treat each value of a conserved quantity. -/
theorem glue [Nonempty ι] (I : α → ι) (J : β → ι) (H : ∀ k, Step S c {x ∈ A | I x = k} μ {y ∈ B | J y = k} ν f w) :
    Step S c A μ B ν f w := by
  classical
  refine ⟨fun x h => (H _).reads x ⟨h, rfl⟩, fun x h ω => ((H _).mem x ⟨h, rfl⟩ ω).1, fun x h => (H _).nonneg x ⟨h, rfl⟩,
    (H Classical.ofNonempty).pos, fun y h s k => ?_⟩
  --> y : β;  h : y ∈ B;  s : Finset α;  k : ∀ x ∈ s, x ∈ A
  --> ⊢ (∑ x ∈ s, μ x * Ex fun ω => w x ω * ind (f x ω = y)) ≤ c * ν y
  grw [← (H _).le y ⟨h, rfl⟩ {x ∈ s | I x = J y} (by grind), sum_filter_of_ne]
  --> ⊢ ∀ x ∈ s, (μ x * Ex fun ω => w x ω * ind (f x ω = y)) ≠ 0 → I x = J y
  refine fun x h => not_imp_comm.1 fun e => ?_
  --> x : α;  h : x ∈ s;  e : ¬I x = J y  ⊢ (μ x * Ex fun ω => w x ω * ind (f x ω = y)) = 0
  simp [show ∀ ω, f x ω ≠ y from fun ω a => e (a ▸ ((H _).mem x ⟨k x h, rfl⟩ ω).2.symm)]

end Step

namespace Kern

abbrev Cfg := ℤ → ℤ → ℤ → ℤ

@[irreducible] def pack (n : ℕ) (f : ℕ → Bool) : ℕ := Nat.ofBits fun l : Fin n => f l

@[simp] theorem testBit_pack (n f l) : (pack n f).testBit l = (l < n && f l) := by simp [pack, Nat.testBit_ofBits]

theorem pack_lt (n f) : pack n f < 2 ^ n := by rw [pack]; /-> ⊢ (Nat.ofBits fun l => f ↑l) < 2 ^ n -/ exact Nat.ofBits_lt_two_pow _

def odd (a : ℤ) : Bool := a % 2 = 1

/-- The parities of the lanes below `n`. -/
def par (n : ℕ) (f : ℤ → ℤ) : ℕ := pack n fun l => odd (f l)

@[simp] theorem testBit_par (n f l) : (par n f).testBit l = (l < n && odd (f l)) := testBit_pack ..

def Shows (n a : ℕ) (f : ℤ → ℤ) : Prop := ∀ l < n, a.testBit l = odd (f l)

theorem shows_par {n m : ℕ} (h : n ≤ m) (f) : Shows n (par m f) f := fun l k => by simp [k.trans_le h]

theorem shows_iff {n a f} : Shows n a f ↔ a % 2 ^ n = par n f :=
  .trans (forall_congr' fun l => by by_cases l < n <;> simp [*]) ⟨Nat.eq_of_testBit_eq, fun h _ => h ▸ rfl⟩

/-- `m` is all ones if `k` is odd, and zero if not. -/
def Mask (m : ℕ) (k : ℤ) : Prop := ∀ l < 64, m.testBit l = odd k

theorem mask_ones {b : ℕ} {k : ℤ} (h : b % 2 = k % 2) : Mask (if b % 2 = 0 then 0 else 2 ^ 64 - 1) k := fun l hl => by
  --> ⊢ (if b % 2 = 0 then 0 else 2 ^ 64 - 1).testBit l = odd k
  split_ifs <;> simp only [Nat.testBit_two_pow_sub_one, odd] <;> simp [hl] <;> omega

def site (a a' b b' p p' q q' : ℤ) : Bool → ℤ
  | false => max (max a b) (max p' q')
  | true => min (min a' b') (min p q + 1)

abbrev Up (a b : ℤ) : Prop := a ≤ b ∧ b ≤ a + 1

/-- What holds between the eight neighbours of a site. -/
def Cell (a a' b b' p p' q q' : ℤ) : Prop := site a a' b b' p p' q q' false ≤ site a a' b b' p p' q q' true ∧
  ∀ e ∈ [(a, a'), (b, b'), (p, p'), (q, q'), (p, a), (p, b), (q, a), (q, b), (p', a'), (p', b'), (q', a'), (q', b')], Up e.1 e.2

/-- The largest (`true`) or smallest (`false`) value that the neighbours allow. -/
def bd (g : Cfg) (x y l : ℤ) : Bool → ℤ :=
  let k := l + (x + y) % 2
  let p y' k := g x y' k + y % 2 - 1
  site (g (x + 1) y (k - 1)) (g (x + 1) y k) (g (x - 1) y (k - 1)) (g (x - 1) y k)
    (p (y + 1) (k - 1)) (p (y + 1) k) (p (y - 1) (k - 1)) (p (y - 1) k)

def up (g : Cfg) (x y l : ℤ) : Bool := g x y l ≠ bd g x y l false

abbrev Free (g : Cfg) (x y l : ℤ) : Prop := bd g x y l false < bd g x y l true

/-- The periods (0 for none) and the rise. Lanes `0, .., w - 1` can move. -/
structure Geo where
  (M₁ M₂ p v w : ℕ)
  ok : 2 ∣ M₁ ∧ 2 ∣ M₂ ∧ (p = 0 ∨ p = w) ∧ w ≤ 64 := by omega

namespace Geo
variable (G : Geo) (x y : ℤ)

def Ok : Set Cfg := {g | IsRing G.M₁ G.M₂ G.p G.v g}

abbrev Same (x' y' : ℤ) : Prop := x' % G.M₁ = x % G.M₁ ∧ y' % G.M₂ = y % G.M₂

def put (f : ℤ → ℤ) (g : Cfg) : Cfg := fun x' y' => if G.Same x y x' y' then f else g x' y'

def bit (a : ℕ) (l : ℤ) : Bool := 0 ≤ l % G.p ∧ l % G.p < G.w ∧ a.testBit (l % G.p).toNat

/-- The lanes in `act` take the extreme value that `c` says. -/
def heat (act c : ℕ) (g : Cfg) : Cfg := G.put x y (fun l => if G.bit act l then bd g x y l (G.bit c l) else g x y l) g

def lanes (act : ℕ) (g : Cfg) : Finset ℕ := {l ∈ range G.w | act.testBit l ∧ Free g x y l}

/-- The weight `μ` has the force `φ` on the line. -/
def Tilt (φ : ℝ) (μ : Cfg → ℝ) : Prop :=
  ∀ g ∈ G.Ok, 0 ≤ μ g ∧ ∀ f, μ (G.put x y f g) = μ g * Real.exp (φ * ∑ l ∈ range G.w, (f l - g x y l : ℝ))

variable {G x y} {x' y' : ℤ} {g h : Cfg} {act act' c c' l : ℕ} {f : ℤ → ℤ}

theorem Same.parity (s : G.Same x y x' y') : x' % 2 = x % 2 ∧ y' % 2 = y % 2 :=
  ⟨Int.ModEq.of_dvd (mod_cast G.ok.1) s.1, Int.ModEq.of_dvd (mod_cast G.ok.2.1) s.2⟩

theorem Same.eq (s : G.Same x y x' y') (H : g ∈ G.Ok) : g x' y' = g x y := by
  ext l; /-> l : ℤ  ⊢ g x' y' l = g x y l -/ rw [H.eq_mod, s.1, s.2, ← H.eq_mod]

theorem bd_le (H : g ∈ G.Ok) (x y l) : bd g x y l false ≤ g x y l ∧ g x y l ≤ bd g x y l true := by
  have a x' (h : x = x' + 1 ∨ x = x' - 1) : g x' y (l + (x + y) % 2 - 1) ≤ g x y l :=
    (H.le₁ _ _ _ _ h).trans (H.mono _ _ (by omega))
  have b y' (h : y = y' + 1 ∨ y = y' - 1) : g x y' (l + (x + y) % 2) + y % 2 - 1 ≤ g x y l := by
    grw [H.le₂ _ _ _ _ h, H.mono x y (b := l) (by omega)]; /-> ⊢ g x y l + y' % 2 + y % 2 - 1 ≤ g x y l -/ omega
  simp only [bd, site, max_le_iff, le_min_iff, ← min_add_add_right, sub_add_cancel]
  --> ⊢ ((g (x + 1) y (l + (x + y) % 2 - 1) ≤ g x y l ∧ g (x - 1) y (l + (x + y) % 2 - 1) ≤ g x y l) ∧ g x (y + 1) (l + (x + y) % 2) + y % 2 - 1 ≤ g x y l ∧ g x (y - 1) (l + (x + y) % 2) + y % 2 - 1 ≤ g x y l) ∧ (g x y l ≤ g (x + 1) y (l + (x + y) % 2) ∧ g x y l ≤ g (x - 1) y (l + (x + y) % 2)) ∧ g x y l ≤ g x (y + 1) (l + (x + y) % 2 - 1) + y % 2 ∧ g x y l ≤ g x (y - 1) (l + (x + y) % 2 - 1) + y % 2
  simp (disch := omega) only [a, b, H.le₁, H.le₂, and_self]

/-- `ε` picks the order of the neighbours, and `n` is subtracted from all heights. -/
theorem cell (H : g ∈ G.Ok) (x y l k ε n : ℤ) {a a' b b' p p' q q' : ℤ} (hε : ε = 1 ∨ ε = -1) (hk : l + (x + y) % 2 = k + 1)
    (e : a = g (x + ε) y k - n ∧ a' = g (x + ε) y (k + 1) - n ∧ b = g (x - ε) y k - n ∧ b' = g (x - ε) y (k + 1) - n ∧
      p = g x (y + ε) k + y % 2 - 1 - n ∧ p' = g x (y + ε) (k + 1) + y % 2 - 1 - n ∧
      q = g x (y - ε) k + y % 2 - 1 - n ∧ q' = g x (y - ε) (k + 1) + y % 2 - 1 - n) :
    Cell a a' b b' p p' q q' ∧ ∀ c, bd g x y l c = site a a' b b' p p' q q' c + n := by
  have d x' y' k (a : x = x' + 1 ∨ x = x' - 1) (b : y = y' + 1 ∨ y = y' - 1) : Up (g x y' k + y % 2 - 1 - n) (g x' y k - n) := by
    constructor
    --> ⊢ g x y' k + y % 2 - 1 - n ≤ g x' y k - n
    · grw [H.le₂ _ _ _ _ b, H.le₁ x x' _ _ (by omega), H.mono x' y (b := k) (by omega)]; /-> ⊢ g x' y k + y' % 2 + y % 2 - 1 - n ≤ g x' y k - n -/ omega
    --> ⊢ g x' y k - n ≤ g x y' k + y % 2 - 1 - n + 1
    · grw [H.le₁ _ _ _ _ a, H.le₂ x y y' _ (by omega), H.mono x y' (b := k) (by omega)]; /-> ⊢ g x y' k + y % 2 - n ≤ g x y' k + y % 2 - 1 - n + 1 -/ omega
  have s x y (m n : ℤ) : Up (g x y k + m - n) (g x y (k + 1) + m - n) := by
    have := H.succ_le x y k; have := H.mono x y (lt_add_one k).le; unfold Up; /-> this✝ : g x y (k + 1) ≤ g x y k + 1;  this : g x y k ≤ g x y (k + 1)  ⊢ g x y k + m - n ≤ g x y (k + 1) + m - n ∧ g x y (k + 1) + m - n ≤ g x y k + m - n + 1 -/ omega
  have t c : bd g x y l c = site a a' b b' p p' q q' c + n := by
    cases c <;> rcases hε with rfl | rfl <;>
      simp only [bd, site, hk, e, min_sub_sub_right, max_sub_sub_right, sub_add_eq_add_sub _ n, add_sub_cancel_right,
        ← sub_eq_add_neg, sub_neg_eq_add] <;> simp only [max_comm, min_comm]
  have le := (bd_le H x y l).elim le_trans
  --> le : bd g x y l false ≤ bd g x y l true
  rw [t, t, add_le_add_iff_right] at le
  --> le : site a a' b b' p p' q q' false ≤ site a a' b b' p p' q q' true
  refine ⟨⟨le, ?_⟩, t⟩
  --> ⊢ ∀ e ∈ [(a, a'), (b, b'), (p, p'), (q, q'), (p, a), (p, b), (q, a), (q, b), (p', a'), (p', b'), (q', a'), (q', b')], Up e.1 e.2
  simp only [e, List.forall_mem_cons]
  iterate 2 refine ⟨by simpa only [add_zero] using s _ y 0 n, ?_⟩
  iterate 2 refine ⟨by rw [sub_sub, sub_sub]; apply s, ?_⟩
  iterate 8 refine ⟨d _ _ _ (by omega) (by omega), ?_⟩
  --> ⊢ ∀ x ∈ [], Up x.1 x.2
  nofun

theorem bd_true_le (H : g ∈ G.Ok) (x y l) : bd g x y l true ≤ bd g x y l false + 1 := by
  have := H.mono x (y + 1) (sub_one_lt (l + (x + y) % 2)).le
  --> this : g x (y + 1) (l + (x + y) % 2 - 1) ≤ g x (y + 1) (l + (x + y) % 2)
  simp only [bd, site]; grw [min_le_right, min_le_left, ← le_max_right, ← le_max_left]; /-> ⊢ g x (y + 1) (l + (x + y) % 2 - 1) + y % 2 - 1 + 1 ≤ g x (y + 1) (l + (x + y) % 2) + y % 2 - 1 + 1 -/ omega

theorem bd_eq (H : g ∈ G.Ok) (x y l b) : bd g x y l b = g x y l + if Free g x y l then b.toInt - (up g x y l).toInt else 0 := by
  have := bd_le H x y l; have := bd_true_le H x y l
  --> this✝ : bd g x y l false ≤ g x y l ∧ g x y l ≤ bd g x y l true
  --> this : bd g x y l true ≤ bd g x y l false + 1
  cases b <;> simp [up, Bool.toInt, Free, Bool.cond_eq_ite] <;> omega

theorem bd_per (H : g ∈ G.Ok) (x y l b) : bd g x y (l + G.p) b = bd g x y l b + G.v := by
  cases b <;> simp only [bd, site, add_right_comm l G.p, add_sub_right_comm _ (G.p : ℤ), H.per₃, add_right_comm _ (G.v : ℤ),
    add_sub_right_comm _ (G.v : ℤ), max_add_add_right, min_add_add_right]

theorem bd_mono (e : ∀ x' y', (x' + y') % 2 ≠ (x + y) % 2 → g x' y' ≤ h x' y') (l b) : bd g x y l b ≤ bd h x y l b := by
  cases b <;> simp only [bd, site] <;> gcongr <;> apply e <;> omega

theorem bd_congr (e : ∀ x' y', (x' + y') % 2 ≠ (x + y) % 2 → g x' y' = h x' y') : bd g x y = bd h x y := by
  ext; /-> x✝ : Bool  ⊢ bd g x y x✝¹ x✝ = bd h x y x✝¹ x✝ -/ simp (disch := omega) only [bd, e]

theorem put_far (e : ¬ (x' % 2 = x % 2 ∧ y' % 2 = y % 2)) : G.put x y f g x' y' = g x' y' := if_neg (mt Same.parity e)

theorem put_ok (H : g ∈ G.Ok) (per : ∀ l, f (l + G.p) = f l + G.v) (le : ∀ l, bd g x y l false ≤ f l ∧ f l ≤ bd g x y l true) :
    G.put x y f g ∈ G.Ok := by
  simp only [bd, site, max_le_iff, le_min_iff, ← min_add_add_right, sub_add_cancel] at le
  --> le : ∀ (l : ℤ), ((g (x + 1) y (l + (x + y) % 2 - 1) ≤ f l ∧ g (x - 1) y (l + (x + y) % 2 - 1) ≤ f l) ∧ g x (y + 1) (l + (x + y) % 2) + y % 2 - 1 ≤ f l ∧ g x (y - 1) (l + (x + y) % 2) + y % 2 - 1 ≤ f l) ∧ (f l ≤ g (x + 1) y (l + (x + y) % 2) ∧ f l ≤ g (x - 1) y (l + (x + y) % 2)) ∧ f l ≤ g x (y + 1) (l + (x + y) % 2 - 1) + y % 2 ∧ f l ≤ g x (y - 1) (l + (x + y) % 2 - 1) + y % 2
  have sh {a b} (s : G.Same x y a b) (i j) : g (a + i) (b + j) = g (x + i) (y + j) :=
    Same.eq ⟨Int.ModEq.add_right _ s.1, Int.ModEq.add_right _ s.2⟩ H
  have this {a b} (s : G.Same x y a b) := And.intro s.parity (And.intro (sh s · 0) (sh s 0))
  --> this : ∀ {a b : ℤ}, G.Same x y a b → (a % 2 = x % 2 ∧ b % 2 = y % 2) ∧ (∀ (x_1 : ℤ), g (a + x_1) (b + 0) = g (x + x_1) (y + 0)) ∧ ∀ (j : ℤ), g (a + 0) (b + j) = g (x + 0) (y + j)
  refine ⟨by simp [put, Same, ite_apply, H.per₁], by simp [put, Same, ite_apply, H.per₂],
    by simp [put, ite_apply, H.per₃, per, ite_add], fun a a' b l e => ?_, fun a b b' l e => ?_⟩ <;>
    simp only [put] <;> split_ifs with s t s
  --> a a' b l : ℤ;  e : a' = a + 1 ∨ a' = a - 1;  s : G.Same x y a b;  t : G.Same x y a' b
  --> ⊢ f l ≤ f (l + (a + b) % 2)
  any_goals (have := this s; obtain ⟨p, q, r⟩ := this)
  --> p : a % 2 = x % 2 ∧ b % 2 = y % 2;  q : ∀ (x_1 : ℤ), g (a + x_1) (b + 0) = g (x + x_1) (y + 0)
  --> r : ∀ (j : ℤ), g (a + 0) (b + j) = g (x + 0) (y + j)
  any_goals have := t.parity; omega
  --> t : ¬G.Same x y a' b;  p : a % 2 = x % 2 ∧ b % 2 = y % 2
  --> q : ∀ (x_1 : ℤ), g (a + x_1) (b + 0) = g (x + x_1) (y + 0)
  --> r : ∀ (j : ℤ), g (a + 0) (b + j) = g (x + 0) (y + j)  ⊢ f l ≤ g a' b (l + (a + b) % 2)
  · have := le l; have := q (a' - a); rw [show (a + b) % 2 = (x + y) % 2 by omega]
    --> this✝ : ((g (x + 1) y (l + (x + y) % 2 - 1) ≤ f l ∧ g (x - 1) y (l + (x + y) % 2 - 1) ≤ f l) ∧ g x (y + 1) (l + (x + y) % 2) + y % 2 - 1 ≤ f l ∧ g x (y - 1) (l + (x + y) % 2) + y % 2 - 1 ≤ f l) ∧ (f l ≤ g (x + 1) y (l + (x + y) % 2) ∧ f l ≤ g (x - 1) y (l + (x + y) % 2)) ∧ f l ≤ g x (y + 1) (l + (x + y) % 2 - 1) + y % 2 ∧ f l ≤ g x (y - 1) (l + (x + y) % 2 - 1) + y % 2
    --> this : g (a + (a' - a)) (b + 0) = g (x + (a' - a)) (y + 0)  ⊢ f l ≤ g a' b (l + (x + y) % 2)
    rcases e with rfl | rfl <;> simp [← sub_eq_add_neg] at this <;> rw [this] <;> omega
  --> s✝ : ¬G.Same x y a b;  s : G.Same x y a' b;  p : a' % 2 = x % 2 ∧ b % 2 = y % 2
  --> q : ∀ (x_1 : ℤ), g (a' + x_1) (b + 0) = g (x + x_1) (y + 0)
  --> r : ∀ (j : ℤ), g (a' + 0) (b + j) = g (x + 0) (y + j)  ⊢ g a b l ≤ f (l + (a + b) % 2)
  · have k := le (l + (a + b) % 2); have := q (a - a'); rw [show l + (a + b) % 2 + (x + y) % 2 - 1 = l by omega] at k
    --> this : g (a' + (a - a')) (b + 0) = g (x + (a - a')) (y + 0)
    rcases e with rfl | rfl <;> simp [← sub_eq_add_neg] at this <;> rw [this] <;> omega
  --> a a' b l : ℤ;  e : a' = a + 1 ∨ a' = a - 1;  s✝ : ¬G.Same x y a b;  s : ¬G.Same x y a' b
  --> ⊢ g a b l ≤ g a' b (l + (a + b) % 2)
  · exact H.le₁ _ _ _ _ e
  --> b' : ℤ;  e : b' = b + 1 ∨ b' = b - 1;  t : ¬G.Same x y a b';  p : a % 2 = x % 2 ∧ b % 2 = y % 2
  --> q : ∀ (x_1 : ℤ), g (a + x_1) (b + 0) = g (x + x_1) (y + 0)
  --> r : ∀ (j : ℤ), g (a + 0) (b + j) = g (x + 0) (y + j)  ⊢ f l ≤ g a b' (l + (a + b) % 2 - 1) + b % 2
  · have := le l; have := r (b' - b); rw [show (a + b) % 2 = (x + y) % 2 by omega]
    --> this✝ : ((g (x + 1) y (l + (x + y) % 2 - 1) ≤ f l ∧ g (x - 1) y (l + (x + y) % 2 - 1) ≤ f l) ∧ g x (y + 1) (l + (x + y) % 2) + y % 2 - 1 ≤ f l ∧ g x (y - 1) (l + (x + y) % 2) + y % 2 - 1 ≤ f l) ∧ (f l ≤ g (x + 1) y (l + (x + y) % 2) ∧ f l ≤ g (x - 1) y (l + (x + y) % 2)) ∧ f l ≤ g x (y + 1) (l + (x + y) % 2 - 1) + y % 2 ∧ f l ≤ g x (y - 1) (l + (x + y) % 2 - 1) + y % 2
    --> this : g (a + 0) (b + (b' - b)) = g (x + 0) (y + (b' - b))
    --> ⊢ f l ≤ g a b' (l + (x + y) % 2 - 1) + b % 2
    rcases e with rfl | rfl <;> simp [← sub_eq_add_neg] at this <;> rw [this] <;> omega
  --> b' : ℤ;  e : b' = b + 1 ∨ b' = b - 1;  s✝ : ¬G.Same x y a b;  s : G.Same x y a b'
  --> p : a % 2 = x % 2 ∧ b' % 2 = y % 2;  q : ∀ (x_1 : ℤ), g (a + x_1) (b' + 0) = g (x + x_1) (y + 0)
  --> r : ∀ (j : ℤ), g (a + 0) (b' + j) = g (x + 0) (y + j)  ⊢ g a b l ≤ f (l + (a + b) % 2 - 1) + b % 2
  · have k := le (l + (a + b) % 2 - 1); have := r (b - b'); rw [show l + (a + b) % 2 - 1 + (x + y) % 2 = l by omega] at k
    --> k : ((g (x + 1) y (l - 1) ≤ f (l + (a + b) % 2 - 1) ∧ g (x - 1) y (l - 1) ≤ f (l + (a + b) % 2 - 1)) ∧ g x (y + 1) l + y % 2 - 1 ≤ f (l + (a + b) % 2 - 1) ∧ g x (y - 1) l + y % 2 - 1 ≤ f (l + (a + b) % 2 - 1)) ∧ (f (l + (a + b) % 2 - 1) ≤ g (x + 1) y l ∧ f (l + (a + b) % 2 - 1) ≤ g (x - 1) y l) ∧ f (l + (a + b) % 2 - 1) ≤ g x (y + 1) (l - 1) + y % 2 ∧ f (l + (a + b) % 2 - 1) ≤ g x (y - 1) (l - 1) + y % 2
    --> this : g (a + 0) (b' + (b - b')) = g (x + 0) (y + (b - b'))
    rcases e with rfl | rfl <;> simp [← sub_eq_add_neg] at this <;> rw [this] <;> omega
  --> a b b' l : ℤ;  e : b' = b + 1 ∨ b' = b - 1;  s✝ : ¬G.Same x y a b;  s : ¬G.Same x y a b'
  --> ⊢ g a b l ≤ g a b' (l + (a + b) % 2 - 1) + b % 2
  · exact H.le₂ _ _ _ _ e

theorem heat_ok (H : g ∈ G.Ok) : G.heat x y act c g ∈ G.Ok :=
  put_ok H (by simp [bit, bd_per H, H.per₃, ite_add]) fun l => by have := bd_le H x y l; /-> this : bd g x y l false ≤ g x y l ∧ g x y l ≤ bd g x y l true  ⊢ (bd g x y l false ≤ if G.bit act l = true then bd g x y l (G.bit c l) else g x y l) ∧ (if G.bit act l = true then bd g x y l (G.bit c l) else g x y l) ≤ bd g x y l true -/ cases G.bit c l <;> split_ifs <;> omega

theorem heat_mono : Monotone (G.heat x y act c) := fun g h e a b l => by
  --> ⊢ G.heat x y act c g a b l ≤ G.heat x y act c h a b l
  simp only [heat, put, ite_apply]; split_ifs; /-> h✝¹ : G.Same x y a b;  h✝ : G.bit act l = true  ⊢ bd g x y l (G.bit c l) ≤ bd h x y l (G.bit c l) -/ exacts [bd_mono (fun _ _ _ => e _ _) .., e .., e ..]

theorem heat_other (e : ¬ G.Same x y x' y') : G.heat x y act c g x' y' = g x' y' := if_neg e

theorem heat_line (l) : G.heat x y act c g x y l = if G.bit act l then bd g x y l (G.bit c l) else g x y l := by simp [heat, put, Same]

theorem bit_eq (hl : l < G.w) (a) : G.bit a l = a.testBit l := by
  rcases G.ok.2.2.1 with e | e <;> simp [bit, e, hl, Int.emod_eq_of_lt]

theorem heat_at (hl : l < G.w) : G.heat x y act c g x y l = if act.testBit l then bd g x y l (c.testBit l) else g x y l := by
  simp only [heat_line, bit_eq hl]

theorem heat_eq (H : g ∈ G.Ok) (hl : l < G.w) : G.heat x y act c g x y l =
    g x y l + if l ∈ G.lanes x y act g then (c.testBit l).toInt - (up g x y l).toInt else 0 := by
  rw [heat_at hl, bd_eq H]; /-> ⊢ (if act.testBit l = true then g x y ↑l + if Free g x y ↑l then … else 0 else g x y ↑l) = g x y ↑l + if l ∈ G.lanes x y act g then (c.testBit l).toInt - (up g x y ↑l).toInt else 0 -/ by_cases act.testBit l <;> simp [lanes, *]

theorem bd_heat (e : (x' + y') % 2 = (x + y) % 2) : bd (G.heat x y act c g) x' y' = bd g x' y' :=
  bd_congr fun _ _ _ => put_far (by omega)

theorem lanes_heat : G.lanes x y act (G.heat x y act' c g) = G.lanes x y act g := by simp only [lanes, Free, bd_heat]

theorem heat_heat : G.heat x y act c (G.heat x y act c' g) = G.heat x y act c g := by
  rw [heat, bd_heat rfl]; ext; /-> ⊢ G.put x y (fun l => if G.bit act l = true then bd g x y l (G.bit c l) else G.heat x y act c' g x y l) (G.heat x y act c' g) x✝² x✝¹ x✝ = G.heat x y act c g x✝² x✝¹ x✝ -/ simp +contextual [heat, put, Same]

theorem heat_ext (H : g ∈ G.Ok) (e : ∀ l < G.w, G.heat x y act c g x y l = G.heat x y act' c' g x y l) :
    G.heat x y act c g = G.heat x y act' c' g := by
  refine congrArg (G.put x y · g) (funext fun l => ?_)
  --> l : ℤ
  --> ⊢ (if G.bit act l = true then bd g x y l (G.bit c l) else g x y l) = if G.bit act' l = true then bd g x y l (G.bit c' l) else g x y l
  by_cases h : 0 ≤ l % G.p ∧ l % G.p < G.w
  --> h : 0 ≤ l % ↑G.p ∧ l % ↑G.p < ↑G.w
  · obtain ⟨k, hk⟩ := Int.eq_ofNat_of_zero_le h.1
    --> k : ℕ;  hk : l % ↑G.p = ↑k
    rw [← heat_line, ← heat_line, Tube.per_mod ((heat_ok H).per₃ x y), hk, e k (by omega), ← hk, ← Tube.per_mod ((heat_ok H).per₃ x y)]
  --> h : ¬(0 ≤ l % ↑G.p ∧ l % ↑G.p < ↑G.w)
  · simp only [bit, ← and_assoc, h]; /-> ⊢ (if decide (False ∧ act.testBit (l % ↑G.p).toNat = true) = true then bd g x y l (decide (False ∧ c.testBit (l % ↑G.p).toNat = true)) else g x y l) = if decide (False ∧ act'.testBit (l % ↑G.p).toNat = true) = true then bd g x y l (decide (False ∧ c'.testBit (l % ↑G.p).toNat = true)) else g x y l -/ simp

theorem heat_congr (H : g ∈ G.Ok) (e : ∀ l ∈ G.lanes x y act g, c.testBit l = c'.testBit l) :
    G.heat x y act c g = G.heat x y act c' g := heat_ext H (by simp +contextual [heat_eq H, e])

theorem heat_zero (H : g ∈ G.Ok) : G.heat x y 0 0 g = g :=
  funext₂ fun a b => ite_eq_right_iff.2 fun s => by simp [bit, s.eq H]

theorem heat_self (H : g ∈ G.Ok) (e : ∀ l ∈ G.lanes x y act g, c.testBit l = up g x y l) : G.heat x y act c g = g :=
  (heat_ext H fun l h => by rw [heat_eq H h]; simp +contextual [heat_at h, e]).trans (heat_zero H)

theorem tilt_one : G.Tilt x y 0 fun _ => 1 := by simp [Tilt]

theorem tilt_ring (h : 0 < G.M₁ ∧ 0 < G.M₂) (φ) : G.Tilt x y (φ (x % G.M₁) (y % G.M₂)) (ringWt G.M₁ G.M₂ G.w G.v φ) := by
  refine fun g H => ⟨Real.exp_nonneg _, fun f => ?_⟩
  --> g : Cfg;  H : g ∈ G.Ok;  f : ℤ → ℤ
  --> ⊢ ringWt G.M₁ G.M₂ G.w G.v φ (G.put x y f g) = ringWt G.M₁ G.M₂ G.w G.v φ g * Real.exp (φ (x % ↑G.M₁) (y % ↑G.M₂) * ∑ l ∈ range G.w, (↑(f ↑l) - ↑(g x y ↑l)))
  have {M : ℕ} (h : 0 < M) (x : ℤ) : ∃ a ∈ range M, x % M = a ∧ ∀ b ∈ range M, b % M = x % M ↔ b = a := by
    obtain ⟨a, e⟩ := Int.eq_ofNat_of_zero_le (Int.emod_nonneg x (b := M) (by omega))
    --> a : ℕ;  e : x % ↑M = ↑a
    have := Int.emod_lt_of_pos x (b := M) (by omega)
    --> this : x % ↑M < ↑M
    exact ⟨a, by grind, e, by simp +contextual [e, Int.emod_eq_of_lt]⟩
  obtain ⟨⟨a, ha, e, i⟩, b, hb, e', j⟩ := And.intro (this h.1 x) (this h.2 y)
  --> a : ℕ;  ha : a ∈ range G.M₁;  e : x % ↑G.M₁ = ↑a
  --> i : ∀ b ∈ range G.M₁, ↑b % ↑G.M₁ = x % ↑G.M₁ ↔ b = a;  b : ℕ;  hb : b ∈ range G.M₂
  --> e' : y % ↑G.M₂ = ↑b;  j : ∀ b_1 ∈ range G.M₂, ↑b_1 % ↑G.M₂ = y % ↑G.M₂ ↔ b_1 = b
  have s : G.Same x y a b := ⟨(i a ha).2 rfl, (j b hb).2 rfl⟩
  simp only [ringWt, ← Real.exp_add, Real.exp_eq_exp, ← sub_eq_iff_eq_add', ← sum_product', ← sum_sub_distrib]
  --> ⊢ ∑ x_1 ∈ range G.M₁ ×ˢ range G.M₂, (φ ↑x_1.1 ↑x_1.2 * charge G.w G.v (G.put x y f g) ↑x_1.1 ↑x_1.2 - φ ↑x_1.1 ↑x_1.2 * charge G.w G.v g ↑x_1.1 ↑x_1.2) = φ (x % ↑G.M₁) (y % ↑G.M₂) * …
  rw [sum_eq_single_of_mem (a, b) (mk_mem_product ha hb) fun p h k => by rw [charge, put, if_neg (by grind), charge, sub_self]]
  --> ⊢ φ ↑(a, b).1 ↑(a, b).2 * charge G.w G.v (G.put x y f g) ↑(a, b).1 ↑(a, b).2 - φ ↑(a, b).1 ↑(a, b).2 * charge G.w G.v g ↑(a, b).1 ↑(a, b).2 = …
  simp only [charge, put, if_pos s, s.eq H, e, e']; simp; /-> ⊢ φ ↑a ↑b * (∑ x ∈ range G.w, ↑(f ↑x) - (↑((↑a + ↑b) % 2) * ↑G.v + ↑(↑b % 2) * ↑G.w) / 2) - φ ↑a ↑b * (∑ x_1 ∈ range G.w, ↑(g x y ↑x_1) - (↑((↑a + ↑b) % 2) * ↑G.v + ↑(↑b % 2) * ↑G.w) / 2) = φ ↑a ↑b * (∑ x ∈ range G.w, ↑(f ↑x) - ∑ x_1 ∈ range G.w, ↑(g x y ↑x_1)) -/ ring

end Geo

def ber (q : ℝ) (b : Bool) : ℝ := if b then q else 1 - q

theorem sum_pats (s : Finset ℕ) (K : ℕ → Bool → ℝ) : ∑ t ∈ s.powerset, ∏ l ∈ s, K l (l ∈ t) = ∏ l ∈ s, ∑ b, K l b := by
  simp only [Fintype.sum_bool, prod_add]
  --> ⊢ … = ∑ t ∈ s.powerset, (∏ i ∈ t, K i true) * ∏ i ∈ s \ t, K i false
  exact sum_congr rfl fun t h => by rw [← prod_sdiff (mem_powerset.1 h), mul_comm]; /-> t : Finset ℕ;  h : t ∈ s.powerset  ⊢ (∏ x ∈ t, K x (decide (x ∈ t))) * ∏ x ∈ s \ t, K x (decide (x ∈ t)) = … -/ congr! <;> simp_all

variable {S S' : Set (ℕ × ℕ)} {c c' q q' κ φ : ℝ} {b b' : Src → ℕ} {s : Finset ℕ}

theorem coins_range (C : Coins S c q b) : 1 ≤ c ∧ ∀ u, 0 ≤ ber q u := by
  have h : 1 ≤ c := by simpa [Pr] using C.le ∅
  exact ⟨h, fun u => nonneg_of_mul_nonneg_right (by simpa only [prod_singleton, ber] using Pr_nonneg.trans (C.le {0} (by simp) fun _ => u)) (one_pos.trans_le h)⟩

theorem coins_ones : Coins S 1 1 fun _ => 2 ^ 64 - 1 := ⟨.const _, fun s h v => by
  --> ⊢ (Pr fun ω => ∀ l ∈ s, (2 ^ 64 - 1).testBit l = v l) ≤ 1 * ∏ l ∈ s, if v l = true then 1 else 1 - 1
  simp +contextual only [Nat.testBit_two_pow_sub_one, h]; /-> ⊢ (Pr fun ω => ∀ l ∈ s, decide True = v l) ≤ 1 * ∏ l ∈ s, if v l = true then 1 else 1 - 1 -/ simp [Pr, ind_eq, prod_boole]⟩

theorem coins_bits {π : ℕ → ℕ × ℕ} (i : π.Injective) (r : Reads S b) (e : ∀ ω, ∀ l < 64, (b ω).testBit l = ω (π l)) :
    Coins S 1 (1 / 2) b :=
  ⟨r, fun s h v => by rw [sub_half]; /-> ⊢ (Pr fun ω => ∀ l ∈ s, (b ω).testBit l = v l) ≤ 1 * ∏ l ∈ s, if v l = true then 1 / 2 else 1 / 2 -/ simpa +contextual [e, h] using (Pr_bits (s := s) i.injOn v).le⟩

theorem coins_U {p : ℕ} (h : ∀ k, (p, k) ∈ S) : Coins S 1 (1 / 2) (·.U p) :=
  coins_bits (Prod.mk_right_injective p) (.U h) (by simp +contextual [Src.testBit_U])

theorem coins_prod (C : Coins S c q b) (hs : ∀ l ∈ s, l < 64 ∧ l + 1 ∉ s) (K : ℕ → Bool → ℝ) (K0 : ∀ l u, 0 ≤ K l u) :
    Ex (fun ω => ∏ l ∈ s, K l ((b ω).testBit l)) ≤ c * ∏ l ∈ s, ∑ u, ber q u * K l u := by
  have := Ex_law (C.reads.map fun b => {l ∈ s | b.testBit l}) s.powerset (by simp) fun t => ∏ l ∈ s, K l (l ∈ t)
  --> this : (Ex fun ω => ∏ l ∈ s, K l (decide (l ∈ {l ∈ s | (b ω).testBit l = true}))) = ∑ a ∈ s.powerset, (Pr fun x => {l ∈ s | (b x).testBit l = true} = a) * ∏ l ∈ s, K l (decide (l ∈ a))
  simp +contextual only [mem_filter, true_and, Bool.decide_eq_true] at this
  --> this : (Ex fun ω => ∏ x ∈ s, K x ((b ω).testBit x)) = …
  rw [this, ← sum_pats, mul_sum]
  --> ⊢ ∑ a ∈ s.powerset, (Pr fun x => {l ∈ s | (b x).testBit l = true} = a) * ∏ l ∈ s, K l (decide (l ∈ a)) ≤ ∑ i ∈ s.powerset, c * ∏ l ∈ s, ber q (decide (l ∈ i)) * K l (decide (l ∈ i))
  refine sum_le_sum fun t _ => ?_
  --> t : Finset ℕ;  x✝ : t ∈ s.powerset
  --> ⊢ (Pr fun x => {l ∈ s | (b x).testBit l = true} = t) * ∏ l ∈ s, K l (decide (l ∈ t)) ≤ c * ∏ l ∈ s, ber q (decide (l ∈ t)) * K l (decide (l ∈ t))
  rw [prod_mul_distrib, ← mul_assoc]
  --> ⊢ … ≤ (c * ∏ x ∈ s, ber q (decide (x ∈ t))) * ∏ x ∈ s, K x (decide (x ∈ t))
  refine mul_le_mul_of_nonneg_right (le_trans ?_ (C.le s hs _)) (prod_nonneg fun _ _ => K0 ..)
  --> ⊢ (Pr fun x => {l ∈ s | (b x).testBit l = true} = t) ≤ Pr fun ω => ∀ l ∈ s, (b ω).testBit l = decide (l ∈ t)
  exact Pr_mono (C.reads.map fun b => ∀ l ∈ s, b.testBit l = decide (l ∈ t)) (by rintro _ rfl; /-> ω✝ : Src;  x✝ : {l ∈ s | (b ω✝).testBit l = true} ∈ s.powerset  ⊢ ∀ l ∈ s, (b ω✝).testBit l = decide (l ∈ {l ∈ s | (b ω✝).testBit l = true}) -/ simp +contextual)

theorem coins_prod₂ (C : Coins S c q b) (C' : Coins S' c' q' b') (d : ∀ i ∈ S, i ∉ S') (hs : ∀ l ∈ s, l < 64 ∧ l + 1 ∉ s)
    (K : ℕ → Bool → Bool → ℝ) (K0 : ∀ l u v, 0 ≤ K l u v) : Ex (fun ω => ∏ l ∈ s, K l ((b ω).testBit l) ((b' ω).testBit l)) ≤
      c * c' * ∏ l ∈ s, ∑ u, ber q u * ∑ v, ber q' v * K l u v := by
  let F (u : ℕ) ω := ∏ l ∈ s, K l (u.testBit l) ((b' ω).testBit l)
  obtain ⟨c1, q0⟩ := coins_range C'
  --> c1 : 1 ≤ c';  q0 : ∀ (u : Bool), 0 ≤ ber q' u
  rw [Ex_bind C.reads F (fun _ => C'.reads.of fun _ _ e => by simp only [F, e]) d]
  --> ⊢ (Ex fun ω => Ex (F (b ω))) ≤ c * c' * ∏ l ∈ s, ∑ u, ber q u * ∑ v, ber q' v * K l u v
  refine (Ex_mono (C.reads.map fun u => Ex (F u)) (C.reads.of fun _ _ e => ?_) fun _ => coins_prod C' hs _ fun _ => K0 _ _).trans ?_
  --> x✝¹ x✝ : Src;  e : b x✝¹ = b x✝
  --> ⊢ c' * ∏ l ∈ s, ∑ u, ber q' u * K l ((b x✝¹).testBit l) u = c' * ∏ l ∈ s, ∑ u, ber q' u * K l ((b x✝).testBit l) u
  · simp only [e]
  --> ⊢ (Ex fun x => c' * ∏ l ∈ s, ∑ u, ber q' u * K l ((b x).testBit l) u) ≤ …
  grw [Ex_const_mul, coins_prod C hs (fun l u => ∑ v, ber q' v * K l u v) fun _ _ => sum_nonneg fun _ _ => mul_nonneg (q0 _) (K0 ..)]
  --> ⊢ c' * (c * …) ≤ c * c' * ∏ l ∈ s, ∑ u, ber q u * ∑ v, ber q' v * K l u v
  linarith

namespace Geo
variable {G : Geo} {x y : ℤ} {g : Cfg} {μ : Cfg → ℝ} {act : ℕ}

theorem free_iff (H : g ∈ G.Ok) {l k : ℤ} (hk : l + (x + y) % 2 = k + 1) : Free g x y l ↔
    ∃ n, bd g x y l false = n ∧ g (x + 1) y k = n ∧ g (x - 1) y k = n ∧ ∀ m ∈ [g (x + 1) y (k + 1), g (x - 1) y (k + 1),
      g x (y + 1) k + y % 2, g x (y - 1) k + y % 2, g x (y + 1) (k + 1) + y % 2, g x (y - 1) (k + 1) + y % 2], m = n + 1 := by
  obtain ⟨⟨-, a⟩, b⟩ := cell H x y l k 1 0 (.inl rfl) hk ⟨rfl, rfl, rfl, rfl, rfl, rfl, rfl, rfl⟩
  --> b : ∀ (c : Bool), bd g x y l c = site (g (x + 1) y k - 0) (g (x + 1) y (k + 1) - 0) (g (x - 1) y k - 0) (g (x - 1) y (k + 1) - 0) (g x (y + 1) k + y % 2 - 1 - 0) (g x (y + 1) (k + 1) + y % 2 - 1 - 0) (g x (y - 1) k + y % 2 - 1 - 0) (g x (y - 1) (k + 1) + y % 2 - 1 - 0) c + 0
  have le := le_refl (bd g x y l false)
  --> le : bd g x y l false ≤ bd g x y l false
  nth_rw 1 [b] at le
  --> le : site (g (x + 1) y k - 0) (g (x + 1) y (k + 1) - 0) (g (x - 1) y k - 0) (g (x - 1) y (k + 1) - 0) (g x (y + 1) k + y % 2 - 1 - 0) (g x (y + 1) (k + 1) + y % 2 - 1 - 0) (g x (y - 1) k + y % 2 - 1 - 0) (g x (y - 1) (k + 1) + y % 2 - 1 - 0) false + 0 ≤ bd g x y l false
  simp only [Free, b true, site, lt_min_iff, ← min_add_add_right, exists_eq_left', List.forall_mem_cons, Up,
    List.not_mem_nil, false_imp_iff, implies_true, and_true] at a le ⊢
  --> le : max (max (g (x + 1) y k - 0) (g (x - 1) y k - 0)) (max … …) + 0 ≤ bd g x y l false  ⊢ (long)
  clear b; omega

theorem sparse (H : g ∈ G.Ok) {l : ℤ} (h : Free g x y l) : ¬ Free g x y (l + 1) := by
  rw [free_iff H (sub_add_cancel ..).symm] at h
  --> h : ∃ n, bd g x y l false = n ∧ g (x + 1) y (l + (x + y) % 2 - 1) = n ∧ g (x - 1) y (l + (x + y) % 2 - 1) = n ∧ ∀ m ∈ [g (x + 1) y (l + (x + y) % 2 - 1 + 1), g (x - 1) y (l + (x + y) % 2 - 1 + 1), g x (y + 1) (l + (x + y) % 2 - 1) + y % 2, g x (y - 1) (l + (x + y) % 2 - 1) + y % 2, g x (y + 1) (l + (x + y) % 2 - 1 + 1) + y % 2, g x (y - 1) (l + (x + y) % 2 - 1 + 1) + y % 2], m = n + 1
  rw [free_iff H (add_right_comm ..)]
  --> ⊢ ¬∃ n, bd g x y (l + 1) false = n ∧ g (x + 1) y (l + (x + y) % 2) = n ∧ g (x - 1) y (l + (x + y) % 2) = n ∧ ∀ m ∈ [g (x + 1) y (l + (x + y) % 2 + 1), g (x - 1) y (l + (x + y) % 2 + 1), g x (y + 1) (l + (x + y) % 2) + y % 2, g x (y - 1) (l + (x + y) % 2) + y % 2, g x (y + 1) (l + (x + y) % 2 + 1) + y % 2, g x (y - 1) (l + (x + y) % 2 + 1) + y % 2], m = n + 1
  simp at h ⊢; omega

/-- Independent moves of the free lanes: `R` and `W` give the new state and the weight from the lane, its lower value, its state and two coins. -/
theorem line_step (T : G.Tilt x y φ μ) (C : Coins S c q b) (C' : Coins S' c' q' b') (d : ∀ i ∈ S, i ∉ S') (hκ : 1 ≤ κ)
    (R : ℕ → ℤ → Bool → Bool → Bool → Bool) (W : ℕ → ℤ → Bool → Bool → Bool → ℝ) (W0 : ∀ l n s u v, 0 ≤ W l n s u v)
    (bal : ∀ l n t, ∑ s, Real.exp (φ * (s.toInt - t.toInt)) *
      ∑ u, ber q u * ∑ v, ber q' v * (if R l n s u v = t then W l n s u v else 0) ≤ κ) :
    Step (S ∪ S') (c * c' * κ ^ 64) G.Ok μ G.Ok μ
      (fun g ω => G.heat x y act (pack G.w fun l => R l (bd g x y l false) (up g x y l) ((b ω).testBit l) ((b' ω).testBit l)) g)
      fun g ω => ∏ l ∈ G.lanes x y act g, W l (bd g x y l false) (up g x y l) ((b ω).testBit l) ((b' ω).testBit l) := by
  classical
  obtain ⟨⟨c1, q0⟩, c2, q1⟩ := And.intro (coins_range C) (coins_range C')
  --> c1 : 1 ≤ c;  q0 : ∀ (u : Bool), 0 ≤ ber q u;  c2 : 1 ≤ c';  q1 : ∀ (u : Bool), 0 ≤ ber q' u
  have r {α} {f : Src → α} (h : ∀ ω ω', b ω = b ω' → b' ω = b' ω' → f ω = f ω') : Reads (S ∪ S') f :=
    ((C.reads.mono Set.subset_union_left).pair (C'.reads.mono Set.subset_union_right)).of (by simpa)
  refine ⟨fun _ _ => r (by simp +contextual), fun _ h _ => heat_ok h, fun _ _ _ => prod_nonneg fun _ _ => W0 .., by positivity, fun h H s hs => ?_⟩
  --> h : Cfg;  H : h ∈ G.Ok;  s : Finset Cfg;  hs : ∀ x ∈ s, x ∈ G.Ok
  --> ⊢ (∑ x_1 ∈ s, μ x_1 * Ex fun ω => (∏ l ∈ G.lanes x y act x_1, W l (bd x_1 x y (↑l) false) (up x_1 x y ↑l) ((b ω).testBit l) ((b' ω).testBit l)) * ind (G.heat x y act (pack G.w fun l => R l (bd x_1 x y (↑l) false) (up x_1 x y ↑l) ((b ω).testBit l) ((b' ω).testBit l)) x_1 = h)) ≤ c * c' * κ ^ 64 * μ h
  set F := G.lanes x y act h
  have lt {g l} (h : l ∈ G.lanes x y act g) : l < G.w := mem_range.1 (mem_filter.1 h).1
  let V (l : ℕ) s u v := if R l (bd h x y l false) s u v = up h x y l then W l (bd h x y l false) s u v else 0
  let K (l : ℕ) (s : Bool) := Real.exp (φ * (s.toInt - (up h x y l).toInt)) * ∑ u, ber q u * ∑ v, ber q' v * V l s u v
  have V0 l s u v : 0 ≤ V l s u v := ite_nonneg (W0 ..) le_rfl
  have K0 l s : 0 ≤ K l s := mul_nonneg (Real.exp_nonneg _) (sum_nonneg fun _ _ => mul_nonneg (q0 _) (sum_nonneg fun _ _ => mul_nonneg (q1 _) (V0 ..)))
  have μ0 := (T h H).1
  --> μ0 : 0 ≤ μ h
  let key (g : Cfg) := F.filter fun l : ℕ => up g x y l
  let s' := {g ∈ s | ∃ c, G.heat x y act c g = h}
  have back : ∀ g ∈ s', G.heat x y act (pack G.w (· ∈ key g)) h = g := fun g i => by
    --> g : Cfg;  i : g ∈ s'  ⊢ G.heat x y act (pack G.w fun x => decide (x ∈ key g)) h = g
    obtain ⟨m, c, rfl⟩ := mem_filter.1 i
    --> C : Coins S c✝ q b;  c1 : 1 ≤ c✝;  m : g ∈ s;  c : ℕ;  H : G.heat x y act c g ∈ G.Ok
    --> μ0 : 0 ≤ μ (G.heat x y act c g)
    --> ⊢ G.heat x y act (pack G.w fun x => decide (x ∈ key g)) (G.heat x y act c g) = g
    exact heat_heat.trans (heat_self (hs g m) fun l k => by simp [key, F, lanes_heat, k, lt k])
  rw [← sum_filter_of_ne (p := fun g => ∃ c, G.heat x y act c g = h) fun g _ => not_imp_comm.1 (by simp +contextual)]
  --> ⊢ (∑ x_1 ∈ s with ∃ c, G.heat x y act c x_1 = h, …) ≤ c * c' * κ ^ 64 * μ h
  trans c * c' * μ h * ∑ t ∈ s'.image key, ∏ l ∈ F, K l (l ∈ t)
  swap
  --> ⊢ c * c' * μ h * ∑ t ∈ image key s', ∏ l ∈ F, K l (decide (l ∈ t)) ≤ c * c' * κ ^ 64 * μ h
  · grw [sum_le_sum_of_subset_of_nonneg (t := F.powerset) (by simp [image_subset_iff, key]) fun _ _ _ => prod_nonneg fun _ _ => K0 ..,
      sum_pats, prod_le_prod (g := fun _ => κ) (fun l _ => sum_nonneg fun s _ => K0 l s) fun _ _ => bal .., prod_const,
      card_le_card fun l k => mem_range.2 ((lt k).trans_le G.ok.2.2.2), card_range, mul_right_comm]
  --> ⊢ … ≤ c * c' * μ h * ∑ t ∈ image key s', ∏ l ∈ F, K l (decide (l ∈ t))
  rw [sum_image fun g a g' b e => by rw [← back g a, e, back g' b], mul_sum]
  --> ⊢ … ≤ ∑ i ∈ s', c * c' * μ h * ∏ l ∈ F, K l (decide (l ∈ key i))
  refine sum_le_sum fun g m => ?_
  --> g : Cfg;  m : g ∈ {x_1 ∈ s | ∃ c, G.heat x y act c x_1 = h}
  --> ⊢ (μ g * Ex fun ω => (∏ l ∈ G.lanes x y act g, W l (bd g x y (↑l) false) (up g x y ↑l) ((b ω).testBit l) ((b' ω).testBit l)) * ind (G.heat x y act (pack G.w fun l => R l (bd g x y (↑l) false) (up g x y ↑l) ((b ω).testBit l) ((b' ω).testBit l)) g = h)) ≤ c * c' * μ h * ∏ l ∈ F, K l (decide (l ∈ key g))
  have e := back g m
  --> e : G.heat x y act (pack G.w fun x => decide (x ∈ key g)) h = g
  have e1 : bd g x y = bd h x y := e ▸ bd_heat rfl
  have e2 : G.lanes x y act g = F := e ▸ lanes_heat
  have e3 : μ g = μ h * ∏ l ∈ F, Real.exp (φ * ((up g x y l).toInt - (up h x y l).toInt)) := by
    conv_lhs => rw [← e, heat, (T h H).2]; simp only [← heat_line]
    --> ⊢ μ h * Real.exp (φ * ∑ x_1 ∈ range G.w, (↑(G.heat x y act (pack G.w fun x => decide (x ∈ key g)) h x y ↑x_1) - ↑(h x y ↑x_1))) = …
    rw [← Real.exp_sum, ← mul_sum, ← sum_subset (s₁ := F) (fun l k => mem_range.2 (lt k)) (by simp +contextual [heat_eq H, F])]
    --> ⊢ μ h * Real.exp (φ * ∑ x_1 ∈ F, …) = μ h * Real.exp (φ * ∑ i ∈ F, (↑(up g x y ↑i).toInt - ↑(up h x y ↑i).toInt))
    congr! 4 with l k; rw [heat_eq H (lt k), if_pos k]; /-> l : ℕ;  k : l ∈ F  ⊢ ↑(h x y ↑l + ((….testBit l).toInt - (up h x y ↑l).toInt)) - ↑(h x y ↑l) = ↑(up g x y ↑l).toInt - ↑(up h x y ↑l).toInt -/ simp [key, k, lt k]
  have := coins_prod₂ C C' d (s := F) (fun l k => ⟨(lt k).trans_le G.ok.2.2.2, fun j => sparse H (mem_filter.1 k).2.2 (mem_filter.1 j).2.2⟩)
    (fun l => V l (up g x y l)) fun _ => V0 _ _
  --> this : (Ex fun ω => ∏ l ∈ F, V l (up g x y ↑l) ((b ω).testBit l) ((b' ω).testBit l)) ≤ c * c' * ∏ l ∈ F, ∑ u, ber q u * ∑ v, ber q' v * V l (up g x y ↑l) u v
  refine (mul_le_mul_of_nonneg_left (le_trans ?_ this) (T g (e ▸ heat_ok H)).1).trans_eq ?_
  --> ⊢ (Ex …) ≤ Ex fun ω => ∏ l ∈ F, V l (up g x y ↑l) ((b ω).testBit l) ((b' ω).testBit l)
  · refine Ex_mono' (r (by simp +contextual)) (fun _ => mul_nonneg (prod_nonneg fun _ _ => W0 ..) ind_nonneg) fun ω => ?_
    --> ω : Src
    --> ⊢ (∏ l ∈ G.lanes x y act g, W l (bd g x y (↑l) false) (up g x y ↑l) ((b ω).testBit l) ((b' ω).testBit l)) * ind (G.heat x y act (pack G.w fun l => R l (bd g x y (↑l) false) (up g x y ↑l) ((b ω).testBit l) ((b' ω).testBit l)) g = h) ≤ ∏ l ∈ F, V l (up g x y ↑l) ((b ω).testBit l) ((b' ω).testBit l)
    rw [ind_eq, mul_boole, e1, e2]
    --> ⊢ (if G.heat x y act (pack G.w fun l => R l (bd h x y (↑l) false) (up g x y ↑l) ((b ω).testBit l) ((b' ω).testBit l)) g = h then ∏ l ∈ F, W l (bd h x y (↑l) false) (up g x y ↑l) ((b ω).testBit l) ((b' ω).testBit l) else 0) ≤ …
    split_ifs with a
    swap; /-> a : ¬G.heat x y act (pack G.w fun l => R l (bd h x y (↑l) false) (up g x y ↑l) ((b ω).testBit l) ((b' ω).testBit l)) g = h  ⊢ 0 ≤ ∏ l ∈ F, V l (up g x y ↑l) ((b ω).testBit l) ((b' ω).testBit l) -/ exact prod_nonneg fun _ _ => V0 ..
    --> a : G.heat x y act (pack G.w fun l => R l (bd h x y (↑l) false) (up g x y ↑l) ((b ω).testBit l) ((b' ω).testBit l)) g = h
    --> ⊢ ∏ l ∈ F, W l (bd h x y (↑l) false) (up g x y ↑l) ((b ω).testBit l) ((b' ω).testBit l) ≤ ∏ l ∈ F, V l (up g x y ↑l) ((b ω).testBit l) ((b' ω).testBit l)
    refine (prod_congr rfl fun l k => if_pos ?_).ge
    --> l : ℕ;  k : l ∈ F
    --> ⊢ R l (bd h x y (↑l) false) (up g x y ↑l) ((b ω).testBit l) ((b' ω).testBit l) = up h x y ↑l
    obtain ⟨-, i, j⟩ := mem_filter.1 k
    --> i : act.testBit l = true;  j : Free h x y ↑l
    have := congrFun₃ a x y l
    --> this : G.heat x y act (pack G.w fun l => R l (bd h x y (↑l) false) (up g x y ↑l) ((b ω).testBit l) ((b' ω).testBit l)) g x y ↑l = h x y ↑l
    simp only [heat_at (lt k), if_pos i, testBit_pack, lt k, e1] at this
    --> this : bd h x y (↑l) (decide True && …) = h x y ↑l
    generalize R _ _ _ _ _ = t at this ⊢
    --> t : Bool;  this : bd h x y (↑l) (decide True && t) = h x y ↑l  ⊢ t = up h x y ↑l
    cases t <;> simp [up, ← this, ne_of_gt j]
  --> ⊢ μ g * (c * c' * ∏ l ∈ F, ∑ u, ber q u * ∑ v, ber q' v * V l (up g x y ↑l) u v) = …
  · simp +contextual only [K, key, mem_filter, true_and, Bool.decide_eq_true, e3, prod_mul_distrib]; /-> ⊢ (μ h * ∏ l ∈ F, Real.exp (φ * (↑(up g x y ↑l).toInt - ↑(up h x y ↑l).toInt))) * … = c * c' * μ h * ((∏ l ∈ F, Real.exp (φ * (↑(up g x y ↑l).toInt - ↑(up h x y ↑l).toInt))) * ∏ l ∈ F, ∑ u, ber q u * ∑ v, ber q' v * V l (up g x y ↑l) u v) -/ ring

/-- Coins that suit the force `φ`, up to the factor `c`. -/
def Suits (S : Set (ℕ × ℕ)) (c φ : ℝ) (b : Src → ℕ) : Prop :=
  ∃ c' q κ, Coins S c' q b ∧ 1 ≤ κ ∧ q * (1 + Real.exp (-φ)) ≤ κ ∧ (1 - q) * (1 + Real.exp φ) ≤ κ ∧ c' * κ ^ 64 ≤ c

/-- The random map `f` keeps `μ` invariant up to the factor `c`. -/
abbrev Keeps (G : Geo) (S : Set (ℕ × ℕ)) (c : ℝ) (μ : Cfg → ℝ) (f : Cfg → Src → Cfg) : Prop := Step S c G.Ok μ G.Ok μ f fun _ _ => 1

theorem heat_step (T : G.Tilt x y φ μ) (C : Suits S c φ b) (act : ℕ) : G.Keeps S c μ fun g ω => G.heat x y act (b ω) g := by
  obtain ⟨c, q, κ, C, h, _, _, le⟩ := C
  --> q κ : ℝ;  C : Coins S c q b;  h : 1 ≤ κ;  left✝¹ : q * (1 + Real.exp (-φ)) ≤ κ
  --> left✝ : (1 - q) * (1 + Real.exp φ) ≤ κ;  le : c * κ ^ 64 ≤ c✝
  --> ⊢ G.Keeps S c✝ μ fun g ω => G.heat x y act (b ω) g
  refine .weaken ?_ le fun g H => (T g H).1
  --> ⊢ Step S (c * κ ^ 64) G.Ok μ G.Ok μ (fun g ω => G.heat x y act (b ω) g) fun x x_1 => 1
  refine (line_step T C (coins_ones (S := ∅)) (by simp) h (fun _ _ _ u _ => u) 1 (by simp) fun _ _ t => ?_).congr
    (by simp) (by simp) (fun g H _ => heat_congr H (by simp +contextual [lanes])) (by simp)
  --> t : Bool
  --> ⊢ (∑ s, Real.exp (φ * (↑s.toInt - ↑t.toInt)) * ∑ u, ber q u * ∑ v, ber 1 v * if u = t then 1 x✝¹ x✝ s u v else 0) ≤ κ
  cases t <;> simp [ber] <;> linarith

theorem suits_fair (C : Coins S 1 (1 / 2) b) : Suits S 1 0 b := ⟨_, _, 1, C, by norm_num⟩

-- Left out here: 106 repetitive declarations (wsub_eq, wadd_eq, chunk, …, touching_eq).
end Geo
end Kern
end SP
namespace SP.Kern
open Finset _root_.Src Numerics

theorem odd_add (a b) : odd (a + b) = (odd a ^^ odd b) := by grind [odd]
theorem odd_sub (a b) : odd (a - b) = (odd a ^^ odd b) := by grind [odd]
theorem odd_mod (a) : odd (a % 2) = odd a := by simp [odd]

instance decCell (a a' b b' p p' q q') : Decidable (Cell a a' b b' p p' q q') := by unfold Cell; /-> ⊢ Decidable (site a a' b b' p p' q q' false ≤ site a a' b b' p p' q q' true ∧ ∀ e ∈ [(a, a'), (b, b'), (p, p'), (q, q'), (p, a), (p, b), (q, a), (q, b), (p', a'), (p', b'), (q', a'), (q', b')], Up e.1 e.2) -/ infer_instance

@[elab_as_elim] theorem Cell.elim {P : ℤ → ℤ → ℤ → ℤ → ℤ → ℤ → ℤ → Prop} {a a' b b' p' q q'} (h : Cell a a' b b' 0 p' q q')
    (k : ∀ p' ∈ [0, 1], ∀ a ∈ [0, 1], ∀ a' ∈ [a, a + 1], ∀ b ∈ [0, 1], ∀ b' ∈ [b, b + 1], ∀ q ∈ [a - 1, a], ∀ q' ∈ [q, q + 1],
      Cell a a' b b' 0 p' q q' → P a a' b b' p' q q') : P a a' b b' p' q q' := by
  have := h.2
  --> this : ∀ e ∈ [(a, a'), (b, b'), (0, p'), (q, q'), (0, a), (0, b), (q, a), (q, b), (p', a'), (p', b'), (q', a'), (q', b')], Up e.1 e.2
  simp [Up] at this
  --> this : (a ≤ a' ∧ a' ≤ a + 1) ∧ (b ≤ b' ∧ b' ≤ b + 1) ∧ (0 ≤ p' ∧ p' ≤ 1) ∧ (q ≤ q' ∧ q' ≤ q + 1) ∧ (0 ≤ a ∧ a ≤ 1) ∧ (0 ≤ b ∧ b ≤ 1) ∧ (q ≤ a ∧ a ≤ q + 1) ∧ (q ≤ b ∧ b ≤ q + 1) ∧ (p' ≤ a' ∧ a' ≤ p' + 1) ∧ (p' ≤ b' ∧ b' ≤ p' + 1) ∧ (q' ≤ a' ∧ a' ≤ q' + 1) ∧ q' ≤ b' ∧ b' ≤ q' + 1
  refine k _ ?_ _ ?_ _ ?_ _ ?_ _ ?_ _ ?_ _ ?_ h <;> simp <;> omega

theorem bit_lt {a n l : ℕ} (h : a < 2 ^ n) (k : ¬ l < n) : a.testBit l = false :=
  Nat.testBit_lt_two_pow (h.trans_le (by gcongr <;> omega))

theorem bit_top {a n : ℕ} (h : a < 2 ^ (n + 1)) : a.testBit n = (2 ^ n ≤ a) := by
  by_cases e : 2 ^ n ≤ a
  --> e : 2 ^ n ≤ a
  · simp [e, Nat.testBit_of_two_pow_le_and_two_pow_add_one_gt e h]
  --> e : ¬2 ^ n ≤ a
  · simp [e, Nat.testBit_lt_two_pow (not_le.1 e)]

/-- The `n` positions from `z` down. -/
abbrev block (z n : ℕ) : Set (ℕ × ℕ) := {i | i.1 ≤ z ∧ z < i.1 + n}

theorem floor_coins (F : Prob.Num.Facts) {r : ℝ} (h : 1e-3 ≤ r) (k : r ≤ 1) (p : ℕ) : prFloor (r * 2 ^ 63) ≠ 0 ∧
    ∃ q ≤ r, r - 3e-19 ≤ q ∧ Coins {i | i.1 = p} (1 + 2e-14) q fun ω => coin (prFloor (r * 2 ^ 63)) (ω.U p) (ω.V p) := by
  have a := le_prFloor (x := r * 2 ^ 63) (by linarith)
  --> a : r * 2 ^ 63 ≤ ↑(prFloor (r * 2 ^ 63)) + 2
  have b := prFloor_le (x := r * 2 ^ 63) (by linarith)
  --> b : ↑(prFloor (r * 2 ^ 63)) ≤ r * 2 ^ 63
  exact ⟨fun e => by rw [e, Nat.cast_zero] at a; linarith, _, (div_le_iff₀ (by simp)).2 b,
    (le_div_iff₀ (by simp)).2 (by rw [sub_mul, sub_le_iff_le_add]; exact a.trans (by norm_num)), .nat F (prFloor_lt (r * 2 ^ 63)).le (by simp)⟩

theorem exp_le {φ : ℝ} (h : φ ≤ 5) : φ.exp ≤ 243 := by
  grw [h, ← Nat.cast_ofNat, ← Real.exp_one_pow, Real.exp_one_lt_three]; /-> ⊢ 3 ^ 5 ≤ 243 -/ norm_num

/-- A heat-bath step of an odd line. `p` and `q` are already xored with the mask. -/
def fillWord (a b p q c : ℕ) : ℕ := p ^^^ (((a ^^^ p) &&& (a / 2 ^^^ p ||| q ^^^ p) ||| (b ^^^ p) &&& (b / 2 ^^^ p)) |||
  (a ^^^ p) &&& (b ^^^ p) &&& Lang.not (c ||| p / 2 ^^^ p ||| q / 2 ^^^ p))

/-- The words show the four neighbours of the line on `n` lanes. -/
structure Around (n : ℕ) (g : Cfg) (x y : ℤ) (a b p q m : ℕ) : Prop where
  a : Shows n a (g (x + 1) y)
  b : Shows n b (g (x - 1) y)
  p : Shows n p (g x (y + 1))
  q : Shows n q (g x (y - 1))
  m : Mask m y

def halfLane (g : Cfg) (x y k : ℤ) (t : Bool) : Bool := odd (g (x + 1) y k) == odd (g (x - 1) y k) &&
  odd (g x (y + 1) k) == odd (g x (y - 1) k) && t == (odd (g (x + 1) y k) ^^ odd (g x (y + 1) k) ^^ odd y)

namespace Geo
variable {G : Geo} {g : Cfg} {x y : ℤ} {a b p q m : ℕ}

theorem cell₀ (H : g ∈ G.Ok) (x y l k ε : ℤ) (hε : ε = 1 ∨ ε = -1 := by omega) (hk : l + (x + y) % 2 = k + 1 := by omega) :
    ∃ n a a' b b' p' q q', Cell a a' b b' 0 p' q q' ∧ (∀ c, bd g x y l c = site a a' b b' 0 p' q q' c + n) ∧
      g (x + ε) y k = a + n ∧ g (x + ε) y (k + 1) = a' + n ∧ g (x - ε) y k = b + n ∧ g (x - ε) y (k + 1) = b' + n ∧
      g x (y + ε) k = n + 1 - y % 2 ∧ g x (y + ε) (k + 1) = p' + n + 1 - y % 2 ∧
      g x (y - ε) k = q + n + 1 - y % 2 ∧ g x (y - ε) (k + 1) = q' + n + 1 - y % 2 := by
  obtain ⟨a, b⟩ := cell H x y l k ε _ hε hk ⟨rfl, rfl, rfl, rfl, (sub_self _).symm, rfl, rfl, rfl⟩
  --> a : Cell (g (x + ε) y k - (g x (y + ε) k + y % 2 - 1)) (g (x + ε) y (k + 1) - (g x (y + ε) k + y % 2 - 1)) (g (x - ε) y k - (g x (y + ε) k + y % 2 - 1)) (g (x - ε) y (k + 1) - (g x (y + ε) k + y % 2 - 1)) 0 (g x (y + ε) (k + 1) + y % 2 - 1 - (g x (y + ε) k + y % 2 - 1)) (g x (y - ε) k + y % 2 - 1 - (g x (y + ε) k + y % 2 - 1)) (g x (y - ε) (k + 1) + y % 2 - 1 - (g x (y + ε) k + y % 2 - 1))
  exact ⟨_, _, _, _, _, _, _, _, a, b, by omega⟩

theorem diag (H : g ∈ G.Ok) (x y x' y' l : ℤ) (a : x' = x + 1 ∨ x' = x - 1 := by omega) (b : y' = y + 1 ∨ y' = y - 1 := by omega) :
    Up (g x' y' l + y % 2 - 1) (g x y l) := by
  constructor
  --> ⊢ g x' y' l + y % 2 - 1 ≤ g x y l
  · grw [H.le₂ _ _ y _ (by omega), H.le₁ x' x _ _ (by omega), H.mono x y (b := l) (by omega)]; omega
  --> ⊢ g x y l ≤ g x' y' l + y % 2 - 1 + 1
  · grw [H.le₁ _ _ _ _ a, H.le₂ x' _ _ _ b, H.mono x' y' (b := l) (by omega)]; /-> ⊢ g x' y' l + y % 2 ≤ g x' y' l + y % 2 - 1 + 1 -/ omega

set_option synthInstance.maxSize 2000 in
theorem fill_word (H : g ∈ G.Ok) {n l : ℕ} (A : Around n g x y a b p q m) (h : (x + y) % 2 = 1 ∧ l + 1 < n ∧ n ≤ 64) (c : ℕ) :
    (fillWord a b (p ^^^ m) (q ^^^ m) c).testBit l = odd (bd g x y l (c.testBit l)) := by
  obtain ⟨k, _, _, _, _, _, _, _, C, e⟩ := cell₀ H x y l l 1
  --> k : ℤ;  C : Cell w✝⁶ w✝⁵ w✝⁴ w✝³ 0 w✝² w✝¹ w✝
  --> e : (∀ (c : Bool), bd g x y (↑l) c = site w✝⁶ w✝⁵ w✝⁴ w✝³ 0 w✝² w✝¹ w✝ c + k) ∧ g (x + 1) y ↑l = w✝⁶ + k ∧ g (x + 1) y (↑l + 1) = w✝⁵ + k ∧ g (x - 1) y ↑l = w✝⁴ + k ∧ g (x - 1) y (↑l + 1) = w✝³ + k ∧ g x (y + 1) ↑l = k + 1 - y % 2 ∧ g x (y + 1) (↑l + 1) = w✝² + k + 1 - y % 2 ∧ g x (y - 1) ↑l = w✝¹ + k + 1 - y % 2 ∧ g x (y - 1) (↑l + 1) = w✝ + k + 1 - y % 2
  simp (disch := omega) only [fillWord, Nat.testBit_xor, Nat.testBit_and, Nat.testBit_or, Lang.testBit_not, Nat.testBit_div_two,
    A.a _, A.b _, A.p _, A.q _, A.m _, decide_eq_true, Nat.cast_succ, e, odd_add, odd_sub, odd_mod]
  generalize odd k = s, odd y = t, c.testBit l = u
  --> s t u : Bool  ⊢ (long)
  revert s t u
  exact C.elim (by decide +kernel)

set_option synthInstance.maxSize 2000 in
theorem free_eq (H : g ∈ G.Ok) (x y l k : ℤ) (hk : l + (x + y) % 2 = k + 1) :
    decide (Free g x y l) = (halfLane g x y (k + 1) false && halfLane g x y k true) := by
  obtain ⟨n, _, _, _, _, _, _, _, C, e⟩ := cell₀ H x y l k 1
  --> n : ℤ;  C : Cell w✝⁶ w✝⁵ w✝⁴ w✝³ 0 w✝² w✝¹ w✝
  --> e : (∀ (c : Bool), bd g x y l c = site w✝⁶ w✝⁵ w✝⁴ w✝³ 0 w✝² w✝¹ w✝ c + n) ∧ g (x + 1) y k = w✝⁶ + n ∧ g (x + 1) y (k + 1) = w✝⁵ + n ∧ g (x - 1) y k = w✝⁴ + n ∧ g (x - 1) y (k + 1) = w✝³ + n ∧ g x (y + 1) k = n + 1 - y % 2 ∧ g x (y + 1) (k + 1) = w✝² + n + 1 - y % 2 ∧ g x (y - 1) k = w✝¹ + n + 1 - y % 2 ∧ g x (y - 1) (k + 1) = w✝ + n + 1 - y % 2
  simp only [Free, halfLane, e, add_lt_add_iff_right, odd_add, odd_sub, odd_mod]
  generalize odd n = s, odd y = t
  --> s t : Bool
  --> ⊢ decide (site w✝⁶ w✝⁵ w✝⁴ w✝³ 0 w✝² w✝¹ w✝ false < site w✝⁶ w✝⁵ w✝⁴ w✝³ 0 w✝² w✝¹ w✝ true) = ((odd w✝⁵ ^^ s) == (odd w✝³ ^^ s) && (odd w✝² ^^ s ^^ odd 1 ^^ t) == (odd w✝ ^^ s ^^ odd 1 ^^ t) && false == (odd w✝⁵ ^^ s ^^ (odd w✝² ^^ s ^^ odd 1 ^^ t) ^^ t) && ((odd w✝⁶ ^^ s) == (odd w✝⁴ ^^ s) && (s ^^ odd 1 ^^ t) == (odd w✝¹ ^^ s ^^ odd 1 ^^ t) && true == (odd w✝⁶ ^^ s ^^ (s ^^ odd 1 ^^ t) ^^ t)))
  revert s t
  --> ⊢ ∀ (s t : Bool), …
  exact C.elim (by decide +kernel)

def free (G : Geo) (x y : ℤ) (g : Cfg) : ℕ := pack G.w fun l => Free g x y l

theorem halfLanes_eq (A : Around G.w g x y a b p q m) :
    halfLanes a b p q m (2 ^ G.w - 1) = (pack G.w (halfLane g x y · false), pack G.w (halfLane g x y · true)) := by
  ext <;> refine Nat.eq_of_testBit_eq fun l => ?_ <;> by_cases h : l < G.w <;> simp [halfLanes, h, halfLane]
  --> l : ℕ;  h : l < G.w
  --> ⊢ ((a.testBit l ^^ b.testBit l || p.testBit l ^^ q.testBit l) != (decide (l < 64) != (a.testBit l != (p.testBit l != m.testBit l) && ((a.testBit l ^^ b.testBit l || p.testBit l ^^ q.testBit l) ^^ decide (l < 64))))) = (odd (g (x + 1) y ↑l) == odd (g (x - 1) y ↑l) && odd (g x (y + 1) ↑l) == odd (g x (y - 1) ↑l) && !odd (g (x + 1) y ↑l) != (odd (g x (y + 1) ↑l) != odd y))
  all_goals have k := h.trans_le G.ok.2.2.2; simp [A.a _ h, A.b _ h, A.p _ h, A.q _ h, A.m _ k, k]; grind

/-- All is right but lane `0` of an even line and lane `w - 1` of an odd one. -/
theorem flipBox_eq (H : g ∈ G.Ok) (A : Around G.w g x y a b p q m) {o : ℕ} (h : (x + y) % 2 = o) (l : ℕ) :
    (flipBox (halfLanes a b p q m (2 ^ G.w - 1)) o).testBit l = ((0 < l + o ∧ l + o < G.w) && Free g x y l) := by
  have := G.ok.2.2.2
  --> this : G.w ≤ 64
  rw [halfLanes_eq A, free_eq H x y l (l + o - 1) (by omega)]
  --> ⊢ (flipBox (pack G.w fun x_1 => halfLane g x y (↑x_1) false, pack G.w fun x_1 => halfLane g x y (↑x_1) true) o).testBit l = (decide (0 < l + o ∧ l + o < G.w) && (halfLane g x y (↑l + ↑o - 1 + 1) false && halfLane g x y (↑l + ↑o - 1) true))
  obtain rfl | rfl : o = 0 ∨ o = 1 := by omega
  --> ⊢ (flipBox … 0).testBit l = (decide (0 < l + 0 ∧ l + 0 < G.w) && (halfLane g x y (↑l + ↑0 - 1 + 1) false && halfLane g x y (↑l + ↑0 - 1) true))
  · cases l <;> simp [flipBox, -Nat.testBit_zero]; /-> ⊢ (decide (n✝ + 1 < G.w) && halfLane g x y (↑n✝ + 1) false && (decide (n✝ + 1 < 64) && (decide (n✝ < G.w) && halfLane g x y (↑n✝) true))) = (decide (n✝ + 1 < G.w) && (halfLane g x y (↑n✝ + 1) false && halfLane g x y (↑n✝) true)) -/ grind
  --> ⊢ (flipBox … 1).testBit l = (decide (0 < l + 1 ∧ l + 1 < G.w) && (halfLane g x y (↑l + ↑1 - 1 + 1) false && halfLane g x y (↑l + ↑1 - 1) true))
  · simp [flipBox, add_comm 1]; /-> ⊢ (decide (l + 1 < G.w) && halfLane g x y (↑l + 1) false && (decide (l < G.w) && halfLane g x y (↑l) true)) = (decide (l + 1 < G.w) && (halfLane g x y (↑l + 1) false && halfLane g x y (↑l) true)) -/ grind

theorem flipRing_eq (H : g ∈ G.Ok) (A : Around G.w g x y a b p q m) {o : ℕ} (h : (x + y) % 2 = o) (r : G.p = G.w) (w0 : 0 < G.w) :
    flipRing (halfLanes a b p q m (2 ^ G.w - 1)) o ((2 ^ G.w - 1) / 2 + 1) = G.free x y g := by
  obtain ⟨n, e⟩ := Nat.exists_eq_add_one.2 w0
  --> n : ℕ;  e : G.w = n + 1
  have le := e ▸ G.ok.2.2.2
  --> le : n + 1 ≤ 64
  have per k t : halfLane g x y (k + ↑(n + 1)) t = halfLane g x y k t := by simp only [halfLane, ← e, ← r, H.per₃, odd_add]; /-> ⊢ ((odd (g (x + 1) y k) ^^ odd ↑G.v) == (odd (g (x - 1) y k) ^^ odd ↑G.v) && (odd (g x (y + 1) k) ^^ odd ↑G.v) == (odd (g x (y - 1) k) ^^ odd ↑G.v) && t == (odd (g (x + 1) y k) ^^ odd ↑G.v ^^ (odd (g x (y + 1) k) ^^ odd ↑G.v) ^^ odd y)) = (odd (g (x + 1) y k) == odd (g (x - 1) y k) && odd (g x (y + 1) k) == odd (g x (y - 1) k) && t == (odd (g (x + 1) y k) ^^ odd (g x (y + 1) k) ^^ odd y)) -/ cases odd G.v <;> simp [Bool.beq_eq_decide_eq]
  have this f : wsub (wadd (shl (pack (n + 1) f) 1) 1) (below (pack (n + 1) f) (2 ^ n)) = Nat.bit (f n) (pack (n + 1) f) % 2 ^ 64 := by
    have := bit_top (pack_lt (n + 1) f)
    --> this : ((pack (n + 1) f).testBit n = true) = (2 ^ n ≤ pack (n + 1) f)
    simp only [Fast.wadd_eq, below, ← not_le, ← this, Fast.wsub_eq, Lang.shl_eq]
    --> ⊢ ((pack (n + 1) f <<< 1 % 2 ^ 64 + 1) % 2 ^ 64 + (2 ^ 64 - (if ¬(pack (n + 1) f).testBit n = true then 1 else 0) % 2 ^ 64)) % 2 ^ 64 = …
    cases h : f n <;> simp [h] <;> omega
  refine Nat.eq_of_testBit_eq fun l => ?_
  --> l : ℕ
  --> ⊢ (flipRing (halfLanes a b p q m (2 ^ G.w - 1)) o ((2 ^ G.w - 1) / 2 + 1)).testBit l = (G.free x y g).testBit l
  rw [halfLanes_eq A, free, testBit_pack, free_eq H x y l (l + o - 1) (by omega), e,
    show (2 ^ (n + 1) - 1) / 2 + 1 = 2 ^ n by have := n.two_pow_pos; omega, flipRing, this]
  obtain rfl | rfl : o = 0 ∨ o = 1 := by omega
  · cases l <;> simp [-Nat.testBit_zero, -Nat.reducePow, Nat.testBit_bit_zero, Nat.testBit_bit_succ, ← per (-1)]; /-> ⊢ (decide (n✝ < n) && halfLane g x y (↑n✝ + 1) false && (decide (n✝ + 1 < 64) && (decide (n✝ ≤ n) && halfLane g x y (↑n✝) true))) = (decide (n✝ < n) && (halfLane g x y (↑n✝ + 1) false && halfLane g x y (↑n✝) true)) -/ grind
  · have := per 0 false
    --> this : halfLane g x y (0 + ↑(n + 1)) false = halfLane g x y 0 false  ⊢ (long)
    have m (a l : ℕ) : (a % 2).testBit l = _ := a.testBit_mod_two_pow 1 l
    --> A : Around G.w g x y a b p q m✝;  m : ∀ (a l : ℕ), (a % 2).testBit l = (decide (l < 1) && a.testBit l)
    --> ⊢ (long)
    simp [add_comm 1, ← Nat.shiftLeft_eq, m, -Nat.testBit_zero] at this ⊢; /-> this : halfLane g x y (↑n + 1) false = halfLane g x y 0 false  ⊢ ((decide (l < n) && halfLane g x y (↑l + 1) false || decide (n ≤ l) && (decide (l - n = 0) && (decide (l ≤ n + n) && halfLane g x y (↑(l - n)) false))) && (decide (l ≤ n) && halfLane g x y (↑l) true)) = (decide (l ≤ n) && (halfLane g x y (↑l + 1) false && halfLane g x y (↑l) true)) -/ grind

theorem up_eq (H : g ∈ G.Ok) {l : ℤ} (h : Free g x y l) : up g x y l = (odd (g x y l) ^^ odd (g x (y + 1) l) ^^ !odd y) := by
  have := bd_le H x y l; have := bd_true_le H x y l
  --> this✝ : bd g x y l false ≤ g x y l ∧ g x y l ≤ bd g x y l true
  --> this : bd g x y l true ≤ bd g x y l false + 1
  obtain e | e := (x + y).emod_two_eq <;> rw [free_iff H (sub_add_cancel ..).symm, e] at h <;> simp at h <;> grind [up, odd]

end Geo
end SP.Kern

end

section -- UTest.Slots



/-! The numbering of the lines. -/

namespace SP
open Finset Kern _root_.Src

/-- The parameters of a test of the upper side, after they have been checked. -/
structure UTest extends T : Torus, P : Tuning where
  (x1 x3 : ℕ)
  ok : 0 < T.L1 ∧ 0 < P.y0 ∧ P.y0 < T.L2 ∧ (T.L1 + P.y0) % 2 = 0 ∧ T.v < T.w ∧ T.w < 64 ∧ 2 * T.half < 8182 ∧ 0 < T.v ∧ x1 + P.xe + x3 ≤ 2 ^ 27

namespace UTest
variable (C : UTest) {j k : ℕ} {x y x' y' : ℤ} {g : Cfg}

abbrev G : Geo := ⟨4 * C.L1, 2 * C.L2, C.w, C.v, C.w, by have := C.ok; /-> this : 0 < C.L1 ∧ 0 < C.y0 ∧ C.y0 < C.L2 ∧ (C.L1 + C.y0) % 2 = 0 ∧ C.v < C.w ∧ C.w < 64 ∧ 2 * C.half < 8182 ∧ 0 < C.v ∧ C.x1 + C.xe + C.x3 ≤ 2 ^ 27  ⊢ 2 ∣ 4 * C.L1 ∧ 2 ∣ 2 * C.L2 ∧ (C.w = 0 ∨ C.w = C.w) ∧ C.w ≤ 64 -/ omega⟩

noncomputable abbrev X (j : ℕ) : ℤ := (C.line j).1
noncomputable abbrev Y (j : ℕ) : ℤ := (C.line j).2

def At (j : ℕ) (x y : ℤ) : Prop := j < 2 * C.half ∧ C.G.Same x y (C.X j) (C.Y j)

theorem pos : 0 < C.L1 ∧ 0 < C.L2 ∧ 0 < C.w ∧ 0 < C.half ∧ C.L1 ≤ C.half ∧ C.L2 ≤ C.half := by
  obtain ⟨a, -, b, -, c, -⟩ := C.ok
  --> a : 0 < C.L1;  b : C.y0 < C.L2;  c : C.v < C.w
  replace b := Nat.zero_lt_of_lt b
  --> b : 0 < C.L2
  unfold Torus.half; /-> ⊢ 0 < C.L1 ∧ 0 < C.L2 ∧ 0 < C.w ∧ 0 < 4 * C.L1 * C.L2 ∧ C.L1 ≤ 4 * C.L1 * C.L2 ∧ C.L2 ≤ 4 * C.L1 * C.L2 -/ and_intros <;> nlinarith

theorem line_lt (j) : (C.line j).1 < 4 * C.L1 ∧ (C.line j).2 < 2 * C.L2 ∧ (C.X j + C.Y j) % 2 = (j / C.half % 2 : ℕ) := by
  have := j.mod_lt C.pos.2.1
  --> this : j % C.L2 < C.L2
  refine ⟨Nat.mod_lt _ (by simp [C.pos]), ?_⟩
  --> ⊢ (C.line j).2 < 2 * C.L2 ∧ (C.X j + C.Y j) % 2 = ↑(j / C.half % 2)
  simp only [X, Y, Torus.line]
  --> ⊢ 2 * (j % C.L2) + (j / C.L2 % (4 * C.L1) + j / C.half) % 2 < 2 * C.L2 ∧ (↑(j / C.L2 % (4 * C.L1)) + ↑(2 * (j % C.L2) + (j / C.L2 % (4 * C.L1) + j / C.half) % 2)) % 2 = ↑(j / C.half % 2)
  generalize _ % (4 * C.L1) = x, j % C.L2 = y, j / C.half = c at *
  --> x y c : ℕ;  this : y < C.L2
  --> ⊢ 2 * y + (x + c) % 2 < 2 * C.L2 ∧ (↑x + ↑(2 * y + (x + c) % 2)) % 2 = ↑(c % 2)
  omega

theorem slot_line (h : j < 2 * C.half) : C.slot (C.line j).1 (C.line j).2 = j := by
  have a : j / C.half < 2 := Nat.div_lt_of_lt_mul (by omega)
  have b := j.div_add_mod' C.half
  --> b : j / C.half * C.half + j % C.half = j
  have c : j % C.half = _ := (congrArg _ (mul_comm ..)).trans Nat.mod_mul
  --> c : j % C.half = j % C.L2 + C.L2 * (j / C.L2 % (4 * C.L1))
  have d (x y c : ℕ) : (x + (2 * y + (x + c) % 2)) % 2 = c % 2 ∧ (2 * y + (x + c) % 2) / 2 = y := by omega
  simp only [Torus.slot, Torus.line, d, Nat.mod_mod, Nat.mod_eq_of_lt a]
  --> ⊢ j / C.half * C.half + j / C.L2 % (4 * C.L1) * C.L2 + j % C.L2 = j
  linarith

theorem line_slot (x y : ℕ) : C.slot x y < 2 * C.half ∧ C.line (C.slot x y) = (x % (4 * C.L1), y % (2 * C.L2)) := by
  have e : C.slot x y = y / 2 % C.L2 + C.L2 * (x % (4 * C.L1) + 4 * C.L1 * ((x + y) % 2)) := by unfold Torus.slot Torus.half; /-> ⊢ (x + y) % 2 * (4 * C.L1 * C.L2) + x % (4 * C.L1) * C.L2 + y / 2 % C.L2 = … -/ ring
  have f : C.slot x y / C.half = (x + y) % 2 := by
    rw [Torus.half, mul_comm, ← Nat.div_div_eq_div_mul]; /-> ⊢ C.slot x y / C.L2 / (4 * C.L1) = (x + y) % 2 -/ simp [e, Nat.add_mul_div_left, C.pos]
  refine ⟨Nat.lt_mul_of_div_lt (by omega) C.pos.2.2.2.1, ?_⟩
  --> ⊢ C.line (C.slot x y) = (x % (4 * C.L1), y % (2 * C.L2))
  have := Nat.mod_mod_of_dvd x (show 2 ∣ 4 * C.L1 by omega)
  --> this : x % (4 * C.L1) % 2 = x % 2
  rw [Torus.line, f, Nat.mod_mul (a := 2)]
  --> ⊢ (C.slot x y / C.L2 % (4 * C.L1), 2 * (C.slot x y % C.L2) + (C.slot x y / C.L2 % (4 * C.L1) + (x + y) % 2) % 2) = (x % (4 * C.L1), y % 2 + 2 * (y / 2 % C.L2))
  simp [e, Nat.add_mul_div_left, C.pos]; /-> ⊢ 2 * (y / 2 % C.L2) + (x % (4 * C.L1) + (x + y)) % 2 = y % 2 + 2 * (y / 2 % C.L2) -/ omega

variable {C}

theorem at_line (h : j < 2 * C.half) : C.At j (C.X j) (C.Y j) := ⟨h, rfl, rfl⟩

theorem at_slot (h : C.G.Same x y j k) : C.At (C.slot j k) x y := by simpa [At, Geo.Same, line_slot, X, Y] using h

theorem exists_at (x y) : ∃ j, C.At j x y := by
  have := C.pos
  --> this : 0 < C.L1 ∧ 0 < C.L2 ∧ 0 < C.w ∧ 0 < C.half ∧ C.L1 ≤ C.half ∧ C.L2 ≤ C.half
  refine ⟨_, at_slot (j := (x % C.G.M₁).toNat) (k := (y % C.G.M₂).toNat) ⟨?_, ?_⟩⟩ <;>
    rw [Int.toNat_of_nonneg (Int.emod_nonneg _ (by simp only; omega)), Int.emod_emod]

namespace At
variable (h : C.At j x y)
include h

theorem mod : C.X j = x % (4 * C.L1 : ℕ) ∧ C.Y j = y % (2 * C.L2 : ℕ) := by
  obtain ⟨a, b, -⟩ := C.line_lt j
  --> a : (C.line j).1 < 4 * C.L1;  b : (C.line j).2 < 2 * C.L2
  exact ⟨(Int.emod_eq_of_lt (by simp) (Nat.cast_lt.2 a)).symm.trans h.2.1, (Int.emod_eq_of_lt (by simp) (Nat.cast_lt.2 b)).symm.trans h.2.2⟩

theorem same (h' : C.At k x' y') : C.G.Same x y x' y' ↔ k = j := by
  simp only [Geo.Same, ← h.mod.1, ← h.mod.2, ← h'.mod.1, ← h'.mod.2, Nat.cast_inj]
  --> ⊢ (C.line k).1 = (C.line j).1 ∧ (C.line k).2 = (C.line j).2 ↔ k = j
  exact ⟨fun e => by rw [← C.slot_line h'.1, e.1, e.2, C.slot_line h.1], by simp +contextual⟩

theorem eq (H : g ∈ C.G.Ok) : g (C.X j) (C.Y j) = g x y := h.2.eq H

theorem parity : C.X j % 2 = x % 2 ∧ C.Y j % 2 = y % 2 ∧ (x + y) % 2 = (j / C.half : ℕ) ∧ (j < C.half ↔ (x + y) % 2 = 0) := by
  have := h.2.parity
  --> this : C.X j % 2 = x % 2 ∧ C.Y j % 2 = y % 2
  have := (C.line_lt j).2.2
  --> this : (C.X j + C.Y j) % 2 = ↑(j / C.half % 2)
  have : j / C.half < 2 := Nat.div_lt_of_lt_mul (h.1.trans_eq (mul_comm ..))
  rw [← Nat.div_eq_zero_iff_lt C.pos.2.2.2.1]
  --> ⊢ C.X j % 2 = x % 2 ∧ C.Y j % 2 = y % 2 ∧ (x + y) % 2 = ↑(j / C.half) ∧ (j / C.half = 0 ↔ (x + y) % 2 = 0)
  generalize j / _ = c at *; /-> c : ℕ;  this✝ : (C.X j + C.Y j) % 2 = ↑(c % 2);  this : c < 2  ⊢ C.X j % 2 = x % 2 ∧ C.Y j % 2 = y % 2 ∧ (x + y) % 2 = ↑c ∧ (c = 0 ↔ (x + y) % 2 = 0) -/ omega

theorem near (a b : ℕ) (e : x' = x + (a - 2) ∧ y' = y + (b - 2) := by omega) : C.At (C.near j a b) x' y' := by
  have s {M X : ℕ} {x : ℤ} (a : ℕ) (e : X % M = x % M) (l : 2 ≤ M) : (X + a + M - 2 : ℕ) % M = (x + (a - 2)) % M := by
    rw [← Int.ModEq.add_right _ e, ← Int.add_emod_right (X + _)]; congr 1; /-> ⊢ ↑(X + a + M - 2) = ↑X + (↑a - 2) + ↑M -/ omega
  obtain ⟨rfl, rfl⟩ := e
  --> ⊢ C.At (C.near j a b) (x + (↑a - 2)) (y + (↑b - 2))
  have := C.pos
  --> this : 0 < C.L1 ∧ 0 < C.L2 ∧ 0 < C.w ∧ 0 < C.half ∧ C.L1 ≤ C.half ∧ C.L2 ≤ C.half
  exact at_slot ⟨s a h.2.1 (by omega), s b h.2.2 (by omega)⟩

end At

theorem sum_lines (f : ℤ → ℤ → ℝ) : ∑ j ∈ range (2 * C.half), f (C.X j) (C.Y j) = ∑ x ∈ range (4 * C.L1), ∑ y ∈ range (2 * C.L2), f x y := by
  rw [← sum_product']
  --> ⊢ ∑ j ∈ range (2 * C.half), f (C.X j) (C.Y j) = ∑ x ∈ range (4 * C.L1) ×ˢ range (2 * C.L2), f ↑x.1 ↑x.2
  apply sum_nbij' C.line (fun p => C.slot p.1 p.2) <;> simp +contextual [line_lt, line_slot, slot_line, Nat.mod_eq_of_lt]

end SP.UTest

end

section -- UTest.Gauge


/-! The pinned rings and their symmetries. -/

namespace SP.UTest
open Finset Kern
variable (C : UTest) {g h : Cfg} {o a : ℕ} {i k : ℤ} {p : ℕ × ℕ}

noncomputable def φ := force C.L1 C.L2 (C.x1 / 2 ^ 26) (C.x3 / 2 ^ 26) (4 * C.L2 * C.xe / 2 ^ 26)

noncomputable def wt := ringWt (4 * C.L1) (2 * C.L2) C.w C.v C.φ

def sg (o : ℕ) (x : ℤ) : ℤ := if o % 2 = 0 then x else -x

/-- The distance below the ceiling. -/
def δ (g : Cfg) (o : ℕ) (l : ℤ) : ℤ := C.v * l - C.w * g (sg (o / 2) C.L1) (sg o C.y0) l

def S : Set Cfg := {g | g ∈ C.G.Ok ∧ g C.L1 C.y0 0 = 0 ∧ ∀ o < 4, ∀ l, 0 ≤ C.δ g o l}

def ties (g : Cfg) (k : ℤ) : Finset (ℕ × ℕ) := {p ∈ range 4 ×ˢ range C.w | C.δ g p.1 p.2 ≤ k}

noncomputable def μ (g : Cfg) : ℝ := C.wt g / #(C.ties g 0)

def move (o : ℕ) (i k : ℤ) (g : Cfg) : Cfg := fun x y l => g (sg (o / 2) x) (sg o y) (l + i) + k

def pin (g : Cfg) (p : ℕ × ℕ) : Cfg := move p.1 p.2 (-g (sg (p.1 / 2) C.L1) (sg p.1 C.y0) p.2) g

def nrm (g : Cfg) : Cfg := fun x y l => g x y l + 2 * -(g 0 0 0 / 2)

def Norm : Set Cfg := {g | g ∈ C.G.Ok ∧ g 0 0 0 / 2 = 0}

variable {C}

@[simp] theorem sg_zero : sg 0 i = i ∧ sg 1 i = -i := ⟨rfl, rfl⟩

theorem sg_sg : sg o (sg a i) = sg (o ^^^ a) i := by simp only [sg, Nat.xor_mod_two_eq]; /-> ⊢ (if o % 2 = 0 then if a % 2 = 0 then i else -i else -if a % 2 = 0 then i else -i) = if (o + a) % 2 = 0 then i else -i -/ omega

theorem move_move (i k) {i' k'} : move o i k (move o i' k' g) = move 0 (i + i') (k' + k) g := by unfold move; /-> ⊢ (fun x y l => g (sg (o / 2) (sg (o / 2) x)) (sg o (sg o y)) (l + i + i') + k' + k) = fun x y l => g (sg (0 / 2) x) (sg 0 y) (l + (i + i')) + (k' + k) -/ simp [sg_sg, add_assoc]

theorem wt_pos : 0 < C.wt g := Real.exp_pos _

theorem move_ok (H : g ∈ C.G.Ok) (o i k) : move o i k g ∈ C.G.Ok ∧ C.wt (move o i k g) = C.wt g := by
  simp only [Geo.Ok, Set.mem_ofPred, wt, φ] at H ⊢
  --> H : IsRing (4 * C.L1) (2 * C.L2) C.w C.v g
  --> ⊢ IsRing (4 * C.L1) (2 * C.L2) C.w C.v (move o i k g) ∧ ringWt (4 * C.L1) (2 * C.L2) C.w C.v (force C.L1 C.L2 (↑C.x1 / 2 ^ 26) (↑C.x3 / 2 ^ 26) (4 * ↑C.L2 * ↑C.xe / 2 ^ 26)) (move o i k g) = ringWt (4 * C.L1) (2 * C.L2) C.w C.v (force C.L1 C.L2 (↑C.x1 / 2 ^ 26) (↑C.x3 / 2 ^ 26) (4 * ↑C.L2 * ↑C.xe / 2 ^ 26)) g
  rw [← mul_one (4 * C.L1)] at H ⊢
  --> H : IsRing (4 * C.L1 * 1) (2 * C.L2) C.w C.v g
  --> ⊢ IsRing (4 * C.L1 * 1) (2 * C.L2) C.w C.v (move o i k g) ∧ ringWt (4 * C.L1 * 1) (2 * C.L2) C.w C.v … (move o i k g) = ringWt (4 * C.L1 * 1) (2 * C.L2) C.w C.v … g
  have F := H.fine i k
  --> F : IsRing (4 * C.L1 * 1) (2 * C.L2) C.w C.v fun x y l => g x y (l + i) + k
  rw [← H.wt_fine i k]
  --> ⊢ … ∧ … = ringWt (4 * C.L1 * 1) (2 * C.L2) C.w C.v … fun x y l => g x y (l + i) + k
  unfold move sg; split_ifs
  --> h✝¹ : o / 2 % 2 = 0;  h✝ : o % 2 = 0
  --> ⊢ (IsRing (4 * C.L1 * 1) (2 * C.L2) C.w C.v fun x y l => g x y (l + i) + k) ∧ (ringWt (4 * C.L1 * 1) (2 * C.L2) C.w C.v … fun x y l => g x y (l + i) + k) = …
  exacts [⟨F, rfl⟩, ⟨F.neg₂, F.wt_neg₂⟩, ⟨F.neg₁, F.wt_neg₁⟩, ⟨F.neg₁.neg₂, F.neg₁.wt_neg₂.trans F.wt_neg₁⟩]

theorem add_ok (H : g ∈ C.G.Ok) (k) : (g · · · + k) ∈ C.G.Ok ∧ C.wt (g · · · + k) = C.wt g := by
  simpa +unfoldPartialApp [move] using move_ok H 0 0 k

theorem nrm_ok (H : g ∈ C.G.Ok) : nrm g ∈ C.Norm ∧ C.wt (nrm g) = C.wt g := ⟨⟨(add_ok H _).1, by unfold nrm; omega⟩, (add_ok H _).2⟩

theorem δ_per (H : g ∈ C.G.Ok) (o l) : C.δ g o (l + C.w) = C.δ g o l + 0 := by simp only [δ, H.per₃]; /-> ⊢ ↑C.v * (l + ↑C.w) - ↑C.w * (g (sg (o / 2) ↑C.L1) (sg o ↑C.y0) l + ↑C.v) = ↑C.v * l - ↑C.w * g (sg (o / 2) ↑C.L1) (sg o ↑C.y0) l + 0 -/ ring

theorem exists_lane (l : ℤ) : ∃ i < C.w, l % C.w = i ∧ ∀ g ∈ C.G.Ok, ∀ o, C.δ g o l = C.δ g o i := by
  have w : (0 : ℤ) < C.w := by simp [C.pos]
  obtain ⟨i, e⟩ := Int.eq_ofNat_of_zero_le (l.emod_nonneg w.ne')
  --> i : ℕ;  e : l % ↑C.w = ↑i
  exact ⟨i, by simpa [e] using l.emod_lt_of_pos w, e, fun g H o => by simpa [e] using Tube.per_mod (δ_per H o) l⟩

theorem δ_pin (l) : C.δ (C.pin g p) o l = C.δ g (p.1 ^^^ o) (l + p.2) - C.δ g p.1 p.2 := by
  simp only [δ, pin, move, sg_sg, Nat.xor_div_two]; /-> ⊢ ↑C.v * l - ↑C.w * (g (sg (p.1 / 2 ^^^ o / 2) ↑C.L1) (sg (p.1 ^^^ o) ↑C.y0) (l + ↑p.2) + -g (sg (p.1 / 2) ↑C.L1) (sg p.1 ↑C.y0) ↑p.2) = ↑C.v * (l + ↑p.2) - ↑C.w * g (sg (p.1 / 2 ^^^ o / 2) ↑C.L1) (sg (p.1 ^^^ o) ↑C.y0) (l + ↑p.2) - (↑C.v * ↑p.2 - ↑C.w * g (sg (p.1 / 2) ↑C.L1) (sg p.1 ↑C.y0) ↑p.2) -/ ring

theorem mem_ties : p ∈ C.ties g k ↔ p.1 < 4 ∧ p.2 < C.w ∧ C.δ g p.1 p.2 ≤ k := by simp [ties, and_assoc]

theorem peak (H : g ∈ C.G.Ok) : ∃ t : Finset (ℕ × ℕ), t.Nonempty ∧ (∀ p, p.1 < 4 → p.2 < C.w → C.pin g p ∈ C.S → p ∈ t) ∧
    ∀ p ∈ t, p.1 < 4 ∧ p.2 < C.w ∧ C.pin g p ∈ C.S ∧ C.μ (C.pin g p) = C.wt g / #t := by
  obtain ⟨q, hq, m⟩ := exists_min_image (range 4 ×ˢ range C.w) (fun p => C.δ g p.1 p.2) ⟨0, by simp [C.pos]⟩
  --> q : ℕ × ℕ;  hq : q ∈ range 4 ×ˢ range C.w
  --> m : ∀ x' ∈ range 4 ×ˢ range C.w, C.δ g q.1 ↑q.2 ≤ C.δ g x'.1 ↑x'.2
  replace m (o) (h : o < 4) (l) : C.δ g q.1 q.2 ≤ C.δ g o l := by
    obtain ⟨i, hi, -, e⟩ := C.exists_lane l
    --> i : ℕ;  hi : i < C.w;  e : ∀ g ∈ C.G.Ok, ∀ (o : ℕ), C.δ g o l = C.δ g o ↑i
    exact e g H o ▸ m (o, i) (by simp [*])
  have x {a b} : a < 4 → b < 4 → a ^^^ b < 4 := Nat.xor_lt_two_pow (n := 2)
  refine ⟨C.ties g (C.δ g q.1 q.2), ⟨q, mem_filter.2 ⟨hq, le_rfl⟩⟩, fun p a b s => mem_ties.2 ⟨a, b, ?_⟩, fun p h => ?_⟩
  --> p : ℕ × ℕ;  a : p.1 < 4;  b : p.2 < C.w;  s : C.pin g p ∈ C.S  ⊢ C.δ g p.1 ↑p.2 ≤ C.δ g q.1 ↑q.2
  · simpa [δ_pin] using s.2.2 _ (x a (mem_range.1 (mem_product.1 hq).1)) (q.2 - p.2)
  --> p : ℕ × ℕ;  h : p ∈ C.ties g (C.δ g q.1 ↑q.2)
  --> ⊢ p.1 < 4 ∧ p.2 < C.w ∧ C.pin g p ∈ C.S ∧ C.μ (C.pin g p) = C.wt g / ↑(#(C.ties g (C.δ g q.1 ↑q.2)))
  obtain ⟨a, b, c⟩ := mem_ties.1 h
  --> a : p.1 < 4;  b : p.2 < C.w;  c : C.δ g p.1 ↑p.2 ≤ C.δ g q.1 ↑q.2
  refine ⟨a, b, ⟨(move_ok H ..).1, by simp [pin, move], fun o h l => by simpa [δ_pin] using c.trans (m _ (x a h) _)⟩, ?_⟩
  --> ⊢ C.μ (C.pin g p) = C.wt g / ↑(#(C.ties g (C.δ g q.1 ↑q.2)))
  refine congrArg₂ _ (move_ok H ..).2 (congrArg _ ?_)
  --> ⊢ #(C.ties (C.pin g p) 0) = #(C.ties g (C.δ g q.1 ↑q.2))
  simp only [ties, card_filter, sum_product, δ_pin, sub_nonpos, c.antisymm (m _ a _)]
  --> ⊢ (∑ x ∈ range 4, ∑ x_1 ∈ range C.w, if C.δ g (p.1 ^^^ x) (↑x_1 + ↑p.2) ≤ C.δ g q.1 ↑q.2 then 1 else 0) = ∑ x ∈ range 4, ∑ x_1 ∈ range C.w, if C.δ g x ↑x_1 ≤ C.δ g q.1 ↑q.2 then 1 else 0
  refine sum_nbij' (p.1 ^^^ ·) (p.1 ^^^ ·) (by grind) (by grind) (by simp) (by simp) fun o _ => ?_
  --> o : ℕ;  x✝ : o ∈ range 4
  --> ⊢ (∑ x ∈ range C.w, if C.δ g (p.1 ^^^ o) (↑x + ↑p.2) ≤ C.δ g q.1 ↑q.2 then 1 else 0) = ∑ x ∈ range C.w, if C.δ g (p.1 ^^^ o) ↑x ≤ C.δ g q.1 ↑q.2 then 1 else 0
  exact_mod_cast (Tube.sum_shift (f := fun l => if C.δ g (p.1 ^^^ o) l ≤ C.δ g q.1 q.2 then (1 : ℤ) else 0) (w := C.w) (a := 0)
    (by simp [δ_per H]) p.2).trans (add_eq_left.2 (smul_zero _))

theorem pin_inj (e : C.pin g p = C.pin h p) (z : g 0 0 0 = h 0 0 0) : g = h := by
  have this (x y l) := congrFun₃ e (sg (p.1 / 2) x) (sg p.1 y) (l - p.2)
  --> this : ∀ (x y l : ℤ), C.pin g p (sg (p.1 / 2) x) (sg p.1 y) (l - ↑p.2) = C.pin h p (sg (p.1 / 2) x) (sg p.1 y) (l - ↑p.2)
  simp [pin, move, sg_sg] at this
  --> this : ∀ (x y l : ℤ), g x y l + -g (sg (p.1 / 2) ↑C.L1) (sg p.1 ↑C.y0) ↑p.2 = h x y l + -h (sg (p.1 / 2) ↑C.L1) (sg p.1 ↑C.y0) ↑p.2
  ext x y l; /-> x y l : ℤ  ⊢ g x y l = h x y l -/ linarith [this x y l, this 0 0 0]

variable (C)

/-- Symmetry number `u < 8 w`. -/
def sym (g : Cfg) (u : ℕ) : Cfg := nrm (move (u % 4) (-(u / 8 : ℕ)) (u / 4 % 2 : ℕ) g)

theorem sym_step {T} : Step T 1 {p | p.1 ∈ C.S ∧ p.2 < 8 * C.w} (C.μ ·.1) C.Norm C.wt (fun (p : Cfg × ℕ) _ => sym p.1 p.2) fun _ _ => 1 := by
  refine .det _ (fun p h => (nrm_ok (move_ok h.1.1 ..).1).1) fun g H s hs => ?_
  --> g : Cfg;  H : g ∈ C.Norm;  s : Finset (Cfg × ℕ)
  --> hs : ∀ x ∈ s, x ∈ {p | p.1 ∈ C.S ∧ p.2 < 8 * C.w} ∧ sym x.1 x.2 = g  ⊢ ∑ x ∈ s, C.μ x.1 ≤ C.wt g
  obtain ⟨t, n, a, b⟩ := peak H.1
  --> t : Finset (ℕ × ℕ);  n : t.Nonempty;  a : ∀ (p : ℕ × ℕ), p.1 < 4 → p.2 < C.w → C.pin g p ∈ C.S → p ∈ t
  --> b : ∀ p ∈ t, p.1 < 4 ∧ p.2 < C.w ∧ C.pin g p ∈ C.S ∧ C.μ (C.pin g p) = C.wt g / ↑(#t)
  have e (p) (h : p ∈ s) : C.pin g (p.2 % 4, p.2 / 8) = p.1 ∧ g (sg (p.2 % 4 / 2) C.L1) (sg (p.2 % 4) C.y0) (p.2 / 8 : ℕ) % 2 = p.2 / 4 % 2 := by
    obtain ⟨⟨⟨-, z, -⟩, -⟩, rfl⟩ := hs p h
    --> z : p.1 (↑C.L1) (↑C.y0) 0 = 0;  H : sym p.1 p.2 ∈ C.Norm
    --> hs : ∀ x ∈ s, x ∈ {p | p.1 ∈ C.S ∧ p.2 < 8 * C.w} ∧ sym x.1 x.2 = sym p.1 p.2
    --> a : ∀ (p_1 : ℕ × ℕ), p_1.1 < 4 → p_1.2 < C.w → C.pin (sym p.1 p.2) p_1 ∈ C.S → p_1 ∈ t
    --> b : ∀ p_1 ∈ t, p_1.1 < 4 ∧ p_1.2 < C.w ∧ C.pin (sym p.1 p.2) p_1 ∈ C.S ∧ C.μ (C.pin (sym p.1 p.2) p_1) = C.wt (sym p.1 p.2) / ↑(#t)
    --> ⊢ C.pin (sym p.1 p.2) (p.2 % 4, p.2 / 8) = p.1 ∧ sym p.1 p.2 (sg (p.2 % 4 / 2) ↑C.L1) (sg (p.2 % 4) ↑C.y0) ↑(p.2 / 8) % 2 = ↑p.2 / 4 % 2
    simp +unfoldPartialApp [pin, sym, nrm, move, sg_sg, z]
  have m (p) (h : p ∈ s) : (p.2 % 4, p.2 / 8) ∈ t := by
    obtain ⟨⟨i, j⟩, -⟩ := hs p h
    --> i : p.1 ∈ C.S;  j : p.2 < 8 * C.w
    exact a _ (by omega) (by omega) ((e p h).1 ▸ i)
  have := @wt_pos C g
  --> this : 0 < C.wt g
  grw [sum_eq_card_nsmul fun p h => (e p h).1 ▸ (b _ (m p h)).2.2.2, nsmul_eq_mul, card_le_card_of_injOn _ m fun p hp q hq h => ?_,
    mul_div_cancel₀ _ (by positivity)]
  --> p : Cfg × ℕ;  hp : p ∈ ↑s;  q : Cfg × ℕ;  hq : q ∈ ↑s;  h : (p.2 % 4, p.2 / 8) = (q.2 % 4, q.2 / 8)
  --> ⊢ p = q
  have i := e p hp; have j := e q hq
  --> i : C.pin g (p.2 % 4, p.2 / 8) = p.1 ∧ g (sg (p.2 % 4 / 2) ↑C.L1) (sg (p.2 % 4) ↑C.y0) ↑(p.2 / 8) % 2 = ↑p.2 / 4 % 2
  --> j : C.pin g (q.2 % 4, q.2 / 8) = q.1 ∧ g (sg (q.2 % 4 / 2) ↑C.L1) (sg (q.2 % 4) ↑C.y0) ↑(q.2 / 8) % 2 = ↑q.2 / 4 % 2
  simp only [Prod.mk.injEq] at h
  --> h : p.2 % 4 = q.2 % 4 ∧ p.2 / 8 = q.2 / 8
  rw [h.1, h.2] at i
  --> i : C.pin g (q.2 % 4, q.2 / 8) = p.1 ∧ g (sg (q.2 % 4 / 2) ↑C.L1) (sg (q.2 % 4) ↑C.y0) ↑(q.2 / 8) % 2 = ↑p.2 / 4 % 2
  exact Prod.ext (i.1.symm.trans j.1) (by omega)

theorem total : ∃ s : Finset Cfg, (∀ g ∈ s, g ∈ C.S) ∧ Zorb (4 * C.L1) (2 * C.L2) C.w C.v C.φ ≤ (4 * C.v.gcd C.w : ℕ) * ∑ g ∈ s, C.μ g := by
  classical
  have := C.pos
  --> this : 0 < C.L1 ∧ 0 < C.L2 ∧ 0 < C.w ∧ 0 < C.half ∧ C.L1 ≤ C.half ∧ C.L2 ≤ C.half
  obtain ⟨R, hR⟩ := (@Reps_finite (4 * C.L1) (2 * C.L2) C.w C.v (by omega) (by omega) (by omega)).exists_finset_coe
  --> R : Finset (ℤ → ℤ → ℤ → ℤ);  hR : ↑R = Reps (4 * C.L1) (2 * C.L2) C.w C.v
  choose! t n _ b using fun g (h : g ∈ R) => C.peak (hR.le h).1
  --> t : (ℤ → ℤ → ℤ → ℤ) → Finset (ℕ × ℕ);  n : ∀ g ∈ R, (t g).Nonempty
  --> h✝ : ∀ g ∈ R, ∀ (p : ℕ × ℕ), p.1 < 4 → p.2 < C.w → C.pin g p ∈ C.S → p ∈ t g
  --> b : ∀ g ∈ R, ∀ p ∈ t g, p.1 < 4 ∧ p.2 < C.w ∧ C.pin g p ∈ C.S ∧ C.μ (C.pin g p) = C.wt g / ↑(#(t g))
  refine ⟨(R.sigma t).image fun p => C.pin p.1 p.2, forall_mem_image.2 fun p h => (b _ (mem_sigma.1 h).1 _ (mem_sigma.1 h).2).2.2.1, ?_⟩
  --> ⊢ … ≤ ↑(4 * C.v.gcd C.w) * ∑ g ∈ image (fun p => C.pin p.fst p.snd) (R.sigma t), C.μ g
  trans ∑ p ∈ R.sigma t, C.μ (C.pin p.1 p.2)
  --> ⊢ Zorb (4 * C.L1) (2 * C.L2) C.w C.v C.φ ≤ ∑ p ∈ R.sigma t, C.μ (C.pin p.fst p.snd)
  · rw [Zorb, ← hR, finsum_mem_coe_finset, sum_sigma]
    --> ⊢ ∑ i ∈ R, ringWt (4 * C.L1) (2 * C.L2) C.w C.v C.φ i ≤ ∑ a ∈ R, ∑ s ∈ t a, C.μ (C.pin ⟨a, s⟩.fst ⟨a, s⟩.snd)
    refine sum_le_sum fun g h => ?_
    --> g : ℤ → ℤ → ℤ → ℤ;  h : g ∈ R
    --> ⊢ ringWt (4 * C.L1) (2 * C.L2) C.w C.v C.φ g ≤ ∑ s ∈ t g, C.μ (C.pin ⟨g, s⟩.fst ⟨g, s⟩.snd)
    rw [sum_eq_card_nsmul fun p k => (b g h p k).2.2.2, nsmul_eq_mul, mul_div_cancel₀ _ (by simp [(n g h).ne_empty]), wt]
  --> ⊢ ∑ p ∈ R.sigma t, C.μ (C.pin p.fst p.snd) ≤ …
  rw [sum_comp, mul_sum]
  --> ⊢ ∑ b ∈ …, #({a ∈ R.sigma t | C.pin a.fst a.snd = b}) • C.μ b ≤ ∑ i ∈ image (fun p => C.pin p.fst p.snd) (R.sigma t), ↑(4 * C.v.gcd C.w) * C.μ i
  refine sum_le_sum fun x _ => (nsmul_eq_mul ..).trans_le (mul_le_mul_of_nonneg_right (Nat.cast_le.2 ?_) (div_nonneg wt_pos.le (by simp)))
  --> x : Cfg;  x✝ : x ∈ image (fun p => C.pin p.fst p.snd) (R.sigma t)
  --> ⊢ #({a ∈ R.sigma t | C.pin a.fst a.snd = x}) ≤ 4 * C.v.gcd C.w
  obtain ⟨G, v, w, G0, c, ev, ew⟩ := Nat.exists_coprime' (C.v.gcd_pos_of_pos_right this.2.2.1)
  --> G v w : ℕ;  G0 : 0 < G;  c : v.Coprime w;  ev : C.v = v * G;  ew : C.w = w * G
  have eG : C.v.gcd C.w = G := by rw [ev, ew, Nat.gcd_mul_right, c, one_mul]
  have e (g) (h : g ∈ R) (p) : (∑ l ∈ range C.w, C.pin g p 0 0 l) / G = p.2 * v - g (sg (p.1 / 2) C.L1) (sg p.1 C.y0) p.2 * w := by
    obtain ⟨H, a, b⟩ := hR.le h
    --> H : IsRing (4 * C.L1) (2 * C.L2) C.w C.v g;  a : 0 ≤ ∑ l ∈ range C.w, g 0 0 ↑l
    --> b : ∑ l ∈ range C.w, g 0 0 ↑l < ↑(C.v.gcd C.w)
    simp only [pin, move, show ∀ o, sg o 0 = 0 by simp [sg], H.sum_fine]
    --> ⊢ (∑ l ∈ range C.w, g 0 0 ↑l + (↑p.2 * ↑C.v + -… * ↑C.w)) / ↑G = ↑p.2 * ↑v - g (sg (p.1 / 2) ↑C.L1) (sg p.1 ↑C.y0) ↑p.2 * ↑w
    generalize ∑ l ∈ range C.w, g 0 0 l = z at *
    --> z : ℤ;  a : 0 ≤ z;  b : z < ↑(C.v.gcd C.w)  ⊢ (z + …) / ↑G = …
    rw [eG] at b
    --> b : z < ↑G
    rw [Int.ediv_eq_iff_of_pos (by omega), ev, ew]; push_cast; /-> ⊢ (↑p.2 * ↑v - …) * ↑G ≤ z + (↑p.2 * (↑v * ↑G) + -g (sg (p.1 / 2) ↑C.L1) (sg p.1 ↑C.y0) ↑p.2 * (↑w * ↑G)) ∧ z + (↑p.2 * (↑v * ↑G) + -g (sg (p.1 / 2) ↑C.L1) (sg p.1 ↑C.y0) ↑p.2 * (↑w * ↑G)) < (↑p.2 * ↑v - g (sg (p.1 / 2) ↑C.L1) (sg p.1 ↑C.y0) ↑p.2 * ↑w) * ↑G + ↑G -/ constructor <;> linarith
  refine (card_le_card_of_injOn (t := range 4 ×ˢ range G) (fun p => (p.2.1, p.2.2 / w)) ?_ ?_).trans (by simp [eG])
  --> ⊢ Set.MapsTo (fun p => (p.snd.1, p.snd.2 / w)) ↑({a ∈ R.sigma t | C.pin a.fst a.snd = x}) ↑(range 4 ×ˢ range G)
  · rintro ⟨g, p⟩ h
    --> g : ℤ → ℤ → ℤ → ℤ;  p : ℕ × ℕ;  h : ⟨g, p⟩ ∈ ↑({a ∈ R.sigma t | C.pin a.fst a.snd = x})
    --> ⊢ (fun p => (p.snd.1, p.snd.2 / w)) ⟨g, p⟩ ∈ ↑(range 4 ×ˢ range G)
    simp at h ⊢
    --> h : (g ∈ R ∧ p ∈ t g) ∧ C.pin g p = x  ⊢ p.1 < 4 ∧ p.2 / w < G
    exact (b g h.1.1 p h.1.2).imp_right fun h => Nat.div_lt_of_lt_mul (ew ▸ h.1)
  --> ⊢ Set.InjOn (fun p => (p.snd.1, p.snd.2 / w)) ↑({a ∈ R.sigma t | C.pin a.fst a.snd = x})
  rintro ⟨g, o, i⟩ h ⟨g', o', i'⟩ h' k
  --> g : ℤ → ℤ → ℤ → ℤ;  o i : ℕ;  h : ⟨g, (o, i)⟩ ∈ ↑({a ∈ R.sigma t | C.pin a.fst a.snd = x})
  --> g' : ℤ → ℤ → ℤ → ℤ;  o' i' : ℕ;  h' : ⟨g', (o', i')⟩ ∈ ↑({a ∈ R.sigma t | C.pin a.fst a.snd = x})
  --> k : (fun p => (p.snd.1, p.snd.2 / w)) ⟨g, (o, i)⟩ = (fun p => (p.snd.1, p.snd.2 / w)) ⟨g', (o', i')⟩
  --> ⊢ ⟨g, (o, i)⟩ = ⟨g', (o', i')⟩
  simp at h h' k
  --> h : (g ∈ R ∧ (o, i) ∈ t g) ∧ C.pin g (o, i) = x
  --> h' : (g' ∈ R ∧ (o', i') ∈ t g') ∧ C.pin g' (o', i') = x;  k : o = o' ∧ i / w = i' / w
  obtain ⟨rfl, k⟩ := k
  --> k : i / w = i' / w;  h' : (g' ∈ R ∧ (o, i') ∈ t g') ∧ C.pin g' (o, i') = x
  --> ⊢ ⟨g, (o, i)⟩ = ⟨g', (o, i')⟩
  have z := (h.2 ▸ e g h.1.1 _).symm.trans (h'.2 ▸ e g' h'.1.1 _)
  --> z : ↑(o, i).2 * ↑v - g (sg ((o, i).1 / 2) ↑C.L1) (sg (o, i).1 ↑C.y0) ↑(o, i).2 * ↑w = ↑(o, i').2 * ↑v - g' (sg ((o, i').1 / 2) ↑C.L1) (sg (o, i').1 ↑C.y0) ↑(o, i').2 * ↑w
  obtain rfl : i = i' := Nat.ext_div_mod k (Nat.ModEq.cancel_right_of_coprime c.symm (by unfold Nat.ModEq; zify; /-> ⊢ ↑i * ↑v % ↑w = ↑i' * ↑v % ↑w -/ simpa using congrArg (· % (w : ℤ)) z))
  --> ⊢ ⟨g, (o, i)⟩ = ⟨g', (o, i)⟩
  have y := congrFun₃ (h.2.trans h'.2.symm) (sg (o / 2) 0) (sg o 0) (-i)
  --> y : C.pin g (o, i) (sg (o / 2) 0) (sg o 0) (-↑i) = C.pin g' (o, i) (sg (o / 2) 0) (sg o 0) (-↑i)
  simp [(Nat.pos_of_lt_mul_right (ew ▸ this.2.2.1)).ne'] at z
  --> z : g (sg (o / 2) ↑C.L1) (sg o ↑C.y0) ↑i = g' (sg (o / 2) ↑C.L1) (sg o ↑C.y0) ↑i
  rw [pin_inj (h.2.trans h'.2.symm) (by simpa [pin, move, sg_sg, z] using y)]

end SP.UTest

end

section -- Kern.Heat


/-! The collapsed heat-bath step. -/

namespace SP.Kern
open Finset _root_.Src Numerics

/-- Offsets, coded as in Fast/Ring.py. -/
def off (t k : ℕ) : ℤ := (t / 10 ^ k % 10 : ℕ) - 2

def fairCoins (u : ℕ → ℕ) (k s : ℕ) : ℕ :=
  if s < 2 then u (2 * k + s) else if s < 4 then Lang.not (u (2 * k + s % 2)) else if k < 2 then coinDup (u 7 / 2 ^ k) else u 6

noncomputable def toss (Q p : ℕ) (ω : Src) : ℕ := if Q = 0 then ω.U p else coin Q (ω.U p) (ω.V p)

/-- The lower of the two values that the diagonal neighbour allows. See `Geo.diag`. -/
def low (g : Cfg) (x y ε l : ℤ) : ℤ := g (x + ε) (y + ε) l + y % 2 - 1

def arrow (g : Cfg) (x y ε l : ℤ) : Bool := g (x + ε) y l = g x (y + ε) l + y % 2

def withLine (B : ℕ × ℕ × ℕ) (s : ℕ) : Bonds := ⟨B.1, B.2.1, B.2.2, s ^^^ B.1, s >>> 1 ^^^ B.1⟩

namespace Geo
variable (G : Geo) (x y : ℤ)

abbrev Wide : Prop := G.M₁ ≠ 2 ∧ G.M₂ ≠ 2 ∧ 0 < G.w ∧ G.w < 64

def fill := G.heat x y (Lang.not 0)

def side (ε : ℤ) (c c' : ℕ) (g : Cfg) : Cfg := G.fill x (y + ε) c' (G.fill (x + ε) y c g)

def refresh (c : ℕ → ℕ) (g : Cfg) : Cfg := G.side x y (-1) (c 1) (c 3) (G.side x y 1 (c 0) (c 2) g)

def round (a : ℕ) (c : ℕ → ℕ) (g : Cfg) : Cfg := G.heat x y a (c 4) (G.refresh x y c g)

/-- Round `k ≤ n` has the coins `c k 0..4` for E, W, N, S and the lanes `a` of the line. Lane 0 moves only in the last. -/
def rounds (a n : ℕ) (c : ℕ → ℕ → ℕ) (g : Cfg) : Cfg :=
  G.round x y (a &&& Lang.not 0) (c n) (Lang.fold n g fun k => G.round x y (a &&& Lang.not 1) (c k))

def fair (a z : ℕ) (g : Cfg) (ω : Src) : Cfg := G.rounds x y a 2 (fairCoins fun k => ω.U (z - k)) g

noncomputable def forced (a z : ℕ) (Q : ℕ → ℕ) (g : Cfg) (ω : Src) : Cfg :=
  G.rounds x y a 1 (fun k s => toss (Q s) (z - (5 * k + s)) ω) g

/-- The sites that `rounds` can change. -/
def Near (a : ℕ) (x' y' l : ℤ) : Prop := G.Same x y x' y' ∧ G.bit a l ∨
  G.bit (Lang.not 0) l ∧ ∃ s < 4, G.Same (x + off 22213 s) (y + off 21322 s) x' y'

def Moves (a : ℕ) (g h : Cfg) : Prop := h ∈ G.Ok ∧ ∀ x' y' l, ¬ G.Near x y a x' y' l → h x' y' l = g x' y' l

def Biased (μ : Cfg → ℝ) (Q : ℕ) : Prop :=
  ∃ φ, G.Tilt x y φ μ ∧ (Q = 0 ∧ φ = 0 ∨ |φ| ≤ 5 ∧ Q = prFloor (1 / (1 + Real.exp (-φ)) * 2 ^ 63))

/-- What the word lemmas assume of the arguments. -/
structure Args (g : Cfg) (a : ℕ) (W : ℕ → ℕ) (m : ℕ) : Prop where
  ok : g ∈ G.Ok
  wide : G.Wide
  even : (x + y) % 2 = 0
  act : a % 2 = 1 → G.p = G.w
  mask : Mask m (y + 1)
  words : ∀ k < 9, W k = par (G.w + 1) (g (x + off 131322042 k) (y + off 311304222 k))

variable {G x y} {x' y' ε : ℤ} {g h : Cfg} {a b n m z : ℕ} {c : ℕ → ℕ → ℕ} {W : ℕ → ℕ}

theorem bit_and (a b l) : G.bit (a &&& b) l = (G.bit a l && G.bit b l) := by simp only [bit]; /-> ⊢ decide (0 ≤ l % ↑G.p ∧ l % ↑G.p < ↑G.w ∧ (a &&& b).testBit (l % ↑G.p).toNat = true) = (decide (0 ≤ l % ↑G.p ∧ l % ↑G.p < ↑G.w ∧ a.testBit (l % ↑G.p).toNat = true) && decide (0 ≤ l % ↑G.p ∧ l % ↑G.p < ↑G.w ∧ b.testBit (l % ↑G.p).toNat = true)) -/ grind

theorem rounds_rel (R : Cfg → Cfg → Prop) (r : R g h)
    (odd : ∀ s < 4, ∀ c g h, R g h → R (G.fill (x + off 22213 s) (y + off 21322 s) c g) (G.fill (x + off 22213 s) (y + off 21322 s) c h))
    (own : ∀ m c g h, R g h → R (G.heat x y (a &&& m) c g) (G.heat x y (b &&& m) c h)) :
    R (G.rounds x y a n c g) (G.rounds x y b n c h) := by
  simp [↓Nat.forall_lt_succ_right, off] at odd
  --> odd : (((∀ (c : ℕ) (g h : Cfg), R g h → R (G.fill (x + 1) y c g) (G.fill (x + 1) y c h)) ∧ ∀ (c : ℕ) (g h : Cfg), R g h → R (G.fill (x + -1) y c g) (G.fill (x + -1) y c h)) ∧ ∀ (c : ℕ) (g h : Cfg), R g h → R (G.fill x (y + 1) c g) (G.fill x (y + 1) c h)) ∧ ∀ (c : ℕ) (g h : Cfg), R g h → R (G.fill x (y + -1) c g) (G.fill x (y + -1) c h)
  have this m c g h (r : R g h) : R (G.round x y (a &&& m) c g) (G.round x y (b &&& m) c h) :=
    own _ _ _ _ (odd.2 _ _ _ (odd.1.1.2 _ _ _ (odd.1.2 _ _ _ (odd.1.1.1 _ _ _ r))))
  apply this
  --> ⊢ R (Lang.fold n g fun k => G.round x y (a &&& Lang.not 1) (c k)) (Lang.fold n h fun k => G.round x y (b &&& Lang.not 1) (c k))
  induction n; /-> ⊢ R (Lang.fold 0 g …) (Lang.fold 0 h …) -/ exacts [r, this _ _ _ _ ‹_›]

theorem Moves.refl (H : g ∈ G.Ok) : G.Moves x y a g g := ⟨H, by simp⟩

theorem Moves.heat (M : G.Moves x y a g h) {c} (e : ∀ i j l, G.Same x' y' i j → G.bit b l → G.Near x y a i j l) :
    G.Moves x y a g (G.heat x' y' b c h) := ⟨heat_ok M.1, fun i j l k => by
  --> ⊢ G.heat x' y' b c h i j l = g i j l
  simp only [← M.2 i j l k, Geo.heat, put, ite_apply]
  --> ⊢ (if G.Same x' y' i j then if G.bit b l = true then bd h x' y' l (G.bit c l) else h x' y' l else h i j l) = h i j l
  split_ifs with s t; /-> s : G.Same x' y' i j;  t : G.bit b l = true  ⊢ bd h x' y' l (G.bit c l) = h i j l -/ exacts [(k (e _ _ _ s t)).elim, by rw [s.eq M.1], rfl]⟩

theorem Moves.fill (M : G.Moves x y a g h) {s c} (k : s < 4) : G.Moves x y a g (G.fill (x + off 22213 s) (y + off 21322 s) c h) :=
  M.heat fun _ _ _ a b => .inr ⟨b, s, k, a⟩

theorem Moves.own (M : G.Moves x y a g h) {c} : G.Moves x y a g (G.heat x y (a &&& m) c h) :=
  M.heat fun _ _ _ a b => .inl ⟨a, by simp_all [bit_and]⟩

theorem Moves.refresh (M : G.Moves x y a g h) (c) : G.Moves x y a g (G.refresh x y c h) := by
  have f {h} (s : Fin 4) (M : G.Moves x y a g h) := M.fill (c := c s) s.2
  --> f : ∀ {h : Cfg} (s : Fin 4), G.Moves x y a g h → G.Moves x y a g (G.fill (x + off 22213 ↑s) (y + off 21322 ↑s) (c ↑s) h)
  simpa [off, Geo.refresh, side] using f 3 (f 1 (f 2 (f 0 M)))

theorem rounds_moves (H : g ∈ G.Ok) : G.Moves x y a g (G.rounds x y a n c g) :=
  rounds_rel (h := g) (b := a) (fun h _ => G.Moves x y a g h) (.refl H) (fun _ k _ _ _ M => M.fill k) fun _ _ _ _ M => M.own

theorem Moves.even (M : G.Moves x y a g h) (e : (x' + y') % 2 = (x + y) % 2) {l} (k : G.Same x y x' y' → ¬ G.bit a l) :
    h x' y' l = g x' y' l := M.2 _ _ _ <| by
  --> ⊢ ¬G.Near x y a x' y' l
  rintro (⟨a, b⟩ | ⟨-, s, a, b⟩)
  --> M : G.Moves x y a✝ g h;  k : G.Same x y x' y' → ¬G.bit a✝ l = true;  a : G.Same x y x' y'
  --> b : G.bit a✝ l = true  ⊢ False
  · exact k a b
  --> M : G.Moves x y a✝ g h;  k : G.Same x y x' y' → ¬G.bit a✝ l = true;  s : ℕ;  a : s < 4
  --> b : G.Same (x + off 22213 s) (y + off 21322 s) x' y'  ⊢ False
  · have := b.parity; have := (by decide : ∀ s < 4, (off 22213 s + off 21322 s) % 2 = 1) s a; /-> this✝ : x' % 2 = (x + off 22213 s) % 2 ∧ y' % 2 = (y + off 21322 s) % 2;  this : (off 22213 s + off 21322 s) % 2 = 1 -/ omega

theorem Moves.low (M : G.Moves x y a g h) (e : ε = 1 ∨ ε = -1) (l) : low h x y ε l = low g x y ε l := by
  rw [Kern.low, M.even (by omega) fun s => by have := s.parity; omega]; /-> ⊢ g (x + ε) (y + ε) l + y % 2 - 1 = Kern.low g x y ε l -/ rfl

theorem rounds_mono (Hg : g ∈ G.Ok) (Hh : h ∈ G.Ok) (le : g ≤ h) (e : ∀ l,
    (G.bit a l → ¬ G.bit b l → low g x y (-1) l < h x y l) ∧ (¬ G.bit a l → G.bit b l → g x y l ≤ low h x y (-1) l)) :
    G.rounds x y a n c g ≤ G.rounds x y b n c h := by
  refine (rounds_rel (fun u v => u ≤ v ∧ G.Moves x y a g u ∧ G.Moves x y b h v) ⟨le, .refl Hg, .refl Hh⟩
    (fun _ k _ _ _ M => ⟨heat_mono M.1, M.2.1.fill k, M.2.2.fill k⟩) fun m c u v ⟨le, M, N⟩ => ⟨fun i j l => ?_, M.own, N.own⟩).1
  --> m c : ℕ;  u v : Cfg;  x✝ : u ≤ v ∧ G.Moves x y a g u ∧ G.Moves x y b h v;  le : u ≤ v
  --> M : G.Moves x y a g u;  N : G.Moves x y b h v;  i j l : ℤ
  --> ⊢ G.heat x y (a &&& m) c u i j l ≤ G.heat x y (b &&& m) c v i j l
  have d {a g u} (M : G.Moves x y a g u) : Up (low g x y (-1) l) (u x y l) := M.low (.inr rfl) l ▸ diag M.1 _ _ _ _ _
  have p := (d (M.own (m := a) (c := c))).2; have q := (d (N.own (m := b) (c := c))).1
  --> p : G.heat x y (a &&& a) c u x y l ≤ low g x y (-1) l + 1
  --> q : low h x y (-1) l ≤ G.heat x y (b &&& b) c v x y l
  have r := @M.even _ _ _ _ _ _ _ _ rfl l; have s := @N.even _ _ _ _ _ _ _ _ rfl l
  --> r : (G.Same x y x y → ¬G.bit a l = true) → u x y l = g x y l
  --> s : (G.Same x y x y → ¬G.bit b l = true) → v x y l = h x y l
  simp only [heat_line, Nat.and_self] at p q
  --> p : (if G.bit a l = true then bd u x y l (G.bit c l) else u x y l) ≤ low g x y (-1) l + 1
  --> q : low h x y (-1) l ≤ if G.bit b l = true then bd v x y l (G.bit c l) else v x y l
  simp only [heat, put, ite_apply, bit_and, Bool.and_eq_true]
  --> ⊢ (if G.Same x y i j then if G.bit a l = true ∧ G.bit m l = true then bd u x y l (G.bit c l) else u x y l else u i j l) ≤ if G.Same x y i j then if G.bit b l = true ∧ G.bit m l = true then bd v x y l (G.bit c l) else v x y l else v i j l
  split_ifs with _ i j j
  --> _ : G.Same x y i✝ j✝;  i : G.bit a l = true ∧ G.bit m l = true
  --> j : G.bit b l = true ∧ G.bit m l = true  ⊢ bd u x y l (G.bit c l) ≤ bd v x y l (G.bit c l)
  · exact bd_mono (fun _ _ _ => le _ _) ..
  --> _ : G.Same x y i✝ j✝;  i : G.bit a l = true ∧ G.bit m l = true
  --> j : ¬(G.bit b l = true ∧ G.bit m l = true)  ⊢ bd u x y l (G.bit c l) ≤ v x y l
  · have k := not_and'.1 j i.2; have := (e l).1 i.1 k; rw [if_pos i.1] at p; rw [s fun _ => k]; /-> p : bd u x y l (G.bit c l) ≤ low g x y (-1) l + 1;  k : ¬G.bit b l = true;  this : low g x y (-1) l < h x y l  ⊢ bd u x y l (G.bit c l) ≤ h x y l -/ linarith
  --> _ : G.Same x y i✝ j✝;  i : ¬(G.bit a l = true ∧ G.bit m l = true)
  --> j : G.bit b l = true ∧ G.bit m l = true  ⊢ u x y l ≤ bd v x y l (G.bit c l)
  · have k := not_and'.1 i j.2; have := (e l).2 k j.1; rw [if_pos j.1] at q; rw [r fun _ => k]; /-> q : low h x y (-1) l ≤ bd v x y l (G.bit c l);  k : ¬G.bit a l = true;  this : g x y l ≤ low h x y (-1) l  ⊢ g x y l ≤ bd v x y l (G.bit c l) -/ linarith
  --> _ : G.Same x y i✝ j✝;  i : ¬(G.bit a l = true ∧ G.bit m l = true)
  --> j : ¬(G.bit b l = true ∧ G.bit m l = true)  ⊢ u x y l ≤ v x y l
  all_goals apply le

section
variable {S T : Set (ℕ × ℕ)} {c c' : ℝ} {μ : Cfg → ℝ} {f f' : Cfg → Src → Cfg}

theorem Keeps.seq (H : G.Keeps S c μ f) (K : G.Keeps T c' μ f') (d : ∀ i ∈ S, i ∉ T := by simp <;> omega) :
    G.Keeps (S ∪ T) (c * c') μ fun g ω => f' (f g ω) ω := by simpa only [mul_one] using H.comp K d

theorem Keeps.sub (H : G.Keeps S c μ f) (s : S ⊆ T) (e : c = c') : G.Keeps T c' μ f := H.congr s e (by simp) (by simp)

theorem toss_step (F : Prob.Num.Facts) {Q} (B : G.Biased x y μ Q) (a p) :
    G.Keeps {i | i.1 = p} (1 + 3e-14) μ fun g ω => G.heat x y a (toss Q p ω) g := by
  obtain ⟨φ, T, ⟨rfl, rfl⟩ | ⟨h, rfl⟩⟩ := B <;> refine heat_step T ?_ a
  --> T : G.Tilt x y 0 μ  ⊢ Suits {i | i.1 = p} (1 + 3e-14) 0 (toss 0 p)
  · exact ⟨_, _, 1, coins_U fun _ => rfl, by norm_num⟩
  --> φ : ℝ;  T : G.Tilt x y φ μ;  h : |φ| ≤ 5
  --> ⊢ Suits {i | i.1 = p} (1 + 3e-14) φ (toss (prFloor (1 / (1 + Real.exp (-φ)) * 2 ^ 63)) p)
  have a := exp_le (le_of_abs_le h)
  --> a : Real.exp φ ≤ 243
  obtain ⟨z, q, b, c, C⟩ := floor_coins F (r := 1 / (1 + Real.exp (-φ))) (by grw [exp_le (by grind)]; /-> ⊢ 1e-3 ≤ 1 / (1 + 243) -/ norm_num)
    (by grw [← Real.exp_nonneg]; simp) p
  --> z : prFloor (1 / (1 + Real.exp (-φ)) * 2 ^ 63) ≠ 0;  q : ℝ;  b : q ≤ 1 / (1 + Real.exp (-φ))
  --> c : 1 / (1 + Real.exp (-φ)) - 3e-19 ≤ q
  --> C : Coins {i | i.1 = p} (1 + 2e-14) q fun ω => coin (prFloor (1 / (1 + Real.exp (-φ)) * 2 ^ 63)) (ω.U p) (ω.V p)
  refine ⟨_, q, 1 + 1e-16, by simpa +unfoldPartialApp only [toss, if_neg z] using C, by norm_num, ?_, ?_, by norm_num⟩
  --> ⊢ q * (1 + Real.exp (-φ)) ≤ 1 + 1e-16
  · grw [b, one_div_mul_cancel (by positivity)]; /-> ⊢ 1 ≤ 1 + 1e-16 -/ norm_num
  --> ⊢ (1 - q) * (1 + Real.exp φ) ≤ 1 + 1e-16
  · grw [← c]
    --> ⊢ (1 - (1 / (1 + Real.exp (-φ)) - 3e-19)) * (1 + Real.exp φ) ≤ 1 + 1e-16
    trans 1 + 3e-19 * (1 + φ.exp)
    --> ⊢ (1 - (1 / (1 + Real.exp (-φ)) - 3e-19)) * (1 + Real.exp φ) ≤ 1 + 3e-19 * (1 + Real.exp φ)
    · apply le_of_eq; rw [Real.exp_neg]; field_simp; /-> ⊢ (Real.exp φ + 1 - (Real.exp φ - (Real.exp φ + 1) * 3e-19)) * (1 + Real.exp φ) = (Real.exp φ + 1) * (1 + 3e-19 * (1 + Real.exp φ)) -/ ring
    --> ⊢ 1 + 3e-19 * (1 + Real.exp φ) ≤ 1 + 1e-16
    · grw [a]; /-> ⊢ 1 + 3e-19 * (1 + 243) ≤ 1 + 1e-16 -/ norm_num

theorem forced_step (F : Prob.Num.Facts) {Q : ℕ → ℕ} (B : ∀ s < 5, G.Biased (x + off 22213 s) (y + off 21322 s) μ (Q s)) (a) (hz : 9 ≤ z) :
    G.Keeps (block z 10) ((1 + 3e-14) ^ 10) μ (G.forced x y a z Q) := by
  have this k (_ : k < 2) : G.Keeps (block (z - 5 * k) 5) ((1 + 3e-14) ^ 5) μ
      fun g ω => G.round x y (a &&& Lang.not (1 - k)) (fun s => toss (Q s) (z - (5 * k + s)) ω) g := by
    have t s (h : s < 5) := toss_step F (B s h) (if s < 4 then Lang.not 0 else a &&& Lang.not (1 - k)) (z - (5 * k + s))
    --> t : ∀ s < 5, G.Keeps {i | i.1 = z - (5 * k + s)} (1 + 3e-14) μ fun g ω => G.heat (x + off 22213 s) (y + off 21322 s) (if s < 4 then Lang.not 0 else a &&& Lang.not (1 - k)) (toss (Q s) (z - (5 * k + s)) ω) g
    simp [↓Nat.forall_lt_succ_right, off] at t
    obtain ⟨⟨⟨⟨a, b⟩, c⟩, d⟩, e⟩ := t
    --> e : G.Keeps {i | i.1 = z - (5 * k + 4)} (1 + 3e-14) μ fun g ω => G.heat x y (a✝ &&& Lang.not (1 - k)) (toss (Q 4) (z - (5 * k + 4)) ω) g
    --> d : G.Keeps {i | i.1 = z - (5 * k + 3)} (1 + 3e-14) μ fun g ω => G.heat x (y + -1) (Lang.not 0) (toss (Q 3) (z - (5 * k + 3)) ω) g
    --> c : G.Keeps {i | i.1 = z - (5 * k + 2)} (1 + 3e-14) μ fun g ω => G.heat x (y + 1) (Lang.not 0) (toss (Q 2) (z - (5 * k + 2)) ω) g
    --> a : G.Keeps {i | i.1 = z - 5 * k} (1 + 3e-14) μ fun g ω => G.heat (x + 1) y (Lang.not 0) (toss (Q 0) (z - 5 * k) ω) g
    --> b : G.Keeps {i | i.1 = z - (5 * k + 1)} (1 + 3e-14) μ fun g ω => G.heat (x + -1) y (Lang.not 0) (toss (Q 1) (z - (5 * k + 1)) ω) g
    --> ⊢ G.Keeps (block (z - 5 * k) 5) ((1 + 3e-14) ^ 5) μ fun g ω => G.round x y (a✝ &&& Lang.not (1 - k)) … g
    exact ((((a.seq c).seq b).seq d).seq e).sub (by simp [Set.subset_def]; omega) (by ring)
  exact ((this 0 two_pos).seq (this 1 one_lt_two)).sub (by simp [Set.subset_def]; omega) (by ring)

theorem coins_xor {b} (C : Coins S 1 (1 / 2) b) (m) : Coins S 1 (1 / 2) (b · ^^^ m) := ⟨C.reads.map (· ^^^ m), fun s h v => by
  --> ⊢ (Pr fun ω => ∀ l ∈ s, (b ω ^^^ m).testBit l = v l) ≤ 1 * ∏ l ∈ s, if v l = true then 1 / 2 else 1 - 1 / 2
  simpa only [sub_half, ite_self, Nat.testBit_xor, (by decide : ∀ a b c, (a ^^ b) = c ↔ a = (c ^^ b))] using C.le s h fun l => v l ^^ m.testBit l⟩

/-- The two lines share a word, as the steps of the diagonal neighbour say which of them uses each bit. -/
theorem side_step (e : ε = 1 ∨ ε = -1) (ev : (x + y) % 2 = 0) (T : G.Tilt (x + ε) y 0 μ) (T' : G.Tilt x (y + ε) 0 μ) (p) :
    G.Keeps {i | i.1 = p} 1 μ fun g ω => G.side x y ε (ω.U p) (Lang.not (ω.U p)) g := by
  refine Step.glue (· (x + ε) (y + ε)) (· (x + ε) (y + ε)) fun D => ?_
  --> D : ℤ → ℤ
  --> ⊢ Step {i | i.1 = p} 1 {x_1 | x_1 ∈ G.Ok ∧ x_1 (x + ε) (y + ε) = D} μ {y_1 | y_1 ∈ G.Ok ∧ y_1 (x + ε) (y + ε) = D} μ (fun g ω => …) fun x x_1 => 1
  set A := {g ∈ G.Ok | g (x + ε) (y + ε) = D}
  --> ⊢ Step {i | i.1 = p} 1 A μ A μ (fun g ω => G.side x y ε (ω.U p) (Lang.not (ω.U p)) g) fun x x_1 => 1
  let π t (l : ℕ) := (if decide (D l = D (l + 1)) = t then p else p + 1, l)
  have this {i j} t m (T : G.Tilt i j 0 μ) (o : (i + j) % 2 = 1) (k : ∀ g ∈ A, ∀ l, Free g i j l → decide (D l = D (l + 1)) = t) :
      Step (.range (π t)) 1 A μ A μ (fun g ω => G.fill i j (ω.U p ^^^ m) g) fun _ _ => 1 := by
    refine ((heat_step T (suits_fair <| coins_xor (m := m) (coins_bits (b := fun ω => pack 64 fun l => ω (π t l)) (π := π t)
      (fun _ _ => congrArg Prod.snd) (.of_finset (range 64) (fun l _ => .bit (Set.mem_range_self (f := π t) l)) fun _ _ h => Nat.eq_of_testBit_eq ?_)
      (by simp +contextual))) (Lang.not 0)).within (Set.sep_subset ..) (Set.sep_subset ..)
      fun g H _ => ⟨heat_ok H.1, (put_far (by omega)).trans H.2⟩).congr subset_rfl rfl (fun g H _ => heat_congr H.1 fun l h => ?_) (by simp)
    --> x✝¹ x✝ : Src;  h : ∀ i ∈ range 64, x✝¹ (π t i) = x✝ (π t i)
    --> ⊢ ∀ (i : ℕ), (pack 64 fun l => x✝¹ (π t l)).testBit i = (pack 64 fun l => x✝ (π t l)).testBit i
    · intro l; /-> l : ℕ  ⊢ (pack 64 fun l => x✝¹ (π t l)).testBit l = (pack 64 fun l => x✝ (π t l)).testBit l -/ by_cases e : l < 64 <;> simp [e, h]
    --> g : Cfg;  H : g ∈ {x_1 | x_1 ∈ G.Ok ∧ x_1 (x + ε) (y + ε) = D};  x✝ : Src;  l : ℕ
    --> h : l ∈ G.lanes i j (Lang.not 0) g
    --> ⊢ ((pack 64 fun l => x✝ (π t l)) ^^^ m).testBit l = (x✝.U p ^^^ m).testBit l
    · simp [lanes] at h; /-> h : l < G.w ∧ l < 64 ∧ bd g i j (↑l) false < bd g i j (↑l) true -/ simp [π, Src.testBit_U, k g H l h.2.2, h.1.trans_le G.ok.2.2.2]
  --> this : ∀ {i j : ℤ} (t : Bool) (m : ℕ), G.Tilt i j 0 μ → (i + j) % 2 = 1 → (∀ g ∈ A, ∀ (l : ℤ), Free g i j l → decide (D l = D (l + 1)) = t) → Step (Set.range (π t)) 1 A μ A μ (fun g ω => G.fill i j (ω.U p ^^^ m) g) fun x x_1 => 1
  have K := (this true 0 T (by omega) ?_).comp (this false (Lang.not 0) T' (by omega) ?_) ?_
  --> K : Step (Set.range (π true) ∪ Set.range (π false)) (1 * 1) A μ A μ (fun x_1 ω => G.fill x (y + ε) (ω.U p ^^^ Lang.not 0) (G.fill (x + ε) y (ω.U p ^^^ 0) x_1)) fun x ω => 1 * 1
  · simp only [mul_one, Nat.xor_zero, fun a => show a ^^^ Lang.not 0 = Lang.not a from Nat.eq_of_testBit_eq (by simp)] at K
    --> K : Step … 1 A μ A μ (fun x_1 ω => G.fill x (y + ε) (Lang.not (ω.U p)) (G.fill (x + ε) y (ω.U p) x_1)) fun x ω => 1
    exact {K with reads g _ := (Reads.U fun _ => rfl).map fun u => (G.side x y ε u (Lang.not u) g, 1)}
  on_goal 3 => rintro _ ⟨l, rfl⟩; /-> l : ℕ  ⊢ π true l ∉ Set.range (π false) -/ by_cases h : D l = D (l + 1) <;> simp [π, h]
  --> ⊢ ∀ g ∈ A, ∀ (l : ℤ), Free g (x + ε) y l → decide (D l = D (l + 1)) = true
  all_goals
    rintro g ⟨H, rfl⟩ l h
    rw [free_iff H (k := l) (by omega)] at h
    rcases e with rfl | rfl <;> simp [← sub_eq_add_neg] at h ⊢ <;> omega

theorem fair_step (ev : (x + y) % 2 = 0) (T : ∀ s < 5, G.Tilt (x + off 22213 s) (y + off 21322 s) 0 μ) (a) (hz : 7 ≤ z) :
    G.Keeps (block z 8) 1 μ (G.fair x y a z) := by
  simp [↓Nat.forall_lt_succ_right, off] at T
  --> T : (((G.Tilt (x + 1) y 0 μ ∧ G.Tilt (x + -1) y 0 μ) ∧ G.Tilt x (y + 1) 0 μ) ∧ G.Tilt x (y + -1) 0 μ) ∧ G.Tilt x y 0 μ
  obtain ⟨⟨⟨⟨E, W⟩, N⟩, S⟩, T⟩ := T
  --> T : G.Tilt x y 0 μ;  S : G.Tilt x (y + -1) 0 μ;  N : G.Tilt x (y + 1) 0 μ;  E : G.Tilt (x + 1) y 0 μ
  --> W : G.Tilt (x + -1) y 0 μ
  have r k (_ : k < 3) := (side_step (.inl rfl) ev E N (z - 2 * k)).seq (side_step (.inr rfl) ev W S (z - (2 * k + 1)))
  --> r : ∀ k < 3, G.Keeps ({i | i.1 = z - 2 * k} ∪ {i | i.1 = z - (2 * k + 1)}) (1 * 1) μ fun g ω => G.side x y (-1) (ω.U (z - (2 * k + 1))) (Lang.not (ω.U (z - (2 * k + 1)))) (G.side x y 1 (ω.U (z - 2 * k)) (Lang.not (ω.U (z - 2 * k))) g)
  have s k (h : k < 2) := (r k (by omega)).seq
    (heat_step T (suits_fair (.fair (S := {i | i.1 = z - 7 ∧ i.2 % 2 = k}) h fun _ _ => ⟨rfl, by omega⟩)) (a &&& Lang.not 1))
  --> s : ∀ k < 2, G.Keeps ({i | i.1 = z - 2 * k} ∪ {i | i.1 = z - (2 * k + 1)} ∪ {i | i.1 = z - 7 ∧ i.2 % 2 = k}) (1 * 1 * 1) μ fun g ω => G.heat x y (a &&& Lang.not 1) (coinDup (ω.U (z - 7) / 2 ^ k)) (G.side x y (-1) (ω.U (z - (2 * k + 1))) (Lang.not (ω.U (z - (2 * k + 1)))) (G.side x y 1 (ω.U (z - 2 * k)) (Lang.not (ω.U (z - 2 * k))) g))
  exact ((((s 0 two_pos).seq (s 1 one_lt_two)).seq (r 2 (by simp))).seq
    (heat_step T (suits_fair (coins_U (S := {i | i.1 = z - 6}) fun _ => rfl)) _)).sub (by simp [Set.subset_def]; omega) (by simp)

end

theorem not_same (w : G.Wide) (e : (x' - x).natAbs + (y' - y).natAbs = 2) : ¬ G.Same x y x' y' := fun ⟨a, b⟩ => by
  --> ⊢ False
  have this {M : ℕ} {a b : ℤ} (e : a % M = b % M) : a = b ∨ 0 < M ∧ M ≤ (b - a).natAbs := or_iff_not_imp_left.2 fun h =>
    have d := Int.natCast_dvd.1 (Int.ModEq.dvd e)
    ⟨Nat.pos_of_dvd_of_pos d (by omega), Nat.le_of_dvd (by omega) d⟩
  have _ := this a; have := this b; have := G.ok; /-> x✝ : x' = x ∨ 0 < G.M₁ ∧ G.M₁ ≤ (x - x').natAbs;  this✝ : y' = y ∨ 0 < G.M₂ ∧ G.M₂ ≤ (y - y').natAbs;  this : 2 ∣ G.M₁ ∧ 2 ∣ G.M₂ ∧ (G.p = 0 ∨ G.p = G.w) ∧ G.w ≤ 64 -/ omega

theorem fill_at {l c : ℕ} (h : l < G.w) : G.heat x y (Lang.not 0) c g x y l = bd g x y l (c.testBit l) := by
  simp [heat_at h, h.trans_le G.ok.2.2.2]

theorem refresh_even {c} (e : (x' + y') % 2 = (x + y) % 2) : G.refresh x y c g x' y' = g x' y' := by
  simp (disch := omega) only [refresh, side, fill, heat, put_far]

set_option synthInstance.maxSize 4000 in
theorem arrows_eq (H : g ∈ G.Ok) (ev : (x + y) % 2 = 0) (e : ε = 1 ∨ ε = -1) (M : Mask m (y + 1)) {l : ℕ} (hl : l + 1 < n ∧ n ≤ 64)
    {A D D' D'' K K' c : ℕ} (u v : Bool) (h : A = par n (g x y) ∧ D = par n (g (x + ε) (y + ε)) ∧ D' = par n (g (x + ε) (y - ε)) ∧
      D'' = par n (g (x - ε) (y + ε)) ∧ K = par n (g (x + ε + ε) y) ∧ K' = par n (g x (y + ε + ε)))
    (hc : c.testBit l = (((u ^^ v) || (D ^^^ m ^^^ (D ^^^ m) >>> 1).testBit l) ^^ v)) :
    ((withLine (bonds (D ^^^ m) K K' (D ^^^ D') (D' ^^^ D'')) (A ^^^ (D ^^^ m))).arrows c).testBit l =
      decide (bd g (x + ε) y l u = bd g x (y + ε) l v + y % 2) := by
  have i : l < 64 ∧ l + 1 < 64 ∧ l < n ∧ 1 + l = l + 1 ∧ l + 1 - 1 = l ∧ 1 ≤ l + 1 := by clear * - hl; omega
  have o : l + (x + (y + ε)) % 2 = l + 1 ∧ (y + ε) % 2 = 1 - y % 2 := by clear * - e ev; omega
  obtain ⟨k, a, a', b, b', p', q, q', C, f⟩ := cell₀ H (x + ε) y l l ε
  --> k a a' b b' p' q q' : ℤ;  C : Cell a a' b b' 0 p' q q'
  --> f : (∀ (c : Bool), bd g (x + ε) y (↑l) c = site a a' b b' 0 p' q q' c + k) ∧ g (x + ε + ε) y ↑l = a + k ∧ g (x + ε + ε) y (↑l + 1) = a' + k ∧ g (x + ε - ε) y ↑l = b + k ∧ g (x + ε - ε) y (↑l + 1) = b' + k ∧ g (x + ε) (y + ε) ↑l = k + 1 - y % 2 ∧ g (x + ε) (y + ε) (↑l + 1) = p' + k + 1 - y % 2 ∧ g (x + ε) (y - ε) ↑l = q + k + 1 - y % 2 ∧ g (x + ε) (y - ε) (↑l + 1) = q' + k + 1 - y % 2
  rw [add_sub_cancel_right] at f
  --> f : … ∧ g (x + ε + ε) y ↑l = a + k ∧ g (x + ε + ε) y (↑l + 1) = a' + k ∧ g x y ↑l = b + k ∧ g x y (↑l + 1) = b' + k ∧ …
  have ex (a : ℤ) : ∃ s, a = s + (k - y % 2) := ⟨_, (sub_add_cancel ..).symm⟩
  obtain ⟨⟨s, h1⟩, ⟨s', h2⟩, ⟨t, h3⟩, t', h4⟩ := And.intro (ex (g (x - ε) (y + ε) l)) <| And.intro (ex (g (x - ε) (y + ε) (l + 1))) <|
    And.intro (ex (g x (y + ε + ε) l - y % 2)) (ex (g x (y + ε + ε) (l + 1) - y % 2))
  --> s : ℤ;  h1 : g (x - ε) (y + ε) ↑l = s + (k - y % 2);  s' : ℤ
  --> h2 : g (x - ε) (y + ε) (↑l + 1) = s' + (k - y % 2);  t : ℤ
  --> h3 : g x (y + ε + ε) ↑l - y % 2 = t + (k - y % 2);  t' : ℤ
  --> h4 : g x (y + ε + ε) (↑l + 1) - y % 2 = t' + (k - y % 2)
  obtain ⟨C', f'⟩ := @cell G g H x (y + ε) l l ε (k - y % 2) 1 (p' + 1) s s' t t' b b' e o.1
    (by simp only [add_sub_cancel_right, f, o.2]; /-> ⊢ 1 = k + 1 - y % 2 - (k - y % 2) ∧ p' + 1 = p' + k + 1 - y % 2 - (k - y % 2) ∧ s = g (x - ε) (y + ε) ↑l - (k - y % 2) ∧ s' = g (x - ε) (y + ε) (↑l + 1) - (k - y % 2) ∧ t = g x (y + ε + ε) ↑l + (1 - y % 2) - 1 - (k - y % 2) ∧ t' = g x (y + ε + ε) (↑l + 1) + (1 - y % 2) - 1 - (k - y % 2) ∧ b = b + k + (1 - y % 2) - 1 - (k - y % 2) ∧ b' = b' + k + (1 - y % 2) - 1 - (k - y % 2) -/ and_intros <;> linarith only [h1, h2, h3, h4])
  --> C' : Cell 1 (p' + 1) s s' t t' b b'
  --> f' : ∀ (c : Bool), bd g x (y + ε) (↑l) c = site 1 (p' + 1) s s' t t' b b' c + (k - y % 2)
  rw [← add_sub_assoc, sub_left_inj] at h3 h4
  --> h3 : g x (y + ε + ε) ↑l = t + k;  h4 : g x (y + ε + ε) (↑l + 1) = t' + k
  simp only [withLine, bonds, Bonds.arrows, Nat.testBit_xor, Nat.testBit_and, Nat.testBit_or, Lang.testBit_not, Lang.testBit_shl, Nat.testBit_shiftRight,
    hc, i, hl, M _, h, testBit_par, Nat.cast_succ, f, f', h1, h2, h3, h4, odd_add, odd_sub, odd_mod, ← add_sub_assoc, sub_add_cancel, add_left_inj]
  obtain ⟨d1, d2, d3, d4⟩ : s ∈ [b, b + 1] ∧ s' ∈ [s, s + 1] ∧ t ∈ [0, 1] ∧ t' ∈ [t, t + 1] := by
    have := C'.2; clear * - this; simp [Up] at this ⊢; /-> this : (0 ≤ p' ∧ p' ≤ 1) ∧ (s ≤ s' ∧ s' ≤ s + 1) ∧ (t ≤ t' ∧ t' ≤ t + 1) ∧ (b ≤ b' ∧ b' ≤ b + 1) ∧ (t ≤ 1 ∧ 0 ≤ t) ∧ (t ≤ s ∧ s ≤ t + 1) ∧ (b ≤ 1 ∧ 0 ≤ b) ∧ (b ≤ s ∧ s ≤ b + 1) ∧ (t' ≤ p' + 1 ∧ p' ≤ t') ∧ (t' ≤ s' ∧ s' ≤ t' + 1) ∧ (b' ≤ p' + 1 ∧ p' ≤ b') ∧ b' ≤ s' ∧ s' ≤ b' + 1  ⊢ (s = b ∨ s = b + 1) ∧ (s' = s ∨ s' = s + 1) ∧ (t = 0 ∨ t = 1) ∧ (t' = t ∨ t' = t + 1) -/ omega
  generalize odd k = i, odd y = j
  --> i j : Bool  ⊢ (long)
  clear * - C C' d1 d2 d3 d4
  revert i j u v; revert C'; revert d4; revert t'; revert d3; revert t; revert d2; revert s'; revert d1; revert s
  exact C.elim (by decide +kernel)

set_option synthInstance.maxSize 4000 in
theorem odd_heat (H : g ∈ G.Ok) (ev : (x + y) % 2 = 0) (a c l) : odd (G.heat x y a c g x y l) = (odd (g x y l) ^^ (G.bit a l &&
    ((G.bit c l ^^ odd (g x y l - low g x y 1 l)) && arrow g x y 1 l && arrow g x y (-1) l) &&
    !(arrow g x y 1 (l - 1) || arrow g x y (-1) (l - 1)))) := by
  obtain ⟨k, a₁, a₂, b₁, b₂, p, q, q', C, f⟩ := cell₀ H x y l (l - 1) 1
  --> k a₁ a₂ b₁ b₂ p q q' : ℤ;  C : Cell a₁ a₂ b₁ b₂ 0 p q q'
  --> f : (∀ (c : Bool), bd g x y l c = site a₁ a₂ b₁ b₂ 0 p q q' c + k) ∧ g (x + 1) y (l - 1) = a₁ + k ∧ g (x + 1) y (l - 1 + 1) = a₂ + k ∧ g (x - 1) y (l - 1) = b₁ + k ∧ g (x - 1) y (l - 1 + 1) = b₂ + k ∧ g x (y + 1) (l - 1) = k + 1 - y % 2 ∧ g x (y + 1) (l - 1 + 1) = p + k + 1 - y % 2 ∧ g x (y - 1) (l - 1) = q + k + 1 - y % 2 ∧ g x (y - 1) (l - 1 + 1) = q' + k + 1 - y % 2
  obtain ⟨s, h⟩ : ∃ s, g x y l = bd g x y l s := ⟨up g x y l, by rw [bd_eq H]; /-> ⊢ g x y l = g x y l + if Free g x y l then (up g x y l).toInt - (up g x y l).toInt else 0 -/ simp⟩
  rw [sub_add_cancel] at f
  --> f : … ∧ g (x + 1) y (l - 1) = a₁ + k ∧ g (x + 1) y l = a₂ + k ∧ g (x - 1) y (l - 1) = b₁ + k ∧ g (x - 1) y l = b₂ + k ∧ g x (y + 1) (l - 1) = k + 1 - y % 2 ∧ g x (y + 1) l = p + k + 1 - y % 2 ∧ … ∧ g x (y - 1) l = q' + k + 1 - y % 2
  have d (e : Free g x y l) : g (x + 1) (y + 1) l = bd g x y l false + 1 - y % 2 := by
    clear * - H e ev
    have a := H.le₂ (x + 1) y _ l (.inl rfl); have b := H.le₂ (x + 1) (y + 1) y l (by omega)
    --> a : g (x + 1) y l ≤ g (x + 1) (y + 1) (l + (x + 1 + y) % 2 - 1) + y % 2
    --> b : g (x + 1) (y + 1) l ≤ g (x + 1) y (l + (x + 1 + (y + 1)) % 2 - 1) + (y + 1) % 2
    rw [show l + _ - 1 = l by omega] at a; rw [show l + _ = l by omega] at b
    --> a : g (x + 1) y l ≤ g (x + 1) (y + 1) l + y % 2
    --> b : g (x + 1) (y + 1) l ≤ g (x + 1) y (l - 1) + (y + 1) % 2
    rw [free_iff H (k := l - 1) (by omega)] at e; simp at e; /-> e : g (x + 1) y (l - 1) = bd g x y l false ∧ g (x - 1) y (l - 1) = bd g x y l false ∧ g (x + 1) y l = bd g x y l false + 1 ∧ g (x - 1) y l = bd g x y l false + 1 ∧ g x (y + 1) (l - 1) + y % 2 = bd g x y l false + 1 ∧ g x (y - 1) (l - 1) + y % 2 = bd g x y l false + 1 ∧ g x (y + 1) l + y % 2 = bd g x y l false + 1 ∧ g x (y - 1) l + y % 2 = bd g x y l false + 1 -/ omega
  obtain ⟨t, h'⟩ : ∃ t : Bool, g (x + 1) (y + 1) l = g x y l - t.toInt + 1 - y % 2 := by
    have := diag H x y (x + 1) (y + 1) l; clear * - this; simp; /-> this : Up (g (x + 1) (y + 1) l + y % 2 - 1) (g x y l)  ⊢ g (x + 1) (y + 1) l = g x y l + 1 - y % 2 ∨ g (x + 1) (y + 1) l = g x y l - y % 2 -/ omega
  rw [low, show g x y l - _ = t.toInt by linarith only [h']]
  --> ⊢ odd (G.heat x y a c g x y l) = (odd (g x y l) ^^ G.bit a l && ((G.bit c l ^^ odd t.toInt) && arrow g x y 1 l && arrow g x y (-1) l) && …)
  simp only [heat_line, arrow, Free, ← sub_eq_add_neg, h', h, f, sub_add_cancel,
    add_right_comm _ k, add_comm k, add_sub_right_comm _ k, add_left_inj, sub_left_inj, add_lt_add_iff_right, ← ite_add, odd_add] at d ⊢
  --> d : site a₁ a₂ b₁ b₂ 0 p q q' false < site a₁ a₂ b₁ b₂ 0 p q q' true → site a₁ a₂ b₁ b₂ 0 p q q' s - t.toInt = site a₁ a₂ b₁ b₂ 0 p q q' false
  --> ⊢ (odd (if G.bit a l = true then site a₁ a₂ b₁ b₂ 0 p q q' (G.bit c l) else site a₁ a₂ b₁ b₂ 0 p q q' s) ^^ odd k) = (odd (site a₁ a₂ b₁ b₂ 0 p q q' s) ^^ odd k ^^ G.bit a l && ((G.bit c l ^^ odd t.toInt) && decide (a₂ = p + 1) && decide (b₂ = q' + 1)) && !(decide (a₁ = 1) || decide (b₁ = q + 1)))
  generalize odd k = i, G.bit a l = j, G.bit c l = u
  --> i j u : Bool
  --> ⊢ (odd (if j = true then site a₁ a₂ b₁ b₂ 0 p q q' u else site a₁ a₂ b₁ b₂ 0 p q q' s) ^^ i) = (odd (site a₁ a₂ b₁ b₂ 0 p q q' s) ^^ i ^^ j && ((u ^^ odd t.toInt) && decide (a₂ = p + 1) && decide (b₂ = q' + 1)) && …)
  clear * - C d
  revert s t i j u
  --> ⊢ ∀ (s t : Bool), (site a₁ a₂ b₁ b₂ 0 p q q' false < site a₁ a₂ b₁ b₂ 0 p q q' true → site a₁ a₂ b₁ b₂ 0 p q q' s - t.toInt = site a₁ a₂ b₁ b₂ 0 p q q' false) → ∀ (i j u : Bool), …
  exact C.elim (by decide +kernel)

theorem bit_add_top (h : b < 2 ^ n) (t : Bool) (l) : (b + t.toNat * 2 ^ n).testBit l = if l < n then b.testBit l else l = n && t := by
  rw [add_comm, mul_comm, Nat.testBit_two_pow_mul_add _ h, Nat.testBit_bool_toNat]; congr! 3; /-> a✝ : ¬l < n  ⊢ l - n = 0 ↔ l = n -/ omega

theorem bit_one (l) : Nat.testBit 1 l = decide (l = 0) := (Nat.testBit_bool_toNat true l).trans (Bool.and_true _)

attribute [-simp] Nat.testBit_zero in
theorem heat_word (A : G.Args x y g a W m) {s t t' c u v : ℕ} (ht : ∀ l, t.testBit l = (l < G.w && arrow g x y 1 l))
    (ht' : ∀ l < G.w, t'.testBit l = arrow g x y (-1) l) (hs : ∀ l < G.w, s.testBit l = (a.testBit l && (c.testBit l ^^ odd (g x y l - low g x y 1 l))))
    (hu : u = s &&& t &&& t') (hv : v = shl (Lang.not (t ||| t')) 1) :
    (u &&& v) >>> 1 &&& 2 ^ G.w - 1 = (u &&& v) >>> 1 ∧
    par (G.w + 1) (G.heat x y (a &&& Lang.not 1) c g x y) = par (G.w + 1) (g x y) ^^^ u &&& v ∧
    par (G.w + 1) (G.heat x y (a &&& Lang.not 0) c g x y) =
      par (G.w + 1) (g x y) ^^^ (u &&& below 0 (v &&& 2 ^ G.w + 1)) * (2 ^ G.w + 1) ^^^ u &&& v := by
  obtain ⟨H, ⟨-, -, w0, w1⟩, ev, r, -, -⟩ := A
  --> H : g ∈ G.Ok;  ev : (x + y) % 2 = 0;  r : a % 2 = 1 → G.p = G.w;  w0 : 0 < G.w;  w1 : G.w < 64
  rw [Nat.mod_two_eq_one_iff_testBit_zero] at r
  --> r : a.testBit 0 = true → G.p = G.w
  obtain ⟨X, B, f, per, hu, hv⟩ : ∃ X B : ℤ → Bool, (∀ a l, odd (G.heat x y a c g x y l) = (odd (g x y l) ^^ (G.bit a l && X l && B l))) ∧
      (G.p = G.w → X G.w = X 0 ∧ B G.w = B 0) ∧ (∀ l, u.testBit l = (l < G.w && a.testBit l && X l)) ∧ ∀ l ≤ G.w, v.testBit l = (l ≠ 0 && B l) := by
    refine ⟨_, _, (odd_heat H ev · c), fun r => ?_, fun l => ?_, ?_⟩
    --> r : G.p = G.w
    --> ⊢ ((G.bit c ↑G.w ^^ odd (g x y ↑G.w - low g x y 1 ↑G.w)) && arrow g x y 1 ↑G.w && arrow g x y (-1) ↑G.w) = ((G.bit c 0 ^^ odd (g x y 0 - low g x y 1 0)) && arrow g x y 1 0 && arrow g x y (-1) 0) ∧ (!(arrow g x y 1 (↑G.w - 1) || arrow g x y (-1) (↑G.w - 1))) = !(arrow g x y 1 (0 - 1) || arrow g x y (-1) (0 - 1))
    · rw [← r, ← zero_add (G.p : ℤ), add_sub_right_comm]
      --> ⊢ ((G.bit c (0 + ↑G.p) ^^ odd (g x y (0 + ↑G.p) - low g x y 1 (0 + ↑G.p))) && arrow g x y 1 (0 + ↑G.p) && arrow g x y (-1) (0 + ↑G.p)) = … ∧ (!(arrow g x y 1 (0 - 1 + ↑G.p) || arrow g x y (-1) (0 - 1 + ↑G.p))) = …
      simp only [bit, Int.add_emod_right, arrow, low, H.per₃, add_right_comm _ (G.v : ℤ), add_sub_right_comm _ (G.v : ℤ) 1]; simp
    --> l : ℕ
    --> ⊢ u.testBit l = (decide (l < G.w) && a.testBit l && ((G.bit c ↑l ^^ odd (g x y ↑l - low g x y 1 ↑l)) && arrow g x y 1 ↑l && arrow g x y (-1) ↑l))
    · by_cases h : l < G.w <;> simp [hu, ht, ht', hs, h, bit_eq, Bool.and_assoc]
    --> ⊢ ∀ l ≤ G.w, v.testBit l = (decide (l ≠ 0) && !(arrow g x y 1 (↑l - 1) || arrow g x y (-1) (↑l - 1)))
    · rintro (_ | l) h; /-> h : 0 ≤ G.w  ⊢ v.testBit 0 = (decide (0 ≠ 0) && !(arrow g x y 1 (↑0 - 1) || arrow g x y (-1) (↑0 - 1))) -/ simp [hv]
      --> l : ℕ;  h : l + 1 ≤ G.w
      --> ⊢ v.testBit (l + 1) = (decide (l + 1 ≠ 0) && !(arrow g x y 1 (↑(l + 1) - 1) || arrow g x y (-1) (↑(l + 1) - 1)))
      simp [hv, ht, ht', show l < G.w ∧ l < 64 ∧ l + 1 < 64 by clear * - h w1; omega]
  have bw m : G.bit (a &&& m) G.w = (a &&& m).testBit 0 := by
    rcases G.ok.2.2.1 with e | e <;> simp [e, w0.ne] at r <;> simp [bit, *]
  have p := Nat.one_lt_two_pow w0.ne'
  --> p : 1 < 2 ^ G.w
  have : below 0 (v &&& 1 + 2 ^ G.w) = (v.testBit G.w).toNat := by
    rw [← Nat.or_two_pow_eq_add_of_lt p, Nat.and_or_distrib_left, show v &&& 1 = _ from v.and_two_pow 0, v.and_two_pow, hv 0 w0.le]
    --> ⊢ below 0 ((decide (0 ≠ 0) && B ↑0).toNat * 2 ^ 0 ||| (v.testBit G.w).toNat * 2 ^ G.w) = (v.testBit G.w).toNat
    cases v.testBit G.w <;> simp [below]
  rw [add_comm (2 ^ _), show u &&& below .. = (u.testBit 0 && v.testBit G.w).toNat from
    Nat.eq_of_testBit_eq (by rw [this]; rintro (_ | _) <;> simp [Nat.testBit_bool_toNat]), mul_one_add]
  --> ⊢ … ∧ … ∧ … = par (G.w + 1) (g x y) ^^^ (u.testBit 0 && v.testBit G.w).toNat + (u.testBit 0 && v.testBit G.w).toNat * 2 ^ G.w ^^^ u &&& v
  refine ⟨?_, ?_, ?_⟩ <;> refine Nat.eq_of_testBit_eq fun l => ?_
  --> l : ℕ  ⊢ ((u &&& v) >>> 1 &&& 2 ^ G.w - 1).testBit l = ((u &&& v) >>> 1).testBit l
  · simp [hu]; clear * -; /-> ⊢ 1 + l < G.w → a.testBit (1 + l) = true → X (1 + ↑l) = true → v.testBit (1 + l) = true → l < G.w -/ omega
  --> l : ℕ  ⊢ (par (G.w + 1) …).testBit l = (par (G.w + 1) (g x y) ^^^ u &&& v).testBit l
  all_goals
    simp only [Nat.testBit_xor, Nat.testBit_and, testBit_par, bit_add_top ((Bool.toNat_le _).trans_lt p), f, hu, Nat.testBit_bool_toNat]
    clear * - w0 w1 per r bw hv
    obtain h | rfl | h := lt_trichotomy l G.w
    on_goal 3 => simp [h.not_gt, h.not_ge, h.ne']
    rw [bit_eq h]; have := h.le; have := h.trans w1; rcases eq_or_ne l 0 with rfl | _
    all_goals cases e : a.testBit 0 <;> simp [bit_one, w0.ne', *] <;> ac_rfl

theorem Args.moves (A : G.Args x y g a W m) (M : G.Moves x y a g h) : G.Args x y h a (fun k => if k = 0 then par (G.w + 1) (h x y) else W k) m := by
  refine ⟨M.1, A.2, A.3, A.4, A.5, fun k i => ?_⟩
  --> k : ℕ;  i : k < 9
  --> ⊢ (if k = 0 then par (G.w + 1) (h x y) else W k) = par (G.w + 1) (h (x + off 131322042 k) (y + off 311304222 k))
  split_ifs with j
  --> j : k = 0  ⊢ par (G.w + 1) (h x y) = par (G.w + 1) (h (x + off 131322042 k) (y + off 311304222 k))
  · simp [j, off]
  --> j : ¬k = 0  ⊢ W k = par (G.w + 1) (h (x + off 131322042 k) (y + off 311304222 k))
  have := (by decide : ∀ k < 9, k ≠ 0 → (off 131322042 k).natAbs + (off 311304222 k).natAbs = 2) k i j
  --> this : (off 131322042 k).natAbs + (off 311304222 k).natAbs = 2
  exact (A.words k i).trans (congrArg _ (funext fun l => .symm (M.even (by omega) (absurd · (not_same A.wide (by omega))))))

theorem Args.arrows (A : G.Args x y g a W m) {l u : ℕ} (hl : l < G.w) (c : ℕ → ℕ) (s : ℕ) (e : s = 0 ∧ ε = 1 ∨ s = 1 ∧ ε = -1)
    {B} (hB : B = withLine (bonds (W (5 + s) ^^^ m) (W (1 + s)) (W (3 + s)) (W (5 + s) ^^^ W (7 + s)) (W 7 ^^^ W 8)) (W 0 ^^^ (W (5 + s) ^^^ m)))
    (hc : u.testBit l = (B.pick (c s) (c (s + 2))).testBit l) : (B.arrows u).testBit l = arrow (G.refresh x y c g) x y ε l := by
  have w := A.wide.2.2.2
  --> w : G.w < 64
  subst hB
  --> hc : u.testBit l = ((withLine (bonds (W (5 + s) ^^^ m) (W (1 + s)) (W (3 + s)) (W (5 + s) ^^^ W (7 + s)) (W 7 ^^^ W 8)) (W 0 ^^^ (W (5 + s) ^^^ m))).pick (c s) (c (s + 2))).testBit l
  --> ⊢ ((withLine (bonds (W (5 + s) ^^^ m) (W (1 + s)) (W (3 + s)) (W (5 + s) ^^^ W (7 + s)) (W 7 ^^^ W 8)) (W 0 ^^^ (W (5 + s) ^^^ m))).arrows u).testBit l = arrow (G.refresh x y c g) x y ε ↑l
  rw [Bonds.pick, Nat.testBit_xor, Nat.testBit_or, Nat.testBit_xor] at hc
  --> hc : u.testBit l = (((c s).testBit l ^^ (c (s + 2)).testBit l || ….r.testBit l) ^^ (c (s + 2)).testBit l)
  have k := arrows_eq A.ok A.even (e.imp (·.2) (·.2)) A.mask (n := G.w + 1) (by omega) (A := W 0) (D' := W (7 + s)) (D'' := W (8 - s))
    (K := W (1 + s)) (K' := W (3 + s)) _ _ ?_ hc
  --> k : ((withLine (bonds (W (5 + s) ^^^ m) (W (1 + s)) (W (3 + s)) (W (5 + s) ^^^ W (7 + s)) (W (7 + s) ^^^ W (8 - s))) (W 0 ^^^ (W (5 + s) ^^^ m))).arrows u).testBit l = decide (bd g (x + ε) y (↑l) ((c s).testBit l) = bd g x (y + ε) (↑l) ((c (s + 2)).testBit l) + y % 2)
  all_goals obtain ⟨rfl, rfl⟩ | ⟨rfl, rfl⟩ := e
  on_goal 2 => rw [Nat.xor_comm (W 7)]
  --> hc : u.testBit l = (((c 0).testBit l ^^ (c (0 + 2)).testBit l || (withLine (bonds (W (5 + 0) ^^^ m) (W (1 + 0)) (W (3 + 0)) (W (5 + 0) ^^^ W (7 + 0)) (W 7 ^^^ W 8)) (W 0 ^^^ (W (5 + 0) ^^^ m))).r.testBit l) ^^ (c (0 + 2)).testBit l)
  --> k : ((withLine (bonds (W (5 + 0) ^^^ m) (W (1 + 0)) (W (3 + 0)) (W (5 + 0) ^^^ W (7 + 0)) (W (7 + 0) ^^^ W (8 - 0))) (W 0 ^^^ (W (5 + 0) ^^^ m))).arrows u).testBit l = decide (bd g (x + 1) y (↑l) ((c 0).testBit l) = bd g x (y + 1) (↑l) ((c (0 + 2)).testBit l) + y % 2)
  --> ⊢ ((withLine (bonds (W (5 + 0) ^^^ m) (W (1 + 0)) (W (3 + 0)) (W (5 + 0) ^^^ W (7 + 0)) (W 7 ^^^ W 8)) (W 0 ^^^ (W (5 + 0) ^^^ m))).arrows u).testBit l = arrow (G.refresh x y c g) x y 1 ↑l
  iterate 2 refine k.trans ?_; simp (disch := omega) only [arrow, refresh, side, fill, heat_other (not_same A.wide _), fill_at hl, bd_heat]
  --> hc : u.testBit l = (((c 0).testBit l ^^ (c (0 + 2)).testBit l || (withLine (bonds (W (5 + 0) ^^^ m) (W (1 + 0)) (W (3 + 0)) (W (5 + 0) ^^^ W (7 + 0)) (W 7 ^^^ W 8)) (W 0 ^^^ (W (5 + 0) ^^^ m))).r.testBit l) ^^ (c (0 + 2)).testBit l)
  --> ⊢ W 0 = par (G.w + 1) (g x y) ∧ W (5 + 0) = par (G.w + 1) (g (x + 1) (y + 1)) ∧ W (7 + 0) = par (G.w + 1) (g (x + 1) (y - 1)) ∧ W (8 - 0) = par (G.w + 1) (g (x - 1) (y + 1)) ∧ W (1 + 0) = par (G.w + 1) (g (x + 1 + 1) y) ∧ W (3 + 0) = par (G.w + 1) (g x (y + 1 + 1))
  all_goals simp [A.words, off, add_assoc, sub_eq_add_neg]

theorem rounds_word (A : G.Args x y g a W m) {s} (hs : s = Src.cell W m (2 ^ G.w - 1)) (u v : ℕ → ℕ)
    (hc : ∀ k, ∀ l < G.w, (u k).testBit l = (s.a.pick (c k 0) (c k 2)).testBit l ∧ (v k).testBit l = (s.b.pick (c k 1) (c k 3)).testBit l) (n) :
    (Lang.fold n s fun k t => t.step (u k) (v k) (s.freeze (Lang.not a) (c k 4))).last (u n) (v n) (s.freeze (Lang.not a) (c n 4)) (2 ^ G.w + 1) =
      par (G.w + 1) (G.rounds x y a n c g x y) := by
  let st (A : ℕ) := Src.cell (fun k => if k = 0 then A else W k) m (2 ^ G.w - 1)
  let wd (h : Cfg) := par (G.w + 1) (h x y)
  have key k {h} (M : G.Moves x y a g h) := heat_word (A.moves (M.refresh (c k))) (c := c k 4)
    (s := s.freeze (Lang.not a) (c k 4) ^^^ (st (wd h)).s) (t := (st (wd h)).a.arrows (u k)) (t' := (st (wd h)).b.arrows (v k)) (fun l => by
      --> k : ℕ;  h : Cfg;  M : G.Moves x y a g h;  l : ℕ
      --> ⊢ ((st (wd h)).a.arrows (u k)).testBit l = (decide (l < G.w) && arrow (G.refresh x y (c k) h) x y 1 ↑l)
      erw [Bonds.arrows, ← Nat.and_assoc, Nat.testBit_and, Nat.testBit_two_pow_sub_one G.w, Bool.and_comm]
      by_cases hl : l < G.w
      --> hl : l < G.w  ⊢ (long)
      · subst hs; /-> hc : ∀ (k l : ℕ), l < G.w → (u k).testBit l = ((Src.cell W m (2 ^ G.w - 1)).a.pick (c k 0) (c k 2)).testBit l ∧ (v k).testBit l = ((Src.cell W m (2 ^ G.w - 1)).b.pick (c k 1) (c k 3)).testBit l  ⊢ (long) -/ exact congrArg _ ((A.moves M).arrows hl _ 0 (by simp) rfl (hc k l hl).1)
      --> hl : ¬l < G.w  ⊢ (long)
      · simp [hl])
    (fun l hl => by subst hs; exact (A.moves M).arrows hl _ 1 (by simp) rfl (hc k l hl).2) (fun l hl => by
      --> k : ℕ;  h : Cfg;  M : G.Moves x y a g h;  l : ℕ;  hl : l < G.w
      --> ⊢ (s.freeze (Lang.not a) (c k 4) ^^^ (st (wd h)).s).testBit l = (a.testBit l && ((c k 4).testBit l ^^ odd (G.refresh x y (c k) h x y ↑l - low (G.refresh x y (c k) h) x y 1 ↑l)))
      have k := hl.trans A.wide.2.2.2
      --> k : l < 64
      --> ⊢ (s.freeze (Lang.not a) (c k✝ 4) ^^^ (st (wd h)).s).testBit l = (a.testBit l && ((c k✝ 4).testBit l ^^ odd (G.refresh x y (c k✝) h x y ↑l - low (G.refresh x y (c k✝) h) x y 1 ↑l)))
      have := bit_eq hl a ▸ M.even rfl (l := l)
      --> this : (G.Same x y x y → ¬a.testBit l = true) → h x y ↑l = g x y ↑l
      rw [(M.refresh _).low (.inl rfl), refresh_even rfl]
      --> ⊢ … = (a.testBit l && ((c k✝ 4).testBit l ^^ odd (h x y ↑l - low g x y 1 ↑l)))
      cases e : a.testBit l <;> simp [e, this, k, wd, st, hs, Src.cell, Cell.freeze, low, A.words, off, A.mask l k, hl.le, odd_add, odd_sub, odd_mod]) rfl rfl
  simp only [refresh_even] at key
  obtain ⟨M, e⟩ : let h := Lang.fold n g fun k => G.round x y (a &&& Lang.not 1) (c k)
      G.Moves x y a g h ∧ Lang.fold n s (fun k t => t.step (u k) (v k) (s.freeze (Lang.not a) (c k 4))) = st (wd h) := by
    induction n with
    --> ⊢ let h := Lang.fold 0 g …; G.Moves x y a g h ∧ (Lang.fold 0 s …) = st (wd h)
    | zero => exact ⟨.refl A.ok, by simp [hs, st, wd, Src.cell, Lang.fold, A.words 0, off]⟩
    | succ k ih =>
      --> k : ℕ
      --> ih : let h := Lang.fold k g fun k => G.round x y (a &&& Lang.not 1) (c k); G.Moves x y a g h ∧ (Lang.fold k s fun k t => t.step (u k) (v k) (s.freeze (Lang.not a) (c k 4))) = st (wd h)
      --> ⊢ let h := Lang.fold (k + 1) g …; G.Moves x y a g h ∧ (Lang.fold (k + 1) s …) = st (wd h)
      obtain ⟨p, q, -⟩ := key k ih.1
      refine ⟨(ih.1.refresh _).own, .trans ?_ (congrArg st q.symm)⟩
      rw [Lang.fold, ih.2]; dsimp only [Cell.step, Cell.sides]
      generalize _ &&& shl _ 1 = ch at p ⊢
      --> ch : ℕ;  p : ch >>> 1 &&& 2 ^ G.w - 1 = ch >>> 1  ⊢ (long)
      simp [st, wd, Src.cell, Nat.shiftRight_xor_distrib, Nat.and_xor_distrib_right, p, -Nat.and_two_pow_sub_one_eq_mod]; and_intros <;> ac_rfl
  rw [e, rounds, round, (key n M).2.2]
  simp only [Cell.last, Cell.sides, wd, fun A => show (st A).s ^^^ (st A).P = A by simp [st, Src.cell]]

theorem wadd_full (h : n < 64) : wadd (2 ^ n - 1) 2 = 2 ^ n + 1 := by
  have : 0 < 2 ^ n ∧ 2 ^ n ≤ 2 ^ 63 := ⟨by simp, by gcongr <;> omega⟩
  rw [Fast.wadd_lt] <;> omega

attribute [local irreducible] Src.cell Cell.step Cell.last

theorem fair_word (A : G.Args x y g a W m) (u : ℕ → ℕ) : heatFair W m a (2 ^ G.w - 1) u = par (G.w + 1) (G.rounds x y a 2 (fairCoins u) g x y) := by
  rw [← rounds_word A rfl (fun k => u (2 * k)) (fun k => u (2 * k + 1)) fun k l h => by simp [fairCoins, Bonds.pick, h.trans A.wide.2.2.2]]
  --> ⊢ heatFair W m a (2 ^ G.w - 1) u = (Lang.fold 2 (Src.cell W m (2 ^ G.w - 1)) fun k t => t.step (u (2 * k)) (u (2 * k + 1)) ((Src.cell W m (2 ^ G.w - 1)).freeze (Lang.not a) (fairCoins u k 4))).last (u (2 * 2)) (u (2 * 2 + 1)) ((Src.cell W m (2 ^ G.w - 1)).freeze (Lang.not a) (fairCoins u 2 4)) (2 ^ G.w + 1)
  simp [heatFair, Cell.fair, Lang.fold, fairCoins, coinDup, Nat.shiftRight_eq_div_pow, wadd_full A.wide.2.2.2]

theorem forced_word (A : G.Args x y g a W m) {kind ω} {Q act j : ℕ → ℕ} {slow : ℕ → ℕ → ℕ} (hk : kind = 1 ∧ a = Lang.not 0 ∨ kind = 2 ∧ a = act 0)
    (h : ∀ k, slow (j 0) k = toss (Q (k % 5)) (z - k) ω) :
    heatForced (fun _ => Src.cell W m (2 ^ G.w - 1)) (2 ^ G.w + 1) (fun k => ω.U (z - k)) Q kind act (tryCoin coinPair) j slow =
      par (G.w + 1) (G.forced x y a z Q g ω x y) := by
  rw [Fast.heatForced_eq _ (by omega) fun k _ => ⟨h k, by unfold toss; split; /-> k : ℕ;  x✝ : k < 10;  h✝ : Q (k % 5) = 0  ⊢ ω.U (z - k) = ω.U (z - k) -/ exacts [rfl, Fast.tryCoin_eq ..]⟩,
    forced, ← rounds_word A rfl _ _ fun _ _ _ => ⟨rfl, rfl⟩]
  obtain h | h := hk <;> simp [h, Lang.fold]

end Geo
end SP.Kern

end

section -- UTest.Words



/-! Parity words, the forces, and the passage from the sample to the start of the runs. -/

namespace SP.UTest
open Finset Kern Geo _root_.Src SP.Fast
variable (C : UTest) {g h : Cfg} {j n o : ℕ} {x y : ℤ} {u : ℕ → ℕ}

noncomputable abbrev M : Heat := ⟨C.T, (utMirror C.T · C.L1 C.y0), (utHeat C.T C.x1 C.x3 C.P).bias, C.lane⟩

def Shown (u : ℕ → ℕ) (g : Cfg) : Prop := ∀ ⦃j x y⦄, C.At j x y → Shows C.w (u j) (g x y)

def Evens (u : ℕ → ℕ) (g : Cfg) : Prop := ∀ {j x y}, C.At j x y → (x + y) % 2 = 0 → u j = par (C.w + 1) (g x y)

def Agree (g h : Cfg) : Prop := ∀ x y, (x + y) % 2 = 0 → g x y = h x y

variable {C}

theorem pack_congr {f f' : ℕ → Bool} (h : ∀ l < n, f l = f' l) : pack n f = pack n f' :=
  Nat.eq_of_testBit_eq fun l => by by_cases l < n <;> simp [*]

theorem utPack_eq (n u) : utPack n u = pack n (u · % 2 = 1) := by
  induction n with
  --> ⊢ utPack 0 u = pack 0 fun x => decide (u x % 2 = 1)
  | zero => exact Nat.eq_of_testBit_eq (by simp [utPack])
  | succ n ih =>
    --> ih : utPack n u = pack n fun x => decide (u x % 2 = 1)
    --> ⊢ utPack (n + 1) u = pack (n + 1) fun x => decide (u x % 2 = 1)
    rw [utPack, sum_range_succ_comm, ← utPack, ih, Nat.shiftLeft_add_eq_or_of_lt (pack_lt ..)]
    --> ⊢ ((u n % 2) <<< n ||| pack n fun x => decide (u x % 2 = 1)) = pack (n + 1) fun x => decide (u x % 2 = 1)
    have m l : (u n % 2).testBit l = _ := (u n).testBit_mod_two_pow 1 l
    --> m : ∀ (l : ℕ), (u n % 2).testBit l = (decide (l < 1) && (u n).testBit l)
    exact Nat.eq_of_testBit_eq fun l => by simp [m, -Nat.testBit_zero]; /-> l : ℕ  ⊢ (decide (n ≤ l) && (decide (l - n = 0) && (u n).testBit (l - n)) || decide (l < n) && decide (u l % 2 = 1)) = (decide (l ≤ n) && decide (u l % 2 = 1)) -/ grind

theorem utPack_par {f : ℤ → ℤ} (h : ∀ l < n, u l % 2 = f l % 2) : utPack n u = par n f :=
  (utPack_eq ..).trans (pack_congr fun l k => by simp [odd, ← h l k]; /-> ⊢ u l % 2 = 1 ↔ ↑(u l) % 2 = 1 -/ omega)

theorem At.tilt (h : C.At j x y) : C.G.Tilt x y (C.φ (C.X j) (C.Y j)) C.wt := by
  rw [h.mod.1, h.mod.2]; /-> ⊢ C.G.Tilt x y (C.φ (x % ↑(4 * C.L1)) (y % ↑(2 * C.L2))) C.wt -/ exact tilt_ring (G := C.G) (by simp [C.pos]) C.φ

theorem force_eq (x y : ℕ) : C.φ x y = ((C.x1 * utKink C.L1 x + C.xe * utKink (2 * C.L1) x + C.x3 * utKink C.L2 y : ℕ) -
    (2 * (C.x1 + C.xe + C.x3) : ℕ)) / (2 ^ 26 : ℕ) := by
  have this (L x : ℕ) : kink L x = utKink L x - 2 := by simp only [kink, utKink]; norm_cast; /-> ⊢ (if x % (2 * L) = 0 then 2 else if x % (2 * L) = L then Int.negSucc 1 else 0) = Int.subNatNat (if x % (2 * L) = 0 then 4 else if x % (2 * L) = L then 0 else 2) 2 -/ split_ifs <;> rfl
  have _ := C.pos.2.1
  --> x✝ : 0 < C.L2
  simp only [φ, force, this]; push_cast; field_simp; /-> ⊢ (↑C.x1 * (↑(utKink C.L1 x) - 2) + ↑C.xe * (↑(utKink (2 * C.L1) x) - 2) + ↑C.x3 * (↑(utKink C.L2 y) - 2)) * 67108864 = 2 ^ 26 * (↑C.x1 * ↑(utKink C.L1 x) + ↑C.xe * ↑(utKink (2 * C.L1) x) + ↑C.x3 * ↑(utKink C.L2 y) - 2 * (↑C.x1 + ↑C.xe + ↑C.x3)) -/ ring

theorem force_le (x y) : |C.φ x y| ≤ 5 := by
  have this (L x) : |(kink L x : ℝ)| ≤ 2 := by unfold kink; /-> ⊢ |↑(if x % (2 * ↑L) = 0 then 2 else if x % (2 * ↑L) = ↑L then -2 else 0)| ≤ 2 -/ split_ifs <;> simp
  obtain ⟨a, b⟩ : 0 < C.L2 ∧ (C.x1 + C.xe + C.x3 : ℝ) ≤ 2 ^ 27 := by have := C.ok; norm_cast; /-> this : 0 < C.L1 ∧ 0 < C.y0 ∧ C.y0 < C.L2 ∧ (C.L1 + C.y0) % 2 = 0 ∧ C.v < C.w ∧ C.w < 64 ∧ 2 * C.half < 8182 ∧ 0 < C.v ∧ C.x1 + C.xe + C.x3 ≤ 2 ^ 27  ⊢ 0 < C.L2 ∧ C.x1 + C.xe + C.x3 ≤ 2 ^ 27 -/ omega
  grw [φ, force, abs_add_three, abs_mul, abs_mul, abs_mul, this, this, this]
  --> ⊢ |↑C.x1 / 2 ^ 26| * 2 + |4 * ↑C.L2 * ↑C.xe / 2 ^ 26 / (4 * ↑C.L2)| * 2 + |↑C.x3 / 2 ^ 26| * 2 ≤ 5
  simp (disch := positivity) only [abs_of_nonneg]; field_simp; /-> ⊢ ↑C.x1 + ↑C.xe + ↑C.x3 ≤ 2 ^ 25 * 5 -/ linarith

theorem utForce_eq (j) : ∃ a b : ℕ, C.φ (C.X j) (C.Y j) = (a - b) / (2 ^ 26 : ℕ) ∧ ∀ f, utForce C.T C.x1 C.xe C.x3 f j = if a = b then 0 else f a b :=
  ⟨_, _, force_eq _ _, fun f => ite_eq_right_iff.2 fun e => congrArg (fun a => if a = _ then 0 else f a _) e⟩

theorem At.biased (h : C.At j x y) : C.G.Biased x y C.wt (C.M.bias j) := by
  obtain ⟨a, b, e, f⟩ := C.utForce_eq j
  --> a b : ℕ;  e : C.φ (C.X j) (C.Y j) = (↑a - ↑b) / ↑(2 ^ 26)
  --> f : ∀ (f : ℕ → ℕ → ℕ), utForce C.T C.x1 C.xe C.x3 f j = if a = b then 0 else f a b
  refine ⟨_, h.tilt, ?_⟩
  --> ⊢ C.M.bias j = 0 ∧ C.φ (C.X j) (C.Y j) = 0 ∨ |C.φ (C.X j) (C.Y j)| ≤ 5 ∧ C.M.bias j = Numerics.prFloor (1 / (1 + Real.exp (-C.φ (C.X j) (C.Y j))) * 2 ^ 63)
  simp only [force_le, utHeat, f]
  --> ⊢ (if a = b then 0 else Numerics.prFloor (1 / (1 + Real.exp ((↑b - ↑a) / ↑(2 ^ 26))) * ↑(2 ^ 63))) = 0 ∧ C.φ (C.X j) (C.Y j) = 0 ∨ True ∧ (if a = b then 0 else Numerics.prFloor (1 / (1 + Real.exp ((↑b - ↑a) / ↑(2 ^ 26))) * ↑(2 ^ 63))) = …
  split_ifs <;> norm_num [*, ← neg_div]

theorem _root_.SP.Kern.Geo.Biased.tilt (F : Prob.Num.Facts) {G : Geo} {μ} : G.Biased x y μ 0 → G.Tilt x y 0 μ := by
  rintro ⟨φ, T, ⟨-, rfl⟩ | ⟨h, e⟩⟩
  --> T : G.Tilt x y 0 μ
  exacts [T, absurd e.symm (floor_coins F (by grw [exp_le (by grind)]; norm_num) (by grw [← Real.exp_nonneg]; simp) 0).1]

theorem lanes_eq (Hg : g ∈ C.G.Ok) (Hh : h ∈ C.G.Ok) (a : Shows C.w n (g x y)) (b : Shows C.w n (h x y)) (l) : g x y l % 2 = h x y l % 2 := by
  obtain ⟨i, k, e, -⟩ := C.exists_lane l
  --> i : ℕ;  k : i < C.w;  e : l % ↑C.w = ↑i
  have := (a i k).symm.trans (b i k)
  --> this : odd (g x y ↑i) = odd (h x y ↑i)
  rw [Tube.per_mod (Hg.per₃ x y), Tube.per_mod (Hh.per₃ x y), e]
  --> ⊢ (g x y ↑i + (l / ↑C.G.p) • ↑C.G.v) % 2 = (h x y ↑i + (l / ↑C.G.p) • ↑C.G.v) % 2
  simp only [odd, decide_eq_decide] at this; /-> this : g x y ↑i % 2 = 1 ↔ h x y ↑i % 2 = 1 -/ omega

theorem rigid (Hg : g ∈ C.G.Ok) (Hh : h ∈ C.G.Ok) (e : ∀ x y, (x + y) % 2 = 0 → ∀ l, g x y l % 2 = h x y l % 2) (x y l) (ev : (x + y) % 2 = 0) :
    g x y l - h x y l = g 0 0 0 - h 0 0 0 := by
  have c (f : ℤ → ℤ) (h : ∀ i, f (i + 1) = f i + 0) i : f i = f 0 := by simpa using Tube.of_step h i
  have d x y ε (ev : (x + y) % 2 = 0) (k : ε = 1 ∨ ε = -1) := c (fun i => g (x + i) (y + ε * i) l - h (x + i) (y + ε * i) l) fun i => by
    --> ev✝ : (x✝ + y✝) % 2 = 0;  ε : ℤ;  k : ε = 1 ∨ ε = -1;  i : ℤ
    --> ⊢ g (x + (i + 1)) (y + ε * (i + 1)) l - h (x + (i + 1)) (y + ε * (i + 1)) l = g (x + i) (y + ε * i) l - h (x + i) (y + ε * i) l + 0
    have this {g} (H : g ∈ C.G.Ok) := diag H (x + i) (y + ε * i) (x + (i + 1)) (y + ε * (i + 1)) l (by omega) (by grind)
    --> this : ∀ {g : Cfg}, g ∈ C.G.Ok → Up (g (x + (i + 1)) (y + ε * (i + 1)) l + (y + ε * i) % 2 - 1) (g (x + i) (y + ε * i) l)
    have e i := e (x + i) (y + ε * i) (by rcases k with rfl | rfl <;> omega) l
    --> e : ∀ (i : ℤ), g (x + i) (y + ε * i) l % 2 = h (x + i) (y + ε * i) l % 2
    have _ := this Hg; have := this Hh; have := e i; have := e (i + 1); /-> ev✝ : (x✝¹ + y✝) % 2 = 0;  x✝ : Up (g (x + (i + 1)) (y + ε * (i + 1)) l + (y + ε * i) % 2 - 1) (g (x + i) (y + ε * i) l);  this✝¹ : Up (h (x + (i + 1)) (y + ε * (i + 1)) l + (y + ε * i) % 2 - 1) (h (x + i) (y + ε * i) l);  this✝ : g (x + i) (y + ε * i) l % 2 = h (x + i) (y + ε * i) l % 2;  this : g (x + (i + 1)) (y + ε * (i + 1)) l % 2 = h (x + (i + 1)) (y + ε * (i + 1)) l % 2 -/ omega
  --> d : ∀ (x y ε : ℤ), (x + y) % 2 = 0 → ε = 1 ∨ ε = -1 → ∀ (i : ℤ), g (x + i) (y + ε * i) l - h (x + i) (y + ε * i) l = g (x + 0) (y + ε * 0) l - h (x + 0) (y + ε * 0) l
  have := c (fun l => g 0 0 l - h 0 0 l) (fun i => by
    --> i : ℤ  ⊢ g 0 0 (i + 1) - h 0 0 (i + 1) = g 0 0 i - h 0 0 i + 0
    have this {g} (H : g ∈ C.G.Ok) := And.intro (H.succ_le 0 0 i) (H.mono 0 0 (lt_add_one i).le)
    --> this : ∀ {g : Cfg}, g ∈ C.G.Ok → g 0 0 (i + 1) ≤ g 0 0 i + 1 ∧ g 0 0 i ≤ g 0 0 (i + 1)
    have _ := this Hg; have := this Hh; have := e 0 0 rfl i; have := e 0 0 rfl (i + 1); omega) l
  --> this : g 0 0 l - h 0 0 l = g 0 0 0 - h 0 0 0
  obtain ⟨a, b, rfl, rfl⟩ : ∃ a b, x = a + b ∧ y = a + -1 * b := ⟨(x + y) / 2, (x - y) / 2, by omega⟩
  --> ⊢ g (a + b) (a + -1 * b) l - h (a + b) (a + -1 * b) l = g 0 0 0 - h 0 0 0
  rw [d a a _ (by omega) (.inr rfl), ← this]
  --> ⊢ g (a + 0) (a + -1 * 0) l - h (a + 0) (a + -1 * 0) l = g 0 0 l - h 0 0 l
  simpa using d 0 0 1 rfl (.inl rfl) a

theorem Evens.agree (a : C.Evens u g) {u'} (b : C.Evens u' h) (e : ∀ j < C.half, u j = u' j) (Hg : g ∈ C.S) (Hh : h ∈ C.S) : Agree g h := by
  have := rigid Hg.1 Hh.1 fun x y ev => by
    --> x y : ℤ;  ev : (x + y) % 2 = 0  ⊢ ∀ (l : ℤ), g x y l % 2 = h x y l % 2
    obtain ⟨j, k⟩ := C.exists_at x y
    --> j : ℕ;  k : C.At j x y
    exact lanes_eq (n := u j) Hg.1 Hh.1 (a k ev ▸ shows_par (by simp) _) ((e j (k.parity.2.2.2.2 ev)).trans (b k ev) ▸ shows_par (by simp) _)
  --> this : ∀ (x y l : ℤ), (x + y) % 2 = 0 → g x y l - h x y l = g 0 0 0 - h 0 0 0
  exact fun x y ev => funext fun l => by linarith [this x y l ev, this C.L1 C.y0 0 (mod_cast C.ok.2.2.2.1), Hg.2.1, Hh.2.1]

theorem Shown.inj (a : C.Shown u g) {u'} (b : C.Shown u' h) (e : ∀ j < 2 * C.half, u j = u' j) (Hg : g ∈ C.Norm) (Hh : h ∈ C.Norm) : g = h := by
  have p x y l : g x y l % 2 = h x y l % 2 := (C.exists_at x y).elim fun j k => lanes_eq Hg.1 Hh.1 (a k) (e j k.1 ▸ b k) l
  have r := rigid Hg.1 Hh.1 fun x y _ => p x y
  --> r : ∀ (x y l : ℤ), (x + y) % 2 = 0 → g x y l - h x y l = g 0 0 0 - h 0 0 0
  ext x y l
  --> x y l : ℤ  ⊢ g x y l = h x y l
  have := Hg.2; have := Hh.2; have := p 0 0 0
  --> this✝¹ : g 0 0 0 / 2 = 0;  this✝ : h 0 0 0 / 2 = 0;  this : g 0 0 0 % 2 = h 0 0 0 % 2
  obtain e | e := (x + y).emod_two_eq
  --> e : (x + y) % 2 = 0
  · have := r x y l e; /-> this : g x y l - h x y l = g 0 0 0 - h 0 0 0 -/ omega
  --> e : (x + y) % 2 = 1
  have this {g} (H : g ∈ C.G.Ok) : Up (g (x + 1) y l) (g x y l) :=
    ⟨(H.le₁ _ x _ _ (by omega)).trans (H.mono _ _ (by omega)), (e ▸ H.le₁ x _ y l (.inl rfl)).trans (H.succ_le ..)⟩
  have _ := this Hg.1; have := this Hh.1; have := r (x + 1) y l (by omega); have := p x y l; /-> x✝ : Up (g (x + 1) y l) (g x y l);  this✝¹ : Up (h (x + 1) y l) (h x y l);  this✝ : g (x + 1) y l - h (x + 1) y l = g 0 0 0 - h 0 0 0;  this : g x y l % 2 = h x y l % 2 -/ omega

theorem Shown.nrm (a : C.Shown u g) : C.Shown u (nrm g) := fun _ _ _ k l h => by simp [a k l h, UTest.nrm, odd]

theorem at_mirror (o) {x y : ℕ} (h : x < 4 * C.L1) (k : y < 2 * C.L2) : C.At (utMirror C.T o x y) (sg (o / 2) x) (sg o y) :=
  at_slot (by unfold sg Same; /-> ⊢ ↑(if o / 2 % 2 = 0 then x else 4 * C.L1 - x) % ↑C.G.M₁ = (if o / 2 % 2 = 0 then ↑x else -↑x) % ↑C.G.M₁ ∧ ↑(if o % 2 = 0 then y else 2 * C.L2 - y) % ↑C.G.M₂ = (if o % 2 = 0 then ↑y else -↑y) % ↑C.G.M₂ -/ split_ifs <;> simp [h.le, k.le])

theorem Shown.sym (a : C.Shown u g) (H : g ∈ C.G.Ok) (h : n < 8 * C.w) : C.Shown (utMove C.T n u) (sym g n) := by
  refine nrm fun {j x y} k => ?_
  --> j : ℕ;  x y : ℤ;  k : C.At j x y
  --> ⊢ Shows C.w (utMove C.T n u j) (move (n % 4) (-↑(n / 8)) (↑(n / 4 % 2)) g x y)
  rw [← k.eq (move_ok H ..).1]
  --> ⊢ Shows C.w (utMove C.T n u j) (move (n % 4) (-↑(n / 8)) (↑(n / 4 % 2)) g (C.X j) (C.Y j))
  intro l hl
  --> l : ℕ;  hl : l < C.w
  --> ⊢ (utMove C.T n u j).testBit l = odd (move (n % 4) (-↑(n / 8)) (↑(n / 4 % 2)) g (C.X j) (C.Y j) ↑l)
  replace a := a (at_mirror (n % 4) (C.line_lt j).1 (C.line_lt j).2.1)
  --> a : Shows C.w (u (utMirror C.T (n % 4) (C.line j).1 (C.line j).2)) (g (sg (n % 4 / 2) ↑(C.line j).1) (sg (n % 4) ↑(C.line j).2))
  have m b l (k : l < C.w) : (ones b).testBit l = _ := mask_ones rfl l (k.trans C.ok.2.2.2.2.2.1)
  --> m : ∀ (b l : ℕ), l < C.w → (ones b).testBit l = odd ↑b
  have p : g (sg (n % 4 / 2) (C.X j)) (sg (n % 4) (C.Y j)) (l + -(n / 8 : ℕ) + C.w) = _ + C.v := H.per₃ ..
  --> p : g (sg (n % 4 / 2) (C.X j)) (sg (n % 4) (C.Y j)) (↑l + -↑(n / 8) + ↑C.w) = g (sg (n % 4 / 2) (C.X j)) (sg (n % 4) (C.Y j)) (↑l + -↑(n / 8)) + ↑C.v
  simp only [utMove, move, Nat.testBit_and, Nat.testBit_or, Nat.testBit_xor, Nat.testBit_shiftLeft, Nat.testBit_shiftRight, Nat.testBit_two_pow_sub_one, m _ l hl]
  --> ⊢ (((decide (l ≥ n / 8) && ((u (utMirror C.T (n % 4) (C.line j).1 (C.line j).2)).testBit (l - n / 8) && decide (l - n / 8 < C.w - n / 8)) || ((u (utMirror C.T (n % 4) (C.line j).1 (C.line j).2)).testBit (C.w - n / 8 + l) ^^ (ones C.v).testBit (C.w - n / 8 + l)) && decide (C.w - n / 8 + l < C.w)) ^^ odd ↑(n / 4)) && decide (l < C.w)) = odd (g (sg (n % 4 / 2) (C.X j)) (sg (n % 4) (C.Y j)) (↑l + -↑(n / 8)) + ↑(n / 4 % 2))
  generalize u _ = s, g _ _ = f at a p ⊢
  --> s : ℕ;  f : ℤ → ℤ;  a : Shows C.w s f;  p : f (↑l + -↑(n / 8) + ↑C.w) = f (↑l + -↑(n / 8)) + ↑C.v
  --> ⊢ (((decide (l ≥ n / 8) && (s.testBit (l - n / 8) && decide (l - n / 8 < C.w - n / 8)) || (s.testBit (C.w - n / 8 + l) ^^ …) && decide (C.w - n / 8 + l < C.w)) ^^ odd ↑(n / 4)) && decide (l < C.w)) = odd (f (↑l + -↑(n / 8)) + ↑(n / 4 % 2))
  by_cases c : n / 8 ≤ l
  --> c : n / 8 ≤ l
  on_goal 1 => rw [a _ (by omega), decide_eq_false (p := _ + l < _) (by omega), Bool.and_false]
  on_goal 2 => rw [a (_ + l) (by omega), m _ _ (by omega), show ((C.w - n / 8 + l : ℕ) : ℤ) = l + -(n / 8 : ℕ) + C.w by omega, p, decide_eq_false c, Bool.false_and]
  --> ⊢ (((decide (l ≥ n / 8) && (odd (f ↑(l - n / 8)) && decide (l - n / 8 < C.w - n / 8)) || false) ^^ odd ↑(n / 4)) && decide (l < C.w)) = …
  all_goals clear * - c hl h; unfold odd; grind

theorem bit_lane (l : ℤ) : ∃ i < C.w, ∃ k, l = i + C.w * k ∧ (∀ a, C.G.bit a l = a.testBit i) ∧ ∀ g ∈ C.G.Ok, ∀ x y, g x y l = g x y i + k * C.v := by
  obtain ⟨i, k, e, -⟩ := C.exists_lane l
  --> i : ℕ;  k : i < C.w;  e : l % ↑C.w = ↑i
  exact ⟨i, k, l / C.w, e ▸ (Int.emod_add_mul_ediv ..).symm, by simp [bit, e, k], fun g H x y => e ▸ Tube.per_mod (H.per₃ x y) l⟩

theorem bit_all (l) : C.G.bit (Lang.not 0) l := by
  obtain ⟨i, k, -, -, e, -⟩ := C.bit_lane l
  --> i : ℕ;  k : i < C.w;  e : ∀ (a : ℕ), C.G.bit a l = a.testBit i
  have := C.ok; simp [e]; /-> this : 0 < C.L1 ∧ 0 < C.y0 ∧ C.y0 < C.L2 ∧ (C.L1 + C.y0) % 2 = 0 ∧ C.v < C.w ∧ C.w < 64 ∧ 2 * C.half < 8182 ∧ 0 < C.v ∧ C.x1 + C.xe + C.x3 ≤ 2 ^ 27  ⊢ i < 64 -/ omega

variable (C) in
noncomputable def filled (n : ℕ) (g : Cfg) (ω : Src) : Cfg :=
  chain (fun i g ω => C.G.fill (C.X (C.half + i)) (C.Y (C.half + i)) (toss (C.M.bias (C.half + i)) (C.half + i) ω) g) ω 0 g n

theorem filled_eq (ω) (H : g ∈ C.G.Ok) (h : n ≤ C.half) : C.filled n g ω ∈ C.G.Ok ∧ Agree (C.filled n g ω) g ∧ ∀ j, C.half ≤ j → j < C.half + n →
    ∀ l < C.w, C.filled n g ω (C.X j) (C.Y j) l = bd g (C.X j) (C.Y j) l ((toss (C.M.bias j) j ω).testBit l) := by
  induction n with
  --> h : 0 ≤ C.half
  --> ⊢ C.filled 0 g ω ∈ C.G.Ok ∧ Agree (C.filled 0 g ω) g ∧ ∀ (j : ℕ), C.half ≤ j → j < C.half + 0 → ∀ l < C.w, C.filled 0 g ω (C.X j) (C.Y j) ↑l = …
  | zero => exact ⟨H, fun _ _ _ => rfl, by omega⟩
  | succ n ih =>
    --> ih : n ≤ C.half → C.filled n g ω ∈ C.G.Ok ∧ Agree (C.filled n g ω) g ∧ ∀ (j : ℕ), C.half ≤ j → j < C.half + n → ∀ l < C.w, C.filled n g ω (C.X j) (C.Y j) ↑l = bd g (C.X j) (C.Y j) (↑l) ((toss (C.M.bias j) j ω).testBit l)
    --> h : n + 1 ≤ C.half
    --> ⊢ C.filled (n + 1) g ω ∈ C.G.Ok ∧ Agree (C.filled (n + 1) g ω) g ∧ ∀ (j : ℕ), C.half ≤ j → j < C.half + (n + 1) → ∀ l < C.w, C.filled (n + 1) g ω (C.X j) (C.Y j) ↑l = …
    obtain ⟨a, b, c⟩ := ih (by omega)
    --> a : C.filled n g ω ∈ C.G.Ok;  b : Agree (C.filled n g ω) g
    --> c : ∀ (j : ℕ), C.half ≤ j → j < C.half + n → ∀ l < C.w, C.filled n g ω (C.X j) (C.Y j) ↑l = bd g (C.X j) (C.Y j) (↑l) ((toss (C.M.bias j) j ω).testBit l)
    have k := @at_line C (C.half + n) (by omega)
    --> k : C.At (C.half + n) (C.X (C.half + n)) (C.Y (C.half + n))
    have := k.parity.2.2.2
    --> this : C.half + n < C.half ↔ (C.X (C.half + n) + C.Y (C.half + n)) % 2 = 0
    refine ⟨heat_ok a, fun x y e => (put_far (by omega)).trans (b x y e), fun j h1 h2 l hl => ?_⟩
    --> j : ℕ;  h1 : C.half ≤ j;  h2 : j < C.half + (n + 1);  l : ℕ;  hl : l < C.w
    obtain rfl | e := eq_or_ne j (C.half + n)
    --> h1 : C.half ≤ C.half + n;  h2 : C.half + n < C.half + (n + 1)
    --> ⊢ C.filled (n + 1) g ω (C.X (C.half + n)) (C.Y (C.half + n)) ↑l = bd g (C.X (C.half + n)) (C.Y (C.half + n)) (↑l) ((toss (C.M.bias (C.half + n)) (C.half + n) ω).testBit l)
    · exact (fill_at hl).trans (congrFun₂ (bd_congr fun _ _ _ => b _ _ (by omega)) ..)
    --> e : j ≠ C.half + n
    · exact (congrFun (heat_other (mt (k.same (at_line (by omega))).1 e)) _).trans (c j h1 (by omega) l hl)

theorem Evens.filled (a : C.Evens u g) (H : g ∈ C.G.Ok) (ω : Src) : C.Shown (utFill (rng ω.U ω.V) C.M u) (C.filled C.half g ω) := by
  obtain ⟨H', b, c⟩ := filled_eq ω H le_rfl
  --> H' : C.filled C.half g ω ∈ C.G.Ok;  b : Agree (C.filled C.half g ω) g
  --> c : ∀ (j : ℕ), C.half ≤ j → j < C.half + C.half → ∀ l < C.w, C.filled C.half g ω (C.X j) (C.Y j) ↑l = bd g (C.X j) (C.Y j) (↑l) ((toss (C.M.bias j) j ω).testBit l)
  intro j x y k
  --> j : ℕ;  x y : ℤ;  k : C.At j x y
  --> ⊢ Shows C.w (utFill (rng ω.U ω.V) C.M u j) (C.filled C.half g ω x y)
  rw [← k.eq H']
  --> ⊢ Shows C.w (utFill (rng ω.U ω.V) C.M u j) (C.filled C.half g ω (C.X j) (C.Y j))
  replace k := at_line k.1
  --> k : C.At j (C.X j) (C.Y j)
  have p := k.parity.2.2.2
  --> p : j < C.half ↔ (C.X j + C.Y j) % 2 = 0
  simp only [utFill]
  by_cases e : j < C.half
  --> e : j < C.half  ⊢ (long)
  · rw [if_pos e, a k (p.1 e), b _ _ (p.1 e)]; /-> ⊢ Shows C.w (par (C.w + 1) (g (C.X j) (C.Y j))) (g (C.X j) (C.Y j)) -/ exact shows_par (by simp) _
  --> e : ¬j < C.half  ⊢ (long)
  intro l hl
  --> l : ℕ;  hl : l < C.w  ⊢ (long)
  have s {j x y} (k : C.At j x y) e := a k e ▸ shows_par (le_refl (C.w + 1)) (g x y)
  --> s : ∀ {j : ℕ} {x y : ℤ}, C.At j x y → (x + y) % 2 = 0 → Shows (C.w + 1) (u j) (g x y)  ⊢ (long)
  rw [if_neg e, c j (by omega) (by linarith [k.1]) l hl]
  exact fill_word (x := C.X j) (y := C.Y j) H ⟨s (k.near 3 2) (by omega), s (k.near 1 2) (by omega), s (k.near 2 3) (by omega), s (k.near 2 1) (by omega), mask_ones rfl⟩
    (by have := C.ok; omega) _

end SP.UTest

end

section -- UTest.Extreme


/-! The top (`e = 1`) and the bottom (`e = 0`) of the pinned rings. -/

namespace SP.UTest
open Finset Kern Geo _root_.Src
variable (C : UTest) {g : Cfg} {e L p : ℕ}

def walk (e L p : ℕ) (x : ℤ) : ℤ :=
  let z := (x - if e = 1 then 0 else (p : ℤ)) % (2 * L)
  if e = 1 then (min z (2 * L - z) - p).natAbs else -min z (2 * L - z)

def cap (l : ℤ) : ℤ := C.v * l / C.w

def prof (e : ℕ) (l : ℤ) : ℤ := if e = 1 then C.cap l else C.v * (l / C.w) + max 0 (l % C.w + C.v - C.w)

def ext (e : ℕ) : Cfg := fun x y l =>
  C.prof e (l + ((x + y) % 2 + walk e (2 * C.L1) C.L1 x - walk e C.L2 C.y0 y) / 2) + (walk e C.L2 C.y0 y + y % 2 - C.y0 % 2) / 2

abbrev ox (o : ℕ) := sg (o / 2) C.L1
abbrev oy (o : ℕ) := sg o C.y0

def Rep (u : ℕ → ℕ) (g : Cfg) : Prop := C.Evens u g ∧ ∀ o < 4, g (C.ox o) (C.oy o) 0 = -u (C.half + o)

variable {C}

theorem succ_mod {M : ℤ} (h : 0 < M) (x : ℤ) : 0 ≤ x % M ∧ x % M < M ∧
    (x % M + 1 = M ∧ (x + 1) / M = x / M + 1 ∧ (x + 1) % M = 0 ∨ x % M + 1 < M ∧ (x + 1) / M = x / M ∧ (x + 1) % M = x % M + 1) := by
  have := (Int.ediv_emod_unique (a := x) h).1 ⟨rfl, rfl⟩
  --> this : x % M + M * (x / M) = x ∧ 0 ≤ x % M ∧ x % M < M
  simp only [Int.ediv_emod_unique h, mul_add]; /-> ⊢ 0 ≤ x % M ∧ x % M < M ∧ (x % M + 1 = M ∧ 0 + (M * (x / M) + M * 1) = x + 1 ∧ 0 ≤ 0 ∧ 0 < M ∨ x % M + 1 < M ∧ x % M + 1 + M * (x / M) = x + 1 ∧ 0 ≤ x % M + 1 ∧ x % M + 1 < M) -/ omega

theorem walk_spec (he : e < 2) (h : 0 < p ∧ p < L) (x) : (walk e L p x + x + p) % 2 = 0 ∧ (walk e L p (x + 1) - walk e L p x).natAbs = 1 ∧
    -L ≤ sg e (walk e L p x) ∧ sg e (walk e L p x) ≤ 0 ∧ (walk e L p x = 0 ∨
      sg e (walk e L p (x + 1) - walk e L p x) = 1 ∨ sg e (walk e L p (x - 1) - walk e L p x) = 1) := by
  obtain ⟨z, rfl⟩ : ∃ z, x = z + 1 + if e = 1 then 0 else (p : ℤ) := ⟨_, by rw [sub_add_cancel, sub_add_cancel]⟩
  have this x := succ_mod (M := 2 * L) (by omega) x
  --> this : ∀ (x : ℤ), 0 ≤ x % (2 * ↑L) ∧ x % (2 * ↑L) < 2 * ↑L ∧ (x % (2 * ↑L) + 1 = 2 * ↑L ∧ (x + 1) / (2 * ↑L) = x / (2 * ↑L) + 1 ∧ (x + 1) % (2 * ↑L) = 0 ∨ x % (2 * ↑L) + 1 < 2 * ↑L ∧ (x + 1) / (2 * ↑L) = x / (2 * ↑L) ∧ (x + 1) % (2 * ↑L) = x % (2 * ↑L) + 1)
  --> ⊢ (long)
  have a := this z; have b := this (z + 1); have c := Int.emod_emod_of_dvd (z + 1) (dvd_mul_right 2 (L : ℤ))
  --> a : 0 ≤ z % (2 * ↑L) ∧ z % (2 * ↑L) < 2 * ↑L ∧ (z % (2 * ↑L) + 1 = 2 * ↑L ∧ (z + 1) / (2 * ↑L) = z / (2 * ↑L) + 1 ∧ (z + 1) % (2 * ↑L) = 0 ∨ z % (2 * ↑L) + 1 < 2 * ↑L ∧ (z + 1) / (2 * ↑L) = z / (2 * ↑L) ∧ (z + 1) % (2 * ↑L) = z % (2 * ↑L) + 1)
  --> b : 0 ≤ (z + 1) % (2 * ↑L) ∧ (z + 1) % (2 * ↑L) < 2 * ↑L ∧ ((z + 1) % (2 * ↑L) + 1 = 2 * ↑L ∧ (z + 1 + 1) / (2 * ↑L) = (z + 1) / (2 * ↑L) + 1 ∧ (z + 1 + 1) % (2 * ↑L) = 0 ∨ (z + 1) % (2 * ↑L) + 1 < 2 * ↑L ∧ (z + 1 + 1) / (2 * ↑L) = (z + 1) / (2 * ↑L) ∧ (z + 1 + 1) % (2 * ↑L) = (z + 1) % (2 * ↑L) + 1)
  --> c : (z + 1) % (2 * ↑L) % 2 = (z + 1) % 2  ⊢ (long)
  simp only [walk, add_right_comm (z + 1) (ite ..), add_sub_right_comm (z + 1) _ 1, add_sub_cancel_right]
  generalize z % (2 * L) = i, (z + 1) % (2 * L) = j, (z + 1 + 1) % (2 * L) = k at *
  --> i j k : ℤ
  --> a : 0 ≤ i ∧ i < 2 * ↑L ∧ (i + 1 = 2 * ↑L ∧ … ∧ j = 0 ∨ i + 1 < 2 * ↑L ∧ (z + 1) / (2 * ↑L) = z / (2 * ↑L) ∧ j = i + 1)
  --> b : 0 ≤ j ∧ j < 2 * ↑L ∧ (j + 1 = 2 * ↑L ∧ … ∧ k = 0 ∨ j + 1 < 2 * ↑L ∧ … ∧ k = j + 1)
  --> c : j % 2 = (z + 1) % 2  ⊢ (long)
  replace a : 0 ≤ i ∧ (i + 1 = 2 * L ∧ j = 0 ∨ j = i + 1) ∧ (j + 1 = 2 * L ∧ k = 0 ∨ k < 2 * L ∧ k = j + 1) := by omega
  clear * - a c h he
  interval_cases e <;> simp only [sg_zero, zero_ne_one, if_true, if_false] <;> and_intros <;> grind

theorem walk_zero (h : 0 < p ∧ p < L) {x} (z : walk e L p x = 0) : ∃ o ≤ e, x % (2 * L : ℕ) = sg o p % (2 * L : ℕ) := by
  have this x := (succ_mod (M := 2 * L) (by omega) x).imp_right And.left
  --> this : ∀ (x : ℤ), 0 ≤ x % (2 * ↑L) ∧ x % (2 * ↑L) < 2 * ↑L
  simp only [walk] at z
  --> z : (if e = 1 then ↑(min ((x - if e = 1 then 0 else ↑p) % (2 * ↑L)) (2 * ↑L - (x - if e = 1 then 0 else ↑p) % (2 * ↑L)) - ↑p).natAbs else -min ((x - if e = 1 then 0 else ↑p) % (2 * ↑L)) (2 * ↑L - (x - if e = 1 then 0 else ↑p) % (2 * ↑L))) = 0
  split_ifs at z with c
  --> c : e = 1;  z : ↑(min ((x - 0) % (2 * ↑L)) (2 * ↑L - (x - 0) % (2 * ↑L)) - ↑p).natAbs = 0
  · obtain k | k : x % (2 * L) = p ∨ x % (2 * L) = 2 * L - p := by rw [sub_zero] at z; /-> z : ↑(min (x % (2 * ↑L)) (2 * ↑L - x % (2 * ↑L)) - ↑p).natAbs = 0 -/ omega
    exacts [⟨0, by simp [← k]⟩, ⟨1, c.ge, by simpa using congrArg (· % (2 * L : ℤ)) k⟩]
  --> c : ¬e = 1;  z : -min ((x - ↑p) % (2 * ↑L)) (2 * ↑L - (x - ↑p) % (2 * ↑L)) = 0
  · exact ⟨0, by simp, Int.emod_eq_emod_iff_emod_sub_eq_zero.2 (by have := this (x - p); push_cast [sg_zero]; /-> this : 0 ≤ (x - ↑p) % (2 * ↑L) ∧ (x - ↑p) % (2 * ↑L) < 2 * ↑L  ⊢ (x - ↑p) % (2 * ↑L) = 0 -/ omega)⟩

theorem le_cap {a l} : a ≤ C.cap l ↔ 0 ≤ C.v * l - C.w * a := by rw [cap, Int.le_ediv_iff_mul_le (by simp [C.pos]), sub_nonneg, mul_comm]

theorem cap_per (l k : ℤ) : C.cap (l + C.w * k) = C.cap l + k * C.v :=
  eq_of_forall_le_iff fun a => by rw [← sub_le_iff_le_add, le_cap, le_cap]; /-> ⊢ 0 ≤ ↑C.v * (l + ↑C.w * k) - ↑C.w * a ↔ 0 ≤ ↑C.v * l - ↑C.w * (a - k * ↑C.v) -/ ring_nf

theorem prof_zero : C.prof e 0 = 0 := by simp [prof, cap, C.ok.2.2.2.2.1.le]

theorem prof_per (l) : C.prof e (l + C.w) = C.prof e l + C.v := by
  unfold prof; split_ifs
  --> h✝ : e = 1  ⊢ C.cap (l + ↑C.w) = C.cap l + ↑C.v
  · simpa using cap_per l 1
  --> h✝ : ¬e = 1
  --> ⊢ ↑C.v * ((l + ↑C.w) / ↑C.w) + max 0 ((l + ↑C.w) % ↑C.w + ↑C.v - ↑C.w) = ↑C.v * (l / ↑C.w) + max 0 (l % ↑C.w + ↑C.v - ↑C.w) + ↑C.v
  · rw [Int.add_ediv_of_dvd_right dvd_rfl]; simp [C.pos.2.2.1.ne']; /-> ⊢ ↑C.v * (l / ↑C.w + 1) + max 0 (l % ↑C.w + ↑C.v - ↑C.w) = … -/ ring

theorem prof_up (e l) : Up (C.prof e l) (C.prof e (l + 1)) := by
  have := C.ok.2.2.2.2.1
  --> this : C.v < C.w
  unfold prof; split_ifs
  --> h✝ : e = 1  ⊢ Up (C.cap l) (C.cap (l + 1))
  · have this l := (@le_cap C _ l).1 le_rfl
    --> this : ∀ (l : ℤ), 0 ≤ ↑C.v * l - ↑C.w * C.cap l
    exact ⟨le_cap.2 (by linarith [this l]), sub_le_iff_le_add.1 (le_cap.2 (by linarith [this (l + 1)]))⟩
  --> h✝ : ¬e = 1
  --> ⊢ Up (↑C.v * (l / ↑C.w) + max 0 (l % ↑C.w + ↑C.v - ↑C.w)) (↑C.v * ((l + 1) / ↑C.w) + max 0 ((l + 1) % ↑C.w + ↑C.v - ↑C.w))
  · obtain ⟨a, b, ⟨c, d, f⟩ | ⟨c, d, f⟩⟩ := succ_mod (M := C.w) (by omega) l <;> simp only [d, f, mul_add, Up] <;> omega

theorem walk_step (he : e < 2) (h : 0 < p ∧ p < L) {x x'} (k : x' = x + 1 ∨ x' = x - 1) : ∃ i, Up 0 i ∧ walk e L p x' = walk e L p x + 1 - 2 * i := by
  have := (walk_spec he h x).2.1; have := (walk_spec he h x').2.1
  --> this✝ : (walk e L p (x + 1) - walk e L p x).natAbs = 1
  --> this : (walk e L p (x' + 1) - walk e L p x').natAbs = 1
  use (walk e L p x + 1 - walk e L p x') / 2
  --> ⊢ Up 0 ((walk e L p x + 1 - walk e L p x') / 2) ∧ walk e L p x' = walk e L p x + 1 - 2 * ((walk e L p x + 1 - walk e L p x') / 2)
  obtain rfl | rfl : x' = x + 1 ∨ x = x' + 1 := by omega
  --> ⊢ Up 0 ((walk e L p x + 1 - walk e L p (x + 1)) / 2) ∧ walk e L p (x + 1) = walk e L p x + 1 - 2 * ((walk e L p x + 1 - walk e L p (x + 1)) / 2)
  all_goals clear k; omega

theorem ext_x {x x' i} (k : x' = x + 1 ∨ x' = x - 1) (h : walk e (2 * C.L1) C.L1 x' = walk e (2 * C.L1) C.L1 x + 1 - 2 * i) (y l) :
    C.ext e x y l = C.ext e x' y (l + (x + y) % 2 - 1 + i) := by
  simp only [ext, h, show (x' + y) % 2 = 1 - (x + y) % 2 by omega]
  --> ⊢ C.prof e (l + ((x + y) % 2 + walk e (2 * C.L1) C.L1 x - walk e C.L2 C.y0 y) / 2) + (walk e C.L2 C.y0 y + y % 2 - ↑C.y0 % 2) / 2 = C.prof e (l + (x + y) % 2 - 1 + i + (1 - (x + y) % 2 + (walk e (2 * C.L1) C.L1 x + 1 - 2 * i) - walk e C.L2 C.y0 y) / 2) + (walk e C.L2 C.y0 y + y % 2 - ↑C.y0 % 2) / 2
  generalize (x + y) % 2 = c; clear k h; congr 2; /-> c : ℤ  ⊢ l + (c + walk e (2 * C.L1) C.L1 x - walk e C.L2 C.y0 y) / 2 = l + c - 1 + i + (1 - c + … - walk e C.L2 C.y0 y) / 2 -/ omega

theorem ext_y {y y' i} (k : y' = y + 1 ∨ y' = y - 1) (h : walk e C.L2 C.y0 y' = walk e C.L2 C.y0 y + 1 - 2 * i) (x l) :
    C.ext e x y l = C.ext e x y' (l + (x + y) % 2 - i) + (y % 2 - 1 + i) := by
  simp only [ext, h, show (x + y') % 2 = 1 - (x + y) % 2 ∧ y' % 2 = 1 - y % 2 by omega, add_assoc (C.prof ..)]
  --> ⊢ C.prof e (l + ((x + y) % 2 + walk e (2 * C.L1) C.L1 x - walk e C.L2 C.y0 y) / 2) + (walk e C.L2 C.y0 y + y % 2 - ↑C.y0 % 2) / 2 = C.prof e (l + (x + y) % 2 - i + (1 - (x + y) % 2 + walk e (2 * C.L1) C.L1 x - (walk e C.L2 C.y0 y + 1 - 2 * i)) / 2) + ((walk e C.L2 C.y0 y + 1 - 2 * i + (1 - y % 2) - ↑C.y0 % 2) / 2 + (y % 2 - 1 + i))
  generalize (x + y) % 2 = c, y % 2 = d; clear k h; congr 1; congr 1; /-> c d : ℤ  ⊢ l + (c + walk e (2 * C.L1) C.L1 x - walk e C.L2 C.y0 y) / 2 = l + c - i + (1 - c + walk e (2 * C.L1) C.L1 x - (walk e C.L2 C.y0 y + 1 - 2 * i)) / 2 -/ all_goals omega

theorem okx : 0 < C.L1 ∧ C.L1 < 2 * C.L1 := by have := C.ok.1; /-> this : 0 < C.L1 -/ omega

theorem oky : 0 < C.y0 ∧ C.y0 < C.L2 := C.ok.2.imp_right And.left

theorem ext_ok (he : e < 2) : C.ext e ∈ C.G.Ok := by
  have per L p (x : ℤ) : walk e L p (x + (2 * L : ℕ)) = walk e L p x := by simp [walk, add_sub_right_comm]
  have up x y l : Up (C.ext e x y (l - 1)) (C.ext e x y l) := by
    simpa [ext, Up, add_right_comm (C.prof ..) _ 1, sub_add_eq_add_sub] using C.prof_up e (l + _ - 1)
  refine ⟨fun _ _ _ => ?_, fun x y _ => ?_, by simp [ext, add_right_comm _ (C.w : ℤ), prof_per, add_right_comm _ (C.v : ℤ)],
    fun x x' y l k => ?_, fun x y y' l k => ?_⟩
  --> x✝² x✝¹ x✝ : ℤ  ⊢ C.ext e (x✝² + ↑C.G.M₁) x✝¹ x✝ = C.ext e x✝² x✝¹ x✝
  · simp only [ext, show 4 * C.L1 = 2 * (2 * C.L1) by ring, per]; congr 6; /-> ⊢ (x✝² + ↑(2 * (2 * C.L1)) + x✝¹) % 2 = (x✝² + x✝¹) % 2 -/ omega
  --> x y x✝ : ℤ  ⊢ C.ext e x (y + ↑C.G.M₂) x✝ = C.ext e x y x✝
  · simp only [ext, per, ← add_assoc]; /-> ⊢ C.prof e (x✝ + ((x + y + ↑(2 * C.L2)) % 2 + walk e (2 * C.L1) C.L1 x - walk e C.L2 C.y0 y) / 2) + (walk e C.L2 C.y0 y + (y + ↑(2 * C.L2)) % 2 - ↑C.y0 % 2) / 2 = C.prof e (x✝ + ((x + y) % 2 + walk e (2 * C.L1) C.L1 x - walk e C.L2 C.y0 y) / 2) + (walk e C.L2 C.y0 y + y % 2 - ↑C.y0 % 2) / 2 -/ simp
  --> x x' y l : ℤ;  k : x' = x + 1 ∨ x' = x - 1  ⊢ C.ext e x y l ≤ C.ext e x' y (l + (x + y) % 2)
  · obtain ⟨i, ⟨a, b⟩, h⟩ := walk_step he C.okx k
    --> i : ℤ;  h : walk e (2 * C.L1) C.L1 x' = walk e (2 * C.L1) C.L1 x + 1 - 2 * i;  a : 0 ≤ i
    --> b : i ≤ 0 + 1
    rw [ext_x k h]; /-> ⊢ C.ext e x' y (l + (x + y) % 2 - 1 + i) ≤ C.ext e x' y (l + (x + y) % 2) -/ interval_cases i <;> simp [(up ..).1]
  --> x y y' l : ℤ;  k : y' = y + 1 ∨ y' = y - 1
  --> ⊢ C.ext e x y l ≤ C.ext e x y' (l + (x + y) % 2 - 1) + y % 2
  · obtain ⟨i, ⟨a, b⟩, h⟩ := walk_step he C.oky k
    --> i : ℤ;  h : walk e C.L2 C.y0 y' = walk e C.L2 C.y0 y + 1 - 2 * i;  a : 0 ≤ i;  b : i ≤ 0 + 1
    rw [ext_y k h]; interval_cases i <;> simp; /-> h : walk e C.L2 C.y0 y' = walk e C.L2 C.y0 y + 1 - 2 * 0;  a : 0 ≤ 0;  b : 0 ≤ 0 + 1  ⊢ C.ext e x y' (l + (x + y) % 2) + (y % 2 - 1) ≤ C.ext e x y' (l + (x + y) % 2 - 1) + y % 2 -/ linarith [(up x y' (l + (x + y) % 2)).2]

theorem ext_le (he : e < 2) (H : g ∈ C.G.Ok) (z : ∀ o < 4, e = 1 ∨ o = 0 → ∀ l, sg e (C.prof e l - g (C.ox o) (C.oy o) l) ≤ 0) (x y l) :
    sg e (C.ext e x y l - g x y l) ≤ 0 := by
  have a := C.okx; have b := C.oky
  --> a : 0 < C.L1 ∧ C.L1 < 2 * C.L1;  b : 0 < C.y0 ∧ C.y0 < C.L2
  induction h : (walk e (2 * C.L1) C.L1 x).natAbs + (walk e C.L2 C.y0 y).natAbs using Nat.strong_induction_on generalizing x y l with | _ n ih => ?_
  --> n : ℕ
  --> ih : ∀ m < n, ∀ (x y l : ℤ), (walk e (2 * C.L1) C.L1 x).natAbs + (walk e C.L2 C.y0 y).natAbs = m → sg e (C.ext e x y l - g x y l) ≤ 0
  --> h : (walk e (2 * C.L1) C.L1 x).natAbs + (walk e C.L2 C.y0 y).natAbs = n
  have s {L p} (h : 0 < p ∧ p < L) x : walk e L p x = 0 ∨ ∃ x', (x' = x + 1 ∨ x' = x - 1) ∧ walk e L p x' = walk e L p x + 1 - 2 * e ∧
      (walk e L p x').natAbs < (walk e L p x).natAbs := by
    obtain ⟨-, -, -, a, b⟩ := walk_spec he h x
    --> a : sg e (walk e L p x) ≤ 0
    --> b : walk e L p x = 0 ∨ sg e (walk e L p (x + 1) - walk e L p x) = 1 ∨ sg e (walk e L p (x - 1) - walk e L p x) = 1
    refine or_iff_not_imp_left.2 fun z => (b.resolve_left z).elim (fun b => ⟨_, .inl rfl, ?_⟩) fun b => ⟨_, .inr rfl, ?_⟩
    --> z : ¬walk e L p x = 0;  b : sg e (walk e L p (x + 1) - walk e L p x) = 1
    --> ⊢ walk e L p (x + 1) = walk e L p x + 1 - 2 * ↑e ∧ (walk e L p (x + 1)).natAbs < (walk e L p x).natAbs
    all_goals clear * - a b z he; grind [sg]
  have B := bd_le H x y l
  --> B : bd g x y l false ≤ g x y l ∧ g x y l ≤ bd g x y l true
  simp only [bd, site, max_le_iff, le_min_iff, ← min_add_add_right] at B
  --> B : ((g (x + 1) y (l + (x + y) % 2 - 1) ≤ g x y l ∧ g (x - 1) y (l + (x + y) % 2 - 1) ≤ g x y l) ∧ g x (y + 1) (l + (x + y) % 2) + y % 2 - 1 ≤ g x y l ∧ g x (y - 1) (l + (x + y) % 2) + y % 2 - 1 ≤ g x y l) ∧ (g x y l ≤ g (x + 1) y (l + (x + y) % 2) ∧ g x y l ≤ g (x - 1) y (l + (x + y) % 2)) ∧ g x y l ≤ g x (y + 1) (l + (x + y) % 2 - 1) + y % 2 - 1 + 1 ∧ g x y l ≤ g x (y - 1) (l + (x + y) % 2 - 1) + y % 2 - 1 + 1
  obtain x3 | ⟨x', k, c, d⟩ := s a x
  --> x3 : walk e (2 * C.L1) C.L1 x = 0
  obtain y3 | ⟨y', k, c, d⟩ := s b y
  --> y3 : walk e C.L2 C.y0 y = 0
  · obtain ⟨⟨i, hi, p⟩, j, hj, q⟩ := And.intro (walk_zero a x3) (walk_zero b y3)
    --> i : ℕ;  hi : i ≤ e;  p : x % ↑(2 * (2 * C.L1)) = sg i ↑C.L1 % ↑(2 * (2 * C.L1));  j : ℕ;  hj : j ≤ e
    --> q : y % ↑(2 * C.L2) = sg j ↑C.y0 % ↑(2 * C.L2)
    have s : C.G.Same (C.ox (2 * i + j)) (C.oy (2 * i + j)) x y := by
      rw [← mul_assoc] at p
      --> p : x % ↑(2 * 2 * C.L1) = sg i ↑C.L1 % ↑(2 * 2 * C.L1)
      exact ⟨by rwa [ox, show (2 * i + j) / 2 = i by clear * - hj he; omega], by simpa [sg] using q⟩
    have := s.parity
    --> this : x % 2 = C.ox (2 * i + j) % 2 ∧ y % 2 = C.oy (2 * i + j) % 2
    have k : (x + y) % 2 = 0 ∧ y % 2 = C.y0 % 2 := by clear * - this; have := C.ok.2.2.2.1; /-> this : (C.L1 + C.y0) % 2 = 0 -/ grind [sg]
    simpa [ext, x3, y3, k, s.eq H] using z (2 * i + j) (by clear * - hi hj he; omega) (by clear * - hi hj he; omega) l
  --> y' : ℤ;  k : y' = y + 1 ∨ y' = y - 1;  c : walk e C.L2 C.y0 y' = walk e C.L2 C.y0 y + 1 - 2 * ↑e
  --> d : (walk e C.L2 C.y0 y').natAbs < (walk e C.L2 C.y0 y).natAbs
  · have := ih _ (h ▸ Nat.add_lt_add_left d _) x y' (l + (x + y) % 2 - e) rfl
    --> this : sg e (C.ext e x y' (l + (x + y) % 2 - ↑e) - g x y' (l + (x + y) % 2 - ↑e)) ≤ 0
    rw [ext_y k c]; clear * - this B k he
    --> ⊢ sg e (C.ext e x y' (l + (x + y) % 2 - ↑e) + (y % 2 - 1 + ↑e) - g x y l) ≤ 0
    rcases k with rfl | rfl <;> interval_cases e <;> simp at this ⊢ <;> linarith
  --> x' : ℤ;  k : x' = x + 1 ∨ x' = x - 1
  --> c : walk e (2 * C.L1) C.L1 x' = walk e (2 * C.L1) C.L1 x + 1 - 2 * ↑e
  --> d : (walk e (2 * C.L1) C.L1 x').natAbs < (walk e (2 * C.L1) C.L1 x).natAbs
  · have := ih _ (h ▸ Nat.add_lt_add_right d _) x' y (l + (x + y) % 2 - 1 + e) rfl
    --> this : sg e (C.ext e x' y (l + (x + y) % 2 - 1 + ↑e) - g x' y (l + (x + y) % 2 - 1 + ↑e)) ≤ 0
    rw [ext_x k c]; clear * - this B k he
    --> ⊢ sg e (C.ext e x' y (l + (x + y) % 2 - 1 + ↑e) - g x y l) ≤ 0
    rcases k with rfl | rfl <;> interval_cases e <;> simp at this ⊢ <;> linarith

theorem ext_top (o l) : C.ext 1 (C.ox o) (C.oy o) l = C.cap l := by
  have this L (p : ℕ) (h : 0 < p ∧ p < L) o : walk 1 L p (sg o p) = 0 := by
    simp only [walk, if_true, sub_zero, sg]; split_ifs
    --> h✝ : o % 2 = 0  ⊢ ↑(min (↑p % (2 * ↑L)) (2 * ↑L - ↑p % (2 * ↑L)) - ↑p).natAbs = 0
    · rw [Int.emod_eq_of_lt] <;> omega
    --> h✝ : ¬o % 2 = 0  ⊢ ↑(min (-↑p % (2 * ↑L)) (2 * ↑L - -↑p % (2 * ↑L)) - ↑p).natAbs = 0
    · rw [← Int.add_emod_right, Int.emod_eq_of_lt] <;> omega
  have _ := C.ok
  --> x✝ : 0 < C.L1 ∧ 0 < C.y0 ∧ C.y0 < C.L2 ∧ (C.L1 + C.y0) % 2 = 0 ∧ C.v < C.w ∧ C.w < 64 ∧ 2 * C.half < 8182 ∧ 0 < C.v ∧ C.x1 + C.xe + C.x3 ≤ 2 ^ 27
  rw [ext, this _ _ (by omega), this _ _ (by omega)]
  --> ⊢ C.prof 1 (l + ((C.ox o + C.oy o) % 2 + 0 - 0) / 2) + (0 + C.oy o % 2 - ↑C.y0 % 2) / 2 = C.cap l
  simp [prof, show (C.ox o + C.oy o) % 2 = 0 ∧ C.oy o % 2 = C.y0 % 2 by simp only [sg]; /-> ⊢ ((if o / 2 % 2 = 0 then ↑C.L1 else -↑C.L1) + if o % 2 = 0 then ↑C.y0 else -↑C.y0) % 2 = 0 ∧ (if o % 2 = 0 then ↑C.y0 else -↑C.y0) % 2 = ↑C.y0 % 2 -/ omega]

theorem bot_le (H : g ∈ C.G.Ok) (z : g C.L1 C.y0 0 = 0) : C.ext 0 ≤ g := by
  refine fun x y l => sub_nonpos.1 (ext_le two_pos H ?_ x y l)
  --> x y l : ℤ  ⊢ ∀ o < 4, 0 = 1 ∨ o = 0 → ∀ (l : ℤ), sg 0 (C.prof 0 l - g (C.ox o) (C.oy o) l) ≤ 0
  rintro o - (⟨⟨⟩⟩ | rfl) l
  --> ⊢ sg 0 (C.prof 0 l - g (C.ox 0) (C.oy 0) l) ≤ 0
  obtain ⟨i, k, e, -⟩ := C.exists_lane l
  --> i : ℕ;  k : i < C.w;  e : l % ↑C.w = ↑i
  have a := H.mono C.L1 C.y0 i.cast_nonneg; have b := H.lip₃ C.L1 C.y0 (0 + C.w) i
  --> a : g (↑C.L1) (↑C.y0) 0 ≤ g ↑C.L1 ↑C.y0 ↑i
  --> b : |g (↑C.L1) (↑C.y0) (0 + ↑C.w) - g ↑C.L1 ↑C.y0 ↑i| ≤ |0 + ↑C.w - ↑i|
  rw [H.per₃, abs_le, abs_of_nonneg (by omega)] at b
  --> b : -(0 + ↑C.w - ↑i) ≤ g (↑C.L1) (↑C.y0) 0 + ↑C.G.v - g ↑C.L1 ↑C.y0 ↑i ∧ g (↑C.L1) (↑C.y0) 0 + ↑C.G.v - g ↑C.L1 ↑C.y0 ↑i ≤ 0 + ↑C.w - ↑i
  have c := Tube.per_mod (H.per₃ C.L1 C.y0) l
  --> c : g (↑C.L1) (↑C.y0) l = g (↑C.L1) (↑C.y0) (l % ↑C.G.p) + (l / ↑C.G.p) • ↑C.G.v
  simp only [e, smul_eq_mul] at b c
  --> b : -(0 + ↑C.w - ↑i) ≤ g (↑C.L1) (↑C.y0) 0 + ↑C.v - g ↑C.L1 ↑C.y0 ↑i ∧ g (↑C.L1) (↑C.y0) 0 + ↑C.v - g ↑C.L1 ↑C.y0 ↑i ≤ 0 + ↑C.w - ↑i
  --> c : g (↑C.L1) (↑C.y0) l = g ↑C.L1 ↑C.y0 ↑i + l / ↑C.w * ↑C.v
  simp [prof, ox, c, e, mul_comm]; /-> ⊢ l / ↑C.w * ↑C.v + max 0 (↑i + ↑C.v - ↑C.w) ≤ g ↑C.L1 ↑C.y0 ↑i + l / ↑C.w * ↑C.v -/ omega

theorem le_top (H : g ∈ C.S) : g ≤ C.ext 1 := fun x y l => by
  --> ⊢ g x y l ≤ C.ext 1 x y l
  simpa using ext_le one_lt_two H.1 (fun o h _ l => by simpa [prof] using le_cap.2 (H.2.2 o h l)) x y l

theorem ext_mem (he : e < 2) : C.ext e ∈ C.S := by
  have z : C.ext 1 C.L1 C.y0 0 = 0 := (ext_top 0 0).trans (by simp [cap])
  refine ⟨ext_ok he, ?_, fun o _ l => le_cap.1 (ext_top o l ▸ ?_)⟩ <;> interval_cases e
  --> he : 0 < 2  ⊢ C.ext 0 (↑C.L1) (↑C.y0) 0 = 0
  exacts [by simp [ext, walk, prof_zero, show (C.L1 + C.y0 : ℤ) % 2 = 0 from mod_cast C.ok.2.2.2.1], z, bot_le (ext_ok one_lt_two) z .., le_rfl]

theorem at_O (o) : C.At (C.M.O o) (C.ox o) (C.oy o) := have := C.ok; at_mirror o (by omega) (by omega)

theorem even_O (o) : (C.ox o + C.oy o) % 2 = 0 := by have := C.ok; simp only [sg]; /-> this : 0 < C.L1 ∧ 0 < C.y0 ∧ C.y0 < C.L2 ∧ (C.L1 + C.y0) % 2 = 0 ∧ C.v < C.w ∧ C.w < 64 ∧ 2 * C.half < 8182 ∧ 0 < C.v ∧ C.x1 + C.xe + C.x3 ≤ 2 ^ 27  ⊢ ((if o / 2 % 2 = 0 then ↑C.L1 else -↑C.L1) + if o % 2 = 0 then ↑C.y0 else -↑C.y0) % 2 = 0 -/ omega

theorem utWalk_eq {B : ℕ} (h : p < L ∧ L ≤ B) (x : ℕ) : utWalk B e L p x = B + walk e L p x := by
  have : (x - if e = 1 then 0 else (p : ℤ)) % (2 * L) = ((if e = 1 then x else x + 2 * L - p) % (2 * L) : ℕ) := by
    split_ifs <;> simp [show p ≤ x + 2 * L by omega, add_sub_right_comm]
  simp only [utWalk, walk, this]
  have := Nat.mod_lt (if e = 1 then x else x + 2 * L - p) (y := 2 * L) (by omega)
  --> this : (if e = 1 then x else x + 2 * L - p) % (2 * L) < 2 * L  ⊢ (long)
  generalize (_ : ℕ) % (2 * L) = z at this ⊢
  --> z : ℕ;  this : z < 2 * L
  --> ⊢ ↑(if e = 1 then B + (min z (2 * L - z) - p) + (p - min z (2 * L - z)) else B - min z (2 * L - z)) = ↑B + if e = 1 then ↑(min (↑z) (2 * ↑L - ↑z) - ↑p).natAbs else -min (↑z) (2 * ↑L - ↑z)
  split_ifs <;> omega

theorem ext_rep (he : e < 2) : C.Rep (utExtreme C.T C.y0 e) (C.ext e) := by
  have key j : ∃ f : ℕ → ℕ, utExtreme C.T C.y0 e j = (if j < C.half then utPack (C.w + 1) f else 4 * C.half * C.v + 4 * C.half / 2 - f 0) ∧ ∀ l : ℕ,
      let i := if j < C.half then j else C.M.O (j - C.half); f l = C.ext e (C.X i) (C.Y i) l + 2 * (2 * C.half * C.v + C.half) := by
    unfold utExtreme
    extract_lets B r x y b m f i
    --> B : ℕ;  r : ℕ × ℕ;  x y b m : ℕ;  f : ℕ → ℕ;  i : ℕ
    --> ⊢ ∃ f_1, ((if j < C.half then utPack (C.w + 1) fun l => f (l + m) else B * C.v + B / 2 - f m) = if j < C.half then utPack (C.w + 1) f_1 else 4 * C.half * C.v + 4 * C.half / 2 - f_1 0) ∧ ∀ (l : ℕ), ↑(f_1 l) = …
    refine ⟨fun l => f (l + m), by simp [B], fun l => ?_⟩
    --> l : ℕ  ⊢ ↑((fun l => f (l + m)) l) = C.ext e (C.X i) (C.Y i) ↑l + 2 * (2 * ↑C.half * ↑C.v + ↑C.half)
    have a := C.pos; have k := C.ok
    --> a : 0 < C.L1 ∧ 0 < C.L2 ∧ 0 < C.w ∧ 0 < C.half ∧ C.L1 ≤ C.half ∧ C.L2 ≤ C.half
    --> k : 0 < C.L1 ∧ 0 < C.y0 ∧ C.y0 < C.L2 ∧ (C.L1 + C.y0) % 2 = 0 ∧ C.v < C.w ∧ C.w < 64 ∧ 2 * C.half < 8182 ∧ 0 < C.v ∧ C.x1 + C.xe + C.x3 ≤ 2 ^ 27
    have hb : b = B + walk e C.L2 C.y0 y := utWalk_eq (by omega) y
    have ha := @utWalk_eq e (2 * C.L1) C.L1 B (by omega) x
    --> ha : ↑(utWalk B e (2 * C.L1) C.L1 x) = ↑B + walk e (2 * C.L1) C.L1 ↑x
    have s {L p} (h : 0 < p ∧ p < L) x : (walk e L p x).natAbs ≤ L := by
      obtain ⟨-, -, a, b, -⟩ := walk_spec he h x
      --> hb : ↑b✝ = ↑B + walk e C.L2 C.y0 ↑y;  a : -↑L ≤ sg e (walk e L p x);  b : sg e (walk e L p x) ≤ 0
      simp only [sg] at a b; /-> a : -↑L ≤ if e % 2 = 0 then walk e L p x else -walk e L p x;  b : (if e % 2 = 0 then walk e L p x else -walk e L p x) ≤ 0 -/ omega
    have := @s (2 * C.L1) C.L1 (by omega) x; have := @s C.L2 C.y0 (by omega) y; have := Nat.le_mul_of_pos_right B a.2.2.1
    --> this✝¹ : (walk e (2 * C.L1) C.L1 ↑x).natAbs ≤ 2 * C.L1;  this✝ : (walk e C.L2 C.y0 ↑y).natAbs ≤ C.L2
    --> this : B ≤ B * C.w
    have hf l : f l = C.prof e l + ((walk e C.L2 C.y0 y + y % 2 - C.y0 % 2) / 2 + 2 * C.half) :=
      (Nat.cast_add ..).trans (congrArg₂ _ (by simp [prof, cap, show ∀ a b : ℕ, ((a - b : ℕ) : ℤ) = max 0 (a - b : ℤ) by omega]) (by omega))
    rw [hf, show ((l + m : ℕ) : ℤ) = l + ((x + y) % 2 + walk e (2 * C.L1) C.L1 x - walk e C.L2 C.y0 y) / 2 + (B * C.w : ℕ) by omega,
      Nat.cast_mul, mul_comm (B : ℤ), Tube.per_mul prof_per, show C.X i = x from rfl, show C.Y i = y from rfl, ext]
    --> ⊢ C.prof e (↑l + ((↑x + ↑y) % 2 + walk e (2 * C.L1) C.L1 ↑x - walk e C.L2 C.y0 ↑y) / 2) + ↑B • ↑C.v + ((walk e C.L2 C.y0 ↑y + ↑y % 2 - ↑C.y0 % 2) / 2 + 2 * ↑C.half) = C.prof e (↑l + ((↑x + ↑y) % 2 + walk e (2 * C.L1) C.L1 ↑x - walk e C.L2 C.y0 ↑y) / 2) + (walk e C.L2 C.y0 ↑y + ↑y % 2 - ↑C.y0 % 2) / 2 + 2 * (2 * ↑C.half * ↑C.v + ↑C.half)
    simp only [B, smul_eq_mul]; push_cast; /-> ⊢ … + 4 * ↑C.half * ↑C.v + … = … -/ ring
  refine ⟨fun {j x y} k ev => ?_, fun o h => ?_⟩
  --> j : ℕ;  x y : ℤ;  k : C.At j x y;  ev : (x + y) % 2 = 0
  --> ⊢ utExtreme C.T C.y0 e j = par (C.w + 1) (C.ext e x y)
  · obtain ⟨f, a, b⟩ := key j
    --> f : ℕ → ℕ
    --> a : utExtreme C.T C.y0 e j = if j < C.half then utPack (C.w + 1) f else 4 * C.half * C.v + 4 * C.half / 2 - f 0
    --> b : ∀ (l : ℕ), let i := if j < C.half then j else C.M.O (j - C.half); ↑(f l) = C.ext e (C.X i) (C.Y i) ↑l + 2 * (2 * ↑C.half * ↑C.v + ↑C.half)
    simp only [if_pos (k.parity.2.2.2.2 ev), k.eq (ext_ok he)] at a b
    --> a : utExtreme C.T C.y0 e j = utPack (C.w + 1) f
    --> b : ∀ (l : ℕ), ↑(f l) = C.ext e x y ↑l + 2 * (2 * ↑C.half * ↑C.v + ↑C.half)
    exact a.trans (utPack_par (by simp [b]))
  --> o : ℕ;  h : o < 4  ⊢ C.ext e (C.ox o) (C.oy o) 0 = -↑(utExtreme C.T C.y0 e (C.half + o))
  · obtain ⟨f, a, b⟩ := key (C.half + o)
    --> f : ℕ → ℕ
    --> a : utExtreme C.T C.y0 e (C.half + o) = if C.half + o < C.half then utPack (C.w + 1) f else 4 * C.half * C.v + 4 * C.half / 2 - f 0
    --> b : ∀ (l : ℕ), let i := if C.half + o < C.half then C.half + o else C.M.O (C.half + o - C.half); ↑(f l) = C.ext e (C.X i) (C.Y i) ↑l + 2 * (2 * ↑C.half * ↑C.v + ↑C.half)
    have c := le_cap.2 ((C.ext_mem he).2.2 o h 0)
    --> c : C.ext e (sg (o / 2) ↑C.L1) (sg o ↑C.y0) 0 ≤ C.cap 0
    specialize b 0
    --> b : let i := …; ↑(f 0) = C.ext e (C.X i) (C.Y i) ↑0 + 2 * (2 * ↑C.half * ↑C.v + ↑C.half)
    simp only [if_neg (Nat.le_add_right ..).not_gt, Nat.add_sub_cancel_left, (at_O o).eq (ext_ok he)] at a b
    --> a : utExtreme C.T C.y0 e (C.half + o) = 4 * C.half * C.v + 4 * C.half / 2 - f 0
    --> b : ↑(f 0) = C.ext e (C.ox o) (C.oy o) ↑0 + 2 * (2 * ↑C.half * ↑C.v + ↑C.half)
    simp only [cap, mul_zero, Int.zero_ediv, mul_assoc, Nat.cast_zero, ox, oy] at a b c ⊢
    --> a : utExtreme C.T C.y0 e (C.half + o) = 4 * (C.half * C.v) + 4 * C.half / 2 - f 0
    --> b : ↑(f 0) = C.ext e (sg (o / 2) ↑C.L1) (sg o ↑C.y0) 0 + 2 * (2 * (↑C.half * ↑C.v) + ↑C.half)
    --> c : C.ext e (sg (o / 2) ↑C.L1) (sg o ↑C.y0) 0 ≤ 0
    --> ⊢ C.ext e (sg (o / 2) ↑C.L1) (sg o ↑C.y0) 0 = -↑(utExtreme C.T C.y0 e (C.half + o))
    omega

end SP.UTest

end

section -- UTest.Ceiling


/-! The step of a ceiling line. -/

namespace SP.UTest
open Finset Kern Geo _root_.Src SP.Fast
variable (C : UTest) (g : Cfg) (o L : ℕ)

abbrev lo := low g (C.ox o) (C.oy o) (-1)

abbrev Crit : Prop := L < C.w ∧ C.v * L % C.w = 0 ∧ g (C.ox o) (C.oy o) L = C.lo g o L ∧ C.lo g o L + 1 = C.cap L

def mask (t : Bool) : ℕ := pack C.w fun l => C.lo g o l < C.cap l ∧ (C.v * l % C.w = 0 → l = L ∧ ¬ t) ∧ 0 < o + l

def stop (u : ℕ) : Bool := C.Crit g o L ∧ u ≤ (2 ^ 64 - 1) / (#(C.ties g 0) + 1)

noncomputable def ψ (t : Bool) : ℝ := ber (ind (C.Crit g o L) / (#(C.ties g 0) + 1)) t / #(C.ties g 0)

variable {C g o L} {h : Cfg} {a b l : ℕ} {t : Bool} {u : ℕ → ℕ}

theorem testBit_mask : (C.mask g o L t).testBit l ↔ l < C.w ∧ C.lo g o l < C.cap l ∧ (C.v * l % C.w = 0 → l = L ∧ ¬ t) ∧ 0 < o + l := by
  simp only [mask, testBit_pack, Bool.and_eq_true, decide_eq_true_eq]

theorem O_inj (ha : a < 4) (ho : o < 4) : C.M.O a = C.M.O o ↔ a = o := by
  refine ⟨fun e => ?_, congrArg _⟩
  --> e : C.M.O a = C.M.O o  ⊢ a = o
  obtain ⟨x, y⟩ := ((at_O o).same (at_O a)).2 e
  --> x : C.ox a % ↑C.G.M₁ = C.ox o % ↑C.G.M₁;  y : C.oy a % ↑C.G.M₂ = C.oy o % ↑C.G.M₂
  have this {M p a o : ℕ} (e : sg a p % M = sg o p % M) (h : 0 < p ∧ 2 * p < M) : a % 2 = o % 2 := by
    have := Int.eq_zero_of_dvd_of_natAbs_lt_natAbs (Int.ModEq.dvd e)
    --> this : (sg o ↑p - sg a ↑p).natAbs < (↑M).natAbs → sg o ↑p - sg a ↑p = 0
    simp only [sg] at this; /-> this : ((if o % 2 = 0 then ↑p else -↑p) - if a % 2 = 0 then ↑p else -↑p).natAbs < (↑M).natAbs → ((if o % 2 = 0 then ↑p else -↑p) - if a % 2 = 0 then ↑p else -↑p) = 0 -/ omega
  have _ := C.ok; have _ := this x (by simp only; omega); have := this y (by simp only; omega); /-> x✝¹ : 0 < C.L1 ∧ 0 < C.y0 ∧ C.y0 < C.L2 ∧ (C.L1 + C.y0) % 2 = 0 ∧ C.v < C.w ∧ C.w < 64 ∧ 2 * C.half < 8182 ∧ 0 < C.v ∧ C.x1 + C.xe + C.x3 ≤ 2 ^ 27;  x✝ : a / 2 % 2 = o / 2 % 2;  this : a % 2 = o % 2 -/ omega

theorem under (H : g ∈ C.S) (ho : o < 4) (l) : Up (C.lo g o l) (g (C.ox o) (C.oy o) l) ∧ g (C.ox o) (C.oy o) l ≤ C.cap l :=
  ⟨diag H.1 _ _ _ _ _, le_cap.2 (H.2.2 o ho l)⟩

theorem ties_iff (H : g ∈ C.S) : (o, l) ∈ C.ties g 0 ↔ o < 4 ∧ l < C.w ∧ C.v * l % C.w = 0 ∧ C.cap l ≤ g (C.ox o) (C.oy o) l := by
  refine mem_ties.trans (and_congr_right fun ho => and_congr_right' ?_)
  --> ho : (o, l).1 < 4
  --> ⊢ C.δ g (o, l).1 ↑(o, l).2 ≤ 0 ↔ C.v * l % C.w = 0 ∧ C.cap ↑l ≤ g (C.ox o) (C.oy o) ↑l
  have a := (under H ho l).2
  --> a : g (C.ox (o, l).1) (C.oy (o, l).1) ↑l ≤ C.cap ↑l
  have b : _ + C.w * C.cap l = _ := Int.emod_add_mul_ediv ..
  --> b : ↑C.v * ↑l % ↑C.w + ↑C.w * C.cap ↑l = ↑C.v * ↑l
  have w : (0 : ℤ) < C.w := by simp [C.pos]
  have c := Int.emod_nonneg (C.v * l) w.ne'
  --> c : 0 ≤ ↑C.v * ↑l % ↑C.w
  simp only [δ]; zify
  --> ⊢ ↑C.v * ↑l - ↑C.w * g (sg (o / 2) ↑C.L1) (sg o ↑C.y0) ↑l ≤ 0 ↔ ↑C.v * ↑l % ↑C.w = 0 ∧ C.cap ↑l ≤ g (C.ox o) (C.oy o) ↑l
  exact ⟨fun _ => by constructor <;> nlinarith, fun ⟨_, _⟩ => by nlinarith⟩

theorem ties_pos (H : g ∈ C.S) : 0 < #(C.ties g 0) := card_pos.2 ⟨0, by simp [mem_ties, C.pos, δ, H.2.1]⟩

theorem μ_nonneg : 0 ≤ C.μ g := div_nonneg wt_pos.le (by simp)

theorem moves_O {j x y l'} (k : C.At j x y) (ev : (x + y) % 2 = 0) (M : C.G.Moves x y a g h) (e : C.M.O o = j → ¬ C.G.bit a l') :
    h (C.ox o) (C.oy o) l' = g (C.ox o) (C.oy o) l' := M.even (ev ▸ even_O o) (e ∘ (k.same (at_O o)).1)

theorem moves_mask (H : g ∈ C.S) (ho : o < 4) (M : C.G.Moves (C.ox o) (C.oy o) (C.mask g o L t) g h) :
    h ∈ C.S ∧ C.mask h o L t = C.mask g o L t ∧ C.ψ h o L t = C.ψ g o L t := by
  have e a (ha : a < 4) l (k : a = o → ¬ C.G.bit (C.mask g o L t) l) := moves_O (at_O o) (even_O o) M (k ∘ (O_inj ha ho).1)
  --> e : ∀ a < 4, ∀ (l : ℤ), (a = o → ¬C.G.bit (C.mask g o L t) l = true) → h (C.ox a) (C.oy a) l = g (C.ox a) (C.oy a) l
  have low l : C.lo h o l = C.lo g o l := M.low (.inr rfl) l
  have H' : h ∈ C.S := by
    refine ⟨M.1, (e 0 four_pos 0 (by rintro rfl; simp [bit, mask, -Nat.testBit_zero])).trans H.2.1, fun a ha l => le_cap.1 ?_⟩
    --> a : ℕ;  ha : a < 4;  l : ℤ  ⊢ h (sg (a / 2) ↑C.L1) (sg a ↑C.y0) l ≤ C.cap l
    by_cases! k : a = o → ¬ C.G.bit (C.mask g o L t) l
    --> k : a = o → ¬C.G.bit (C.mask g o L t) l = true
    · exact e a ha l k ▸ (under H ha l).2
    --> k : a = o ∧ C.G.bit (C.mask g o L t) l = true
    obtain ⟨i, -, n, rfl, p, q⟩ := C.bit_lane l
    --> i : ℕ;  n : ℤ;  k : a = o ∧ C.G.bit (C.mask g o L t) (↑i + ↑C.w * n) = true
    --> p : ∀ (a : ℕ), C.G.bit a (↑i + ↑C.w * n) = a.testBit i
    --> q : ∀ g ∈ C.G.Ok, ∀ (x y : ℤ), g x y (↑i + ↑C.w * n) = g x y ↑i + n * ↑C.v
    --> ⊢ h (sg (a / 2) ↑C.L1) (sg a ↑C.y0) (↑i + ↑C.w * n) ≤ C.cap (↑i + ↑C.w * n)
    simp [p, mask, ← low] at k
    --> k : a = o ∧ i < C.w ∧ C.lo h o ↑i < C.cap ↑i ∧ (¬C.v * i % C.w = 0 ∨ i = L ∧ t = false) ∧ (0 < o ∨ 0 < i)
    rw [q h M.1, cap_per, k.1, add_le_add_iff_right]
    --> ⊢ h (sg (o / 2) ↑C.L1) (sg o ↑C.y0) ↑i ≤ C.cap ↑i
    exact (diag M.1 _ _ _ _ i (.inr rfl) (.inr rfl)).2.trans k.2.2.1
  refine ⟨H', by simp only [mask, low], ?_⟩
  --> ⊢ C.ψ h o L t = C.ψ g o L t
  have T p (k : p = (o, L) → ¬ (C.mask g o L t).testBit L) : p ∈ C.ties h 0 ↔ p ∈ C.ties g 0 := by
    obtain ⟨a, l⟩ := p
    --> a l : ℕ;  k : (a, l) = (o, L) → ¬(C.mask g o L t).testBit L = true
    --> ⊢ (a, l) ∈ C.ties h 0 ↔ (a, l) ∈ C.ties g 0
    simp only [ties_iff H, ties_iff H', and_congr_right_iff]
    --> ⊢ a < 4 → l < C.w → C.v * l % C.w = 0 → (C.cap ↑l ≤ h (C.ox a) (C.oy a) ↑l ↔ C.cap ↑l ≤ g (C.ox a) (C.oy a) ↑l)
    intro ha hl z
    --> ha : a < 4;  hl : l < C.w;  z : C.v * l % C.w = 0
    --> ⊢ C.cap ↑l ≤ h (C.ox a) (C.oy a) ↑l ↔ C.cap ↑l ≤ g (C.ox a) (C.oy a) ↑l
    rw [e a ha]; rw [bit_eq hl]; simp only [mask, testBit_pack] at k ⊢; clear * - k z; /-> k : (a, l) = (o, L) → ¬(decide (L < C.w) && decide (C.lo g o ↑L < C.cap ↑L ∧ (C.v * L % C.w = 0 → True ∧ ¬t = true) ∧ 0 < o + L)) = true  ⊢ a = o → ¬(decide (l < C.w) && decide (C.lo g o ↑l < C.cap ↑l ∧ (C.v * l % C.w = 0 → l = L ∧ ¬t = true) ∧ 0 < o + l)) = true -/ grind
  have c : #((C.ties h 0).erase (o, L)) = #((C.ties g 0).erase (o, L)) := congrArg _ (Finset.ext (by simp +contextual [T]))
  have this (s : Finset (ℕ × ℕ)) : #s = #(s.erase (o, L)) + if (o, L) ∈ s then 1 else 0 := by split_ifs <;> simp [card_erase_add_one, -card_erase_of_mem, *]
  have a := this (C.ties g 0); have b := this (C.ties h 0); have p := under H ho L; have q := under H' ho L
  --> a : #(C.ties g 0) = #((C.ties g 0).erase (o, L)) + if (o, L) ∈ C.ties g 0 then 1 else 0
  --> b : #(C.ties h 0) = #((C.ties h 0).erase (o, L)) + if (o, L) ∈ C.ties h 0 then 1 else 0
  --> p : Up (C.lo g o ↑L) (g (C.ox o) (C.oy o) ↑L) ∧ g (C.ox o) (C.oy o) ↑L ≤ C.cap ↑L
  --> q : Up (C.lo h o ↑L) (h (C.ox o) (C.oy o) ↑L) ∧ h (C.ox o) (C.oy o) ↑L ≤ C.cap ↑L
  have r (hl : L < C.w) := bit_eq (G := C.G) hl _ ▸ e o ho L
  --> r : L < C.w → (o = o → ¬(C.mask g o L t).testBit L = true) → h (C.ox o) (C.oy o) ↑L = g (C.ox o) (C.oy o) ↑L
  simp only [c, low, ties_iff H, ties_iff H', testBit_mask] at a b q r
  --> a : #(C.ties g 0) = #((C.ties g 0).erase (o, L)) + if o < 4 ∧ L < C.w ∧ C.v * L % C.w = 0 ∧ C.cap ↑L ≤ g (C.ox o) (C.oy o) ↑L then 1 else 0
  --> b : #(C.ties h 0) = #((C.ties g 0).erase (o, L)) + if o < 4 ∧ L < C.w ∧ C.v * L % C.w = 0 ∧ C.cap ↑L ≤ h (C.ox o) (C.oy o) ↑L then 1 else 0
  --> q : Up (C.lo g o ↑L) (h (C.ox o) (C.oy o) ↑L) ∧ h (C.ox o) (C.oy o) ↑L ≤ C.cap ↑L
  --> r : L < C.w → (True → ¬(L < C.w ∧ C.lo g o ↑L < C.cap ↑L ∧ (C.v * L % C.w = 0 → True ∧ ¬t = true) ∧ 0 < o + L)) → …
  have J := ties_pos H; have J' := ties_pos H'
  --> J : 0 < #(C.ties g 0);  J' : 0 < #(C.ties h 0)
  unfold ψ
  --> ⊢ ber (ind (C.Crit h o L) / (↑(#(C.ties h 0)) + 1)) t / ↑(#(C.ties h 0)) = ber (ind (C.Crit g o L) / (↑(#(C.ties g 0)) + 1)) t / ↑(#(C.ties g 0))
  obtain ⟨a, b⟩ | ⟨rfl, ⟨a, b, c⟩ | ⟨a, b, c⟩⟩ : (C.Crit h o L ↔ C.Crit g o L) ∧ #(C.ties h 0) = #(C.ties g 0) ∨ t = false ∧
      (C.Crit g o L ∧ ¬ C.Crit h o L ∧ #(C.ties h 0) = #(C.ties g 0) + 1 ∨ C.Crit h o L ∧ ¬ C.Crit g o L ∧ #(C.ties g 0) = #(C.ties h 0) + 1) := by
    simp only [Crit, low]; clear * - a b p q r ho; grind (splits := 99)
  · rw [a, b]
  --> ⊢ ber … false / ↑(#(C.ties h 0)) = ber … false / ↑(#(C.ties g 0))
  all_goals rw [eq_true a, eq_false b, c]; clear * - J J'; simp [ber]; field_simp; ring

theorem Pr_stop (H : g ∈ C.S) (p) : C.μ g * Pr (fun ω => C.stop g o L (ω.U p) = t) ≤ (1 + 1e-16) * C.ψ g o L t * C.wt g := by
  suffices Pr (fun ω => C.stop g o L (ω.U p) = t) ≤ (1 + 1e-16) * ber (ind (C.Crit g o L) / (#(C.ties g 0) + 1)) t from
    (mul_le_mul_of_nonneg_left this μ_nonneg).trans_eq (by rw [μ, ψ]; /-> this : (Pr fun ω => C.stop g o L (ω.U p) = t) ≤ (1 + 1e-16) * ber (ind (C.Crit g o L) / (↑(#(C.ties g 0)) + 1)) t  ⊢ C.wt g / ↑(#(C.ties g 0)) * ((1 + 1e-16) * ber (ind (C.Crit g o L) / (↑(#(C.ties g 0)) + 1)) t) = (1 + 1e-16) * (ber (ind (C.Crit g o L) / (↑(#(C.ties g 0)) + 1)) t / ↑(#(C.ties g 0))) * C.wt g -/ ring)
  unfold stop
  --> ⊢ (Pr fun ω => decide (C.Crit g o L ∧ ω.U p ≤ (2 ^ 64 - 1) / (#(C.ties g 0) + 1)) = t) ≤ …
  by_cases c : C.Crit g o L
  swap; /-> c : ¬C.Crit g o L -/ cases t <;> norm_num [eq_false c, ber, Pr]
  --> c : C.Crit g o L
  have a := ties_pos H
  --> a : 0 < #(C.ties g 0)
  have b : #(C.ties g 0) ≤ 256 := (card_filter_le ..).trans (by have := C.ok; simp; /-> this : 0 < C.L1 ∧ 0 < C.y0 ∧ C.y0 < C.L2 ∧ (C.L1 + C.y0) % 2 = 0 ∧ C.v < C.w ∧ C.w < 64 ∧ 2 * C.half < 8182 ∧ 0 < C.v ∧ C.x1 + C.xe + C.x3 ≤ 2 ^ 27  ⊢ 4 * C.w ≤ 256 -/ omega)
  generalize #(C.ties g 0) = J at *
  --> J : ℕ;  a : 0 < J;  b : J ≤ 256
  --> ⊢ (Pr fun ω => decide (C.Crit g o L ∧ ω.U p ≤ (2 ^ 64 - 1) / (J + 1)) = t) ≤ (1 + 1e-16) * ber (ind (C.Crit g o L) / (↑J + 1)) t
  rw [Pr, Ex_U p fun u => ind (decide (_ ∧ u ≤ _) = t), ← Nat.cast_two (R := ℝ), ← Nat.cast_pow]
  --> ⊢ (∑ u ∈ range (2 ^ 64), ind (decide (C.Crit g o L ∧ u ≤ (2 ^ 64 - 1) / (J + 1)) = t)) / ↑(2 ^ 64) ≤ …
  have n : 10 ^ 19 ≤ 2 ^ 64 := by simp
  generalize 2 ^ 64 = N at *
  --> N : ℕ;  n : 10 ^ 19 ≤ N
  --> ⊢ (∑ u ∈ range N, ind (decide (C.Crit g o L ∧ u ≤ (N - 1) / (J + 1)) = t)) / ↑N ≤ …
  obtain ⟨m, e, i, j, k⟩ : ∃ m, (∀ u, u ≤ (N - 1) / (J + 1) ↔ u < m) ∧ m ≤ N ∧ N ≤ (J + 1) * m ∧ (J + 1) * m ≤ N + 256 :=
    ⟨_, fun _ => Nat.lt_add_one_iff.symm, by
      --> ⊢ (N - 1) / (J + 1) + 1 ≤ N ∧ N ≤ (J + 1) * ((N - 1) / (J + 1) + 1) ∧ (J + 1) * ((N - 1) / (J + 1) + 1) ≤ N + 256
      have := (N - 1).div_add_mod (J + 1); have := (N - 1).mod_lt J.add_one_pos; have := (N - 1).div_le_self (J + 1); rw [mul_add]; /-> this✝¹ : (J + 1) * ((N - 1) / (J + 1)) + (N - 1) % (J + 1) = N - 1;  this✝ : (N - 1) % (J + 1) < J + 1;  this : (N - 1) / (J + 1) ≤ N - 1  ⊢ (N - 1) / (J + 1) + 1 ≤ N ∧ N ≤ (J + 1) * ((N - 1) / (J + 1)) + (J + 1) * 1 ∧ (J + 1) * ((N - 1) / (J + 1)) + (J + 1) * 1 ≤ N + 256 -/ omega⟩
  obtain ⟨r, rfl⟩ := Nat.exists_eq_add_of_le i
  --> r : ℕ;  n : 10 ^ 19 ≤ m + r;  e : ∀ (u : ℕ), u ≤ (m + r - 1) / (J + 1) ↔ u < m;  i : m ≤ m + r
  --> j : m + r ≤ (J + 1) * m;  k : (J + 1) * m ≤ m + r + 256
  --> ⊢ (∑ u ∈ range (m + r), ind (decide (C.Crit g o L ∧ u ≤ (m + r - 1) / (J + 1)) = t)) / ↑(m + r) ≤ …
  rify at n j k
  --> n : 10 ^ 19 ≤ ↑m + ↑r;  j : ↑m + ↑r ≤ (↑J + 1) * ↑m;  k : (↑J + 1) * ↑m ≤ ↑m + ↑r + 256
  simp only [eq_true c, e]
  --> ⊢ (∑ x ∈ range (m + r), ind (decide (True ∧ x < m) = t)) / ↑(m + r) ≤ (1 + 1e-16) * ber (ind True / (↑J + 1)) t
  rw [div_le_iff₀ (by push_cast; linarith), sum_range_add, sum_eq_card_nsmul (b := ind t) (by simp +contextual)]
  --> ⊢ #(range m) • ind (t = true) + ∑ x ∈ range r, ind (decide (True ∧ m + x < m) = t) ≤ … * ↑(m + r)
  cases t <;> simp [ber] <;> norm_num <;> field_simp <;> nlinarith only [n, j, k, J.cast_nonneg (α := ℝ)]

theorem ceiling_step {S c p} {K : ℕ → Cfg → Src → Cfg} (ho : o < 4) (H : ∀ a, C.G.Keeps S c C.wt (K a))
    (M : ∀ a ω, ∀ g ∈ C.G.Ok, C.G.Moves (C.ox o) (C.oy o) a g (K a g ω)) (d : ∀ i, i.1 = p → i ∉ S) :
    Step ({i | i.1 = p} ∪ S) ((1 + 1e-16) * c) C.S C.μ C.S C.μ (fun g ω => K (C.mask g o L (C.stop g o L (ω.U p))) g ω) fun _ _ => 1 := by
  have r g := (Reads.U (S := {i | i.1 = p}) fun _ => rfl).map (C.stop g o L)
  --> r : ∀ (g : Cfg), Reads {i | i.1 = p} fun ω => C.stop g o L (ω.U p)
  have m {g} (h : g ∈ C.S) t ω := moves_mask h ho (M (C.mask g o L t) ω g h.1)
  --> m : ∀ {g : Cfg}, g ∈ C.S → ∀ (t : Bool) (ω : Src), K (C.mask g o L t) g ω ∈ C.S ∧ C.mask (K (C.mask g o L t) g ω) o L t = C.mask g o L t ∧ C.ψ (K (C.mask g o L t) g ω) o L t = C.ψ g o L t
  refine ⟨fun g h => ((r g).mono Set.subset_union_left).bind (fun t ω => (K (C.mask g o L t) g ω, 1)) fun _ => ((H _).reads g h.1).mono Set.subset_union_right,
    fun g h ω => (m h ..).1, by simp, mul_nonneg (by norm_num) (H 0).pos, fun y Y s hs => ?_⟩
  --> y : Cfg;  Y : y ∈ C.S;  s : Finset Cfg;  hs : ∀ x ∈ s, x ∈ C.S
  --> ⊢ (∑ x ∈ s, C.μ x * Ex fun ω => 1 * ind (K (C.mask x o L (C.stop x o L (ω.U p))) x ω = y)) ≤ (1 + 1e-16) * c * C.μ y
  have e g (h : g ∈ s) := Ex_split ((r g).pair (.const 1)) univ (fun _ => mem_univ _) (fun t ω => ind (K (C.mask g o L t) g ω = y))
    (fun _ _ => ((H _).reads g (hs g h).1).map fun p => ind (p.1 = y)) d
  --> e : ∀ g ∈ s, (Ex fun ω => 1 * ind (K (C.mask g o L (C.stop g o L (ω.U p))) g ω = y)) = ∑ a, (Ex fun ω => 1 * ind (C.stop g o L (ω.U p) = a)) * Ex fun ω => ind (K (C.mask g o L a) g ω = y)
  rw [sum_congr rfl fun g h => by rw [e g h, mul_sum], sum_comm]
  --> ⊢ ∑ y_1, ∑ x ∈ s, C.μ x * ((Ex fun ω => 1 * ind (C.stop x o L (ω.U p) = y_1)) * Ex fun ω => ind (K (C.mask x o L y_1) x ω = y)) ≤ (1 + 1e-16) * c * C.μ y
  trans ∑ t, (1 + 1e-16) * C.ψ y o L t * (c * C.wt y)
  swap; /-> ⊢ ∑ t, (1 + 1e-16) * C.ψ y o L t * (c * C.wt y) ≤ (1 + 1e-16) * c * C.μ y -/ exact le_of_eq (by simp [ψ, μ, ber]; /-> ⊢ (1 + 1e-16) * (ind (C.Crit y o L) / (↑(#(C.ties y 0)) + 1) / ↑(#(C.ties y 0))) * (c * C.wt y) + (1 + 1e-16) * ((1 - ind (C.Crit y o L) / (↑(#(C.ties y 0)) + 1)) / ↑(#(C.ties y 0))) * (c * C.wt y) = (1 + 1e-16) * c * (C.wt y / ↑(#(C.ties y 0))) -/ ring)
  --> ⊢ … ≤ ∑ t, (1 + 1e-16) * C.ψ y o L t * (c * C.wt y)
  refine sum_le_sum fun t _ => ?_
  --> t : Bool;  x✝ : t ∈ univ
  --> ⊢ ∑ x ∈ s, C.μ x * ((Ex fun ω => 1 * ind (C.stop x o L (ω.U p) = t)) * Ex fun ω => ind (K (C.mask x o L t) x ω = y)) ≤ …
  have z := nonneg_of_mul_nonneg_left ((mul_nonneg μ_nonneg Pr_nonneg).trans (@Pr_stop C y o L t Y 0)) wt_pos
  --> z : 0 ≤ (1 + 1e-16) * C.ψ y o L t
  grw [← (H (C.mask y o L t)).le y Y.1 s fun g h => (hs g h).1]
  --> ⊢ … ≤ (1 + 1e-16) * C.ψ y o L t * ∑ x ∈ s, C.wt x * Ex fun ω => 1 * ind (K (C.mask y o L t) x ω = y)
  simp only [mul_sum, one_mul, ← mul_assoc]
  --> ⊢ (∑ x ∈ s, (C.μ x * Ex fun ω => ind (C.stop x o L (ω.U p) = t)) * …) ≤ ∑ x ∈ s, (1 + 1e-16) * C.ψ y o L t * C.wt x * Ex fun ω => ind (K (C.mask y o L t) x ω = y)
  refine sum_le_sum fun g h => ?_
  --> g : Cfg;  h : g ∈ s
  --> ⊢ ((C.μ g * Ex fun ω => ind (C.stop g o L (ω.U p) = t)) * Ex fun ω => ind (K (C.mask g o L t) g ω = y)) ≤ (1 + 1e-16) * C.ψ y o L t * C.wt g * Ex fun ω => ind (K (C.mask y o L t) g ω = y)
  by_cases! k : ∀ ω, K (C.mask g o L t) g ω ≠ y
  --> k : ∀ (ω : Src), K (C.mask g o L t) g ω ≠ y
  · simp [k]; /-> ⊢ 0 ≤ (1 + 1e-16) * C.ψ y o L t * C.wt g * Ex fun ω => ind (K (C.mask y o L t) g ω = y) -/ exact mul_nonneg (mul_nonneg z wt_pos.le) Pr_nonneg
  --> k : ∃ ω, K (C.mask g o L t) g ω = y
  obtain ⟨ω, k⟩ := k
  --> ω : Src;  k : K (C.mask g o L t) g ω = y
  obtain ⟨-, a, b⟩ := k ▸ m (hs g h) t ω
  --> a : C.mask y o L t = C.mask g o L t;  b : C.ψ y o L t = C.ψ g o L t
  exact a ▸ b ▸ mul_le_mul_of_nonneg_right (Pr_stop (hs g h) p) Pr_nonneg

theorem mask_mono (Hg : g ∈ C.S) (Hh : h ∈ C.S) (ho : o < 4) (le : g ≤ h) {u n c} :
    C.G.rounds (C.ox o) (C.oy o) (C.mask g o L (C.stop g o L u)) n c g ≤ C.G.rounds (C.ox o) (C.oy o) (C.mask h o L (C.stop h o L u)) n c h := by
  refine rounds_mono Hg.1 Hh.1 le fun l => ?_
  --> l : ℤ
  --> ⊢ (C.G.bit (C.mask g o L (C.stop g o L u)) l = true → ¬C.G.bit (C.mask h o L (C.stop h o L u)) l = true → low g (C.ox o) (C.oy o) (-1) l < h (C.ox o) (C.oy o) l) ∧ (¬C.G.bit (C.mask g o L (C.stop g o L u)) l = true → C.G.bit (C.mask h o L (C.stop h o L u)) l = true → g (C.ox o) (C.oy o) l ≤ low h (C.ox o) (C.oy o) (-1) l)
  obtain ⟨i, k, n, -, p, q⟩ := C.bit_lane l
  --> i : ℕ;  k : i < C.w;  n : ℤ;  p : ∀ (a : ℕ), C.G.bit a l = a.testBit i
  --> q : ∀ g ∈ C.G.Ok, ∀ (x y : ℤ), g x y l = g x y ↑i + n * ↑C.v
  have this N : N / (#(C.ties h 0) + 1) ≤ N / (#(C.ties g 0) + 1) := by
    gcongr; rintro ⟨o, l⟩; rw [ties_iff Hg, ties_iff Hh]; gcongr; /-> ho : o✝ < 4;  p : ∀ (a : ℕ), C.G.bit a l✝ = a.testBit i;  q : ∀ g ∈ C.G.Ok, ∀ (x y : ℤ), g x y l✝ = g x y ↑i + n * ↑C.v;  l : ℕ;  a✝¹ : l < C.w;  a✝ : C.v * l % C.w = 0  ⊢ g (C.ox o) (C.oy o) ↑l ≤ h (C.ox o) (C.oy o) ↑l -/ apply le
  have a := under Hg ho i; have b := under Hh ho i; have c := le (C.ox o) (C.oy o) i; have d := le (C.ox o + -1) (C.oy o + -1) i
  --> a : Up (C.lo g o ↑i) (g (C.ox o) (C.oy o) ↑i) ∧ g (C.ox o) (C.oy o) ↑i ≤ C.cap ↑i
  --> b : Up (C.lo h o ↑i) (h (C.ox o) (C.oy o) ↑i) ∧ h (C.ox o) (C.oy o) ↑i ≤ C.cap ↑i
  --> c : g (C.ox o) (C.oy o) ↑i ≤ h (C.ox o) (C.oy o) ↑i
  --> d : g (C.ox o + -1) (C.oy o + -1) ↑i ≤ h (C.ox o + -1) (C.oy o + -1) ↑i
  simp only [p, testBit_mask, stop, decide_eq_true_eq]
  generalize 2 ^ 64 - 1 = N
  --> N : ℕ  ⊢ (long)
  simp only [Crit, lo, low, q g Hg.1, q h Hh.1] at a b ⊢
  --> a : Up (g (C.ox o + -1) (C.oy o + -1) ↑i + C.oy o % 2 - 1) (g (C.ox o) (C.oy o) ↑i) ∧ g (C.ox o) (C.oy o) ↑i ≤ C.cap ↑i
  --> b : Up (h (C.ox o + -1) (C.oy o + -1) ↑i + C.oy o % 2 - 1) (h (C.ox o) (C.oy o) ↑i) ∧ h (C.ox o) (C.oy o) ↑i ≤ C.cap ↑i
  --> ⊢ (long)
  specialize this N
  --> this : N / (#(C.ties h 0) + 1) ≤ N / (#(C.ties g 0) + 1)  ⊢ (long)
  clear * - a b c d this; grind (splits := 99)

theorem mask_agree (e : Agree g h) {u} : C.mask g o L (C.stop g o L u) = C.mask h o L (C.stop h o L u) := by
  have : C.δ g = C.δ h := by ext; /-> x✝ : ℤ  ⊢ C.δ g x✝¹ x✝ = C.δ h x✝¹ x✝ -/ rw [δ, δ, e _ _ (even_O _)]
  refine Nat.eq_of_testBit_eq fun l => Bool.eq_iff_iff.2 ?_
  --> l : ℕ
  --> ⊢ (C.mask g o L (C.stop g o L u)).testBit l = true ↔ (C.mask h o L (C.stop h o L u)).testBit l = true
  simp only [testBit_mask, stop, decide_eq_true_eq]
  --> ⊢ l < C.w ∧ C.lo g o ↑l < C.cap ↑l ∧ (C.v * l % C.w = 0 → l = L ∧ ¬(C.Crit g o L ∧ u ≤ (2 ^ 64 - 1) / (#(C.ties g 0) + 1))) ∧ 0 < o + l ↔ l < C.w ∧ C.lo h o ↑l < C.cap ↑l ∧ (C.v * l % C.w = 0 → l = L ∧ ¬(C.Crit h o L ∧ u ≤ (2 ^ 64 - 1) / (#(C.ties h 0) + 1))) ∧ 0 < o + l
  simp only [Crit, ties, this, lo, low, e _ _ (even_O _), e (C.ox o + -1) (C.oy o + -1) (by have := C.even_O o; /-> this : (C.ox o + C.oy o) % 2 = 0  ⊢ (C.ox o + -1 + (C.oy o + -1)) % 2 = 0 -/ omega)]

theorem touch_iff {f f' : ℤ → ℤ} (p : Shows C.w a f ∧ ∀ l, Up (f l) (f (l + 1))) (q : Shows C.w b f' ∧ ∀ l, Up (f' l) (f' (l + 1))) (h : l < C.w) (d : ℕ) :
    (touching d a b).testBit l = decide (d + f' l - f' 0 ≤ f l - f 0) := by
  have this {a f} (p : Shows C.w a f ∧ ∀ l, Up (f l) (f (l + 1))) : steps a l = f l - f 0 := by
    rw [steps, natCast_card_filter]
    --> ⊢ (∑ a_1 ∈ range l, if a.testBit a_1 ≠ a.testBit (a_1 + 1) then 1 else 0) = f ↑l - f 0
    refine (sum_congr rfl fun k h => ?_).trans (sum_range_sub (f ·) l)
    --> k : ℕ;  h : k ∈ range l  ⊢ (if a.testBit k ≠ a.testBit (k + 1) then 1 else 0) = f ↑(k + 1) - f ↑k
    rw [p.1 _ (by grind), p.1 _ (by grind)]; have := p.2 k; simp [odd]; /-> this : Up (f ↑k) (f (↑k + 1))  ⊢ (if f ↑k % 2 = 1 ↔ f (↑k + 1) % 2 = 1 then 0 else 1) = f (↑k + 1) - f ↑k -/ omega
  have _ := this p; have := this q; have := C.ok
  --> x✝ : ↑(steps a l) = f ↑l - f 0;  this✝ : ↑(steps b l) = f' ↑l - f' 0
  --> this : 0 < C.L1 ∧ 0 < C.y0 ∧ C.y0 < C.L2 ∧ (C.L1 + C.y0) % 2 = 0 ∧ C.v < C.w ∧ C.w < 64 ∧ 2 * C.half < 8182 ∧ 0 < C.v ∧ C.x1 + C.xe + C.x3 ≤ 2 ^ 27
  rw [Bool.eq_iff_iff, touching_eq _ _ _ (by omega), decide_eq_true_eq]; /-> ⊢ d + steps b l ≤ steps a l ↔ ↑d + f' ↑l - f' 0 ≤ f ↑l - f 0 -/ omega

theorem Evens.line (E : C.Evens u g) (H : g ∈ C.G.Ok) (o) :
    Shows C.w (u (C.M.O o)) (g (C.ox o) (C.oy o)) ∧ ∀ l, Up (g (C.ox o) (C.oy o) l) (g (C.ox o) (C.oy o) (l + 1)) :=
  ⟨E (at_O o) (even_O o) ▸ shows_par (by simp) _, fun _ => ⟨H.mono _ _ (by simp), H.succ_le ..⟩⟩

variable (C) in
noncomputable def capWord := utPack C.w (C.v * · / C.w)

variable (C) in
noncomputable def tieWord := utPack C.w fun l => Src.below (C.v * l % C.w) 1

theorem cap_line : Shows C.w C.capWord C.cap ∧ ∀ l, Up (C.cap l) (C.cap (l + 1)) :=
  ⟨by convert shows_par le_rfl _; exact utPack_par fun _ _ => rfl, prof_up 1⟩

theorem testBit_tieWord : C.tieWord.testBit l = decide (l < C.w ∧ C.v * l % C.w = 0) := by
  simp [tieWord, utPack_eq, Src.below, apply_ite (· % 2 = 1)]

theorem cap_zero : C.cap 0 = 0 := prof_zero (e := 1)

theorem Evens.low (E : C.Evens u g) (H : g ∈ C.S) (ho : o < 4) (h : l < C.w) :
    (C.M.low u (C.M.O o)).testBit l = decide (g (C.ox o) (C.oy o) l = C.lo g o l) := by
  have a := (under H ho l).1; have b := C.even_O o
  --> a : Up (C.lo g o ↑l) (g (C.ox o) (C.oy o) ↑l);  b : (C.ox o + C.oy o) % 2 = 0
  rw [Heat.low, E (at_O o) b, @E _ (C.ox o + -1) (C.oy o + -1) ((at_O o).near 1 1) (by omega), Nat.testBit_xor, ones,
    mask_ones (C.at_O o).parity.2.1 l (h.trans C.ok.2.2.2.2.2.1)]
  --> ⊢ ((par (C.w + 1) (g (C.ox o) (C.oy o)) ^^^ par (C.w + 1) (g (C.ox o + -1) (C.oy o + -1))).testBit l ^^ odd (C.oy o)) = …
  simp only [Nat.testBit_xor, testBit_par, odd, lo, Kern.low] at a ⊢; clear * - a h; /-> a : Up (g (C.ox o + -1) (C.oy o + -1) ↑l + C.oy o % 2 - 1) (g (C.ox o) (C.oy o) ↑l)  ⊢ (decide (l < C.w + 1) && decide (g (C.ox o) (C.oy o) ↑l % 2 = 1) ^^ decide (l < C.w + 1) && decide (g (C.ox o + -1) (C.oy o + -1) ↑l % 2 = 1) ^^ decide (C.oy o % 2 = 1)) = decide (g (C.ox o) (C.oy o) ↑l = g (C.ox o + -1) (C.oy o + -1) ↑l + C.oy o % 2 - 1) -/ grind

theorem Evens.depth (E : C.Evens u g) (H : g ∈ C.S) (ho : o < 4) (h : Up (C.lo g o 0) (-u (C.half + o))) : g (C.ox o) (C.oy o) 0 = -C.M.depth u o := by
  have a := E.low H ho C.pos.2.2.1; have b := (E.line H.1 o).1 0 C.pos.2.2.1; have c := under H ho 0
  --> a : (C.M.low u (C.M.O o)).testBit 0 = decide (g (C.ox o) (C.oy o) ↑0 = C.lo g o ↑0)
  --> b : (u (C.M.O o)).testBit 0 = odd (g (C.ox o) (C.oy o) ↑0)
  --> c : Up (C.lo g o 0) (g (C.ox o) (C.oy o) 0) ∧ g (C.ox o) (C.oy o) 0 ≤ C.cap 0
  simp only [Heat.depth, Nat.testBit_zero, odd, decide_eq_decide, Nat.cast_zero, cap_zero] at a b c ⊢
  --> a : C.M.low u (utMirror C.T o C.L1 C.y0) % 2 = 1 ↔ g (C.ox o) (C.oy o) 0 = C.lo g o 0
  --> b : u (utMirror C.T o C.L1 C.y0) % 2 = 1 ↔ g (C.ox o) (C.oy o) 0 % 2 = 1
  --> c : Up (C.lo g o 0) (g (C.ox o) (C.oy o) 0) ∧ g (C.ox o) (C.oy o) 0 ≤ 0
  --> ⊢ g (C.ox o) (C.oy o) 0 = -↑(if u (utMirror C.T o C.L1 C.y0) % 2 = u (C.half + o) % 2 then u (C.half + o) else u (C.half + o) + 2 * (C.M.low u (utMirror C.T o C.L1 C.y0) % 2) - 1)
  split_ifs <;> omega

theorem Evens.tied (E : C.Evens u g) (H : g ∈ C.S) (h : ∀ o < 4, Up (C.lo g o 0) (-u (C.half + o))) : C.M.tied u C.capWord C.tieWord = #(C.ties g 0) := by
  rw [Heat.tied, show C.ties g 0 = {p ∈ range 4 ×ˢ range 64 | p ∈ C.ties g 0} by ext; have := C.ok; simp [mem_ties]; omega, card_filter, sum_product]
  --> ⊢ ∑ o ∈ range 4, counts (events (touching (C.M.depth u o) (u (C.M.O o)) C.capWord &&& C.tieWord) 0) = ∑ x ∈ range 4, ∑ y ∈ range 64, if (x, y) ∈ C.ties g 0 then 1 else 0
  refine sum_congr rfl fun o ho => ?_
  --> o : ℕ;  ho : o ∈ range 4  ⊢ … = ∑ y ∈ range 64, if (o, y) ∈ C.ties g 0 then 1 else 0
  rw [mem_range] at ho
  --> ho : o < 4
  rw [counts_eq]
  --> ⊢ pop (… &&& C.tieWord &&& Lang.not 0) + 2 ^ 21 * pop (0 &&& Lang.not (touching (C.M.depth u o) (u (C.M.O o)) C.capWord &&& C.tieWord)) + 2 ^ 42 * pop (touching (C.M.depth u o) (u (C.M.O o)) C.capWord &&& C.tieWord &&& 0) = …
  · simp only [Nat.zero_and, Nat.and_zero, show pop 0 = 0 by simp [pop], mul_zero, add_zero, ← card_filter]
    --> ⊢ pop (touching (C.M.depth u o) (u (utMirror C.T o C.L1 C.y0)) C.capWord &&& C.tieWord &&& Lang.not 0) = #({i ∈ range 64 | (o, i) ∈ C.ties g 0})
    refine congrArg _ (filter_congr fun l k => ?_)
    --> l : ℕ;  k : l ∈ range 64  ⊢ ….testBit l = true ↔ (o, l) ∈ C.ties g 0
    by_cases hl : l < C.w <;> simp [testBit_tieWord, ties_iff H, hl, mem_range.1 k, touch_iff (E.line H.1 o) cap_line, E.depth H ho (h o ho), cap_zero]
    --> hl : l < C.w
    --> ⊢ ↑(C.M.depth u o) + C.cap ↑l ≤ g (C.ox o) (C.oy o) ↑l + ↑(C.M.depth u o) ∧ C.v * l % C.w = 0 ↔ o < 4 ∧ C.v * l % C.w = 0 ∧ C.cap ↑l ≤ g (C.ox o) (C.oy o) ↑l
    omega
  --> ⊢ Sparse (touching (C.M.depth u o) (u (C.M.O o)) C.capWord &&& C.tieWord ||| 0)
  · simp +contextual [Sparse, testBit_tieWord, mul_add, ← Nat.mod_add_mod (_ * _), Nat.mod_eq_of_lt C.ok.2.2.2.2.1, C.ok.2.2.2.2.2.2.2.1.ne']

theorem Evens.active (E : C.Evens u g) (H : g ∈ C.S) (h : ∀ o < 4, Up (C.lo g o 0) (-u (C.half + o))) (ho : o < 4)
    (e : g (C.ox o) (C.oy o) 0 = -u (C.half + o)) (k r) :
    C.M.active u o (u (C.M.O o)) (C.M.low u (C.M.O o)) C.capWord C.tieWord (2 ^ C.w - 1) k r = C.mask g o (C.lane k) (C.stop g o (C.lane k) (r o)) := by
  unfold Heat.active stop
  rw [E.tied H h, show C.M.lane = C.lane from rfl]
  generalize hN : (2 ^ 64 - 1) / (#(C.ties g 0) + 1) = N, C.lane k = L
  --> N L : ℕ;  hN : (2 ^ 64 - 1) / (#(C.ties g 0) + 1) = N  ⊢ (long)
  replace hN : N < 2 ^ 63 := hN ▸ Nat.div_lt_of_lt_mul (by have := ties_pos H; /-> this : 0 < #(C.ties g 0)  ⊢ 2 ^ 64 - 1 < (#(C.ties g 0) + 1) * 2 ^ 63 -/ omega)
  generalize 2 ^ 63 = N' at *
  --> N' : ℕ;  hN : N < N'  ⊢ (long)
  extract_lets d bit s free
  --> d bit s free : ℕ
  --> ⊢ (free / 2 * 2 + if o = 0 then 0 else free % 2) = C.mask g o L (decide (C.Crit g o L ∧ r o ≤ N))
  have nz x : x &&& bit ≠ 0 ↔ x.testBit L ∧ C.tieWord.testBit L := by simp only [bit, ← Nat.and_assoc]; /-> ⊢ x &&& C.tieWord &&& 1 <<< L ≠ 0 ↔ x.testBit L = true ∧ C.tieWord.testBit L = true -/ simp [Nat.one_shiftLeft, Nat.and_two_pow]
  have a := touch_iff (l := L) (E.line H.1 o) cap_line; have b := touch_iff (l := L) cap_line (E.line H.1 o)
  --> a : L < C.w → ∀ (d : ℕ), (touching d (u (C.M.O o)) C.capWord).testBit L = decide (↑d + C.cap ↑L - C.cap 0 ≤ g (C.ox o) (C.oy o) ↑L - g (C.ox o) (C.oy o) 0)
  --> b : L < C.w → ∀ (d : ℕ), (touching d C.capWord (u (C.M.O o))).testBit L = decide (↑d + g (C.ox o) (C.oy o) ↑L - g (C.ox o) (C.oy o) 0 ≤ C.cap ↑L - C.cap 0)
  have w := C.ok.2.2.2.2.2.1
  --> w : C.w < 64
  have hs : s = if L < C.w ∧ C.v * L % C.w = 0 ∧ g (C.ox o) (C.oy o) L = C.lo g o L ∧ C.cap L ≤ C.lo g o L + 1 ∧ r o ≤ N then bit else 0 := by
    refine if_congr ?_ rfl rfl
    --> ⊢ C.M.low u (C.M.O o) &&& bit ≠ 0 ∧ r o < N' ∧ (if d = 0 then Lang.not (touching 2 C.capWord (u (C.M.O o))) else touching (d - 1) (u (C.M.O o)) C.capWord) &&& bit ≠ 0 ∧ r o ≤ N ↔ …
    simp only [nz, testBit_tieWord, apply_ite (Nat.testBit · L)]
    --> ⊢ ((C.M.low u (utMirror C.T o C.L1 C.y0)).testBit L = true ∧ decide (L < C.w ∧ C.v * L % C.w = 0) = true) ∧ r o < N' ∧ ((if d = 0 then (Lang.not (touching 2 C.capWord (u (utMirror C.T o C.L1 C.y0)))).testBit L else (touching (d - 1) (u (utMirror C.T o C.L1 C.y0)) C.capWord).testBit L) = true ∧ decide (L < C.w ∧ C.v * L % C.w = 0) = true) ∧ r o ≤ N ↔ …
    by_cases hl : L < C.w
    --> hl : L < C.w
    · simp only [E.low H ho hl, a hl, b hl, Lang.testBit_not, cap_zero, e, d]; clear * - hl w hN; /-> ⊢ (decide (g (C.ox o) (C.oy o) ↑L = C.lo g o ↑L) = true ∧ …) ∧ r o < N' ∧ ((if u (C.half + o) = 0 then decide (↑2 + g (C.ox o) (C.oy o) ↑L - -↑(u (C.half + o)) ≤ C.cap ↑L - 0) ^^ decide (L < 64) else decide (↑(u (C.half + o) - 1) + C.cap ↑L - 0 ≤ g (C.ox o) (C.oy o) ↑L - -↑(u (C.half + o)))) = true ∧ …) ∧ r o ≤ N ↔ … -/ grind
    --> hl : ¬L < C.w
    · simp [hl]
  set m := C.mask g o L _
  --> ⊢ (free / 2 * 2 + if o = 0 then 0 else free % 2) = m
  have key l : m.testBit l = (free.testBit l && 0 < o + l) := by
    simp only [m, mask, free, hs, bit, Nat.one_shiftLeft, testBit_pack, Nat.testBit_and, Nat.testBit_or, Nat.testBit_xor, Lang.testBit_not, apply_ite (Nat.testBit · l),
      testBit_tieWord, Nat.testBit_two_pow, Nat.testBit_two_pow_sub_one, Nat.zero_testBit]
    by_cases hl : l < C.w
    --> hl : l < C.w  ⊢ (long)
    · have := under H ho l
      --> this : Up (C.lo g o ↑l) (g (C.ox o) (C.oy o) ↑l) ∧ g (C.ox o) (C.oy o) ↑l ≤ C.cap ↑l  ⊢ (long)
      simp only [E.low H ho hl, touch_iff (E.line H.1 o) cap_line hl, cap_zero, e, d]; clear * - hl w this; grind (splits := 30)
    --> hl : ¬l < C.w  ⊢ (long)
    · simp [hl]
  clear_value m free
  have : free / 2 = m / 2 := Nat.eq_of_testBit_eq (by simp [Nat.testBit_div_two, key])
  specialize key 0; clear * - key this; /-> key : m.testBit 0 = (free.testBit 0 && decide (0 < o + 0)) -/ grind

end SP.UTest

end

section -- UTest.Sweep


/-! The monotone chain on the pinned rings. -/

namespace SP.UTest
open Finset Kern Geo _root_.Src SP.Fast
variable (C : UTest) {g h : Cfg} {a b j n o : ℕ} {x y : ℤ} {ω : Src}

noncomputable def idx (j : ℕ) : ℕ := Lang.fold 4 0 fun o s => if C.M.O o = j then o else s

noncomputable abbrev stride := C.M.stride C.M.top

noncomputable def step (b j : ℕ) (g : Cfg) (ω : Src) : Cfg :=
  let z := b * C.stride + C.M.top (j + 1)
  let o := C.idx j
  let L := C.lane (b + 1)
  if C.M.kind j = 0 then C.G.fair (C.X j) (C.Y j) (Lang.not 0) z g ω
  else if C.M.kind j = 1 then C.G.forced (C.X j) (C.Y j) (Lang.not 0) z (C.M.coin j) g ω
  else C.G.forced (C.ox o) (C.oy o) (C.mask g o L (C.stop g o L (ω.U (C.stride * (b + 1) - 1 - o)))) z (C.M.coin j) g ω

noncomputable def sweep (b : ℕ) (g : Cfg) (ω : Src) : Cfg := chain (C.step b) ω 0 g C.half

theorem kind_cases (j) : (C.M.kind j = 0 ∧ (∀ s < 5, C.M.coin j s = 0) ∨ C.M.kind j = 1) ∧ (∀ o < 4, C.M.O o ≠ j) ∨
    C.M.kind j = 2 ∧ C.idx j < 4 ∧ C.M.O (C.idx j) = j := by
  rw [show (∀ s < 5, C.M.coin j s = 0) ↔ ∑ s ∈ range 5, min 1 (C.M.coin j s) = 0 by simp, idx]
  --> ⊢ ((C.M.kind j = 0 ∧ ∑ s ∈ range 5, min 1 (C.M.coin j s) = 0 ∨ C.M.kind j = 1) ∧ ∀ o < 4, C.M.O o ≠ j) ∨ C.M.kind j = 2 ∧ (Lang.fold 4 0 fun o s => if C.M.O o = j then o else s) < 4 ∧ C.M.O (Lang.fold 4 0 fun o s => if C.M.O o = j then o else s) = j
  generalize C.M = M
  --> M : Heat
  --> ⊢ ((M.kind j = 0 ∧ ∑ s ∈ range 5, min 1 (M.coin j s) = 0 ∨ M.kind j = 1) ∧ ∀ o < 4, M.O o ≠ j) ∨ M.kind j = 2 ∧ (Lang.fold 4 0 fun o s => if M.O o = j then o else s) < 4 ∧ M.O (Lang.fold 4 0 fun o s => if M.O o = j then o else s) = j
  simp only [Heat.kind, Lang.fold, Nat.forall_lt_succ_right]; grind

variable {C}

theorem layout_lt {n size i j} (h : i < j) : layout n size i + size i ≤ layout n size (i + 1) ∧ layout n size (i + 1) ≤ layout n size j :=
  ⟨layout_le .., monotone_nat_of_le_succ (fun j => le_of_add_le_left (layout_le n size j)) h⟩

theorem iter {α} {A : Set α} {μ f c T} {w : ℕ → _} (S : ℕ → Set (ℕ × ℕ)) (h0 : ∀ {x}, 0 ≤ μ x) (H : ∀ i < n, Step (S i) c A μ A μ (f i) (w i))
    (d : ∀ j < n, ∀ a ∈ S j, a ∈ T ∧ ∀ i < j, a ∉ S i) :
    Step T (c ^ n) A μ A μ (fun x ω => chain f ω 0 x n) fun x ω => ∏ i ∈ range n, w i (chain f ω 0 x i) ω :=
  (Step.iter (A := fun _ => A) (μ := fun _ => μ) (fun _ _ => h0) H fun j a i b _ c e => (d j a _ e).2 i b c).congr
    (fun _ ⟨j, a, b⟩ => (d j a _ b).1) (by simp) (by simp) (by simp)

theorem iter₁ {α} {A : Set α} {μ f c T} (S : ℕ → Set (ℕ × ℕ)) (h0 : ∀ {x}, 0 ≤ μ x) (H : ∀ i < n, Step (S i) c A μ A μ (f i) fun _ _ => 1)
    (d : ∀ j < n, ∀ a ∈ S j, a ∈ T ∧ ∀ i < j, a ∉ S i) : Step T (c ^ n) A μ A μ (fun x ω => chain f ω 0 x n) fun _ _ => 1 := by
  simpa using iter S h0 H d

theorem plain_step {S c f} (H : C.G.Keeps S c C.wt f)
    (M : ∀ ω, ∀ g ∈ C.G.Ok, ∀ o < 4, ∀ l, f g ω (C.ox o) (C.oy o) l = g (C.ox o) (C.oy o) l) : Step S c C.S C.μ C.S C.μ f fun _ _ => 1 := by
  refine .glue (C.ties · 0) (C.ties · 0) fun t => ⟨fun g h => H.reads g h.1.1, fun g h ω => ?_, by simp, H.pos, fun y h s hs => ?_⟩
  --> t : Finset (ℕ × ℕ);  g : Cfg;  h : g ∈ {x | x ∈ C.S ∧ C.ties x 0 = t};  ω : Src
  --> ⊢ f g ω ∈ {y | y ∈ C.S ∧ C.ties y 0 = t}
  · have e := M ω g h.1.1
    --> e : ∀ o < 4, ∀ (l : ℤ), f g ω (C.ox o) (C.oy o) l = g (C.ox o) (C.oy o) l
    refine ⟨⟨H.mem g h.1.1 ω, (e 0 four_pos 0).trans h.1.2.1, by simpa +contextual only [δ, e] using h.1.2.2⟩, .trans ?_ h.2⟩
    --> ⊢ C.ties (f g ω) 0 = C.ties g 0
    ext; /-> a✝ : ℕ × ℕ  ⊢ a✝ ∈ C.ties (f g ω) 0 ↔ a✝ ∈ C.ties g 0 -/ simp +contextual [mem_ties, δ, e]
  --> t : Finset (ℕ × ℕ);  y : Cfg;  h : y ∈ {y | y ∈ C.S ∧ C.ties y 0 = t};  s : Finset Cfg
  --> hs : ∀ x ∈ s, x ∈ {x | x ∈ C.S ∧ C.ties x 0 = t}
  --> ⊢ (∑ x ∈ s, C.μ x * Ex fun ω => 1 * ind (f x ω = y)) ≤ c * C.μ y
  rw [sum_congr rfl fun g h => by rw [μ, (hs g h).2, div_mul_eq_mul_div]]
  --> ⊢ ∑ g ∈ s, (C.wt g * Ex fun ω => 1 * ind (f g ω = y)) / ↑(#t) ≤ c * C.μ y
  grw [← sum_div, H.le y h.1.1 s fun g h => (hs g h).1.1, μ, h.2, mul_div_assoc]

theorem at_even (hj : j < C.half) : C.At j (C.X j) (C.Y j) ∧ (C.X j + C.Y j) % 2 = 0 :=
  have := @at_line C j (by omega); ⟨this, this.parity.2.2.2.1 hj⟩

theorem top_lt {i} (h : i < j) : C.M.top i + (if C.M.kind i = 0 then 8 else 10) ≤ C.M.top (i + 1) ∧ C.M.top (i + 1) ≤ C.M.top j := layout_lt h

theorem top_le : C.M.top C.half + 5 ≤ C.stride := by simp only [stride, Heat.stride]; /-> ⊢ C.M.top C.half + 5 ≤ (C.M.top C.half + 132) / 128 * 128 -/ omega

theorem step_step (F : Prob.Num.Facts) (b) (hj : j < C.half) : Step {i | C.M.kind j = 2 ∧ i.1 = C.stride * (b + 1) - 1 - C.idx j ∨
    i ∈ block (b * C.stride + C.M.top (j + 1)) (if C.M.kind j = 0 then 8 else 10)} (1 + 4e-13) C.S C.μ C.S C.μ (C.step b j) fun _ _ => 1 := by
  have B {x y} (k : C.At j x y) s (_ : s < 5) : C.G.Biased (x + off 22213 s) (y + off 21322 s) C.wt (C.M.coin j s) := (k.near _ _ ⟨rfl, rfl⟩).biased
  obtain ⟨k, ev⟩ := at_even hj
  --> k : C.At j (C.X j) (C.Y j);  ev : (C.X j + C.Y j) % 2 = 0
  have l := C.top_lt j.lt_add_one
  --> l : (C.M.top j + if C.M.kind j = 0 then 8 else 10) ≤ C.M.top (j + 1) ∧ C.M.top (j + 1) ≤ C.M.top (j + 1)
  unfold step
  obtain ⟨⟨e, z⟩ | e, n⟩ | ⟨e, ho, i⟩ := C.kind_cases j <;>
    simp only [e, Nat.reduceEqDiff, if_true, if_false, true_and, false_and, false_or] at l ⊢
  --> n : ∀ o < 4, C.M.O o ≠ j;  e : C.M.kind j = 0;  z : ∀ s < 5, C.M.coin j s = 0
  --> l : C.M.top j + 8 ≤ C.M.top (j + 1) ∧ C.M.top (j + 1) ≤ C.M.top (j + 1)
  --> ⊢ Step {i | i ∈ block (b * C.stride + C.M.top (j + 1)) 8} (1 + 4e-13) C.S C.μ C.S C.μ (fun g ω => C.G.fair (C.X j) (C.Y j) (Lang.not 0) (b * C.stride + C.M.top (j + 1)) g ω) fun x x_1 => 1
  on_goal 1 => have H := fair_step (z := b * C.stride + C.M.top (j + 1)) ev (fun s h => (z s h ▸ B k s h).tilt F)
  on_goal 2 => have H := forced_step (z := b * C.stride + C.M.top (j + 1)) F (B k)
  --> H : ∀ (a : ℕ), 7 ≤ b * C.stride + C.M.top (j + 1) → C.G.Keeps (block (b * C.stride + C.M.top (j + 1)) 8) 1 C.wt (C.G.fair (C.X j) (C.Y j) a (b * C.stride + C.M.top (j + 1)))
  iterate 2 exact (plain_step (H _ (by omega)) fun _ _ h o i _ => moves_O k ev (rounds_moves h) (n o i).elim).weaken (by norm_num) fun _ _ => μ_nonneg
  --> e : C.M.kind j = 2;  ho : C.idx j < 4;  i : C.M.O (C.idx j) = j
  --> l : C.M.top j + 10 ≤ C.M.top (j + 1) ∧ C.M.top (j + 1) ≤ C.M.top (j + 1)
  --> ⊢ Step {i | … ∨ i ∈ block (b * C.stride + C.M.top (j + 1)) 10} (1 + 4e-13) C.S C.μ C.S C.μ (fun g ω => C.G.forced (C.ox (C.idx j)) (C.oy (C.idx j)) (C.mask g (C.idx j) (C.lane (b + 1)) (C.stop g (C.idx j) (C.lane (b + 1)) (ω.U (C.stride * (b + 1) - 1 - C.idx j)))) (b * C.stride + C.M.top (j + 1)) (C.M.coin j) g ω) fun x x_1 => 1
  have k := C.at_O (C.idx j)
  --> k : C.At (C.M.O (C.idx j)) (C.ox (C.idx j)) (C.oy (C.idx j))
  rw [i] at k
  --> k : C.At j (C.ox (C.idx j)) (C.oy (C.idx j))
  refine (ceiling_step ho (forced_step F (B k) · (by omega)) (fun _ _ _ => rounds_moves) ?_).weaken (by norm_num) fun _ _ => μ_nonneg
  --> ⊢ ∀ (i : ℕ × ℕ), i.1 = C.stride * (b + 1) - 1 - C.idx j → i ∉ block (b * C.stride + C.M.top (j + 1)) 10
  have := (C.top_lt hj).2; have := C.top_le
  --> this✝ : C.M.top (j + 1) ≤ C.M.top C.half;  this : C.M.top C.half + 5 ≤ C.stride
  simp [mul_comm b, mul_add]; /-> ⊢ C.stride * b + C.stride ≤ C.stride * b + C.M.top (j + 1) + C.idx j + 1 → C.stride * b + C.stride - 1 - C.idx j + 10 ≤ C.stride * b + C.M.top (j + 1) -/ omega

theorem sweep_step (F : Prob.Num.Facts) (b) : Step {i | i.1 / C.stride = b} ((1 + 4e-13) ^ C.half) C.S C.μ C.S C.μ (C.sweep b) fun _ _ => 1 := by
  refine iter₁ _ μ_nonneg (fun _ => step_step F b) fun j hj a => ?_
  --> j : ℕ;  hj : j < C.half;  a : ℕ × ℕ
  --> ⊢ a ∈ {i | C.M.kind j = 2 ∧ i.1 = C.stride * (b + 1) - 1 - C.idx j ∨ i ∈ block (b * C.stride + C.M.top (j + 1)) (if C.M.kind j = 0 then 8 else 10)} → a ∈ {i | i.1 / C.stride = b} ∧ ∀ i < j, a ∉ {i_1 | C.M.kind i = 2 ∧ i_1.1 = C.stride * (b + 1) - 1 - C.idx i ∨ i_1 ∈ block (b * C.stride + C.M.top (i + 1)) (if C.M.kind i = 0 then 8 else 10)}
  have s := C.top_le
  --> s : C.M.top C.half + 5 ≤ C.stride
  have k j (h : C.M.kind j = 2) := ((C.kind_cases j).resolve_left (by simp [h])).2
  --> k : ∀ (j : ℕ), C.M.kind j = 2 → C.idx j < 4 ∧ C.M.O (C.idx j) = j
  have := C.top_lt hj; have := k j
  --> this✝ : (C.M.top j + if C.M.kind j = 0 then 8 else 10) ≤ C.M.top (j + 1) ∧ C.M.top (j + 1) ≤ C.M.top C.half
  --> this : C.M.kind j = 2 → C.idx j < 4 ∧ C.M.O (C.idx j) = j
  simp only [Set.mem_ofPred, Nat.div_eq_iff (Nat.zero_lt_of_lt s), mul_comm b, mul_add]
  refine fun h => ⟨by omega, fun i hi => ?_⟩
  --> h : C.M.kind j = 2 ∧ a.1 = C.stride * b + C.stride * 1 - 1 - C.idx j ∨ a.1 ≤ C.stride * b + C.M.top (j + 1) ∧ C.stride * b + C.M.top (j + 1) < a.1 + if C.M.kind j = 0 then 8 else 10
  --> i : ℕ;  hi : i < j
  --> ⊢ ¬(C.M.kind i = 2 ∧ a.1 = C.stride * b + C.stride * 1 - 1 - C.idx i ∨ a.1 ≤ C.stride * b + C.M.top (i + 1) ∧ C.stride * b + C.M.top (i + 1) < a.1 + if C.M.kind i = 0 then 8 else 10)
  have := C.top_lt hi; have := k i
  --> this✝ : (C.M.top i + if C.M.kind i = 0 then 8 else 10) ≤ C.M.top (i + 1) ∧ C.M.top (i + 1) ≤ C.M.top j
  --> this : C.M.kind i = 2 → C.idx i < 4 ∧ C.M.O (C.idx i) = i
  generalize C.M = M at *; clear k; grind

theorem step_cases (b ω) (hj : j < C.half) : ∃ x y n c, ∃ a : Cfg → ℕ, C.At j x y ∧ (∀ g, C.step b j g ω = C.G.rounds x y (a g) n c g) ∧
    (∀ g h, Agree g h → a g = a h) ∧ ∀ g ∈ C.S, ∀ h ∈ C.S, g ≤ h → C.step b j g ω ≤ C.step b j h ω := by
  obtain ⟨⟨e, -⟩ | e, -⟩ | ⟨e, ho, i⟩ := C.kind_cases j <;> simp only [step, e, Nat.reduceEqDiff, if_true, if_false]
  --> e : C.M.kind j = 0
  --> ⊢ ∃ x y n c a, C.At j x y ∧ (∀ (g : Cfg), C.G.fair (C.X j) (C.Y j) (Lang.not 0) (b * C.stride + C.M.top (j + 1)) g ω = C.G.rounds x y (a g) n c g) ∧ … ∧ ∀ g ∈ C.S, ∀ h ∈ C.S, g ≤ h → C.G.fair (C.X j) (C.Y j) (Lang.not 0) (b * C.stride + C.M.top (j + 1)) g ω ≤ C.G.fair (C.X j) (C.Y j) (Lang.not 0) (b * C.stride + C.M.top (j + 1)) h ω
  iterate 2 exact ⟨_, _, _, _, fun _ => _, (at_even hj).1, fun _ => rfl, by simp, fun g a h b l => rounds_mono a.1 b.1 l (by simp +contextual)⟩
  --> e : C.M.kind j = 2;  ho : C.idx j < 4;  i : C.M.O (C.idx j) = j  ⊢ (long)
  exact ⟨_, _, _, _, _, (congrArg (C.At · _ _) i).mp (at_O _), fun _ => rfl, fun _ _ e => mask_agree e, fun g a h b l => mask_mono a b ho l⟩

theorem round_agree (ev : (x + y) % 2 = 0) (e : Agree g h) (c) : Agree (C.G.round x y a c g) (C.G.round x y a c h) := by
  have f {g h x' y'} c (o : (x' + y') % 2 = 1) (e : Agree g h) : Agree (C.G.fill x' y' c g) (C.G.fill x' y' c h) ∧
      ∀ i j, C.G.Same x' y' i j ∨ g i j = h i j → C.G.fill x' y' c g i j = C.G.fill x' y' c h i j := by
    refine (and_iff_right_of_imp fun h i j k => h i j (.inr (e i j k))).2 fun i j k => ?_
    --> i j : ℤ;  k : C.G.Same x' y' i j ∨ g i j = h i j
    simp only [fill, heat, put, bit_all, if_true, bd_congr (x := x') (y := y') fun i j _ => e i j (by omega)]
    --> ⊢ (if C.G.Same x' y' i j then fun l => bd h x' y' l (C.G.bit c l) else g i j) = if C.G.Same x' y' i j then fun l => bd h x' y' l (C.G.bit c l) else h i j
    exact ite_congr rfl (fun _ => rfl) k.resolve_left
  obtain ⟨e, E⟩ := @f _ _ (x + 1) y (c 0) (by omega) e
  --> e : Agree (C.G.fill (x + 1) y (c 0) g) (C.G.fill (x + 1) y (c 0) h)
  --> E : ∀ (i j : ℤ), C.G.Same (x + 1) y i j ∨ g i j = h i j → C.G.fill (x + 1) y (c 0) g i j = C.G.fill (x + 1) y (c 0) h i j
  obtain ⟨e, N⟩ := @f _ _ x (y + 1) (c 2) (by omega) e
  --> e : Agree (C.G.fill x (y + 1) (c 2) (C.G.fill (x + 1) y (c 0) g)) (C.G.fill x (y + 1) (c 2) (C.G.fill (x + 1) y (c 0) h))
  --> N : ∀ (i j : ℤ), C.G.Same x (y + 1) i j ∨ C.G.fill (x + 1) y (c 0) g i j = C.G.fill (x + 1) y (c 0) h i j → C.G.fill x (y + 1) (c 2) (C.G.fill (x + 1) y (c 0) g) i j = C.G.fill x (y + 1) (c 2) (C.G.fill (x + 1) y (c 0) h) i j
  obtain ⟨e, W⟩ := @f _ _ (x + -1) y (c 1) (by omega) e
  --> e : Agree (C.G.fill (x + -1) y (c 1) …) (C.G.fill (x + -1) y (c 1) …)
  --> W : ∀ (i j : ℤ), C.G.Same (x + -1) y i j ∨ C.G.fill x (y + 1) (c 2) (C.G.fill (x + 1) y (c 0) g) i j = C.G.fill x (y + 1) (c 2) (C.G.fill (x + 1) y (c 0) h) i j → C.G.fill (x + -1) y (c 1) (C.G.fill x (y + 1) (c 2) (C.G.fill (x + 1) y (c 0) g)) i j = C.G.fill (x + -1) y (c 1) (C.G.fill x (y + 1) (c 2) (C.G.fill (x + 1) y (c 0) h)) i j
  obtain ⟨e, S⟩ := @f _ _ x (y + -1) (c 3) (by omega) e
  --> e : Agree (C.G.fill x (y + -1) (c 3) …) (C.G.fill x (y + -1) (c 3) …)
  intro i j k
  --> i j : ℤ;  k : (i + j) % 2 = 0  ⊢ C.G.round x y a c g i j = C.G.round x y a c h i j
  simp only [Geo.round, refresh, side, heat, put, bd, sub_eq_add_neg, e i j k, e x y ev, S _ _ (.inl ⟨rfl, rfl⟩), S _ _ (.inr (W _ _ (.inl ⟨rfl, rfl⟩))),
    S _ _ (.inr (W _ _ (.inr (N _ _ (.inl ⟨rfl, rfl⟩))))), S _ _ (.inr (W _ _ (.inr (N _ _ (.inr (E _ _ (.inl ⟨rfl, rfl⟩)))))))]

theorem sweep_agree (e : Agree g h) : Agree (C.sweep b g ω) (C.sweep b h ω) := by
  refine chain_rel (fun _ => Agree) (fun j hj g h e => ?_) (by simp) e
  --> e✝ : Agree g✝ h✝;  j : ℕ;  hj : j < C.half  ⊢ Agree (C.step b j g ω) (C.step b j h ω)
  obtain ⟨x, y, n, c, a, k, p, q, -⟩ := step_cases b ω hj
  --> x y : ℤ;  n : ℕ;  c : ℕ → ℕ → ℕ;  a : Cfg → ℕ;  k : C.At j x y
  --> p : ∀ (g : Cfg), C.step b j g ω = C.G.rounds x y (a g) n c g
  --> q : ∀ (g h : Cfg), Agree g h → a g = a h
  have ev := k.parity.2.2.2.1 hj
  --> ev : (x + y) % 2 = 0
  rw [p, p, q g h e]; clear p
  --> ⊢ Agree (C.G.rounds x y (a h) n c g) (C.G.rounds x y (a h) n c h)
  apply round_agree ev
  --> ⊢ Agree (Lang.fold n g fun k => C.G.round x y (a h &&& Lang.not 1) (c k)) (Lang.fold n h fun k => C.G.round x y (a h &&& Lang.not 1) (c k))
  induction n; /-> ⊢ Agree (Lang.fold 0 g …) (Lang.fold 0 h …) -/ exacts [e, round_agree ev ‹_› _]

theorem sweep_mono (F : Prob.Num.Facts) (Hg : g ∈ C.S) (Hh : h ∈ C.S) (e : g ≤ h) : C.sweep b g ω ≤ C.sweep b h ω := by
  refine (chain_rel (fun _ g h => g ∈ C.S ∧ h ∈ C.S ∧ g ≤ h) (fun j hj g h ⟨p, q, e⟩ => ?_) (by simp) ⟨Hg, Hh, e⟩).2.2
  --> Hg : g✝ ∈ C.S;  Hh : h✝ ∈ C.S;  e✝ : g✝ ≤ h✝;  j : ℕ;  hj : j < C.half
  --> x✝ : g ∈ C.S ∧ h ∈ C.S ∧ g ≤ h;  p : g ∈ C.S;  q : h ∈ C.S
  --> ⊢ C.step b j g ω ∈ C.S ∧ C.step b j h ω ∈ C.S ∧ C.step b j g ω ≤ C.step b j h ω
  obtain ⟨-, -, -, -, -, -, -, -, m⟩ := step_cases b ω hj
  --> m : ∀ g ∈ C.S, ∀ h ∈ C.S, g ≤ h → C.step b j g ω ≤ C.step b j h ω
  exact ⟨(step_step F b hj).mem g p ω, (step_step F b hj).mem h q ω, m g p h q e⟩

/-- The lines below `j` have been updated, but not yet the depths. -/
def Mid (C : UTest) (j : ℕ) (u : ℕ → ℕ) (g : Cfg) : Prop :=
  g ∈ C.S ∧ C.Evens u g ∧ ∀ o < 4, Up (C.lo g o 0) (-u (C.half + o)) ∧ (j ≤ C.M.O o → g (C.ox o) (C.oy o) 0 = -u (C.half + o))

theorem Evens.args {u W : ℕ → ℕ} (E : C.Evens u g) (H : g ∈ C.G.Ok) (k : C.At j x y) (ev : (x + y) % 2 = 0)
    (e : ∀ k < 9, W k = u (C.near j (digit 131322042 k) (digit 311304222 k))) : C.G.Args x y g a W (ones ((C.line j).2 + 1)) := by
  refine ⟨H, by have := C.ok; simp only [Wide]; omega, ev, by simp, mask_ones (Int.ModEq.add_right 1 k.parity.2.1), fun i h => (e i h).trans (E (k.near _ _ ⟨rfl, rfl⟩) ?_)⟩
  --> i : ℕ;  h : i < 9  ⊢ (x + off 131322042 i + (y + off 311304222 i)) % 2 = 0
  have := (by decide : ∀ i < 9, (off 131322042 i + off 311304222 i) % 2 = 0) i h; /-> this : (off 131322042 i + off 311304222 i) % 2 = 0 -/ omega

variable {H : ℕ → ℕ} {N t : ℕ} {head : (ℕ → ℕ) → ℕ → ℕ} {idle : ℕ → ℕ → ℕ} (hH : H = C.M.run (rng ω.U ω.V) C.M.top N head idle)
include hH

attribute [local irreducible] Cell.fair Src.cell heatForced rounds in
theorem run_heat (t) (hj : j < C.half + 5) {i} (hi : (C.half + 5) * t + j = i) : ∃ back : ℕ → ℕ, back i = 0 ∧ (∀ k < i, back k = H (i - 1 - k)) ∧
    let now k := back (ago (C.half + 5) j k)
    if j = C.half + 4 then H i = head (fun k => back (min k (i - 1))) t else (back j = 0 → H i = idle t j) ∧ ∀ b, back j = C.stride * (b + 1) →
      (C.half ≤ j → H i = C.M.depth now (j - C.half)) ∧ ∀ g, j < C.half → C.Mid j now g → H i = par (C.w + 1) (C.step b j g ω (C.X j) (C.Y j)) := by
  unfold Heat.run at hH
  extract_lets +onlyGivenNames T half n p full ends stride cap ties row pair slow rule at hH
  --> T : Torus;  half n : ℕ;  p : ℕ × ℕ;  full ends stride cap ties : ℕ;  row : ℕ → ℕ → ℕ
  --> pair slow : ℕ → ℕ → ℕ → ℕ;  rule : Place → ℕ;  hH : H = runRows n 17 row N rule
  obtain ⟨R, back, e, hR, a, b⟩ := runRows_eq hH t hj (by have := C.ok; simp only [n, half, T]; omega) (by simp)
  --> R back : ℕ → ℕ
  --> e : H (n * t + j) = rule { t := fun x => t, j := fun x => j, row := R, back := back, near := fun k => back (R k), «end» := back j }
  --> hR : ∀ k < 17, R k = row j k;  a : back (n * t + j) = 0
  --> b : ∀ k < n * t + j, back k = H (n * t + j - 1 - k)
  subst hi
  refine ⟨back, a, b, ?_⟩
  --> ⊢ let now := …; if j = C.half + 4 then H ((C.half + 5) * t + j) = head (fun k => back (min k ((C.half + 5) * t + j - 1))) t else (back j = 0 → H ((C.half + 5) * t + j) = idle t j) ∧ ∀ (b : ℕ), back j = C.stride * (b + 1) → (C.half ≤ j → H ((C.half + 5) * t + j) = C.M.depth now (j - C.half)) ∧ ∀ (g : Cfg), j < C.half → C.Mid j now g → H ((C.half + 5) * t + j) = …
  have r k (h : k < 18) : row j k = C.M.entry C.M.top j k := rows_eq _ _ _ h
  have s := Nat.zero_lt_of_lt C.top_le
  --> s : 0 < C.stride
  rw [e]; clear hH e a b
  obtain l | l := le_or_gt C.half j
  --> l : C.half ≤ j  ⊢ (long)
  · have : R 0 = _ := (hR 0 (by simp)).trans ((r 0 (by simp)).trans (if_pos l))
    --> this : R 0 = 2 ^ 64 - 1  ⊢ (long)
    have e (x y : ℕ) : ¬ (below x y ≠ 0 ∧ (y ≤ x ∨ j < half)) := by simp [below, half, T, l]
    simp only [rule, this, e]
    by_cases a : j = C.half + 4 <;> simp +contextual [a, l, s.ne', half, T, n]
  --> l : j < C.half  ⊢ (long)
  have e b : R 0 < C.stride * (b + 1) ∧ C.stride * (b + 1) - R 0 = b * C.stride + C.M.top (j + 1) := by
    have a := C.top_lt l; have c := C.top_le
    --> a : (C.M.top j + if C.M.kind j = 0 then 8 else 10) ≤ C.M.top (j + 1) ∧ C.M.top (j + 1) ≤ C.M.top C.half
    --> c : C.M.top C.half + 5 ≤ C.stride
    rw [show R 0 = C.stride - C.M.top (j + 1) by simp [hR, r, Heat.entry, l.not_ge], mul_add, mul_comm b]
    --> ⊢ C.stride - C.M.top (j + 1) < C.stride * b + C.stride * 1 ∧ C.stride * b + C.stride * 1 - (C.stride - C.M.top (j + 1)) = C.stride * b + C.M.top (j + 1)
    clear * - a c; split_ifs at a <;> omega
  refine (if_neg (by omega)).mpr ⟨fun h => by simp [rule, h, below, half, T, l.not_ge], fun b h => ⟨by omega, fun g _ ⟨H, E, D⟩ => ?_⟩⟩
  --> b : ℕ;  h : back j = C.stride * (b + 1);  g : Cfg
  --> x✝ : C.Mid j (fun k => back (ago (C.half + 5) j k)) g;  H : g ∈ C.S
  --> E : C.Evens (fun k => back (ago (C.half + 5) j k)) g
  --> D : ∀ o < 4, Up (C.lo g o 0) (-↑((fun k => back (ago (C.half + 5) j k)) (C.half + o))) ∧ (j ≤ C.M.O o → g (C.ox o) (C.oy o) 0 = -↑((fun k => back (ago (C.half + 5) j k)) (C.half + o)))
  --> ⊢ rule { t := fun x => t, j := fun x => j, row := R, back := back, near := fun k => back (R k), «end» := back j } = …
  have A {x y} a k ev := E.args (x := x) (y := y) (a := a) (j := j) (W := fun k => back (R (k + 1))) H.1 k ev fun k h => by
    --> x y : ℤ;  a : ℕ;  k✝ : C.At j x y;  ev : (x + y) % 2 = 0;  k : ℕ;  h : k < 9
    --> ⊢ back (R (k + 1)) = back (ago (C.half + 5) j (C.near j (digit 131322042 k) (digit 311304222 k)))
    rw [hR _ (by omega), r _ (by omega)]; /-> ⊢ back (C.M.entry C.M.top j (k + 1)) = … -/ simp [Heat.entry, l.not_ge, Nat.succ_lt_succ h]
  --> A : ∀ {x y : ℤ} (a : ℕ), C.At j x y → (x + y) % 2 = 0 → C.G.Args x y g a (fun k => back (R (k + 1))) (ones ((C.line j).2 + 1))
  have F {x y a z} : C.G.forced x y a z (C.M.coin j) g ω = C.G.forced x y a z (fun s => R (12 + s)) g ω := by
    simp [forced, rounds, Lang.fold, Geo.round, refresh, hR, r, Heat.entry, l.not_ge]
  have S z k : slow j z k = toss (R (12 + k % 5)) (z - k) ω := by rw [hR _ (by omega)]; /-> ⊢ slow j z k = toss (row j (12 + k % 5)) (z - k) ω -/ rfl
  have m : R 10 = ones ((C.line j).2 + 1) ∧ R 11 = C.M.kind j := by simp [hR, r, Heat.entry, l.not_ge]
  refine (if_pos ⟨by simp [below, h, e], .inr l⟩).trans ?_
  obtain ⟨k, ev⟩ := at_even l
  --> k : C.At j (C.X j) (C.Y j);  ev : (C.X j + C.Y j) % 2 = 0  ⊢ (long)
  obtain ⟨⟨c, -⟩ | c, -⟩ | ⟨c, ho, i⟩ := C.kind_cases j <;> simp only [m, c, rng, step, h, e, F, Nat.reduceEqDiff, if_true, if_false]
  --> c : C.M.kind j = 0
  --> ⊢ (Src.cell (fun k => back (R (k + 1))) (ones ((C.line j).2 + 1)) full).fair (fun k => ω.U (b * C.stride + C.M.top (j + 1) - k)) (fun e => e) ends = par (C.w + 1) (C.G.fair (C.X j) (C.Y j) (Lang.not 0) (b * C.stride + C.M.top (j + 1)) g ω (C.X j) (C.Y j))
  · exact .trans (by simp [heatFair, Cell.freeze, wadd_full C.ok.2.2.2.2.2.1, full, ends, p, T]) (fair_word (A _ k ev) _)
  --> c : C.M.kind j = 1  ⊢ (long)
  · exact forced_word (A _ k ev) (by simp) (S _)
  --> c : C.M.kind j = 2;  ho : C.idx j < 4;  i : C.M.O (C.idx j) = j  ⊢ (long)
  replace k := (congrArg (C.At · _ _) i).mp (at_O _)
  --> k : C.At j (C.ox (C.idx j)) (C.oy (C.idx j))  ⊢ (long)
  refine (forced_word (A _ k (even_O _)) (.inr ⟨rfl, ?_⟩) (S _)).trans (congrArg _ (k.eq (rounds_moves H.1).1).symm)
  --> ⊢ C.mask g (C.idx j) (C.lane (b + 1)) (C.stop g (C.idx j) (C.lane (b + 1)) (ω.U (C.stride * (b + 1) - 1 - C.idx j))) = C.M.active (fun k => back (ago n j k)) (row j 17) (back (row j 1)) (back (row j 1) ^^^ back (row j 7) ^^^ Lang.not (row j 10)) cap ties full (C.stride * (b + 1) / stride) fun o => ω.U (C.stride * (b + 1) - 1 - o)
  have o y : Lang.not (ones (y + 1)) = ones y := by obtain e | e := Nat.mod_two_eq_zero_or_one y <;> simp [ones, Nat.add_mod, e, Lang.not_eq]
  refine (E.active H (fun o h => (D o h).1) ho ((D _ ho).2 i.ge) _ fun o => ω.U (C.stride * (b + 1) - 1 - o)).symm.trans ?_
  rw [i]; simp [r, Heat.entry, l.not_ge, digit, (k.same (k.near 2 2 (by simp))).1 ⟨rfl, rfl⟩, Heat.low, o, stride, s]; rfl

theorem run_head (t) {i} (hi : (C.half + 5) * t + C.half = i) : H (i + 4) = head (fun k => H (i + 3 - k)) t := by
  obtain ⟨back, -, a, b⟩ := run_heat hH t (Nat.lt_add_one _) (i := i + 4) (by omega)
  --> back : ℕ → ℕ;  a : ∀ k < i + 4, back k = H (i + 4 - 1 - k)
  exact ((if_pos rfl).mp b).trans (congrArg (head · t) (funext fun k => (a _ (by omega)).trans (congrArg H (by omega))))

theorem run_zero (hj : j < C.half + 4) : H ((C.half + 5) * 0 + j) = idle 0 j := by
  obtain ⟨back, a, -, b⟩ := run_heat hH 0 (Nat.lt_succ_of_lt hj) rfl
  --> back : ℕ → ℕ;  a : back ((C.half + 5) * 0 + j) = 0
  exact ((if_neg hj.ne).mp b).1 (by simpa using a)

theorem run_now (t) (hj : j < C.half + 4) {u : ℕ → ℕ} (hu : ∀ k, u k = if k < j then H ((C.half + 5) * (t + 1) + k) else H ((C.half + 5) * t + k)) :
    ∃ now : ℕ → ℕ, (∀ k < C.half + 5, now k = u k) ∧ let h := H ((C.half + 5) * t + (C.half + 4)); let v := H ((C.half + 5) * (t + 1) + j)
      (h = 0 → v = idle (t + 1) j) ∧ ∀ b, h = C.stride * (b + 1) → (C.half ≤ j → v = C.M.depth now (j - C.half)) ∧
        ∀ g, j < C.half → C.Mid j now g → v = par (C.w + 1) (C.step b j g ω (C.X j) (C.Y j)) := by
  obtain ⟨back, -, a, b⟩ := run_heat hH (t + 1) (Nat.lt_succ_of_lt hj) rfl
  --> back : ℕ → ℕ;  a : ∀ k < (C.half + 5) * (t + 1) + j, back k = H ((C.half + 5) * (t + 1) + j - 1 - k)
  have := mul_add_one (C.half + 5) t
  --> this : (C.half + 5) * (t + 1) = (C.half + 5) * t + (C.half + 5)
  refine ⟨fun k => back (ago (C.half + 5) j k), fun k h => ?_, ?_⟩
  --> k : ℕ;  h : k < C.half + 5  ⊢ (fun k => back (ago (C.half + 5) j k)) k = u k
  · dsimp only; /-> ⊢ back (ago (C.half + 5) j k) = u k -/ rw [a (ago ..) ((Nat.mod_lt _ h.pos).trans_le (by omega)), ago_eq t (by omega) h, hu, apply_ite H]
  --> ⊢ let h := H ((C.half + 5) * t + (C.half + 4)); let v := H ((C.half + 5) * (t + 1) + j); (h = 0 → v = idle (t + 1) j) ∧ ∀ (b : ℕ), h = C.stride * (b + 1) → (C.half ≤ j → v = C.M.depth (fun k => back (ago (C.half + 5) j k)) (j - C.half)) ∧ ∀ (g : Cfg), j < C.half → C.Mid j (fun k => back (ago (C.half + 5) j k)) g → …
  · rw [← (a j (by omega)).trans (congrArg H (a₂ := (C.half + 5) * t + (C.half + 4)) (by omega))]
    --> ⊢ let h := back j; …
    exact (if_neg hj.ne).mp b

omit hH in
theorem Mid.congr {u v} (m : C.Mid j u g) (e : ∀ k < C.half + 5, v k = u k) : C.Mid j v g :=
  ⟨m.1, fun k ev => (e _ (Nat.lt_add_right _ (k.parity.2.2.2.2 ev))).trans (m.2.1 k ev), fun o h => e (C.half + o) (by omega) ▸ m.2.2 o h⟩

omit hH in
theorem before_O (k : C.At j (C.ox o + -1) y) (hj : j < C.half) : j < C.M.O o := by
  have this j (h : j < C.half) : C.X j = (j / C.L2 : ℕ) := congrArg _ (Nat.mod_eq_of_lt (Nat.div_lt_of_lt_mul (h.trans_eq (mul_comm ..))))
  have a := (this j hj).symm.trans k.mod.1
  --> a : ↑(j / C.L2) = (C.ox o + -1) % ↑(4 * C.L1)
  have b := (this _ ((at_O o).parity.2.2.2.2 (even_O o))).symm.trans (at_O o).mod.1
  --> b : ↑(C.M.O o / C.L2) = C.ox o % ↑(4 * C.L1)
  have l := C.ok.1
  --> l : 0 < C.L1
  have c := succ_mod (M := (4 * C.L1 : ℕ)) (by omega) (C.ox o + -1)
  --> c : 0 ≤ (C.ox o + -1) % ↑(4 * C.L1) ∧ (C.ox o + -1) % ↑(4 * C.L1) < ↑(4 * C.L1) ∧ ((C.ox o + -1) % ↑(4 * C.L1) + 1 = ↑(4 * C.L1) ∧ (C.ox o + -1 + 1) / ↑(4 * C.L1) = (C.ox o + -1) / ↑(4 * C.L1) + 1 ∧ (C.ox o + -1 + 1) % ↑(4 * C.L1) = 0 ∨ (C.ox o + -1) % ↑(4 * C.L1) + 1 < ↑(4 * C.L1) ∧ (C.ox o + -1 + 1) / ↑(4 * C.L1) = (C.ox o + -1) / ↑(4 * C.L1) ∧ (C.ox o + -1 + 1) % ↑(4 * C.L1) = (C.ox o + -1) % ↑(4 * C.L1) + 1)
  have : C.ox o % (4 * C.L1 : ℕ) ≠ 0 := fun e => by
    --> e : C.ox o % ↑(4 * C.L1) = 0  ⊢ False
    have := Int.eq_zero_of_dvd_of_natAbs_lt_natAbs (Int.dvd_of_emod_eq_zero e); simp only [ox, sg] at this; clear * - this l; /-> this : (if o / 2 % 2 = 0 then ↑C.L1 else -↑C.L1).natAbs < (↑(4 * C.L1)).natAbs → (if o / 2 % 2 = 0 then ↑C.L1 else -↑C.L1) = 0 -/ omega
  rw [neg_add_cancel_right] at c
  --> c : 0 ≤ (C.ox o + -1) % ↑(4 * C.L1) ∧ … ∧ (… ∧ C.ox o / ↑(4 * C.L1) = (C.ox o + -1) / ↑(4 * C.L1) + 1 ∧ C.ox o % ↑(4 * C.L1) = 0 ∨ … ∧ C.ox o / ↑(4 * C.L1) = (C.ox o + -1) / ↑(4 * C.L1) ∧ C.ox o % ↑(4 * C.L1) = (C.ox o + -1) % ↑(4 * C.L1) + 1)
  exact Nat.lt_of_div_lt_div (c := C.L2) (by omega)

theorem run_sweep (F : Prob.Num.Facts) (Hg : g ∈ C.S) (r : C.Rep (fun j => H ((C.half + 5) * t + j)) g)
    (e : H ((C.half + 5) * t + (C.half + 4)) = C.stride * (b + 1)) : C.Rep (fun j => H ((C.half + 5) * (t + 1) + j)) (C.sweep b g ω) := by
  have this j (h : j ≤ C.half) : C.Mid j (fun k => if k < j then H ((C.half + 5) * (t + 1) + k) else H ((C.half + 5) * t + k)) (chain (C.step b) ω 0 g j) := by
    induction j with
    --> h : 0 ≤ C.half
    --> ⊢ C.Mid 0 (fun k => if k < 0 then H ((C.half + 5) * (t + 1) + k) else H ((C.half + 5) * t + k)) (chain (C.step b) ω 0 g 0)
    | zero => exact ⟨Hg, r.1, fun o h => ⟨(congrArg (Up _) (r.2 o h)).mp (under Hg h 0).1, fun _ => r.2 o h⟩⟩
    | succ j ih =>
      --> ih : j ≤ C.half → C.Mid j (fun k => if k < j then H ((C.half + 5) * (t + 1) + k) else H ((C.half + 5) * t + k)) (chain (C.step b) ω 0 g j)
      --> h : j + 1 ≤ C.half
      --> ⊢ C.Mid (j + 1) (fun k => if k < j + 1 then H ((C.half + 5) * (t + 1) + k) else H ((C.half + 5) * t + k)) (chain (C.step b) ω 0 g (j + 1))
      obtain ⟨u, p, -, q⟩ := run_now (j := j) hH t (by omega) fun _ => rfl
      --> u : ℕ → ℕ
      --> p : ∀ k < C.half + 5, u k = if k < j then H ((C.half + 5) * (t + 1) + k) else H ((C.half + 5) * t + k)
      --> q : ∀ (b : ℕ), H ((C.half + 5) * t + (C.half + 4)) = C.stride * (b + 1) → (C.half ≤ j → H ((C.half + 5) * (t + 1) + j) = C.M.depth u (j - C.half)) ∧ ∀ (g : Cfg), j < C.half → C.Mid j u g → H ((C.half + 5) * (t + 1) + j) = par (C.w + 1) (C.step b j g ω (C.X j) (C.Y j))
      specialize ih (by omega)
      --> ih : C.Mid j (fun k => if k < j then H ((C.half + 5) * (t + 1) + k) else H ((C.half + 5) * t + k)) (chain (C.step b) ω 0 g j)
      rw [chain_succ j.zero_le]
      --> ⊢ C.Mid (j + 1) … (C.step b j (chain (C.step b) ω 0 g j) ω)
      generalize chain _ _ _ _ _ = g at *
      --> Hg : g✝ ∈ C.S;  r : C.Rep (fun j => H ((C.half + 5) * t + j)) g✝
      --> ih : C.Mid j (fun k => if k < j then H ((C.half + 5) * (t + 1) + k) else H ((C.half + 5) * t + k)) g
      --> ⊢ C.Mid (j + 1) … (C.step b j g ω)
      replace q := (q b e).2 g h (ih.congr p)
      --> q : H ((C.half + 5) * (t + 1) + j) = par (C.w + 1) (C.step b j g ω (C.X j) (C.Y j))
      have S := (step_step F b h).mem g ih.1 ω
      --> S : C.step b j g ω ∈ C.S
      obtain ⟨x, y, n, c, a, k, m, -⟩ := step_cases b ω h
      --> x y : ℤ;  n : ℕ;  c : ℕ → ℕ → ℕ;  a : Cfg → ℕ;  k : C.At j x y
      --> m : ∀ (g : Cfg), C.step b j g ω = C.G.rounds x y (a g) n c g
      replace m := (m g).symm ▸ rounds_moves ih.1.1
      --> m : C.G.Moves x y (a g) g (C.step b j g ω)
      have ev := k.parity.2.2.2.1 h
      --> ev : (x + y) % 2 = 0
      have same {i x' y'} (k' : C.At i x' y') (n : i ≠ j) (e : (x' + y') % 2 = 0) : C.step b j g ω x' y' = g x' y' :=
        funext fun l => m.even (ev ▸ e) fun s => (n ((k.same k').1 s)).elim
      refine ⟨S, fun {i x y} k' ev => ?_, fun o ho => ?_⟩
      --> k : C.At j x✝ y✝;  m : C.G.Moves x✝ y✝ (a g) g (C.step b j g ω);  ev✝ : (x✝ + y✝) % 2 = 0;  i : ℕ
      --> k' : C.At i x y  ⊢ … i = par (C.w + 1) (C.step b j g ω x y)
      · obtain rfl | n := eq_or_ne i j
        --> h : i + 1 ≤ C.half
        --> p : ∀ k < C.half + 5, u k = if k < i then H ((C.half + 5) * (t + 1) + k) else H ((C.half + 5) * t + k)
        --> ih : C.Mid i (fun k => if k < i then H ((C.half + 5) * (t + 1) + k) else H ((C.half + 5) * t + k)) g
        --> q : H ((C.half + 5) * (t + 1) + i) = par (C.w + 1) (C.step b i g ω (C.X i) (C.Y i))
        --> S : C.step b i g ω ∈ C.S;  k : C.At i x✝ y✝;  m : C.G.Moves x✝ y✝ (a g) g (C.step b i g ω)
        --> same : ∀ {i_1 : ℕ} {x' y' : ℤ}, C.At i_1 x' y' → i_1 ≠ i → (x' + y') % 2 = 0 → C.step b i g ω x' y' = g x' y'
        --> ⊢ (fun k => if k < i + 1 then H ((C.half + 5) * (t + 1) + k) else H ((C.half + 5) * t + k)) i = par (C.w + 1) (C.step b i g ω x y)
        · simpa [k'.eq S.1] using q
        --> n : i ≠ j
        · simpa [same k' n ev, n.le_iff_lt] using ih.2.1 k' ev
      --> o : ℕ;  ho : o < 4
      --> ⊢ Up (C.lo (C.step b j g ω) o 0) (-↑(… (C.half + o))) ∧ (j + 1 ≤ C.M.O o → C.step b j g ω (C.ox o) (C.oy o) 0 = -↑((fun k => if k < j + 1 then H ((C.half + 5) * (t + 1) + k) else H ((C.half + 5) * t + k)) (C.half + o)))
      obtain ⟨p, q⟩ := ih.2.2 o ho
      --> p : Up (C.lo g o 0) (-↑((fun k => …) (C.half + o)))
      --> q : j ≤ C.M.O o → g (C.ox o) (C.oy o) 0 = -↑((fun k => if k < j then H ((C.half + 5) * (t + 1) + k) else H ((C.half + 5) * t + k)) (C.half + o))
      simp only [if_neg (show ¬ C.half + o < j by omega), if_neg (show ¬ C.half + o < j + 1 by omega)] at p q ⊢
      --> p : Up (C.lo g o 0) (-↑(H ((C.half + 5) * t + (C.half + o))))
      --> q : j ≤ utMirror C.T o C.L1 C.y0 → g (C.ox o) (C.oy o) 0 = -↑(H ((C.half + 5) * t + (C.half + o)))
      --> ⊢ Up (C.lo (C.step b j g ω) o 0) (-↑(H ((C.half + 5) * t + (C.half + o)))) ∧ (j + 1 ≤ utMirror C.T o C.L1 C.y0 → C.step b j g ω (C.ox o) (C.oy o) 0 = -↑(H ((C.half + 5) * t + (C.half + o))))
      by_cases l : j < C.M.O o
      --> l : j < C.M.O o
      · rw [← q l.le, ← same (at_O o) l.ne' (even_O o)]; /-> ⊢ Up (C.lo (C.step b j g ω) o 0) (C.step b j g ω (C.ox o) (C.oy o) 0) ∧ (j + 1 ≤ utMirror C.T o C.L1 C.y0 → C.step b j g ω (C.ox o) (C.oy o) 0 = C.step b j g ω (C.ox o) (C.oy o) 0) -/ exact ⟨(under S ho 0).1, fun _ => rfl⟩
      --> l : ¬j < C.M.O o
      obtain ⟨i, k⟩ := C.exists_at (C.ox o + -1) (C.oy o + -1)
      --> i : ℕ;  k : C.At i (C.ox o + -1) (C.oy o + -1)
      rw [lo, Kern.low, same k (fun e => l (before_O (e ▸ k) h)) (by have := C.even_O o; omega)]
      --> ⊢ Up (g (C.ox o + -1) (C.oy o + -1) 0 + C.oy o % 2 - 1) … ∧ …
      exact ⟨p, l.elim⟩
  obtain ⟨S, E, D⟩ := this _ le_rfl
  --> S : chain (C.step b) ω 0 g C.half ∈ C.S
  --> E : C.Evens (fun k => if k < C.half then H ((C.half + 5) * (t + 1) + k) else H ((C.half + 5) * t + k)) (chain (C.step b) ω 0 g C.half)
  --> D : ∀ o < 4, Up (C.lo (chain (C.step b) ω 0 g C.half) o 0) (-↑((fun k => if k < C.half then H ((C.half + 5) * (t + 1) + k) else H ((C.half + 5) * t + k)) (C.half + o))) ∧ (C.half ≤ C.M.O o → chain (C.step b) ω 0 g C.half (C.ox o) (C.oy o) 0 = -↑((fun k => if k < C.half then H ((C.half + 5) * (t + 1) + k) else H ((C.half + 5) * t + k)) (C.half + o)))
  replace E : C.Evens (fun j => H ((C.half + 5) * (t + 1) + j)) (C.sweep b g ω) := fun k e => (if_pos (k.parity.2.2.2.2 e)).symm.trans (E k e)
  refine ⟨E, fun o h => ?_⟩
  --> o : ℕ;  h : o < 4
  --> ⊢ C.sweep b g ω (C.ox o) (C.oy o) 0 = -↑((fun j => H ((C.half + 5) * (t + 1) + j)) (C.half + o))
  obtain ⟨u, p, -, q⟩ := run_now (j := C.half + o) hH t (by omega) fun _ => rfl
  --> u : ℕ → ℕ
  --> p : ∀ k < C.half + 5, u k = if k < C.half + o then H ((C.half + 5) * (t + 1) + k) else H ((C.half + 5) * t + k)
  --> q : ∀ (b : ℕ), H ((C.half + 5) * t + (C.half + 4)) = C.stride * (b + 1) → (C.half ≤ C.half + o → H ((C.half + 5) * (t + 1) + (C.half + o)) = C.M.depth u (C.half + o - C.half)) ∧ ∀ (g : Cfg), C.half + o < C.half → C.Mid (C.half + o) u g → H ((C.half + 5) * (t + 1) + (C.half + o)) = par (C.w + 1) (C.step b (C.half + o) g ω (C.X (C.half + o)) (C.Y (C.half + o)))
  simp only [(q b e).1 (by simp), Nat.add_sub_cancel_left]
  --> ⊢ C.sweep b g ω (C.ox o) (C.oy o) 0 = -↑(C.M.depth u o)
  refine Evens.depth (fun k e => ?_) S h (by simpa [p (C.half + o) (by omega), sweep] using (D o h).1)
  --> x✝ y✝ : ℤ;  k : C.At j✝ x✝ y✝;  e : (x✝ + y✝) % 2 = 0  ⊢ u j✝ = par (C.w + 1) (C.sweep b g ω x✝ y✝)
  have := k.parity.2.2.2.2 e
  --> this : j✝ < C.half
  rw [p _ (by omega), if_pos (by omega)]; /-> ⊢ H ((C.half + 5) * (t + 1) + j✝) = par (C.w + 1) (C.sweep b g ω x✝ y✝) -/ exact E k e

end SP.UTest

end

section -- Prob.Seq


/-! The sequential rule, in units of `2⁻³²`. -/

namespace SP
open Finset

/-- The weight that run `k` must reach, or 0 if an earlier run has succeeded. -/
def debt (u : ℕ) (W : ℕ → ℕ) : ℕ → ℕ
  | 0 => u % 2 ^ 32 + 1
  | k + 1 => if debt u W k ≤ W k then 0 else debt u W k - W k + 2 ^ 32

variable {α : Type} {S : ℕ → Set (ℕ × ℕ)} {K p : ℕ} {X : ℕ → Src → α}

/-- The runs `X k`, `k < K`, are independent of each other and of position `p`, and have the same law (see `Ex_via`). -/
structure Runs (S : ℕ → Set (ℕ × ℕ)) (p K : ℕ) (X : ℕ → Src → α) : Prop where
  reads : ∀ k < K, Reads (S k) (X k)
  disj : ∀ k < K, ∀ a ∈ S k, a.1 ≠ p ∧ ∀ j < k, a ∉ S j
  law : ∀ k < K, ∀ g : α → ℝ, Ex (fun ω => g (X k ω)) = Ex fun ω => g (X 0 ω)

namespace Prob
variable {T : Set (ℕ × ℕ)} {Z : Src → α} (W : α → ℕ) {g : α → ℝ}

def nx (s w : ℕ) : ℕ := if s ≤ w then 0 else s - w + 2 ^ 32

noncomputable def pay (g : α → ℝ) (x : ℕ → α) : ℕ → ℕ → ℝ
  | 0, _ => 0
  | K + 1, s => ind (s ∈ Ioc 0 (W (x 0))) * g (x 0) + pay g (fun k => x (k + 1)) K (nx s (W (x 0)))

noncomputable def val (g : α → ℝ) (Z : Src → α) : ℕ → ℕ → ℝ
  | 0, _ => 0
  | K + 1, s => Ex fun ω => ind (s ∈ Ioc 0 (W (Z ω))) * g (Z ω) + val g Z K (nx s (W (Z ω)))

theorem pay_eq (x : ℕ → α) (D : ℕ → ℕ) (h : ∀ k, D (k + 1) = nx (D k) (W (x k))) :
    ∑ k ∈ range K, ind (D k ∈ Ioc 0 (W (x k))) * g (x k) = pay W g x K (D 0) := by
  induction K generalizing x D with
  --> ⊢ ∑ k ∈ range 0, ind (D k ∈ Ioc 0 (W (x k))) * g (x k) = pay W g x 0 (D 0)
  | zero => rfl
  --> ih : ∀ (x : ℕ → α) (D : ℕ → ℕ), (∀ (k : ℕ), D (k + 1) = nx (D k) (W (x k))) → ∑ k ∈ range K, ind (D k ∈ Ioc 0 (W (x k))) * g (x k) = pay W g x K (D 0)
  --> ⊢ ∑ k ∈ range (K + 1), ind (D k ∈ Ioc 0 (W (x k))) * g (x k) = pay W g x (K + 1) (D 0)
  | succ K ih => rw [sum_range_succ', ih (fun k => x (k + 1)) (fun k => D (k + 1)) fun k => h _, h, pay, add_comm]

theorem Ex_pay (r : ∀ k < K, Reads (S k) (X k)) (d : ∀ k < K, ∀ a ∈ S k, ∀ j < k, a ∉ S j)
    (l : ∀ k < K, ∀ g : α → ℝ, Ex (fun ω => g (X k ω)) = Ex fun ω => g (Z ω)) (s : ℕ) :
    Reads {a | ∃ k < K, a ∈ S k} (fun ω => pay W g (X · ω) K s) ∧ Ex (fun ω => pay W g (X · ω) K s) = val W g Z K s := by
  induction K generalizing S X s with
  --> r : ∀ k < 0, Reads (S k) (X k);  d : ∀ k < 0, ∀ a ∈ S k, ∀ j < k, a ∉ S j
  --> l : ∀ k < 0, ∀ (g : α → ℝ), (Ex fun ω => g (X k ω)) = Ex fun ω => g (Z ω)
  --> ⊢ (Reads {a | ∃ k < 0, a ∈ S k} fun ω => pay W g (fun x => X x ω) 0 s) ∧ (Ex fun ω => pay W g (fun x => X x ω) 0 s) = val W g Z 0 s
  | zero => exact ⟨.const _, Ex_const _⟩
  | succ K ih =>
    --> ih : ∀ {S : ℕ → Set (ℕ × ℕ)} {X : ℕ → Src → α}, (∀ k < K, Reads (S k) (X k)) → (∀ k < K, ∀ a ∈ S k, ∀ j < k, a ∉ S j) → (∀ k < K, ∀ (g : α → ℝ), (Ex fun ω => g (X k ω)) = Ex fun ω => g (Z ω)) → ∀ (s : ℕ), (Reads {a | ∃ k < K, a ∈ S k} fun ω => pay W g (fun x => X x ω) K s) ∧ (Ex fun ω => pay W g (fun x => X x ω) K s) = val W g Z K s
    --> r : ∀ k < K + 1, Reads (S k) (X k);  d : ∀ k < K + 1, ∀ a ∈ S k, ∀ j < k, a ∉ S j
    --> l : ∀ k < K + 1, ∀ (g : α → ℝ), (Ex fun ω => g (X k ω)) = Ex fun ω => g (Z ω)
    --> ⊢ (Reads {a | ∃ k < K + 1, a ∈ S k} fun ω => pay W g (fun x => X x ω) (K + 1) s) ∧ (Ex fun ω => pay W g (fun x => X x ω) (K + 1) s) = val W g Z (K + 1) s
    have ih := @ih (fun k => S (k + 1)) (fun k => X (k + 1)) (fun k _ => r _ (by omega))
      (fun k _ a h j _ => d _ (by omega) a h _ (by omega)) fun k _ => l _ (by omega)
    --> ih : ∀ (s : ℕ), (Reads {a | ∃ k < K, a ∈ S (k + 1)} fun ω => pay W g (fun x => X (x + 1) ω) K s) ∧ (Ex fun ω => pay W g (fun x => X (x + 1) ω) K s) = val W g Z K s
    let G (x ω) := ind (s ∈ Ioc 0 (W x)) * g x + pay W g (fun k => X (k + 1) ω) K (nx s (W x))
    refine ⟨((r 0 K.succ_pos).mono (by grind)).bind G fun _ => ((ih _).1.map _).mono (by grind), ?_⟩
    --> ⊢ (Ex fun ω => pay W g (fun x => X x ω) (K + 1) s) = val W g Z (K + 1) s
    refine (Ex_bind (r 0 K.succ_pos) G (fun _ => (ih _).1.map _) fun a h ⟨k, _, e⟩ => d _ (by omega) a e 0 k.succ_pos h).trans
      ((l 0 K.succ_pos fun x => Ex (G x)).trans (congrArg Ex (funext fun ω => ?_)))
    --> ω : Src  ⊢ Ex (G (Z ω)) = ind (s ∈ Ioc 0 (W (Z ω))) * g (Z ω) + val W g Z K (nx s (W (Z ω)))
    rw [Ex_add (S := ∅) (.const _) (ih _).1, Ex_const, (ih _).2]

theorem val_le (r : Reads T Z) (g0 : ∀ x, 0 ≤ g x) :
    ∑ u ∈ range (2 ^ 32), val W g Z (K + 1) (u + 1) ≤ Ex fun ω => W (Z ω) * g (Z ω) := by
  have R (K s) := r.map fun x => ind (s ∈ Ioc 0 (W x)) * g x + val W g Z K (nx s (W x))
  --> R : ∀ (K s : ℕ), Reads T fun ω => ind (s ∈ Ioc 0 (W (Z ω))) * g (Z ω) + val W g Z K (nx s (W (Z ω)))
  have v0 (K s) : 0 ≤ val W g Z K s := by
    induction K generalizing s with
    --> ⊢ 0 ≤ val W g Z 0 s
    | zero => rfl
    --> ih : ∀ (s : ℕ), 0 ≤ val W g Z K s  ⊢ 0 ≤ val W g Z (K + 1) s
    | succ K ih => exact Ex_nonneg fun _ => add_nonneg (mul_nonneg ind_nonneg (g0 _)) (ih _)
  have v1 (K s) : val W g Z K s ≤ val W g Z (K + 1) s := by
    induction K generalizing s with
    --> ⊢ val W g Z 0 s ≤ val W g Z (0 + 1) s
    | zero => exact v0 _ _
    --> ih : ∀ (s : ℕ), val W g Z K s ≤ val W g Z (K + 1) s  ⊢ val W g Z (K + 1) s ≤ val W g Z (K + 1 + 1) s
    | succ K ih => exact Ex_mono (R _ _) (R _ _) fun _ => add_le_add le_rfl (ih _)
  obtain ⟨t, ht⟩ := (r.map W).range
  --> t : Finset ℕ;  ht : ∀ (a : ℕ), a ∈ t ↔ ∃ ω, W (Z ω) = a
  obtain ⟨M, hM⟩ := t.exists_le
  --> M : ℕ;  hM : ∀ i ∈ t, i ≤ M
  replace hM (ω) := hM _ ((ht _).2 ⟨ω, rfl⟩)
  --> hM : ∀ (ω : Src), W (Z ω) ≤ M
  have v2 (K s) (h : K * M < s) : val W g Z K s = 0 := by
    induction K generalizing s with
    --> h : 0 * M < s  ⊢ val W g Z 0 s = 0
    | zero => rfl
    | succ K ih =>
      --> ih : ∀ (s : ℕ), K * M < s → val W g Z K s = 0;  h : (K + 1) * M < s  ⊢ val W g Z (K + 1) s = 0
      refine (congrArg Ex (funext fun ω => ?_)).trans (Ex_const 0)
      --> ω : Src  ⊢ ind (s ∈ Ioc 0 (W (Z ω))) * g (Z ω) + val W g Z K (nx s (W (Z ω))) = 0
      have := hM ω
      --> this : W (Z ω) ≤ M
      rw [add_one_mul] at h
      --> h : K * M + M < s
      have : ¬ s ≤ W (Z ω) := by omega
      rw [ih _ (by rw [nx, if_neg this]; omega)]; /-> ⊢ ind (s ∈ Ioc 0 (W (Z ω))) * g (Z ω) + 0 = 0 -/ simp [this]
  obtain ⟨N, hN⟩ : ∃ N, N = K * M + M := ⟨_, rfl⟩
  have a := sum_range_add (fun u => val W g Z (K + 1) (u + 1)) (2 ^ 32) N
  --> a : ∑ x ∈ range (2 ^ 32 + N), val W g Z (K + 1) (x + 1) = ∑ x ∈ range (2 ^ 32), val W g Z (K + 1) (x + 1) + ∑ x ∈ range N, val W g Z (K + 1) (2 ^ 32 + x + 1)
  rw [← sum_subset (range_mono (Nat.le_add_left N _)) fun u _ h => v2 _ _ (by rw [mem_range] at h; rw [add_one_mul]; omega)] at a
  --> a : ∑ x ∈ range N, val W g Z (K + 1) (x + 1) = …
  suffices ∑ u ∈ range N, val W g Z (K + 1) (u + 1) ≤ Ex fun ω => W (Z ω) * g (Z ω) + ∑ u ∈ range N, val W g Z (K + 1) (2 ^ 32 + u + 1) by
    --> this : ∑ u ∈ range N, val W g Z (K + 1) (u + 1) ≤ Ex fun ω => ↑(W (Z ω)) * g (Z ω) + ∑ u ∈ range N, val W g Z (K + 1) (2 ^ 32 + u + 1)
    rwa [Ex_add (T := ∅) (r.map fun x => W x * g x) (.const _), Ex_const, a, add_le_add_iff_right] at this
  refine (Ex_sum fun u _ => R K (u + 1)).ge.trans (Ex_mono (.of_finset _ (fun u _ => R K (u + 1)) fun _ _ => sum_congr rfl)
    (r.map fun x => W x * g x + _) fun ω => ?_)
  --> ω : Src
  --> ⊢ ∑ i ∈ range N, (ind (i + 1 ∈ Ioc 0 (W (Z ω))) * g (Z ω) + val W g Z K (nx (i + 1) (W (Z ω)))) ≤ …
  obtain ⟨n, e⟩ := Nat.exists_eq_add_of_le (show W (Z ω) ≤ N by have := hM ω; /-> this : W (Z ω) ≤ M -/ omega)
  --> n : ℕ;  e : N = W (Z ω) + n
  conv_lhs => rw [e, sum_range_add, sum_eq_card_nsmul (b := g (Z ω)) fun u h => by
    --> u : ℕ;  h : u ∈ range (W (Z ω))
    --> ⊢ ind (u + 1 ∈ Ioc 0 (W (Z ω))) * g (Z ω) + val W g Z K (nx (u + 1) (W (Z ω))) = g (Z ω)
    have : val W g Z K 0 = 0 := by clear hN a; induction K <;> simp [val, nx, *]
    simp [nx, mem_range.1 h, this]]
  --> ⊢ #(range (W (Z ω))) • g (Z ω) + ∑ x ∈ range n, (ind (W (Z ω) + x + 1 ∈ Ioc 0 (W (Z ω))) * g (Z ω) + val W g Z K (nx (W (Z ω) + x + 1) (W (Z ω)))) ≤ …
  refine add_le_add (by simp) ((sum_le_sum fun u _ => ?_).trans
    (sum_le_sum_of_subset_of_nonneg (range_mono (show n ≤ N by omega)) fun _ _ _ => v0 _ _))
  --> u : ℕ;  x✝ : u ∈ range n
  --> ⊢ ind (W (Z ω) + u + 1 ∈ Ioc 0 (W (Z ω))) * g (Z ω) + val W g Z K (nx (W (Z ω) + u + 1) (W (Z ω))) ≤ val W g Z (K + 1) (2 ^ 32 + u + 1)
  rw [show nx (W (Z ω) + u + 1) (W (Z ω)) = 2 ^ 32 + u + 1 by rw [nx, if_neg] <;> omega]
  --> ⊢ … + val W g Z K (2 ^ 32 + u + 1) ≤ val W g Z (K + 1) (2 ^ 32 + u + 1)
  simp [v1]

theorem sum_mod (f : ℕ → ℝ) (a b : ℕ) : ∑ u ∈ range (a * b), f (u % a) = b * ∑ u ∈ range a, f u := by
  induction b with
  --> ⊢ ∑ u ∈ range (a * 0), f (u % a) = ↑0 * ∑ u ∈ range a, f u
  | zero => simp
  --> ih : ∑ u ∈ range (a * b), f (u % a) = ↑b * ∑ u ∈ range a, f u
  --> ⊢ ∑ u ∈ range (a * (b + 1)), f (u % a) = ↑(b + 1) * ∑ u ∈ range a, f u
  | succ b ih => simpa [mul_add, add_mul, sum_range_add, ih] using sum_congr rfl fun u h => congrArg f (Nat.mod_eq_of_lt (mem_range.1 h))

end Prob

/-- The successful run, unweighted, has at most the law of one weighted run. So segments can have their own rule. -/
theorem Runs.select (H : Runs S p K X) (W : α → ℕ) (g : α → ℝ) (g0 : ∀ x, 0 ≤ g x) :
    Ex (fun ω => ∑ k ∈ range K, ind (debt (ω.U p) (fun j => W (X j ω)) k ∈ Ioc 0 (W (X k ω))) * g (X k ω)) ≤
      Ex fun ω => W (X 0 ω) / 2 ^ 32 * g (X 0 ω) := by
  obtain _ | K := K
  --> H : Runs S p 0 X  ⊢ (Ex fun ω => ∑ k ∈ range 0, …) ≤ …
  · simpa using Ex_nonneg fun ω => mul_nonneg (by positivity) (g0 _)
  --> H : Runs S p (K + 1) X  ⊢ (Ex fun ω => ∑ k ∈ range (K + 1), …) ≤ …
  have h := Prob.Ex_pay W (g := g) H.reads (fun k hk a ha => (H.disj k hk a ha).2) H.law
  --> h : ∀ (s : ℕ), (Reads {a | ∃ k < K + 1, a ∈ S k} fun ω => Prob.pay W g (fun x => X x ω) (K + 1) s) ∧ (Ex fun ω => Prob.pay W g (fun x => X x ω) (K + 1) s) = Prob.val W g (X 0) (K + 1) s
  have e (ω : Src) := Prob.pay_eq (K := K + 1) (g := g) W (X · ω) (debt (ω.U p) fun j => W (X j ω)) fun _ => rfl
  --> e : ∀ (ω : Src), ∑ k ∈ range (K + 1), ind (debt (ω.U p) (fun j => W (X j ω)) k ∈ Ioc 0 (W (X k ω))) * g (X k ω) = Prob.pay W g (fun x => X x ω) (K + 1) (debt (ω.U p) (fun j => W (X j ω)) 0)
  simp only [e, debt, div_mul_eq_mul_div]
  --> ⊢ (Ex fun ω => Prob.pay W g (fun x => X x ω) (K + 1) (ω.U p % 2 ^ 32 + 1)) ≤ Ex fun ω => ↑(W (X 0 ω)) * g (X 0 ω) / 2 ^ 32
  rw [Ex_bind (S := {a | a.1 = p}) (.U fun _ => rfl) (fun u ω => Prob.pay W g (X · ω) (K + 1) (u % 2 ^ 32 + 1))
    (fun _ => (h _).1) (by exact fun a e ⟨k, hk, ha⟩ => (H.disj k hk a ha).1 e)]
  --> ⊢ (Ex fun ω => Ex fun ω_1 => Prob.pay W g (fun x => X x ω_1) (K + 1) (ω.U p % 2 ^ 32 + 1)) ≤ …
  simp only [h, div_eq_mul_inv, Ex_mul_const]
  --> ⊢ (Ex fun ω => Prob.val W g (X 0) (K + 1) (ω.U p % 2 ^ 32 + 1)) ≤ (Ex fun ω => ↑(W (X 0 ω)) * g (X 0 ω)) * (2 ^ 32)⁻¹
  rw [Ex_U p fun u => Prob.val W g (X 0) (K + 1) (u % 2 ^ 32 + 1), show 2 ^ 64 = 2 ^ 32 * 2 ^ 32 from rfl,
    Prob.sum_mod fun u => Prob.val W g (X 0) (K + 1) (u + 1)]
  --> ⊢ (↑(2 ^ 32) * ∑ u ∈ range (2 ^ 32), Prob.val W g (X 0) (K + 1) (u + 1)) / 2 ^ 64 ≤ …
  grw [Prob.val_le W (H.reads 0 K.succ_pos) g0]
  --> ⊢ (↑(2 ^ 32) * Ex fun ω => ↑(W (X 0 ω)) * g (X 0 ω)) / 2 ^ 64 ≤ …
  push_cast; /-> ⊢ (4294967296 * …) / 2 ^ 64 ≤ … -/ linarith

theorem debt_eq_zero {u : ℕ} {W : ℕ → ℕ} : ind (debt u W K = 0) = ∑ k ∈ range K, ind (debt u W k ∈ Ioc 0 (W k)) := by
  induction K with
  --> ⊢ ind (debt u W 0 = 0) = ∑ k ∈ range 0, ind (debt u W k ∈ Ioc 0 (W k))
  | zero => simp [debt]
  | succ K ih =>
    --> ih : ind (debt u W K = 0) = ∑ k ∈ range K, ind (debt u W k ∈ Ioc 0 (W k))
    --> ⊢ ind (debt u W (K + 1) = 0) = ∑ k ∈ range (K + 1), ind (debt u W k ∈ Ioc 0 (W k))
    rw [sum_range_succ, ← ih, debt]
    --> ⊢ ind ((if debt u W K ≤ W K then 0 else debt u W K - W K + 2 ^ 32) = 0) = ind (debt u W K = 0) + ind (debt u W K ∈ Ioc 0 (W K))
    by_cases h : debt u W K = 0 <;> simp [h, Nat.pos_iff_ne_zero]

theorem debt_congr {u : ℕ} {W W' : ℕ → ℕ} (h : ∀ k < K, W k = W' k) : debt u W K = debt u W' K := by
  induction K with
  --> h : ∀ k < 0, W k = W' k  ⊢ debt u W 0 = debt u W' 0
  | zero => rfl
  --> ih : (∀ k < K, W k = W' k) → debt u W K = debt u W' K;  h : ∀ k < K + 1, W k = W' k
  --> ⊢ debt u W (K + 1) = debt u W' (K + 1)
  | succ K ih => rw [debt, debt, ih fun k _ => h k (by omega), h K (by omega)]

theorem Runs.reads_all (H : Runs S p K X) {β : Type} {f : Src → β}
    (e : ∀ ω ω' : Src, ω.U p = ω'.U p → (∀ k < K, X k ω = X k ω') → f ω = f ω') : Reads {a | a.1 = p ∨ ∃ k < K, a ∈ S k} f := by
  refine ((Reads.U (p := p) (by simp)).pair (.of_finset (range K) (f := X) (g := fun ω (k : range K) => X k ω)
    (fun k hk => (H.reads k (mem_range.1 hk)).mono (by grind)) fun _ _ e => funext fun k => e k k.2)).of fun _ _ h => ?_
  --> x✝¹ x✝ : Src;  h : (x✝¹.U p, fun k => X (↑k) x✝¹) = (x✝.U p, fun k => X (↑k) x✝)  ⊢ f x✝¹ = f x✝
  exact e _ _ (Prod.mk.inj h).1 fun k hk => congrFun (Prod.mk.inj h).2 ⟨k, mem_range.2 hk⟩

theorem Runs.accept (H : Runs S p K X) (W : α → ℕ) :
    Pr (fun ω => debt (ω.U p) (fun j => W (X j ω)) K = 0) ≤ Ex fun ω => W (X 0 ω) / 2 ^ 32 := by
  simpa only [Pr, debt_eq_zero, mul_one] using H.select W (fun _ => 1) (by simp)

end SP

end

section -- UTest.Couple



/-! Coupling from the past, and the law of the sample. -/

namespace SP.UTest
open Finset Kern Geo _root_.Src SP.Fast
variable (C : UTest) (code : ℕ → ℕ) (N : ℕ) {g : Cfg} {ω : Src}

noncomputable abbrev history (τ : ℕ) := C.sweep (code (N - τ - 1))

noncomputable def sample (g : Cfg) (ω : Src) : Cfg := sym (C.filled C.half (chain (C.history code N) ω 0 g N) ω) (ω.U 1 % (8 * C.w))

variable {C code N} (F : Prob.Num.Facts)

theorem single_le {α} {s : Finset α} {f : α → ℝ} {b} (a) (z : ∀ x ≠ a, f x = 0) (p : 0 ≤ b) (h : f a ≤ b) : ∑ x ∈ s, f x ≤ b := by
  classical rw [sum_eq_ite a fun x _ => z x]; /-> ⊢ (if a ∈ s then f a else 0) ≤ b -/ split <;> assumption

theorem Pr_mod {m u : ℕ} (p) (h : u < m) (k : m ≤ 512) : Pr (·.U p % m = u) ≤ (1 + 4e-13) / m := by
  rw [Pr, Ex_U p fun x => ind (x % m = u), ← Nat.cast_two (R := ℝ), ← Nat.cast_pow]
  --> ⊢ (∑ u_1 ∈ range (2 ^ 64), ind (u_1 % m = u)) / ↑(2 ^ 64) ≤ (1 + 4e-13) / ↑m
  have n : (10 : ℝ) ^ 19 ≤ (2 ^ 64 : ℕ) := by norm_num
  generalize 2 ^ 64 = N at *
  --> N : ℕ;  n : 10 ^ 19 ≤ ↑N  ⊢ (∑ u_1 ∈ range N, ind (u_1 % m = u)) / ↑N ≤ (1 + 4e-13) / ↑m
  have z := Nat.zero_lt_of_lt h
  --> z : 0 < m
  grw [sum_le_sum_of_subset_of_nonneg (range_mono (Nat.lt_mul_div_succ N z).le) (by simp), Prob.sum_mod fun x => ind (x = u)]
  --> ⊢ (↑(N / m + 1) * ∑ u_1 ∈ range m, ind (u_1 = u)) / ↑N ≤ (1 + 4e-13) / ↑m
  have := N.div_mul_le_self m
  --> this : N / m * m ≤ N
  generalize N / m = q at *; rify at this k
  --> q : ℕ;  this : ↑q * ↑m ≤ ↑N;  k : ↑m ≤ 512
  --> ⊢ (↑(q + 1) * ∑ u_1 ∈ range m, ind (u_1 = u)) / ↑N ≤ (1 + 4e-13) / ↑m
  rw [div_le_div_iff₀ (by linarith) (by simpa)]; norm_num [ind_eq, h]; /-> ⊢ (↑q + 1) * ↑m ≤ 2500000000001 / 2500000000000 * ↑N -/ linarith

theorem half_le : 2 * C.half ≤ C.stride := by
  have this j : 2 * j ≤ C.M.top j := by
    induction j with | zero => simp | succ j => have := C.top_lt j.lt_add_one; /-> a✝ : 2 * j ≤ C.M.top j;  this : (C.M.top j + if C.M.kind j = 0 then 8 else 10) ≤ C.M.top (j + 1) ∧ C.M.top (j + 1) ≤ C.M.top (j + 1)  ⊢ 2 * (j + 1) ≤ C.M.top (j + 1) -/ split_ifs at this <;> omega
  have := this C.half; have := C.top_le; /-> this✝ : 2 * C.half ≤ C.M.top C.half;  this : C.M.top C.half + 5 ≤ C.stride -/ omega

include F

theorem sample_step (i : code.Injective) (p : ∀ s, code s ≠ 0) : Step {i | 0 < i.1 ∧ i.1 ≠ 2 ∧ (i.1 < C.stride ∨ ∃ s < N, i.1 / C.stride = code s)}
    ((1 + 4e-13) ^ (C.half * (N + 1) + 1) / (8 * C.w : ℕ)) C.S C.μ C.Norm C.wt (C.sample code N) fun _ _ => 1 := by
  have a := iter₁ (n := N) (T := {i | ∃ s < N, i.1 / C.stride = code s}) _ μ_nonneg (fun τ _ => C.sweep_step F (code (N - τ - 1)))
    fun j _ _ e => ⟨⟨N - j - 1, by omega, e⟩, fun _ _ h => by have := i (e.symm.trans h); /-> j : ℕ;  x✝³ : j < N;  x✝² : ℕ × ℕ;  e : x✝² ∈ {i | i.1 / C.stride = code (N - j - 1)};  x✝ : x✝¹ < j;  h : x✝² ∈ {i | i.1 / C.stride = code (N - x✝¹ - 1)};  this : N - j - 1 = N - x✝¹ - 1  ⊢ False -/ omega⟩
  --> a : Step {i | ∃ s < N, i.1 / C.stride = code s} (((1 + 4e-13) ^ C.half) ^ N) C.S (fun {x} => C.μ x) C.S (fun {x} => C.μ x) (fun x ω => chain (fun τ => C.sweep (code (N - τ - 1))) ω 0 x N) fun x x_1 => 1
  have b j (_ : j < C.half) := have k := @at_line C (C.half + j) (by omega)
    (plain_step (toss_step F k.biased (Lang.not 0) (C.half + j)) fun _ _ _ o _ => congrFun (put_far (by
      --> j : ℕ;  x✝⁴ : j < C.half;  k : C.At (C.half + j) (C.X (C.half + j)) (C.Y (C.half + j));  x✝³ : Src
      --> x✝² : Cfg;  x✝¹ : x✝² ∈ C.G.Ok;  o : ℕ;  x✝ : o < 4
      --> ⊢ ¬(C.ox o % 2 = C.X (C.half + j) % 2 ∧ C.oy o % 2 = C.Y (C.half + j) % 2)
      have := k.parity.2.2.2; have := C.even_O o; omega))).weaken (c' := 1 + 4e-13) (by norm_num) fun _ _ => μ_nonneg
  --> b : ∀ j < C.half, Step {i | i.1 = C.half + j} (1 + 4e-13) C.S C.μ C.S C.μ (fun g ω => C.G.heat (C.X (C.half + j)) (C.Y (C.half + j)) (Lang.not 0) (toss (C.M.bias (C.half + j)) (C.half + j) ω) g) fun x x_1 => 1
  replace b := iter₁ (T := {i | C.half ≤ i.1 ∧ i.1 < 2 * C.half}) _ μ_nonneg b (by clear * -; /-> ⊢ ∀ j < C.half, ∀ a ∈ {i | i.1 = C.half + j}, a ∈ {i | C.half ≤ i.1 ∧ i.1 < 2 * C.half} ∧ ∀ i < j, a ∉ {i_1 | i_1.1 = C.half + i} -/ grind)
  --> b : Step {i | C.half ≤ i.1 ∧ i.1 < 2 * C.half} ((1 + 4e-13) ^ C.half) C.S (fun {x} => C.μ x) C.S (fun {x} => C.μ x) (fun x ω => chain (fun i g ω => C.G.heat (C.X (C.half + i)) (C.Y (C.half + i)) (Lang.not 0) (toss (C.M.bias (C.half + i)) (C.half + i) ω) g) ω 0 x C.half) fun x x_1 => 1
  have c : Step {i | i.1 = 1} ((1 + 4e-13) / (8 * C.w : ℕ)) C.S C.μ {p | p.1 ∈ C.S ∧ p.2 < 8 * C.w} (C.μ ·.1)
      (fun g ω => (g, ω.U 1 % (8 * C.w))) fun _ _ => 1 := by
    refine ⟨fun g _ => (Reads.U fun _ => rfl).map fun u => ((g, u % _), 1), by simp [C.pos, Nat.mod_lt], by simp, by positivity, fun ⟨g, u⟩ h s _ => ?_⟩
    --> x✝¹ : Cfg × ℕ;  s : Finset Cfg;  x✝ : ∀ x ∈ s, x ∈ C.S;  g : Cfg;  u : ℕ
    --> h : (g, u) ∈ {p | p.1 ∈ C.S ∧ p.2 < 8 * C.w}
    --> ⊢ (∑ x ∈ s, C.μ x * Ex fun ω => 1 * ind ((x, ω.U 1 % (8 * C.w)) = (g, u))) ≤ (1 + 4e-13) / ↑(8 * C.w) * C.μ (g, u).1
    have := @μ_nonneg C g
    --> this : 0 ≤ C.μ g
    refine single_le g (by simp +contextual) (by positivity) ?_
    --> ⊢ (C.μ g * Ex fun ω => 1 * ind ((g, ω.U 1 % (8 * C.w)) = (g, u))) ≤ (1 + 4e-13) / ↑(8 * C.w) * C.μ (g, u).1
    grw [← Pr_mod 1 h.2 (by have := C.ok; omega)]; /-> ⊢ … ≤ (Pr fun x => x.U 1 % (8 * C.w) = (g, u).2) * C.μ (g, u).1 -/ simp [Pr, mul_comm]
  --> c : Step {i | i.1 = 1} ((1 + 4e-13) / ↑(8 * C.w)) C.S C.μ {p | p.1 ∈ C.S ∧ p.2 < 8 * C.w} (fun x => C.μ x.1) (fun g ω => (g, ω.U 1 % (8 * C.w))) fun x x_1 => 1
  have d {x} : (∃ s < N, x / C.stride = code s) → C.stride ≤ x := fun ⟨s, _, e⟩ => (Nat.div_ne_zero_iff.1 (e ▸ p s)).2
  have l := C.half_le; have m : 4 ≤ C.half := by have := C.pos; unfold Torus.half; /-> l : 2 * C.half ≤ C.stride;  this : 0 < C.L1 ∧ 0 < C.L2 ∧ 0 < C.w ∧ 0 < C.half ∧ C.L1 ≤ C.half ∧ C.L2 ≤ C.half  ⊢ 4 ≤ 4 * C.L1 * C.L2 -/ nlinarith
  --> l : 2 * C.half ≤ C.stride
  refine (((a.comp b ?_).comp c ?_).comp (C.sym_step (T := ∅)) (by simp)).congr ?_ ?_ (fun _ _ _ => rfl) (by simp)
  --> ⊢ ∀ i ∈ {i | ∃ s < N, i.1 / C.stride = code s}, i ∉ {i | C.half ≤ i.1 ∧ i.1 < 2 * C.half}
  iterate 3
    intro i; specialize @d i.1; clear * - d l m
    by_cases h : ∃ s < N, i.1 / C.stride = code s <;> simp only [Set.mem_union, Set.mem_ofPred_eq, h] at d ⊢ <;> grind
  --> ⊢ ((1 + 4e-13) ^ C.half) ^ N * (1 + 4e-13) ^ C.half * ((1 + 4e-13) / ↑(8 * C.w)) * 1 = … / ↑(8 * C.w)
  generalize (1 + 4e-13 : ℝ) = c; /-> c : ℝ  ⊢ (c ^ C.half) ^ N * c ^ C.half * (c / ↑(8 * C.w)) * 1 = c ^ (C.half * (N + 1) + 1) / ↑(8 * C.w) -/ ring

theorem couple {H : ℕ → ℕ} {b t} (hH : H = utCouple (rng ω.U ω.V) C.M C.M.top C.y0 code b t) (tb : t ≤ b) (bN : b ≤ N)
    (z : H ((C.half + 5) * (b + t + 1) + (C.half + 4)) = 0) (Hg : g ∈ C.S) :
    C.Shown (utMove C.T (ω.U 1 % (8 * C.w)) (utFill (rng ω.U ω.V) C.M fun j => H ((C.half + 5) * b + j))) (C.sample code N g ω) := by
  have m {n} i (_ : i < n) g (h : g ∈ C.S) : C.history code N i g ω ∈ C.S := (sweep_step F _).mem g h ω
  have mem {a n g} := @chain_mem _ _ (fun _ => C.S) _ a n g m
  --> mem : ∀ {a n : ℕ} {g : Cfg}, a ≤ n → g ∈ C.S → chain (C.history code N) ω a g n ∈ C.S
  refine Shown.sym (Evens.filled ?_ (mem N.zero_le Hg).1 ω) (filled_eq ω (mem N.zero_le Hg).1 le_rfl).1 (Nat.mod_lt _ (by simp [C.pos]))
  --> ⊢ C.Evens (fun j => H ((C.half + 5) * b + j)) (chain (C.history code N) ω 0 g N)
  simp only [utCouple] at hH
  have hd (i : ℕ) := run_head hH i rfl
  simp only [← add_assoc _ C.half 4] at hd z
  --> z : H ((C.half + 5) * (b + t + 1) + C.half + 4) = 0
  have run {i a e} (he : e < 2) (r : ∀ j < C.half + 4, H ((C.half + 5) * i + j) = utExtreme C.T C.y0 e j) k
      (h : ∀ j < k, H ((C.half + 5) * (i + j) + C.half + 4) = C.stride * (code (N - (a + j) - 1) + 1)) :
      C.Rep (fun j => H ((C.half + 5) * (i + k) + j)) (chain (C.history code N) ω a (C.ext e) (a + k)) := by
    induction k with
    | zero =>
      --> h : ∀ j < 0, H ((C.half + 5) * (i + j) + C.half + 4) = C.stride * (code (N - (a + j) - 1) + 1)
      --> ⊢ C.Rep (fun j => H ((C.half + 5) * (i + 0) + j)) (chain (C.history code N) ω a (C.ext e) (a + 0))
      rw [add_zero a, chain_self]
      --> ⊢ C.Rep (fun j => H ((C.half + 5) * (i + 0) + j)) (C.ext e)
      exact ⟨fun k e => (r _ (Nat.lt_add_right _ (k.parity.2.2.2.2 e))).trans ((ext_rep he).1 k e), by simpa +contextual [r] using (C.ext_rep he).2⟩
    | succ k ih =>
      --> ih : (∀ j < k, H ((C.half + 5) * (i + j) + C.half + 4) = C.stride * (code (N - (a + j) - 1) + 1)) → C.Rep (fun j => H ((C.half + 5) * (i + k) + j)) (chain (C.history code N) ω a (C.ext e) (a + k))
      --> h : ∀ j < k + 1, H ((C.half + 5) * (i + j) + C.half + 4) = C.stride * (code (N - (a + j) - 1) + 1)
      --> ⊢ C.Rep (fun j => H ((C.half + 5) * (i + (k + 1)) + j)) (chain (C.history code N) ω a (C.ext e) (a + (k + 1)))
      rw [← add_assoc a, chain_succ le_self_add]
      --> ⊢ C.Rep … (C.history code N (a + k) (chain (C.history code N) ω a (C.ext e) (a + k)) ω)
      exact run_sweep hH F (mem le_self_add (ext_mem he)) (ih fun j k => h j (by omega)) (h k k.lt_add_one)
  have ex : ∃ k, H ((C.half + 5) * (b + 1 + k) + C.half + 4) = 0 := ⟨t, by rwa [add_right_comm b]⟩
  have kt : _ ≤ t := Nat.find_min' ex (by rwa [add_right_comm b])
  --> kt : Nat.find ex ≤ t
  obtain ⟨z, least⟩ := (Nat.find_eq_iff ex).1 rfl
  --> z : H ((C.half + 5) * (b + 1 + Nat.find ex) + C.half + 4) = 0
  --> least : ∀ n < Nat.find ex, ¬H ((C.half + 5) * (b + 1 + n) + C.half + 4) = 0
  generalize Nat.find ex = k at *
  --> k : ℕ;  kt : k ≤ t;  z : H ((C.half + 5) * (b + 1 + k) + C.half + 4) = 0
  --> least : ∀ n < k, ¬H ((C.half + 5) * (b + 1 + n) + C.half + 4) = 0
  have lo i (h : i ≤ b) := @run 0 (N - b) 0 two_pos (fun _ h => (run_zero hH h :)) i fun j l => by
    --> i : ℕ;  h : i ≤ b;  j : ℕ;  l : j < i
    --> ⊢ H ((C.half + 5) * (0 + j) + C.half + 4) = C.stride * (code (N - (N - b + j) - 1) + 1)
    clear * - hd h l bN; simp (disch := omega) only [hd, if_pos, if_neg]; congr 3; /-> ⊢ b - (0 + j) - 1 = N - (N - b + j) - 1 -/ omega
  --> lo : ∀ i ≤ b, C.Rep (fun j => H ((C.half + 5) * (0 + i) + j)) (chain (C.history code N) ω (N - b) (C.ext 0) (N - b + i))
  have hi := @run (b + 1) (N - t) 1 one_lt_two (fun j h => ((run_now hH b h fun _ => rfl).choose_spec.2.1 ((hd b).trans (by simp))).trans (by simp)) k
    fun j l => (hd _).trans ((if_neg fun e => least j l ((hd _).trans (if_pos e))).trans (by clear * - tb bN; congr 3; /-> j : ℕ  ⊢ (if b + 1 + j ≤ b then b - (b + 1 + j) else b + t + 1 - (b + 1 + j)) - 1 = N - (N - t + j) - 1 -/ split <;> omega))
  --> hi : C.Rep (fun j => H ((C.half + 5) * (b + 1 + k) + j)) (chain (C.history code N) ω (N - t) (C.ext 1) (N - t + k))
  have eq j (h : j < C.half) : H ((C.half + 5) * (b + 1 + k) + j) = H ((C.half + 5) * (0 + (b - t + k)) + j) := by
    clear * - hd z least h tb
    rw [hd, ite_eq_left_iff] at z
    obtain e | ⟨l, e | ⟨-, -, e⟩⟩ := not_not.1 (mt z (by simp [Nat.ne_zero_of_lt C.top_le]))
    --> e : b + 1 + k = b
    · omega
    --> l : b + 1 < b + 1 + k;  e : H ((C.half + 5) * (b + 1 + k) + C.half + 3 - (C.half + 4)) = 0
    · obtain _ | k := k; /-> least : ∀ n < 0, ¬H ((C.half + 5) * (b + 1 + n) + C.half + 4) = 0;  l : b + 1 < b + 1 + 0;  e : H ((C.half + 5) * (b + 1 + 0) + C.half + 3 - (C.half + 4)) = 0  ⊢ H ((C.half + 5) * (b + 1 + 0) + j) = H ((C.half + 5) * (0 + (b - t + 0)) + j) -/ omega
      --> least : ∀ n < k + 1, ¬H ((C.half + 5) * (b + 1 + n) + C.half + 4) = 0;  l : b + 1 < b + 1 + (k + 1)
      --> e : H ((C.half + 5) * (b + 1 + (k + 1)) + C.half + 3 - (C.half + 4)) = 0
      --> ⊢ H ((C.half + 5) * (b + 1 + (k + 1)) + j) = H ((C.half + 5) * (0 + (b - t + (k + 1))) + j)
      exact (least k k.lt_add_one (.trans (by simp only [mul_add]; congr 1; omega) e)).elim
    --> l : b + 1 < b + 1 + k
    --> e : (∑ x ∈ range C.half, if H ((C.half + 5) * (b + 1 + k) + C.half + 3 - (C.half + 3 - x)) = H ((C.half + 5) * (b + 1 + k) + C.half + 3 - ((C.half + 5) * (t + 1) + (C.half + 3 - x))) then 0 else 1) = 0
    obtain ⟨b, rfl⟩ := Nat.exists_eq_add_of_le tb
    --> tb : t ≤ t + b;  least : ∀ n < k, ¬H ((C.half + 5) * (t + b + 1 + n) + C.half + 4) = 0
    --> l : t + b + 1 < t + b + 1 + k
    --> e : (∑ x ∈ range C.half, if H ((C.half + 5) * (t + b + 1 + k) + C.half + 3 - (C.half + 3 - x)) = H ((C.half + 5) * (t + b + 1 + k) + C.half + 3 - …) then 0 else 1) = 0
    --> ⊢ H ((C.half + 5) * (t + b + 1 + k) + j) = H ((C.half + 5) * (0 + (t + b - t + k)) + j)
    simp [mul_add] at e ⊢
    --> e : ∀ i < C.half, H ((C.half + 5) * t + (C.half + 5) * b + (C.half + 5) + (C.half + 5) * k + C.half + 3 - (C.half + 3 - i)) = H ((C.half + 5) * t + (C.half + 5) * b + (C.half + 5) + (C.half + 5) * k + C.half + 3 - ((C.half + 5) * t + (C.half + 5) + (C.half + 3 - i)))
    --> ⊢ H ((C.half + 5) * t + (C.half + 5) * b + (C.half + 5) + (C.half + 5) * k + j) = H ((C.half + 5) * b + (C.half + 5) * k + j)
    convert e j h using 2 <;> omega
  have ag := Evens.agree hi.1 (lo _ (by omega)).1 eq (mem le_self_add (ext_mem one_lt_two)) (mem le_self_add (ext_mem two_pos))
  --> ag : Agree (chain (C.history code N) ω (N - t) (C.ext 1) (N - t + k)) (chain (C.history code N) ω (N - b) (C.ext 0) (N - b + (b - t + k)))
  have p := chain_top (A := fun _ => C.S) (n := N - t + k) m (· ≤ ·) (fun _ _ _ a _ b => sweep_mono F a b) le_self_add (ext_mem one_lt_two) (fun _ => le_top) Hg
  --> p : chain (C.history code N) ω 0 g (N - t + k) ≤ chain (C.history code N) ω (N - t) (C.ext 1) (N - t + k)
  have q := chain_top (A := fun _ => C.S) (n := N - b + (b - t + k)) m (· ≥ ·) (fun _ _ _ a _ b => sweep_mono F b a) le_self_add (ext_mem two_pos)
    (fun _ h => bot_le h.1 h.2.1) Hg
  --> q : chain (C.history code N) ω 0 g (N - b + (b - t + k)) ≥ chain (C.history code N) ω (N - b) (C.ext 0) (N - b + (b - t + k))
  specialize lo b le_rfl
  --> lo : C.Rep (fun j => H ((C.half + 5) * (0 + b) + j)) (chain (C.history code N) ω (N - b) (C.ext 0) (N - b + b))
  clear * - ag p q lo kt tb bN
  rw [show N - t + k = N - b + (b - t + k) by omega] at p ag
  --> ag : Agree (chain (C.history code N) ω (N - t) (C.ext 1) (N - b + (b - t + k))) …
  --> p : chain (C.history code N) ω 0 g (N - b + (b - t + k)) ≤ chain (C.history code N) ω (N - t) (C.ext 1) (N - b + (b - t + k))
  have l : N - b + (b - t + k) ≤ N := by omega
  have := chain_rel (f := C.history code N) (ω := ω) (fun _ => Agree) (fun _ _ _ _ => sweep_agree) l fun x y e => ((p x y).trans_eq (ag x y e)).antisymm (q x y)
  --> this : Agree (chain (C.history code N) ω (N - b + (b - t + k)) (chain (C.history code N) ω 0 g (N - b + (b - t + k))) N) (chain (C.history code N) ω (N - b + (b - t + k)) (chain (C.history code N) ω (N - b) (C.ext 0) (N - b + (b - t + k))) N)
  rw [chain_chain (by simp) l, chain_chain le_self_add l] at this
  --> this : Agree (chain (C.history code N) ω 0 g N) (chain (C.history code N) ω (N - b) (C.ext 0) N)
  intro j x y k e
  --> kt : k✝ ≤ t
  --> ag : Agree (chain (C.history code N) ω (N - t) (C.ext 1) (N - b + (b - t + k✝))) (chain (C.history code N) ω (N - b) (C.ext 0) (N - b + (b - t + k✝)))
  --> p : chain (C.history code N) ω 0 g (N - b + (b - t + k✝)) ≤ chain (C.history code N) ω (N - t) (C.ext 1) (N - b + (b - t + k✝))
  --> q : chain (C.history code N) ω 0 g (N - b + (b - t + k✝)) ≥ chain (C.history code N) ω (N - b) (C.ext 0) (N - b + (b - t + k✝))
  --> l : N - b + (b - t + k✝) ≤ N;  j : ℕ;  x y : ℤ;  k : C.At j x y;  e : (x + y) % 2 = 0
  --> ⊢ (fun j => H ((C.half + 5) * b + j)) j = par (C.w + 1) (chain (C.history code N) ω 0 g N x y)
  simpa [this x y e, bN] using lo.1 k e

end SP.UTest

end

section -- Kern.Toggle


/-! The Metropolis toggle with a blocking coin. -/

namespace SP.Kern
open Finset _root_.Src Numerics SP.Fast

/-- The lanes that may move, the lanes that are annealed, their target parities, and whether the force is upwards. -/
structure Rule where
  (act ann ref : ℕ)
  dir : Bool

def eventWt (u v t : ℝ) (ch z : ℕ) : ℝ := u ^ pop (ch &&& Lang.not z) * v ^ pop (z &&& Lang.not ch) * t ^ pop (ch &&& z)

noncomputable def gate (A p : ℕ) (ω : Src) : ℕ := if A = 0 then Lang.not 0 else coin A (ω.U p) (ω.V p)

theorem and_ones {a : ℕ} (h : a < 2 ^ 64) : a &&& Lang.not 0 = a := Nat.and_two_pow_sub_one_of_lt_two_pow h

theorem bd_add (g : Cfg) (k x y l b) : bd (g · · · + k) x y l b = bd g x y l b + k := by
  cases b <;> simp only [bd, site, add_right_comm _ k, add_sub_right_comm _ k, max_add_add_right, min_add_add_right]

namespace Geo
variable (G : Geo) (x y : ℤ) (R : Rule) (a c : ℕ) (g : Cfg)

/-- The word `F`, with the allowing coins `a`. -/
def mov : ℕ := G.free x y g &&& R.act &&& (a ||| pack G.w fun l => up g x y l ^^ R.dir)

/-- The word `z`. -/
def hit : ℕ := G.mov x y R a g &&& (par G.w (g x y) ^^^ Lang.not R.ref) &&& R.ann

/-- The word `ch`, with the coins `c`. -/
def chg : ℕ := G.mov x y R a g ^^^ G.hit x y R a g &&& Lang.not c

def toggle : Cfg := G.heat x y R.act (pack G.w fun l => up g x y l ^^ (G.chg x y R a c g).testBit l) g

def Allows (μ : Cfg → ℝ) (dir : Bool) (A : ℕ) : Prop :=
  ∃ φ, G.Tilt x y φ μ ∧ (A = 0 ∧ φ = 0 ∨ |φ| ≤ 5 ∧ (dir ↔ 0 < φ) ∧ A = prFloor (Real.exp (-|φ|) * 2 ^ 63))

variable {G x y R a c g} {old p m : ℕ}

theorem free_lt : G.free x y g < 2 ^ 64 := (pack_lt ..).trans_le (Nat.pow_le_pow_right two_pos G.ok.2.2.2)

theorem mov_lt : G.mov x y R a g < 2 ^ G.w := (Nat.and_le_left.trans Nat.and_le_left).trans_lt (pack_lt ..)

theorem hit_lt : G.hit x y R a g < 2 ^ G.w := (Nat.and_le_left.trans Nat.and_le_left).trans_lt mov_lt

theorem chg_lt : G.chg x y R a c g < 2 ^ G.w := Nat.xor_lt_two_pow mov_lt (Nat.and_le_left.trans_lt hit_lt)

theorem mov_ones : G.mov x y R (Lang.not 0) g = G.free x y g &&& R.act := Nat.eq_of_testBit_eq fun l => by
  --> ⊢ (G.mov x y R (Lang.not 0) g).testBit l = (G.free x y g &&& R.act).testBit l
  have := G.ok.2.2.2; simp [mov, free]; /-> this : G.w ≤ 64  ⊢ l < G.w → bd g x y (↑l) false < bd g x y (↑l) true → R.act.testBit l = true → l < 64 ∨ l < G.w ∧ ¬up g x y ↑l = R.dir -/ omega

theorem mov_eq (H : g ∈ G.Ok) (ho : Shows G.w old (g x y)) (hp : Shows G.w p (g x (y + 1))) (M : Mask m (y + R.dir.toNat + 1)) :
    G.mov x y R a g = G.free x y g &&& R.act &&& (a ||| old ^^^ p ^^^ m) := Nat.eq_of_testBit_eq fun l => by
  --> ⊢ (G.mov x y R a g).testBit l = (G.free x y g &&& R.act &&& (a ||| old ^^^ p ^^^ m)).testBit l
  cases h : (G.free x y g).testBit l <;> simp only [mov, Nat.testBit_and, h, Bool.false_and]
  --> h : (G.free x y g).testBit l = true
  --> ⊢ (true && R.act.testBit l && (a ||| pack G.w fun l => up g x y ↑l ^^ R.dir).testBit l) = (true && R.act.testBit l && (a ||| old ^^^ p ^^^ m).testBit l)
  simp [free] at h
  --> h : l < G.w ∧ bd g x y (↑l) false < bd g x y (↑l) true
  cases e : R.dir <;> simp [h, ho l, hp l, M l (h.1.trans_le G.ok.2.2.2), up_eq H h.2, odd_add, e, show odd 1 from rfl]

theorem flipBox_and (H : g ∈ G.Ok) {b q o : ℕ} (A : Around G.w g x y a b p q m) (h : (x + y) % 2 = o)
    (e : ∀ l, R.act.testBit l → 0 < l + o ∧ l + o < G.w) :
    flipBox (halfLanes a b p q m (2 ^ G.w - 1)) o &&& R.act = G.mov x y R (Lang.not 0) g := Nat.eq_of_testBit_eq fun l => by
  --> ⊢ (flipBox (halfLanes a b p q m (2 ^ G.w - 1)) o &&& R.act).testBit l = (G.mov x y R (Lang.not 0) g).testBit l
  cases k : R.act.testBit l <;> simp [mov_ones, free, flipBox_eq H A h, k, e]
  --> k : R.act.testBit l = true  ⊢ bd g x y (↑l) false < bd g x y (↑l) true → l < G.w
  have := e l k; /-> this : 0 < l + o ∧ l + o < G.w -/ omega

theorem hit_eq (h : Shows G.w old (g x y)) : G.hit x y R a g = G.mov x y R a g &&& (old ^^^ Lang.not R.ref) &&& R.ann :=
  Nat.eq_of_testBit_eq fun l => by by_cases k : l < G.w <;> simp [hit, h l, k, bit_lt mov_lt]

theorem par_toggle (H : g ∈ G.Ok) : par G.w (G.toggle x y R a c g x y) = par G.w (g x y) ^^^ G.chg x y R a c g := by
  refine Nat.eq_of_testBit_eq fun l => ?_
  --> l : ℕ
  --> ⊢ (par G.w (G.toggle x y R a c g x y)).testBit l = (par G.w (g x y) ^^^ G.chg x y R a c g).testBit l
  by_cases k : l < G.w <;> simp [k, bit_lt chg_lt, toggle, heat_eq H, odd_add]
  --> k : l < G.w
  --> ⊢ odd (if l ∈ G.lanes x y R.act g then (up g x y ↑l ^^ (G.chg x y R a c g).testBit l).toInt - (up g x y ↑l).toInt else 0) = (G.chg x y R a c g).testBit l
  split_ifs with h
  --> h : l ∈ G.lanes x y R.act g  ⊢ odd (… - (up g x y ↑l).toInt) = (G.chg x y R a c g).testBit l
  · cases up g x y l <;> cases Nat.testBit _ l <;> rfl
  --> h : l ∉ G.lanes x y R.act g  ⊢ odd 0 = (G.chg x y R a c g).testBit l
  · have : (G.mov x y R a g).testBit l = false := by contrapose! h; simp [mov, free] at h; /-> h : l < G.w ∧ bd g x y (↑l) false < bd g x y (↑l) true ∧ R.act.testBit l = true ∧ (a.testBit l = false → l < G.w ∧ ¬up g x y ↑l = R.dir)  ⊢ l ∈ G.lanes x y R.act g -/ simp [lanes, h, Free]
    simp [chg, hit, this, odd]

theorem shows_toggle (H : g ∈ G.Ok) (h : Shows G.w old (g x y)) : Shows G.w (old ^^^ G.chg x y R a c g) (G.toggle x y R a c g x y) :=
  fun l k => by simpa [k, h l] using congrArg (·.testBit l) (par_toggle H).symm

theorem toggle_ok (H : g ∈ G.Ok) : G.toggle x y R a c g ∈ G.Ok := heat_ok H

theorem toggle_other (H : g ∈ G.Ok) {i j l} (h : G.Same x y i j → ¬ G.bit R.act l) : G.toggle x y R a c g i j l = g i j l := by
  rw [toggle, heat, put]; split_ifs with s; /-> s : G.Same x y i j  ⊢ (fun l => if G.bit R.act l = true then bd g x y l (G.bit (pack G.w fun l => up g x y ↑l ^^ (G.chg x y R a c g).testBit l) l) else g x y l) l = g i j l -/ exacts [by simp [h s, s.eq H], rfl]

theorem sparse_events (H : g ∈ G.Ok) (m) : Sparse (G.chg x y R a c g &&& m ||| G.hit x y R a g) := by
  have this l : (G.chg x y R a c g &&& m ||| G.hit x y R a g).testBit l → Free g x y l := by
    by_cases h : Free g x y l <;> simp [chg, hit, mov, free, h]
  exact fun l a b => sparse H (this _ a) (this _ b)

theorem toggle_add (k : ℤ) : G.hit x y R a (g · · · + 2 * k) = G.hit x y R a g ∧ G.chg x y R a c (g · · · + 2 * k) = G.chg x y R a c g ∧
    G.toggle x y R a c (g · · · + 2 * k) = (G.toggle x y R a c g · · · + 2 * k) := by
  simp [funext_iff, toggle, heat, put, chg, hit, mov, free, Free, up, par, odd, bd_add, ite_apply, ite_add]

variable {S S' : Set (ℕ × ℕ)} {c c' q r κ φ u v t : ℝ} {b b' : Src → ℕ} {μ : Cfg → ℝ}

/-- `u`, `v` and `t` are the weights of the events 10, 00 and 01. -/
theorem toggle_step (T : G.Tilt x y φ μ) (R : Rule) (C : Coins S c q b) (C' : Coins S' c' r b') (d : ∀ i ∈ S, i ∉ S')
    (hr : Real.exp (if R.dir then -φ else φ) ∈ Set.Icc r (r + κ - 1)) (h : 0 ≤ u ∧ 0 ≤ v ∧ 0 ≤ t ∧ u + (1 - q) * v ≤ 1 ∧ q * t ≤ 1) :
    Step (S ∪ S') (c * c' * κ ^ 64) G.Ok μ G.Ok μ (fun g ω => G.toggle x y R (b' ω) (b ω) g)
      fun g ω => eventWt u v t (G.chg x y R (b' ω) (b ω) g &&& R.ann) (G.hit x y R (b' ω) g) := by
  let Z l (n : ℤ) (s a : Bool) := (a || (s ^^ R.dir)) && ((odd n ^^ !R.ref.testBit l) ^^ s) && R.ann.testBit l
  let X l n (s c a : Bool) := (a || (s ^^ R.dir)) ^^ (Z l n s a && !c)
  let W (x z : Bool) := (if x && !z then u else 1) * (if z && !x then v else 1) * if x && z then t else 1
  obtain ⟨⟨r1, r2⟩, u0, v0, t0, h1, h2⟩ := And.intro hr h
  --> r1 : r ≤ Real.exp (if R.dir = true then -φ else φ)
  --> r2 : Real.exp (if R.dir = true then -φ else φ) ≤ r + κ - 1;  u0 : 0 ≤ u;  v0 : 0 ≤ v;  t0 : 0 ≤ t
  --> h1 : u + (1 - q) * v ≤ 1;  h2 : q * t ≤ 1
  refine (line_step (act := R.act) T C C' d (κ := κ) (by linarith) (fun l n s c a => s ^^ X l n s c a)
    (fun l n s c a => W (X l n s c a && R.ann.testBit l) (Z l n s a)) (by intros; positivity) fun l n s => ?_).congr subset_rfl rfl
    (fun g H ω => heat_congr H fun l k => ?_) fun g H ω => ?_
  --> l : ℕ;  n : ℤ;  s : Bool
  --> ⊢ (∑ s_1, Real.exp (φ * (↑s_1.toInt - ↑s.toInt)) * ∑ u, ber q u * ∑ v, ber r v * if (s_1 ^^ X l n s_1 u v) = s then W (X l n s_1 u v && R.ann.testBit l) (Z l n s_1 v) else 0) ≤ κ
  · have r0 : 0 ≤ r := (coins_range C').2 true
    have q0 : 0 ≤ (1 - q) * v := mul_nonneg ((coins_range C).2 false) v0
    have q1 : 0 ≤ q * t := mul_nonneg ((coins_range C).2 true) t0
    obtain ⟨e, f, he, hf⟩ : ∃ e f, Real.exp (if R.dir then -φ else φ) = e ∧ Real.exp (-if R.dir then -φ else φ) = f := by simp
    have r3 : f * r ≤ 1 := by subst hf; grw [r1, ← Real.exp_add]; /-> ⊢ Real.exp ((-if R.dir = true then -φ else φ) + if R.dir = true then -φ else φ) ≤ 1 -/ simp
    rw [he] at r1 r2
    --> r2 : e ≤ r + κ - 1;  r1 : r ≤ e
    have this A B (h : 0 ≤ A ∧ 0 ≤ B ∧ B + A ≤ 1) : 1 - r + r * A + e * B ≤ κ ∧ A + f * r * B ≤ κ := by
      obtain ⟨a, b, c⟩ := h
      --> C : Coins S c✝ q b✝;  h : 0 ≤ u ∧ 0 ≤ v ∧ 0 ≤ t ∧ u + (1 - q) * v ≤ 1 ∧ q * t ≤ 1;  a : 0 ≤ A
      --> b : 0 ≤ B;  c : B + A ≤ 1
      constructor <;> nlinarith only [a, b, c, r0, r1, r2, r3]
    obtain ⟨⟨a1, a2⟩, ⟨a3, a4⟩, a5, a6⟩ := And.intro (this 0 1 (by simp)) (And.intro (this _ _ ⟨q0, u0, h1⟩) (this 0 _ ⟨le_rfl, q1, by simpa⟩))
    --> a1 : 1 - r + r * 0 + e * 1 ≤ κ;  a2 : 0 + f * r * 1 ≤ κ;  a3 : 1 - r + r * ((1 - q) * v) + e * u ≤ κ
    --> a4 : (1 - q) * v + f * r * u ≤ κ;  a5 : 1 - r + r * 0 + e * (q * t) ≤ κ;  a6 : 0 + f * r * (q * t) ≤ κ
    simp only [X, Z, W, Fintype.sum_bool, ber]
    generalize (odd n ^^ !R.ref.testBit l) = i, R.ann.testBit l = j, R.dir = k at *
    --> i j k : Bool;  hr : Real.exp (if k = true then -φ else φ) ∈ Set.Icc r (r + κ - 1)
    --> he : Real.exp (if k = true then -φ else φ) = e;  hf : Real.exp (-if k = true then -φ else φ) = f
    --> ⊢ (long)
    clear * - a1 a2 a3 a4 a5 a6 he hf
    cases k <;> simp at he hf <;> cases s <;> cases j <;> cases i <;> simp [he, hf] <;> linarith
  --> g : Cfg;  H : g ∈ G.Ok;  ω : Src;  l : ℕ;  k : l ∈ G.lanes x y R.act g
  --> ⊢ (pack G.w fun l => up g x y ↑l ^^ X l (bd g x y (↑l) false) (up g x y ↑l) ((b ω).testBit l) ((b' ω).testBit l)).testBit l = (pack G.w fun l => up g x y ↑l ^^ (G.chg x y R (b' ω) (b ω) g).testBit l).testBit l
  all_goals
   have key l (k : l ∈ G.lanes x y R.act g) : (G.hit x y R (b' ω) g).testBit l = Z l (bd g x y l false) (up g x y l) ((b' ω).testBit l) ∧
      (G.chg x y R (b' ω) (b ω) g).testBit l = X l (bd g x y l false) (up g x y l) ((b ω).testBit l) ((b' ω).testBit l) ∧ l < G.w ∧ l < 64 := by
    obtain ⟨i, j, k⟩ := mem_filter.1 k
    rw [mem_range] at i
    have : odd (g x y l) = (odd (bd g x y l false) ^^ up g x y l) := by
      rw [bd_eq H, if_pos k, odd_add]; cases odd (g x y l) <;> cases up g x y l <;> rfl
    simp [hit, chg, mov, free, X, Z, i, j, k, i.trans_le G.ok.2.2.2, this, bne_comm (a := R.ref.testBit l)]
  --> key : ∀ l ∈ G.lanes x y R.act g, (G.hit x y R (b' ω) g).testBit l = Z l (bd g x y (↑l) false) (up g x y ↑l) ((b' ω).testBit l) ∧ (G.chg x y R (b' ω) (b ω) g).testBit l = X l (bd g x y (↑l) false) (up g x y ↑l) ((b ω).testBit l) ((b' ω).testBit l) ∧ l < G.w ∧ l < 64
  · simp only [testBit_pack, key l k]
  --> key : ∀ l ∈ G.lanes x y R.act g, (G.hit x y R (b' ω) g).testBit l = Z l (bd g x y (↑l) false) (up g x y ↑l) ((b' ω).testBit l) ∧ (G.chg x y R (b' ω) (b ω) g).testBit l = X l (bd g x y (↑l) false) (up g x y ↑l) ((b ω).testBit l) ((b' ω).testBit l) ∧ l < G.w ∧ l < 64
  --> ⊢ ∏ l ∈ G.lanes x y R.act g, W (… && R.ann.testBit l) (Z l (bd g x y (↑l) false) (up g x y ↑l) ((b' ω).testBit l)) = eventWt u v t (G.chg x y R (b' ω) (b ω) g &&& R.ann) (G.hit x y R (b' ω) g)
  have this u a (h : ∀ l, (G.mov x y R (b' ω) g).testBit l = false → Nat.testBit a l = false) :
      u ^ pop a = ∏ l ∈ G.lanes x y R.act g, if a.testBit l then u else (1 : ℝ) := by
    rw [← prod_filter, prod_const, pop]; congr 2; ext l
    --> ⊢ l ∈ {l ∈ range 64 | a.testBit l = true} ↔ l ∈ {a_1 ∈ G.lanes x y R.act g | a.testBit a_1 = true}
    simp only [mem_filter (a := l) (p := (a.testBit ·)), mem_range]
    --> ⊢ l < 64 ∧ a.testBit l = true ↔ l ∈ G.lanes x y R.act g ∧ a.testBit l = true
    refine and_congr_left fun e => ⟨fun _ => ?_, fun k => (key l k).2.2.2⟩
    --> e : a.testBit l = true;  x✝ : l < 64  ⊢ l ∈ G.lanes x y R.act g
    have := mt (h l) (by simpa); rw [Bool.not_eq_false] at this; simp [mov, free] at this; /-> this : ((l < G.w ∧ bd g x y (↑l) false < bd g x y (↑l) true) ∧ R.act.testBit l = true) ∧ ((b' ω).testBit l = true ∨ l < G.w ∧ ¬up g x y ↑l = R.dir) -/ simp [lanes, this, Free]
  rw [eventWt, this, this, this, ← prod_mul_distrib, ← prod_mul_distrib]
  --> ⊢ … = ∏ x_1 ∈ G.lanes x y R.act g, ((if (G.chg x y R (b' ω) (b ω) g &&& R.ann &&& Lang.not (G.hit x y R (b' ω) g)).testBit x_1 = true then u else 1) * if (G.hit x y R (b' ω) g &&& Lang.not …).testBit x_1 = true then v else 1) * if (G.chg x y R (b' ω) (b ω) g &&& R.ann &&& G.hit x y R (b' ω) g).testBit x_1 = true then t else 1
  · exact prod_congr rfl fun l k => by simp only [Nat.testBit_and, Lang.testBit_not, key l k, decide_true, Bool.xor_true, W]
  --> ⊢ ∀ (l : ℕ), (G.mov x y R (b' ω) g).testBit l = false → (G.chg x y R (b' ω) (b ω) g &&& R.ann &&& G.hit x y R (b' ω) g).testBit l = false
  all_goals simp +contextual [chg, hit]

theorem box_step (T : G.Tilt x y 0 μ) (R : Rule) (C : Coins S c q b) (h : 0 ≤ u ∧ 0 ≤ v ∧ 0 ≤ t ∧ u + (1 - q) * v ≤ 1 ∧ q * t ≤ 1) :
    Step S c G.Ok μ G.Ok μ (fun g ω => G.toggle x y R (Lang.not 0) (b ω) g)
      fun g ω => eventWt u v t (G.chg x y R (Lang.not 0) (b ω) g &&& R.ann) (G.hit x y R (Lang.not 0) g) := by
  simpa using toggle_step (κ := 1) (b' := fun _ => Lang.not 0) T R C (coins_ones (S := ∅)) (by simp) (by simp) h

/-- The weights of `prCost_spec`. -/
theorem weights {Q P : ℕ} (hQ : Q ≤ 2 ^ 63) (hP : P ≤ 2 ^ 63) : let q : ℝ := Q / 2 ^ 63; let u : ℝ := P / 2 ^ 63
    0 ≤ u ∧ 0 ≤ (1 - u) / (1 - q) ∧ 0 ≤ q⁻¹ ∧ u + (1 - q) * ((1 - u) / (1 - q)) ≤ 1 ∧ q * q⁻¹ ≤ 1 := by
  have {Q : ℕ} (h : Q ≤ 2 ^ 63) : (0 : ℝ) ≤ 1 - Q / 2 ^ 63 := by grw [h]; /-> ⊢ 0 ≤ 1 - ↑(2 ^ 63) / 2 ^ 63 -/ norm_num
  have _ := this hQ; have := this hP
  --> x✝ : 0 ≤ 1 - ↑Q / 2 ^ 63;  this : 0 ≤ 1 - ↑P / 2 ^ 63
  exact ⟨by positivity, by positivity, by positivity, by grw [mul_div_left_comm, div_self_le_one]; simp, mul_inv_le_one⟩

theorem ring_step (F : Prob.Num.Facts) {A Q z : ℕ} (B : G.Allows x y μ R.dir A) (hz : 0 < z) (hQ : Q ≤ 2 ^ 63)
    (h : 0 ≤ u ∧ 0 ≤ v ∧ 0 ≤ t ∧ u + (1 - Q / 2 ^ 63) * v ≤ 1 ∧ Q / 2 ^ 63 * t ≤ 1) :
    Step (block z (if A = 0 then 1 else 2)) (1 + 5e-14) G.Ok μ G.Ok μ (fun g ω => G.toggle x y R (gate A (z - 1) ω) (coin Q (ω.U z) (ω.V z)) g)
      fun g ω => eventWt u v t (G.chg x y R (gate A (z - 1) ω) (coin Q (ω.U z) (ω.V z)) g &&& R.ann) (G.hit x y R (gate A (z - 1) ω) g) := by
  have C := Coins.nat (S := {i | i.1 = z}) F hQ fun _ => rfl
  --> C : Coins {i | i.1 = z} (1 + 2e-14) (↑Q / 2 ^ 63) fun ω => coin Q (ω.U z) (ω.V z)
  obtain ⟨φ, T, ⟨rfl, rfl⟩ | ⟨a, d, rfl⟩⟩ := B
  --> T : G.Tilt x y 0 μ
  --> ⊢ Step (block z (if 0 = 0 then 1 else 2)) (1 + 5e-14) G.Ok μ G.Ok μ (fun g ω => G.toggle x y R (gate 0 (z - 1) ω) (coin Q (ω.U z) (ω.V z)) g) fun g ω => eventWt u v t (G.chg x y R (gate 0 (z - 1) ω) (coin Q (ω.U z) (ω.V z)) g &&& R.ann) (G.hit x y R (gate 0 (z - 1) ω) g)
  · exact ((box_step T R C h).congr (by simp +contextual) rfl (by simp [gate]) (by simp [gate])).weaken (by norm_num) fun g H => (T g H).1
  --> φ : ℝ;  T : G.Tilt x y φ μ;  a : |φ| ≤ 5;  d : R.dir = true ↔ 0 < φ
  --> ⊢ Step (block z (if prFloor (Real.exp (-|φ|) * 2 ^ 63) = 0 then 1 else 2)) (1 + 5e-14) G.Ok μ G.Ok μ (fun g ω => G.toggle x y R (gate (prFloor (Real.exp (-|φ|) * 2 ^ 63)) (z - 1) ω) (coin Q (ω.U z) (ω.V z)) g) fun g ω => eventWt u v t (G.chg x y R (gate (prFloor (Real.exp (-|φ|) * 2 ^ 63)) (z - 1) ω) (coin Q (ω.U z) (ω.V z)) g &&& R.ann) (G.hit x y R (gate (prFloor (Real.exp (-|φ|) * 2 ^ 63)) (z - 1) ω) g)
  obtain ⟨n, q, b, c, C'⟩ := floor_coins F (r := Real.exp (-|φ|)) (by grw [Real.exp_neg, exp_le a]; norm_num) (by simp) (z - 1)
  --> n : prFloor (Real.exp (-|φ|) * 2 ^ 63) ≠ 0;  q : ℝ;  b : q ≤ Real.exp (-|φ|)
  --> c : Real.exp (-|φ|) - 3e-19 ≤ q
  --> C' : Coins {i | i.1 = z - 1} (1 + 2e-14) q fun ω => coin (prFloor (Real.exp (-|φ|) * 2 ^ 63)) (ω.U (z - 1)) (ω.V (z - 1))
  simp only [gate, if_neg n]
  --> ⊢ Step (block z 2) (1 + 5e-14) G.Ok μ G.Ok μ (fun g ω => G.toggle x y R (coin … (ω.U (z - 1)) (ω.V (z - 1))) (coin Q (ω.U z) (ω.V z)) g) fun g ω => eventWt u v t (G.chg x y R (coin … (ω.U (z - 1)) (ω.V (z - 1))) (coin Q (ω.U z) (ω.V z)) g &&& R.ann) (G.hit x y R (coin … (ω.U (z - 1)) (ω.V (z - 1))) g)
  refine ((toggle_step (κ := 1 + 3e-19) T R C C' (by simp; omega) ?_ h).congr (by simp [Set.subset_def]; omega) rfl
    (fun _ _ _ => rfl) fun _ _ _ => rfl).weaken (by norm_num) fun g H => (T g H).1
  --> ⊢ Real.exp (if R.dir = true then -φ else φ) ∈ Set.Icc q (q + (1 + 3e-19) - 1)
  rw [show ite .. = -|φ| by clear * - d; grind]
  --> ⊢ Real.exp (-|φ|) ∈ Set.Icc q (q + (1 + 3e-19) - 1)
  generalize (3e-19 : ℝ) = δ at *
  --> δ : ℝ;  c : Real.exp (-|φ|) - δ ≤ q  ⊢ Real.exp (-|φ|) ∈ Set.Icc q (q + (1 + δ) - 1)
  exact ⟨b, by linarith⟩

end Geo
end SP.Kern

end

section -- Prob.Cost



/-! Logarithms and the weight of a sweep in fixed point. -/

namespace SP
open Numerics Real

theorem cast_div_mem (a : ℕ) {b : ℕ} (h : 0 < b) : (a / b : ℕ) ≤ (a / b : ℝ) ∧ (a / b : ℝ) ≤ (a / b : ℕ) + 1 :=
  ⟨Nat.cast_div_le, Nat.floor_div_eq_div (K := ℝ) a b ▸ (Nat.lt_floor_add_one _).le⟩

theorem Prob.floor_log {x : ℝ} (h : 1 ≤ x) (k : x ≤ 2) : |prFloor (log x * (2 ^ 56 : ℕ)) - log x * (2 ^ 56 : ℕ)| ≤ 2 := by
  rw [abs_sub_comm, abs_of_nonneg (sub_nonneg.2 (prFloor_le (mul_nonneg (log_nonneg h) (by simp)))), sub_le_iff_le_add']
  --> ⊢ log x * ↑(2 ^ 56) ≤ ↑(prFloor (log x * ↑(2 ^ 56))) + 2
  exact le_prFloor (by grw [log_le_self (by linarith), k]; /-> ⊢ 2 * ↑(2 ^ 56) ≤ 2 ^ 63 -/ norm_num)

theorem Prob.log_base {d : ℕ} (h : d < 2 ^ 62) {x} (e : x = d % 140737488355328 * 512 / (65536 - d / 140737488355328)) :
    |(prLogTab (d / 140737488355328) + x + x / 1024 * (x / 1024) / 137438953472 : ℕ) + log (1 - d / 2 ^ 63) * 2 ^ 56| ≤ 2060 := by
  obtain ⟨i, r, hi, hr, a, b, rfl⟩ : ∃ i r : ℕ, (i : ℝ) ≤ 32768 ∧ (r : ℝ) ≤ 140737488355328 ∧ d / 140737488355328 = i ∧
    d % 140737488355328 = r ∧ d = i * 140737488355328 + r := ⟨d / 140737488355328, d % 140737488355328, by norm_cast; /-> ⊢ d / 140737488355328 ≤ 32768 ∧ d % 140737488355328 ≤ 140737488355328 ∧ d / 140737488355328 = d / 140737488355328 ∧ d % 140737488355328 = d % 140737488355328 ∧ d = d / 140737488355328 * 140737488355328 + d % 140737488355328 -/ omega⟩
  --> ⊢ |↑(prLogTab ((i * 140737488355328 + r) / 140737488355328) + x + …) + log (1 - ↑(i * 140737488355328 + r) / 2 ^ 63) * 2 ^ 56| ≤ 2060
  rw [a, b] at e
  --> e : x = r * 512 / (65536 - i)
  have i0 := i.cast_nonneg (α := ℝ)
  --> i0 : 0 ≤ ↑i
  have i1 : (0 : ℝ) < 65536 - i := by linarith
  have t := floor_log ((one_le_div i1).2 (sub_le_self _ i0)) ((div_le_iff₀ i1).2 (by linarith))
  --> t : |↑(prFloor (log (65536 / (65536 - ↑i)) * ↑(2 ^ 56))) - log (65536 / (65536 - ↑i)) * ↑(2 ^ 56)| ≤ 2
  have hx := e ▸ cast_div_mem (r * 512) (b := 65536 - i) (by omega)
  --> hx : ↑x ≤ ↑(r * 512) / ↑(65536 - i) ∧ ↑(r * 512) / ↑(65536 - i) ≤ ↑x + 1
  push_cast [show i ≤ 65536 by omega] at hx
  --> hx : ↑x ≤ ↑r * 512 / (65536 - ↑i) ∧ ↑r * 512 / (65536 - ↑i) ≤ ↑x + 1
  rw [a, prLogTab, Nat.cast_sub (by omega)]
  --> ⊢ |↑(prFloor (log (65536 / (↑65536 - ↑i)) * ↑(2 ^ 56)) + x + …) + …| ≤ 2060
  obtain ⟨z, hz⟩ : ∃ z : ℝ, r * 512 / (65536 - i) = z * 2 ^ 56 := ⟨_, (div_mul_cancel₀ _ (by simp)).symm⟩
  have z0 : 0 ≤ z := nonneg_of_mul_nonneg_left (le_of_le_of_eq (by positivity) hz) (by simp)
  have z1 : z ≤ 1 / 32768 := by have := (div_le_iff₀ i1).2 (show (r * 512 : ℝ) ≤ 2 ^ 41 * _ by linarith); /-> this : ↑r * 512 / (65536 - ↑i) ≤ 2 ^ 41 -/ linarith
  have z2 : 0 < 1 - z := by linarith
  have l := abs_log_sub_add_sum_range_le (x := z) (by grind) 2
  --> l : |∑ i ∈ Finset.range 2, z ^ (i + 1) / (↑i + 1) + log (1 - z)| ≤ |z| ^ (2 + 1) / (1 - |z|)
  have m : z ^ 3 / (1 - z) ≤ 2.843e-14 := by grw [z1, z1]; /-> ⊢ (1 / 32768) ^ 3 / (1 - 1 / 32768) ≤ 2843e-17 -/ norm_num
  rw [abs_of_nonneg z0] at l
  --> l : |∑ i ∈ Finset.range 2, z ^ (i + 1) / (↑i + 1) + log (1 - z)| ≤ z ^ (2 + 1) / (1 - z)
  rw [show 1 - ((i * 140737488355328 + r : ℕ) : ℝ) / 2 ^ 63 = (1 - z) / (65536 / (65536 - i)) by
    push_cast; field_simp at hz ⊢; linarith, log_div z2.ne' (by positivity)]
  --> ⊢ |… + (log (1 - z) - log (65536 / (65536 - ↑i))) * 2 ^ 56| ≤ 2060
  have hy := cast_div_mem x (b := 1024) (by simp)
  --> hy : ↑(x / 1024) ≤ ↑x / ↑1024 ∧ ↑x / ↑1024 ≤ ↑(x / 1024) + 1
  generalize x / 1024 = y at *
  --> y : ℕ;  hy : ↑y ≤ ↑x / ↑1024 ∧ ↑x / ↑1024 ≤ ↑y + 1  ⊢ |↑(… + y * y / 137438953472) + …| ≤ 2060
  have hw := cast_div_mem (y * y) (b := 137438953472) (by simp)
  --> hw : ↑(y * y / 137438953472) ≤ ↑(y * y) / ↑137438953472 ∧ ↑(y * y) / ↑137438953472 ≤ ↑(y * y / 137438953472) + 1
  have y0 := y.cast_nonneg (α := ℝ)
  --> y0 : 0 ≤ ↑y
  have s := mul_self_le_mul_self y0 (b := z * 2 ^ 46) (by linarith)
  --> s : ↑y * ↑y ≤ z * 2 ^ 46 * (z * 2 ^ 46)
  have s' := mul_le_mul_of_nonneg_right (show z * 2 ^ 46 - y ≤ 2 by linarith) (show 0 ≤ z * 2 ^ 46 + y by linarith)
  --> s' : (z * 2 ^ 46 - ↑y) * (z * 2 ^ 46 + ↑y) ≤ 2 * (z * 2 ^ 46 + ↑y)
  norm_num [Finset.sum_range_succ, abs_le, -CharP.cast_eq_zero] at l t hw ⊢
  --> l : -(z ^ 3 / (1 - z)) ≤ z + z ^ 2 / 2 + log (1 - z) ∧ z + z ^ 2 / 2 + log (1 - z) ≤ z ^ 3 / (1 - z)
  --> t : log (65536 / (65536 - ↑i)) * 72057594037927936 ≤ ↑(prFloor (log (65536 / (65536 - ↑i)) * 72057594037927936)) + 2 ∧ ↑(prFloor (log (65536 / (65536 - ↑i)) * 72057594037927936)) ≤ 2 + log (65536 / (65536 - ↑i)) * 72057594037927936
  --> hw : ↑(y * y / 137438953472) ≤ ↑y * ↑y / 137438953472 ∧ ↑y * ↑y / 137438953472 ≤ ↑(y * y / 137438953472) + 1
  --> ⊢ -2060 ≤ ↑(prFloor (log (65536 / (65536 - ↑i)) * 72057594037927936)) + ↑x + ↑(y * y / 137438953472) + … * 72057594037927936 ∧ ↑(prFloor (log (65536 / (65536 - ↑i)) * 72057594037927936)) + ↑x + ↑(y * y / 137438953472) + (log (1 - z) - log (65536 / (65536 - ↑i))) * 72057594037927936 ≤ 2060
  constructor <;> linarith

theorem Prob.log_aux {k Q : ℕ} (h : 2 ^ 62 < Q * 2 ^ k) (l : Q ≤ 9223372036854775808) :
    |(prLogAux k Q : ℝ) + log (Q / 2 ^ 63) * 2 ^ 56| ≤ 2060 + 2 * (k : ℝ) := by
  induction k using Nat.strong_induction_on generalizing Q with | _ k ih => ?_
  --> ih : ∀ m < k, ∀ {Q : ℕ}, 2 ^ 62 < Q * 2 ^ m → Q ≤ 9223372036854775808 → |↑(prLogAux m Q) + log (↑Q / 2 ^ 63) * 2 ^ 56| ≤ 2060 + 2 * ↑m
  have Q0 := Nat.pos_of_lt_mul_right h
  --> Q0 : 0 < Q
  rewrite [prLogAux]
  split_ifs with c
  --> c : 0 < k ∧ Q ≤ 4611686018427387904
  --> ⊢ |↑(prLogAux (k - 1) (2 * Q) + prLogTwo) + log (↑Q / 2 ^ 63) * 2 ^ 56| ≤ 2060 + 2 * ↑k
  · obtain ⟨k, rfl⟩ := Nat.exists_eq_add_one.2 c.1
    --> ih : ∀ m < k + 1, …;  h : 2 ^ 62 < Q * 2 ^ (k + 1);  c : 0 < k + 1 ∧ Q ≤ 4611686018427387904
    --> ⊢ |↑(prLogAux (k + 1 - 1) (2 * Q) + prLogTwo) + log (↑Q / 2 ^ 63) * 2 ^ 56| ≤ 2060 + 2 * ↑(k + 1)
    have a := @ih k k.lt_succ_self (2 * Q) (h.trans_eq (by ring)) (by omega)
    --> a : |↑(prLogAux k (2 * Q)) + log (↑(2 * Q) / 2 ^ 63) * 2 ^ 56| ≤ 2060 + 2 * ↑k
    have b : |(prLogTwo : ℝ) - _| ≤ _ := floor_log (x := 2) one_le_two le_rfl
    --> b : |↑prLogTwo - log 2 * ↑(2 ^ 56)| ≤ 2
    push_cast [abs_le] at a b ⊢
    --> a : -(2060 + 2 * ↑k) ≤ ↑(prLogAux k (2 * Q)) + log (2 * ↑Q / 2 ^ 63) * 2 ^ 56 ∧ ↑(prLogAux k (2 * Q)) + log (2 * ↑Q / 2 ^ 63) * 2 ^ 56 ≤ 2060 + 2 * ↑k
    --> b : -2 ≤ ↑prLogTwo - log 2 * 72057594037927936 ∧ ↑prLogTwo - log 2 * 72057594037927936 ≤ 2
    --> ⊢ -(2060 + 2 * (↑k + 1)) ≤ ↑(prLogAux k (2 * Q)) + ↑prLogTwo + log (↑Q / 2 ^ 63) * 2 ^ 56 ∧ ↑(prLogAux k (2 * Q)) + ↑prLogTwo + log (↑Q / 2 ^ 63) * 2 ^ 56 ≤ 2060 + 2 * (↑k + 1)
    rw [mul_div_assoc, log_mul two_ne_zero (by positivity)] at a
    --> a : -(2060 + 2 * ↑k) ≤ ↑(prLogAux k (2 * Q)) + (log 2 + log (↑Q / 2 ^ 63)) * 2 ^ 56 ∧ ↑(prLogAux k (2 * Q)) + (log 2 + log (↑Q / 2 ^ 63)) * 2 ^ 56 ≤ 2060 + 2 * ↑k
    constructor <;> linarith
  --> c : ¬(0 < k ∧ Q ≤ 4611686018427387904)  ⊢ (long)
  · have := log_base (d := 9223372036854775808 - Q) (by clear ih; cases k <;> grind) rfl
    rewrite [show 1 - ((9223372036854775808 - Q : ℕ) : ℝ) / 2 ^ 63 = Q / 2 ^ 63 by push_cast [l]; ring] at this
    exact this.trans (by simp)

theorem prLog_spec {Q : ℕ} (h : 0 < Q) (l : Q ≤ 2 ^ 63) : (Q : ℝ) / 2 ^ 63 ∈ Set.Icc (exp (-(prLog Q + 20) / 2 ^ 48)) (exp (-prLog Q / 2 ^ 48)) := by
  have a := abs_le.1 (Prob.log_aux (k := 63) (by omega) l)
  --> a : -(2060 + 2 * ↑63) ≤ ↑(prLogAux 63 Q) + log (↑Q / 2 ^ 63) * 2 ^ 56 ∧ ↑(prLogAux 63 Q) + log (↑Q / 2 ^ 63) * 2 ^ 56 ≤ 2060 + 2 * ↑63
  have b : log (Q / 2 ^ 63) ≤ 0 := log_nonpos (by positivity) ((div_le_one (by simp)).2 (mod_cast l))
  rewrite [Set.mem_Icc, ← le_log_iff_exp_le (by positivity), ← log_le_iff_le_exp (by positivity), prLog]
  --> ⊢ -(↑(prLogAux 63 Q / 256 - 9) + 20) / 2 ^ 48 ≤ log (↑Q / 2 ^ 63) ∧ log (↑Q / 2 ^ 63) ≤ -↑(prLogAux 63 Q / 256 - 9) / 2 ^ 48
  generalize prLogAux 63 Q = x, log (Q / 2 ^ 63) = y at *
  --> x : ℕ;  y : ℝ;  a : -(2060 + 2 * ↑63) ≤ ↑x + y * 2 ^ 56 ∧ ↑x + y * 2 ^ 56 ≤ 2060 + 2 * ↑63;  b : y ≤ 0
  --> ⊢ -(↑(x / 256 - 9) + 20) / 2 ^ 48 ≤ y ∧ y ≤ -↑(x / 256 - 9) / 2 ^ 48
  have c := cast_div_mem x (b := 256) (by simp)
  --> c : ↑(x / 256) ≤ ↑x / ↑256 ∧ ↑x / ↑256 ≤ ↑(x / 256) + 1
  generalize x / 256 = z at *
  --> z : ℕ;  c : ↑z ≤ ↑x / ↑256 ∧ ↑x / ↑256 ≤ ↑z + 1
  --> ⊢ -(↑(z - 9) + 20) / 2 ^ 48 ≤ y ∧ y ≤ -↑(z - 9) / 2 ^ 48
  obtain l | l := le_total z 9 <;> norm_num [l] at a ⊢ <;> rify at l <;> constructor <;> linarith

theorem prCost_spec {Q R a b c : ℕ} (hQ : Q ∈ Set.Ioo 0 (2 ^ 63)) (hR : R ∈ Set.Ioo 0 (2 ^ 63)) (ha : a < 2 ^ 21) (hb : b < 2 ^ 21) :
    exp (1024 - prCost (a + 2 ^ 21 * b + 2 ^ 42 * c) Q R / 2 ^ 32) ≤
      (R / 2 ^ 63) ^ a * ((1 - R / 2 ^ 63) / (1 - Q / 2 ^ 63)) ^ b * (Q / 2 ^ 63 : ℝ)⁻¹ ^ c := by
  have s {Q : ℕ} (h : Q ∈ Set.Ioo 0 9223372036854775808) := And.intro (prLog_spec h.1 h.2.le) (prLog_spec (Nat.sub_pos_of_lt h.2) (by omega))
  --> s : ∀ {Q : ℕ}, Q ∈ Set.Ioo 0 9223372036854775808 → ↑Q / 2 ^ 63 ∈ Set.Icc (rexp (-(↑(prLog Q) + 20) / 2 ^ 48)) (rexp (-↑(prLog Q) / 2 ^ 48)) ∧ ↑(9223372036854775808 - Q) / 2 ^ 63 ∈ Set.Icc (rexp (-(↑(prLog (9223372036854775808 - Q)) + 20) / 2 ^ 48)) (rexp (-↑(prLog (9223372036854775808 - Q)) / 2 ^ 48))
  have e {Q : ℕ} (h : Q < 9223372036854775808) : 1 - (Q : ℝ) / 2 ^ 63 = (9223372036854775808 - Q : ℕ) / 2 ^ 63 := by push_cast [h.le]; /-> ⊢ 1 - ↑Q / 2 ^ 63 = (9223372036854775808 - ↑Q) / 2 ^ 63 -/ ring
  have := hQ.1
  --> this : 0 < Q
  have : 0 < 9223372036854775808 - Q := Nat.sub_pos_of_lt hQ.2
  generalize h : a + _ + _ = n
  --> n : ℕ;  h : a + 2 ^ 21 * b + 2 ^ 42 * c = n  ⊢ rexp (1024 - ↑(prCost n Q R) / 2 ^ 32) ≤ …
  replace h : n % 2097152 = a ∧ n / 2097152 % 2097152 = b ∧ n / 4398046511104 = c := by omega
  simp only [prCost, h, e hQ.2, e hR.2]
  --> ⊢ rexp (1024 - ↑((288230376151711744 + a * (prLog R + 20) + b * (prLog (9223372036854775808 - R) + 20) - (c * prLog Q + b * prLog (9223372036854775808 - Q))) / 65536 + 1) / 2 ^ 32) ≤ (↑R / 2 ^ 63) ^ a * (↑(9223372036854775808 - R) / 2 ^ 63 / (↑(9223372036854775808 - Q) / 2 ^ 63)) ^ b * (↑Q / 2 ^ 63)⁻¹ ^ c
  generalize prLog = L at *
  --> L : ℕ → ℕ
  --> s : ∀ {Q : ℕ}, Q ∈ Set.Ioo 0 9223372036854775808 → ↑Q / 2 ^ 63 ∈ Set.Icc (rexp (-(↑(L Q) + 20) / 2 ^ 48)) (rexp (-↑(L Q) / 2 ^ 48)) ∧ ↑(9223372036854775808 - Q) / 2 ^ 63 ∈ Set.Icc (rexp (-(↑(L (9223372036854775808 - Q)) + 20) / 2 ^ 48)) (rexp (-↑(L (9223372036854775808 - Q)) / 2 ^ 48))
  --> ⊢ rexp (1024 - ↑((288230376151711744 + a * (L R + 20) + b * (L (9223372036854775808 - R) + 20) - (c * L Q + b * L (9223372036854775808 - Q))) / 65536 + 1) / 2 ^ 32) ≤ …
  grw [← (s hR).1.1, ← (s hR).2.1, (s hQ).1.2, (s hQ).2.2, Nat.cast_succ, ← (cast_div_mem _ (by simp)).2,
    ← show ∀ a b : ℕ, (a - b : ℝ) ≤ (a - b : ℕ) from fun a b => sub_le_iff_le_add.2 (mod_cast le_tsub_add)]
  --> ⊢ rexp (1024 - (↑(288230376151711744 + a * (L R + 20) + …) - ↑…) / ↑65536 / 2 ^ 32) ≤ rexp (-(↑(L R) + 20) / 2 ^ 48) ^ a * (rexp (-(↑(L (9223372036854775808 - R)) + 20) / 2 ^ 48) / rexp (-↑(L (9223372036854775808 - Q)) / 2 ^ 48)) ^ b * (rexp (-↑(L Q) / 2 ^ 48))⁻¹ ^ c
  simp only [← exp_sub, ← exp_neg, ← exp_nat_mul, ← exp_add]
  --> ⊢ … ≤ rexp (↑a * (-(↑(L R) + 20) / 2 ^ 48) + ↑b * (… / 2 ^ 48 - -↑(L (9223372036854775808 - Q)) / 2 ^ 48) + ↑c * -(-↑(L Q) / 2 ^ 48))
  exact le_of_eq (congrArg _ (by push_cast; /-> ⊢ 1024 - (288230376151711744 + ↑a * (↑(L R) + 20) + ↑b * … - (↑c * ↑(L Q) + ↑b * ↑(L (9223372036854775808 - Q)))) / 65536 / 2 ^ 32 = ↑a * (-(↑(L R) + 20) / 2 ^ 48) + ↑b * (-(↑(L (9223372036854775808 - R)) + 20) / 2 ^ 48 - …) + ↑c * -(-↑(L Q) / 2 ^ 48) -/ ring))

end SP

end

section -- UTest.Anneal




/-! One annealing run. -/

namespace SP.UTest
open Finset Kern Geo _root_.Src SP.Fast Numerics
variable (C : UTest) (r Q : ℕ → ℕ) {g : Cfg} {ω : Src} {u R : ℕ → ℕ} {j : ℕ}

noncomputable abbrev A : Anneal := ⟨C.T, (utAnneal C.T C.x1 C.x3 C.P).allow, (utAnneal C.T C.x1 C.x3 C.P).up⟩

noncomputable def rule (j : ℕ) : Rule := ⟨Lang.not 0, Lang.not 0, r j, (C.A.up j).testBit 0⟩

/-- The new state, and the words `ch` and `z`. -/
noncomputable def flip (t j : ℕ) (g : Cfg) (ω : Src) : Cfg × ℕ × ℕ :=
  let z := (t + 1) * C.A.top (2 * C.half) + C.A.top (j + 1)
  let a := gate (C.A.allow j) (z - 1) ω
  let c := coin (Q (t + 1)) (ω.U z) (ω.V z)
  (nrm (C.G.toggle (C.X j) (C.Y j) (C.rule r j) a c g), C.G.chg (C.X j) (C.Y j) (C.rule r j) a c g &&& Lang.not 0, C.G.hit (C.X j) (C.Y j) (C.rule r j) a g)

noncomputable def pass (j t : ℕ) (g : Cfg) (ω : Src) : Cfg := chain (fun j g ω => (C.flip r Q t j g ω).1) ω 0 g j

noncomputable def anneal (t : ℕ) (g : Cfg) (ω : Src) : Cfg := chain (C.pass r Q (2 * C.half)) ω 0 g t

noncomputable def gain (Q R : ℕ) (e : ℕ × ℕ) : ℝ := eventWt (R / 2 ^ 63) ((1 - R / 2 ^ 63) / (1 - Q / 2 ^ 63)) (Q / 2 ^ 63)⁻¹ e.1 e.2

noncomputable def pick (c : ℕ → ℝ) (k u : ℕ) : ℝ := if c k ≤ u ∧ u ≤ c (k + 1) - 1 then 2 ^ 64 / (c (k + 1) - c k) else 0

variable {C r Q}

theorem nrm_step {S c f w} (H : Step S c C.G.Ok C.wt C.G.Ok C.wt f w)
    (e : ∀ (g : Cfg) k ω, f (g · · · + 2 * k) ω = (f g ω · · · + 2 * k) ∧ w (g · · · + 2 * k) ω = w g ω) :
    Step S c C.Norm C.wt C.Norm C.wt (fun g ω => nrm (f g ω)) w := by
  classical
  refine ⟨fun g h => (H.reads g h.1).map fun p => (nrm p.1, p.2), fun g h ω => (nrm_ok (H.mem g h.1 ω)).1, fun g h => H.nonneg g h.1, H.pos, fun y Y s hs => ?_⟩
  --> y : Cfg;  Y : y ∈ C.Norm;  s : Finset Cfg;  hs : ∀ x ∈ s, x ∈ C.Norm
  --> ⊢ (∑ x ∈ s, C.wt x * Ex fun ω => w x ω * ind (nrm (f x ω) = y)) ≤ c * C.wt y
  choose! t ht using fun g h => ((H.reads g (hs g h).1).map fun p => -(p.1 0 0 0 / 2)).range
  --> t : Cfg → Finset ℤ;  ht : ∀ g ∈ s, ∀ (a : ℤ), a ∈ t g ↔ ∃ ω, -((f g ω, w g ω).1 0 0 0 / 2) = a
  grw [← H.le y Y.1 ((s.sigma t).image fun p => (p.1 · · · + 2 * p.2)) (forall_mem_image.2 fun p h => (add_ok (hs _ (mem_sigma.1 h).1).1 _).1), sum_image, sum_sigma]
  --> ⊢ … ≤ ∑ a ∈ s, ∑ s ∈ t a, (C.wt fun x1 x2 x3 => ⟨a, s⟩.fst x1 x2 x3 + 2 * ⟨a, s⟩.snd) * Ex fun ω => w (fun x1 x2 x3 => ⟨a, s⟩.fst x1 x2 x3 + 2 * ⟨a, s⟩.snd) ω * ind (f (fun x1 x2 x3 => ⟨a, s⟩.fst x1 x2 x3 + 2 * ⟨a, s⟩.snd) ω = y)
  · refine sum_le_sum fun g h => ?_
    --> g : Cfg;  h : g ∈ s
    --> ⊢ (C.wt g * Ex fun ω => w g ω * ind (nrm (f g ω) = y)) ≤ ∑ s ∈ t g, (C.wt fun x1 x2 x3 => ⟨g, s⟩.fst x1 x2 x3 + 2 * ⟨g, s⟩.snd) * Ex fun ω => w (fun x1 x2 x3 => ⟨g, s⟩.fst x1 x2 x3 + 2 * ⟨g, s⟩.snd) ω * ind (f (fun x1 x2 x3 => ⟨g, s⟩.fst x1 x2 x3 + 2 * ⟨g, s⟩.snd) ω = y)
    have r := H.reads g (hs g h).1
    --> r : Reads S fun ω => (f g ω, w g ω)
    simp only [e, (add_ok (hs g h).1 _).2, ← mul_sum]
    --> ⊢ … ≤ C.wt g * ∑ i ∈ t g, Ex fun ω => w g ω * ind ((fun x1 x2 x3 => f g ω x1 x2 x3 + 2 * i) = y)
    rw [← Ex_sum fun _ _ => r.of (by simp +contextual)]
    --> ⊢ … ≤ C.wt g * Ex fun ω => ∑ i ∈ t g, …
    refine mul_le_mul_of_nonneg_left (Ex_mono (r.of (by simp +contextual)) (r.of (by simp +contextual)) fun ω => ?_) wt_pos.le
    --> ω : Src
    --> ⊢ w g ω * ind (nrm (f g ω) = y) ≤ ∑ i ∈ t g, w g ω * ind ((fun x1 x2 x3 => f g ω x1 x2 x3 + 2 * i) = y)
    grw [← single_le_sum (fun _ _ => mul_nonneg (H.nonneg g (hs g h).1 ω) ind_nonneg) ((ht g h _).2 ⟨ω, rfl⟩)]; /-> ⊢ w g ω * ind (nrm (f g ω) = y) ≤ w g ω * ind ((fun x1 x2 x3 => f g ω x1 x2 x3 + 2 * -((f g ω, w g ω).1 0 0 0 / 2)) = y) -/ rfl
  --> ⊢ Set.InjOn (fun p x1 x2 x3 => p.fst x1 x2 x3 + 2 * p.snd) ↑(s.sigma t)
  rintro ⟨g, k⟩ a ⟨g', k'⟩ b e
  --> g : Cfg;  k : ℤ;  a : ⟨g, k⟩ ∈ ↑(s.sigma t);  g' : Cfg;  k' : ℤ;  b : ⟨g', k'⟩ ∈ ↑(s.sigma t)
  --> e : (fun p x1 x2 x3 => p.fst x1 x2 x3 + 2 * p.snd) ⟨g, k⟩ = (fun p x1 x2 x3 => p.fst x1 x2 x3 + 2 * p.snd) ⟨g', k'⟩
  --> ⊢ ⟨g, k⟩ = ⟨g', k'⟩
  replace a := (hs g (mem_sigma.1 a).1).2; replace b := (hs g' (mem_sigma.1 b).1).2
  --> a : g 0 0 0 / 2 = 0;  b : g' 0 0 0 / 2 = 0
  simp [funext_iff] at e ⊢
  --> e : ∀ (x x_1 x_2 : ℤ), g x x_1 x_2 + 2 * k = g' x x_1 x_2 + 2 * k'
  --> ⊢ (∀ (x x_1 x_2 : ℤ), g x x_1 x_2 = g' x x_1 x_2) ∧ k = k'
  obtain rfl : k = k' := by have := e 0 0 0; /-> this : g 0 0 0 + 2 * k = g' 0 0 0 + 2 * k' -/ omega
  --> ⊢ (∀ (x x_1 x_2 : ℤ), g x x_1 x_2 = g' x x_1 x_2) ∧ k = k
  simpa using e

theorem pass_step (F : Prob.Num.Facts) {t} {a b c : ℝ} (hQ : Q (t + 1) ≤ 2 ^ 63)
    (hR : 0 ≤ a ∧ 0 ≤ b ∧ 0 ≤ c ∧ a + (1 - Q (t + 1) / 2 ^ 63) * b ≤ 1 ∧ Q (t + 1) / 2 ^ 63 * c ≤ 1) :
    Step {i | (i.1 - 1) / C.A.top (2 * C.half) = t + 1} ((1 + 4e-13) ^ (2 * C.half)) C.Norm C.wt C.Norm C.wt (C.pass r Q (2 * C.half) t)
      fun g ω => ∏ j ∈ range (2 * C.half), (eventWt a b c).uncurry (C.flip r Q t j (C.pass r Q j t g ω) ω).2 := by
  have l {i j} (h : i < j) : C.A.top i + (if C.A.allow i = 0 then 1 else 2) ≤ C.A.top (i + 1) ∧ C.A.top (i + 1) ≤ C.A.top j := layout_lt h
  have p j : 0 < if C.A.allow j = 0 then 1 else 2 := by positivity
  refine iter _ wt_pos.le (fun j h => nrm_step ((ring_step (R := C.rule r j) F ?_ ?_ hQ hR).weaken (by norm_num) fun _ _ => wt_pos.le) ?_) fun j h a => ?_
  --> j : ℕ;  h : j < 2 * C.half  ⊢ C.G.Allows (C.X j) (C.Y j) C.wt (C.rule r j).dir (C.A.allow j)
  · obtain ⟨a, b, e, f⟩ := C.utForce_eq j
    --> hR : 0 ≤ a✝ ∧ 0 ≤ b✝ ∧ 0 ≤ c ∧ a✝ + (1 - ↑(Q (t + 1)) / 2 ^ 63) * b✝ ≤ 1 ∧ ↑(Q (t + 1)) / 2 ^ 63 * c ≤ 1
    --> a b : ℕ;  e : C.φ (C.X j) (C.Y j) = (↑a - ↑b) / ↑(2 ^ 26)
    --> f : ∀ (f : ℕ → ℕ → ℕ), utForce C.T C.x1 C.xe C.x3 f j = if a = b then 0 else f a b
    refine ⟨_, (at_line h).tilt, ?_⟩
    --> ⊢ C.A.allow j = 0 ∧ C.φ (C.X j) (C.Y j) = 0 ∨ |C.φ (C.X j) (C.Y j)| ≤ 5 ∧ ((C.rule r j).dir = true ↔ 0 < C.φ (C.X j) (C.Y j)) ∧ C.A.allow j = prFloor (Real.exp (-|C.φ (C.X j) (C.Y j)|) * 2 ^ 63)
    simp only [force_le, rule, utAnneal, f, Src.below]
    --> ⊢ (if a = b then 0 else prFloor (Real.exp (-|(↑a - ↑b) / ↑(2 ^ 26)|) * ↑(2 ^ 63))) = 0 ∧ C.φ (C.X j) (C.Y j) = 0 ∨ True ∧ ((if a = b then 0 else if b < a then 1 else 0).testBit 0 = true ↔ 0 < C.φ (C.X j) (C.Y j)) ∧ (if a = b then 0 else prFloor (Real.exp (-|(↑a - ↑b) / ↑(2 ^ 26)|) * ↑(2 ^ 63))) = …
    split_ifs <;> norm_num [*]
  --> j : ℕ;  h : j < 2 * C.half  ⊢ 0 < (t + 1) * C.A.top (2 * C.half) + C.A.top (j + 1)
  · have := l h; have := p j; /-> this✝ : (C.A.top j + if C.A.allow j = 0 then 1 else 2) ≤ C.A.top (j + 1) ∧ C.A.top (j + 1) ≤ C.A.top (2 * C.half);  this : 0 < if C.A.allow j = 0 then 1 else 2 -/ omega
  --> j : ℕ;  h : j < 2 * C.half  ⊢ (long)
  · simp [toggle_add, (toggle_add (c := 0) _).1]
  --> hR : 0 ≤ a✝ ∧ 0 ≤ b ∧ 0 ≤ c ∧ a✝ + (1 - ↑(Q (t + 1)) / 2 ^ 63) * b ≤ 1 ∧ ↑(Q (t + 1)) / 2 ^ 63 * c ≤ 1
  --> j : ℕ;  h : j < 2 * C.half;  a : ℕ × ℕ
  --> ⊢ a ∈ block ((t + 1) * C.A.top (2 * C.half) + C.A.top (j + 1)) (if C.A.allow j = 0 then 1 else 2) → a ∈ … ∧ ∀ i < j, a ∉ block ((t + 1) * C.A.top (2 * C.half) + C.A.top (i + 1)) (if C.A.allow i = 0 then 1 else 2)
  have a := l h; have b := p j
  --> hR : 0 ≤ a✝¹ ∧ 0 ≤ b✝ ∧ 0 ≤ c ∧ a✝¹ + (1 - ↑(Q (t + 1)) / 2 ^ 63) * b✝ ≤ 1 ∧ ↑(Q (t + 1)) / 2 ^ 63 * c ≤ 1
  --> a : (C.A.top j + if C.A.allow j = 0 then 1 else 2) ≤ C.A.top (j + 1) ∧ C.A.top (j + 1) ≤ C.A.top (2 * C.half)
  --> b : 0 < if C.A.allow j = 0 then 1 else 2  ⊢ a✝ ∈ … → a✝ ∈ … ∧ ∀ i < j, a✝ ∉ …
  simp only [Set.mem_ofPred] at l a b ⊢
  --> l : ∀ {i j : ℕ}, i < j → (C.A.top i + if (utAnneal C.T C.x1 C.x3 C.P).allow i = 0 then 1 else 2) ≤ C.A.top (i + 1) ∧ C.A.top (i + 1) ≤ C.A.top j
  --> a : (C.A.top j + if (utAnneal C.T C.x1 C.x3 C.P).allow j = 0 then 1 else 2) ≤ C.A.top (j + 1) ∧ …
  --> b : 0 < if (utAnneal C.T C.x1 C.x3 C.P).allow j = 0 then 1 else 2
  --> ⊢ (a✝.1 ≤ (t + 1) * C.A.top (2 * C.half) + C.A.top (j + 1) ∧ (t + 1) * C.A.top (2 * C.half) + C.A.top (j + 1) < a✝.1 + if (utAnneal C.T C.x1 C.x3 C.P).allow j = 0 then 1 else 2) → (a✝.1 - 1) / C.A.top (2 * C.half) = t + 1 ∧ ∀ i < j, ¬(a✝.1 ≤ (t + 1) * C.A.top (2 * C.half) + C.A.top (i + 1) ∧ (t + 1) * C.A.top (2 * C.half) + C.A.top (i + 1) < a✝.1 + if (utAnneal C.T C.x1 C.x3 C.P).allow i = 0 then 1 else 2)
  exact fun _ => ⟨(Nat.div_eq_iff (by omega)).2 (by omega), fun i h => by have := l h; /-> x✝ : a✝.1 ≤ (t + 1) * C.A.top (2 * C.half) + C.A.top (j + 1) ∧ (t + 1) * C.A.top (2 * C.half) + C.A.top (j + 1) < a✝.1 + if (utAnneal C.T C.x1 C.x3 C.P).allow j = 0 then 1 else 2;  i : ℕ;  h : i < j;  this : (C.A.top i + if (utAnneal C.T C.x1 C.x3 C.P).allow i = 0 then 1 else 2) ≤ C.A.top (i + 1) ∧ C.A.top (i + 1) ≤ C.A.top j -/ omega⟩

open Real Prob in
theorem utCost_spec {Q R a b c : ℕ} (hQ : Q ∈ Set.Ioo 0 (2 ^ 63)) (hR : R ∈ Set.Ioo 0 (2 ^ 63)) (ha : a < 2 ^ 21) (hb : b < 2 ^ 21) :
    exp (4096 - utCost (a + 2 ^ 21 * b + 2 ^ 42 * c) Q R / 2 ^ 32) ≤
      (R / 2 ^ 63) ^ a * ((1 - R / 2 ^ 63) / (1 - Q / 2 ^ 63)) ^ b * (Q / 2 ^ 63 : ℝ)⁻¹ ^ c := …  -- left out, as it's much like another proof

theorem cost_le {Q R} (hQ : Q ∈ Set.Ioo 0 (2 ^ 63)) (hR : R ∈ Set.Ioo 0 (2 ^ 63)) {e : ℕ → ℕ × ℕ} (s : ∀ j, Sparse ((e j).1 ||| (e j).2)) :
    Real.exp (4096 - utCost (∑ j ∈ range (2 * C.half), counts (events (e j).1 (e j).2)) Q R / 2 ^ 32) ≤ ∏ j ∈ range (2 * C.half), gain Q R (e j) := by
  have this (f : ℕ → ℕ) : ∑ j ∈ range (2 * C.half), pop (f j) < 2 ^ 21 := (sum_le_sum fun _ _ => card_filter_le ..).trans_lt (by have := C.ok; simp; /-> f : ℕ → ℕ;  this : 0 < C.L1 ∧ 0 < C.y0 ∧ C.y0 < C.L2 ∧ (C.L1 + C.y0) % 2 = 0 ∧ C.v < C.w ∧ C.w < 64 ∧ 2 * C.half < 8182 ∧ 0 < C.v ∧ C.x1 + C.xe + C.x3 ≤ 2 ^ 27  ⊢ 2 * C.half * 64 < 2097152 -/ omega)
  simp only [counts_eq (s _), gain, eventWt, sum_add_distrib, ← mul_sum, prod_mul_distrib, prod_pow_eq_pow_sum]
  exact utCost_spec hQ hR (this _) (this _)

theorem pass_ok {t} (H : g ∈ C.G.Ok) : C.pass r Q j t g ω ∈ C.G.Ok := chain_mem (A := fun _ => C.G.Ok) (fun _ _ _ h => (nrm_ok (toggle_ok h)).1.1) j.zero_le H

theorem anneal_ok (H : g ∈ C.G.Ok) : C.anneal r Q j g ω ∈ C.G.Ok := chain_mem (A := fun _ => C.G.Ok) (fun _ _ _ => pass_ok) j.zero_le H

theorem sum_eights {f : ℕ → ℕ} {a m} (h : ∀ j < 8 * m, f (a + j) < 2 ^ 60) :
    ∑ j ∈ range m, Lang.fold 8 0 (fun k s => wadd s (f (a + 8 * m - 1 - j <<< 3 - (7 - k)))) = ∑ j ∈ range (8 * m), f (a + j) := by
  induction m with | zero => rfl | succ m ih => ?_
  --> ih : (∀ j < 8 * m, f (a + j) < 2 ^ 60) → (∑ j ∈ range m, Lang.fold 8 0 fun k s => wadd s (f (a + 8 * m - 1 - j <<< 3 - (7 - k)))) = ∑ j ∈ range (8 * m), f (a + j)
  --> h : ∀ j < 8 * (m + 1), f (a + j) < 2 ^ 60
  --> ⊢ (∑ j ∈ range (m + 1), Lang.fold 8 0 fun k s => wadd s (f (a + 8 * (m + 1) - 1 - j <<< 3 - (7 - k)))) = ∑ j ∈ range (8 * (m + 1)), f (a + j)
  rw [sum_range_succ', mul_add_one, sum_range_add, ← ih fun j _ => h j (by omega)]
  --> ⊢ ((∑ k ∈ range m, Lang.fold 8 0 fun k_1 s => wadd s (f (a + (8 * m + 8) - 1 - (k + 1) <<< 3 - (7 - k_1)))) + Lang.fold 8 0 fun k s => wadd s (f (a + (8 * m + 8) - 1 - 0 <<< 3 - (7 - k)))) = (∑ j ∈ range m, Lang.fold 8 0 fun k s => wadd s (f (a + 8 * m - 1 - j <<< 3 - (7 - k)))) + ∑ x ∈ range 8, f (a + (8 * m + x))
  refine congrArg₂ _ (by congr! 6; omega) (Lang.fold_induction (fun k s => s = ∑ j ∈ range k, f (a + (8 * m + j)) ∧ s ≤ k * 2 ^ 60) (by simp) fun k _ s _ => ?_).1
  --> k : ℕ;  x✝¹ : k < 8;  s : ℕ;  x✝ : s = ∑ j ∈ range k, f (a + (8 * m + j)) ∧ s ≤ k * 2 ^ 60
  --> ⊢ … = ∑ j ∈ range (k + 1), f (a + (8 * m + j)) ∧ wadd s (f (a + (8 * m + 8) - 1 - 0 <<< 3 - (7 - k))) ≤ (k + 1) * 2 ^ 60
  rw [wadd_eq, sum_range_succ, show _ - (7 - k) = a + (8 * m + k) by omega]
  --> ⊢ (s + f (a + (8 * m + k))) % 2 ^ 64 = ∑ x ∈ range k, f (a + (8 * m + x)) + f (a + (8 * m + k)) ∧ (s + f (a + (8 * m + k))) % 2 ^ 64 ≤ (k + 1) * 2 ^ 60
  have := h (8 * m + k); /-> this : 8 * m + k < 8 * (m + 1) → f (a + (8 * m + k)) < 2 ^ 60 -/ omega

theorem run_anneal (F : Fast.Tab.Facts) {S p N ω'} (hS : S = C.A.run (rng ω.U ω.V) C.A.top p N u r Q) (hω : ω' = ω.via (p + ·)) (Hg : g ∈ C.G.Ok) (s : C.Shown u g) (t) :
    (∀ j < 2 * C.half, S.1 t j = par C.w (C.anneal r Q t g ω' (C.X j) (C.Y j))) ∧
      S.2 (t + 1) = ∑ j ∈ range (2 * C.half), counts (events.uncurry (C.flip r Q t j (C.pass r Q j t (C.anneal r Q t g ω') ω') ω').2) := by
  unfold Anneal.run at hS
  extract_lets +onlyGivenNames T n full row movable step first entry H before tally recount at hS
  --> T : Torus;  n full : ℕ;  row : ℕ → ℕ → ℕ;  movable : (ℕ → ℕ) → (ℕ → ℕ) → (ℕ → ℕ) → ℕ
  --> step : (ℕ → ℕ) → (ℕ → ℕ) → ℕ → Words → ℕ;  first : ℕ → ℕ;  entry : (ℕ → ℕ) → ℕ → ℕ → ℕ;  H : ℕ → ℕ
  --> before : ℕ → ℕ → ℕ;  tally recount : ℕ → ℕ
  --> hS : S = (fun t j => H (n * t + j) &&& full, fun t => if T.w ≤ 52 then tally t else recount t)
  have R j k (h : k < 14) : row j k = _ := rows_eq _ _ _ h
  --> R : ∀ (j k : ℕ), k < 14 → row j k = if k < 5 then ago n j (T.near j (digit 22132 k) (digit 13222 k)) else if k = 5 then ones (T.line j).2 else if k = 6 then full else if k = 7 then j / T.half else if k = 8 then full / 2 + 1 else if k = 9 then Lang.not (r j) else if k = 10 then p + C.A.top (j + 1) else if k = 11 then C.A.top n else if k = 12 then C.A.allow j else ones ((T.line j).2 + C.A.up j + 1)
  have z a j : a + (p + C.A.top (j + 1)) - 1 = p + (a + C.A.top (j + 1) - 1) := by
    have : 0 < C.A.top (j + 1) := (layout_le ..).trans_lt' (by positivity)
    omega
  have i t j (h : j < n) : n * (t + 1) - 1 + j = n * (t + 1) + j - 1 ∧ n * (t + 1) + j - 1 + 1 = n * (t + 1) + j ∧ n * (t + 1) + j ≠ 0 := by rw [mul_add]; /-> ⊢ n * t + n * 1 - 1 + j = n * t + n * 1 + j - 1 ∧ n * t + n * 1 + j - 1 + 1 = n * t + n * 1 + j ∧ n * t + n * 1 + j ≠ 0 -/ omega
  let mix t j := C.Shown fun k => H (if k < j then n * (t + 1) + k else n * t + k)
  have key {t j g} (h : j < n) (Hg : g ∈ C.G.Ok) (s : mix t j g) :
      let f := C.flip r Q t j g ω'; let back := before (n * (t + 1) + j - 1); let v := H (n * (t + 1) + j); let z := (t + 1) * row j 11 + row j 10 - 1
      mix t (j + 1) f.1 ∧ movable back (row j) (coin · (ω.U z) (ω.V z)) &&& (back (row j 0) ^^^ row j 9) = f.2.2 ∧
        if C.w ≤ 52 then untag v = counts (events f.2.1 f.2.2) else v ^^^ back (row j 0) = f.2.1 := by
    intro f back v y
    --> f : Cfg × ℕ × ℕ;  back : ℕ → ℕ;  v y : ℕ
    --> ⊢ mix t (j + 1) f.1 ∧ (movable back (row j) fun x => coin x (ω.U y) (ω.V y)) &&& (back (row j 0) ^^^ row j 9) = f.2.2 ∧ …
    have k := at_line h
    --> k : C.At j (C.X j) (C.Y j)
    have a i (l : i < 5) : Shows C.w (back (row j i)) (g (C.X j + off 22132 i) (C.Y j + off 13222 i)) := by
      have k := k.near (digit 22132 i) (digit 13222 i) ⟨rfl, rfl⟩
      --> k : C.At (C.near j (digit 22132 i) (digit 13222 i)) (C.X j + (↑(digit 22132 i) - 2)) (C.Y j + (↑(digit 13222 i) - 2))
      simp only [back, before, R j i (by omega), if_pos l, T, ago_eq t h k.1]; /-> ⊢ Shows C.w (H (if C.near j (digit 22132 i) (digit 13222 i) < j then n * (t + 1) + C.near j (digit 22132 i) (digit 13222 i) else n * t + C.near j (digit 22132 i) (digit 13222 i))) … -/ exact s k
    simp [↓Nat.forall_lt_succ_right, off] at a
    --> a : (((Shows C.w (back (row j 0)) (g (C.X j) (C.Y j)) ∧ Shows C.w (back (row j 1)) (g (C.X j + 1) (C.Y j))) ∧ Shows C.w (back (row j 2)) (g (C.X j + -1) (C.Y j))) ∧ Shows C.w (back (row j 3)) (g (C.X j) (C.Y j + 1))) ∧ Shows C.w (back (row j 4)) (g (C.X j) (C.Y j + -1))
    obtain ⟨⟨⟨⟨o, a⟩, b⟩, c⟩, d⟩ := a
    --> d : Shows C.w (back (row j 4)) (g (C.X j) (C.Y j + -1))
    --> c : Shows C.w (back (row j 3)) (g (C.X j) (C.Y j + 1))
    --> b : Shows C.w (back (row j 2)) (g (C.X j + -1) (C.Y j))
    --> o : Shows C.w (back (row j 0)) (g (C.X j) (C.Y j))
    --> a : Shows C.w (back (row j 1)) (g (C.X j + 1) (C.Y j))
    have lt {a m} (h : a < 2 ^ C.w) (k : C.w ≤ m) : a < 2 ^ m := h.trans_le (Nat.pow_le_pow_right two_pos k)
    have m : movable back (row j) (coin · (ω.U y) (ω.V y)) =
        C.G.mov (C.X j) (C.Y j) (C.rule r j) (gate (C.A.allow j) ((t + 1) * C.A.top n + C.A.top (j + 1) - 1) ω') g := by
      simp [movable, R j 5, R j 6, R j 7, R j 8, R j 12, R j 13, full, T, flipRing_eq Hg ⟨a, b, c, d, show Mask (ones _) _ from mask_ones rfl⟩ k.parity.2.2.1 rfl C.pos.2.2.1, gate]
      split_ifs
      --> h✝ : (utAnneal C.T C.x1 C.x3 C.P).allow j = 0
      --> ⊢ C.G.free (C.X j) (C.Y j) g = C.G.mov (C.X j) (C.Y j) (C.rule r j) (Lang.not 0) g
      · rw [mov_ones, rule, and_ones free_lt]
      --> h✝ : ¬(utAnneal C.T C.x1 C.x3 C.P).allow j = 0
      --> ⊢ C.G.free (C.X j) (C.Y j) g &&& (coin ((utAnneal C.T C.x1 C.x3 C.P).allow j) (ω.U y) (ω.V y) ||| back (row j 0) ^^^ back (row j 3) ^^^ ones ((C.line j).2 + (utAnneal C.T C.x1 C.x3 C.P).up j + 1)) = C.G.mov (C.X j) (C.Y j) (C.rule r j) (coin ((utAnneal C.T C.x1 C.x3 C.P).allow j) (ω'.U …) (ω'.V ((t + 1) * C.A.top n + C.A.top (j + 1) - 1))) g
      rw [mov_eq (m := ones ((C.line j).2 + C.A.up j + 1)) Hg o c (mask_ones (by simp [rule, Nat.toNat_testBit, -Nat.testBit_zero, Y]; clear * -; /-> ⊢ (↑(C.line j).2 + ↑((utAnneal C.T C.x1 C.x3 C.P).up j) + 1) % 2 = (↑(C.line j).2 + ↑((utAnneal C.T C.x1 C.x3 C.P).up j) % 2 + 1) % 2 -/ omega))]
      --> ⊢ … = C.G.free (C.X j) (C.Y j) g &&& (C.rule r j).act &&& (coin … … … ||| back (row j 0) ^^^ back (row j 3) ^^^ ones ((C.line j).2 + C.A.up j + 1))
      simp [rule, and_ones free_lt, y, R j 10, R j 11, z, hω]
    have e : _ = f.2.2 := (and_ones (lt (Nat.and_le_left.trans_lt (mov_lt (G := C.G))) C.G.ok.2.2.2)).symm.trans (hit_eq (G := C.G) (R := C.rule r j) o).symm
    --> e : C.G.mov (C.X j) (C.Y j) (C.rule r j) (gate (C.A.allow j) ((t + 1) * C.A.top (2 * C.half) + C.A.top (j + 1) - 1) ω') g &&& (back (row j 0) ^^^ Lang.not (C.rule r j).ref) = f.2.2
    have ch : f.2.1 = _ := and_ones (lt (chg_lt (G := C.G)) C.G.ok.2.2.2)
    --> ch : f.2.1 = C.G.chg (C.X j) (C.Y j) (C.rule r j) (gate (C.A.allow j) ((t + 1) * C.A.top (2 * C.half) + C.A.top (j + 1) - 1) ω') (coin (Q (t + 1)) (ω'.U ((t + 1) * C.A.top (2 * C.half) + C.A.top (j + 1))) (ω'.V ((t + 1) * C.A.top (2 * C.half) + C.A.top (j + 1)))) g
    have hv : v = if C.w ≤ 52 then (back (row j 0) ^^^ f.2.1) &&& full ||| tag (events f.2.1 f.2.2) else back (row j 0) ^^^ f.2.1 := by
      refine (run_eq _ _ _ h).trans ?_
      --> ⊢ entry (fun k => if n * (t + 1) + j = 0 then 0 else run n (N + 1) entry (n * (t + 1) + j - 1 - k)) (t + 1) j = …
      simp only [i t j h, if_false]
      --> ⊢ entry (fun k => …) (t + 1) j = …
      rw [ch, chg, show hit .. = _ from e.symm, ← e, ← m, ← show _ = full from R j 6 (by simp), ← show _ = Lang.not (C.rule r j).ref from R j 9 (by simp)]
      simp only [hω, Src.via_U, Src.via_V, show p + ((t + 1) * C.A.top (2 * C.half) + C.A.top (j + 1)) = (t + 1) * row j 11 + row j 10 by simp [R, add_left_comm, n, T]]
      exact (if_neg t.add_one_ne_zero).trans <| if_congr (.trans (by simp [R j 6, full, T]; clear * -; grind) (Nat.pow_le_pow_iff_right one_lt_two)) rfl rfl
    refine ⟨Shown.nrm fun i x y k' => ?_, by rw [m, R j 9 (by simp)]; exact e, ?_⟩
    --> m : (movable back (row j) fun x => coin x (ω.U y✝) (ω.V y✝)) = …;  i : ℕ;  x y : ℤ;  k' : C.At i x y
    --> ⊢ Shows C.w (H (if i < j + 1 then n * (t + 1) + i else n * t + i)) (C.G.toggle (C.X j) (C.Y j) (C.rule r j) (gate (C.A.allow j) ((t + 1) * C.A.top (2 * C.half) + C.A.top (j + 1) - 1) ω') (coin (Q (t + 1)) (ω'.U ((t + 1) * C.A.top (2 * C.half) + C.A.top (j + 1))) (ω'.V ((t + 1) * C.A.top (2 * C.half) + C.A.top (j + 1)))) g x y)
    · obtain rfl | ne := eq_or_ne i j
      swap; /-> ne : i ≠ j -/ simpa [toggle, heat_other (mt (k.same k').1 ne), ne.le_iff_lt] using s k'
      --> k' : C.At i x y✝;  h : i < n;  s : mix t i g;  y : ℕ;  k : C.At i (C.X i) (C.Y i)
      --> d : Shows C.w (back (row i 4)) (g (C.X i) (C.Y i + -1))
      --> c : Shows C.w (back (row i 3)) (g (C.X i) (C.Y i + 1))
      --> b : Shows C.w (back (row i 2)) (g (C.X i + -1) (C.Y i))
      --> o : Shows C.w (back (row i 0)) (g (C.X i) (C.Y i))
      --> a : Shows C.w (back (row i 1)) (g (C.X i + 1) (C.Y i))
      --> m : (movable back (row i) fun x => coin x (ω.U y) (ω.V y)) = C.G.mov (C.X i) (C.Y i) (C.rule r i) (gate (C.A.allow i) ((t + 1) * C.A.top n + C.A.top (i + 1) - 1) ω') g
      --> e : C.G.mov (C.X i) (C.Y i) (C.rule r i) (gate (C.A.allow i) ((t + 1) * C.A.top (2 * C.half) + C.A.top (i + 1) - 1) ω') g &&& (back (row i 0) ^^^ Lang.not (C.rule r i).ref) = f.2.2
      --> ch : f.2.1 = C.G.chg (C.X i) (C.Y i) (C.rule r i) (gate (C.A.allow i) ((t + 1) * C.A.top (2 * C.half) + C.A.top (i + 1) - 1) ω') (coin (Q (t + 1)) (ω'.U ((t + 1) * C.A.top (2 * C.half) + C.A.top (i + 1))) (ω'.V ((t + 1) * C.A.top (2 * C.half) + C.A.top (i + 1)))) g
      --> hv : v = if C.w ≤ 52 then (back (row i 0) ^^^ f.2.1) &&& full ||| tag (events f.2.1 f.2.2) else back (row i 0) ^^^ f.2.1
      --> ⊢ Shows C.w (H (if i < i + 1 then n * (t + 1) + i else n * t + i)) (C.G.toggle (C.X i) (C.Y i) (C.rule r i) (gate (C.A.allow i) ((t + 1) * C.A.top (2 * C.half) + C.A.top (i + 1) - 1) ω') (coin (Q (t + 1)) (ω'.U ((t + 1) * C.A.top (2 * C.half) + C.A.top (i + 1))) (ω'.V ((t + 1) * C.A.top (2 * C.half) + C.A.top (i + 1)))) g x y✝)
      intro l hl
      --> l : ℕ;  hl : l < C.w  ⊢ ….testBit l = odd (C.G.toggle (C.X i) (C.Y i) (C.rule r i) … … g x y✝ ↑l)
      rw [← k'.eq (toggle_ok Hg), ← shows_toggle Hg o l hl, ← ch]
      --> ⊢ (H (if i < i + 1 then n * (t + 1) + i else n * t + i)).testBit l = (back (row i 0) ^^^ f.2.1).testBit l
      have this x (h : C.w ≤ 52) : (tag x).testBit l = false := by simpa [hl.trans_le h, -Nat.reducePow] using congrArg (·.testBit l) (tag_mod x)
      simp only [Nat.lt_add_one, if_true, show H _ = _ from hv]
      --> ⊢ (if C.w ≤ 52 then (back (row i 0) ^^^ f.2.1) &&& full ||| tag (events f.2.1 f.2.2) else back (row i 0) ^^^ f.2.1).testBit l = …
      split_ifs with w <;> simp [this, w, full, T, hl]
    --> ⊢ if C.w ≤ 52 then untag v = counts (events f.2.1 f.2.2) else v ^^^ back (row j 0) = f.2.1
    rw [hv]; split_ifs with w
    --> w : C.w ≤ 52
    --> ⊢ untag ((back (row j 0) ^^^ f.2.1) &&& full ||| tag (events f.2.1 f.2.2)) = counts (events f.2.1 f.2.2)
    · exact untag_eq F ⟨lt (ch ▸ chg_lt) w, lt hit_lt w, lt (Nat.and_le_right.trans_lt (by simp [full, T])) w⟩ (sparse_events Hg _)
    --> w : ¬C.w ≤ 52  ⊢ back (row j 0) ^^^ f.2.1 ^^^ back (row j 0) = f.2.1
    · simp [Nat.xor_comm]
  have mid {t g} (Hg : g ∈ C.G.Ok) (s : mix t 0 g) j (h : j ≤ n) : mix t j (C.pass r Q j t g ω') := by
    induction j with | zero => exact s | succ j ih => exact (key h (pass_ok Hg) (ih (by omega))).1
  have all t : mix t 0 (C.anneal r Q t g ω') := by
    induction t with
    --> ⊢ mix 0 0 (C.anneal r Q 0 g ω')
    | zero => exact fun _ _ _ k => (congrArg (Shows _ · _) (run_eq _ _ 0 k.1)).mpr (s k)
    --> ih : mix t 0 (C.anneal r Q t g ω')  ⊢ mix (t + 1) 0 (C.anneal r Q (t + 1) g ω')
    | succ t ih => exact fun _ _ _ k => by convert mid (anneal_ok Hg) ih n le_rfl k using 2; simp [n, T, k.1]; /-> x✝¹ x✝ : ℤ;  k : C.At x✝² x✝¹ x✝  ⊢ C.anneal r Q (t + 1) g ω' x✝¹ x✝ = C.pass r Q n t (C.anneal r Q t g ω') ω' x✝¹ x✝ -/ rfl
  subst hS
  --> ⊢ (∀ j < 2 * C.half, (fun t j => H (n * t + j) &&& full, fun t => if T.w ≤ 52 then tally t else recount t).1 t j = …) ∧ (fun t j => H (n * t + j) &&& full, fun t => if T.w ≤ 52 then tally t else recount t).2 (t + 1) = …
  refine ⟨fun j h => (Nat.and_two_pow_sub_one_eq_mod ..).trans (shows_iff.1 (all t (at_line h))), ?_⟩
  --> ⊢ (fun t j => H (n * t + j) &&& full, fun t => if T.w ≤ 52 then tally t else recount t).2 (t + 1) = ∑ j ∈ range (2 * C.half), counts (Function.uncurry events (C.flip r Q t j (C.pass r Q j t (C.anneal r Q t g ω') ω') ω').2)
  replace key j (h : j < n) := (key h (pass_ok (anneal_ok Hg)) (mid (anneal_ok Hg) (all t) j h.le)).2
  dsimp only [T]; split_ifs at key ⊢
  --> h✝ : C.w ≤ 52  ⊢ tally (t + 1) = …
  · have e : n = 8 * (n / 8) := by simp only [n, Torus.half, mul_assoc]; /-> ⊢ 2 * (4 * (T.L1 * T.L2)) = 8 * (2 * (4 * (T.L1 * T.L2)) / 8) -/ omega
    refine .trans (by rw [← e]) ((@sum_eights (untag <| H ·) (n * (t + 1)) (n / 8) fun j h => ?_).trans
      (sum_congr (congrArg _ e.symm) fun j h => (key j (mem_range.1 h)).2))
    --> j : ℕ;  h : j < 8 * (n / 8)  ⊢ untag (H (n * (t + 1) + j)) < 2 ^ 60
    have this x : pop x ≤ 64 := card_filter_le ..
    grw [(key j (e ▸ h)).2, counts_eq (by exact sparse_events (pass_ok (anneal_ok Hg)) _), this, this, this]; /-> ⊢ 64 + 2 ^ 21 * 64 + 2 ^ 42 * 64 < 2 ^ 60 -/ simp
  --> h✝ : ¬C.w ≤ 52
  --> key : ∀ j < n, (movable (before (n * (t + 1) + j - 1)) (row j) fun x => coin x (ω.U ((t + 1) * row j 11 + row j 10 - 1)) (ω.V ((t + 1) * row j 11 + row j 10 - 1))) &&& (before (n * (t + 1) + j - 1) (row j 0) ^^^ row j 9) = (C.flip r Q t j (C.pass r Q j t (C.anneal r Q t g ω') ω') ω').2.2 ∧ H (n * (t + 1) + j) ^^^ before (n * (t + 1) + j - 1) (row j 0) = (C.flip r Q t j (C.pass r Q j t (C.anneal r Q t g ω') ω') ω').2.1
  --> ⊢ recount (t + 1) = …
  · refine sum_congr rfl fun j h => ?_
    --> j : ℕ;  h : j ∈ range (2 * C.half)
    --> ⊢ (fun j => have r := row j; have back := before (n * (t + 1) - 1 + j); have F := movable back r fun a => (rng ω.U ω.V).block ((t + 1) * r 11 + r 10 - 1) 1 fun u => u.biased a 0; have old := back (r 0); counts (events (H (n * (t + 1) - 1 + j + 1) ^^^ old) (F &&& (old ^^^ r 9)))) j = …
    rw [mem_range] at h
    --> h : j < 2 * C.half
    simp only [i t j h]
    --> ⊢ counts (events (H (n * (t + 1) + j) ^^^ before (n * (t + 1) + j - 1) (row j 0)) ((movable (before (n * (t + 1) + j - 1)) (row j) fun a => (rng ω.U ω.V).block ((t + 1) * row j 11 + row j 10 - 1) 1 fun u => u.biased a 0) &&& (before (n * (t + 1) + j - 1) (row j 0) ^^^ row j 9))) = …
    exact congrArg counts (congrArg₂ events (key j h).2 (key j h).1)

theorem of_ite {P} [Decidable P] {a : ℕ} (h : (if P then a else 0) = 1) : P ∧ a = 1 := by grind

theorem sum_kink {L} (h : 0 < L) (k) : ∑ x ∈ range (2 * L * k), (kink L x : ℝ) = 0 := by
  have this (x : ℕ) : (kink L x : ℝ) = (if x % (2 * L) = 0 then 2 else 0) - if x % (2 * L) = L then 2 else 0 := by
    unfold kink; norm_cast; /-> ⊢ (if x % (2 * L) = 0 then 2 else if x % (2 * L) = L then Int.negSucc 1 else 0) = Int.subNatNat (if x % (2 * L) = 0 then 2 else 0) (if x % (2 * L) = L then 2 else 0) -/ split_ifs <;> first | rfl | omega
  simp only [this]
  --> ⊢ ∑ x ∈ range (2 * L * k), ((if x % (2 * L) = 0 then 2 else 0) - if x % (2 * L) = L then 2 else 0) = 0
  rw [Prob.sum_mod fun x => (if x = 0 then 2 else 0) - if x = L then 2 else 0]; /-> ⊢ ↑k * ∑ u ∈ range (2 * L), ((if u = 0 then 2 else 0) - if u = L then 2 else 0) = 0 -/ simp [h]

theorem energy_eq {V} (c : ℝ) (h : ∀ j < 2 * C.half, (∑ l ∈ range C.w, g (C.X j) (C.Y j) l : ℤ) = c + V j) :
    C.wt g = Real.exp (utEnergy C.T C.x1 C.xe C.x3 V) := by
  have : ∑ j ∈ range (2 * C.half), C.φ (C.X j) (C.Y j) * c = 0 := by
    have a := sum_kink C.pos.1 2; have b := @sum_kink (2 * C.L1) (by simp [C.pos]) 1; have c := sum_kink C.pos.2.1 1
    --> h : ∀ j < 2 * C.half, ↑(∑ l ∈ range C.w, g (C.X j) (C.Y j) ↑l) = c✝ + V j
    --> a : ∑ x ∈ range (2 * C.L1 * 2), ↑(kink C.L1 ↑x) = 0
    --> b : ∑ x ∈ range (2 * (2 * C.L1) * 1), ↑(kink (2 * C.L1) ↑x) = 0
    --> c : ∑ x ∈ range (2 * C.L2 * 1), ↑(kink C.L2 ↑x) = 0
    --> ⊢ ∑ j ∈ range (2 * C.half), C.φ (C.X j) (C.Y j) * c✝ = 0
    simp [← mul_assoc, mul_right_comm _ _ 2] at a b c
    --> a : ∑ x ∈ range (4 * C.L1), ↑(kink C.L1 ↑x) = 0
    --> b : ∑ x ∈ range (4 * C.L1), ↑(kink (2 * C.L1) ↑x) = 0
    --> c : ∑ x ∈ range (2 * C.L2), ↑(kink C.L2 ↑x) = 0
    simp [← sum_mul, sum_lines C.φ]; /-> ⊢ ∑ x ∈ range (4 * C.L1), ∑ y ∈ range (2 * C.L2), C.φ ↑x ↑y = 0 ∨ c✝ = 0 -/ simp [φ, force, sum_add_distrib, ← mul_sum, a, b, c]
  rw [← zero_add (utEnergy ..), ← this]
  --> ⊢ C.wt g = Real.exp (∑ j ∈ range (2 * C.half), C.φ (C.X j) (C.Y j) * c + utEnergy C.T C.x1 C.xe C.x3 V)
  refine congrArg Real.exp ((sum_lines fun x y => C.φ x y * charge _ _ _ x y).symm.trans (.trans (sum_congr rfl fun j k => ?_) sum_add_distrib))
  --> j : ℕ;  k : j ∈ range (2 * C.half)
  --> ⊢ C.φ (C.X j) (C.Y j) * charge C.w C.v g (C.X j) (C.Y j) = C.φ (C.X j) (C.Y j) * c + have r' := C.line j; have x := r'.1; have y := r'.2; have a := C.x1 * utKink C.L1 x + C.xe * utKink (2 * C.L1) x + C.x3 * utKink C.L2 y; have b := 2 * (C.x1 + C.xe + C.x3); if a = b then 0 else (↑a - ↑b) / ↑(2 ^ 26) * (V j - ↑((x + y) % 2 * C.v + y % 2 * C.w) / 2)
  rw [charge, h j (mem_range.1 k), add_sub_assoc, mul_add, add_right_inj]
  --> ⊢ C.φ (C.X j) (C.Y j) * (V j - ↑((C.X j + C.Y j) % 2 * ↑C.v + C.Y j % 2 * ↑C.w) / 2) = …
  simp only [X, Y, force_eq]
  split_ifs with e; /-> e : C.x1 * utKink C.L1 (C.line j).1 + C.xe * utKink (2 * C.L1) (C.line j).1 + C.x3 * utKink C.L2 (C.line j).2 = 2 * (C.x1 + C.xe + C.x3)  ⊢ (↑(C.x1 * utKink C.L1 (C.line j).1 + C.xe * utKink (2 * C.L1) (C.line j).1 + C.x3 * utKink C.L2 (C.line j).2) - ↑(2 * (C.x1 + C.xe + C.x3))) / ↑(2 ^ 26) * (V j - ↑((↑(C.line j).1 + ↑(C.line j).2) % 2 * ↑C.v + ↑(C.line j).2 % 2 * ↑C.w) / 2) = 0 -/ exacts [by simp [e], rfl]

theorem stairs {K} (h : utStairs C.T K = 1) : ∃ g ∈ C.Norm, C.wt g = Real.exp (utEnergy C.T C.x1 C.xe C.x3 fun j => (∑ l ∈ range C.w, (C.v * l + K j) / C.w : ℕ)) ∧
    C.Shown (fun j => utPack C.w fun l => (C.v * l + K j % (2 * C.w)) / C.w) g := by
  choose s a using C.exists_at
  --> s : ℤ → ℤ → ℕ;  a : ∀ (x y : ℤ), C.At (s x y) x y
  have e {j x y} (k : C.At j x y) : s x y = j := (k.same (a x y)).1 ⟨rfl, rfl⟩
  have w : (0 : ℤ) < C.w := by simp [C.pos]
  replace h := (of_ite h).1
  --> h : ∀ j < 2 * C.half, ∀ e < 2, K j ≤ K (C.near j (2 * e + 1) 2) + (fun j => j / C.half * C.v) j ∧ K j + C.v ≤ K (C.near j 2 (2 * e + 1)) + (fun j => j / C.half * C.v) j + (C.line j).2 % 2 * C.w
  have near {x x' : ℤ} (h : x' = x + 1 ∨ x' = x - 1) : ∃ e < 2, x' = x + ((2 * e + 1 : ℕ) - 2) := h.elim (⟨1, by simp, ·⟩) (⟨0, by simp, ·⟩)
  obtain ⟨N, W⟩ := @nrm_ok C (fun x y l => (C.v * l + K (s x y)) / C.w) <| by
    --> ⊢ (fun x y l => (↑C.v * l + ↑(K (s x y))) / ↑C.w) ∈ C.G.Ok
    refine ⟨fun x y l => ?_, fun x y l => ?_, fun x y l => ?_, fun x x' y l k => ?_, fun x y y' l k => ?_⟩ <;> try rw [← Int.add_mul_ediv_right _ _ w.ne']
    --> x y l : ℤ  ⊢ (↑C.v * l + ↑(K (s (x + ↑C.G.M₁) y))) / ↑C.w = (↑C.v * l + ↑(K (s x y))) / ↑C.w
    iterate 2 rw [((a x y).same (a ..)).1]; simp [Same]
    --> x y l : ℤ
    --> ⊢ (↑C.v * (l + ↑C.G.p) + ↑(K (s x y))) / ↑C.w = (↑C.v * l + ↑(K (s x y)) + ↑C.G.v * ↑C.w) / ↑C.w
    · ring_nf
    --> x x' y l : ℤ;  k : x' = x + 1 ∨ x' = x - 1
    --> ⊢ (↑C.v * l + ↑(K (s x y))) / ↑C.w ≤ (↑C.v * (l + (x + y) % 2) + ↑(K (s x' y))) / ↑C.w
    all_goals
      obtain ⟨i, hi, k⟩ := near k
      have := h _ (a x y).1 i hi; have p := (a x y).parity
      first | rw [e ((a x y).near _ 2 ⟨k, by simp⟩)] | rw [e ((a x y).near 2 _ ⟨by simp, k⟩)]
      simp only [p.2.2.1, ← p.2.1]; zify at this ⊢
      exact Int.ediv_le_ediv w (by linarith only [this.1, this.2])
  --> N : (nrm fun x y l => (↑C.v * l + ↑(K (s x y))) / ↑C.w) ∈ C.Norm
  --> W : C.wt (nrm fun x y l => (↑C.v * l + ↑(K (s x y))) / ↑C.w) = C.wt fun x y l => (↑C.v * l + ↑(K (s x y))) / ↑C.w
  refine ⟨_, N, W.trans (energy_eq 0 fun j h => ?_), Shown.nrm fun _ _ _ k => ?_⟩
  --> j : ℕ;  h : j < 2 * C.half
  --> ⊢ ↑(∑ l ∈ range C.w, (↑C.v * ↑l + ↑(K (s (C.X j) (C.Y j)))) / ↑C.w) = 0 + …
  · rw [e (at_line h), zero_add, ← Int.cast_natCast (∑ _ ∈ _, _), Nat.cast_sum]; /-> ⊢ ↑(∑ l ∈ range C.w, (↑C.v * ↑l + ↑(K j)) / ↑C.w) = ↑(∑ x ∈ range C.w, ↑((C.v * x + K j) / C.w)) -/ rfl
  --> x✝² : ℕ;  x✝¹ x✝ : ℤ;  k : C.At x✝² x✝¹ x✝
  --> ⊢ Shows C.w (utPack C.w fun l => (C.v * l + K x✝² % (2 * C.w)) / C.w) fun l => (↑C.v * l + ↑(K (s x✝¹ x✝))) / ↑C.w
  convert shows_par le_rfl _
  --> ⊢ … = par C.w …
  refine utPack_par fun l _ => ?_
  --> k : C.At x✝³ x✝² x✝¹;  l : ℕ;  x✝ : l < C.w
  --> ⊢ ↑((C.v * l + K x✝³ % (2 * C.w)) / C.w) % 2 = (↑C.v * ↑l + ↑(K (s x✝² x✝¹))) / ↑C.w % 2
  rw [e k]; norm_cast; /-> ⊢ (C.v * l + K x✝³ % (2 * C.w)) / C.w % 2 = (C.v * l + K x✝³) / C.w % 2 -/ simp [← Nat.mod_mul_left_div_self]

theorem pick_nonneg {c k u} : 0 ≤ pick c k u := by
  unfold pick; split_ifs with h; /-> h : c k ≤ ↑u ∧ ↑u ≤ c (k + 1) - 1  ⊢ 0 ≤ 2 ^ 64 / (c (k + 1) - c k) -/ exacts [div_nonneg (by simp) (by linarith [h.1, h.2]), le_rfl]

theorem Ex_pick (c k) : Ex (pick c k <| ·.U 0) ≤ 1 := by
  rw [Ex_U 0 (pick c k), div_le_one (by simp)]
  --> ⊢ ∑ u ∈ range (2 ^ 64), pick c k u ≤ 2 ^ 64
  generalize range _ = s
  --> s : Finset ℕ  ⊢ ∑ u ∈ s, pick c k u ≤ 2 ^ 64
  simp only [pick, ← sum_filter, sum_const, nsmul_eq_mul]
  --> ⊢ ↑(#({a ∈ s | c k ≤ ↑a ∧ ↑a ≤ c (k + 1) - 1})) * (2 ^ 64 / (c (k + 1) - c k)) ≤ 2 ^ 64
  obtain h | h := le_or_gt (c (k + 1) - c k) 0
  --> h : c (k + 1) - c k ≤ 0
  · grw [div_nonpos_of_nonneg_of_nonpos (by simp) h]; /-> ⊢ ↑(#({a ∈ s | c k ≤ ↑a ∧ ↑a ≤ c (k + 1) - 1})) * 0 ≤ 2 ^ 64 -/ simp
  --> h : 0 < c (k + 1) - c k
  · grw [Prob.card_le (a := c k) h.le fun v h => (mem_filter.1 h).2.imp_right fun _ => by linarith, mul_div_cancel₀ _ h.ne']

/-- Shot `s` of a run towards reference `k` has mean at most `c / Z`. -/
def Spec (C : UTest) (c b : ℝ) (Q R : ℕ → ℕ) (s k : ℕ) : Prop := ∃ W : Cfg → Src → ℝ,
  (∀ g ∈ C.Norm, Reads {i | i.1 ≤ C.A.top (2 * C.half) * (C.sweeps + 1)} (W g) ∧ (∀ ω, 0 ≤ W g ω) ∧
    ∀ u, C.Shown u g → ∀ (ω : Src) p m, utRun (rng ω.U ω.V) C.A C.A.top C.P C.x1 C.x3 c u Q R p m k s 0 ≤ W g (ω.via (p + ·))) ∧
  ∀ s : Finset Cfg, (∀ g ∈ s, g ∈ C.Norm) → ∑ g ∈ s, C.wt g * Ex (W g) ≤ ((1 + 4e-13) ^ (2 * C.half)) ^ C.sweeps * b

theorem run_spec (F : Prob.Num.Facts) (F' : Fast.Tab.Facts) {c : ℝ} (c0 : 0 ≤ c) (ev : C.every = 0) (hQ : ∀ t, Q t ∈ Set.Ioo 0 (2 ^ 63))
    (hR : ∀ t, R t ∈ Set.Ioo 0 (2 ^ 63)) (hf : C.free < C.sweeps) {k} (hk : k < C.refs) : C.Spec c c Q R j k := by
  by_cases st : utStairs C.T (C.K k) = 1
  swap; /-> st : ¬utStairs C.T (C.K k) = 1 -/ exact ⟨fun _ _ => 0, by simp [Reads.const, utRun, hk.not_ge, st, ev], fun _ _ => by simp; /-> x✝¹ : Finset Cfg;  x✝ : ∀ g ∈ x✝¹, g ∈ C.Norm  ⊢ 0 ≤ ((1 + 4e-13) ^ (2 * C.half)) ^ C.sweeps * c -/ positivity⟩
  --> st : utStairs C.T (C.K k) = 1
  obtain ⟨y, Y, E, sy⟩ := stairs st
  --> y : Cfg;  Y : y ∈ C.Norm
  --> E : C.wt y = Real.exp (utEnergy C.T C.x1 C.xe C.x3 fun j => ↑(∑ l ∈ range C.w, (C.v * l + C.K k j) / C.w))
  --> sy : C.Shown (fun j => utPack C.w fun l => (C.v * l + C.K k j % (2 * C.w)) / C.w) y
  generalize hr : (fun j => utPack C.w _) = r at sy
  --> r : ℕ → ℕ;  hr : (fun j => utPack C.w fun l => (C.v * l + C.K k j % (2 * C.w)) / C.w) = r
  --> sy : C.Shown r y
  let P t (g : Cfg) (ω : Src) := if t = C.free then pick (C.choice fun j => if j < 2 * C.half then par C.w (g (C.X j) (C.Y j)) else 0) k (ω.U 0) else 1
  have a t : Step {i | t = C.free ∧ i.1 = 0} 1 C.Norm C.wt C.Norm C.wt (fun g _ => g) (P t) := by
    by_cases h : t = C.free <;> simp only [P, h, if_true, if_false]
    swap; /-> h : ¬t = C.free  ⊢ Step {i | False ∧ i.1 = 0} 1 C.Norm C.wt C.Norm C.wt (fun g x => g) fun g ω => 1 -/ exact .refl fun _ _ => wt_pos.le
    --> h : t = C.free
    --> ⊢ Step {i | True ∧ i.1 = 0} 1 C.Norm C.wt C.Norm C.wt (fun g x => g) fun g ω => pick (C.choice fun j => if j < 2 * C.half then par C.w (g (C.X j) (C.Y j)) else 0) k (ω.U 0)
    refine ⟨fun _ _ => (Reads.U (p := 0) (by simp)).of (by simp +contextual), by simp, by simp [pick_nonneg], by simp, fun g _ _ _ => ?_⟩
    --> g : Cfg;  x✝² : g ∈ C.Norm;  x✝¹ : Finset Cfg;  x✝ : ∀ x ∈ x✝¹, x ∈ C.Norm
    --> ⊢ (∑ x ∈ x✝¹, C.wt x * Ex fun ω => pick (C.choice fun j => if j < 2 * C.half then par C.w (x (C.X j) (C.Y j)) else 0) k (ω.U 0) * ind (x = g)) ≤ 1 * C.wt g
    apply single_le g <;> simp +contextual [wt_pos, le_of_lt, Ex_pick]
  --> a : ∀ (t : ℕ), Step {i | t = C.free ∧ i.1 = 0} 1 C.Norm C.wt C.Norm C.wt (fun g x => g) (P t)
  have H := iter (n := C.sweeps) (T := {i | i.1 ≤ C.A.top (2 * C.half) * (C.sweeps + 1)}) _ wt_pos.le
    (fun t _ => (a t).comp (pass_step (r := r) (t := t) F (hQ _).2.le (weights (hQ _).2.le (hR (t + 1)).2.le)) (by simp +contextual)) fun t l i => by
      --> t : ℕ;  l : t < C.sweeps;  i : ℕ × ℕ
      --> ⊢ i ∈ {i | t = C.free ∧ i.1 = 0} ∪ {i | (i.1 - 1) / C.A.top (2 * C.half) = t + 1} → i ∈ {i | i.1 ≤ C.A.top (2 * C.half) * (C.sweeps + 1)} ∧ ∀ i_1 < t, i ∉ {i | i_1 = C.free ∧ i.1 = 0} ∪ {i | (i.1 - 1) / C.A.top (2 * C.half) = i_1 + 1}
      generalize C.A.top _ = m
      --> m : ℕ
      --> ⊢ i ∈ {i | t = C.free ∧ i.1 = 0} ∪ {i | (i.1 - 1) / m = t + 1} → i ∈ {i | i.1 ≤ m * (C.sweeps + 1)} ∧ ∀ i_1 < t, i ∉ {i | i_1 = C.free ∧ i.1 = 0} ∪ {i | (i.1 - 1) / m = i_1 + 1}
      have := @Nat.lt_mul_of_div_lt (i.1 - 1) m (C.sweeps + 1)
      --> this : (i.1 - 1) / m < C.sweeps + 1 → 0 < m → i.1 - 1 < (C.sweeps + 1) * m
      clear * - l this; by_cases z : i.1 = 0 <;> simp [z] <;> grind
  unfold Spec; generalize (1 + 4e-13 : ℝ) = κ at *
  --> κ : ℝ
  --> ⊢ ∃ W, (∀ g ∈ C.Norm, Reads {i | i.1 ≤ C.A.top (2 * C.half) * (C.sweeps + 1)} (W g) ∧ (∀ (ω : Src), 0 ≤ W g ω) ∧ ∀ (u : ℕ → ℕ), C.Shown u g → ∀ (ω : Src) (p m : ℕ), ↑(utRun (rng ω.U ω.V) C.A C.A.top C.P C.x1 C.x3 c u Q R p m k j 0) ≤ W g (ω.via fun x => p + x)) ∧ ∀ (s : Finset Cfg), (∀ g ∈ s, g ∈ C.Norm) → ∑ g ∈ s, C.wt g * Ex (W g) ≤ (κ ^ (2 * C.half)) ^ C.sweeps * c
  have y0 := @wt_pos C y
  --> y0 : 0 < C.wt y
  refine ⟨_, fun g G => ⟨(H.reads g G).map fun p => c / C.wt y * (p.2 * ind (p.1 = y)), ?_⟩, fun s hs => ?_⟩
  swap
  --> s : Finset Cfg;  hs : ∀ g ∈ s, g ∈ C.Norm  ⊢ (long)
  · simp only [Ex_const_mul, mul_left_comm _ (c / _), ← mul_sum]
    grw [H.le y Y s hs]; apply le_of_eq; /-> ⊢ c / C.wt y * ((1 * κ ^ (2 * C.half)) ^ C.sweeps * C.wt y) = (κ ^ (2 * C.half)) ^ C.sweeps * c -/ field_simp
  --> g : Cfg;  G : g ∈ C.Norm  ⊢ (long)
  refine (and_iff_left_of_imp fun z u s ω p _ => ?_).2 fun ω => mul_nonneg (by positivity) (mul_nonneg (H.nonneg g G ω) ind_nonneg)
  --> u : ℕ → ℕ;  s : C.Shown u g;  ω : Src;  p : ℕ  ⊢ (long)
  simp only [utRun, ev, hk, hk.not_ge, if_true, if_false, congrFun hr]
  generalize hS : C.A.run .. = S
  --> S : (ℕ → ℕ → ℕ) × (ℕ → ℕ)
  --> hS : C.A.run (rng ω.U ω.V) C.A.top p (if True ∧ True then C.sweeps else C.free + 0 * (x✝ - 1)) u (fun j => r j) Q = S
  --> ⊢ (long)
  have e := run_anneal F' hS.symm rfl G.1 s
  --> e : ∀ (t : ℕ), (∀ j < 2 * C.half, S.1 t j = par C.w (C.anneal (fun j => r j) Q t g (ω.via fun x => p + x) (C.X j) (C.Y j))) ∧ S.2 (t + 1) = ∑ j ∈ range (2 * C.half), counts (Function.uncurry events (C.flip (fun j => r j) Q t j (C.pass (fun j => r j) Q j t (C.anneal (fun j => r j) Q t g (ω.via fun x => p + x)) (ω.via fun x => p + x)) (ω.via fun x => p + x)).2)
  --> ⊢ (long)
  split_ifs with h
  swap; /-> h : ¬(C.choice (fun j => if j < 2 * C.half then S.1 C.free j else 0) k ≤ ↑((rng ω.U ω.V).U p) ∧ ↑((rng ω.U ω.V).U p) ≤ C.choice (fun j => if j < 2 * C.half then S.1 C.free j else 0) (k + 1) - 1 ∧ (utStairs C.T fun j => C.K k j) = 1 ∧ (∑ x ∈ range (2 * C.half), if S.1 C.sweeps x = r x then 0 else 1) = 0)  ⊢ (long) -/ exact Nat.cast_zero.trans_le (z _)
  --> h : C.choice (fun j => if j < 2 * C.half then S.1 C.free j else 0) k ≤ ↑((rng ω.U ω.V).U p) ∧ ↑((rng ω.U ω.V).U p) ≤ C.choice (fun j => if j < 2 * C.half then S.1 C.free j else 0) (k + 1) - 1 ∧ (utStairs C.T fun j => C.K k j) = 1 ∧ (∑ x ∈ range (2 * C.half), if S.1 C.sweeps x = r x then 0 else 1) = 0
  --> ⊢ (long)
  simp +contextual only [(e _).1, sum_eq_zero_iff, mem_range, ite_eq_left_iff, one_ne_zero, imp_false, not_not] at h ⊢
  have f := Shown.inj (u := fun j => par C.w (C.anneal r Q C.sweeps g (ω.via (p + ·)) (C.X j) (C.Y j)))
    (fun _ _ _ k => by simp only [k.eq (anneal_ok G.1)]; exact shows_par le_rfl _) sy h.2.2.2 (H.mem g G (ω.via (p + ·))) Y
  --> f : chain (fun t x ω => C.pass r Q (2 * C.half) t x ω) (ω.via fun x => p + x) 0 g C.sweeps = y
  --> ⊢ (long)
  simp only [eq_true (show chain .. = y from f), ind_true, mul_one, prod_mul_distrib, P, prod_ite_eq', mem_range, hf, if_true]
  rw [← show pick _ k _ = _ from if_pos ⟨h.1, h.2.1⟩]
  grw [prFloor_le (mul_nonneg (by positivity) pick_nonneg), E, Real.exp_sub, mul_comm (pick ..), ← mul_assoc, div_mul_eq_mul_div, mul_div_assoc]
  refine mul_le_mul_of_nonneg_right ?_ pick_nonneg
  gcongr
  refine le_trans ?_ (prod_le_prod (fun _ _ => Real.exp_nonneg _) fun t _ => cost_le (hQ _) (hR _) fun j => sparse_events (pass_ok (anneal_ok G.1)) _)
  rw [← Real.exp_sum, sum_sub_distrib, ← sum_div, ← Nat.cast_sum, Nat.cast_pow]
  simp only [(e _).2]
  exact Real.exp_le_exp.2 (sub_le_sub_right (by simp [mul_comm]) _)

end SP.UTest

end

section -- UTest.Pass




/-! Whatever `esPass` builds at cost `c` is built by random coins with probability at least `mass c`. -/

namespace SP.UTest
open Finset _root_.Src SP.Fast
variable {α β : Type} {S T : Set (ℕ × ℕ)} {X : Src → α} {a : α} {c : ℕ}

noncomputable def mass (c : ℕ) : ℝ := Real.exp (-c / (2 ^ 32 : ℕ))

theorem mass_add (a b) : mass (a + b) = mass a * mass b := by simp only [mass, ← Real.exp_add, Nat.cast_add, neg_add, add_div]

def Likely (S : Set (ℕ × ℕ)) (X : Src → α) (a : α) (c : ℕ) : Prop := Reads S X ∧ mass c ≤ Pr (X · = a)

theorem Likely.const (a : α) : Likely S (fun _ => a) a c :=
  ⟨.const a, by simp [Pr, mass, neg_div]; /-> ⊢ 0 ≤ ↑c / 4294967296 -/ positivity⟩

theorem Likely.bind {R : Set _} {Y : α → Src → β} {b : α → β} {d : α → ℕ} {e} (h : Likely S X a c) (k : ∀ x, Likely T (Y x) (b x) (d x))
    (s : ∀ i, (i ∈ S → i ∉ T) ∧ (i ∈ S ∨ i ∈ T → i ∈ R)) (l : c + d a ≤ e) : Likely R (fun ω => Y (X ω) ω) (b a) e := by
  have r := (h.1.mono fun i h => (s i).2 (.inl h)).bind Y fun _ => (k _).1.mono fun i h => (s i).2 (.inr h)
  --> r : Reads R fun ω => Y (X ω) ω
  refine ⟨r, le_trans ?_ (Pr_mono (P := fun ω => X ω = a ∧ Y a ω = b a) (r.map (· = _)) (by simp +contextual))⟩
  --> ⊢ mass e ≤ Pr fun ω => X ω = a ∧ Y a ω = b a
  rw [Pr_and (h.1.map (· = a)) ((k a).1.map (· = _)) fun i => (s i).1]
  --> ⊢ mass e ≤ (Pr fun ω => X ω = a) * Pr fun ω => Y a ω = b a
  refine le_trans ?_ (mul_le_mul h.2 (k a).2 (Real.exp_nonneg _) Pr_nonneg)
  --> ⊢ mass e ≤ mass c * mass (d a)
  rw [← mass_add]; unfold mass; /-> ⊢ Real.exp (-↑e / ↑(2 ^ 32)) ≤ Real.exp (-↑(c + d a) / ↑(2 ^ 32)) -/ gcongr

theorem Likely.map {e} (h : Likely S X a c) (g : α → β) (l : c ≤ e) : Likely S (fun ω => g (X ω)) (g a) e :=
  h.bind (T := ∅) (d := 0) (fun x => .const (g x)) (by simp) l

theorem sum_lt (n a : ℕ) (x y : ℝ) : ∑ u ∈ range n, (if u < a then x else y) = n * y + (min n a : ℕ) * (x - y) := by
  induction n with | zero => simp | succ n ih => ?_
  --> ih : (∑ u ∈ range n, if u < a then x else y) = ↑n * y + ↑(min n a) * (x - y)
  --> ⊢ (∑ u ∈ range (n + 1), if u < a then x else y) = ↑(n + 1) * y + ↑(min (n + 1) a) * (x - y)
  rw [sum_range_succ, ih, show min (n + 1) a = min n a + if n < a then 1 else 0 by grind]; /-> ⊢ (↑n * y + ↑(min n a) * (x - y) + if n < a then x else y) = ↑(n + 1) * y + ↑(min n a + if n < a then 1 else 0) * (x - y) -/ split <;> push_cast <;> ring

theorem bit_likely (E : Est.Score.Facts) (p) {z b} (hz : z < 16384) (hb : b < 2) (n : z % 16383 ≠ 0) :
    Likely {i | i.1 = p} (fun ω => below (ω.U p) (esOdds z)) b (esCost (z ^^^ wsub b 1 % 16384)) := by
  refine ⟨(Reads.U fun _ => rfl).map (below · _), ?_⟩
  --> ⊢ mass (esCost (z ^^^ wsub b 1 % 16384)) ≤ Pr fun x => (fun ω => below (ω.U p) (esOdds z)) x = b
  obtain ⟨h, k⟩ := (E.1 z hz).resolve_left n
  --> h : Real.exp (-↑(esCost z) / ↑(2 ^ 32)) ≤ ↑(esOdds z) / 2 ^ 64
  --> k : Real.exp (-↑(esCost (16383 - z)) / ↑(2 ^ 32)) ≤ 1 - ↑(esOdds z) / 2 ^ 64
  have l : esOdds z ≤ 2 ^ 64 := by rw [esOdds]; grw [prFloor_lt]; /-> ⊢ 2 * 2 ^ 63 ≤ 2 ^ 64 -/ rfl
  rw [Pr, Ex_U p fun u => ind (below u _ = b)]
  --> ⊢ mass (esCost (z ^^^ wsub b 1 % 16384)) ≤ (∑ u ∈ range (2 ^ 64), ind (below u (esOdds z) = b)) / 2 ^ 64
  simp only [below, apply_ite fun x => ind (x = b)]
  --> ⊢ … ≤ (∑ u ∈ range (2 ^ 64), if u < esOdds z then ind (1 = b) else ind (0 = b)) / 2 ^ 64
  rw [sum_lt, min_eq_right l]
  --> ⊢ … ≤ (↑(2 ^ 64) * ind (0 = b) + ↑(esOdds z) * (ind (1 = b) - ind (0 = b))) / 2 ^ 64
  have : z ^^^ 16383 = 16383 - z := (Nat.xor_comm ..).trans (BitVec.toNat_not (x := .ofNatLT (w := 14) z hz))
  interval_cases b <;> norm_num [wsub_eq, mass, this] at h k ⊢ <;> linarith

theorem chunk_likely (E : Est.Score.Facts) (f) {b : ℕ → ℕ → ℕ} (hb : ∀ l z, b l z < 2) (p x a n) :
    Likely {i | p + a ≤ i.1 ∧ i.1 < p + a + n} (fun ω => esChunk f (fun l z => below (ω.U (p + l)) (esOdds z)) x a n) (esChunk f b x a n) (esChunk f b x a n / 2 ^ 21) := by
  let z n s := f (a + n) (x + s % 2 ^ 21 * esBit a) % 16384
  let bit n s (b : ℕ → ℕ → ℕ) := if z n s % 16383 = 0 then z n s % 2 else b (a + n) (z n s)
  let next n s b := s + b * esBit n + 2 ^ 21 * esCost (z n s ^^^ wsub b 1 % 16384)
  induction n with
  --> ⊢ Likely {i | p + a ≤ i.1 ∧ i.1 < p + a + 0} (fun ω => esChunk f … x a 0) (esChunk f b x a 0) (esChunk f b x a 0 / 2 ^ 21)
  | zero => simpa only [show ∀ b, esChunk f b x a 0 = 0 from fun _ => Lang.fix_eq ..] using .const 0
  | succ n ih =>
    --> ih : Likely {i | p + a ≤ i.1 ∧ i.1 < p + a + n} (fun ω => esChunk f (fun l z => below (ω.U (p + l)) (esOdds z)) x a n) (esChunk f b x a n) (esChunk f b x a n / 2 ^ 21)
    --> ⊢ Likely {i | p + a ≤ i.1 ∧ i.1 < p + a + (n + 1)} (fun ω => esChunk f … x a (n + 1)) (esChunk f b x a (n + 1)) (esChunk f b x a (n + 1) / 2 ^ 21)
    have e b : esChunk f b x a (n + 1) = (fun s => next n s (bit n s b)) (esChunk f b x a n) :=
      (Lang.fix_eq ..).trans ((if_neg n.succ_ne_zero).trans (congrArg (fun s => next n s (bit n s b)) (Lang.past_lt n.lt_add_one)))
    simp only [e]
    --> ⊢ Likely … (fun ω => next n (esChunk f … x a n) (bit n (esChunk f (fun l z => below (ω.U (p + l)) (esOdds z)) x a n) fun l z => below (ω.U (p + l)) (esOdds z))) (next n (esChunk f b x a n) (bit n (esChunk f b x a n) b)) (next n (esChunk f b x a n) (bit n (esChunk f b x a n) b) / 2 ^ 21)
    refine ih.bind (T := {i | i.1 = p + (a + n)}) (d := fun s => esCost (z n s ^^^ wsub (bit n s b) 1 % 16384))
      (fun s => .map (X := fun ω => bit n s fun l z => below (ω.U (p + l)) (esOdds z)) (a := bit n s b) ?_ (next n s) le_rfl) (by clear * -; simp; omega) ?_
    --> s : ℕ
    --> ⊢ Likely {i | i.1 = p + (a + n)} (fun ω => bit n s …) (bit n s b) (esCost (z n s ^^^ wsub (bit n s b) 1 % 16384))
    · simp only [bit]; split
      --> h✝ : z n s % 16383 = 0
      --> ⊢ Likely {i | i.1 = p + (a + n)} (fun ω => z n s % 2) (z n s % 2) (esCost (z n s ^^^ wsub (z n s % 2) 1 % 16384))
      exacts [.const _, bit_likely E _ (Nat.mod_lt _ (by simp)) (hb ..) ‹_›]
    --> ⊢ esChunk f b x a n / 2 ^ 21 + esCost (z n (esChunk f b x a n) ^^^ wsub (bit n (esChunk f b x a n) b) 1 % 16384) ≤ … / 2 ^ 21
    simp only [next]; /-> ⊢ … ≤ (esChunk f b x a n + bit n (esChunk f b x a n) b * esBit n + 2 ^ 21 * esCost (z n (esChunk f b x a n) ^^^ wsub (bit n (esChunk f b x a n) b) 1 % 16384)) / 2 ^ 21 -/ omega

theorem pass_likely (E : Est.Score.Facts) (M n w) {b : ℕ → ℕ → ℕ → ℕ} (hb : ∀ j l z, b j l z < 2) :
    Likely {i | i.1 < 63 * n} (fun ω => esPass M n w fun j l z => below (ω.U (63 * j + l)) (esOdds z)) (esPass M n w b) (esPass M n w b).2 := by
  unfold esPass; generalize hm : M.size - 3 = m
  --> m : ℕ;  hm : M.size - 3 = m  ⊢ (long)
  let H b := run (m + 3) n (esRule M w b)
  let c (ω : Src) j l z := below (ω.U (63 * j + l)) (esOdds z)
  let cost j k := ∑ c ∈ range k, H b ((m + 3) * j + (m + c)) / 2 ^ 21
  let I j k := Likely {i | i.1 < 63 * j + 21 * (k - m)} (fun ω => Lang.past (H (c ω)) ((m + 3) * j + k)) (Lang.past (H b) ((m + 3) * j + k))
    (∑ j ∈ range j, cost j 3 + cost j (k - m))
  have step j k (l : k < m + 3) (h : I j k) : I j (k + 1) := by
    simp only [I, ← add_assoc _ k] at h ⊢
    --> h : Likely {i | i.1 < 63 * j + 21 * (k - m)} (fun ω => Lang.past (H (c ω)) ((m + 3) * j + k)) (Lang.past (H b) ((m + 3) * j + k)) (∑ j ∈ range j, cost j 3 + cost j (k - m))
    --> ⊢ Likely {i | i.1 < 63 * j + 21 * (k + 1 - m)} (fun ω => Lang.past (H (c ω)) ((m + 3) * j + k + 1)) (Lang.past (H b) ((m + 3) * j + k + 1)) (∑ j ∈ range j, cost j 3 + cost j (k + 1 - m))
    generalize hi : (m + 3) * j + k = i at *
    --> i : ℕ;  hi : (m + 3) * j + k = i
    --> h : Likely {i | i.1 < 63 * j + 21 * (k - m)} (fun ω => Lang.past (H (c ω)) i) (Lang.past (H b) i) …
    --> ⊢ Likely … (fun ω => Lang.past (H (c ω)) (i + 1)) (Lang.past (H b) (i + 1)) …
    let R b (T : ℕ → ℕ) := esRule M w b (fun k => T (i - 1 - k)) j k
    have e b : H b i = R b (Lang.past (H b) i) := by
      obtain ⟨rfl, rfl⟩ := (Nat.div_mod_unique (by omega)).2 ⟨(add_comm ..).trans hi, l⟩
      --> l : i % (m + 3) < m + 3;  hi : (m + 3) * (i / (m + 3)) + i % (m + 3) = i
      --> h : Likely {i_1 | i_1.1 < 63 * (i / (m + 3)) + 21 * (i % (m + 3) - m)} (fun ω => Lang.past (H (c ω)) i) (Lang.past (H b✝) i) (∑ j ∈ range (i / (m + 3)), cost j 3 + cost (i / (m + 3)) (i % (m + 3) - m))
      exact Lang.fix_eq ..
    have f b : Lang.past (H b) (i + 1) = (fun T => Function.update T i (R b T)) (Lang.past (H b) i) := by
      ext x; simp only [← e, Function.update_apply, Lang.past]; clear * -; /-> x : ℕ  ⊢ (if x < i + 1 then H b x else 0) = if x = i then H b i else if x < i then H b x else 0 -/ grind
    have r T : Likely {i | 63 * j + 21 * (k - m) ≤ i.1 ∧ i.1 < 63 * j + 21 * (k + 1 - m)} (fun ω => R (c ω) T) (R b T) (if k < m then 0 else R b T / 2 ^ 21) := by
      simp only [R, esRule, hm]; split
      --> h✝ : k < m
      --> ⊢ Likely … (fun ω => M.memo (fun k => T (i - 1 - k)) j k (Lang.fold 3 0 fun i_1 x => if i_1 < 3 * j then 2 ^ 21 * x + T (i - 1 - i_1) % 2 ^ 21 else x)) (M.memo (fun k => T (i - 1 - k)) j k (Lang.fold 3 0 fun i_1 x => if i_1 < 3 * j then 2 ^ 21 * x + T (i - 1 - i_1) % 2 ^ 21 else x)) 0
      exacts [.const _, (chunk_likely E _ (hb j) ..).imp_left (·.mono fun i => by simp; omega)]
    simp only [f]
    --> ⊢ Likely … (fun ω => Function.update (Lang.past (H (c ω)) i) i (R (c ω) (Lang.past (H (c ω)) i))) (Function.update (Lang.past (H b) i) i (R b (Lang.past (H b) i))) …
    refine h.bind (fun T => (r T).map (Function.update T i) le_rfl) (by clear * -; simp; omega) ?_
    --> ⊢ (∑ j ∈ range j, cost j 3 + cost j (k - m) + if k < m then 0 else R b (Lang.past (H b) i) / 2 ^ 21) ≤ ∑ j ∈ range j, cost j 3 + cost j (k + 1 - m)
    split
    --> h✝ : k < m
    --> ⊢ ∑ j ∈ range j, cost j 3 + cost j (k - m) + 0 ≤ ∑ j ∈ range j, cost j 3 + cost j (k + 1 - m)
    · rw [show k + 1 - m = k - m by omega, add_zero]
    --> h✝ : ¬k < m  ⊢ … + R b (Lang.past (H b) i) / 2 ^ 21 ≤ …
    simp only [show k + 1 - m = k - m + 1 by omega, cost, sum_range_succ _ (k - m), show m + (k - m) = k by omega, hi, ← e, add_assoc, le_refl]
  have this j : I j 0 := by
    induction j with
    --> ⊢ I 0 0
    | zero => exact .const 0
    | succ j ih =>
      --> ih : I j 0  ⊢ I (j + 1) 0
      have this k (l : k ≤ m + 3) : I j k := by induction k; /-> l : 0 ≤ m + 3  ⊢ I j 0 -/ exacts [ih, step _ _ l (‹_ ≤ _ → I _ _› (by omega))]
      simpa only [I, Nat.add_sub_cancel_left, Nat.zero_sub, mul_add_one _ j, sum_range_succ _ j, cost, sum_range_zero, add_zero, mul_zero] using this _ le_rfl
  have e b j c (h : c < 3) : (if j < n then Lang.past (H b) ((m + 3) * n) ((m + 3) * j + (m + c)) else 0) = if j < n then H b ((m + 3) * j + (m + c)) else 0 :=
    ite_congr rfl (fun l => Lang.past_lt (by clear * - h l; nlinarith)) fun _ => rfl
  have := (this n).map (fun T => let f j c := if j < n then T ((m + 3) * j + (m + c)) else 0
    (fun j => Lang.fold 3 0 fun c x => 2 ^ 21 * x + f j (2 - c) % 2 ^ 21, ∑ j ∈ range n, ∑ c ∈ range 3, f j c / 2 ^ 21)) le_rfl
  simpa only [add_zero, fun b j => sum_congr rfl fun c h => congrArg (· / 2 ^ 21) (e b j c (mem_range.1 h)), e, Nat.sub_lt_succ, Nat.zero_sub, mul_zero, show cost n (0 - m) = 0 by simp [cost],
    show ∑ j ∈ range n, cost j 3 = ∑ j ∈ range n, ∑ c ∈ range 3, (if j < n then H b ((m + 3) * j + (m + c)) else 0) / 2 ^ 21 from sum_congr rfl (by simp +contextual [cost])] using! this

end SP.UTest

end

section -- UTest.Shot



/-! Scoring a state with an autoregressive model. -/

namespace SP.UTest
open Finset Kern Geo _root_.Src SP.Fast Numerics
variable {C : UTest} {g : Cfg} {u Q R : ℕ → ℕ} {c : ℝ}

def words (C : UTest) (g : Cfg) (i : ℕ) : ℕ := par C.w (g (i % (4 * C.L1) : ℕ) (i / (4 * C.L1) : ℕ))

theorem split_eq {m x : ℕ} (h : x < m) (y) : (x + m * y) % m = x ∧ (x + m * y) / m = y := ((Nat.div_mod_unique (by omega)).2 ⟨rfl, h⟩).symm

theorem utPop_eq (x) : utPop (x &&& 2 ^ C.w - 1) = ∑ l ∈ range C.w, (x.testBit l).toNat := by
  have this x : utPop x = ∑ l ∈ range 64, (x.testBit l).toNat := Lang.fold_induction (fun k s => s = ∑ l ∈ range (8 * k), (x.testBit l).toNat) rfl fun k _ s e => by
    --> k : ℕ;  x✝ : k < 8;  s : ℕ;  e : s = ∑ l ∈ range (8 * k), (x.testBit l).toNat
    --> ⊢ s + prPop (x >>> (8 * k) % 256) = ∑ l ∈ range (8 * (k + 1)), (x.testBit l).toNat
    rw [mul_add_one, sum_range_add, e, add_right_inj]
    --> ⊢ prPop (x >>> (8 * k) % 256) = ∑ x_1 ∈ range 8, (x.testBit (8 * k + x_1)).toNat
    exact sum_congr rfl fun l h => by rw [← Nat.toNat_testBit, Nat.testBit_mod_two_pow _ 8]; /-> l : ℕ;  h : l ∈ range 8  ⊢ (decide (l < 8) && (x >>> (8 * k)).testBit l).toNat = (x.testBit (8 * k + l)).toNat -/ simp [mem_range.1 h]
  rw [this, ← sum_subset (range_mono C.ok.2.2.2.2.2.1.le) (by simp +contextual)]
  --> ⊢ ∑ x_1 ∈ range C.w, ((x &&& 2 ^ C.w - 1).testBit x_1).toNat = ∑ l ∈ range C.w, (x.testBit l).toNat
  exact sum_congr rfl (by simp +contextual)

theorem rise_eq (H : g ∈ C.G.Ok) (hu : ∀ i < 2 * C.half, u i = C.words g i) {V : ℕ → ℕ} (h : V = Lang.fix fun V i => let k := i - if i % (4 * C.L1) = 0 then 4 * C.L1 else 1
      if i = 0 then 0 else V k + utPop ((u i ^^^ u k ^^^ ones (i % (4 * C.L1) + i / (4 * C.L1) + 1)) &&& 2 ^ C.w - 1))
    {x y} (hx : x < 4 * C.L1) (hi : x + 4 * C.L1 * y < 2 * C.half) : V (x + 4 * C.L1 * y) = ∑ l ∈ range C.w, (g x y l - g 0 0 l + ((x + y) / 2 : ℕ)) := by
  refine h ▸ Lang.fix_induction (fun i (v : ℕ) => i < 2 * C.half → ∀ x < 4 * C.L1, ∀ y, i = x + 4 * C.L1 * y → v = ∑ l ∈ range C.w, (g x y l - g 0 0 l + ((x + y) / 2 : ℕ))) ?_ _ hi x hx y rfl
  --> ⊢ ∀ (S : ℕ → ℕ) (i : ℕ), (∀ j < i, j < 2 * C.half → ∀ x < 4 * C.L1, ∀ (y : ℕ), j = x + 4 * C.L1 * y → ↑(S j) = …) → i < 2 * C.half → ∀ x < 4 * C.L1, ∀ (y : ℕ), i = x + 4 * C.L1 * y → ↑(let k := i - if i % (4 * C.L1) = 0 then 4 * C.L1 else 1; if i = 0 then 0 else S k + utPop ((u i ^^^ u k ^^^ ones (i % (4 * C.L1) + i / (4 * C.L1) + 1)) &&& 2 ^ C.w - 1)) = ∑ l ∈ range C.w, (g ↑x ↑y ↑l - g 0 0 ↑l + ↑((x + y) / 2))
  clear * - H hu
  rintro V _ ih hi x hx y rfl
  --> ih : ∀ j < x + 4 * C.L1 * y, j < 2 * C.half → ∀ x < 4 * C.L1, ∀ (y : ℕ), j = x + 4 * C.L1 * y → ↑(V j) = ∑ l ∈ range C.w, (g ↑x ↑y ↑l - g 0 0 ↑l + ↑((x + y) / 2))
  --> ⊢ ↑(let k := x + 4 * C.L1 * y - if (x + 4 * C.L1 * y) % (4 * C.L1) = 0 then 4 * C.L1 else 1; if x + 4 * C.L1 * y = 0 then 0 else V k + utPop ((u (x + 4 * C.L1 * y) ^^^ u k ^^^ ones ((x + 4 * C.L1 * y) % (4 * C.L1) + (x + 4 * C.L1 * y) / (4 * C.L1) + 1)) &&& 2 ^ C.w - 1)) = …
  extract_lets k
  --> k : ℕ  ⊢ ↑(if x + 4 * C.L1 * y = 0 then 0 else …) = …
  split_ifs with z
  --> z : x + 4 * C.L1 * y = 0  ⊢ ↑0 = ∑ l ∈ range C.w, (g ↑x ↑y ↑l - g 0 0 ↑l + ↑((x + y) / 2))
  · simp [C.pos.1.ne'] at z; /-> z : x = 0 ∧ y = 0 -/ simp [z]
  --> z : ¬x + 4 * C.L1 * y = 0
  --> ⊢ ↑(V k + utPop ((u (x + 4 * C.L1 * y) ^^^ u k ^^^ ones ((x + 4 * C.L1 * y) % (4 * C.L1) + (x + 4 * C.L1 * y) / (4 * C.L1) + 1)) &&& 2 ^ C.w - 1)) = ∑ l ∈ range C.w, (g ↑x ↑y ↑l - g 0 0 ↑l + ↑((x + y) / 2))
  obtain ⟨a, b, e, n⟩ : ∃ a b, k = a + 4 * C.L1 * b ∧ (x = a + 1 ∧ y = b ∨ x = 0 ∧ a = 0 ∧ y = b + 1) := by
    simp only [k, split_eq hx]; clear * - z
    --> ⊢ ∃ a b, (x + 4 * C.L1 * y - if x = 0 then 4 * C.L1 else 1) = a + 4 * C.L1 * b ∧ …
    obtain _ | x := x; obtain _ | y := y
    --> z : ¬0 + 4 * C.L1 * 0 = 0
    --> ⊢ ∃ a b, (0 + 4 * C.L1 * 0 - if 0 = 0 then 4 * C.L1 else 1) = a + 4 * C.L1 * b ∧ (0 = a + 1 ∧ 0 = b ∨ 0 = 0 ∧ a = 0 ∧ 0 = b + 1)
    exacts [(z rfl).elim, ⟨0, y, by grind⟩, ⟨x, y, by grind⟩]
  have ha : a < 4 * C.L1 := by omega
  have l : k < x + 4 * C.L1 * y := by clear * - z hx; grind
  rw [Nat.cast_add, ih k l (l.trans hi) a ha b e, hu _ hi, hu _ (l.trans hi), utPop_eq, Nat.cast_sum, ← sum_add_distrib]
  --> ⊢ ∑ x_1 ∈ range C.w, (g ↑a ↑b ↑x_1 - g 0 0 ↑x_1 + ↑((a + b) / 2) + ↑((C.words g (x + 4 * C.L1 * y) ^^^ C.words g k ^^^ …).testBit x_1).toNat) = …
  refine sum_congr rfl fun l h => ?_
  --> l : ℕ;  h : l ∈ range C.w
  --> ⊢ g ↑a ↑b ↑l - g 0 0 ↑l + ↑((a + b) / 2) + ↑(… l).toNat = g ↑x ↑y ↑l - g 0 0 ↑l + ↑((x + y) / 2)
  rw [mem_range] at h
  --> h : l < C.w
  have m : (ones (x + y + 1)).testBit l = _ := mask_ones rfl l (by have := C.ok; /-> this : 0 < C.L1 ∧ 0 < C.y0 ∧ C.y0 < C.L2 ∧ (C.L1 + C.y0) % 2 = 0 ∧ C.v < C.w ∧ C.w < 64 ∧ 2 * C.half < 8182 ∧ 0 < C.v ∧ C.x1 + C.xe + C.x3 ≤ 2 ^ 27  ⊢ l < 64 -/ omega)
  --> m : (ones (x + y + 1)).testBit l = odd ↑(x + y + 1)
  simp only [e, words, split_eq hx, split_eq ha, Nat.testBit_xor, testBit_par, h, m, odd]
  --> ⊢ … + ↑(decide True && decide (g ↑x ↑y ↑l % 2 = 1) ^^ decide True && decide (g ↑a ↑b ↑l % 2 = 1) ^^ decide (↑(x + y + 1) % 2 = 1)).toNat = …
  have this (x y a b : ℕ) (e : (x + y) % 2 = 0) (n : (x = a + 1 ∨ a = x + 1) ∧ y = b ∨ x = 0 ∧ a = 0 ∧ (y = b + 1 ∨ b = y + 1)) : Up (g x y l) (g a b l) := by
    clear * - H e n
    obtain ⟨n, rfl⟩ | ⟨rfl, rfl, n⟩ := n
    --> n : x = a + 1 ∨ a = x + 1  ⊢ Up (g ↑x ↑y ↑l) (g ↑a ↑y ↑l)
    · exact ⟨(H.le₁ _ a _ _ (by omega)).trans (H.mono _ _ (by omega)), (H.le₁ _ x _ _ (by omega)).trans ((H.mono _ _ (by omega)).trans (H.succ_le ..))⟩
    --> e : (0 + y) % 2 = 0;  n : y = b + 1 ∨ b = y + 1  ⊢ Up (g ↑0 ↑y ↑l) (g ↑0 ↑b ↑l)
    constructor
    --> ⊢ g ↑0 ↑y ↑l ≤ g ↑0 ↑b ↑l
    · grw [H.le₂ _ y b _ (by omega), H.mono _ b (b := l) (by omega)]; /-> ⊢ g ↑0 ↑b ↑l + ↑y % 2 ≤ g ↑0 ↑b ↑l -/ omega
    --> ⊢ g ↑0 ↑b ↑l ≤ g ↑0 ↑y ↑l + 1
    · grw [H.le₂ _ b y _ (by omega), H.mono _ y (b := l) (by omega)]; /-> ⊢ g ↑0 ↑y ↑l + ↑b % 2 ≤ g ↑0 ↑y ↑l + 1 -/ omega
  have p := this x y a b; have q := this a b x y
  --> p : (x + y) % 2 = 0 → (x = a + 1 ∨ a = x + 1) ∧ y = b ∨ x = 0 ∧ a = 0 ∧ (y = b + 1 ∨ b = y + 1) → Up (g ↑x ↑y ↑l) (g ↑a ↑b ↑l)
  --> q : (a + b) % 2 = 0 → (a = x + 1 ∨ x = a + 1) ∧ b = y ∨ a = 0 ∧ x = 0 ∧ (b = y + 1 ∨ y = b + 1) → Up (g ↑a ↑b ↑l) (g ↑x ↑y ↑l)
  clear * - p q n; grind (splits := 99) [Bool.toNat]

theorem row_lt (j) : (C.line j).1 + 4 * C.L1 * (C.line j).2 < 2 * C.half := by
  obtain ⟨a, b, -⟩ := C.line_lt j
  --> a : (C.line j).1 < 4 * C.L1;  b : (C.line j).2 < 2 * C.L2
  unfold Torus.half; /-> ⊢ (C.line j).1 + 4 * C.L1 * (C.line j).2 < 2 * (4 * C.L1 * C.L2) -/ nlinarith

noncomputable def given (C : UTest) (g : Cfg) := esPass C.model (2 * C.half) C.w fun j l _ => below 0 (C.words g j &&& esBit l)

noncomputable def clipped (C : UTest) (c r) := utClip C.P (utRatio C.T C.P C.x1 C.x3 c r) * 65536

noncomputable def fee (C : UTest) (c : ℝ) (ω : Src) : ℕ :=
  if C.clip * C.every = 0 then 2 ^ 32 else C.clipped c (esPass C.model (2 * C.half) C.w fun j l z => below (ω.U (1 + (63 * j + l))) (esOdds z))

noncomputable def share (C : UTest) (c g) := if ∀ i < 2 * C.half, (C.given g).1 i = C.words g i then mass (C.given g).2 * C.clipped c (C.given g) else 0

theorem share_nonneg : 0 ≤ C.share c g := by unfold share mass; /-> ⊢ 0 ≤ if ∀ i < 2 * C.half, (C.given g).1 i = C.words g i then Real.exp (-↑(C.given g).2 / ↑(2 ^ 32)) * ↑(C.clipped c (C.given g)) else 0 -/ positivity

theorem fee_mem (ω) : C.fee c ω ∈ Set.Icc 1 (2 ^ 32) := by simp only [fee, clipped, utClip, Set.mem_Icc]; generalize C.clip * _ / _ = x; /-> x : ℕ  ⊢ (1 ≤ if C.clip * C.every = 0 then 2 ^ 32 else (if C.clip = 0 then 65536 else min x 65535 + 1) * 65536) ∧ (if C.clip * C.every = 0 then 2 ^ 32 else (if C.clip = 0 then 65536 else min x 65535 + 1) * 65536) ≤ 2 ^ 32 -/ split_ifs <;> omega

theorem reads_fee (E : Est.Score.Facts) : Reads {i | 0 < i.1 ∧ i.1 < 2 ^ 19} (C.fee c) :=
  ((pass_likely E C.model (2 * C.half) C.w (b := 0) (by simp)).1.via (1 + ·) fun i => by have := C.ok; simp; omega).map fun r => ite _ _ (C.clipped c r)

theorem utShot_le {G} (c0 : 0 ≤ c) (H : g ∈ C.G.Ok) (h : ∀ j < 2 * C.half, u j = par C.w (g (C.X j) (C.Y j))) :
    utShot G C.T C.P C.x1 C.x3 c u 0 ≤ c / 2 ^ 32 * C.share c g / C.wt g := by
  have e i : u (C.slot (i % (4 * C.L1)) (i / (4 * C.L1))) = C.words g i := by rw [h _ (C.line_slot ..).1, (at_slot ⟨rfl, rfl⟩).eq H, words]
  simp only [utShot, e, if_true, ne_self_iff_false, if_false, ← given.eq_1, share, clipped, sum_eq_zero_iff, mem_range, ite_eq_left_iff, one_ne_zero, imp_false, not_not]
  --> ⊢ ↑(utClip C.P (utRatio C.T C.P C.x1 C.x3 c (C.given g)) * if ∀ i < 2 * C.half, (C.given g).1 i = C.words g i then utRatio C.T C.P C.x1 C.x3 c (C.given g) / 65536 else 0) ≤ (c / 2 ^ 32 * if ∀ i < 2 * C.half, (C.given g).1 i = C.words g i then mass (C.given g).2 * ↑(utClip C.P (utRatio C.T C.P C.x1 C.x3 c (C.given g)) * 65536) else 0) / C.wt g
  generalize C.given g = r
  --> r : (ℕ → ℕ) × ℕ
  --> ⊢ ↑(utClip C.P (utRatio C.T C.P C.x1 C.x3 c r) * if ∀ i < 2 * C.half, r.1 i = C.words g i then utRatio C.T C.P C.x1 C.x3 c r / 65536 else 0) ≤ (c / 2 ^ 32 * if ∀ i < 2 * C.half, r.1 i = C.words g i then mass r.2 * ↑(utClip C.P (utRatio C.T C.P C.x1 C.x3 c r) * 65536) else 0) / C.wt g
  split_ifs with k
  swap; /-> k : ¬∀ i < 2 * C.half, r.1 i = C.words g i  ⊢ ↑(utClip C.P (utRatio C.T C.P C.x1 C.x3 c r) * 0) ≤ c / 2 ^ 32 * 0 / C.wt g -/ simp
  --> k : ∀ i < 2 * C.half, r.1 i = C.words g i
  --> ⊢ ↑(… * (utRatio C.T C.P C.x1 C.x3 c r / 65536)) ≤ c / 2 ^ 32 * (mass r.2 * …) / C.wt g
  have : utRatio C.T C.P C.x1 C.x3 c r = prFloor (c * mass r.2 / C.wt g) := ?_
  · push_cast; generalize utClip .. = f
    --> f : ℕ
    --> ⊢ ↑f * ↑(utRatio C.T C.P C.x1 C.x3 c r / 65536) ≤ c / 2 ^ 32 * (mass r.2 * (↑f * 65536)) / C.wt g
    grw [Nat.cast_div_le, this, prFloor_le (div_nonneg (mul_nonneg c0 (by exact Real.exp_nonneg _)) wt_pos.le)]; apply le_of_eq; /-> ⊢ ↑f * (c * mass r.2 / C.wt g / ↑65536) = c / 2 ^ 32 * (mass r.2 * (↑f * 65536)) / C.wt g -/ ring
  --> ⊢ utRatio C.T C.P C.x1 C.x3 c r = prFloor (c * mass r.2 / C.wt g)
  simp only [utRatio]
  rw [Real.exp_sub, mul_div_assoc, mass, energy_eq (g := g) (∑ l ∈ range C.w, g 0 0 l) fun j _ => ?_]
  --> j : ℕ;  x✝ : j < 2 * C.half
  --> ⊢ ↑(∑ l ∈ range C.w, g (C.X j) (C.Y j) ↑l) = ∑ l ∈ range C.w, ↑(g 0 0 ↑l) + (↑(Lang.fix (fun rise i => if i = 0 then 0 else rise (i - if i % (4 * C.L1) = 0 then 4 * C.L1 else 1) + utPop ((r.1 i ^^^ r.1 (i - if i % (4 * C.L1) = 0 then 4 * C.L1 else 1) ^^^ ones (i % (4 * C.L1) + i / (4 * C.L1) + 1)) &&& 2 ^ C.w - 1)) ((C.line j).1 + 4 * C.L1 * (C.line j).2)) - ↑(C.w * (((C.line j).1 + (C.line j).2) / 2)))
  rw [← Int.cast_natCast (Lang.fix ..), rise_eq H k rfl (C.line_lt j).1 (row_lt j)]
  --> ⊢ … = ∑ l ∈ range C.w, ↑(g 0 0 ↑l) + (↑(∑ l ∈ range C.w, (g ↑(C.line j).1 ↑(C.line j).2 ↑l - g 0 0 ↑l + ↑(((C.line j).1 + (C.line j).2) / 2))) - …)
  generalize _ / 2 = k
  --> k : ℕ  ⊢ … = ∑ l ∈ range C.w, ↑(g 0 0 ↑l) + (↑(∑ l ∈ range C.w, (… + ↑k)) - ↑(C.w * k))
  simp [sum_add_distrib]

theorem sym_inj {h n} (G : g ∈ C.Norm) (H : h ∈ C.Norm) (e : sym g n = sym h n) : g = h := by
  have this x y l := congrFun₃ e (sg (n % 4 / 2) x) (sg (n % 4) y) (l + (n / 8 : ℕ))
  --> this : ∀ (x y l : ℤ), sym g n (sg (n % 4 / 2) x) (sg (n % 4) y) (l + ↑(n / 8)) = sym h n (sg (n % 4 / 2) x) (sg (n % 4) y) (l + ↑(n / 8))
  simp [sym, nrm, move, sg_sg] at this
  --> this : ∀ (x y l : ℤ), g x y l + ↑n / 4 % 2 + -(2 * ((g (sg (n % 4 / 2) 0) (sg (n % 4) 0) (-(↑n / 8)) + ↑n / 4 % 2) / 2)) = h x y l + ↑n / 4 % 2 + -(2 * ((h (sg (n % 4 / 2) 0) (sg (n % 4) 0) (-(↑n / 8)) + ↑n / 4 % 2) / 2))
  ext x y l; have _ := this 0 0 0; have := this x y l; have := G.2; have := H.2; omega

theorem sum_share (E : Est.Score.Facts) (ev : C.every ≠ 0) (n) {s} (hs : ∀ g ∈ s, g ∈ C.Norm) : ∑ g ∈ s, C.share c (sym g n) ≤ Ex (C.fee c ·) := by
  classical
  have N {g} G : sym g n ∈ C.Norm := (nrm_ok (move_ok (hs g G).1 ..).1).1
  have this {g} (G : g ∈ C.Norm) : C.Shown (fun j => C.words g ((C.line j).1 + 4 * C.L1 * (C.line j).2)) g := fun j _ _ k => by
    --> g : Cfg;  G : g ∈ C.Norm;  j : ℕ;  x✝¹ x✝ : ℤ;  k : C.At j x✝¹ x✝
    --> ⊢ Shows C.w ((fun j => C.words g ((C.line j).1 + 4 * C.L1 * (C.line j).2)) j) (g x✝¹ x✝)
    simpa only [words, split_eq (C.line_lt j).1, ← k.eq G.1] using shows_par le_rfl _
  have L g := pass_likely E C.model (2 * C.half) C.w (b := fun j l _ => below 0 (C.words g j &&& esBit l)) fun _ _ _ => by unfold below; /-> g : Cfg  ⊢ (if 0 < C.words g x✝² &&& esBit x✝¹ then 1 else 0) < 2 -/ split <;> simp
  --> L : ∀ (g : Cfg), Likely {i | i.1 < 63 * (2 * C.half)} (fun ω => esPass C.model (2 * C.half) C.w fun j l z => below (ω.U (63 * j + l)) (esOdds z)) (esPass C.model (2 * C.half) C.w fun j l x => below 0 (C.words g j &&& esBit l)) (esPass C.model (2 * C.half) C.w fun j l x => below 0 (C.words g j &&& esBit l)).2
  have r := (L 0).1
  --> r : Reads {i | i.1 < 63 * (2 * C.half)} fun ω => esPass C.model (2 * C.half) C.w fun j l z => below (ω.U (63 * j + l)) (esOdds z)
  obtain ⟨t, ht⟩ := r.range
  --> t : Finset ((ℕ → ℕ) × ℕ)
  --> ht : ∀ (a : (ℕ → ℕ) × ℕ), a ∈ t ↔ ∃ ω, (esPass C.model (2 * C.half) C.w fun j l z => below (ω.U (63 * j + l)) (esOdds z)) = a
  have e r : (if C.clip * C.every = 0 then 2 ^ 32 else C.clipped c r) = C.clipped c r :=
    ite_eq_right_iff.2 fun h => by rw [clipped, utClip, if_pos ((mul_eq_zero.1 h).resolve_right ev)]; /-> r : (ℕ → ℕ) × ℕ;  h : C.clip * C.every = 0  ⊢ 2 ^ 32 = 65536 * 65536 -/ rfl
  simp only [fee, e, share, ← sum_filter]
  --> ⊢ ∑ a ∈ s with ∀ i < 2 * C.half, (C.given (sym a n)).1 i = C.words (sym a n) i, mass (C.given (sym a n)).2 * ↑(C.clipped c (C.given (sym a n))) ≤ Ex fun x => ↑(C.clipped c (esPass C.model (2 * C.half) C.w fun j l z => below (x.U (1 + (63 * j + l))) (esOdds z)))
  generalize hv : @filter _ _ (_) s = v
  --> v : Finset Cfg;  hv : {a ∈ s | ∀ i < 2 * C.half, (C.given (sym a n)).1 i = C.words (sym a n) i} = v
  --> ⊢ ∑ a ∈ v, … ≤ …
  simp only [Finset.ext_iff, mem_filter] at hv
  --> hv : ∀ (a : Cfg), (a ∈ s ∧ ∀ i < 2 * C.half, (C.given (sym a n)).1 i = C.words (sym a n) i) ↔ a ∈ v
  refine le_of_le_of_eq ?_ ((Ex_via (r.map (C.clipped c · : _ → ℝ)) (add_right_injective 1)).trans (Ex_law r (v.image (C.given <| sym · n) ∪ t) (by simp [ht]) (C.clipped c ·))).symm
  --> ⊢ … ≤ ∑ a ∈ image (fun x => C.given (sym x n)) v ∪ t, (Pr fun x => (esPass C.model (2 * C.half) C.w fun j l z => below (x.U (63 * j + l)) (esOdds z)) = a) * ↑(C.clipped c a)
  grw [← sum_le_sum_of_subset_of_nonneg subset_union_left fun _ _ _ => mul_nonneg Pr_nonneg (Nat.cast_nonneg _), sum_image fun a x b y e => ?_]
  --> ⊢ … ≤ ∑ x ∈ v, (Pr fun x_1 => (esPass C.model (2 * C.half) C.w fun j l z => below (x_1.U (63 * j + l)) (esOdds z)) = C.given (sym x n)) * ↑(C.clipped c (C.given (sym x n)))
  · gcongr; /-> a : Cfg;  a✝ : a ∈ v  ⊢ mass (C.given (sym a n)).2 ≤ Pr fun x => (esPass C.model (2 * C.half) C.w fun j l z => below (x.U (63 * j + l)) (esOdds z)) = C.given (sym a n) -/ exact (L _).2
  --> a : Cfg;  x : a ∈ ↑v;  b : Cfg;  y : b ∈ ↑v;  e : C.given (sym a n) = C.given (sym b n)  ⊢ a = b
  obtain ⟨x, p⟩ := (hv a).2 x; obtain ⟨y, q⟩ := (hv b).2 y
  --> x : a ∈ s;  p : ∀ i < 2 * C.half, (C.given (sym a n)).1 i = C.words (sym a n) i;  y : b ∈ s
  --> q : ∀ i < 2 * C.half, (C.given (sym b n)).1 i = C.words (sym b n) i
  exact sym_inj (hs a x) (hs b y) ((this (N x)).inj (this (N y)) (fun j _ => by simp only [← p _ (row_lt j), ← q _ (row_lt j), e]) (N x) (N y))

theorem shot_spec (F : Prob.Num.Facts) (F' : Fast.Tab.Facts) (E : Est.Score.Facts) (c0 : 0 ≤ c) (ev : C.every ≠ 0) (hQ : ∀ t, Q t = 2 ^ 63) {s k} :
    C.Spec c (c / 2 ^ 32 * Ex (C.fee c ·)) Q R s k := by
  simp only [Spec, utRun, ev, if_false]
  have l := min_le_right (C.free + C.every * s) C.sweeps
  --> l : min (C.free + C.every * s) C.sweeps ≤ C.sweeps  ⊢ (long)
  generalize min _ C.sweeps = t, (fun j => if k < C.refs then _ else 0) = r at *
  --> t : ℕ;  r : ℕ → ℕ;  l : t ≤ C.sweeps  ⊢ (long)
  have H := iter₁ (n := t) (T := {i | i.1 ≠ 0 ∧ i.1 ≤ C.A.top (2 * C.half) * (C.sweeps + 1)}) _ wt_pos.le
    (fun t _ => (@pass_step C r Q F t 1 1 1 (hQ _).le (by norm_num [hQ])).congr le_rfl rfl (fun _ _ _ => rfl) (by simp [eventWt, Function.uncurry])) fun j h i => by
      --> j : ℕ;  h : j < t;  i : ℕ × ℕ
      --> ⊢ i ∈ {i | (i.1 - 1) / C.A.top (2 * C.half) = j + 1} → i ∈ {i | i.1 ≠ 0 ∧ i.1 ≤ C.A.top (2 * C.half) * (C.sweeps + 1)} ∧ ∀ i_1 < j, i ∉ {i | (i.1 - 1) / C.A.top (2 * C.half) = i_1 + 1}
      generalize C.A.top _ = m
      --> m : ℕ
      --> ⊢ i ∈ {i | (i.1 - 1) / m = j + 1} → i ∈ {i | i.1 ≠ 0 ∧ i.1 ≤ m * (C.sweeps + 1)} ∧ ∀ i_1 < j, i ∉ {i | (i.1 - 1) / m = i_1 + 1}
      have := @Nat.lt_mul_of_div_lt (i.1 - 1) m (C.sweeps + 1)
      --> this : (i.1 - 1) / m < C.sweeps + 1 → 0 < m → i.1 - 1 < (C.sweeps + 1) * m
      have z := m.zero_div; clear * - l h z this; /-> z : 0 / m = 0 -/ grind
  --> H : Step {i | i.1 ≠ 0 ∧ i.1 ≤ C.A.top (2 * C.half) * (C.sweeps + 1)} (((1 + 4e-13) ^ (2 * C.half)) ^ t) C.Norm (fun {x} => C.wt x) C.Norm (fun {x} => C.wt x) (fun x ω => chain (C.pass r Q (2 * C.half)) ω 0 x t) fun x x_1 => 1
  --> ⊢ (long)
  have k : 1 ≤ (1 + 4e-13 : ℝ) ^ (2 * C.half) := one_le_pow₀ (by norm_num)
  generalize (1 + 4e-13 : ℝ) ^ _ = κ at *
  --> κ : ℝ;  H : Step … (κ ^ t) C.Norm (fun {x} => C.wt x) C.Norm (fun {x} => C.wt x) … fun x x_1 => 1
  --> k : 1 ≤ κ  ⊢ (long)
  let n x := x / (s + 1) % (8 * C.w)
  have c1 : 0 ≤ c / 2 ^ 32 := by positivity
  have : 0 ≤ Ex (C.fee c ·) := Ex_nonneg (by simp)
  let V x g := c / 2 ^ 32 * C.share c (sym g (n x)) / C.wt g
  have V0 {x g} : 0 ≤ V x g := div_nonneg (mul_nonneg c1 share_nonneg) wt_pos.le
  refine ⟨fun g ω => V (ω.U 0) (C.anneal r Q t g ω), fun g G => ⟨(Reads.U fun _ => Nat.zero_le _).map₂ ((H.reads g G).mono fun _ => And.right) (V · ·.1),
    fun _ => V0, fun u s ω p m => ?_⟩, fun s hs => ?_⟩
  --> g : Cfg;  G : g ∈ C.Norm;  u : ℕ → ℕ;  s : C.Shown u g;  ω : Src;  p m : ℕ
  --> ⊢ ↑(utShot (rng ω.U ω.V) C.T C.P C.x1 C.x3 c (utMove C.T ((rng ω.U ω.V).U p / (s✝ + 1) % (8 * C.w)) fun j => (C.A.run (rng ω.U ω.V) C.A.top p (if k✝ < C.refs ∧ False then C.sweeps else C.free + C.every * (m - 1)) u r Q).1 t j) 0) ≤ (fun g ω => V (ω.U 0) (C.anneal r Q t g ω)) g (ω.via fun x => p + x)
  · generalize hS : C.A.run .. = S
    --> S : (ℕ → ℕ → ℕ) × (ℕ → ℕ)
    --> hS : C.A.run (rng ω.U ω.V) C.A.top p (if k✝ < C.refs ∧ False then C.sweeps else C.free + C.every * (m - 1)) u r Q = S
    --> ⊢ ↑(utShot (rng ω.U ω.V) C.T C.P C.x1 C.x3 c (utMove C.T … fun j => S.1 t j) 0) ≤ …
    have e := (run_anneal F' hS.symm rfl G.1 s t).1
    --> e : ∀ j < 2 * C.half, S.1 t j = par C.w (C.anneal r Q t g (ω.via fun x => p + x) (C.X j) (C.Y j))
    have O := @anneal_ok C r Q g (ω.via (p + ·)) t G.1
    --> O : C.anneal r Q t g (ω.via fun x => p + x) ∈ C.G.Ok
    beta_reduce; generalize C.anneal r Q t g _ = g at e O ⊢
    --> G : g✝ ∈ C.Norm;  s : C.Shown u g✝;  e : ∀ j < 2 * C.half, S.1 t j = par C.w (g (C.X j) (C.Y j))
    --> O : g ∈ C.G.Ok  ⊢ … ≤ V ((ω.via fun x => p + x).U 0) g
    have s : C.Shown (S.1 t) g := fun j _ _ k => e j k.1 ▸ k.eq O ▸ shows_par le_rfl _
    --> ⊢ ↑(utShot (rng ω.U ω.V) C.T C.P C.x1 C.x3 c (utMove C.T ((rng ω.U ω.V).U p / (s✝¹ + 1) % (8 * C.w)) fun j => S.1 t j) 0) ≤ V ((ω.via fun x => p + x).U 0) g
    have N : sym g (n (ω.U p)) ∈ C.Norm ∧ C.wt (sym g (n (ω.U p))) = _ := nrm_ok (move_ok O ..).1
    --> N : sym g (n (ω.U p)) ∈ C.Norm ∧ C.wt (sym g (n (ω.U p))) = C.wt (move (n (ω.U p) % 4) (-↑(n (ω.U p) / 8)) (↑(n (ω.U p) / 4 % 2)) g)
    refine (utShot_le c0 N.1.1 fun j h => .trans ?_ (shows_iff.1 (s.sym O (Nat.mod_lt _ (by simp [C.pos])) (at_line h)))).trans_eq (by rw [N.2, (move_ok O ..).2]; /-> ⊢ c / 2 ^ 32 * C.share c (sym g (n (ω.U p))) / C.wt g = V ((ω.via fun x => p + x).U 0) g -/ rfl)
    --> j : ℕ;  h : j < 2 * C.half
    --> ⊢ utMove C.T … (fun j => S.1 t j) j = utMove C.T (ω.U p / (s✝¹ + 1) % (8 * C.w)) (S.1 t) j % 2 ^ C.w
    exact (Nat.mod_eq_of_lt (Nat.and_le_right.trans_lt (by simp))).symm
  --> s : Finset Cfg;  hs : ∀ g ∈ s, g ∈ C.Norm
  --> ⊢ ∑ g ∈ s, C.wt g * Ex ((fun g ω => V (ω.U 0) (C.anneal r Q t g ω)) g) ≤ κ ^ C.sweeps * …
  have U := @Reads.U {i | i.1 = 0} 0 fun _ => rfl
  --> U : Reads {i | i.1 = 0} fun ω => ω.U 0
  obtain ⟨s, hs, e⟩ := H.sum_le' hs _ (fun g _ => U.map (V · g)) (fun _ => And.left) fun _ _ => Ex_nonneg fun _ => V0
  --> hs✝ : ∀ g ∈ s✝, g ∈ C.Norm;  hs : ∀ y ∈ s, y ∈ C.Norm
  --> e : (∑ x ∈ s✝, C.wt x * Ex fun ω => 1 * V (ω.U 0) (chain (C.pass r Q (2 * C.half)) ω 0 x t)) ≤ κ ^ t * ∑ y ∈ s, C.wt y * Ex fun ω => V (ω.U 0) y
  --> ⊢ ∑ g ∈ s✝, … ≤ …
  simp only [one_mul] at e
  --> e : (∑ x ∈ s✝, C.wt x * Ex fun ω => …) ≤ …
  refine e.trans ((mul_le_mul_of_nonneg_left (c := c / 2 ^ 32 * Ex (C.fee c ·)) ?_ H.pos).trans (by gcongr))
  --> ⊢ (∑ y ∈ s, C.wt y * Ex fun ω => V (ω.U 0) y) ≤ c / 2 ^ 32 * Ex fun x => ↑(C.fee c x)
  simp only [← Ex_const_mul (C.wt _)]
  --> ⊢ (∑ x ∈ s, Ex fun ω => C.wt x * V (ω.U 0) x) ≤ c / 2 ^ 32 * Ex fun x => ↑(C.fee c x)
  rw [← Ex_sum fun g _ => U.map (C.wt g * V · g)]
  --> ⊢ (Ex fun ω => ∑ i ∈ s, C.wt i * V (ω.U 0) i) ≤ c / 2 ^ 32 * Ex fun x => ↑(C.fee c x)
  refine (Ex_mono' (T := ∅) (.const (c / 2 ^ 32 * Ex (C.fee c ·))) (fun _ => sum_nonneg fun _ _ => mul_nonneg wt_pos.le V0) fun _ => ?_).trans_eq (Ex_const _)
  --> x✝ : Src  ⊢ ∑ i ∈ s, C.wt i * V (x✝.U 0) i ≤ c / 2 ^ 32 * Ex fun x => ↑(C.fee c x)
  simpa only [V, mul_div_cancel₀ _ wt_pos.ne', ← mul_sum] using mul_le_mul_of_nonneg_left (sum_share E ev _ hs) c1

end SP.UTest

end

section -- UTest.Debt




/-! The sequential rule. The weights are stationary if the first run is entered at a random shot, and the fees are independent copies of `φ`. -/

namespace SP.UTest
open Finset _root_.Src
variable {α : Type} {φ : Src → ℕ} {w : ℕ → ℕ} {L T u n d : ℕ} {ω : Src}

theorem Ex_shift {X : Src → α} {S} (r : Reads S X) (g : α → Src → ℝ) (k : ∀ a, Reads {i | i.1 < n} (g a)) :
    Ex (fun ω => g (X (ω.via (n + ·))) ω) = Ex fun ω => Ex (g (X ω)) := by
  rw [Ex_bind (r.via (T := {i | n ≤ i.1}) _ (by simp)) g (fun _ => k _) (by simp), Ex_via (r.map fun a => Ex (g a)) (add_right_injective _)]

theorem via_add (a b : ℕ) : (ω.via (a + ·)).via (b + ·) = ω.via (a + b + ·) := by simp only [add_assoc]; /-> ⊢ ((ω.via fun x => a + x).via fun x => b + x) = ω.via fun x => a + (b + x) -/ rfl

/-- The largest debt that the weights `w u, ..., w (u + T - 1)` pay. -/
def cover (φ : Src → ℕ) (L : ℕ) (w : ℕ → ℕ) : ℕ → ℕ → Src → ℕ
  | 0, _, _ => 0
  | T + 1, u, ω => w u + (cover φ L w T (u + 1) (ω.via (L + ·)) - φ ω)

theorem cover_mono : cover φ L w T u ω ≤ cover φ L w (T + 1) u ω := by
  induction T generalizing u ω with
  --> ⊢ cover φ L w 0 u ω ≤ cover φ L w (0 + 1) u ω
  | zero => exact Nat.zero_le _
  --> ih : ∀ {u : ℕ} {ω : Src}, cover φ L w T u ω ≤ cover φ L w (T + 1) u ω
  --> ⊢ cover φ L w (T + 1) u ω ≤ cover φ L w (T + 1 + 1) u ω
  | succ T ih => exact add_le_add le_rfl (Nat.sub_le_sub_right ih _)

theorem cover_add : cover φ L w T (u + n) = cover φ L (w <| · + n) T u := by
  induction T generalizing u <;> ext <;> simp only [cover, add_right_comm u n, *]

theorem reads_cover {S} {w : Src → ℕ → ℕ} (r : ∀ t < u + T, Reads S (w · t)) : Reads S fun ω => cover φ L (w ω) T u := by
  induction T generalizing u with
  --> r : ∀ t < u + 0, Reads S fun x => w x t  ⊢ Reads S fun ω => cover φ L (w ω) 0 u
  | zero => exact .const 0
  --> ih : ∀ {u : ℕ}, (∀ t < u + T, Reads S fun x => w x t) → Reads S fun ω => cover φ L (w ω) T u
  --> r : ∀ t < u + (T + 1), Reads S fun x => w x t  ⊢ Reads S fun ω => cover φ L (w ω) (T + 1) u
  | succ T ih => exact (r u (by omega)).map₂ (ih fun t _ => r t (by omega)) fun a X (ω : Src) => a + (X (ω.via (L + ·)) - φ ω)

theorem lt_utSteps {f : ℕ → ℕ → ℕ} (M : ℕ → ℕ) (h : ∀ i < n, ∀ d, M i < d → M (i + 1) < f i d) (z : M 0 < d) : M n < utSteps n d f :=
  Lang.fix_induction (fun i x => i ≤ n → M i < x) (fun S i ih l => by
    --> ⊢ M i < if i = 0 then d else if S (i - 1) = 0 then 0 else f (i - 1) (S (i - 1))
    obtain _ | i := i; /-> ih : ∀ j < 0, j ≤ n → M j < S j;  l : 0 ≤ n  ⊢ M 0 < if 0 = 0 then d else if S (0 - 1) = 0 then 0 else f (0 - 1) (S (0 - 1)) -/ exact z
    --> ih : ∀ j < i + 1, j ≤ n → M j < S j;  l : i + 1 ≤ n
    --> ⊢ M (i + 1) < if i + 1 = 0 then d else if S (i + 1 - 1) = 0 then 0 else f (i + 1 - 1) (S (i + 1 - 1))
    have := ih i (by omega) (by omega)
    --> this : M i < S i
    simpa [this.ne_zero] using h i l _ this) n le_rfl

theorem le_cover {S K a D} {v : ℕ → ℕ → ℕ → ℕ} (l : a < S) (hw : ∀ i, ∀ s < S, v i (S - (s + 1)) 0 ≤ w (S * i + s))
    (e : (utSteps K 1 fun i d => (fun z => utSteps (S - z) (if i = 0 then D else d) fun s e => if e ≤ v i (S - (z + s + 1)) 0 then 0 else
      e - v i (S - (z + s + 1)) 0 + φ (ω.via (L * (n + (S * i + (z + s) - a)) + ·))) (if i = 0 then a else 0)) = 0) :
    D ≤ cover φ L w (S * K) a (ω.via (L * n + ·)) := by
  let M u := cover φ L w (S * K - (u - a)) u (ω.via (L * (n + (u - a)) + ·))
  refine not_lt.1 fun D => (lt_utSteps (fun i => if i = 0 then 0 else M (S * i)) (fun i k d h => ?_) one_pos).ne_zero e
  --> e : (utSteps K 1 fun i d => (fun z => utSteps (S - z) (if i = 0 then D✝ else d) …) (if i = 0 then a else 0)) = 0
  --> D : cover φ L w (S * K) a (ω.via fun x => L * n + x) < D✝;  i : ℕ;  k : i < K;  d : ℕ
  --> h : (if i = 0 then 0 else M (S * i)) < d
  --> ⊢ (if i + 1 = 0 then 0 else M (S * (i + 1))) < (fun z => utSteps (S - z) (if i = 0 then D✝ else d) fun s e => if e ≤ v i (S - (z + s + 1)) 0 then 0 else e - v i (S - (z + s + 1)) 0 + φ (ω.via fun x => L * (n + (S * i + (z + s) - a)) + x)) (if i = 0 then a else 0)
  clear e; generalize hz : ite (i = 0) a 0 = z
  --> z : ℕ;  hz : (if i = 0 then a else 0) = z
  --> ⊢ (if i + 1 = 0 then 0 else M (S * (i + 1))) < (fun z => utSteps (S - z) (if i = 0 then D✝ else d) fun s e => if e ≤ v i (S - (z + s + 1)) 0 then 0 else e - v i (S - (z + s + 1)) 0 + φ (ω.via fun x => L * (n + (S * i + (z + s) - a)) + x)) z
  have : S * (i + 1) ≤ S * K ∧ a ≤ S * i + z ∧ z < S := ⟨by gcongr; exact k, by cases i <;> simp [← hz, mul_add] <;> omega⟩
  rw [mul_add_one] at this ⊢
  --> this : S * i + S ≤ S * K ∧ a ≤ S * i + z ∧ z < S  ⊢ (if i + 1 = 0 then 0 else M (S * i + S)) < …
  refine lt_of_eq_of_lt (congrArg M (by omega)) (lt_utSteps (fun s => M (S * i + (z + s))) (fun s k d h => ?_) ?_)
  swap; subst z; cases i; simpa [M] using D; /-> k : n✝ + 1 < K;  h : (if n✝ + 1 = 0 then 0 else M (S * (n✝ + 1))) < d;  this : S * (n✝ + 1) + S ≤ S * K ∧ (a ≤ S * (n✝ + 1) + if n✝ + 1 = 0 then a else 0) ∧ (if n✝ + 1 = 0 then a else 0) < S  ⊢ M (S * (n✝ + 1) + ((if n✝ + 1 = 0 then a else 0) + 0)) < if n✝ + 1 = 0 then D✝ else d -/ exact h
  --> h✝ : (if i = 0 then 0 else M (S * i)) < d✝;  s : ℕ;  k : s < S - z;  h : M (S * i + (z + s)) < d
  --> ⊢ M (S * i + (z + (s + 1))) < if d ≤ v i (S - (z + s + 1)) 0 then 0 else d - v i (S - (z + s + 1)) 0 + …
  have := hw i (z + s) (by omega)
  --> this : v i (S - (z + s + 1)) 0 ≤ w (S * i + (z + s))
  simp only [M, ← add_assoc z s, ← add_assoc _ (z + s) 1] at h ⊢
  --> h : cover φ L w (S * K - (S * i + (z + s) - a)) (S * i + (z + s)) (ω.via fun x => L * (n + (S * i + (z + s) - a)) + x) < d
  --> ⊢ cover φ L w (S * K - (S * i + (z + s) + 1 - a)) (S * i + (z + s) + 1) (ω.via fun x => L * (n + (S * i + (z + s) + 1 - a)) + x) < …
  generalize hu : S * i + (z + s) = u at *
  --> u : ℕ;  hu : S * i + (z + s) = u
  --> h : cover φ L w (S * K - (u - a)) u (ω.via fun x => L * (n + (u - a)) + x) < d
  --> this : v i (S - (z + s + 1)) 0 ≤ w u
  --> ⊢ cover φ L w (S * K - (u + 1 - a)) (u + 1) (ω.via fun x => L * (n + (u + 1 - a)) + x) < if d ≤ v i (S - (z + s + 1)) 0 then 0 else d - v i (S - (z + s + 1)) 0 + φ (ω.via fun x => L * (n + (u - a)) + x)
  rw [show S * K - (u - a) = S * K - (u + 1 - a) + 1 by omega, cover, via_add, ← mul_add_one, show n + (u - a) + 1 = n + (u + 1 - a) by omega] at h
  --> h : w u + (cover φ L w (S * K - (u + 1 - a)) (u + 1) (ω.via fun x => L * (n + (u + 1 - a)) + x) - φ …) < d
  rw [if_neg] <;> omega

noncomputable def debt₀ (φ : Src → ℕ) (ω : Src) : ℕ := utDebt ω.U fun t => φ (ω.via (2 ^ 19 * t + ·))

def Paid (φ X : Src → ℕ) (ω : Src) : Prop := debt₀ φ ω ≤ X (ω.via (2 ^ 19 * 64 + ·))

theorem paid {P : Tuning} {b R} {ω' : Src} (S0 : 0 < P.shots) (r : 0 < P.refs) (hω : ω' = ω.via fun p => if p = 0 then 0 else b + p)
    (hw : ∀ i m, ∀ k < P.refs, ∀ s < P.shots, R i m k (P.shots - (s + 1)) 0 ≤ w (P.shots * i + s))
    (hf : ∀ i m k p, (if P.clip * P.every = 0 then 2 ^ 32 else R i m k 0 (b + p + 1)) = φ (ω'.via (p + ·))) (e : utRule ω.U P b R = 0) :
    Paid φ (cover φ (2 ^ 19) w (P.shots * P.runs) (ω.U 2 % P.shots)) ω' := by
  simp only [utRule, hf, Nat.mod_lt _ r, if_true] at e
  rw [Paid, debt₀, show ω'.U = _ from hω ▸ ω.via_U _]
  --> ⊢ (utDebt (fun p => ω.U (if p = 0 then 0 else b + p)) fun t => φ (ω'.via fun x => 2 ^ 19 * t + x)) ≤ cover φ (2 ^ 19) w (P.shots * P.runs) (ω.U 2 % P.shots) (ω'.via fun x => 2 ^ 19 * 64 + x)
  exact le_cover (e := e) (Nat.mod_lt _ S0) (by exact fun i => hw i _ _ (Nat.mod_lt _ r))

variable (r : Reads {i | 0 < i.1 ∧ i.1 < 2 ^ 19} φ) (le : ∀ ω, φ ω ≤ 2 ^ 32)
include r le

theorem debt_le (C) : Reads {i | i.1 < 2 ^ 19 * 64} (debt₀ φ) ∧ Ex (φ ·) * Pr (debt₀ φ · ≤ C) ≤ Ex fun ω => (min C (φ ω) : ℕ) := by
  have U (g : ℕ → ℝ) : Ex (fun ω => g (ω.U 0 % 2 ^ 32)) = ((2 ^ 32 : ℕ) : ℝ)⁻¹ * ∑ u ∈ range (2 ^ 32), g u := by
    rw [Ex_U 0 fun u => g (u % _), pow_add 2 32 32, Prob.sum_mod]; generalize Finset.sum _ g = x; /-> x : ℝ  ⊢ ↑(2 ^ 32) * x / 2 ^ 64 = (↑(2 ^ 32))⁻¹ * x -/ ring
  have E0 := Nat.two_pow_pos 32; have L0 := Nat.two_pow_pos 19
  --> E0 : 0 < 2 ^ 32;  L0 : 0 < 2 ^ 19
  unfold debt₀ utDebt
  generalize 2 ^ 32 = E, 2 ^ 19 = L, 64 = n, hF : Ex (φ ·) = F, hm : Ex (fun ω => (min C (φ ω) : ℕ)) = m at *
  --> E L n : ℕ;  F m : ℝ;  hF : (Ex fun x => ↑(φ x)) = F;  hm : (Ex fun ω => ↑(min C (φ ω))) = m
  --> r : Reads {i | 0 < i.1 ∧ i.1 < L} φ;  le : ∀ (ω : Src), φ ω ≤ E
  --> U : ∀ (g : ℕ → ℝ), (Ex fun ω => g (ω.U 0 % E)) = (↑E)⁻¹ * ∑ u ∈ range E, g u;  E0 : 0 < E;  L0 : 0 < L
  --> ⊢ (Reads {i | i.1 < L * n} fun ω => have attempt := fun a => have u := ω.U (L * a) % E; if u < (fun t => φ (ω.via fun x => L * t + x)) a then E - u else 0; E + 1 - utFirst n attempt) ∧ (F * Pr fun x => (have attempt := fun a => have u := x.U (L * a) % E; if u < (fun t => φ (x.via fun x => L * t + x)) a then E - u else 0; E + 1 - utFirst n attempt) ≤ C) ≤ m
  let ψ y := if y = 0 then m else F * ind (E + 1 - y ≤ C)
  let a x u := if u < x then E - u else 0
  have rA : Reads {i | i.1 < L} fun ω => a (φ ω) (ω.U 0 % E) := (r.mono fun _ => And.right).map₂ ((Reads.U fun _ => by exact L0).map (· % E)) a
  have A : Ex (fun ω => ψ (a (φ ω) (ω.U 0 % E))) = m := by
    have this x (l : x ≤ E) : ∑ u ∈ range E, ψ (a x u) = E * m + ((min C x : ℕ) * F - x * m) := by
      clear * - l
      rw [sum_congr (g := fun u => (if u < x then 0 else m) + if u < min C x then F else 0) rfl (by simp only [ψ, a, ind_eq]; /-> ⊢ ∀ x_1 ∈ range E, (if (if x_1 < x then E - x_1 else 0) = 0 then m else F * if (E + 1 - if x_1 < x then E - x_1 else 0) ≤ C then 1 else 0) = (if x_1 < x then 0 else m) + if x_1 < min C x then F else 0 -/ grind),
        sum_add_distrib, sum_lt, sum_lt, min_eq_right l, min_eq_right (min_le_of_right_le l)]; /-> ⊢ ↑E * m + ↑x * (0 - m) + (↑E * 0 + ↑(min C x) * (F - 0)) = ↑E * m + (↑(min C x) * F - ↑x * m) -/ ring
    rw [Ex_bind (T := {i | i.1 = 0}) r (fun x ω => ψ (a x (ω.U 0 % E))) (fun _ => (Reads.U fun _ => rfl).map fun u => ψ (a _ (u % E))) fun _ h => h.1.ne']
    --> ⊢ (Ex fun ω => Ex fun ω_1 => ψ (a (φ ω) (ω_1.U 0 % E))) = m
    simp only [fun x => U fun u => ψ (a x u), this _ (le _), Ex_const_mul]
    --> ⊢ ((↑E)⁻¹ * Ex fun ω => ↑E * m + (↑(min C (φ ω)) * F - ↑(φ ω) * m)) = m
    rw [Ex_add (S := ∅) (.const _) (r.map fun x => (min C x : ℕ) * F - x * m), Ex_sub (r.map fun x => (min C x : ℕ) * F) (r.map (fun x : ℕ => x * m)),
      Ex_const, Ex_mul_const, Ex_mul_const, hF, hm]; field_simp; /-> ⊢ m * (↑E + F * (1 - 1)) = ↑E * m -/ ring
  let y n (ω : Src) := utFirst n fun t => a (φ (ω.via (L * t + ·))) (ω.U (L * t) % E)
  have Y : Reads {i | i.1 < L * n} (y n) ∧ Ex (fun ω => ψ (y n ω)) = m := by
    induction n with
    --> ⊢ Reads {i | i.1 < L * 0} (y 0) ∧ (Ex fun ω => ψ (y 0 ω)) = m
    | zero => rw [show y 0 = 0 from funext fun _ => Lang.fix_eq ..]; /-> ⊢ Reads {i | i.1 < L * 0} 0 ∧ (Ex fun ω => ψ (0 ω)) = m -/ exact ⟨.const 0, Ex_const m⟩
    | succ n ih =>
      --> ih : Reads {i | i.1 < L * n} (y n) ∧ (Ex fun ω => ψ (y n ω)) = m
      --> ⊢ Reads {i | i.1 < L * (n + 1)} (y (n + 1)) ∧ (Ex fun ω => ψ (y (n + 1) ω)) = m
      let G x (ω : Src) := if x = 0 then a (φ ω) (ω.U 0 % E) else x
      have e : y (n + 1) = fun ω => G (y n ω) (ω.via (L * n + ·)) := funext fun ω => (Lang.fix_eq ..).trans (congrArg (G · (ω.via (L * n + ·))) (Lang.past_lt n.lt_add_one))
      have R x : Reads _ (G x) := rA.map (if x = 0 then · else x)
      --> R : ∀ (x : ℕ), Reads {i | i.1 < L} (G x)
      rw [e]
      --> ⊢ (Reads {i | i.1 < L * (n + 1)} fun ω => G (y n ω) (ω.via fun x => L * n + x)) ∧ (Ex fun ω => ψ ((fun ω => G (y n ω) (ω.via fun x => L * n + x)) ω)) = m
      refine ⟨(ih.1.mono fun _ h => by exact Nat.lt_add_right L h).bind (fun x ω => G x (ω.via _)) fun _ => (R _).via _ (by simp [mul_add]), ?_⟩
      --> ⊢ (Ex fun ω => ψ ((fun ω => G (y n ω) (ω.via fun x => L * n + x)) ω)) = m
      rw [Ex_bind (T := {i | L * n ≤ i.1}) ih.1 (fun x ω => ψ (G x (ω.via _))) (fun _ => ((R _).via _ (by simp)).map ψ) (by simp), ← ih.2]
      --> ⊢ (Ex fun ω => Ex fun ω_1 => ψ (G (y n ω) (ω_1.via fun x => L * n + x))) = Ex fun ω => ψ (y n ω)
      congr with ω
      --> ω : Src  ⊢ (Ex fun ω_1 => ψ (G (y n ω) (ω_1.via fun x => L * n + x))) = ψ (y n ω)
      rw [Ex_via ((R _).map ψ) (add_right_injective _)]
      --> ⊢ (Ex fun ω_1 => ψ (G (y n ω) ω_1)) = ψ (y n ω)
      by_cases h : y n ω = 0 <;> simp only [G, h, if_true, if_false, A, Ex_const]; /-> h : y n ω = 0  ⊢ m = ψ 0 -/ rfl
  refine ⟨Y.1.map (E + 1 - ·), ?_⟩
  --> ⊢ (F * Pr fun x => (have attempt := fun a => have u := x.U (L * a) % E; if u < (fun t => φ (x.via fun x => L * t + x)) a then E - u else 0; E + 1 - utFirst n attempt) ≤ C) ≤ m
  rw [Pr, ← Ex_const_mul]
  --> ⊢ (Ex fun ω => F * ind ((have attempt := fun a => have u := ω.U (L * a) % E; if u < (fun t => φ (ω.via fun x => L * t + x)) a then E - u else 0; E + 1 - utFirst n attempt) ≤ C)) ≤ m
  refine (Ex_mono (Y.1.map fun y => F * ind (E + 1 - y ≤ C)) (Y.1.map ψ) fun ω => ?_).trans_eq Y.2
  --> ω : Src  ⊢ F * ind (E + 1 - y n ω ≤ C) ≤ ψ (y n ω)
  simp only [ψ, ind_eq, ← hF, ← hm]; split_ifs <;> simp only [le_refl, mul_one, mul_zero]
  --> h✝¹ : E + 1 - y n ω ≤ C;  h✝ : y n ω = 0  ⊢ (Ex fun x => ↑(φ x)) ≤ Ex fun ω => ↑(min C (φ ω))
  exacts [le_of_eq (by congr! 3 with ω; have := le ω; omega), Ex_nonneg fun _ => Nat.cast_nonneg _]

theorem Pr_paid : ∃ h : (Src → ℕ) → ℝ, ∀ w T u, Reads .univ (Paid φ (cover φ (2 ^ 19) w T u)) ∧
    Ex (φ ·) * Pr (Paid φ (cover φ (2 ^ 19) w T u)) ≤ w u + (h (cover φ (2 ^ 19) w T (u + 1)) - h (cover φ (2 ^ 19) w T u)) := by
  have D := debt_le r le
  --> D : ∀ (C : ℕ), Reads {i | i.1 < 2 ^ 19 * 64} (debt₀ φ) ∧ ((Ex fun x => ↑(φ x)) * Pr fun x => debt₀ φ x ≤ C) ≤ Ex fun ω => ↑(min C (φ ω))
  unfold Paid; generalize 2 ^ 19 = L at *
  --> L : ℕ;  r : Reads {i | 0 < i.1 ∧ i.1 < L} φ;  D : ∀ (C : ℕ), Reads {i | i.1 < L * 64} (debt₀ φ) ∧ …
  --> ⊢ ∃ h, ∀ (w : ℕ → ℕ) (T u : ℕ), (Reads Set.univ fun ω => debt₀ φ ω ≤ cover φ L w T u (ω.via fun x => L * 64 + x)) ∧ ((Ex fun x => ↑(φ x)) * Pr fun ω => debt₀ φ ω ≤ cover φ L w T u (ω.via fun x => L * 64 + x)) ≤ ↑(w u) + (h (cover φ L w T (u + 1)) - h (cover φ L w T u))
  have R {X : Src → ℕ} (k : Reads .univ X) {α} (f : ℕ → ℕ → α) := (k.via (T := .univ) (L + ·) (by simp)).map₂ (r.mono (Set.subset_univ _)) f
  --> R : ∀ {X : Src → ℕ}, Reads Set.univ X → ∀ {α : Type} (f : ℕ → ℕ → α), Reads Set.univ fun ω => f (X (ω.via fun x => L + x)) (φ ω)
  refine ⟨fun X => Ex fun ω => (X (ω.via (L + ·)) - φ ω : ℕ), fun w T u => ?_⟩
  --> w : ℕ → ℕ;  T u : ℕ
  --> ⊢ … ∧ … ≤ ↑(w u) + ((fun X => Ex fun ω => ↑(X (ω.via fun x => L + x) - φ ω)) (cover φ L w T (u + 1)) - (fun X => Ex fun ω => ↑(X (ω.via fun x => L + x) - φ ω)) (cover φ L w T u))
  have k u : Reads .univ (cover φ L w T u) := by induction T generalizing u; /-> ⊢ Reads Set.univ (cover φ L w 0 u) -/ exacts [.const 0, R (‹∀ u, Reads _ (cover _ _ _ _ u)› _) fun a b => _ + (a - b)]
  refine ⟨((D 0).1.mono (Set.subset_univ _)).map₂ ((k u).via _ (by simp)) _, ?_⟩
  --> ⊢ ((Ex fun x => ↑(φ x)) * Pr fun ω => debt₀ φ ω ≤ cover φ L w T u (ω.via fun x => L * 64 + x)) ≤ ↑(w u) + ((fun X => Ex fun ω => ↑(X (ω.via fun x => L + x) - φ ω)) (cover φ L w T (u + 1)) - (fun X => Ex fun ω => ↑(X (ω.via fun x => L + x) - φ ω)) (cover φ L w T u))
  rw [Pr, Ex_shift (k u) (fun c ω => ind (debt₀ φ ω ≤ c)) fun c => (D c).1.map fun d => ind (d ≤ c), ← Ex_const_mul]
  --> ⊢ (Ex fun ω => (Ex fun x => ↑(φ x)) * Ex fun ω_1 => ind (debt₀ φ ω_1 ≤ cover φ L w T u ω)) ≤ …
  refine (Ex_mono' ((k u).map fun c => Ex fun ω => (min c (φ ω) : ℕ)) (fun _ => mul_nonneg (Ex_nonneg (by simp)) Pr_nonneg) fun _ => (D _).2).trans ?_
  --> ⊢ (Ex fun ω => Ex fun ω_1 => ↑(min (cover φ L w T u ω) (φ ω_1))) ≤ …
  have h u := R (k u) fun a b => ((a - b : ℕ) : ℝ)
  --> h : ∀ (u : ℕ), Reads Set.univ fun ω => ↑(cover φ L w T u (ω.via fun x => L + x) - φ ω)
  rw [← Ex_shift (k u) _ fun c => (r.mono fun _ => And.right).map fun x => ((min c x : ℕ) : ℝ), ← add_sub_assoc, le_sub_iff_add_le,
    ← Ex_add (R (k u) fun a b => ((min a b : ℕ) : ℝ)) (h u), ← Ex_const (w u), ← Ex_add (S := ∅) (.const _) (h _)]
  --> ⊢ (Ex fun ω => ↑(min (cover φ L w T u (ω.via fun x => L + x)) (φ ω)) + ↑(cover φ L w T u (ω.via fun x => L + x) - φ ω)) ≤ Ex fun ω => ↑(w u) + ↑(cover φ L w T (u + 1) (ω.via fun x => L + x) - φ ω)
  simp only [← Nat.cast_add, add_comm (min ..), tsub_add_min]
  --> ⊢ (Ex fun ω => ↑…) ≤ Ex fun ω => ↑(w u + …)
  rw [Ex_via ((k u).map Nat.cast) (add_right_injective _)]
  --> ⊢ (Ex fun ω => ↑(cover φ L w T u ω)) ≤ Ex fun ω => ↑(w u + (cover φ L w T (u + 1) (ω.via fun x => L + x) - φ ω))
  exact Ex_mono' (R (k _) fun a b => ((_ + (a - b) : ℕ) : ℝ)) (by simp) fun _ => Nat.cast_le.2 cover_mono

def Rule (φ : Src → ℕ) (S K m p b : ℕ) (W : ℕ → Src → ℕ) (ω : Src) : Prop :=
  Paid φ (cover φ (2 ^ 19) (fun u => W (u % S) (ω.via (p + m * (u / S) + ·))) (S * K) (ω.U 2 % S)) (ω.via fun p => if p = 0 then 0 else b + p)

theorem Pr_rule {S K m p b} {W : ℕ → Src → ℕ} (rW : ∀ s, Reads {i | i.1 ≤ n} (W s)) (hS : S ∣ 2 ^ 64) (hp : 2 < p) (hb : p + m * K + n ≤ b) :
    Reads {i | i.1 = 0 ∨ i.1 = 2 ∨ b < i.1 ∨ ∃ k ≤ K, ∃ j ≤ n, i.1 = p + m * k + j} (Rule φ S K m p b W) ∧
      Ex (φ ·) * Pr (Rule φ S K m p b W) ≤ (∑ s ∈ range S, Ex (W s ·)) / S := by
  obtain ⟨h, H⟩ := Pr_paid r le
  --> h : (Src → ℕ) → ℝ
  --> H : ∀ (w : ℕ → ℕ) (T u : ℕ), Reads Set.univ (Paid φ (cover φ (2 ^ 19) w T u)) ∧ (Ex fun x => ↑(φ x)) * Pr (Paid φ (cover φ (2 ^ 19) w T u)) ≤ ↑(w u) + (h (cover φ (2 ^ 19) w T (u + 1)) - h (cover φ (2 ^ 19) w T u))
  have S0 := Nat.pos_of_dvd_of_pos hS (by simp)
  --> S0 : 0 < S
  have U (g : ℕ → ℝ) : Ex (fun ω => g (ω.U 2 % S)) = (∑ s ∈ range S, g s) / S := by
    obtain ⟨q, e⟩ := hS
    --> q : ℕ;  e : 2 ^ 64 = S * q
    rw [Ex_U 2 fun u => g (u % S), ← Nat.cast_two (R := ℝ), ← Nat.cast_pow, e, Prob.sum_mod, mul_comm S, Nat.cast_mul, mul_div_mul_left]
    --> ⊢ ↑q ≠ 0
    exact Nat.cast_ne_zero.2 fun z => by simp [z] at e
  clear r le hS; unfold Rule; generalize 2 ^ 19 = L at *
  --> L : ℕ
  --> H : ∀ (w : ℕ → ℕ) (T u : ℕ), Reads Set.univ (Paid φ (cover φ L w T u)) ∧ (Ex fun x => ↑(φ x)) * Pr (Paid φ (cover φ L w T u)) ≤ ↑(w u) + (h (cover φ L w T (u + 1)) - h (cover φ L w T u))
  --> ⊢ (Reads … fun ω => Paid φ (cover φ L (fun u => W (u % S) (ω.via fun x => p + m * (u / S) + x)) (S * K) (ω.U 2 % S)) (ω.via fun p => if p = 0 then 0 else b + p)) ∧ ((Ex fun x => ↑(φ x)) * Pr fun ω => Paid φ (cover φ L (fun u => W (u % S) (ω.via fun x => p + m * (u / S) + x)) (S * K) (ω.U 2 % S)) (ω.via fun p => if p = 0 then 0 else b + p)) ≤ …
  let w (ω : Src) u := W (u % S) (ω.via (p + m * (u / S) + ·))
  let X u ω := cover φ L (w ω) (S * K) u
  set π := fun p => if p = 0 then 0 else b + p
  --> ⊢ (Reads … fun ω => Paid φ … (ω.via π)) ∧ ((Ex fun x => ↑(φ x)) * Pr fun ω => Paid φ … (ω.via π)) ≤ …
  have rX {u} (l : u ≤ S) : Reads {i | ∃ k ≤ K, ∃ j ≤ n, i.1 = p + m * k + j} (X u) :=
    reads_cover fun t _ => (rW _).via _ fun i k => ⟨_, Nat.le_of_lt_succ (Nat.div_lt_of_lt_mul (by rw [Nat.mul_succ]; omega)), _, k, rfl⟩
  have rU := (@Reads.U {i | i.1 = 2} 2 fun _ => rfl).map (· % S)
  --> rU : Reads {i | i.1 = 2} fun ω => ω.U 2 % S
  have l (ω : Src) := ((ω.U 2).mod_lt S0).le
  --> l : ∀ (ω : Src), ω.U 2 % S ≤ S
  have rZ := (rU.mono Set.subset_union_left).bind X fun ω => (rX (l ω)).mono Set.subset_union_right
  --> rZ : Reads ({i | i.1 = 2} ∪ {i | ∃ k ≤ K, ∃ j ≤ n, i.1 = p + m * k + j}) fun ω => X (ω.U 2 % S) ω
  have rP u ω : Reads {i | i.1 = 0 ∨ b < i.1} (Paid φ (X u ω) <| ·.via π) := (H ..).1.via π (by simp [π]; /-> u : ℕ;  ω : Src  ⊢ ∀ (a : ℕ), (¬a = 0 → b = 0 ∧ a = 0) ∨ b < if a = 0 then 0 else b + a -/ grind)
  refine ⟨(rZ.mono (by clear * -; grind)).bind (fun X ω => Paid φ X (ω.via π)) fun _ => (rP ..).mono (by clear * -; grind), ?_⟩
  --> ⊢ ((Ex fun x => ↑(φ x)) * Pr fun ω => Paid φ (cover φ L (fun u => W (u % S) (ω.via fun x => p + m * (u / S) + x)) (S * K) (ω.U 2 % S)) (ω.via π)) ≤ (∑ s ∈ range S, Ex fun x => ↑(W s x)) / ↑S
  have e u ω := Ex_via (π := π) ((H (w ω) (S * K) u).1.map ind) fun _ _ => by simp only [π]; clear * -; /-> ⊢ ((if x✝¹ = 0 then 0 else b + x✝¹) = if x✝ = 0 then 0 else b + x✝) → x✝¹ = x✝ -/ grind
  --> e : ∀ (u : ℕ) (ω : Src), (Ex fun ω_1 => ind (Paid φ (cover φ L (w ω) (S * K) u) (ω_1.via π))) = Ex fun ω_1 => ind (Paid φ (cover φ L (w ω) (S * K) u) ω_1)
  rw [Pr, Ex_bind rZ (fun X ω => ind (Paid φ X (ω.via π))) (fun _ => (rP ..).map ind) (by
    --> ⊢ ∀ i ∈ {i | i.1 = 2} ∪ {i | ∃ k ≤ K, ∃ j ≤ n, i.1 = p + m * k + j}, i ∉ {i | i.1 = 0 ∨ b < i.1}
    rintro i (e | ⟨k, l, j, _, _⟩); simp [e.out]; omega; have := Nat.mul_le_mul_left m l; simp; /-> i : ℕ × ℕ;  k : ℕ;  l : k ≤ K;  j : ℕ;  left✝ : j ≤ n;  right✝ : i.1 = p + m * k + j;  this : m * k ≤ m * K  ⊢ ¬i.1 = 0 ∧ i.1 ≤ b -/ omega)]
  --> ⊢ ((Ex fun x => ↑(φ x)) * Ex fun ω => Ex fun ω_1 => ind (Paid φ (X (ω.U 2 % S) ω) (ω_1.via π))) ≤ …
  simp only [X, e]
  --> ⊢ ((Ex fun x => ↑(φ x)) * Ex fun ω => Ex fun ω_1 => ind (Paid φ (cover φ L (w ω) (S * K) (ω.U 2 % S)) ω_1)) ≤ …
  rw [Ex_bind rU (fun u ω => Ex fun x => ind (Paid φ (X u ω) x)) (fun ω => (rX (l ω)).map fun X => Pr (Paid φ X)) (by clear * - hp; simp; /-> ⊢ ∀ x ≤ K, ∀ x_1 ≤ n, ¬2 = p + m * x + x_1 -/ omega),
    U fun u => Ex fun ω => Ex fun x => ind (Paid φ (X u ω) x), ← mul_div_assoc, mul_sum]
  --> ⊢ (∑ i ∈ range S, (Ex fun x => ↑(φ x)) * Ex fun ω => Ex fun x => ind (Paid φ (X i ω) x)) / ↑S ≤ …
  gcongr ?_ / _
  --> ⊢ … ≤ ∑ s ∈ range S, Ex fun x => ↑(W s x)
  have rh {u} l := ((@rX u l).mono (Set.subset_univ _)).map h
  --> rh : ∀ {u : ℕ}, u ≤ S → Reads Set.univ fun ω => h (X u ω)
  refine (sum_le_sum (g := fun s => Ex (W s ·) + (Ex (h <| X (s + 1) ·) - Ex (h <| X s ·))) fun s l => ?_).trans ?_
  --> s : ℕ;  l : s ∈ range S
  --> ⊢ ((Ex fun x => ↑(φ x)) * Ex fun ω => Ex fun x => ind (Paid φ (X s ω) x)) ≤ (Ex fun x => ↑(W s x)) + ((Ex fun x => h (X (s + 1) x)) - Ex fun x => h (X s x))
  · rw [mem_range] at l
    --> l : s < S
    have a := (rW s).map (Nat.cast (R := ℝ)); have a' := a.via (T := .univ) (p + ·) (by simp); have b := (rh l).map₂ (rh l.le) (· - ·)
    --> hb : p + m * K + n ≤ b✝
    --> rP : ∀ (u : ℕ) (ω : Src), Reads {i | i.1 = 0 ∨ b✝ < i.1} fun x => Paid φ (X u ω) (x.via π)
    --> a : Reads {i | i.1 ≤ n} fun ω => ↑(W s ω);  a' : Reads Set.univ fun ω => ↑(W s (ω.via fun x => p + x))
    --> b : Reads Set.univ fun ω => h (X s.succ ω) - h (X s ω)
    rw [← Ex_const_mul, ← Ex_sub (rh l) (rh l.le), ← Ex_via a (add_right_injective p), ← Ex_add a' b]
    --> ⊢ (Ex fun ω => (Ex fun x => ↑(φ x)) * Ex fun x => ind (Paid φ (X s ω) x)) ≤ Ex fun ω => ↑(W s (ω.via fun x => p + x)) + (h (X s.succ ω) - h (X s ω))
    refine Ex_mono' (a'.map₂ b _) (fun _ => mul_nonneg (Ex_nonneg (by simp)) Pr_nonneg) fun _ => (H ..).2.trans (add_le_add ?_ le_rfl)
    --> x✝ : Src  ⊢ ↑(w x✝ s) ≤ ↑(W s (x✝.via fun x => p + x))
    simp [w, Nat.mod_eq_of_lt l, Nat.div_eq_of_lt l]
  --> ⊢ ∑ i ∈ range S, ((Ex fun x => ↑(W i x)) + ((Ex fun x => h (X (i + 1) x)) - Ex fun x => h (X i x))) ≤ ∑ s ∈ range S, Ex fun x => ↑(W s x)
  rw [sum_add_distrib, sum_range_sub fun s => Ex (h <| X s ·), add_le_iff_nonpos_right, sub_nonpos, ← Ex_via (rh S0.le) (add_right_injective m)]
  --> ⊢ (Ex fun x => h (X S x)) ≤ Ex fun ω => h (X 0 (ω.via fun x => m + x))
  refine le_of_eq (congrArg Ex (funext fun ω => congrArg h ((congrArg (X · ω) (zero_add S).symm).trans (cover_add.trans ?_))))
  --> ω : Src  ⊢ cover φ L (fun x => w ω (x + S)) (S * K) 0 = X 0 (ω.via fun x => m + x)
  simp only [X, w, via_add, Nat.add_mod_right, Nat.add_div_right _ S0]; /-> ⊢ cover φ L (fun x => W (x % S) (ω.via fun x_1 => p + m * (x / S + 1) + x_1)) (S * K) 0 = cover φ L (fun u => W (u % S) (ω.via fun x => m + (p + m * (u / S)) + x)) (S * K) 0 -/ ring_nf

end SP.UTest

end

section -- Tube.Sums


/-! Partition functions in `ℝ≥0∞`, the chessboard estimate, and the sum of `1 / cosh`. -/

namespace SP.Tube
open Finset Filter
open scoped ENNReal Pointwise
variable {ι κ : Type}

noncomputable def ex (t : ℝ) : ℝ≥0∞ := .ofReal t.exp

theorem ex_add (s t : ℝ) : ex (s + t) = ex s * ex t := by simp [ex, Real.exp_add, ENNReal.ofReal_mul s.exp_pos.le]
@[simp] theorem ex_zero : ex 0 = 1 := by simp [ex]
@[simp] theorem ex_ne_top (t : ℝ) : ex t ≠ ⊤ := by simp [ex]
@[simp] theorem ex_ne_zero (t : ℝ) : ex t ≠ 0 := by simp [ex, t.exp_pos]
@[simp, gcongr] theorem ex_le {s t : ℝ} : ex s ≤ ex t ↔ s ≤ t := by simp [ex, t.exp_pos.le]
theorem ex_pow (t : ℝ) (n : ℕ) : ex t ^ n = ex (n * t) := by simp [ex, Real.exp_nat_mul, ENNReal.ofReal_pow t.exp_pos.le]

noncomputable def PF (S : Set ι) (E : ι → ℝ) : ℝ≥0∞ := ∑' i : S, ex (E i)

variable {S : Set ι} {T : Set κ} {E : ι → ℝ} {E' : κ → ℝ}

theorem le_PF {i : ι} (h : i ∈ S) : ex (E i) ≤ PF S E := ENNReal.le_tsum (⟨i, h⟩ : S)

theorem PF_add (c : ℝ) : PF S (c + E ·) = ex c * PF S E := by simp [PF, ex_add, ENNReal.tsum_mul_left]

theorem PF_le (r : ι → κ → Prop) (h : ∀ i ∈ S, ∃ j ∈ T, r i j ∧ E i ≤ E' j)
    (inj : ∀ i ∈ S, ∀ i' ∈ S, ∀ j, r i j → r i' j → i = i') : PF S E ≤ PF T E' := by
  choose f h1 h2 h3 using h
  --> f : (i : ι) → i ∈ S → κ;  h1 : ∀ (i : ι) (a : i ∈ S), f i a ∈ T
  --> h2 : ∀ (i : ι) (a : i ∈ S), r i (f i a);  h3 : ∀ (i : ι) (a : i ∈ S), E i ≤ E' (f i a)
  refine le_trans (ENNReal.tsum_le_tsum fun i => ex_le.2 (h3 i i.2)) (ENNReal.tsum_comp_le_tsum_of_injective
    (f := fun i : S => (⟨_, h1 i i.2⟩ : T)) (fun i j e => ?_) fun j => ex (E' j))
  --> i j : ↑S;  e : (fun i => ⟨f ↑i ⋯, ⋯⟩) i = (fun i => ⟨f ↑i ⋯, ⋯⟩) j  ⊢ i = j
  exact Subtype.ext (inj i i.2 j j.2 _ (h2 i i.2) (Subtype.mk.inj e ▸ h2 j j.2))

theorem PF_inj (f : ι → κ) (h : ∀ i ∈ S, f i ∈ T ∧ E i ≤ E' (f i)) (inj : S.InjOn f) : PF S E ≤ PF T E' :=
  PF_le (f · = ·) (fun i hi => ⟨_, (h i hi).1, rfl, (h i hi).2⟩) fun _ a _ b _ c d => inj a b (c.trans d.symm)

theorem PF_mul : PF S E * PF T E' = PF (S ×ˢ T) fun p => E p.1 + E' p.2 := by
  simp only [PF, ← (Equiv.Set.prod S T).symm.tsum_eq, ENNReal.tsum_prod', ex_add, ← ENNReal.tsum_mul_right]
  --> ⊢ ∑' (i : ↑S), ex (E ↑i) * ∑' (i : ↑T), ex (E' ↑i) = ∑' (a : ↑S) (b : ↑T), ex (E (↑((Equiv.Set.prod S T).symm (a, b))).1) * ex (E' (↑((Equiv.Set.prod S T).symm (a, b))).2)
  simp only [← ENNReal.tsum_mul_left]; /-> ⊢ ∑' (i : ↑S) (i_1 : ↑T), ex (E ↑i) * ex (E' ↑i_1) = … -/ rfl

theorem PF_sum (I : Finset ι) (T : ι → Set κ) (E : ι → κ → ℝ) :
    ∑ i ∈ I, PF (T i) (E i) = PF {p : ι × κ | p.1 ∈ I ∧ p.2 ∈ T p.1} fun p => E p.1 p.2 := by
  rw [← Finset.tsum_subtype]
  --> ⊢ ∑' (x : ↥I), PF (T ↑x) (E ↑x) = PF {p | p.1 ∈ I ∧ p.2 ∈ T p.1} fun p => E p.1 p.2
  exact ENNReal.tsum_sigma _ |>.symm.trans <| Equiv.tsum_eq (γ := Σ i : I, T i)
    (β := {p : ι × κ | p.1 ∈ I ∧ p.2 ∈ T p.1}) ⟨fun p => ⟨(p.1, p.2), p.1.2, p.2.2⟩,
    fun p => ⟨⟨_, p.2.1⟩, _, p.2.2⟩, fun _ => rfl, fun _ => rfl⟩ fun p => ex (E p.1.1 p.1.2)

theorem amgm (a b : ℝ≥0∞) : 2 * (a * b) ≤ a * a + b * b := by
  cases a; simp; cases b; /-> x✝ : NNReal  ⊢ 2 * (↑x✝ * ∞) ≤ ↑x✝ * ↑x✝ + ∞ * ∞ -/ simp
  --> x✝¹ x✝ : NNReal  ⊢ 2 * (↑x✝¹ * ↑x✝) ≤ ↑x✝¹ * ↑x✝¹ + ↑x✝ * ↑x✝
  norm_cast; rw [← sq, ← sq, ← mul_assoc]; /-> ⊢ 2 * x✝¹ * x✝ ≤ x✝¹ ^ 2 + x✝ ^ 2 -/ apply two_mul_le_add_sq

theorem cauchy (f g : ι → ℝ≥0∞) : (∑' i, f i * g i) ^ 2 ≤ (∑' i, f i ^ 2) * ∑' i, g i ^ 2 := by
  have this i j : 2 * (f i * g i * (f j * g j)) ≤ f i ^ 2 * g j ^ 2 + f j ^ 2 * g i ^ 2 := by
    convert amgm (f i * g j) (f j * g i) using 1 <;> ring
  have := ENNReal.tsum_le_tsum fun i => ENNReal.tsum_le_tsum (this i)
  --> this : ∑' (a : ι) (a_1 : ι), 2 * (f a * g a * (f a_1 * g a_1)) ≤ ∑' (a : ι) (a_1 : ι), (f a ^ 2 * g a_1 ^ 2 + f a_1 ^ 2 * g a ^ 2)
  simpa [ENNReal.tsum_add, ENNReal.tsum_mul_left, ENNReal.tsum_mul_right, ← two_mul, ← sq,
    ENNReal.mul_le_mul_iff_right] using this

theorem chess {M : Type} [Monoid M] [StarMul M] (τ : M → ℝ≥0∞) (fin : ∀ u, τ u ≠ ⊤)
    (cyc : ∀ u v, τ (u * v) = τ (v * u)) (X : M) (m : ℕ)
    (cs : ∀ u ∈ ({X, star X} ^ m : Set M), ∀ v ∈ ({X, star X} ^ m : Set M),
      2 * τ (u * star v) ≤ τ (u * star u) + τ (v * star v)) : τ (X ^ m * star (X ^ m)) ≤ τ ((X * star X) ^ m) := by
  classical
  obtain _ | m := m
  --> cs : ∀ u ∈ {X, star X} ^ 0, ∀ v ∈ {X, star X} ^ 0, 2 * τ (u * star v) ≤ τ (u * star u) + τ (v * star v)
  --> ⊢ τ (X ^ 0 * star (X ^ 0)) ≤ τ ((X * star X) ^ 0)
  · simp
  --> cs : ∀ u ∈ {X, star X} ^ (m + 1), ∀ v ∈ {X, star X} ^ (m + 1), 2 * τ (u * star v) ≤ τ (u * star u) + τ (v * star v)
  --> ⊢ τ (X ^ (m + 1) * star (X ^ (m + 1))) ≤ τ ((X * star X) ^ (m + 1))
  obtain ⟨a, ha, top⟩ := Set.exists_max_image ({X, star X} ^ (m + 1)) (fun u => τ (u * star u))
    (by simpa using Finset.finite_toSet ({X, star X} ^ (m + 1))) (.pow (by simp))
  --> a : M;  ha : a ∈ {X, star X} ^ (m + 1)
  --> top : ∀ b ∈ {X, star X} ^ (m + 1), τ (b * star b) ≤ τ (a * star a)
  refine (top _ (Set.pow_mem_pow (by simp))).trans ?_
  --> ⊢ τ (a * star a) ≤ τ ((X * star X) ^ (m + 1))
  set W : Set M := {X, star X}
  have st : ∀ Y ∈ W, star Y ∈ W := by simp [W]
  have alt (k) : ∀ Y ∈ W, ∃ z ∈ W ^ k, z * star z = (Y * star Y) ^ k := by
    induction k with
    --> ⊢ ∀ Y ∈ W, ∃ z ∈ W ^ 0, z * star z = (Y * star Y) ^ 0
    | zero => simp
    | succ k ih =>
      --> ih : ∀ Y ∈ W, ∃ z ∈ W ^ k, z * star z = (Y * star Y) ^ k
      --> ⊢ ∀ Y ∈ W, ∃ z ∈ W ^ (k + 1), z * star z = (Y * star Y) ^ (k + 1)
      intro Y h
      --> Y : M;  h : Y ∈ W
      obtain ⟨z, hz, e⟩ := ih _ (st Y h)
      --> z : M;  hz : z ∈ W ^ k;  e : z * star z = (star Y * star (star Y)) ^ k
      refine ⟨_, pow_succ' W k ▸ Set.mul_mem_mul h hz, ?_⟩
      --> ⊢ Y * z * star (Y * z) = (Y * star Y) ^ (k + 1)
      rw [star_mul, mul_assoc, ← mul_assoc z, e, mul_pow_mul, star_star, pow_succ', mul_assoc]
  suffices ∀ j k, j + k = m → ∀ u ∈ W ^ j, ∀ Y ∈ W, τ (a * star a) ≤ τ (u * (Y * star Y) ^ (k + 1) * star u) →
      τ (a * star a) ≤ τ ((X * star X) ^ (m + 1)) by
    --> this : ∀ (j k : ℕ), j + k = m → ∀ u ∈ W ^ j, ∀ Y ∈ W, τ (a * star a) ≤ τ (u * (Y * star Y) ^ (k + 1) * star u) → τ (a * star a) ≤ τ ((X * star X) ^ (m + 1))
    obtain ⟨u, hu, Y, hY, rfl⟩ := ha
    --> u : M;  hu : u ∈ npowRec m W;  Y : M;  hY : Y ∈ W
    --> top : ∀ b ∈ W ^ (m + 1), τ (b * star b) ≤ τ ((fun x1 x2 => x1 * x2) u Y * star ((fun x1 x2 => x1 * x2) u Y))
    --> this : ∀ (j k : ℕ), j + k = m → ∀ u_1 ∈ W ^ j, ∀ Y_1 ∈ W, τ ((fun x1 x2 => x1 * x2) u Y * star ((fun x1 x2 => x1 * x2) u Y)) ≤ τ (u_1 * (Y_1 * star Y_1) ^ (k + 1) * star u_1) → τ ((fun x1 x2 => x1 * x2) u Y * star ((fun x1 x2 => x1 * x2) u Y)) ≤ τ ((X * star X) ^ (m + 1))
    --> ⊢ τ ((fun x1 x2 => x1 * x2) u Y * star ((fun x1 x2 => x1 * x2) u Y)) ≤ τ ((X * star X) ^ (m + 1))
    exact this m 0 rfl u hu Y hY (by simp [mul_assoc])
  intro j
  --> j : ℕ
  --> ⊢ ∀ (k : ℕ), j + k = m → ∀ u ∈ W ^ j, ∀ Y ∈ W, τ (a * star a) ≤ τ (u * (Y * star Y) ^ (k + 1) * star u) → τ (a * star a) ≤ τ ((X * star X) ^ (m + 1))
  induction j with
  | zero =>
    --> ⊢ ∀ (k : ℕ), 0 + k = m → ∀ u ∈ W ^ 0, …
    rintro k rfl _ rfl _ (rfl | rfl) h
    --> k : ℕ
    --> cs : ∀ u ∈ W ^ (0 + k + 1), ∀ v ∈ W ^ (0 + k + 1), 2 * τ (u * star v) ≤ τ (u * star u) + τ (v * star v)
    --> ha : a ∈ W ^ (0 + k + 1);  top : ∀ b ∈ W ^ (0 + k + 1), τ (b * star b) ≤ τ (a * star a)
    --> h : τ (a * star a) ≤ τ (1 * (Y✝ * star Y✝) ^ (k + 1) * star 1)
    --> ⊢ τ (a * star a) ≤ τ ((Y✝ * star Y✝) ^ (0 + k + 1))
    · simpa using h
    --> k : ℕ
    --> cs : ∀ u ∈ W ^ (0 + k + 1), ∀ v ∈ W ^ (0 + k + 1), 2 * τ (u * star v) ≤ τ (u * star u) + τ (v * star v)
    --> ha : a ∈ W ^ (0 + k + 1);  top : ∀ b ∈ W ^ (0 + k + 1), τ (b * star b) ≤ τ (a * star a)
    --> h : τ (a * star a) ≤ τ (1 * (star X * star (star X)) ^ (k + 1) * star 1)
    --> ⊢ τ (a * star a) ≤ τ ((X * star X) ^ (0 + k + 1))
    · rw [pow_succ, ← mul_assoc, mul_pow_mul, cyc _ (star X)]; /-> ⊢ τ (a * star a) ≤ τ (star X * (X * (star X * X) ^ (0 + k))) -/ simpa [pow_succ', mul_assoc] using h
  | succ j ih =>
    --> ih : ∀ (k : ℕ), j + k = m → ∀ u ∈ W ^ j, ∀ Y ∈ W, τ (a * star a) ≤ τ (u * (Y * star Y) ^ (k + 1) * star u) → τ (a * star a) ≤ τ ((X * star X) ^ (m + 1))
    --> ⊢ ∀ (k : ℕ), j + 1 + k = m → ∀ u ∈ W ^ (j + 1), …
    rw [pow_succ']
    --> ⊢ ∀ (k : ℕ), j + 1 + k = m → ∀ u ∈ W * W ^ j, …
    rintro k rfl _ ⟨Z, hZ, u, hu, rfl⟩ Y hY h
    --> k : ℕ
    --> cs : ∀ u ∈ W ^ (j + 1 + k + 1), ∀ v ∈ W ^ (j + 1 + k + 1), 2 * τ (u * star v) ≤ τ (u * star u) + τ (v * star v)
    --> ha : a ∈ W ^ (j + 1 + k + 1);  top : ∀ b ∈ W ^ (j + 1 + k + 1), τ (b * star b) ≤ τ (a * star a)
    --> ih : ∀ (k_1 : ℕ), j + k_1 = j + 1 + k → ∀ u ∈ W ^ j, ∀ Y ∈ W, τ (a * star a) ≤ τ (u * (Y * star Y) ^ (k_1 + 1) * star u) → τ (a * star a) ≤ τ ((X * star X) ^ (j + 1 + k + 1))
    --> Z : M;  hZ : Z ∈ W;  u : M;  hu : u ∈ W ^ j;  Y : M;  hY : Y ∈ W
    --> h : τ (a * star a) ≤ τ ((fun x1 x2 => x1 * x2) Z u * (Y * star Y) ^ (k + 1) * star ((fun x1 x2 => x1 * x2) Z u))
    --> ⊢ τ (a * star a) ≤ τ ((X * star X) ^ (j + 1 + k + 1))
    obtain ⟨z, hz, e⟩ := alt k Y hY
    --> z : M;  hz : z ∈ W ^ k;  e : z * star z = (Y * star Y) ^ k
    have e' (t) : z * (star z * t) = (Y * star Y) ^ k * t := by rw [← mul_assoc, e]
    have h1 : u * Y * star Y * z ∈ W ^ (j + 1 + k + 1) := by
      rw [show W ^ (j + 1 + k + 1) = W ^ j * W * W * W ^ k by simp only [← pow_succ, ← pow_add]; /-> ⊢ W ^ (j + 1 + k + 1) = W ^ (j + 1 + 1 + k) -/ ring_nf]
      --> ⊢ u * Y * star Y * z ∈ W ^ j * W * W * W ^ k
      apply_rules [Set.mul_mem_mul]
    have h2 : star Z * (Z * u) * z ∈ W ^ (j + 1 + k + 1) := by
      rw [show W ^ (j + 1 + k + 1) = W * (W * W ^ j) * W ^ k by simp only [← pow_succ', ← pow_add]; ring_nf]
      --> ⊢ star Z * (Z * u) * z ∈ W * (W * W ^ j) * W ^ k
      apply_rules [Set.mul_mem_mul]
    refine ih (k + 1) (by omega) u hu Y hY (ENNReal.le_of_add_le_add_right (fin (a * star a)) ?_)
    --> ⊢ τ (a * star a) + τ (a * star a) ≤ τ (u * (Y * star Y) ^ (k + 1 + 1) * star u) + τ (a * star a)
    rw [mul_assoc, mul_assoc, cyc Z] at h
    --> h : τ (a * star a) ≤ τ (u * ((Y * star Y) ^ (k + 1) * star ((fun x1 x2 => x1 * x2) Z u)) * Z)
    refine le_trans ?_ ((cs _ h1 _ h2).trans (add_le_add ?_ (top _ h2)))
    --> ⊢ τ (a * star a) + τ (a * star a) ≤ 2 * τ (u * Y * star Y * z * star (star Z * (Z * u) * z))
    · grw [← two_mul, h]; /-> ⊢ 2 * τ (u * ((Y * star Y) ^ (k + 1) * star ((fun x1 x2 => x1 * x2) Z u)) * Z) ≤ … -/ simp [mul_assoc, e', pow_succ']
    --> ⊢ τ (u * Y * star Y * z * star (u * Y * star Y * z)) ≤ τ (u * (Y * star Y) ^ (k + 1 + 1) * star u)
    · rw [pow_succ]; /-> ⊢ τ (u * Y * star Y * z * star (u * Y * star Y * z)) ≤ τ (u * ((Y * star Y) ^ (k + 1) * (Y * star Y)) * star u) -/ simp [mul_assoc, e', pow_succ']

open Real

theorem arctan_div {s c : ℝ} (hs : 0 ≤ s) (hc : 1 ≤ c) : arctan s / c ≤ arctan (s / c) := by
  have := monotone_of_hasDerivAt_nonneg (fun x => ((hasDerivAt_id' x).div_const c).arctan.sub
    ((hasDerivAt_arctan x).div_const c)) (fun x => by
      --> x : ℝ  ⊢ 0 x ≤ (fun x => 1 / (1 + (x / c) ^ 2) * (1 / c) - 1 / (1 + x ^ 2) / c) x
      simp only [Pi.zero_apply, sub_nonneg, mul_one_div, div_pow]
      --> ⊢ 1 / (1 + x ^ 2) / c ≤ 1 / (1 + x ^ 2 / c ^ 2) / c
      gcongr; exact div_le_self (sq_nonneg x) (one_le_pow₀ hc)) hs
  --> this : ((fun x => arctan (x / c)) - fun x => arctan x / c) 0 ≤ ((fun x => arctan (x / c)) - fun x => arctan x / c) s
  simpa using this

theorem sech_le {t : ℝ} (ht : 0 < t) (x : ℝ) :
    arctan (sinh t) / cosh x ≤ arctan (exp (x + t)) - arctan (exp (x - t)) := by
  refine (arctan_div (by positivity) (one_le_cosh x)).trans_eq ?_
  --> ⊢ arctan (sinh t / cosh x) = arctan (rexp (x + t)) - arctan (rexp (x - t))
  rw [sub_eq_add_neg, ← arctan_neg, arctan_add (by nlinarith [exp_pos (x + t), exp_pos (x - t)])]
  --> ⊢ arctan (sinh t / cosh x) = arctan ((rexp (x + t) + -rexp (x - t)) / (1 - rexp (x + t) * -rexp (x - t)))
  simp [sinh_eq, cosh_eq, exp_add, exp_sub, exp_neg]; field_simp; /-> ⊢ (rexp t ^ 2 - 1) * (1 + rexp x ^ 2) = (rexp x ^ 2 + 1) * (rexp t ^ 2 + -1) -/ ring

noncomputable def cst (σ : ℝ) : ℝ≥0∞ := .ofReal (π / (2 * arctan (sinh (σ / 2))))

theorem sum_sech {σ : ℝ} (h : 0 < σ) (θ : ℝ) : ∑' j : ℤ, .ofReal (cosh (θ + σ * j))⁻¹ ≤ cst σ := by
  refine ENNReal.summable.tsum_le_of_sum_le fun S => ?_
  --> S : Finset ℤ  ⊢ ∑ i ∈ S, ENNReal.ofReal (cosh (θ + σ * ↑i))⁻¹ ≤ cst σ
  let F (j : ℤ) := arctan (exp (θ + σ * j - σ / 2))
  have (n) (hn : ∀ j ∈ S, j < n) : ∑ j ∈ S, arctan (sinh (σ / 2)) / cosh (θ + σ * j) ≤ F n := by
    induction S using Finset.induction_on_max generalizing n with
    --> hn : ∀ j ∈ ∅, j < n  ⊢ ∑ j ∈ ∅, arctan (sinh (σ / 2)) / cosh (θ + σ * ↑j) ≤ F n
    | empty => simp [F, exp_nonneg]
    | insert j S hj ih =>
      --> j : ℤ;  hj : ∀ x ∈ S, x < j
      --> ih : ∀ (n : ℤ), (∀ j ∈ S, j < n) → ∑ j ∈ S, arctan (sinh (σ / 2)) / cosh (θ + σ * ↑j) ≤ F n
      --> hn : ∀ j_1 ∈ insert j S, j_1 < n  ⊢ ∑ j ∈ insert j S, arctan (sinh (σ / 2)) / cosh (θ + σ * ↑j) ≤ F n
      grw [sum_insert (by grind), ih j hj, sech_le (half_pos h), sub_add_cancel]
      --> ⊢ arctan (rexp (θ + σ * ↑j + σ / 2)) ≤ F n
      have : (j + 1 : ℝ) ≤ n := mod_cast hn j (by simp)
      simp [F]; /-> ⊢ θ + σ * ↑j + σ / 2 ≤ θ + σ * ↑n - σ / 2 -/ nlinarith
  obtain ⟨n, hn⟩ := S.bddAbove
  --> n : ℤ;  hn : n ∈ upperBounds ↑S
  have := (this (n + 1) fun j hj => Int.lt_add_one_of_le (hn hj)).trans (arctan_lt_pi_div_two _).le
  --> this : ∑ j ∈ S, arctan (sinh (σ / 2)) / cosh (θ + σ * ↑j) ≤ π / 2
  rw [← ENNReal.ofReal_sum_of_nonneg fun _ _ => by positivity]
  --> ⊢ ENNReal.ofReal (∑ i ∈ S, (cosh (θ + σ * ↑i))⁻¹) ≤ cst σ
  refine ENNReal.ofReal_le_ofReal ((le_div_iff₀ (by simpa)).2 ?_)
  --> ⊢ (∑ i ∈ S, (cosh (θ + σ * ↑i))⁻¹) * (2 * arctan (sinh (σ / 2))) ≤ π
  simp only [div_eq_mul_inv _ (cosh _), ← mul_sum] at this
  --> this : arctan (sinh (σ / 2)) * ∑ i ∈ S, (cosh (θ + σ * ↑i))⁻¹ ≤ π / 2
  linarith

theorem cauchy_cosh {σ : ℝ} (h : 0 < σ) (θ : ℝ) (f : ℤ → ℝ≥0∞) : 2 * (∑' j, f j) ^ 2 ≤
    cst σ * ∑' j : ℤ, ((ex ((θ + σ * j) / 2) * f j) ^ 2 + (ex (-(θ + σ * j) / 2) * f j) ^ 2) := by
  have := cauchy (fun j : ℤ => .ofReal (√(cosh (θ + σ * j)))⁻¹) fun j => .ofReal √(cosh (θ + σ * j)) * f j
  --> this : (∑' (i : ℤ), ENNReal.ofReal (√(cosh (θ + σ * ↑i)))⁻¹ * (ENNReal.ofReal √(cosh (θ + σ * ↑i)) * f i)) ^ 2 ≤ (∑' (i : ℤ), ENNReal.ofReal (√(cosh (θ + σ * ↑i)))⁻¹ ^ 2) * ∑' (i : ℤ), (ENNReal.ofReal √(cosh (θ + σ * ↑i)) * f i) ^ 2
  simp (disch := positivity) only [← mul_assoc, ← ENNReal.ofReal_mul, inv_mul_cancel₀, ENNReal.ofReal_one, one_mul,
    mul_pow, ← ENNReal.ofReal_pow, inv_pow, sq_sqrt] at this
  --> this : (∑' (i : ℤ), f i) ^ 2 ≤ (∑' (i : ℤ), ENNReal.ofReal (cosh (θ + σ * ↑i))⁻¹) * ∑' (i : ℤ), ENNReal.ofReal (cosh (θ + σ * ↑i)) * f i ^ 2
  grw [this, sum_sech h, mul_left_comm, ← ENNReal.tsum_mul_left]
  --> ⊢ cst σ * ∑' (i : ℤ), 2 * (ENNReal.ofReal (cosh (θ + σ * ↑i)) * f i ^ 2) ≤ …
  gcongr with j
  --> j : ℤ
  --> ⊢ 2 * (ENNReal.ofReal (cosh (θ + σ * ↑j)) * f j ^ 2) ≤ (ex ((θ + σ * ↑j) / 2) * f j) ^ 2 + (ex (-(θ + σ * ↑j) / 2) * f j) ^ 2
  generalize θ + σ * j = t
  --> t : ℝ  ⊢ 2 * (ENNReal.ofReal (cosh t) * f j ^ 2) ≤ (ex (t / 2) * f j) ^ 2 + (ex (-t / 2) * f j) ^ 2
  simp [mul_pow, ex_pow, ← add_mul, ← mul_assoc, mul_div_cancel₀, cosh_eq, ENNReal.ofReal_div_of_pos,
    ENNReal.mul_div_cancel, ENNReal.ofReal_add, exp_nonneg]
  --> ⊢ (ENNReal.ofReal (rexp t) + ENNReal.ofReal (rexp (-t))) * f j ^ 2 ≤ (ex t + ex (-t)) * f j ^ 2
  rfl

end SP.Tube

end

section -- Tube.Fold



/-! Folding a long free walk into a short closed one, in any ordered set with translations. -/

namespace SP.Tube
open Finset Filter Classical
open scoped ENNReal Pointwise
noncomputable section

abbrev Tr := ℤ × ℤ

/-- The level `χ` of a translation, and the subgroup `up` by which we divide. -/
class Chr where
  χ : Tr →+ ℤ
  up : ℤ →+ Tr
  χ_up (k : ℤ) : χ (up k) = k

export Chr (χ up)
attribute [simp] Chr.χ_up
variable [Chr]

@[simp] theorem χ_mul (n : ℕ) (k : Tr) : χ (n * k) = n * χ k := by simpa using χ.map_nsmul n k

class Lev (α : Type) extends Preorder α, AddAction Tr α where
  lev : α → ℤ
  lev_vadd (k : Tr) (a : α) : lev (k +ᵥ a) = lev a + χ k
  lev_mono : Monotone lev
  vadd_le (k : Tr) (a b : α) : k +ᵥ a ≤ k +ᵥ b ↔ a ≤ b
  fin : {a | lev a = 0}.Finite

export Lev (lev lev_vadd)
attribute [local simp] lev_vadd
variable {α : Type} [Lev α]

def Adj (s : Tr) (a b : α) : Prop := a ≤ b ∧ b ≤ s +ᵥ a

@[simp] theorem adj_vadd (s k : Tr) (a b : α) : Adj s (k +ᵥ a) (k +ᵥ b) ↔ Adj s a b := by
  simp only [Adj, vadd_comm s k a, Lev.vadd_le]

theorem Adj.lev_le {s : Tr} {a b : α} (h : Adj s a b) : lev a ≤ lev b ∧ lev b ≤ lev a + χ s :=
  ⟨Lev.lev_mono h.1, lev_vadd s a ▸ Lev.lev_mono h.2⟩

def IsWalk (s : Tr) (n : ℕ) (p : ℕ → α) : Prop := ∀ i, (i < n → Adj s (p i) (p (i + 1))) ∧ (n ≤ i → p i = p n)

/-- Walks are free if `K = ∅`, and closed up to the translation `k` if `K = {k}`. -/
def Walks (s : Tr) (n : ℕ) (K : Set Tr) : Set (ℕ → α) := {p | IsWalk s n p ∧ lev (p 0) = 0 ∧ ∀ k ∈ K, p n = k +ᵥ p 0}

@[ext] structure Walk (α : Type) [Lev α] (s : Tr) (n : ℕ) (K : Set Tr) where
  p : ℕ → α
  ok : IsWalk s n p
  cl : ∀ k ∈ K, p n = k +ᵥ p 0

instance preWalk {s n K} : Preorder (Walk α s n K) := .lift Walk.p

instance levWalk {s n K} : Lev (Walk α s n K) where
  vadd k p := ⟨fun i => k +ᵥ p.p i, by simpa [IsWalk] using p.ok, fun j h => by rw [p.cl j h, vadd_comm]⟩
  zero_vadd p := by ext; /-> ⊢ (0 +ᵥ p).p x✝ = p.p x✝ -/ exact zero_vadd Tr (p.p _)
  add_vadd i j p := by ext; /-> ⊢ ((i + j) +ᵥ p).p x✝ = (i +ᵥ j +ᵥ p).p x✝ -/ exact add_vadd i j (p.p _)
  lev p := lev (p.p 0)
  lev_vadd k p := lev_vadd k _
  lev_mono _ _ h := Lev.lev_mono (Pi.le_def.1 h 0)
  vadd_le k _ _ := forall_congr' fun _ => Lev.vadd_le ..
  fin := by
    --> ⊢ {a | lev (a.p 0) = 0}.Finite
    refine (Set.Finite.pi' fun i : Fin (n + 1) => (Set.finite_Icc 0 (i * χ s)).image2 (up · +ᵥ ·) (Lev.fin (α := α))).of_injOn
      (f := fun p (i : Fin _) => p.p i) ?_ fun p _ q _ e => ?_
    --> ⊢ Set.MapsTo (fun p i => p.p ↑i) {a | lev (a.p 0) = 0} {f | ∀ (i : Fin (n + 1)), f i ∈ Set.image2 (fun x1 x2 => up x1 +ᵥ x2) (Set.Icc 0 (↑↑i * χ s)) {a | lev a = 0}}
    · refine fun p h i => ⟨lev (p.p i), ?_, -up (lev (p.p i)) +ᵥ p.p i, by simp, by simp⟩
      --> p : Walk α s n K;  h : p ∈ {a | lev (a.p 0) = 0};  i : Fin (n + 1)
      --> ⊢ lev (p.p ↑i) ∈ Set.Icc 0 (↑↑i * χ s)
      induction i using Fin.induction with
      --> ⊢ lev (p.p ↑0) ∈ Set.Icc 0 (↑↑0 * χ s)
      | zero => simpa using h
      --> i : Fin n;  ih : lev (p.p ↑i.castSucc) ∈ Set.Icc 0 (↑↑i.castSucc * χ s)
      --> ⊢ lev (p.p ↑i.succ) ∈ Set.Icc 0 (↑↑i.succ * χ s)
      | succ i ih => have := ((p.ok i).1 i.2).lev_le; simp [add_mul] at *; /-> h : lev (p.p 0) = 0;  this : lev (p.p ↑i) ≤ lev (p.p (↑i + 1)) ∧ lev (p.p (↑i + 1)) ≤ lev (p.p ↑i) + χ s;  ih : 0 ≤ lev (p.p ↑i) ∧ lev (p.p ↑i) ≤ ↑↑i * χ s  ⊢ 0 ≤ lev (p.p (↑i + 1)) ∧ lev (p.p (↑i + 1)) ≤ ↑↑i * χ s + χ s -/ omega
    --> p : Walk α s n K;  x✝¹ : p ∈ {a | lev (a.p 0) = 0};  q : Walk α s n K;  x✝ : q ∈ {a | lev (a.p 0) = 0}
    --> e : (fun i => p.p ↑i) = fun i => q.p ↑i  ⊢ p = q
    · ext i
      --> i : ℕ  ⊢ p.p i = q.p i
      by_cases h : n ≤ i
      --> h : n ≤ i
      · rw [(p.ok i).2 h, (q.ok i).2 h]; /-> ⊢ p.p n = q.p n -/ exact congrFun e (.last n)
      --> h : ¬n ≤ i
      · exact congrFun e ⟨i, by omega⟩

@[simp] theorem vadd_p {s n K} (k : Tr) (p : Walk α s n K) (i : ℕ) : (k +ᵥ p).p i = k +ᵥ p.p i := rfl

theorem adj_walk {s n K t} {p q : Walk α s n K} : Adj t p q ↔ ∀ i, Adj t (p.p i) (q.p i) := forall_and.symm

abbrev Dom (α : Type) [Lev α] := {a : α // lev a = 0}

instance finDom : Fintype (Dom α) := Lev.fin.fintype

theorem tsum_lev (f : α → ℝ≥0∞) : ∑' a, f a = ∑' (a : Dom α) (k : ℤ), f (up k +ᵥ a.1) :=
  (Equiv.tsum_eq (γ := Dom α × ℤ) ⟨fun p => up p.2 +ᵥ p.1.1, fun a => (⟨-up (lev a) +ᵥ a, by simp⟩, lev a),
    fun p => by simp [p.1.2], fun a => by simp⟩ f).symm.trans ENNReal.tsum_prod'

theorem tsum_dom (f : α → ℝ≥0∞) : ∑' a : Dom α, f a = ∑' a, if lev a = 0 then f a else 0 :=
  (_root_.tsum_subtype {a | lev a = 0} f).trans (by simp [Set.indicator_apply])

/-- A step bound `s`, a charge `Q` and a potential `U`. -/
structure Par (α : Type) [Lev α] where
  s : Tr
  κ : ℝ
  Q : α → ℝ
  U : α → ℝ
  hQ (k : Tr) (a : α) : Q (k +ᵥ a) = Q a + κ * χ k
  hU (k : Tr) (a : α) : U (k +ᵥ a) = U a

namespace Par
variable (P : Par α) (φ ψ : List ℝ)
attribute [local simp] hQ hU

local instance words : Monoid (List ℝ) where
  mul := (· ++ ·)
  one := []
  mul_assoc := List.append_assoc
  one_mul := List.nil_append
  mul_one := List.append_nil

omit [Chr] in theorem mul_def : φ * ψ = φ ++ ψ := rfl
omit [Chr] in theorem one_def : (1 : List ℝ) = [] := rfl

local instance mirror : StarMul (List ℝ) where
  star φ := (φ.map (-·)).reverse
  star_involutive φ := by simp
  star_mul := by simp [mul_def]

omit [Chr] in theorem star_def : star φ = (φ.map (-·)).reverse := rfl

omit [Chr] in theorem rep_pow (L k : ℕ) (l : ℝ) : List.replicate L l ^ k = .replicate (L * k) l := by
  induction k <;> simp [*, pow_succ, mul_def, one_def, mul_add]

def link (f : ℝ) (a b : α) : ℝ := (P.U a + P.U b) / 2 + f * (P.Q a - P.Q b + P.κ * χ P.s / 2)

def T (f : ℝ) (a b : α) : ℝ≥0∞ := if Adj P.s a b then ex (P.link f a b) else 0

def N : List ℝ → α → α → ℝ≥0∞
  | [], a, b => if a = b then 1 else 0
  | f :: φ, a, b => ∑' c, P.T f a c * N φ c b

theorem N_one (f : ℝ) (a b : α) : P.N [f] a b = P.T f a b := by simp [N]

theorem N_mul (a b : α) : P.N (φ * ψ) a b = ∑' c, P.N φ a c * P.N ψ c b := by
  rw [mul_def]
  --> ⊢ P.N (φ ++ ψ) a b = ∑' (c : α), P.N φ a c * P.N ψ c b
  induction φ generalizing a with
  --> ⊢ P.N ([] ++ ψ) a b = ∑' (c : α), P.N [] a c * P.N ψ c b
  | nil => simp [N, eq_comm (a := a)]
  --> f : ℝ;  ih : ∀ (a : α), P.N (φ ++ ψ) a b = ∑' (c : α), P.N φ a c * P.N ψ c b
  --> ⊢ P.N (f :: φ ++ ψ) a b = ∑' (c : α), P.N (f :: φ) a c * P.N ψ c b
  | cons f φ ih => simpa [N, ih, ← ENNReal.tsum_mul_left, ← ENNReal.tsum_mul_right, mul_assoc] using ENNReal.tsum_comm

theorem N_vadd (k : Tr) (a b : α) : P.N φ (k +ᵥ a) (k +ᵥ b) = P.N φ a b := by
  induction φ generalizing a with
  --> ⊢ P.N [] (k +ᵥ a) (k +ᵥ b) = P.N [] a b
  | nil => simp [N]
  --> f : ℝ;  ih : ∀ (a : α), P.N φ (k +ᵥ a) (k +ᵥ b) = P.N φ a b
  --> ⊢ P.N (f :: φ) (k +ᵥ a) (k +ᵥ b) = P.N (f :: φ) a b
  | cons f φ ih => rw [N, ← (AddAction.toPerm k).tsum_eq]; /-> ⊢ ∑' (c : α), P.T f (k +ᵥ a) ((AddAction.toPerm k) c) * P.N φ ((AddAction.toPerm k) c) (k +ᵥ b) = P.N (f :: φ) a b -/ simp [N, ih, T, link]

theorem N_star (a b : α) : P.N (star φ) a b = P.N φ b ((φ.length * P.s) +ᵥ a) := by
  induction φ generalizing b with
  --> ⊢ P.N (star []) a b = P.N [] b (↑[].length * P.s +ᵥ a)
  | nil => simp [N, star_def, eq_comm]
  | cons f φ ih =>
    --> f : ℝ;  ih : ∀ (b : α), P.N (star φ) a b = P.N φ b (↑φ.length * P.s +ᵥ a)
    --> ⊢ P.N (star (f :: φ)) a b = P.N (f :: φ) b (↑(f :: φ).length * P.s +ᵥ a)
    rw [show star (f :: φ) = star φ * [-f] from star_mul [f] φ, N_mul, N, eq_comm, ← (AddAction.toPerm P.s).tsum_eq]
    --> ⊢ ∑' (c : α), P.T f b ((AddAction.toPerm P.s) c) * P.N φ ((AddAction.toPerm P.s) c) (↑(f :: φ).length * P.s +ᵥ a) = ∑' (c : α), P.N (star φ) a c * P.N [-f] c b
    refine tsum_congr fun c => ?_
    --> c : α  ⊢ … = P.N (star φ) a c * P.N [-f] c b
    rw [List.length_cons, Nat.cast_succ, add_comm, one_add_mul, add_vadd, AddAction.toPerm_apply, N_vadd, ih,
      N_one, mul_comm]
    --> ⊢ P.N φ c (↑φ.length * P.s +ᵥ a) * P.T f b (P.s +ᵥ c) = P.N φ c (↑φ.length * P.s +ᵥ a) * P.T (-f) c b
    exact congrArg _ (if_congr (by simp [Adj, Lev.vadd_le, and_comm]) (by simp [link]; ring_nf) rfl)

theorem N_tilt (t : ℝ) (a b : α) :
    P.N (φ.map (· + t)) a b = ex (t * (P.Q a - P.Q b + φ.length * P.κ * χ P.s / 2)) * P.N φ a b := by
  induction φ generalizing a with
  --> ⊢ P.N (List.map (fun x => x + t) []) a b = ex (t * (P.Q a - P.Q b + ↑[].length * P.κ * ↑(χ P.s) / 2)) * P.N [] a b
  | nil => simp +contextual [N]
  | cons f φ ih =>
    --> f : ℝ
    --> ih : ∀ (a : α), P.N (List.map (fun x => x + t) φ) a b = ex (t * (P.Q a - P.Q b + ↑φ.length * P.κ * ↑(χ P.s) / 2)) * P.N φ a b
    --> ⊢ P.N (List.map (fun x => x + t) (f :: φ)) a b = ex (t * (P.Q a - P.Q b + ↑(f :: φ).length * P.κ * ↑(χ P.s) / 2)) * P.N (f :: φ) a b
    simp [N, ih, T, ← ENNReal.tsum_mul_left, ← mul_assoc, ← ex_add, link]
    --> ⊢ (∑' (c : α), if Adj P.s a c then ex ((P.U a + P.U c) / 2 + (f + t) * (P.Q a - P.Q c + P.κ * ↑(χ P.s) / 2) + t * (P.Q c - P.Q b + ↑φ.length * P.κ * ↑(χ P.s) / 2)) * P.N φ c b else 0) = ∑' (i : α), if Adj P.s a i then ex (t * (P.Q a - P.Q b + (↑φ.length + 1) * P.κ * ↑(χ P.s) / 2) + ((P.U a + P.U i) / 2 + f * (P.Q a - P.Q i + P.κ * ↑(χ P.s) / 2))) * P.N φ i b else 0
    congr! 5; /-> a✝ : Adj P.s a x✝  ⊢ (P.U a + P.U x✝) / 2 + (f + t) * (P.Q a - P.Q x✝ + P.κ * ↑(χ P.s) / 2) + t * (P.Q x✝ - P.Q b + ↑φ.length * P.κ * ↑(χ P.s) / 2) = … + ((P.U a + P.U x✝) / 2 + f * (P.Q a - P.Q x✝ + P.κ * ↑(χ P.s) / 2)) -/ ring

theorem N_supp (a b : α) (h : P.N φ a b ≠ 0) : lev a ≤ lev b ∧ lev b ≤ lev a + φ.length * χ P.s := by
  induction φ generalizing a with
  --> h : P.N [] a b ≠ 0  ⊢ lev a ≤ lev b ∧ lev b ≤ lev a + ↑[].length * χ P.s
  | nil => simp_all [N]
  | cons f φ ih =>
    --> f : ℝ;  ih : ∀ (a : α), P.N φ a b ≠ 0 → lev a ≤ lev b ∧ lev b ≤ lev a + ↑φ.length * χ P.s
    --> h : P.N (f :: φ) a b ≠ 0  ⊢ lev a ≤ lev b ∧ lev b ≤ lev a + ↑(f :: φ).length * χ P.s
    simp [N, T] at h
    --> h : ∃ x, Adj P.s a x ∧ ¬P.N φ x b = 0
    obtain ⟨c, h1, h2⟩ := h
    --> c : α;  h1 : Adj P.s a c;  h2 : ¬P.N φ c b = 0
    have := h1.lev_le; have := ih c h2
    --> this✝ : lev a ≤ lev c ∧ lev c ≤ lev a + χ P.s
    --> this : lev c ≤ lev b ∧ lev b ≤ lev c + ↑φ.length * χ P.s
    simp [add_mul]; /-> ⊢ lev a ≤ lev b ∧ lev b ≤ lev a + (↑φ.length * χ P.s + χ P.s) -/ omega

def n (a b : α) (k : ℤ) : ℝ≥0∞ := P.N φ a (up k +ᵥ b)
def M (a b : α) : ℝ≥0∞ := ∑' k, P.n φ a b k
def tr (k : Tr) : ℝ≥0∞ := ∑' a : Dom α, P.N φ a (k +ᵥ a.1)
def fro : ℝ≥0∞ := ∑' (a : Dom α) (b : Dom α), P.M φ a b ^ 2

theorem n_mul (a b k) : P.n (φ * ψ) a b k = ∑' (c : Dom α) (j), P.n φ a c j * P.n ψ c b (k - j) := by
  rw [n, N_mul, tsum_lev]
  --> ⊢ ∑' (a_1 : Dom α) (k_1 : ℤ), P.N φ a (up k_1 +ᵥ ↑a_1) * P.N ψ (up k_1 +ᵥ ↑a_1) (up k +ᵥ b) = …
  congr! 5 with c j
  --> c : Dom α;  j : ℤ  ⊢ P.N ψ (up j +ᵥ ↑c) (up k +ᵥ b) = P.n ψ (↑c) b (k - j)
  rw [n, ← P.N_vadd ψ (up j) c, vadd_vadd, map_sub, add_sub_cancel]

theorem n_star {L : ℕ} (h : φ.length = L) (a b k) : P.n (star φ) a ((L * P.s) +ᵥ b) k = P.n φ b a (-k) := by
  rw [n, N_star, h, vadd_comm, N_vadd, n, ← P.N_vadd φ (up k) b]; /-> ⊢ P.N φ (up k +ᵥ b) a = P.N φ (up k +ᵥ b) (up k +ᵥ up (-k) +ᵥ a) -/ simp

theorem M_mul (a b) : P.M (φ * ψ) a b = ∑' c : Dom α, P.M φ a c * P.M ψ c b := by
  simp only [M, n_mul, ← ENNReal.tsum_mul_right]
  --> ⊢ ∑' (k : ℤ) (c : Dom α) (j : ℤ), P.n φ a (↑c) j * P.n ψ (↑c) b (k - j) = ∑' (c : Dom α) (i : ℤ), P.n φ a (↑c) i * ∑' (k : ℤ), P.n ψ (↑c) b k
  refine ENNReal.tsum_comm.trans (tsum_congr fun c => ENNReal.tsum_comm.trans (tsum_congr fun j => ?_))
  --> c : Dom α;  j : ℤ
  --> ⊢ ∑' (a_1 : ℤ), P.n φ a (↑c) j * P.n ψ (↑c) b (a_1 - j) = P.n φ a (↑c) j * ∑' (k : ℤ), P.n ψ (↑c) b k
  exact ENNReal.tsum_mul_left.trans (congrArg _ ((Equiv.subRight j).tsum_eq _))

theorem M_star {L : ℕ} (h : φ.length = L) (a b) : P.M (star φ) a ((L * P.s) +ᵥ b) = P.M φ b a := by
  simp only [M, P.n_star φ h]; /-> ⊢ ∑' (k : ℤ), P.n φ b a (-k) = ∑' (k : ℤ), P.n φ b a k -/ exact (Equiv.neg _).tsum_eq _

theorem M_eq (a b) : P.M φ a b = ∑ k ∈ Icc (lev a - lev b) (lev a - lev b + φ.length * χ P.s), P.n φ a b k :=
  tsum_eq_sum' fun k h => by have := P.N_supp φ _ _ h; simp at *; /-> h : ¬P.n φ a b k = 0;  this : lev a ≤ lev b + k ∧ lev b + k ≤ lev a + ↑φ.length * χ P.s  ⊢ lev a ≤ k + lev b ∧ k ≤ lev a - lev b + ↑φ.length * χ P.s -/ omega

theorem M_fin (a b) : P.M φ a b ≠ ⊤ := by
  induction φ generalizing a with
  --> ⊢ P.M [] a b ≠ ∞
  | nil => simp [M_eq, n, N]
  | cons f φ ih =>
    --> f : ℝ;  ih : ∀ (a : α), P.M φ a b ≠ ∞  ⊢ P.M (f :: φ) a b ≠ ∞
    rw [show f :: φ = [f] * φ from rfl, M_mul]
    --> ⊢ ∑' (c : Dom α), P.M [f] a ↑c * P.M φ (↑c) b ≠ ∞
    simp [ENNReal.mul_eq_top, ih, P.M_eq [f], n, N_one, T, ite_eq_iff]

theorem tr_comm (k) : P.tr (φ * ψ) k = P.tr (ψ * φ) k := by
  simp only [tr, N_mul, ← ENNReal.tsum_prod]
  --> ⊢ ∑' (p : Dom α × α), P.N φ (↑p.1) p.2 * P.N ψ p.2 (k +ᵥ ↑p.1) = ∑' (p : Dom α × α), P.N ψ (↑p.1) p.2 * P.N φ p.2 (k +ᵥ ↑p.1)
  let π (a : α) : Dom α := ⟨-up (lev a) +ᵥ a, by simp⟩
  refine .trans (tsum_congr fun p => ?_) (Equiv.tsum_eq (γ := Dom α × α) (β := Dom α × α)
    ⟨fun p => (π p.2, k +ᵥ -up (lev p.2) +ᵥ p.1.1), fun p => (π (-k +ᵥ p.2), -up (lev (-k +ᵥ p.2)) +ᵥ p.1.1),
    fun p => by simp [π, p.1.2], fun p => by simp [π, p.1.2, vadd_vadd]; abel_nf; simp⟩ _)
  --> p : Dom α × α  ⊢ (long)
  rw [Equiv.coe_fn_mk, N_vadd, vadd_comm, N_vadd, N_vadd, mul_comm]

theorem tr_star {L : ℕ} (h : ψ.length = L) :
    P.tr (φ * star ψ) (L * P.s) = ∑' (a : Dom α) (b : Dom α) (k), P.n φ a b k * P.n ψ a b k :=
  tsum_congr fun a => by simpa [P.n_star ψ h, n.eq_1 P (_ * _)] using P.n_mul φ (star ψ) a ((L * P.s) +ᵥ a.1) 0

omit [Chr] in
theorem length_pow (m : ℕ) : ∀ u ∈ ({φ, star φ} ^ m : Set _), u.length = φ.length * m := by
  induction m with
  --> ⊢ ∀ u ∈ {φ, star φ} ^ 0, u.length = φ.length * 0
  | zero => simp [one_def]
  --> ih : ∀ u ∈ {φ, star φ} ^ m, u.length = φ.length * m
  --> ⊢ ∀ u ∈ {φ, star φ} ^ (m + 1), u.length = φ.length * (m + 1)
  | succ m ih => rintro _ ⟨u, hu, _, rfl | rfl, rfl⟩ <;> simp [mul_def, star_def, ih u hu, mul_add]

theorem fro_chess (m : ℕ) : P.fro (φ ^ (m + m)) ≤ P.fro ((φ * star φ) ^ m) := by
  have len := length_pow φ (m + m)
  --> len : ∀ u ∈ {φ, star φ} ^ (m + m), u.length = φ.length * (m + m)
  let τ u := ∑' a : Dom α, P.M u a ((↑(φ.length * (m + m)) * P.s) +ᵥ a.1)
  have e u v (h : v ∈ ({φ, star φ} ^ (m + m) : Set _)) :
      τ (u * star v) = ∑' (a : Dom α) (b : Dom α), P.M u a b * P.M v a b := by simp only [τ, M_mul, M_star, len v h]
  simp only [fro, sq]
  --> ⊢ ∑' (a : Dom α) (b : Dom α), P.M (φ ^ (m + m)) ↑a ↑b * P.M (φ ^ (m + m)) ↑a ↑b ≤ ∑' (a : Dom α) (b : Dom α), P.M ((φ * star φ) ^ m) ↑a ↑b * P.M ((φ * star φ) ^ m) ↑a ↑b
  rw [← e _ _ (Set.pow_mem_pow (by simp)), ← e _ _ (by
    --> ⊢ (φ * star φ) ^ m ∈ {φ, star φ} ^ (m + m)
    rw [← two_mul, pow_mul, sq]; /-> ⊢ (φ * star φ) ^ m ∈ ({φ, star φ} * {φ, star φ}) ^ m -/ exact Set.pow_mem_pow (Set.mul_mem_mul (by simp) (by simp))),
    star_pow _ m, star_mul, star_star, ← pow_add]
  --> ⊢ τ (φ ^ (m + m) * star (φ ^ (m + m))) ≤ τ ((φ * star φ) ^ (m + m))
  refine chess τ (by simp [τ, M_fin]) (fun u v => ?_) _ _ fun u hu v hv => ?_
  --> u v : List ℝ  ⊢ τ (u * v) = τ (v * u)
  · simp only [τ, M, n, vadd_vadd, ENNReal.tsum_comm (β := ℤ)]; /-> ⊢ ∑' (b : ℤ) (a : Dom α), P.N (u * v) (↑a) ((up b + ↑(φ.length * (m + m)) * P.s) +ᵥ ↑a) = ∑' (b : ℤ) (a : Dom α), P.N (v * u) (↑a) ((up b + ↑(φ.length * (m + m)) * P.s) +ᵥ ↑a) -/ exact tsum_congr fun _ => P.tr_comm ..
  --> u : List ℝ;  hu : u ∈ {φ, star φ} ^ (m + m);  v : List ℝ;  hv : v ∈ {φ, star φ} ^ (m + m)
  --> ⊢ 2 * τ (u * star v) ≤ τ (u * star u) + τ (v * star v)
  · simp only [e, hu, hv, ← ENNReal.tsum_mul_left, ← ENNReal.tsum_add]; gcongr ∑' (a) (b), ?_; /-> a b : Dom α  ⊢ 2 * (P.M u ↑a ↑b * P.M v ↑a ↑b) ≤ P.M u ↑a ↑b * P.M u ↑a ↑b + P.M v ↑a ↑b * P.M v ↑a ↑b -/ apply amgm

theorem tr_chess (m : ℕ) {L : ℕ} (h : φ.length * m = L) :
    ∑' (a : Dom α) (b : Dom α) (k), P.n (φ ^ m) a b k ^ 2 ≤ P.tr ((φ * star φ) ^ m) (L * P.s) := by
  have e := h ▸ length_pow φ m
  --> e : ∀ u ∈ {φ, star φ} ^ m, u.length = L
  simp only [sq, ← P.tr_star _ _ (e (φ ^ m) (Set.pow_mem_pow (by simp)))]
  --> ⊢ P.tr (φ ^ m * star (φ ^ m)) (↑L * P.s) ≤ P.tr ((φ * star φ) ^ m) (↑L * P.s)
  refine chess (P.tr · _) (fun u => ?_) (P.tr_comm · · _) _ _ fun u hu v hv => ?_
  --> u : List ℝ  ⊢ P.tr u (↑L * P.s) ≠ ∞
  · simpa [tr, n, -Subtype.exists] using fun a : Dom α => ENNReal.ne_top_of_tsum_ne_top (P.M_fin u a ((L * P.s) +ᵥ a.1)) 0
  --> u : List ℝ;  hu : u ∈ {φ, star φ} ^ m;  v : List ℝ;  hv : v ∈ {φ, star φ} ^ m
  --> ⊢ 2 * P.tr (u * star v) (↑L * P.s) ≤ P.tr (u * star u) (↑L * P.s) + P.tr (v * star v) (↑L * P.s)
  · simp only [tr_star, e u hu, e v hv, ← ENNReal.tsum_mul_left, ← ENNReal.tsum_add]
    --> ⊢ ∑' (i : Dom α) (i_1 : Dom α) (i_2 : ℤ), 2 * (P.n u (↑i) (↑i_1) i_2 * P.n v (↑i) (↑i_1) i_2) ≤ ∑' (a : Dom α) (a_1 : Dom α) (a_2 : ℤ), (P.n u (↑a) (↑a_1) a_2 * P.n u (↑a) (↑a_1) a_2 + P.n v (↑a) (↑a_1) a_2 * P.n v (↑a) (↑a_1) a_2)
    gcongr ∑' (a) (b) (k), ?_; /-> a b : Dom α;  k : ℤ  ⊢ 2 * (P.n u (↑a) (↑b) k * P.n v (↑a) (↑b) k) ≤ P.n u (↑a) (↑b) k * P.n u (↑a) (↑b) k + P.n v (↑a) (↑b) k * P.n v (↑a) (↑b) k -/ apply amgm

theorem fro_crude : P.fro φ ≤ #(Icc 0 (φ.length * χ P.s)) * P.tr (φ * star φ) (φ.length * P.s) := by
  rw [P.tr_star φ φ rfl, fro]
  --> ⊢ ∑' (a : Dom α) (b : Dom α), P.M φ ↑a ↑b ^ 2 ≤ ↑(#(Icc 0 (↑φ.length * χ P.s))) * ∑' (a : Dom α) (b : Dom α) (k : ℤ), P.n φ (↑a) (↑b) k * P.n φ (↑a) (↑b) k
  simp only [← ENNReal.tsum_mul_left (α := Dom α)]
  --> ⊢ … ≤ ∑' (i : Dom α) (i_1 : Dom α), ↑(#(Icc 0 (↑φ.length * χ P.s))) * ∑' (k : ℤ), P.n φ (↑i) (↑i_1) k * P.n φ (↑i) (↑i_1) k
  gcongr with a b
  --> a b : Dom α
  --> ⊢ P.M φ ↑a ↑b ^ 2 ≤ ↑(#(Icc 0 (↑φ.length * χ P.s))) * ∑' (k : ℤ), P.n φ (↑a) (↑b) k * P.n φ (↑a) (↑b) k
  have := cauchy 1 fun k : Icc 0 (φ.length * χ P.s) => P.n φ a b k
  --> this : (∑' (i : ↥(Icc 0 (↑φ.length * χ P.s))), 1 i * P.n φ ↑a ↑b ↑i) ^ 2 ≤ (∑' (i : ↥(Icc 0 (↑φ.length * χ P.s))), 1 i ^ 2) * ∑' (i : ↥(Icc 0 (↑φ.length * χ P.s))), P.n φ ↑a ↑b ↑i ^ 2
  grw [Finset.tsum_subtype _ (P.n φ a b · ^ 2), ENNReal.sum_le_tsum] at this
  --> this : … ≤ … * ∑' (x : ℤ), P.n φ (↑a) (↑b) x ^ 2
  simpa [M_eq, a.2, b.2, sum_attach, sq] using this

theorem fro_sharp {σ : ℝ} (hσ : 0 < σ) (hκ : P.κ ≠ 0) (h : star φ = φ) (m : ℕ) {L : ℕ} (hL : φ.length * m = L) :
    P.fro (φ ^ m) ≤ cst σ * P.tr ((φ.map (· + σ / 2 / P.κ) * star (φ.map (· + σ / 2 / P.κ))) ^ m) (L * P.s) := by
  set t := σ / 2 / P.κ
  --> ⊢ P.fro (φ ^ m) ≤ cst σ * P.tr ((List.map (fun x => x + t) φ * star (List.map (fun x => x + t) φ)) ^ m) (↑L * P.s)
  have e (f : ℝ → ℝ) (m : ℕ) : φ.map f ^ m = (φ ^ m).map f := by
    induction m <;> simp [*, pow_succ, mul_def, one_def]
  have c u v (m : ℕ) k : P.tr ((u * v) ^ m) k = P.tr ((v * u) ^ m) k := by
    cases m; rfl; /-> hL : φ.length * m = L  ⊢ P.tr ((u * v) ^ (n✝ + 1)) k = P.tr ((v * u) ^ (n✝ + 1)) k -/ rw [pow_succ, ← mul_assoc, mul_pow_mul, tr_comm, pow_succ', mul_assoc]
  have h1 := P.tr_chess (φ.map (· + t)) m (L := L) (by simpa)
  --> h1 : ∑' (a : Dom α) (b : Dom α) (k : ℤ), P.n (List.map (fun x => x + t) φ ^ m) (↑a) (↑b) k ^ 2 ≤ P.tr ((List.map (fun x => x + t) φ * star (List.map (fun x => x + t) φ)) ^ m) (↑L * P.s)
  have h2 := P.tr_chess (star (φ.map (· + t))) m (L := L) (by simpa [star_def])
  --> h2 : ∑' (a : Dom α) (b : Dom α) (k : ℤ), P.n (star (List.map (fun x => x + t) φ) ^ m) (↑a) (↑b) k ^ 2 ≤ P.tr ((star (List.map (fun x => x + t) φ) * star (star (List.map (fun x => x + t) φ))) ^ m) (↑L * P.s)
  rw [star_star, c] at h2
  --> h2 : … ≤ P.tr ((List.map (fun x => x + t) φ * star (List.map (fun x => x + t) φ)) ^ m) (↑L * P.s)
  nth_rw 1 [show star (φ.map (· + t)) = (star φ).map (· + -t) by simp [star_def, add_comm], h] at h2
  --> h2 : ∑' (a : Dom α) (b : Dom α) (k : ℤ), P.n (List.map (fun x => x + -t) φ ^ m) (↑a) (↑b) k ^ 2 ≤ …
  rw [← ENNReal.mul_le_mul_iff_right (a := 2) (by simp) (by simp), mul_left_comm, two_mul (P.tr ..)]
  --> ⊢ 2 * P.fro (φ ^ m) ≤ cst σ * (… + P.tr ((List.map (fun x => x + t) φ * star (List.map (fun x => x + t) φ)) ^ m) (↑L * P.s))
  grw [← add_le_add h2 h1]
  --> ⊢ 2 * P.fro (φ ^ m) ≤ cst σ * (∑' (a : Dom α) (b : Dom α) (k : ℤ), P.n (List.map (fun x => x + -t) φ ^ m) (↑a) (↑b) k ^ 2 + ∑' (a : Dom α) (b : Dom α) (k : ℤ), P.n (List.map (fun x => x + t) φ ^ m) (↑a) (↑b) k ^ 2)
  simp only [fro, ← ENNReal.tsum_add, ← ENNReal.tsum_mul_left (α := Dom α)]
  --> ⊢ ∑' (i : Dom α) (i_1 : Dom α), 2 * P.M (φ ^ m) ↑i ↑i_1 ^ 2 ≤ ∑' (i : Dom α) (i_1 : Dom α), cst σ * ∑' (a : ℤ), (P.n (List.map (fun x => x + -t) φ ^ m) (↑i) (↑i_1) a ^ 2 + P.n (List.map (fun x => x + t) φ ^ m) (↑i) (↑i_1) a ^ 2)
  gcongr ∑' (a) (b), ?_ with a b
  --> a b : Dom α
  --> ⊢ 2 * P.M (φ ^ m) ↑a ↑b ^ 2 ≤ cst σ * ∑' (a_1 : ℤ), (P.n (List.map (fun x => x + -t) φ ^ m) (↑a) (↑b) a_1 ^ 2 + P.n (List.map (fun x => x + t) φ ^ m) (↑a) (↑b) a_1 ^ 2)
  grw [M, cauchy_cosh hσ (-2 * t * (P.Q a - P.Q b + (φ ^ m).length * P.κ * χ P.s / 2))]
  --> ⊢ cst σ * ∑' (j : ℤ), ((ex ((-2 * t * (P.Q ↑a - P.Q ↑b + ↑(φ ^ m).length * P.κ * ↑(χ P.s) / 2) + σ * ↑j) / 2) * P.n (φ ^ m) (↑a) (↑b) j) ^ 2 + (ex (-(-2 * t * (P.Q ↑a - P.Q ↑b + ↑(φ ^ m).length * P.κ * ↑(χ P.s) / 2) + σ * ↑j) / 2) * P.n (φ ^ m) (↑a) (↑b) j) ^ 2) ≤ …
  simp only [e, n, N_tilt, hQ, t, Chr.χ_up]
  refine le_of_eq ?_
  congr! 7 <;> field_simp <;> ring

theorem fro_pow (k : ℕ) : P.fro (φ ^ (k + 1)) ≤ P.fro φ ^ (k + 1) := by
  induction k with
  --> ⊢ P.fro (φ ^ (0 + 1)) ≤ P.fro φ ^ (0 + 1)
  | zero => simp
  | succ k ih =>
    --> ih : P.fro (φ ^ (k + 1)) ≤ P.fro φ ^ (k + 1)  ⊢ P.fro (φ ^ (k + 1 + 1)) ≤ P.fro φ ^ (k + 1 + 1)
    grw [pow_succ, pow_succ (P.fro φ), ← ih]
    --> ⊢ P.fro (φ ^ (k + 1) * φ) ≤ P.fro (φ ^ (k + 1)) * P.fro φ
    simp only [fro, M_mul]
    --> ⊢ ∑' (a : Dom α) (b : Dom α), (∑' (c : Dom α), P.M (φ ^ (k + 1)) ↑a ↑c * P.M φ ↑c ↑b) ^ 2 ≤ (∑' (a : Dom α) (b : Dom α), P.M (φ ^ (k + 1)) ↑a ↑b ^ 2) * ∑' (a : Dom α) (b : Dom α), P.M φ ↑a ↑b ^ 2
    refine (ENNReal.tsum_le_tsum fun _ => ENNReal.tsum_le_tsum fun _ => cauchy ..).trans_eq ?_
    --> ⊢ ∑' (a : Dom α) (a_1 : Dom α), (∑' (i : Dom α), P.M (φ ^ (k + 1)) ↑a ↑i ^ 2) * ∑' (i : Dom α), P.M φ ↑i ↑a_1 ^ 2 = …
    simp only [ENNReal.tsum_mul_left, ENNReal.tsum_mul_right]
    --> ⊢ (∑' (i : Dom α) (i_1 : Dom α), P.M (φ ^ (k + 1)) ↑i ↑i_1 ^ 2) * ∑' (i : Dom α) (i_1 : Dom α), P.M φ ↑i_1 ↑i ^ 2 = (∑' (i : Dom α) (i_1 : Dom α), P.M (φ ^ (k + 1)) ↑i ↑i_1 ^ 2) * …
    exact congrArg _ ENNReal.tsum_comm

def act : List ℝ → (ℕ → α) → ℝ
  | [], _ => 0
  | f :: φ, p => P.link f (p 0) (p 1) + act φ fun i => p (i + 1)

theorem paths (G : α → α → ℝ≥0∞) : ∑' p, (if IsWalk P.s φ.length p then ex (P.act φ p) * G (p 0) (p φ.length) else 0) =
    ∑' (a) (b), P.N φ a b * G a b := by
  induction φ generalizing G with
  | nil =>
    --> ⊢ (∑' (p : ℕ → α), if IsWalk P.s [].length p then ex (P.act [] p) * G (p 0) (p [].length) else 0) = ∑' (a : α) (b : α), P.N [] a b * G a b
    rw [ENNReal.tsum_comm, ← Function.const_injective.tsum_eq fun p h => ⟨p 0, funext fun i =>
      (((ite_ne_right_iff.1 h).1 i).2 i.zero_le).symm⟩]
    --> ⊢ (∑' (c : α), if IsWalk P.s [].length (Function.const ℕ c) then ex (P.act [] (Function.const ℕ c)) * G (Function.const ℕ c 0) (Function.const ℕ c [].length) else 0) = ∑' (b : α) (a : α), P.N [] a b * G a b
    simp [IsWalk, act, N]
  | cons f φ ih =>
    --> f : ℝ
    --> ih : ∀ (G : α → α → ℝ≥0∞), (∑' (p : ℕ → α), if IsWalk P.s φ.length p then ex (P.act φ p) * G (p 0) (p φ.length) else 0) = ∑' (a : α) (b : α), P.N φ a b * G a b
    --> ⊢ (∑' (p : ℕ → α), if IsWalk P.s (f :: φ).length p then ex (P.act (f :: φ) p) * G (p 0) (p (f :: φ).length) else 0) = ∑' (a : α) (b : α), P.N (f :: φ) a b * G a b
    rw [← Equiv.tsum_eq (γ := α × (ℕ → α)) ⟨fun p i => Nat.casesOn i p.1 p.2, fun p => (p 0, fun i => p (i + 1)),
      fun _ => rfl, fun _ => by ext (_ | _) <;> rfl⟩, ENNReal.tsum_prod']
    refine tsum_congr fun a => .trans (tsum_congr fun p => ?_) ((ih fun c b => P.T f a c * G a b).trans ?_)
    --> a : α;  p : ℕ → α  ⊢ (long)
    · rw [if_congr (P := IsWalk ..) Nat.and_forall_add_one.symm rfl rfl]
      by_cases h : Adj P.s a (p 0) <;> simp [IsWalk, act, T, h, ex_add, mul_assoc, mul_left_comm]
    --> a : α
    --> ⊢ ∑' (a_1 : α) (b : α), P.N φ a_1 b * (P.T f a a_1 * G a b) = ∑' (b : α), P.N (f :: φ) a b * G a b
    · rw [ENNReal.tsum_comm]; simp only [N, ← ENNReal.tsum_mul_right]; /-> ⊢ ∑' (b : α) (a_1 : α), P.N φ a_1 b * (P.T f a a_1 * G a b) = ∑' (b : α) (i : α), P.T f a i * P.N φ i b * G a b -/ ac_rfl

theorem tr_eq {L : ℕ} {k : Tr} {E : (ℕ → α) → ℝ} (hL : φ.length = L) (h : ∀ p, p L = k +ᵥ p 0 → E p = P.act φ p) :
    P.tr φ k = PF (Walks P.s L {k}) E := by
  subst hL
  --> h : ∀ (p : ℕ → α), p φ.length = k +ᵥ p 0 → E p = P.act φ p
  --> ⊢ P.tr φ k = PF (Walks P.s φ.length {k}) E
  rw [PF, _root_.tsum_subtype _ fun p => ex (E p)]
  --> ⊢ P.tr φ k = ∑' (x : ℕ → α), (Walks P.s φ.length {k}).indicator (fun p => ex (E p)) x
  refine (tsum_dom fun a => P.N φ a (k +ᵥ a)).trans ?_
  --> ⊢ (∑' (a : α), if lev a = 0 then P.N φ a (k +ᵥ a) else 0) = …
  convert (P.paths φ fun a b => if lev a = 0 ∧ b = k +ᵥ a then 1 else 0).symm using 3 with a p
  --> a : α
  --> ⊢ (if lev a = 0 then P.N φ a (k +ᵥ a) else 0) = ∑' (b : α), P.N φ a b * if lev a = 0 ∧ b = k +ᵥ a then 1 else 0
  · split_ifs with h <;> simp [h]
  --> p : ℕ → α
  --> ⊢ (Walks P.s φ.length {k}).indicator (fun p => ex (E p)) p = if IsWalk P.s φ.length p then ex (P.act φ p) * if lev (p 0) = 0 ∧ p φ.length = k +ᵥ p 0 then 1 else 0 else 0
  · simp +contextual [Walks, Set.indicator, ite_and, h]

def chg (p : ℕ → α) (i : ℕ) : ℝ := P.Q (p i) - i * P.κ * χ P.s / 2

def H (p : ℕ → α) (f : ℝ) (k : ℕ) : ℝ := ∑ i ∈ range k, P.U (p i) + P.U (p k) / 2 - f * P.chg p k

theorem act_rep (L : ℕ) (f : ℝ) (p : ℕ → α) :
    P.act (φ ++ .replicate L f) p = P.act φ p + P.H p f (φ.length + L) - P.H p f φ.length := by
  have this φ p : P.act (φ ++ [f]) p = P.act φ p + P.link f (p φ.length) (p (φ.length + 1)) := by
    induction φ generalizing p <;> simp [*, act, add_assoc]
  induction L with
  --> ⊢ P.act (φ ++ List.replicate 0 f) p = P.act φ p + P.H p f (φ.length + 0) - P.H p f φ.length
  | zero => simp
  | succ L ih =>
    --> ih : P.act (φ ++ List.replicate L f) p = P.act φ p + P.H p f (φ.length + L) - P.H p f φ.length
    --> ⊢ P.act (φ ++ List.replicate (L + 1) f) p = P.act φ p + P.H p f (φ.length + (L + 1)) - P.H p f φ.length
    rw [List.replicate_succ', ← List.append_assoc, this, ih]
    --> ⊢ P.act φ p + P.H p f (φ.length + L) - P.H p f φ.length + P.link f (p (φ ++ List.replicate L f).length) (p ((φ ++ List.replicate L f).length + 1)) = …
    simp [H, chg, link, ← add_assoc, sum_range_succ]; ring

def free (l : ℝ) (k : ℕ) : ℝ≥0∞ := PF (Walks P.s k ∅) fun p => ∑ i ∈ range k, P.U (p i) + l * (P.chg p 0 - P.chg p k)

theorem free_eq (l : ℝ) (k : ℕ) : P.free l k = ∑' (a : Dom α) (b : Dom α), P.M (.replicate k l) a b * ex ((P.U a - P.U b) / 2) := by
  trans ∑' (a : Dom α) (b), P.N (.replicate k l) a b * ex ((P.U a - P.U b) / 2)
  swap; /-> ⊢ ∑' (a : Dom α) (b : α), P.N (List.replicate k l) (↑a) b * ex ((P.U ↑a - P.U b) / 2) = … -/ simp only [tsum_lev (α := α), hU, ENNReal.tsum_mul_right, M, n]
  --> ⊢ P.free l k = ∑' (a : Dom α) (b : α), P.N (List.replicate k l) (↑a) b * ex ((P.U ↑a - P.U b) / 2)
  rw [tsum_dom fun a => ∑' b, P.N _ a b * ex ((P.U a - P.U b) / 2), free, PF,
    _root_.tsum_subtype _ fun p => ex (∑ i ∈ range k, P.U (p i) + l * (P.chg p 0 - P.chg p k))]
  --> ⊢ ∑' (x : ℕ → α), (Walks P.s k ∅).indicator (fun p => ex (∑ i ∈ range k, P.U (p i) + l * (P.chg p 0 - P.chg p k))) x = ∑' (a : α), if lev a = 0 then ∑' (b : α), P.N (List.replicate k l) a b * ex ((P.U a - P.U b) / 2) else 0
  convert P.paths (.replicate k l) fun a b => if lev a = 0 then ex ((P.U a - P.U b) / 2) else 0 using 3 with p a
  --> p : ℕ → α
  --> ⊢ (Walks P.s k ∅).indicator … p = if IsWalk P.s (List.replicate k l).length p then ex (P.act (List.replicate k l) p) * if lev (p 0) = 0 then ex ((P.U (p 0) - P.U (p (List.replicate k l).length)) / 2) else 0 else 0
  · have := P.act_rep [] k l p
    --> this : P.act ([] ++ List.replicate k l) p = P.act [] p + P.H p l ([].length + k) - P.H p l [].length
    simp [act, H] at this
    --> this : P.act (List.replicate k l) p = ∑ x ∈ range k, P.U (p x) + P.U (p k) / 2 - l * P.chg p k - (P.U (p 0) / 2 - l * P.chg p 0)
    simp [Walks, Set.indicator, ite_and, this, ← ex_add]; /-> ⊢ (if IsWalk P.s k p then if lev (p 0) = 0 then … else 0 else 0) = if IsWalk P.s k p then if lev (p 0) = 0 then ex (∑ i ∈ range k, P.U (p i) + P.U (p k) / 2 - l * P.chg p k - (P.U (p 0) / 2 - l * P.chg p 0) + (P.U (p 0) - P.U (p k)) / 2) else 0 else 0 -/ ring_nf
  --> a : α
  --> ⊢ (if lev a = 0 then … else 0) = ∑' (b : α), P.N (List.replicate k l) a b * if lev a = 0 then ex ((P.U a - P.U b) / 2) else 0
  · split_ifs <;> simp

variable {L : ℕ} {l γ : ℝ} {C : ℝ≥0∞}

theorem growth (hL : 0 < L) (hC : C ≠ ⊤) (j : ℕ) (h : P.fro (.replicate L l) < ex (γ * (2 * L))) :
    ∃ k ≥ j, C * P.free l k < ex (γ * k) := by
  have := ENNReal.Tendsto.const_mul (a := C * ∑' (a : Dom α) (b : Dom α), ex ((P.U a - P.U b) / 2))
    (ENNReal.tendsto_pow_atTop_nhds_zero_of_lt_one (ENNReal.div_lt_of_lt_mul (h.trans_eq (one_mul _).symm)))
    (by simp [ENNReal.mul_eq_top, hC])
  --> this : Tendsto (fun b => (C * ∑' (a : Dom α) (b : Dom α), ex ((P.U ↑a - P.U ↑b) / 2)) * (P.fro (List.replicate L l) / ex (γ * (2 * ↑L))) ^ b) atTop (nhds ((C * ∑' (a : Dom α) (b : Dom α), ex ((P.U ↑a - P.U ↑b) / 2)) * 0))
  obtain ⟨k, h1, h2⟩ := ((this.eventually_lt_const (u := 1) (by simp)).and (eventually_gt_atTop j)).exists
  --> k : ℕ
  --> h1 : (C * ∑' (a : Dom α) (b : Dom α), ex ((P.U ↑a - P.U ↑b) / 2)) * (P.fro (List.replicate L l) / ex (γ * (2 * ↑L))) ^ k < 1
  --> h2 : j < k
  refine ⟨L * (k * 2), by nlinarith, ?_⟩
  --> ⊢ C * P.free l (L * (k * 2)) < ex (γ * ↑(L * (k * 2)))
  have (a b : Dom α) : P.M (.replicate (L * (k * 2)) l) a b ≤ P.fro (.replicate L l) ^ k := by
    rw [← ENNReal.pow_le_pow_left_iff two_ne_zero, ← pow_mul, ← rep_pow, show k * 2 = k * 2 - 1 + 1 by omega]
    --> ⊢ P.M (List.replicate L l ^ (k * 2 - 1 + 1)) ↑a ↑b ^ 2 ≤ P.fro (List.replicate L l) ^ (k * 2 - 1 + 1)
    grw [← fro_pow, fro, ← ENNReal.le_tsum a, ← ENNReal.le_tsum b]
  rw [div_eq_mul_inv, mul_pow, ← ENNReal.inv_pow, ← mul_assoc, ← div_eq_mul_inv, ex_pow,
    ENNReal.div_lt_iff (by simp) (by simp)] at h1
  --> h1 : … * P.fro (List.replicate L l) ^ k < 1 * ex (↑k * (γ * (2 * ↑L)))
  refine lt_of_le_of_lt ?_ (h1.trans_eq (by push_cast; /-> ⊢ 1 * ex (↑k * (γ * (2 * ↑L))) = ex (γ * (↑L * (↑k * 2))) -/ ring_nf))
  --> ⊢ C * P.free l (L * (k * 2)) ≤ (C * ∑' (a : Dom α) (b : Dom α), ex ((P.U ↑a - P.U ↑b) / 2)) * P.fro (List.replicate L l) ^ k
  simp only [free_eq, mul_assoc, ← ENNReal.tsum_mul_right, mul_comm (P.M ..)]
  --> ⊢ C * ∑' (a : Dom α) (b : Dom α), ex ((P.U ↑a - P.U ↑b) / 2) * P.M (List.replicate (L * (k * 2)) l) ↑a ↑b ≤ C * ∑' (i : Dom α) (i_1 : Dom α), ex ((P.U ↑i - P.U ↑i_1) / 2) * P.fro (List.replicate L l) ^ k
  gcongr; /-> a b : Dom α  ⊢ P.M (List.replicate (L * (k * 2)) l) ↑a ↑b ≤ P.fro (List.replicate L l) ^ k -/ apply this

theorem fold_crude (hL : 0 < L) (hC : C ≠ ⊤) (j : ℕ) (h : #(Icc 0 (L * χ P.s)) * PF (Walks P.s (2 * L) {L * P.s})
    (fun p => ∑ i ∈ range (2 * L), (P.U (p i) + l * kink L i * P.chg p i)) < ex (γ * (2 * L))) :
    ∃ k ≥ j, C * P.free l k < ex (γ * k) := by
  refine P.growth hL hC j ((P.fro_crude _).trans_lt (lt_of_eq_of_lt ?_ h))
  --> ⊢ ↑(#(Icc 0 (↑(List.replicate L l).length * χ P.s))) * P.tr (List.replicate L l * star (List.replicate L l)) (↑(List.replicate L l).length * P.s) = ↑(#(Icc 0 (↑L * χ P.s))) * PF (Walks P.s (2 * L) {↑L * P.s}) fun p => ∑ i ∈ range (2 * L), (P.U (p i) + l * ↑(kink L ↑i) * P.chg p i)
  rw [List.length_replicate]
  --> ⊢ ↑(#(Icc 0 (↑L * χ P.s))) * P.tr … (↑L * P.s) = …
  refine congrArg _ (P.tr_eq _ (by simp [mul_def, star_def, two_mul]) fun p e => ?_)
  --> p : ℕ → α;  e : p (2 * L) = ↑L * P.s +ᵥ p 0
  --> ⊢ … = P.act (List.replicate L l * star (List.replicate L l)) p
  have h1 := sum_kink hL 1 (P.chg p)
  --> h1 : ∑ x ∈ range (2 * L * 1), ↑(kink L ↑x) * P.chg p x = ∑ j ∈ range 1, 2 * (P.chg p (2 * L * j) - P.chg p (2 * L * j + L))
  have h2 := P.act_rep [] L l p
  --> h2 : P.act ([] ++ List.replicate L l) p = P.act [] p + P.H p l ([].length + L) - P.H p l [].length
  simp [act] at h1 h2
  --> h1 : ∑ x ∈ range (2 * L), ↑(kink L ↑x) * P.chg p x = 2 * (P.chg p 0 - P.chg p L)
  --> h2 : P.act (List.replicate L l) p = P.H p l L - P.H p l 0
  simp [mul_def, star_def, act_rep, h2, sum_add_distrib, mul_assoc, ← mul_sum, h1]
  --> ⊢ ∑ x ∈ range (2 * L), P.U (p x) + l * (2 * (P.chg p 0 - P.chg p L)) = P.H p l L - P.H p l 0 + P.H p (-l) (L + L) - P.H p (-l) L
  simp [H, chg, ← two_mul, e]; ring

theorem fold_sharp {σ : ℝ} {m : ℕ} (hσ : 0 < σ) (hκ : P.κ ≠ 0) (hL : 0 < L) (hm : 0 < m) (hC : C ≠ ⊤) (j : ℕ)
    (h : cst σ * PF (Walks P.s (4 * L * m) {↑(2 * L * m) * P.s}) (fun p => ∑ i ∈ range (4 * L * m),
      (P.U (p i) + (l * kink L i + σ / 2 / P.κ * kink (2 * L) i) * P.chg p i)) < ex (γ * (4 * L * m))) :
    ∃ k ≥ j, C * P.free l k < ex (γ * k) := by
  refine P.growth (L := L * (m + m)) (by positivity) hC j (lt_of_le_of_lt ?_ (h.trans_eq (by push_cast; /-> ⊢ ex (γ * (4 * ↑L * ↑m)) = ex (γ * (2 * (↑L * (↑m + ↑m)))) -/ ring_nf)))
  --> ⊢ P.fro (List.replicate (L * (m + m)) l) ≤ cst σ * PF (Walks P.s (4 * L * m) {↑(2 * L * m) * P.s}) fun p => ∑ i ∈ range (4 * L * m), (P.U (p i) + (l * ↑(kink L ↑i) + σ / 2 / P.κ * ↑(kink (2 * L) ↑i)) * P.chg p i)
  grw [← rep_pow, fro_chess, P.fro_sharp _ hσ hκ (by simp) m (L := 2 * L * m) (by simp [mul_def, star_def, two_mul])]
  --> ⊢ cst σ * P.tr ((List.map (fun x => x + σ / 2 / P.κ) (List.replicate L l * star (List.replicate L l)) * star (List.map (fun x => x + σ / 2 / P.κ) (List.replicate L l * star (List.replicate L l)))) ^ m) (↑(2 * L * m) * P.s) ≤ …
  generalize σ / 2 / P.κ = t
  --> t : ℝ
  --> ⊢ cst σ * P.tr ((List.map (fun x => x + t) … * star (List.map (fun x => x + t) …)) ^ m) (↑(2 * L * m) * P.s) ≤ cst σ * PF … fun p => ∑ i ∈ range (4 * L * m), (P.U (p i) + (l * ↑(kink L ↑i) + t * ↑(kink (2 * L) ↑i)) * P.chg p i)
  generalize hW : List.map (· + t) _ * _ = W
  --> W : List ℝ
  --> hW : List.map (fun x => x + t) (List.replicate L l * star (List.replicate L l)) * star (List.map (fun x => x + t) (List.replicate L l * star (List.replicate L l))) = W
  --> ⊢ cst σ * P.tr (W ^ m) (↑(2 * L * m) * P.s) ≤ …
  simp [mul_def, star_def] at hW
  --> hW : List.replicate L (l + t) ++ (List.replicate L (-l + t) ++ (List.replicate L (-t + l) ++ List.replicate L (-t + -l))) = W
  have len (m : ℕ) : (W ^ m).length = 4 * L * m := by
    induction m with
    --> hm : 0 < m
    --> h : (cst σ * PF (Walks P.s (4 * L * m) {↑(2 * L * m) * P.s}) fun p => ∑ i ∈ range (4 * L * m), …) < ex (γ * (4 * ↑L * ↑m))
    --> ⊢ (W ^ 0).length = 4 * L * 0
    | zero => rfl
    --> ih : (W ^ m).length = 4 * L * m  ⊢ (W ^ (m + 1)).length = 4 * L * (m + 1)
    | succ m ih => rw [pow_succ, mul_def, List.length_append, ih, ← hW]; simp; /-> ⊢ 4 * L * m + (L + (L + (L + L))) = 4 * L * (m + 1) -/ ring
  refine (congrArg _ (P.tr_eq _ (len m) fun p e => ?_)).le
  --> p : ℕ → α;  e : p (4 * L * m) = ↑(2 * L * m) * P.s +ᵥ p 0  ⊢ … = P.act (W ^ m) p
  have (m : ℕ) : P.act (W ^ m) p = l * ∑ i ∈ range (2 * L * (2 * m)), kink L i * P.chg p i +
      t * ∑ i ∈ range (2 * (2 * L) * m), kink (2 * L) i * P.chg p i + P.H p (-l - t) (4 * L * m) - P.H p (-l - t) 0 := by
    rw [sum_kink hL, sum_kink (by omega)]
    --> ⊢ P.act (W ^ m) p = l * ∑ j ∈ range (2 * m), 2 * (P.chg p (2 * L * j) - P.chg p (2 * L * j + L)) + t * ∑ j ∈ range m, 2 * (P.chg p (2 * (2 * L) * j) - P.chg p (2 * (2 * L) * j + 2 * L)) + P.H p (-l - t) (4 * L * m) - P.H p (-l - t) 0
    induction m with
    --> hm : 0 < m
    --> h : (cst σ * PF (Walks P.s (4 * L * m) {↑(2 * L * m) * P.s}) fun p => ∑ i ∈ range (4 * L * m), …) < ex (γ * (4 * ↑L * ↑m))
    --> e : p (4 * L * m) = ↑(2 * L * m) * P.s +ᵥ p 0
    --> ⊢ P.act (W ^ 0) p = l * ∑ j ∈ range (2 * 0), … + t * ∑ j ∈ range 0, … + P.H p (-l - t) (4 * L * 0) - P.H p (-l - t) 0
    | zero => simp [one_def, act]
    | succ m ih =>
      --> ih : P.act (W ^ m) p = l * ∑ j ∈ range (2 * m), 2 * (P.chg p (2 * L * j) - P.chg p (2 * L * j + L)) + t * ∑ j ∈ range m, 2 * (P.chg p (2 * (2 * L) * j) - P.chg p (2 * (2 * L) * j + 2 * L)) + P.H p (-l - t) (4 * L * m) - P.H p (-l - t) 0
      --> ⊢ P.act (W ^ (m + 1)) p = l * ∑ j ∈ range (2 * (m + 1)), … + t * ∑ j ∈ range (m + 1), … + P.H p (-l - t) (4 * L * (m + 1)) - P.H p (-l - t) 0
      rw [show W ^ (m + 1) = W ^ m ++ _ from congrArg _ hW.symm]
      --> ⊢ P.act (W ^ m ++ (List.replicate L (l + t) ++ (List.replicate L (-l + t) ++ (List.replicate L (-t + l) ++ List.replicate L (-t + -l))))) p = …
      simp only [← List.append_assoc, act_rep, ih, List.length_append, len, List.length_replicate, mul_add_one 2,
        sum_range_succ, H]
      ring_nf
  rw [this, show 2 * L * (2 * m) = 4 * L * m by ring, show 2 * (2 * L) = 4 * L by ring]
  --> ⊢ … = l * ∑ i ∈ range (4 * L * m), ↑(kink L ↑i) * P.chg p i + t * ∑ i ∈ range (4 * L * m), ↑(kink (2 * L) ↑i) * P.chg p i + P.H p (-l - t) (4 * L * m) - P.H p (-l - t) 0
  simp only [add_mul, sum_add_distrib, mul_assoc (G := ℝ), ← mul_sum, H]
  --> ⊢ ∑ x ∈ range (4 * L * m), P.U (p x) + (… + …) = l * ∑ i ∈ range (4 * L * m), ↑(kink L ↑i) * P.chg p i + t * ∑ i ∈ range (4 * L * m), ↑(kink (2 * L) ↑i) * P.chg p i + (∑ x ∈ range (4 * L * m), P.U (p x) + P.U (p (4 * L * m)) / 2 - (-l - t) * P.chg p (4 * L * m)) - (∑ x ∈ range 0, P.U (p x) + P.U (p 0) / 2 - (-l - t) * P.chg p 0)
  rw [show P.chg p (4 * L * m) = P.chg p 0 by simp only [chg, e, hQ, χ_mul]; push_cast; ring, e, hU]; /-> ⊢ … = … + (∑ x ∈ range (4 * L * m), P.U (p x) + P.U (p 0) / 2 - (-l - t) * P.chg p 0) - … -/ ring

end Par
end
end SP.Tube

end

section -- Tube.Lane


/-! The lane direction: cover doubling, concatenation, and the comparison with `Press`.
`p l x y` is the value of a surface at `(x + l, l, y, 0)`, with `x` and `y` clamped to the cross-section. -/

namespace SP.Tube
open Finset
open scoped ENNReal
noncomputable section

abbrev Cfg := ℤ → ℕ → ℕ → ℤ

theorem ex_btwn {a b : ℝ≥0∞} (h : a < b) : ∃ t, a < ex t ∧ ex t < b := by
  obtain ⟨r, -, h⟩ := ENNReal.lt_iff_exists_real_btwn.1 h
  --> r : ℝ;  h : a < ENNReal.ofReal r ∧ ENNReal.ofReal r < b
  exact ⟨r.log, by rwa [ex, Real.exp_log (ENNReal.ofReal_pos.1 h.1.pos)]⟩

structure Sec where
  (X Y : ℕ)
  (l₁ l₃ c : ℝ)

namespace Sec
variable (S : Sec) {p q : Cfg} {N V N' V' w v : ℕ}

def Ok (p : Cfg) : Prop := ∀ l x y, p l x y ≤ p l (x + 1) y ∧ p l (x + 1) y ≤ p (l + 1) x y ∧ p l x y ≤ p l x (y + 1) ∧
  p (l + 1) x (y + 1) ≤ p l x y + 1 ∧ p l (min x S.X) y = p l x y ∧ p l x (min y S.Y) = p l x y

def En (N : ℕ) (p : Cfg) : ℝ := ∑ l ∈ range N, ∑ x ∈ range S.X, ∑ y ∈ range S.Y,
  (S.l₁ * (p l x y - p l (x + 1) y) + S.l₃ * (p l x y - p l x (y + 1)) - S.c)

def Per (N V : ℕ) : Set Cfg := {p | S.Ok p ∧ p 0 0 0 = 0 ∧ ∀ l x y, p (l + N) x y = p l x y + V}
def Fix (N V : ℕ) : Set Cfg := {p | S.Ok p ∧ (∀ l x y, l ≤ 0 → p l x y = 0) ∧ ∀ (l : ℤ) x y, N ≤ l → p l x y = V}
def Zp (N V : ℕ) : ℝ≥0∞ := PF (S.Per N V) (S.En N)
def Zf (N V : ℕ) : ℝ≥0∞ := PF (S.Fix N V) (S.En N)

variable {S}

theorem Ok.sup (h : S.Ok p) (k : S.Ok q) : S.Ok (p ⊔ q) := fun l x y => by
  --> ⊢ (p ⊔ q) l x y ≤ (p ⊔ q) l (x + 1) y ∧ (p ⊔ q) l (x + 1) y ≤ (p ⊔ q) (l + 1) x y ∧ (p ⊔ q) l x y ≤ (p ⊔ q) l x (y + 1) ∧ (p ⊔ q) (l + 1) x (y + 1) ≤ (p ⊔ q) l x y + 1 ∧ (p ⊔ q) l (min x S.X) y = (p ⊔ q) l x y ∧ (p ⊔ q) l x (min y S.Y) = (p ⊔ q) l x y
  simp only [Pi.sup_apply, ← max_add_add_right, max_le_max, h l x y, k l x y, and_self]

theorem Ok.inf (h : S.Ok p) (k : S.Ok q) : S.Ok (p ⊓ q) := fun l x y => by
  --> ⊢ (p ⊓ q) l x y ≤ (p ⊓ q) l (x + 1) y ∧ (p ⊓ q) l (x + 1) y ≤ (p ⊓ q) (l + 1) x y ∧ (p ⊓ q) l x y ≤ (p ⊓ q) l x (y + 1) ∧ (p ⊓ q) (l + 1) x (y + 1) ≤ (p ⊓ q) l x y + 1 ∧ (p ⊓ q) l (min x S.X) y = (p ⊓ q) l x y ∧ (p ⊓ q) l x (min y S.Y) = (p ⊓ q) l x y
  simp only [Pi.inf_apply, ← min_add_add_right, min_le_min, h l x y, k l x y, and_self]

theorem Ok.shift (h : S.Ok p) (i j : ℤ) : S.Ok fun l x y => p (l + i) x y - j := fun l x y => by
  have := h (l + i) x y; simp only [add_right_comm l 1]; omega

theorem Ok.mono (h : S.Ok p) (x y) : Monotone (p · x y) :=
  monotone_int_of_le_succ fun l => (h l x y).1.trans (h l x y).2.1

theorem Ok.const (c : ℤ) : S.Ok fun _ _ _ => c := by simp [Ok]
theorem Ok.lane : S.Ok fun l _ _ => l := by simp [Ok]

theorem double : S.Zp (N + N) (V + V) ≤ (∑ _ ∈ Icc (-V : ℤ) V, S.Zp N V) ^ 2 := by
  let τ (p : Cfg) : Cfg := fun l x y => p (l + N) x y - V
  let key (p q : Cfg) l x y := s(p l x y, q l x y)
  let nrm (p : Cfg) : ℤ × Cfg := (p 0 0 0, fun l x y => p l x y - p 0 0 0)
  have inj : nrm.Injective := Function.LeftInverse.injective (g := fun q l x y => q.2 l x y + q.1) fun _ => by simp [nrm]
  have tt {p} (h : p ∈ S.Per (N + N) (V + V)) : τ (τ p) = p := by
    ext l x y; have := h.2.2 l x y; simp [τ, add_assoc] at this ⊢; /-> l : ℤ;  x y : ℕ;  this : p (l + (↑N + ↑N)) x y = p l x y + (↑V + ↑V)  ⊢ p (l + (↑N + ↑N)) x y - ↑V - ↑V = p l x y -/ omega
  have rg {p} (h : p ∈ S.Per (N + N) (V + V)) : p 0 0 0 ∈ Icc (-V : ℤ) V ∧ τ p 0 0 0 ∈ Icc (-V : ℤ) V := by
    have a := h.1.mono 0 0 N.cast_nonneg; have b := h.1.mono 0 0 (Nat.cast_le.2 (N.le_add_right N)); have c := h.2.2 0 0 0
    --> a : (fun x => p x 0 0) 0 ≤ (fun x => p x 0 0) ↑N
    --> b : (fun x => p x 0 0) ↑N ≤ (fun x => p x 0 0) ↑(N + N)
    --> c : p (0 + ↑(N + N)) 0 0 = p 0 0 0 + ↑(V + V)
    simp [τ, h.2.1] at a b c ⊢; /-> a : 0 ≤ p (↑N) 0 0;  b : p (↑N) 0 0 ≤ p (↑N + ↑N) 0 0;  c : p (↑N + ↑N) 0 0 = ↑V + ↑V  ⊢ 0 ≤ p (↑N) 0 0 ∧ p (↑N) 0 0 ≤ ↑V + ↑V -/ omega
  have mem {p q} (a : S.Ok p) (b : τ (τ p) = p) (c : p 0 0 0 ∈ Icc (-V : ℤ) V ∧ τ p 0 0 0 ∈ Icc (-V : ℤ) V)
      (h : q ∈ S.Per (N + N) (V + V)) :
      nrm (p ⊓ q ⊔ τ p ⊓ τ q) ∈ {r : ℤ × Cfg | r.1 ∈ Icc (-V : ℤ) V ∧ r.2 ∈ S.Per N V} := by
    refine ⟨?_, by simpa only [add_zero] using ((a.inf h.1).sup ((a.shift N V).inf (h.1.shift N V))).shift 0 _,
      sub_self _, fun l x y => ?_⟩
    --> ⊢ (nrm (p ⊓ q ⊔ τ p ⊓ τ q)).1 ∈ Icc (-↑V) ↑V
    · exact max_rec' (· ∈ _) (min_rec' _ c.1 (rg h).1) (min_rec' _ c.2 (rg h).2)
    --> l : ℤ;  x y : ℕ  ⊢ (nrm (p ⊓ q ⊔ τ p ⊓ τ q)).2 (l + ↑N) x y = (nrm (p ⊓ q ⊔ τ p ⊓ τ q)).2 l x y + ↑V
    · have (p : Cfg) : p (l + N) x y = τ p l x y + V := by simp [τ]
      simp [nrm, this p, this q, this (τ _), b, tt h, min_add_add_right, max_add_add_right, max_comm, sub_add_eq_add_sub]
  let sel := Function.invFunOn (fun p => key p (τ p)) (S.Per (N + N) (V + V))
  let mix (p q : Cfg) k := p ⊓ sel k ⊔ q ⊓ τ (sel k)
  have spec {p} (h : p ∈ S.Per (N + N) (V + V)) := Function.invFunOn_pos (f := fun p => key p (τ p)) ⟨p, h, rfl⟩
  --> spec : ∀ {p : Cfg}, p ∈ S.Per (N + N) (V + V) → Function.invFunOn (fun p => key p (τ p)) (S.Per (N + N) (V + V)) (key p (τ p)) ∈ S.Per (N + N) (V + V) ∧ key (Function.invFunOn (fun p => key p (τ p)) (S.Per (N + N) (V + V)) (key p (τ p))) (τ (Function.invFunOn (fun p => key p (τ p)) (S.Per (N + N) (V + V)) (key p (τ p)))) = key p (τ p)
  have inv {p q k} (h : key (sel k) (τ (sel k)) = key p q) :
      key (mix p q k) (mix q p k) = key p q ∧ mix (mix p q k) (mix q p k) k = p := by
    simp only [funext_iff, ← forall_and, key, mix, Pi.sup_apply, Pi.inf_apply, Sym2.eq_iff] at h ⊢
    --> h : ∀ (x : ℤ) (x_1 x_2 : ℕ), sel k x x_1 x_2 = p x x_1 x_2 ∧ τ (sel k) x x_1 x_2 = q x x_1 x_2 ∨ sel k x x_1 x_2 = q x x_1 x_2 ∧ τ (sel k) x x_1 x_2 = p x x_1 x_2
    --> ⊢ (long)
    intro l x y
    --> l : ℤ;  x y : ℕ  ⊢ (long)
    rcases h l x y with a | a <;> rcases le_total (p l x y) (q l x y) with b | b <;> simp [a.1, a.2, b]
  simp only [sq, Zp, PF_sum, PF_mul]
  --> ⊢ PF (S.Per (N + N) (V + V)) (S.En (N + N)) ≤ PF ({p | p.1 ∈ Icc (-↑V) ↑V ∧ p.2 ∈ S.Per N V} ×ˢ {p | p.1 ∈ Icc (-↑V) ↑V ∧ p.2 ∈ S.Per N V}) fun p => S.En N p.1.2 + S.En N p.2.2
  refine PF_inj (fun p => (nrm (mix p (τ p) (key p (τ p))), nrm (mix (τ p) p (key p (τ p)))))
    (fun p h => ⟨⟨mem h.1 (tt h) (rg h) (spec h).1, ?_⟩, ?_⟩) fun p h q k e => ?_
  --> p : Cfg;  h : p ∈ S.Per (N + N) (V + V)
  --> ⊢ (nrm (mix p (τ p) (key p (τ p))), nrm (mix (τ p) p (key p (τ p)))).2 ∈ …
  · simpa only [tt h] using mem (p := τ p) (h.1.shift N V) (by rw [tt h]) (by rw [tt h]; exact (rg h).symm) (spec h).1
  --> p : Cfg;  h : p ∈ S.Per (N + N) (V + V)
  --> ⊢ S.En (N + N) p ≤ S.En N (nrm (mix p (τ p) (key p (τ p))), nrm (mix (τ p) p (key p (τ p)))).1.2 + S.En N (nrm (mix p (τ p) (key p (τ p))), nrm (mix (τ p) p (key p (τ p)))).2.2
  · have this l x y := congrArg (Sym2.lift ⟨fun a b : ℤ => (a + b : ℝ), fun _ _ => add_comm ..⟩)
      (congrFun₃ (inv (spec h).2).1 l x y)
    --> this : ∀ (l : ℤ) (x y : ℕ), Sym2.lift ⟨fun a b => ↑a + ↑b, ⋯⟩ (key (mix p (τ p) (key p (τ p))) (mix (τ p) p (key p (τ p))) l x y) = Sym2.lift ⟨fun a b => ↑a + ↑b, ⋯⟩ (key p (τ p) l x y)
    generalize mix p (τ p) _ = a, mix (τ p) p _ = b at this ⊢
    --> a b : Cfg;  this : ∀ (l : ℤ) (x y : ℕ), Sym2.lift ⟨fun a b => ↑a + ↑b, ⋯⟩ (key a b l x y) = …
    --> ⊢ S.En (N + N) p ≤ S.En N (nrm a, nrm b).1.2 + S.En N (nrm a, nrm b).2.2
    simp only [key, Sym2.lift_mk, ← eq_sub_iff_add_eq] at this
    --> this : ∀ (l : ℤ) (x y : ℕ), ↑(a l x y) = ↑(p l x y) + ↑(τ p l x y) - ↑(b l x y)
    simp only [En, sum_range_add, ← sum_add_distrib, nrm, Int.cast_sub, this, τ, add_comm N, Nat.cast_add]
    gcongr ∑ _ ∈ _, ∑ _ ∈ _, ∑ _ ∈ _, ?_; /-> a✝² : x✝² ∈ range N;  a✝¹ : x✝¹ ∈ range S.X;  a✝ : x✝ ∈ range S.Y  ⊢ (long) -/ linarith
  --> p : Cfg;  h : p ∈ S.Per (N + N) (V + V);  q : Cfg;  k : q ∈ S.Per (N + N) (V + V)
  --> e : (fun p => (nrm (mix p (τ p) (key p (τ p))), nrm (mix (τ p) p (key p (τ p))))) p = (fun p => (nrm (mix p (τ p) (key p (τ p))), nrm (mix (τ p) p (key p (τ p))))) q
  --> ⊢ p = q
  · simp only [Prod.mk.injEq, inj.eq_iff] at e
    --> e : mix p (τ p) (key p (τ p)) = mix q (τ q) (key q (τ q)) ∧ mix (τ p) p (key p (τ p)) = mix (τ q) q (key q (τ q))
    have a := inv (spec h).2; have b := inv (spec k).2
    --> a : key (mix p (τ p) (key p (τ p))) (mix (τ p) p (key p (τ p))) = key p (τ p) ∧ mix (mix p (τ p) (key p (τ p))) (mix (τ p) p (key p (τ p))) (key p (τ p)) = p
    --> b : key (mix q (τ q) (key q (τ q))) (mix (τ q) q (key q (τ q))) = key q (τ q) ∧ mix (mix q (τ q) (key q (τ q))) (mix (τ q) q (key q (τ q))) (key q (τ q)) = q
    simp only [e.1, e.2, b.1] at a
    --> a : key q (τ q) = key p (τ p) ∧ mix (mix q (τ q) (key q (τ q))) (mix (τ q) q (key q (τ q))) (key p (τ p)) = p
    rw [← a.2, ← a.1, b.2]

theorem Zp_le (hv : 0 < v) (h : (6 * v) ^ 2 * S.Zp w v ≤ 1) (j : ℕ) : S.Zp (2 ^ j * w) (2 ^ j * v) ≤ 1 := by
  induction j generalizing w v with
  --> ⊢ S.Zp (2 ^ 0 * w) (2 ^ 0 * v) ≤ 1
  | zero => simpa using (le_mul_of_one_le_left' (by norm_cast; nlinarith)).trans h
  | succ j ih =>
    --> ih : ∀ {w v : ℕ}, 0 < v → (6 * ↑v) ^ 2 * S.Zp w v ≤ 1 → S.Zp (2 ^ j * w) (2 ^ j * v) ≤ 1
    --> ⊢ S.Zp (2 ^ (j + 1) * w) (2 ^ (j + 1) * v) ≤ 1
    simp only [pow_succ, mul_assoc, two_mul]
    --> ⊢ S.Zp (2 ^ j * (w + w)) (2 ^ j * (v + v)) ≤ 1
    refine ih (by omega) (le_trans ?_ (pow_le_one' h 2))
    --> ⊢ (6 * ↑(v + v)) ^ 2 * S.Zp (w + w) (v + v) ≤ ((6 * ↑v) ^ 2 * S.Zp w v) ^ 2
    grw [double, sum_const, nsmul_eq_mul, show #(Icc (-v : ℤ) v) ≤ 3 * v by simp; /-> ⊢ ↑v + 1 + ↑v ≤ 3 * ↑v -/ omega]
    --> ⊢ (6 * ↑(v + v)) ^ 2 * (↑(3 * v) * S.Zp w v) ^ 2 ≤ ((6 * ↑v) ^ 2 * S.Zp w v) ^ 2
    apply le_of_eq; push_cast; /-> ⊢ (6 * (↑v + ↑v)) ^ 2 * (3 * ↑v * S.Zp w v) ^ 2 = ((6 * ↑v) ^ 2 * S.Zp w v) ^ 2 -/ ring

theorem Zf_le (hN : 0 < N) : S.Zf N V ≤ S.Zp N V := by
  have e {l : ℤ} (a : 0 ≤ l) (b : l < N) := And.intro (Int.emod_eq_of_lt a b) (Int.ediv_eq_zero_of_lt a b)
  --> e : ∀ {l : ℤ}, 0 ≤ l → l < ↑N → l % ↑N = l ∧ l / ↑N = 0
  have hN : (0 : ℤ) < N := by omega
  refine PF_inj (fun p l x y => p (l % N) x y + l / N * V) (fun p ⟨a, b, c⟩ => ⟨⟨fun l x y => ?_, by simp [b],
    by simp [Int.add_ediv_of_dvd_right, Int.ediv_self hN.ne', add_mul, add_assoc]⟩,
    sum_le_sum fun l h => by simp only [@e l (by simp) (by simpa using h), zero_mul, add_zero, le_rfl]⟩)
    fun p h q k f => ?_
  --> p : Cfg;  x✝ : p ∈ S.Fix N V;  a : S.Ok p;  b : ∀ (l : ℤ) (x y : ℕ), l ≤ 0 → p l x y = 0
  --> c : ∀ (l : ℤ) (x y : ℕ), ↑N ≤ l → p l x y = ↑V;  l : ℤ;  x y : ℕ  ⊢ (long)
  · have u (l r q) := @Int.ediv_emod_unique l N r q hN
    --> u : ∀ (l r q : ℤ), l / ↑N = q ∧ l % ↑N = r ↔ r + ↑N * q = l ∧ 0 ≤ r ∧ r < ↑N  ⊢ (long)
    have := (u l _ _).1 ⟨rfl, rfl⟩
    --> this : l % ↑N + ↑N * (l / ↑N) = l ∧ 0 ≤ l % ↑N ∧ l % ↑N < ↑N  ⊢ (long)
    have this x y : p ((l + 1) % N) x y + (l + 1) / N * V = p (l % N + 1) x y + l / N * V := by
      by_cases h : l % N + 1 = N
      --> h : l % ↑N + 1 = ↑N
      · simp [(u (l + 1) 0 (l / N + 1)).2 (by rw [mul_add]; omega), h, b, c]; /-> ⊢ (l / ↑N + 1) * ↑V = ↑V + l / ↑N * ↑V -/ ring
      --> h : ¬l % ↑N + 1 = ↑N
      · simp only [(u (l + 1) (l % N + 1) (l / N)).2 (by omega)]
    simp only [this]; have := a (l % N) x y; /-> this : p (l % ↑N) x y ≤ p (l % ↑N) (x + 1) y ∧ p (l % ↑N) (x + 1) y ≤ p (l % ↑N + 1) x y ∧ p (l % ↑N) x y ≤ p (l % ↑N) x (y + 1) ∧ p (l % ↑N + 1) x (y + 1) ≤ p (l % ↑N) x y + 1 ∧ p (l % ↑N) (min x S.X) y = p (l % ↑N) x y ∧ p (l % ↑N) x (min y S.Y) = p (l % ↑N) x y  ⊢ (long) -/ omega
  --> p : Cfg;  h : p ∈ S.Fix N V;  q : Cfg;  k : q ∈ S.Fix N V
  --> f : (fun p l x y => p (l % ↑N) x y + l / ↑N * ↑V) p = (fun p l x y => p (l % ↑N) x y + l / ↑N * ↑V) q
  --> ⊢ p = q
  · ext l x y
    --> l : ℤ;  x y : ℕ  ⊢ p l x y = q l x y
    by_cases a : l ≤ 0; /-> a : l ≤ 0 -/ rw [h.2.1 _ _ _ a, k.2.1 _ _ _ a]
    --> a : ¬l ≤ 0
    by_cases b : N ≤ l; /-> b : ↑N ≤ l -/ rw [h.2.2 _ _ _ b, k.2.2 _ _ _ b]
    --> b : ¬↑N ≤ l
    simpa [@e l (by omega) (by omega)] using congrFun₃ f l x y

theorem Zf_add {s t : ℝ} (h : ex s ≤ S.Zf N V) (k : ex t ≤ S.Zf N' V') : ex (s + t) ≤ S.Zf (N + N') (V + V') := by
  grw [ex_add, h, k, Zf, Zf, PF_mul]
  --> ⊢ (PF (S.Fix N V ×ˢ S.Fix N' V') fun p => S.En N p.1 + S.En N' p.2) ≤ S.Zf (N + N') (V + V')
  refine PF_inj (fun p l x y => p.1 l x y + p.2 (l - N) x y) (fun p ⟨⟨a, b, c⟩, d, e, f⟩ =>
    ⟨⟨fun l x y => ?_, by grind, by grind⟩, ?_⟩) fun p ⟨⟨_, a, b⟩, _, c, _⟩ q ⟨⟨_, d, e⟩, _, f, _⟩ g => ?_
  --> p : Cfg × Cfg;  x✝ : p ∈ S.Fix N V ×ˢ S.Fix N' V';  a : S.Ok p.1
  --> b : ∀ (l : ℤ) (x y : ℕ), l ≤ 0 → p.1 l x y = 0;  c : ∀ (l : ℤ) (x y : ℕ), ↑N ≤ l → p.1 l x y = ↑V
  --> d : S.Ok p.2;  e : ∀ (l : ℤ) (x y : ℕ), l ≤ 0 → p.2 l x y = 0
  --> f : ∀ (l : ℤ) (x y : ℕ), ↑N' ≤ l → p.2 l x y = ↑V';  l : ℤ;  x y : ℕ  ⊢ (long)
  · by_cases l < N
    --> h✝ : l < ↑N  ⊢ (long)
    · simp (disch := omega) [e, a l x y]
    --> h✝ : ¬l < ↑N  ⊢ (long)
    · simp (disch := omega) [c, add_sub_right_comm l, add_assoc, d (l - N) x y]
  --> p : Cfg × Cfg;  x✝ : p ∈ S.Fix N V ×ˢ S.Fix N' V';  a : S.Ok p.1
  --> b : ∀ (l : ℤ) (x y : ℕ), l ≤ 0 → p.1 l x y = 0;  c : ∀ (l : ℤ) (x y : ℕ), ↑N ≤ l → p.1 l x y = ↑V
  --> d : S.Ok p.2;  e : ∀ (l : ℤ) (x y : ℕ), l ≤ 0 → p.2 l x y = 0
  --> f : ∀ (l : ℤ) (x y : ℕ), ↑N' ≤ l → p.2 l x y = ↑V'
  --> ⊢ S.En N p.1 + S.En N' p.2 ≤ S.En (N + N') fun l x y => p.1 l x y + p.2 (l - ↑N) x y
  · simp only [En, sum_range_add]
    gcongr 2 with l h <;> simp (disch := grind) [c, e]
  --> p : Cfg × Cfg;  x✝¹ : p ∈ S.Fix N V ×ˢ S.Fix N' V';  q : Cfg × Cfg;  x✝ : q ∈ S.Fix N V ×ˢ S.Fix N' V'
  --> g : (fun p l x y => p.1 l x y + p.2 (l - ↑N) x y) p = (fun p l x y => p.1 l x y + p.2 (l - ↑N) x y) q
  --> left✝³ : S.Ok p.1;  a : ∀ (l : ℤ) (x y : ℕ), l ≤ 0 → p.1 l x y = 0
  --> b : ∀ (l : ℤ) (x y : ℕ), ↑N ≤ l → p.1 l x y = ↑V;  left✝² : S.Ok p.2
  --> c : ∀ (l : ℤ) (x y : ℕ), l ≤ 0 → p.2 l x y = 0
  --> right✝¹ : ∀ (l : ℤ) (x y : ℕ), ↑N' ≤ l → p.2 l x y = ↑V';  left✝¹ : S.Ok q.1
  --> d : ∀ (l : ℤ) (x y : ℕ), l ≤ 0 → q.1 l x y = 0;  e : ∀ (l : ℤ) (x y : ℕ), ↑N ≤ l → q.1 l x y = ↑V
  --> left✝ : S.Ok q.2;  f : ∀ (l : ℤ) (x y : ℕ), l ≤ 0 → q.2 l x y = 0
  --> right✝ : ∀ (l : ℤ) (x y : ℕ), ↑N' ≤ l → q.2 l x y = ↑V'  ⊢ p = q
  · ext l x y
    --> l : ℤ;  x y : ℕ  ⊢ p.1 l x y = q.1 l x y
    · have := congrFun₃ g l x y; /-> this : (fun p l x y => p.1 l x y + p.2 (l - ↑N) x y) p l x y = (fun p l x y => p.1 l x y + p.2 (l - ↑N) x y) q l x y -/ grind
    --> l : ℤ;  x y : ℕ  ⊢ p.2 l x y = q.2 l x y
    · have := congrFun₃ g (l + N) x y; simp at this; /-> this : p.1 (l + ↑N) x y + p.2 l x y = q.1 (l + ↑N) x y + q.2 l x y -/ grind

theorem Zf_triv (h : V ≤ N) : ex (-(N * (S.X * (S.Y * S.c)))) ≤ S.Zf N V :=
  le_trans (by simp [En]) (le_PF ⟨(Ok.const 0).sup (Ok.lane.inf (.const V)), by simp +contextual, by simp; /-> ⊢ ∀ (l : ℤ), ↑N ≤ l → max 0 (min l ↑V) = ↑V -/ omega⟩)

theorem Zf_mul {t : ℝ} (h : ex t ≤ S.Zf N V) (k : ℕ) : ex (k * t) ≤ S.Zf (k * N) (k * V) := by
  induction k with
  --> ⊢ ex (↑0 * t) ≤ S.Zf (0 * N) (0 * V)
  | zero => simpa using S.Zf_triv (le_refl 0)
  --> ih : ex (↑k * t) ≤ S.Zf (k * N) (k * V)  ⊢ ex (↑(k + 1) * t) ≤ S.Zf ((k + 1) * N) ((k + 1) * V)
  | succ k ih => simpa [add_mul] using Zf_add ih h

theorem Zf_ray (hv : 0 < v) (hw : v < w) (h : (6 * v) ^ 2 * S.Zp w v ≤ 1) {k : ℕ} {t : ℝ}
    (ht : ex t ≤ S.Zf (k * w) (k * v)) : t ≤ 0 := by
  by_contra! pos
  --> pos : 0 < t  ⊢ False
  obtain ⟨c, hc⟩ : ∃ c, ex c ≤ S.Zf w v := ⟨_, Zf_triv hw.le⟩
  obtain ⟨n, hn⟩ := exists_lt_nsmul pos ((k + 1) * |c|)
  --> n : ℕ;  hn : (↑k + 1) * |c| < n • t
  obtain ⟨j, m, r, a, b, e⟩ : ∃ j m r, n ≤ m ∧ r ≤ k + 1 ∧ m * k + r * 1 = 2 ^ j := by
    rcases k.eq_zero_or_pos with rfl | h
    --> ht : ex t ≤ S.Zf (0 * w) (0 * v);  hn : (↑0 + 1) * |c| < n • t
    --> ⊢ ∃ j m r, n ≤ m ∧ r ≤ 0 + 1 ∧ m * 0 + r * 1 = 2 ^ j
    · exact ⟨0, n, 1, by simp⟩
    --> h : k > 0
    · exact ⟨n * k, _, _, (Nat.le_div_iff_mul_le h).2 Nat.lt_two_pow_self.le,
        (Nat.mod_lt (2 ^ (n * k)) h).le.step, by simp [Nat.div_add_mod']⟩
  have := Zf_add (Zf_mul ht m) (Zf_mul hc r)
  --> this : ex (↑m * t + ↑r * c) ≤ S.Zf (m * (k * w) + r * w) (m * (k * v) + r * v)
  simp only [← mul_assoc, ← add_mul, mul_one] at this e
  --> this : ex (↑m * t + ↑r * c) ≤ S.Zf ((m * k + r) * w) ((m * k + r) * v);  e : m * k + r = 2 ^ j
  grw [e, Zf_le (by simp; omega), Zp_le hv h, ← ex_zero, ex_le, ← a, ← neg_abs_le c, mul_neg, b] at this
  --> this : ↑n * t + -(↑(k + 1) * |c|) ≤ 0
  simp at this hn; /-> this : ↑n * t ≤ (↑k + 1) * |c|;  hn : (↑k + 1) * |c| < ↑n * t -/ linarith

theorem support (hv : 0 < v) (hw : v < w) (h : (6 * v) ^ 2 * S.Zp w v ≤ 1) :
    ∃ θ : ℝ, ∀ N V, S.Zf N V ≤ ex (θ * (w * V - v * N)) := by
  have ray {N V t} (a : ex t ≤ S.Zf N V) (e : w * V = N * v) : t ≤ 0 :=
    nonpos_of_mul_nonpos_right (Zf_ray hv hw h (e ▸ mul_comm w N ▸ Zf_mul a w)) (by simp; /-> N V : ℕ;  t : ℝ;  a : ex t ≤ S.Zf N V;  e : w * V = N * v  ⊢ 0 < w -/ omega)
  obtain ⟨θ, a, b⟩ := exists_between_of_forall_le
    (s := {θ : ℝ | ∃ N V, ∃ d > 0, w * V = v * N + d ∧ ex (θ * d) ≤ S.Zf N V})
    (t := {θ : ℝ | ∃ N V, ∃ d > 0, v * N = w * V + d ∧ ex (-(θ * d)) ≤ S.Zf N V})
    ⟨_ / ↑(w - v), 1, 1, w - v, by omega, by omega, by rw [div_mul_cancel₀ _ (by simp; omega)]; /-> ⊢ ex ?m.379 ≤ S.Zf 1 1 -/ exact Zf_triv le_rfl⟩
    ⟨_ / ↑v, 1, 0, v, hv, by omega, by rw [div_mul_cancel₀ _ (by simp; omega)]; /-> ⊢ ex (-?m.401) ≤ S.Zf 1 0 -/ exact Zf_triv zero_le_one⟩
    fun s ⟨N, V, d, a, b, c⟩ t ⟨N', V', d', a', b', c'⟩ => by
      --> s : ℝ;  x✝¹ : s ∈ {θ | ∃ N V, ∃ d > 0, w * V = v * N + d ∧ ex (θ * ↑d) ≤ S.Zf N V};  t : ℝ
      --> x✝ : t ∈ {θ | ∃ N V, ∃ d > 0, v * N = w * V + d ∧ ex (-(θ * ↑d)) ≤ S.Zf N V};  N V d : ℕ;  a : d > 0
      --> b : w * V = v * N + d;  c : ex (s * ↑d) ≤ S.Zf N V;  N' V' d' : ℕ;  a' : d' > 0
      --> b' : v * N' = w * V' + d';  c' : ex (-(t * ↑d')) ≤ S.Zf N' V'  ⊢ s ≤ t
      have := ray (Zf_add (Zf_mul c d') (Zf_mul c' d)) (by zify at b b' ⊢; /-> b : ↑w * ↑V = ↑v * ↑N + ↑d;  b' : ↑v * ↑N' = ↑w * ↑V' + ↑d'  ⊢ ↑w * (↑d' * ↑V + ↑d * ↑V') = (↑d' * ↑N + ↑d * ↑N') * ↑v -/ linear_combination d' * b - d * b')
      --> this : ↑d' * (s * ↑d) + ↑d * -(t * ↑d') ≤ 0
      exact le_of_mul_le_mul_left (a := (d * d' : ℝ)) (by linarith) (by positivity)
  --> θ : ℝ;  a : θ ∈ upperBounds {θ | ∃ N V, ∃ d > 0, w * V = v * N + d ∧ ex (θ * ↑d) ≤ S.Zf N V}
  --> b : θ ∈ lowerBounds {θ | ∃ N V, ∃ d > 0, v * N = w * V + d ∧ ex (-(θ * ↑d)) ≤ S.Zf N V}
  refine ⟨θ, fun N V => not_lt.1 fun lt => ?_⟩
  --> N V : ℕ;  lt : ex (θ * (↑w * ↑V - ↑v * ↑N)) < S.Zf N V  ⊢ False
  obtain ⟨t, c, ht⟩ := ex_btwn lt
  --> t : ℝ;  c : ex (θ * (↑w * ↑V - ↑v * ↑N)) < ex t;  ht : ex t < S.Zf N V
  refine c.not_ge (ex_le.2 ?_)
  --> ⊢ t ≤ θ * (↑w * ↑V - ↑v * ↑N)
  rcases lt_trichotomy (w * V) (v * N) with e | e | e
  on_goal 2 => norm_cast; /-> e : w * V = v * N  ⊢ t ≤ θ * ↑(Int.subNatNat (w * V) (v * N)) -/ simpa [e] using ray ht.le (by linarith)
  --> e : w * V < v * N
  all_goals obtain ⟨d, hd, e⟩ := exists_pos_add_of_lt' e; rw [← Nat.cast_mul, ← Nat.cast_mul, ← e]
  --> d : ℕ;  hd : 0 < d;  e : w * V + d = v * N  ⊢ t ≤ θ * (↑(w * V) - ↑(w * V + d))
  · simpa [le_div_iff₀, hd, le_neg] using @b (-t / d) ⟨N, V, d, hd, e.symm, by simpa [hd.ne'] using ht.le⟩
  --> e✝ : v * N < w * V;  d : ℕ;  hd : 0 < d;  e : v * N + d = w * V  ⊢ t ≤ θ * (↑(v * N + d) - ↑(v * N))
  · simpa [div_le_iff₀, hd] using @a (t / d) ⟨N, V, d, hd, e.symm, by simpa [hd.ne'] using ht.le⟩

variable (S) in
theorem extend {h : Z4 → ℤ} (H : IsSurf h) {D : ℕ} (hD : S.X + S.Y = D) (hN : 2 * D ≤ N) :
    ∃ V ≤ N, ∃ p ∈ S.Fix N V, ∃ b, ∀ (l : ℤ) x y, D ≤ l → l + D ≤ N → x ≤ S.X → y ≤ S.Y →
      p l x y = h ![x + l, l, y, 0] - b := by
  obtain ⟨g, hg⟩ : ∃ g : Cfg, ∀ l x y, g l x y = h ![↑(min x S.X) + l, l, ↑(min y S.Y), 0] := ⟨_, fun _ _ _ => rfl⟩
  have le (l : ℤ) x y (l' : ℤ) x' y' (k : ℤ) (c : ↑(min x S.X) + l ≤ ↑(min x' S.X) + l' + k ∧ l ≤ l' + k ∧
      ↑(min y S.Y) ≤ ↑(min y' S.Y) + k ∧ 0 ≤ k) : g l x y ≤ g l' x' y' + k := by
    rw [hg, hg]; refine H.le _ _ _ fun i => ?_; fin_cases i; /-> ⊢ ![↑(min x S.X) + l, l, ↑(min y S.Y), 0] ((fun i => i) ⟨0, ⋯⟩) ≤ ![↑(min x' S.X) + l', l', ↑(min y' S.Y), 0] ((fun i => i) ⟨0, ⋯⟩) + k -/ exacts [c.1, c.2.1, c.2.2.1, by simpa using c.2.2.2]
  have ok : S.Ok g := fun l x y => by
    --> l : ℤ;  x y : ℕ
    --> ⊢ g l x y ≤ g l (x + 1) y ∧ g l (x + 1) y ≤ g (l + 1) x y ∧ g l x y ≤ g l x (y + 1) ∧ g (l + 1) x (y + 1) ≤ g l x y + 1 ∧ g l (min x S.X) y = g l x y ∧ g l x (min y S.Y) = g l x y
    refine ⟨?_, ?_, ?_, le _ _ _ _ _ _ _ (by omega), by simp [hg]⟩ <;>
      exact (le _ _ _ _ _ _ 0 (by omega)).trans_eq (add_zero _)
  have a := le D 0 0 (N - D) 0 0 0 (by omega)
  --> a : g (↑D) 0 0 ≤ g (↑N - ↑D) 0 0 + 0
  have b := le (N - D) 0 0 D 0 0 (N - 2 * D) (by omega)
  --> b : g (↑N - ↑D) 0 0 ≤ g (↑D) 0 0 + (↑N - 2 * ↑D)
  obtain ⟨V, hV⟩ := Int.eq_ofNat_of_zero_le (a := g (N - D) 0 0 - g D 0 0 + D) (by omega)
  --> V : ℕ;  hV : g (↑N - ↑D) 0 0 - g (↑D) 0 0 + ↑D = ↑V
  refine ⟨V, by omega, _, ⟨(Ok.const V).inf ((Ok.const 0).sup ((Ok.lane.shift V N).sup
    (Ok.lane.inf (ok.shift 0 (g D 0 0))))), ?_, ?_⟩, g D 0 0, ?_⟩
  --> ⊢ ∀ (l : ℤ) (x y : ℕ), l ≤ 0 → ((fun x x_1 x_2 => ↑V) ⊓ ((fun x x_1 x_2 => 0) ⊔ ((fun l x y => l + ↑V - ↑N) ⊔ (fun l x x_1 => l) ⊓ fun l x y => g (l + 0) x y - g (↑D) 0 0))) l x y = 0
  all_goals intro l x y _; simp only [Pi.sup_apply, Pi.inf_apply, add_zero]
  --> l : ℤ;  x y : ℕ;  a✝ : l ≤ 0
  --> ⊢ min (↑V) (max 0 (max (l + ↑V - ↑N) (min l (g l x y - g (↑D) 0 0)))) = 0
  omega; /-> l : ℤ;  x y : ℕ;  a✝ : ↑N ≤ l  ⊢ min (↑V) (max 0 (max (l + ↑V - ↑N) (min l (g l x y - g (↑D) 0 0)))) = ↑V -/ omega
  --> l : ℤ;  x y : ℕ;  a✝ : ↑D ≤ l
  --> ⊢ l + ↑D ≤ ↑N → x ≤ S.X → y ≤ S.Y → min (↑V) (max 0 (max (l + ↑V - ↑N) (min l (g l x y - g (↑D) 0 0)))) = h ![↑x + l, l, ↑y, 0] - g (↑D) 0 0
  intro _ hx hy
  --> a✝ : l + ↑D ≤ ↑N;  hx : x ≤ S.X;  hy : y ≤ S.Y
  have := hg l x y; rw [min_eq_left hx, min_eq_left hy] at this
  --> this : g l x y = h ![↑x + l, l, ↑y, 0]
  have := le D 0 0 l x y 0 (by omega)
  --> this : g (↑D) 0 0 ≤ g l x y + 0
  have := le l x y D 0 0 l (by omega)
  --> this : g l x y ≤ g (↑D) 0 0 + l
  have := le (N - D) 0 0 l x y (N - D - l) (by omega)
  --> this : g (↑N - ↑D) 0 0 ≤ g l x y + (↑N - ↑D - l)
  have := le l x y (N - D) 0 0 D (by omega)
  --> this : g l x y ≤ g (↑N - ↑D) 0 0 + ↑D
  omega

def df (p : Cfg) (e z : ℕ × ℕ × ℕ) : ℤ := p (z + e).1 (z + e).2.1 (z + e).2.2 - p z.1 z.2.1 z.2.2

def nn (p : Cfg) (z : ℕ × ℕ × ℕ) : Z4 := ![df p (0, 1, 0) (z + 1), df p (1, 0, 0) (z + (1, 0, 1)) - df p (0, 1, 0) (z + (1, 0, 1)),
  df p (0, 0, 1) (z + 1), 1 - df p (0, 0, 1) (z + (1, 1, 0)) - df p (1, 0, 0) (z + (0, 1, 0))]

theorem energy (h : p ∈ S.Fix N V) {A : Finset (ℕ × ℕ × ℕ)}
    (hA : ∀ d ≤ 1, ∀ z ∈ A, z + d ∈ range N ×ˢ range S.X ×ˢ range S.Y) (ν : ℝ) :
    -∑ z ∈ A, ∑ i, fld S.l₁ S.l₃ ν i * nn p z i ≤ N * S.X * S.Y * (S.c + S.l₃ / 2) +
      (∑ i, |fld S.l₁ S.l₃ ν i|) * (2 * (N * S.X * S.Y - #A)) - (ν - S.l₁ / 2 + S.l₃ / 2) * S.X * S.Y * V + S.En N p := by
  let T e := ∑ z ∈ range N ×ˢ range S.X ×ˢ range S.Y, df p e z
  have win e d (c : e ∈ [(1, 0, 0), (0, 1, 0), (0, 0, 1)] ∧ d ≤ 1) :
      0 ≤ T e - ∑ z ∈ A, df p e (z + d) ∧ T e - ∑ z ∈ A, df p e (z + d) ≤ N * S.X * S.Y - #A := by
    have b : ∀ z, 0 ≤ df p e z ∧ df p e z ≤ 1 := fun (l, x, y) => by
      --> l x y : ℕ  ⊢ 0 ≤ df p e (l, x, y) ∧ df p e (l, x, y) ≤ 1
      have := h.1 l x y; have := h.1 (l + 1) x y; have := h.1 l x (y + 1); have c := c.1
      --> this✝¹ : p (↑l) x y ≤ p (↑l) (x + 1) y ∧ p (↑l) (x + 1) y ≤ p (↑l + 1) x y ∧ p (↑l) x y ≤ p (↑l) x (y + 1) ∧ p (↑l + 1) x (y + 1) ≤ p (↑l) x y + 1 ∧ p (↑l) (min x S.X) y = p (↑l) x y ∧ p (↑l) x (min y S.Y) = p (↑l) x y
      --> this✝ : p (↑l + 1) x y ≤ p (↑l + 1) (x + 1) y ∧ p (↑l + 1) (x + 1) y ≤ p (↑l + 1 + 1) x y ∧ p (↑l + 1) x y ≤ p (↑l + 1) x (y + 1) ∧ p (↑l + 1 + 1) x (y + 1) ≤ p (↑l + 1) x y + 1 ∧ p (↑l + 1) (min x S.X) y = p (↑l + 1) x y ∧ p (↑l + 1) x (min y S.Y) = p (↑l + 1) x y
      --> this : p (↑l) x (y + 1) ≤ p (↑l) (x + 1) (y + 1) ∧ p (↑l) (x + 1) (y + 1) ≤ p (↑l + 1) x (y + 1) ∧ p (↑l) x (y + 1) ≤ p (↑l) x (y + 1 + 1) ∧ p (↑l + 1) x (y + 1 + 1) ≤ p (↑l) x (y + 1) + 1 ∧ p (↑l) (min x S.X) (y + 1) = p (↑l) x (y + 1) ∧ p (↑l) x (min (y + 1) S.Y) = p (↑l) x (y + 1)
      --> c : e ∈ [(1, 0, 0), (0, 1, 0), (0, 0, 1)]
      fin_cases c <;> simp [df] <;> omega
    have sub := image_subset_iff.2 (hA d c.2)
    --> sub : image (fun x => x + d) A ⊆ range N ×ˢ range S.X ×ˢ range S.Y
    rw [← sum_image (add_left_injective d).injOn, ← sum_sdiff_eq_sub sub]
    --> ⊢ 0 ≤ ∑ x ∈ range N ×ˢ range S.X ×ˢ range S.Y \ image (fun x => x + d) A, df p e x ∧ ∑ x ∈ range N ×ˢ range S.X ×ˢ range S.Y \ image (fun x => x + d) A, df p e x ≤ ↑N * ↑S.X * ↑S.Y - ↑(#A)
    refine ⟨sum_nonneg fun z _ => (b z).1, (sum_le_sum fun z _ => (b z).2).trans ?_⟩
    --> ⊢ ∑ i ∈ range N ×ˢ range S.X ×ˢ range S.Y \ image (fun x => x + d) A, 1 ≤ ↑N * ↑S.X * ↑S.Y - ↑(#A)
    rw [sum_sdiff_eq_sub sub, sum_image (add_left_injective d).injOn]; /-> ⊢ ∑ x ∈ range N ×ˢ range S.X ×ˢ range S.Y, 1 - ∑ x ∈ A, 1 ≤ ↑N * ↑S.X * ↑S.Y - ↑(#A) -/ simp [mul_assoc]
  let t : Z4 := ![T (0, 1, 0), T (1, 0, 0) - T (0, 1, 0), T (0, 0, 1), N * S.X * S.Y - T (0, 0, 1) - T (1, 0, 0)]
  have this i : |t i - ∑ z ∈ A, nn p z i| ≤ 2 * (N * S.X * S.Y - #A) := by
    have := win (0, 1, 0) 1 (by decide); have := win (0, 0, 1) 1 (by decide)
    --> this✝ : 0 ≤ T (0, 1, 0) - ∑ z ∈ A, df p (0, 1, 0) (z + 1) ∧ T (0, 1, 0) - ∑ z ∈ A, df p (0, 1, 0) (z + 1) ≤ ↑N * ↑S.X * ↑S.Y - ↑(#A)
    --> this : 0 ≤ T (0, 0, 1) - ∑ z ∈ A, df p (0, 0, 1) (z + 1) ∧ T (0, 0, 1) - ∑ z ∈ A, df p (0, 0, 1) (z + 1) ≤ ↑N * ↑S.X * ↑S.Y - ↑(#A)
    have := win (1, 0, 0) (1, 0, 1) (by decide); have := win (0, 1, 0) (1, 0, 1) (by decide)
    --> this✝ : 0 ≤ T (1, 0, 0) - ∑ z ∈ A, df p (1, 0, 0) (z + (1, 0, 1)) ∧ T (1, 0, 0) - ∑ z ∈ A, df p (1, 0, 0) (z + (1, 0, 1)) ≤ ↑N * ↑S.X * ↑S.Y - ↑(#A)
    --> this : 0 ≤ T (0, 1, 0) - ∑ z ∈ A, df p (0, 1, 0) (z + (1, 0, 1)) ∧ T (0, 1, 0) - ∑ z ∈ A, df p (0, 1, 0) (z + (1, 0, 1)) ≤ ↑N * ↑S.X * ↑S.Y - ↑(#A)
    have := win (0, 0, 1) (1, 1, 0) (by decide); have := win (1, 0, 0) (0, 1, 0) (by decide)
    --> this✝ : 0 ≤ T (0, 0, 1) - ∑ z ∈ A, df p (0, 0, 1) (z + (1, 1, 0)) ∧ T (0, 0, 1) - ∑ z ∈ A, df p (0, 0, 1) (z + (1, 1, 0)) ≤ ↑N * ↑S.X * ↑S.Y - ↑(#A)
    --> this : 0 ≤ T (1, 0, 0) - ∑ z ∈ A, df p (1, 0, 0) (z + (0, 1, 0)) ∧ T (1, 0, 0) - ∑ z ∈ A, df p (1, 0, 0) (z + (0, 1, 0)) ≤ ↑N * ↑S.X * ↑S.Y - ↑(#A)
    fin_cases i <;> simp [t, nn, abs_le] <;> omega
  have e1 : T (1, 0, 0) = S.X * S.Y * V := by
    have this x y := sum_range_sub (p · x y) N
    --> this : ∀ (x y : ℕ), ∑ i ∈ range N, (p (↑(i + 1)) x y - p (↑i) x y) = p (↑N) x y - p (↑0) x y
    simp only [T, sum_product_right (range N), df, Prod.fst_add, Prod.snd_add, add_zero, this]
    --> ⊢ ∑ x ∈ range S.X ×ˢ range S.Y, (p (↑N) x.1 x.2 - p (↑0) x.1 x.2) = ↑S.X * ↑S.Y * ↑V
    simp [h.2.1, h.2.2]
  have e2 : S.En N p + N * S.X * S.Y * S.c = -S.l₁ * T (0, 1, 0) - S.l₃ * T (0, 0, 1) := by
    simp [T, En, df, sum_product, sum_add_distrib, ← mul_sum]; ring
  have : ∑ i, fld S.l₁ S.l₃ ν i * (t i - ∑ z ∈ A, (nn p z i : ℝ)) ≤
      ∑ i, |fld S.l₁ S.l₃ ν i| * (2 * (N * S.X * S.Y - #A)) := sum_le_sum fun i _ => (le_abs_self _).trans <| by
    --> i : Fin 4;  x✝ : i ∈ univ
    --> ⊢ |fld S.l₁ S.l₃ ν i * (↑(t i) - ∑ z ∈ A, ↑(nn p z i))| ≤ |fld S.l₁ S.l₃ ν i| * (2 * (↑N * ↑S.X * ↑S.Y - ↑(#A)))
    rw [abs_mul]; gcongr; /-> ⊢ |↑(t i) - ∑ z ∈ A, ↑(nn p z i)| ≤ 2 * (↑N * ↑S.X * ↑S.Y - ↑(#A)) -/ exact_mod_cast this i
  rw [← sum_mul] at this
  --> this : … ≤ (∑ i, |fld S.l₁ S.l₃ ν i|) * (2 * (↑N * ↑S.X * ↑S.Y - ↑(#A)))
  simp only [mul_sub, sum_sub_distrib, mul_sum] at this
  --> this : ∑ x, fld S.l₁ S.l₃ ν x * ↑(t x) - ∑ x, ∑ i ∈ A, fld S.l₁ S.l₃ ν x * ↑(nn p i x) ≤ (∑ i, |fld S.l₁ S.l₃ ν i|) * (2 * (↑N * ↑S.X * ↑S.Y)) - (∑ i, |fld S.l₁ S.l₃ ν i|) * (2 * ↑(#A))
  rw [sum_comm, Fin.sum_univ_four] at this
  --> this : fld S.l₁ S.l₃ ν 0 * ↑(t 0) + fld S.l₁ S.l₃ ν 1 * ↑(t 1) + fld S.l₁ S.l₃ ν 2 * ↑(t 2) + fld S.l₁ S.l₃ ν 3 * ↑(t 3) - ∑ y ∈ A, ∑ x, fld S.l₁ S.l₃ ν x * ↑(nn p y x) ≤ …
  change (ν + S.l₁ / 2) * _ + (ν - S.l₁ / 2) * _ + S.l₃ / 2 * _ + -S.l₃ / 2 * _ - _ ≤ _ at this
  --> this : (ν + S.l₁ / 2) * ↑(t 0) + (ν - S.l₁ / 2) * ↑(t 1) + S.l₃ / 2 * ↑(t 2) + -S.l₃ / 2 * ↑(t 3) - … ≤ …
  simp [t, e1] at this
  --> this : (ν + S.l₁ / 2) * ↑(T (0, 1, 0)) + (ν - S.l₁ / 2) * (↑S.X * ↑S.Y * ↑V - ↑(T (0, 1, 0))) + S.l₃ / 2 * ↑(T (0, 0, 1)) + -S.l₃ / 2 * (↑N * ↑S.X * ↑S.Y - ↑(T (0, 0, 1)) - ↑S.X * ↑S.Y * ↑V) ≤ … + ∑ y ∈ A, ∑ x, fld S.l₁ S.l₃ ν x * ↑(nn p y x)
  linarith

theorem press {a ν : ℝ} (h : ∀ N V, S.Zf N V ≤ ex ((ν - S.l₁ / 2 + S.l₃ / 2) * S.X * S.Y * (V - a * N))) {n : ℕ}
    (hN : n + (2 * (S.X + S.Y) + 1) = N) : Press (fld S.l₁ S.l₃ ν) * ↑(n * ((S.X - 1) * (S.Y - 1))) ≤ N +
      (N * S.X * S.Y * (S.c + S.l₃ / 2 - (ν - S.l₁ / 2 + S.l₃ / 2) * a) +
      (∑ i, |fld S.l₁ S.l₃ ν i|) * (2 * (N * S.X * S.Y - ↑(n * ((S.X - 1) * (S.Y - 1)))))) := by
  generalize hD : S.X + S.Y = D at hN
  --> D : ℕ;  hD : S.X + S.Y = D;  hN : n + (2 * D + 1) = N
  let A := Ico D (D + n) ×ˢ range (S.X - 1) ×ˢ range (S.Y - 1)
  obtain ⟨pt, hpt⟩ : ∃ pt : ℕ × ℕ × ℕ ↪ Z4, ∀ z, pt z = ![(z.2.1 : ℤ) + 1 + (z.1 + 1), z.1 + 1, z.2.2 + 1, 0] :=
    ⟨⟨fun z => ![z.2.1 + 1 + (z.1 + 1), z.1 + 1, z.2.2 + 1, 0], fun _ _ => by simp [Prod.ext_iff]; omega⟩, fun _ => rfl⟩
  rw [show n * _ = #A by simp [A], ← ex_le]
  --> ⊢ ex (Press (fld S.l₁ S.l₃ ν) * ↑(#A)) ≤ ex (↑N + (… + (∑ i, |fld S.l₁ S.l₃ ν i|) * (2 * (↑N * ↑S.X * ↑S.Y - ↑(#A)))))
  have := ENNReal.ofReal_le_ofReal (exp_Press_le (fld S.l₁ S.l₃ ν) (R := A.map pt)
    (forall_mem_map.2 fun _ _ => forall_mem_map.2 fun _ _ k h => by simpa [hpt] using (h 3).symm))
  --> this : ENNReal.ofReal (Real.exp (Press (fld S.l₁ S.l₃ ν) * ↑(#(map pt A)))) ≤ ENNReal.ofReal (Zfree (fld S.l₁ S.l₃ ν) (map pt A))
  rw [card_map, Zfree, ENNReal.ofReal_sum_of_nonneg fun _ _ => by positivity, ← Finset.tsum_subtype'] at this
  --> this : ENNReal.ofReal (Real.exp (Press (fld S.l₁ S.l₃ ν) * ↑(#A))) ≤ ∑' (x : ↑↑(Pat (map pt A))), ENNReal.ofReal (Real.exp (-∑ x_1, ∑ i ∈ ↑x x_1, fld S.l₁ S.l₃ ν i))
  refine this.trans (le_trans (b := ∑ V ∈ range (N + 1), PF (S.Fix N V) (N * S.X * S.Y * (S.c + S.l₃ / 2) +
    (∑ i, |fld S.l₁ S.l₃ ν i|) * (2 * (N * S.X * S.Y - #A)) - (ν - S.l₁ / 2 + S.l₃ / 2) * S.X * S.Y * V + S.En N ·)) ?_ ?_)
  --> ⊢ ∑' (x : ↑↑(Pat (map pt A))), ENNReal.ofReal (Real.exp (-∑ x_1, ∑ i ∈ ↑x x_1, fld S.l₁ S.l₃ ν i)) ≤ ∑ V ∈ range (N + 1), PF (S.Fix N V) fun x => ↑N * ↑S.X * ↑S.Y * (S.c + S.l₃ / 2) + … - (ν - S.l₁ / 2 + S.l₃ / 2) * ↑S.X * ↑S.Y * ↑V + S.En N x
  · rw [PF_sum]
    --> ⊢ … ≤ PF {p | p.1 ∈ range (N + 1) ∧ p.2 ∈ S.Fix N p.1} fun p => … - … * ↑p.1 + S.En N p.2
    refine PF_le (E := fun t : A.map pt → _ => -∑ x, ∑ i ∈ t x, fld S.l₁ S.l₃ ν i)
      (fun t p => ∀ z (h : z ∈ A) i, i ∈ t ⟨pt z, mem_map_of_mem _ h⟩ ↔ nn p.2 z i ≠ 0) (fun t ht => ?_)
      fun t _ u _ p a b => ?_
    --> t : ↥(map pt A) → Finset (Fin 4);  ht : t ∈ ↑(Pat (map pt A))
    --> ⊢ ∃ j ∈ …, (∀ (z : ℕ × ℕ × ℕ) (h : z ∈ A) (i : Fin 4), i ∈ t ⟨pt z, ⋯⟩ ↔ nn j.2 z i ≠ 0) ∧ -∑ x, ∑ i ∈ t x, fld S.l₁ S.l₃ ν i ≤ … - … * ↑j.1 + S.En N j.2
    · obtain ⟨h, H, e⟩ := mem_Pat.1 ht
      --> h : Z4 → ℤ;  H : IsSurf h;  e : ∀ (x : ↥(map pt A)), t x = tiles h ↑x
      obtain ⟨V, hV, p, hp, b, hb⟩ := S.extend H hD (N := N) (by omega)
      --> V : ℕ;  hV : V ≤ N;  p : Cfg;  hp : p ∈ S.Fix N V;  b : ℤ
      --> hb : ∀ (l : ℤ) (x y : ℕ), ↑D ≤ l → l + ↑D ≤ ↑N → x ≤ S.X → y ≤ S.Y → p l x y = h ![↑x + l, l, ↑y, 0] - b
      have this z (hz : z ∈ A) i : nn p z i = h (pt z + Pi.single i 1) - h (pt z) := by
        simp [A] at hz
        --> hz : (D ≤ z.1 ∧ z.1 < D + n) ∧ z.2.1 < S.X - 1 ∧ z.2.2 < S.Y - 1
        trans h ![z.2.1 + z.1 + ![3, 2, 2, 1] i, z.1 + ![1, 2, 1, 0] i, z.2.2 + ![1, 1, 2, 0] i, 0] + ![0, 0, 0, 1] i - h (pt z)
        --> ⊢ nn p z i = h ![↑z.2.1 + ↑z.1 + ![3, 2, 2, 1] i, ↑z.1 + ![1, 2, 1, 0] i, ↑z.2.2 + ![1, 1, 2, 0] i, 0] + ![0, 0, 0, 1] i - h (pt z)
        · fin_cases i <;> simp [nn, df, hpt] <;> simp (disch := omega) only [hb] <;> push_cast <;> ring_nf
        --> ⊢ h ![↑z.2.1 + ↑z.1 + ![3, 2, 2, 1] i, ↑z.1 + ![1, 2, 1, 0] i, ↑z.2.2 + ![1, 1, 2, 0] i, 0] + ![0, 0, 0, 1] i - h (pt z) = h (pt z + Pi.single i 1) - h (pt z)
        · rw [← H.add_const]; congr 2; ext j; /-> j : Fin 4  ⊢ … j + ![0, 0, 0, 1] i = (pt z + Pi.single i 1) j -/ fin_cases i <;> fin_cases j <;> simp [hpt] <;> omega
      refine ⟨(V, p), ⟨by simpa, hp⟩, fun z hz i => by simp [e, this z hz, tiles, sub_eq_zero],
        le_of_eq_of_le ?_ (energy hp (fun d => by simp [A, Prod.le_def, -Prod.forall]; omega) ν)⟩
      --> ⊢ -∑ x, ∑ i ∈ t x, fld S.l₁ S.l₃ ν i = -∑ z ∈ A, ∑ i, fld S.l₁ S.l₃ ν i * ↑(nn p z i)
      simp only [e, sum_coe_sort _ fun x => ∑ i ∈ tiles h x, fld S.l₁ S.l₃ ν i]
      --> ⊢ -∑ i ∈ map pt A, ∑ x ∈ tiles h i, fld S.l₁ S.l₃ ν x = -∑ z ∈ A, ∑ i, fld S.l₁ S.l₃ ν i * ↑(nn p z i)
      simp +contextual only [sum_map, H.sum_tiles, this, Int.cast_sub]
    --> h : ∀ (N V : ℕ), S.Zf N V ≤ ex ((ν - S.l₁ / 2 + S.l₃ / 2) * ↑S.X * ↑S.Y * (↑V - a✝ * ↑N))
    --> t : ↥(map pt A) → Finset (Fin 4);  x✝¹ : t ∈ ↑(Pat (map pt A));  u : ↥(map pt A) → Finset (Fin 4)
    --> x✝ : u ∈ ↑(Pat (map pt A));  p : ℕ × Cfg
    --> a : ∀ (z : ℕ × ℕ × ℕ) (h : z ∈ A) (i : Fin 4), i ∈ t ⟨pt z, ⋯⟩ ↔ nn p.2 z i ≠ 0
    --> b : ∀ (z : ℕ × ℕ × ℕ) (h : z ∈ A) (i : Fin 4), i ∈ u ⟨pt z, ⋯⟩ ↔ nn p.2 z i ≠ 0  ⊢ t = u
    · ext ⟨_, h⟩ i
      --> val✝ : Z4;  h : val✝ ∈ map pt A;  i : Fin 4  ⊢ i ∈ t ⟨val✝, h⟩ ↔ i ∈ u ⟨val✝, h⟩
      obtain ⟨z, k, rfl⟩ := mem_map.1 h
      --> z : ℕ × ℕ × ℕ;  k : z ∈ A;  h : pt z ∈ map pt A  ⊢ i ∈ t ⟨pt z, h⟩ ↔ i ∈ u ⟨pt z, h⟩
      rw [a z k, b z k]
  --> ⊢ (∑ V ∈ range (N + 1), PF (S.Fix N V) fun x => ↑N * ↑S.X * ↑S.Y * (S.c + S.l₃ / 2) + … - (ν - S.l₁ / 2 + S.l₃ / 2) * ↑S.X * ↑S.Y * ↑V + S.En N x) ≤ ex (↑N + (↑N * ↑S.X * ↑S.Y * (S.c + S.l₃ / 2 - (ν - S.l₁ / 2 + S.l₃ / 2) * a) + (∑ i, |fld S.l₁ S.l₃ ν i|) * (2 * (↑N * ↑S.X * ↑S.Y - ↑(#A)))))
  · simp only [PF_add]
    --> ⊢ ∑ x ∈ range (N + 1), ex (… - … * ↑x) * PF (S.Fix N x) (S.En N) ≤ …
    grw [ex_add N, ← show (#(range (N + 1)) : ℝ≥0∞) ≤ ex N from
      (ENNReal.natCast_le_ofReal (by simp)).2 (by simpa using Real.add_one_le_exp N), ← nsmul_eq_mul #_]
    --> ⊢ … ≤ #(range (N + 1)) • ex …
    refine sum_le_card_nsmul _ _ _ fun V _ => (mul_le_mul_right (h N V) _).trans ?_
    --> V : ℕ;  x✝ : V ∈ range (N + 1)
    --> ⊢ ex (… - … * ↑V) * ex ((ν - S.l₁ / 2 + S.l₃ / 2) * ↑S.X * ↑S.Y * (↑V - a * ↑N)) ≤ …
    rw [← ex_add, ex_le]; /-> ⊢ … - … + … * (↑V - a * ↑N) ≤ … + … -/ linarith

end Sec

theorem lane {w v : ℕ} {l₁ l₃ c c' : ℝ} (hv : 0 < v) (hw : v < w) (hc : LeLeg l₁ l₃ (v / w) c)
    (h : ∀ n, ∃ X ≥ n, ∃ Y ≥ n, (6 * v) ^ 2 * Sec.Zp ⟨X, Y, l₁, l₃, c'⟩ w v ≤ 1) :
    c ≤ c' + l₃ / 2 + (l₁ - l₃) / 2 * (v / w) := by
  have w0 := hv.trans hw
  --> w0 : 0 < w
  have a0 : (0 : ℝ) < v / w := by positivity
  have a1 : (0 : ℝ) < 1 - v / w := by simpa [div_lt_one, w0]
  obtain ⟨K, K0, hK⟩ := (isCompact_Icc (a := -c' / (1 - v / w) + (l₁ - l₃) / 2) (b := c' / (v / w) + (l₁ - l₃) / 2)
    |>.bddAbove_image (f := fun ν => c - ν * (v / w) + 2 * ∑ i, |fld l₁ l₃ ν i|)
    (by simp [Fin.sum_univ_four, fld]; fun_prop)).exists_ge 0
  --> K : ℝ;  K0 : 0 ≤ K
  --> hK : ∀ y ∈ (fun ν => c - ν * (↑v / ↑w) + 2 * ∑ i, |fld l₁ l₃ ν i|) '' Set.Icc (-c' / (1 - ↑v / ↑w) + (l₁ - l₃) / 2) (c' / (↑v / ↑w) + (l₁ - l₃) / 2), y ≤ K
  by_contra! lt
  --> lt : c' + l₃ / 2 + (l₁ - l₃) / 2 * (↑v / ↑w) < c  ⊢ False
  obtain ⟨n, hn⟩ := exists_lt_nsmul (sub_pos.2 lt) (1 + 3 * K)
  --> n : ℕ;  hn : 1 + 3 * K < n • (c - (c' + l₃ / 2 + (l₁ - l₃) / 2 * (↑v / ↑w)))
  obtain ⟨_ | X, hX, _ | Y, hY, h⟩ := h (n + 1) <;> simp at hX hY
  --> X Y : ℕ;  h : (6 * ↑v) ^ 2 * { X := X + 1, Y := Y + 1, l₁ := l₁, l₃ := l₃, c := c' }.Zp w v ≤ 1
  --> hX : n ≤ X;  hY : n ≤ Y
  obtain ⟨θ, h⟩ := Sec.support hv hw h
  --> θ : ℝ
  --> h : ∀ (N V : ℕ), { X := X + 1, Y := Y + 1, l₁ := l₁, l₃ := l₃, c := c' }.Zf N V ≤ ex (θ * (↑w * ↑V - ↑v * ↑N))
  obtain ⟨ν, e⟩ : ∃ ν, ∀ N V : ℝ, θ * (w * V - v * N) = (ν - l₁ / 2 + l₃ / 2) * ↑(X + 1) * ↑(Y + 1) * (V - v / w * N) :=
    ⟨θ * w / ↑(X + 1) / ↑(Y + 1) + (l₁ - l₃) / 2, fun _ _ => by field_simp; /-> ⊢ θ * ↑w * (↑w * x✝ - ↑v * x✝¹) * 2 = (↑w * x✝ - ↑v * x✝¹) * (θ * ↑w * 2 + ↑(X + 1) * ↑(Y + 1) * (l₁ - l₃) - ↑(X + 1) * ↑(Y + 1) * l₁ + ↑(X + 1) * ↑(Y + 1) * l₃) -/ ring⟩
  simp only [e] at h
  --> h : ∀ (N V : ℕ), … ≤ ex ((ν - l₁ / 2 + l₃ / 2) * ↑(X + 1) * ↑(Y + 1) * (↑V - ↑v / ↑w * ↑N))
  have b V (hV : V ≤ 1) : -c' ≤ (ν - l₁ / 2 + l₃ / 2) * ((V : ℕ) - v / w) := by
    have := ex_le.1 ((Sec.Zf_triv hV).trans (h 1 V))
    --> this : -(↑1 * (↑{ X := X + 1, Y := Y + 1, l₁ := l₁, l₃ := l₃, c := c' }.X * (↑{ X := X + 1, Y := Y + 1, l₁ := l₁, l₃ := l₃, c := c' }.Y * { X := X + 1, Y := Y + 1, l₁ := l₁, l₃ := l₃, c := c' }.c))) ≤ (ν - l₁ / 2 + l₃ / 2) * ↑(X + 1) * ↑(Y + 1) * (↑V - ↑v / ↑w * ↑1)
    push_cast at this
    --> this : -(1 * ((↑X + 1) * ((↑Y + 1) * c'))) ≤ (ν - l₁ / 2 + l₃ / 2) * (↑X + 1) * (↑Y + 1) * (↑V - ↑v / ↑w * 1)
    exact le_of_mul_le_mul_left (a := ((X + 1) * (Y + 1) : ℝ)) (by linarith) (by positivity)
  have b0 := b 0 zero_le_one; have b1 := b 1 le_rfl
  --> b0 : -c' ≤ (ν - l₁ / 2 + l₃ / 2) * (↑0 - ↑v / ↑w);  b1 : -c' ≤ (ν - l₁ / 2 + l₃ / 2) * (↑1 - ↑v / ↑w)
  push_cast at b0 b1
  --> b0 : -c' ≤ (ν - l₁ / 2 + l₃ / 2) * (0 - ↑v / ↑w);  b1 : -c' ≤ (ν - l₁ / 2 + l₃ / 2) * (1 - ↑v / ↑w)
  have k := hK _ ⟨ν, ⟨by rw [← le_sub_iff_add_le, div_le_iff₀ a1]; /-> ⊢ -c' ≤ (ν - (l₁ - l₃) / 2) * (1 - ↑v / ↑w) -/ linarith,
    by rw [← sub_le_iff_le_add, le_div_iff₀ a0]; linarith⟩, rfl⟩
  --> k : (fun ν => c - ν * (↑v / ↑w) + 2 * ∑ i, |fld l₁ l₃ ν i|) ν ≤ K
  have := Sec.press h (n := n * (2 * (X + 1 + (Y + 1)) + 1)) rfl
  dsimp only at this k
  --> k : c - ν * (↑v / ↑w) + 2 * ∑ i, |fld l₁ l₃ ν i| ≤ K
  generalize 2 * (X + 1 + (Y + 1)) = D at this
  --> D : ℕ
  --> this : Press (fld l₁ l₃ ν) * ↑(n * (D + 1) * ((X + 1 - 1) * (Y + 1 - 1))) ≤ ↑(n * (D + 1) + (D + 1)) + (↑(n * (D + 1) + (D + 1)) * ↑(X + 1) * ↑(Y + 1) * (c' + l₃ / 2 - (ν - l₁ / 2 + l₃ / 2) * (↑v / ↑w)) + (∑ i, |fld l₁ l₃ ν i|) * (2 * (↑(n * (D + 1) + (D + 1)) * ↑(X + 1) * ↑(Y + 1) - ↑(n * (D + 1) * ((X + 1 - 1) * (Y + 1 - 1))))))
  grw [← sub_le_iff_le_add.2 (hc ν)] at this
  --> this : (c - ν * (↑v / ↑w)) * … ≤ …
  push_cast at this
  --> this : (c - ν * (↑v / ↑w)) * (↑n * (↑D + 1) * (↑X * ↑Y)) ≤ ↑n * (↑D + 1) + (↑D + 1) + ((↑n * (↑D + 1) + (↑D + 1)) * (↑X + 1) * (↑Y + 1) * … + (∑ i, |fld l₁ l₃ ν i|) * (2 * ((↑n * (↑D + 1) + (↑D + 1)) * (↑X + 1) * (↑Y + 1) - ↑n * (↑D + 1) * (↑X * ↑Y))))
  set T : ℝ := (n * (D + 1) + (D + 1)) * (X + 1) * (Y + 1)
  set A : ℝ := n * (D + 1) * (X * Y)
  obtain ⟨h1, h2, h3, h4⟩ : 0 < T ∧ 0 ≤ n * (T - A) ∧ 0 ≤ 3 * T - n * (T - A) ∧ 0 ≤ T - n * (n * (D + 1) + (D + 1)) := by
    obtain ⟨X, rfl⟩ := exists_add_of_le hX
    --> h✝ : (6 * ↑v) ^ 2 * { X := n + X + 1, Y := Y + 1, l₁ := l₁, l₃ := l₃, c := c' }.Zp w v ≤ 1
    --> hX : n ≤ n + X
    --> e : ∀ (N V : ℝ), θ * (↑w * V - ↑v * N) = (ν - l₁ / 2 + l₃ / 2) * ↑(n + X + 1) * ↑(Y + 1) * (V - ↑v / ↑w * N)
    --> h : ∀ (N V : ℕ), { X := n + X + 1, Y := Y + 1, l₁ := l₁, l₃ := l₃, c := c' }.Zf N V ≤ ex ((ν - l₁ / 2 + l₃ / 2) * ↑(n + X + 1) * ↑(Y + 1) * (↑V - ↑v / ↑w * ↑N))
    obtain ⟨Y, rfl⟩ := exists_add_of_le hY
    --> hY : n ≤ n + Y
    --> h✝ : (6 * ↑v) ^ 2 * { X := n + X + 1, Y := n + Y + 1, l₁ := l₁, l₃ := l₃, c := c' }.Zp w v ≤ 1
    --> e : ∀ (N V : ℝ), θ * (↑w * V - ↑v * N) = (ν - l₁ / 2 + l₃ / 2) * ↑(n + X + 1) * ↑(n + Y + 1) * (V - ↑v / ↑w * N)
    --> h : ∀ (N V : ℕ), { X := n + X + 1, Y := n + Y + 1, l₁ := l₁, l₃ := l₃, c := c' }.Zf N V ≤ ex (… * ↑(n + Y + 1) * (↑V - ↑v / ↑w * ↑N))
    simp only [T, A]; push_cast; refine ⟨?_, ?_, ?_, ?_⟩ <;> ring_nf <;> positivity
  rw [nsmul_eq_mul] at hn
  --> hn : 1 + 3 * K < ↑n * (c - (c' + l₃ / 2 + (l₁ - l₃) / 2 * (↑v / ↑w)))
  linarith [mul_le_mul_of_nonneg_left this n.cast_nonneg, mul_le_mul_of_nonneg_left k h2, mul_nonneg h3 K0,
    mul_lt_mul_of_pos_left hn h1]

end
end SP.Tube

end

section -- Tube.Main



/-! The tube inequality: close the lanes, fold `y`, fold `x`, and undo the shear. -/

namespace SP.Tube
open Finset
open scoped ENNReal
noncomputable section

@[ext] structure Line (w v : ℕ) where
  f : ℤ → ℤ
  mono : Monotone f
  per (l : ℤ) : f (l + w) = f l + v

variable {w v : ℕ}

instance preLine : Preorder (Line w v) := .lift Line.f

instance vaddLine : VAdd Tr (Line w v) where
  vadd k a := ⟨fun l => a.f (l + k.1) + k.2, (a.mono.comp (monotone_id.add_const _)).add_const _,
    fun l => by rw [add_right_comm, a.per, add_right_comm]⟩

theorem vadd_f (k : Tr) (a : Line w v) (l : ℤ) : (k +ᵥ a).f l = a.f (l + k.1) + k.2 := rfl

def tot (a : Line w v) : ℤ := ∑ l ∈ range w, a.f l

variable [Chr]

class Slope (w v : ℕ) : Prop where
  pos : 0 < w
  eq (k : Tr) : v.gcd w * χ k = k.1 * v + k.2 * w

variable [sl : Slope w v]

theorem Slope.gcd_pos : (0 : ℤ) < v.gcd w := mod_cast v.gcd_pos_of_pos_right sl.pos

theorem Slope.real (k : Tr) : (v.gcd w * χ k : ℝ) = k.1 * v + k.2 * w := mod_cast sl.eq k

theorem tot_vadd (k : Tr) (a : Line w v) : tot (k +ᵥ a) = tot a + v.gcd w * χ k := by
  simp [tot, vadd_f, sl.eq, sum_add_distrib, sum_shift a.per]; /-> ⊢ ∑ l ∈ range w, a.f ↑l + k.1 * ↑v + ↑w * k.2 = ∑ l ∈ range w, a.f ↑l + (k.1 * ↑v + k.2 * ↑w) -/ ring

instance levLine : Lev (Line w v) where
  zero_vadd a := by ext; /-> x✝ : ℤ  ⊢ (0 +ᵥ a).f x✝ = a.f x✝ -/ simp [vadd_f]
  add_vadd k k' a := by ext; simp [vadd_f]; /-> x✝ : ℤ  ⊢ a.f (x✝ + (k.1 + k'.1)) + (k.2 + k'.2) = a.f (x✝ + k.1 + k'.1) + k'.2 + k.2 -/ ring_nf
  lev a := tot a / v.gcd w
  lev_vadd k a := by rw [tot_vadd, Int.add_mul_ediv_left _ _ sl.gcd_pos.ne']
  lev_mono _ _ h := Int.ediv_le_ediv sl.gcd_pos (sum_le_sum fun _ _ => h _)
  vadd_le k a b := (Equiv.addRight k.1).forall_congr (by simp [vadd_f])
  fin := by
    --> ⊢ {a | tot a / ↑(v.gcd w) = 0}.Finite
    refine .of_injOn (f := fun a (l : Fin w) => a.f l) ?_ (fun a _ b _ e => ?_)
      (Set.Finite.pi' fun _ => Set.finite_Icc (-v : ℤ) (v + v.gcd w))
    --> ⊢ Set.MapsTo (fun a l => a.f ↑↑l) {a | tot a / ↑(v.gcd w) = 0} {f | ∀ (i : Fin w), f i ∈ Set.Icc (-↑v) (↑v + ↑(v.gcd w))}
    · intro a e l
      --> a : Line w v;  e : a ∈ {a | tot a / ↑(v.gcd w) = 0};  l : Fin w
      --> ⊢ (fun a l => a.f ↑↑l) a l ∈ Set.Icc (-↑v) (↑v + ↑(v.gcd w))
      have e := (Int.ediv_eq_iff_of_pos sl.gcd_pos).1 e
      --> e : 0 * ↑(v.gcd w) ≤ tot a ∧ tot a < 0 * ↑(v.gcd w) + ↑(v.gcd w)
      rw [zero_mul, zero_add] at e
      --> e : 0 ≤ tot a ∧ tot a < ↑(v.gcd w)
      obtain ⟨i, _⟩ := exists_le_of_sum_le (nonempty_range_iff.2 sl.pos.ne') (g := fun _ => (v.gcd w : ℤ))
        (e.2.le.trans (by simp; nlinarith [sl.pos]))
      --> i : ℕ;  h✝ : i ∈ range w ∧ a.f ↑i ≤ ↑(v.gcd w)
      obtain ⟨j, _⟩ := exists_le_of_sum_le (nonempty_range_iff.2 sl.pos.ne') (sum_const_zero.trans_le e.1)
      --> j : ℕ;  h✝ : j ∈ range w ∧ 0 ≤ a.f ↑j
      have := a.mono (show (l : ℤ) ≤ i + w by omega)
      --> this : a.f ↑↑l ≤ a.f (↑i + ↑w)
      have := a.mono (show (j : ℤ) ≤ l + w by grind)
      --> this : a.f ↑j ≤ a.f (↑↑l + ↑w)
      have := a.per i; have := a.per l; /-> this✝ : a.f (↑i + ↑w) = a.f ↑i + ↑v;  this : a.f (↑↑l + ↑w) = a.f ↑↑l + ↑v -/ grind
    --> a : Line w v;  x✝¹ : a ∈ {a | tot a / ↑(v.gcd w) = 0};  b : Line w v
    --> x✝ : b ∈ {a | tot a / ↑(v.gcd w) = 0};  e : (fun l => a.f ↑↑l) = fun l => b.f ↑↑l  ⊢ a = b
    · ext l
      --> l : ℤ  ⊢ a.f l = b.f l
      have := Int.emod_lt_of_pos l (Int.natCast_pos.2 sl.pos)
      --> this : l % ↑w < ↑w
      obtain ⟨i, h⟩ := Int.eq_ofNat_of_zero_le (Int.emod_nonneg l (Int.natCast_pos.2 sl.pos).ne')
      --> i : ℕ;  h : l % ↑w = ↑i
      rw [per_mod a.per, per_mod b.per, h, add_left_inj]
      --> ⊢ a.f ↑i = b.f ↑i
      exact congrFun e ⟨i, by omega⟩

theorem lev_line (a : Line w v) : lev a = tot a / v.gcd w := rfl

theorem adj₁ {a b : Line w v} : Adj (1, 0) a b ↔ ∀ l, a.f l ≤ b.f l ∧ b.f l ≤ a.f (l + 1) :=
  forall_and.symm.trans (by simp [vadd_f])

theorem adj₂ {a b : Line w v} : Adj (-1, 1) a b ↔ ∀ l, a.f l ≤ b.f l ∧ b.f l ≤ a.f (l - 1) + 1 :=
  forall_and.symm.trans .rfl

variable (w v) (X Y L : ℕ) (l₁ l₃ : ℝ)

def row : Par (Walk (Line w v) (1, 0) X ∅) where
  s := (-1, 1)
  κ := X * v.gcd w
  Q r := ∑ x ∈ range X, tot (r.p x)
  U r := l₁ * (tot (r.p 0) - tot (r.p X) + X * v / 2)
  hQ := by simp [tot_vadd, sum_add_distrib, mul_assoc]
  hU := by simp [tot_vadd]

abbrev Col := Walk (Line w v) (-1, 1) (2 * L) {(L : Tr) * (-1, 1)}

def col : Par (Col w v L) where
  s := (1, 0)
  κ := 2 * L * v.gcd w
  Q r := ∑ y ∈ range (2 * L), (tot (r.p y) - y * (w - v) / 2)
  U r := l₃ * ∑ y ∈ range (2 * L), kink L y * (tot (r.p y) - y * (w - v) / 2 : ℝ)
  hQ := by simp [tot_vadd, sum_add_distrib, add_sub_right_comm, mul_assoc]
  hU := by
    --> ⊢ ∀ (k : Tr) (a : Col w v L), l₃ * ∑ y ∈ range (2 * L), ↑(kink L ↑y) * (↑(tot ((k +ᵥ a).p y)) - ↑y * (↑w - ↑v) / 2) = l₃ * ∑ y ∈ range (2 * L), ↑(kink L ↑y) * (↑(tot (a.p y)) - ↑y * (↑w - ↑v) / 2)
    have := sum_kink_zero L 1
    --> this : ∑ x ∈ range (2 * L * 1), ↑(kink L ↑x) = 0
    rw [mul_one] at this
    --> this : ∑ x ∈ range (2 * L), ↑(kink L ↑x) = 0
    simp [tot_vadd, sum_add_distrib, add_sub_right_comm, mul_add, ← sum_mul, this]

theorem to_rows (c : ℝ) :
    ex (c * w * X * Y) * Sec.Zp ⟨X, Y, l₁, l₃, c - l₃ / 2 - (l₁ - l₃) / 2 * (v / w)⟩ w v ≤
      ∑ _ ∈ Icc 0 (w * v : ℤ), (row w v X l₁).free l₃ Y := by
  rw [Sec.Zp, ← PF_add, Par.free, PF_sum]
  --> ⊢ (PF (….Per w v) fun x => c * ↑w * ↑X * ↑Y + { X := X, Y := Y, l₁ := l₁, l₃ := l₃, c := c - l₃ / 2 - (l₁ - l₃) / 2 * (↑v / ↑w) }.En w x) ≤ PF {p | p.1 ∈ Icc 0 (↑w * ↑v) ∧ p.2 ∈ Walks (row w v X l₁).s Y ∅} fun p => ∑ i ∈ range Y, (row w v X l₁).U (p.2 i) + l₃ * ((row w v X l₁).chg p.2 0 - (row w v X l₁).chg p.2 Y)
  refine PF_le (fun p G => p = fun l x y => (up G.1 +ᵥ (G.2 y).p x).f l) (fun p ⟨a, b, e⟩ => ?_)
    fun _ _ _ _ _ a b => a.trans b.symm
  --> p : Cfg
  --> x✝ : p ∈ { X := X, Y := Y, l₁ := l₁, l₃ := l₃, c := c - l₃ / 2 - (l₁ - l₃) / 2 * (↑v / ↑w) }.Per w v
  --> a : { X := X, Y := Y, l₁ := l₁, l₃ := l₃, c := c - l₃ / 2 - (l₁ - l₃) / 2 * (↑v / ↑w) }.Ok p
  --> b : p 0 0 0 = 0;  e : ∀ (l : ℤ) (x y : ℕ), p (l + ↑w) x y = p l x y + ↑v
  --> ⊢ ∃ j ∈ …, (p = fun l x y => (up j.1 +ᵥ (j.2 y).p x).f l) ∧ c * ↑w * ↑X * ↑Y + { X := X, Y := Y, l₁ := l₁, l₃ := l₃, c := c - l₃ / 2 - (l₁ - l₃) / 2 * (↑v / ↑w) }.En w p ≤ ∑ i ∈ range Y, (row w v X l₁).U (j.2 i) + l₃ * ((row w v X l₁).chg j.2 0 - (row w v X l₁).chg j.2 Y)
  obtain ⟨f, hf⟩ : ∃ f : ℕ → ℕ → Line w v, ∀ x y l, (f x y).f l = p l x y :=
    ⟨fun x y => ⟨_, a.mono x y, (e · x y)⟩, fun _ _ _ => rfl⟩
  refine ⟨(lev (f 0 0), fun y => -up (lev (f 0 0)) +ᵥ Walk.mk (f · y) (fun x => ⟨fun _ => ?_, fun h => ?_⟩) (by simp)),
    ⟨?_, fun y => ⟨fun _ => ?_, fun h => congrArg (-up (lev (f 0 0)) +ᵥ ·) ?_⟩, (lev_vadd _ (f 0 0)).trans (by simp), nofun⟩, by simp [hf], ?_⟩
  --> y x : ℕ;  x✝ : x < X  ⊢ Adj (1, 0) ((fun x => f x y) x) ((fun x => f x y) (x + 1))
  · simp [adj₁, hf, a _ x y]
  --> y x : ℕ;  h : X ≤ x  ⊢ (fun x => f x y) x = (fun x => f x y) X
  · ext l; /-> l : ℤ  ⊢ ((fun x => f x y) x).f l = ((fun x => f x y) X).f l -/ simpa [hf, h] using (a l x y).2.2.2.2.1.symm
  --> ⊢ (lev (f 0 0), fun y => -up (lev (f 0 0)) +ᵥ { p := fun x => f x y, ok := ⋯, cl := ⋯ }).1 ∈ Icc 0 (↑w * ↑v)
  · simp only [mem_Icc, lev_line]
    --> ⊢ 0 ≤ tot (f 0 0) / ↑(v.gcd w) ∧ tot (f 0 0) / ↑(v.gcd w) ≤ ↑w * ↑v
    suffices 0 ≤ tot (f 0 0) ∧ tot (f 0 0) ≤ w * v from
      ⟨Int.ediv_nonneg this.1 sl.gcd_pos.le, (Int.ediv_le_self _ this.1).trans this.2⟩
    --> ⊢ 0 ≤ tot (f 0 0) ∧ tot (f 0 0) ≤ ↑w * ↑v
    refine ⟨sum_nonneg fun l _ => ?_, (sum_le_card_nsmul _ _ (v : ℤ) fun l h => ?_).trans_eq (by simp)⟩
    --> l : ℕ;  x✝ : l ∈ range w  ⊢ 0 ≤ (f 0 0).f ↑l
    · simpa [hf, b] using a.mono 0 0 l.cast_nonneg
    --> l : ℕ;  h : l ∈ range w  ⊢ (f 0 0).f ↑l ≤ ↑v
    · simpa only [hf, e, b, zero_add (v : ℤ)] using a.mono 0 0 (show (l : ℤ) ≤ 0 + w by grind)
  --> y : ℕ;  x✝ : y < Y
  --> ⊢ Adj (row w v X l₁).s ((lev (f 0 0), fun y => -up (lev (f 0 0)) +ᵥ { p := fun x => f x y, ok := ⋯, cl := ⋯ }).2 y) ((lev (f 0 0), fun y => -up (lev (f 0 0)) +ᵥ { p := fun x => f x y, ok := ⋯, cl := ⋯ }).2 (y + 1))
  · simp only [row, adj_vadd, adj_walk, adj₂, hf]
    --> ⊢ ∀ (i : ℕ) (l : ℤ), p l i y ≤ p l i (y + 1) ∧ p l i (y + 1) ≤ p (l - 1) i y + 1
    exact fun x l => ⟨(a ..).2.2.1, by simpa using (a (l - 1) x y).2.2.2.1⟩
  --> y : ℕ;  h : Y ≤ y
  --> ⊢ { p := fun x => f x y, ok := ⋯, cl := ⋯ } = { p := fun x => f x Y, ok := ⋯, cl := ⋯ }
  · ext x l; /-> x : ℕ;  l : ℤ  ⊢ ({ p := fun x => f x y, ok := ⋯, cl := ⋯ }.p x).f l = ({ p := fun x => f x Y, ok := ⋯, cl := ⋯ }.p x).f l -/ simpa [hf, h] using (a l x y).2.2.2.2.2.symm
  --> ⊢ … ≤ ∑ i ∈ range Y, (row w v X l₁).U ((lev (f 0 0), fun y => -up (lev (f 0 0)) +ᵥ { p := fun x => f x y, ok := ⋯, cl := ⋯ }).2 i) + l₃ * ((row w v X l₁).chg (lev (f 0 0), fun y => -up (lev (f 0 0)) +ᵥ { p := fun x => f x y, ok := ⋯, cl := ⋯ }).2 0 - (row w v X l₁).chg (lev (f 0 0), fun y => -up (lev (f 0 0)) +ᵥ { p := fun x => f x y, ok := ⋯, cl := ⋯ }).2 Y)
  have h1 y := sum_range_sub' (fun x => (tot (f x y) : ℝ)) X
  --> h1 : ∀ (y : ℕ), ∑ i ∈ range X, (↑(tot (f i y)) - ↑(tot (f (i + 1) y))) = ↑(tot (f 0 y)) - ↑(tot (f X y))
  have h2 x := sum_range_sub' (fun y => (tot (f x y) : ℝ)) Y
  --> h2 : ∀ (x : ℕ), ∑ i ∈ range Y, (↑(tot (f x i)) - ↑(tot (f x (i + 1)))) = ↑(tot (f x 0)) - ↑(tot (f x Y))
  have h3 x y : ∑ l ∈ range w, (p l x y : ℝ) = tot (f x y) := by simp [tot, hf]
  simp only [Sec.En, sum_comm (s := range w), sum_sub_distrib (s := range w)]
  simp only [sum_add_distrib, ← mul_sum, sum_sub_distrib (s := range w), h3, sum_const]
  --> ⊢ c * ↑w * ↑X * ↑Y + ∑ x ∈ range X, ∑ x_1 ∈ range Y, (l₁ * (↑(tot (f x x_1)) - ↑(tot (f (x + 1) x_1))) + l₃ * (↑(tot (f x x_1)) - ↑(tot (f x (x_1 + 1)))) - (#(range w) • c - #(range w) • (l₃ / 2) - (l₁ - l₃) / 2 * #(range w) • (↑v / ↑w))) ≤ ∑ x ∈ range Y, (row w v X l₁).U (-up (lev (f 0 0)) +ᵥ { p := fun x_1 => f x_1 x, ok := ⋯, cl := ⋯ }) + l₃ * ((row w v X l₁).chg (fun y => …) 0 - (row w v X l₁).chg (fun y => …) Y)
  simp only [sub_eq_add_neg (_ + _ : ℝ), sum_add_distrib, ← mul_sum, h2]
  --> ⊢ c * ↑w * ↑X * ↑Y + (l₁ * ∑ i ∈ range X, ∑ i_1 ∈ range Y, (↑(tot (f i i_1)) - ↑(tot (f (i + 1) i_1))) + l₃ * ∑ i ∈ range X, (↑(tot (f i 0)) - ↑(tot (f i Y))) + ∑ x ∈ range X, ∑ x ∈ range Y, -…) ≤ …
  rw [sum_comm]
  --> ⊢ c * ↑w * ↑X * ↑Y + (l₁ * ∑ y ∈ range Y, ∑ x ∈ range X, (↑(tot (f x y)) - ↑(tot (f (x + 1) y))) + … + …) ≤ …
  simp only [h1]
  --> ⊢ c * ↑w * ↑X * ↑Y + (l₁ * ∑ x ∈ range Y, (↑(tot (f 0 x)) - ↑(tot (f X x))) + … + …) ≤ …
  simp [row, Par.chg, tot_vadd, sum_add_distrib, ← mul_sum, mul_assoc, sl.real (-1, 1)]
  have := sl.pos
  --> this : 0 < w  ⊢ (long)
  apply le_of_eq; field_simp; ring

theorem to_cols : PF (Walks (-1, 1) (2 * L) {(L : Tr) * (-1, 1)}) (fun p => ∑ i ∈ range (2 * L),
    ((row w v X l₁).U (p i) + l₃ * kink L i * (row w v X l₁).chg p i)) ≤ (col w v L l₃).free l₁ X := by
  refine PF_le (fun p q => ∀ x y, (p y).p x = (q x).p y) (fun p ⟨a, b, c⟩ => ⟨fun x => ⟨fun y => (p y).p x,
    fun y => ⟨fun h => adj_walk.1 ((a y).1 h) x, fun h => by simp only [(a y).2 h]⟩, fun k h => by simp [c k h]⟩,
    ⟨fun x => ⟨fun h => adj_walk.2 fun y => ((p y).ok x).1 h, fun h => Walk.ext (funext fun y => ((p y).ok x).2 h)⟩,
    b, nofun⟩, fun _ _ => rfl, ?_⟩) fun _ _ _ _ _ a b => by ext; /-> x✝⁷ : ℕ → Walk (Line w v) (1, 0) X ∅;  x✝⁶ : x✝⁷ ∈ Walks (-1, 1) (2 * L) {↑L * (-1, 1)};  x✝⁵ : ℕ → Walk (Line w v) (1, 0) X ∅;  x✝⁴ : x✝⁵ ∈ Walks (-1, 1) (2 * L) {↑L * (-1, 1)};  x✝³ : ℕ → Col w v L;  a : ∀ (x y : ℕ), (x✝⁷ y).p x = (x✝³ x).p y;  b : ∀ (x y : ℕ), (x✝⁵ y).p x = (x✝³ x).p y;  x✝ : ℤ  ⊢ ((x✝⁷ x✝²).p x✝¹).f x✝ = ((x✝⁵ x✝²).p x✝¹).f x✝ -/ rw [a, b]
  --> p : ℕ → Walk (Line w v) (1, 0) X ∅;  x✝ : p ∈ Walks (-1, 1) (2 * L) {↑L * (-1, 1)}
  --> a : IsWalk (-1, 1) (2 * L) p;  b : lev (p 0) = 0;  c : ∀ k ∈ {↑L * (-1, 1)}, p (2 * L) = k +ᵥ p 0
  --> ⊢ … ≤ ∑ i ∈ range X, (col w v L l₃).U ((fun x => { p := fun y => (p y).p x, ok := ⋯, cl := ⋯ }) i) + l₁ * ((col w v L l₃).chg (fun x => { p := fun y => (p y).p x, ok := ⋯, cl := ⋯ }) 0 - (col w v L l₃).chg (fun x => { p := fun y => (p y).p x, ok := ⋯, cl := ⋯ }) X)
  simp only [row, col, Par.chg, sum_add_distrib, mul_assoc l₃, ← mul_sum]
  rw [sum_comm]
  simp [← mul_sum, ← mul_div_assoc, mul_left_comm (X : ℝ), mul_assoc, sl.real, neg_add_eq_sub]; linarith

omit [Chr] in
theorem wrap {M : ℕ} (h : 0 < M) (e : 2 ∣ M) : ∃ r : ℤ → ℕ, (∀ x, r x < M ∧ r x % 2 = x % 2) ∧ (∀ x, r (x + M) = r x) ∧
    (∀ x ∈ range M, r x = x) ∧ ∀ x, r (x + 1) = r x + 1 ∨ r (x + 1) = 0 ∧ r x + 1 = M := by
  choose r hr using fun x => Int.eq_ofNat_of_zero_le (Int.emod_nonneg x (b := M) (by omega))
  --> r : ℤ → ℕ;  hr : ∀ (x : ℤ), x % ↑M = ↑(r x)
  have lt x := hr x ▸ Int.emod_lt_of_pos x (b := M) (by omega)
  --> lt : ∀ (x : ℤ), ↑(r x) < ↑M
  have id (x : ℕ) (h : x < M) : r x = x := by zify; /-> ⊢ ↑(r ↑x) = ↑x -/ rw [← hr, Int.emod_eq_of_lt] <;> omega
  have per x : r (x + M) = r x := by zify; /-> ⊢ ↑(r (x + ↑M)) = ↑(r x) -/ simp [← hr]
  refine ⟨r, fun x => ⟨mod_cast lt x, hr x ▸ Int.emod_emod_of_dvd _ (by omega)⟩, per, by simpa, fun x => ?_⟩
  --> x : ℤ
  rw [show r (x + 1) = r ↑(r x + 1) by zify; /-> ⊢ ↑(r (x + 1)) = ↑(r (↑(r x) + 1)) -/ simp [← hr]]
  --> ⊢ r ↑(r x + 1) = r x + 1 ∨ r ↑(r x + 1) = 0 ∧ r x + 1 = M
  have := id (r x + 1); have := id 0 h; have := per 0; have := lt x; /-> this✝² : r x + 1 < M → r ↑(r x + 1) = r x + 1;  this✝¹ : r ↑0 = 0;  this✝ : r (0 + ↑M) = r 0;  this : ↑(r x) < ↑M -/ grind

theorem walk_ext {α : Type} [Lev α] {s k : Tr} {n : ℕ} {p q : ℕ → α} (a : IsWalk s n p) (b : IsWalk s n q)
    (c : p n = k +ᵥ p 0) (d : q n = k +ᵥ q 0) (hn : 0 < n) (h : ∀ i < n, p i = q i) : p = q :=
  funext fun i => (lt_or_ge i n).elim (h i) fun e => by rw [(a i).2 e, (b i).2 e, c, d, h 0 hn]

theorem to_reps {M K : ℕ} (hM : M = 2 * K) (hK : 0 < K) (hL : 0 < L) (φ : ℤ → ℤ → ℝ) :
    PF (Walks (1, 0) M {(K : Tr) * (1, 0)}) (fun p : ℕ → Col w v L => ∑ x ∈ range M, ∑ y ∈ range (2 * L),
      φ x y * (tot ((p x).p y) - y * (w - v) / 2 - x * v / 2)) ≤ .ofReal (Zorb M (2 * L) w v φ) := by
  rw [Zorb, finsum_mem_eq_finite_toFinset_sum _ (Reps_finite (by omega) (by omega) sl.pos),
    ENNReal.ofReal_sum_of_nonneg fun _ _ => by exact Real.exp_nonneg _,
    ← Finset.tsum_subtype' _ fun _ => ENNReal.ofReal _, Set.Finite.coe_toFinset]
  --> ⊢ … ≤ ∑' (x : ↑(Reps M (2 * L) w v)), ENNReal.ofReal (ringWt M (2 * L) w v φ ↑x)
  refine PF_le (E' := fun g => ∑ x ∈ range M, ∑ y ∈ range (2 * L), φ x y * charge w v g x y)
    (fun p g => ∀ x < M, ∀ y < 2 * L, ∀ l, g x y l = ((p x).p y).f (l + (y - x + 1) / 2) - y / 2)
    (fun p ⟨a, b, c⟩ => ?_) fun p a q b g c d => ?_
  swap
  --> p : ℕ → Col w v L;  a : p ∈ Walks (1, 0) M {↑K * (1, 0)};  q : ℕ → Col w v L
  --> b : q ∈ Walks (1, 0) M {↑K * (1, 0)};  g : ℤ → ℤ → ℤ → ℤ
  --> c : ∀ x < M, ∀ y < 2 * L, ∀ (l : ℤ), g (↑x) (↑y) l = ((p x).p y).f (l + (↑y - ↑x + 1) / 2) - ↑y / 2
  --> d : ∀ x < M, ∀ y < 2 * L, ∀ (l : ℤ), g (↑x) (↑y) l = ((q x).p y).f (l + (↑y - ↑x + 1) / 2) - ↑y / 2
  --> ⊢ p = q
  · refine walk_ext a.1 b.1 (a.2.2 _ rfl) (b.2.2 _ rfl) (by omega) fun x hx => Walk.ext <|
      walk_ext (p x).ok (q x).ok ((p x).cl _ rfl) ((q x).cl _ rfl) (by omega) fun y hy => ?_
    --> x : ℕ;  hx : x < M;  y : ℕ;  hy : y < 2 * L  ⊢ (p x).p y = (q x).p y
    ext l; /-> l : ℤ  ⊢ ((p x).p y).f l = ((q x).p y).f l -/ simpa [c x hx y hy] using d x hx y hy (l - (y - x + 1) / 2)
  --> p : ℕ → Col w v L;  x✝ : p ∈ Walks (1, 0) M {↑K * (1, 0)};  a : IsWalk (1, 0) M p;  b : lev (p 0) = 0
  --> c : ∀ k ∈ {↑K * (1, 0)}, p M = k +ᵥ p 0
  --> ⊢ ∃ j ∈ Reps M (2 * L) w v, (∀ x < M, ∀ y < 2 * L, ∀ (l : ℤ), j (↑x) (↑y) l = ((p x).p y).f (l + (↑y - ↑x + 1) / 2) - ↑y / 2) ∧ … ≤ ∑ x ∈ range M, ∑ y ∈ range (2 * L), φ ↑x ↑y * charge w v j ↑x ↑y
  obtain ⟨r, r1, r2, r3, r4⟩ := @wrap M (by omega) (by omega)
  --> r : ℤ → ℕ;  r1 : ∀ (x : ℤ), r x < M ∧ ↑(r x) % 2 = x % 2;  r2 : ∀ (x : ℤ), r (x + ↑M) = r x
  --> r3 : ∀ x ∈ range M, r ↑x = x;  r4 : ∀ (x : ℤ), r (x + 1) = r x + 1 ∨ r (x + 1) = 0 ∧ r x + 1 = M
  obtain ⟨s, s1, s2, s3, s4⟩ := @wrap (2 * L) (by omega) (by omega)
  --> s : ℤ → ℕ;  s1 : ∀ (x : ℤ), s x < 2 * L ∧ ↑(s x) % 2 = x % 2;  s2 : ∀ (x : ℤ), s (x + ↑(2 * L)) = s x
  --> s3 : ∀ x ∈ range (2 * L), s ↑x = x
  --> s4 : ∀ (x : ℤ), s (x + 1) = s x + 1 ∨ s (x + 1) = 0 ∧ s x + 1 = 2 * L
  let u (x y : ℕ) (l : ℤ) := ((p x).p y).f (l + (y - x + 1) / 2) - y / 2
  have ux x y l : u (r (x + 1)) y l = u (r x + 1) y l := by
    obtain e | ⟨e, f⟩ := r4 x <;> rw [e]
    --> e : r (x + 1) = 0;  f : r x + 1 = M  ⊢ u 0 y l = u (r x + 1) y l
    simp [u, f, c _ rfl, vadd_f]; congr 1; /-> ⊢ l + (↑y + 1) / 2 = l + (↑y - ↑M + 1) / 2 + ↑K -/ omega
  have uy x y l : u x (s (y + 1)) l = u x (s y + 1) l := by
    obtain e | ⟨e, f⟩ := s4 y <;> rw [e]
    --> e : s (y + 1) = 0;  f : s y + 1 = 2 * L  ⊢ u x 0 l = u x (s y + 1) l
    simp [u, f, (p x).cl _ rfl, vadd_f]; congr 1; /-> ⊢ l + (-↑x + 1) / 2 = l + (2 * ↑L - ↑x + 1) / 2 + -↑L -/ omega
  have su x y : ∑ l ∈ range w, u x y l = tot ((p x).p y) + (y - x + 1) / 2 * v - w * (y / 2) := by
    simp [u, sum_shift ((p x).p y).per, tot]
  have ax x y := adj₁.1 (adj_walk.1 ((a _).1 (r1 x).1) (s y))
  --> ax : ∀ (x y l : ℤ), ((p (r x)).p (s y)).f l ≤ ((p (r x + 1)).p (s y)).f l ∧ ((p (r x + 1)).p (s y)).f l ≤ ((p (r x)).p (s y)).f (l + 1)
  have ay x y := adj₂.1 (((p (r x)).ok _).1 (s1 y).1)
  --> ay : ∀ (x y l : ℤ), ((p (r x)).p (s y)).f l ≤ ((p (r x)).p (s y + 1)).f l ∧ ((p (r x)).p (s y + 1)).f l ≤ ((p (r x)).p (s y)).f (l - 1) + 1
  have le {f g : ℤ → ℤ} {i j k i' j' a b : ℤ} (h : f i ≤ g j + k) (e : i' = i ∧ j' = j ∧ b + k = a) :
      f i' - a ≤ g j' - b := by rw [e.1, e.2.1]; /-> ⊢ f i - a ≤ g j - b -/ omega
  refine ⟨fun x y => u (r x) (s y), ⟨⟨by simp [r2], by simp only [s2, implies_true], fun x y l => ?_, ?_, ?_⟩, ?_⟩,
    by simp +contextual [r3, s3, u], sum_le_sum fun x hx => sum_le_sum fun y hy => (congrArg _ ?_).le⟩
  --> x y l : ℤ  ⊢ u (r x) (s y) (l + ↑w) = u (r x) (s y) l + ↑v
  · simp only [u, add_right_comm l w, Line.per]; /-> ⊢ ((p (r x)).p (s y)).f (l + (↑(s y) - ↑(r x) + 1) / 2) + ↑v - ↑(s y) / 2 = ((p (r x)).p (s y)).f (l + (↑(s y) - ↑(r x) + 1) / 2) - ↑(s y) / 2 + ↑v -/ omega
  --> ⊢ ∀ (x x' y l : ℤ), x' = x + 1 ∨ x' = x - 1 → u (r x) (s y) l ≤ u (r x') (s y) (l + (x + y) % 2)
  · intro x x' y l h
    --> x x' y l : ℤ;  h : x' = x + 1 ∨ x' = x - 1
    have := r1 x; have := r1 x'; have := s1 y
    --> this✝¹ : r x < M ∧ ↑(r x) % 2 = x % 2;  this✝ : r x' < M ∧ ↑(r x') % 2 = x' % 2
    --> this : s y < 2 * L ∧ ↑(s y) % 2 = y % 2
    obtain rfl | rfl : x' = x + 1 ∨ x = x' + 1 := by omega
    --> ⊢ u (r x) (s y) l ≤ u (r (x + 1)) (s y) (l + (x + y) % 2)
    all_goals rw [ux]
    --> ⊢ u (r x) (s y) l ≤ u (r x + 1) (s y) (l + (x + y) % 2)
    exacts [le ((ax x y _).1.trans (add_zero _).ge) ⟨rfl, by omega⟩,
      le ((ax x' y _).2.trans (add_zero _).ge) ⟨rfl, by omega⟩]
  --> ⊢ ∀ (x y y' l : ℤ), y' = y + 1 ∨ y' = y - 1 → u (r x) (s y) l ≤ u (r x) (s y') (l + (x + y) % 2 - 1) + y % 2
  · intro x y y' l h
    --> x y y' l : ℤ;  h : y' = y + 1 ∨ y' = y - 1
    have := r1 x; have := s1 y'; have := s1 y
    --> this✝¹ : r x < M ∧ ↑(r x) % 2 = x % 2;  this✝ : s y' < 2 * L ∧ ↑(s y') % 2 = y' % 2
    --> this : s y < 2 * L ∧ ↑(s y) % 2 = y % 2
    obtain rfl | rfl : y' = y + 1 ∨ y = y' + 1 := by omega
    --> ⊢ u (r x) (s y) l ≤ u (r x) (s (y + 1)) (l + (x + y) % 2 - 1) + y % 2
    all_goals rw [uy, sub_add]
    --> ⊢ u (r x) (s y) l ≤ ((p (r x)).p (s y + 1)).f (l + (x + y) % 2 - 1 + (↑(s y + 1) - ↑(r x) + 1) / 2) - (↑(s y + 1) / 2 - y % 2)
    exacts [le ((ay x y _).1.trans (add_zero _).ge) ⟨rfl, by omega⟩, le (ay x y' _).2 ⟨rfl, by omega⟩]
  --> ⊢ ∑ l ∈ range w, (fun x y => u (r x) (s y)) 0 0 ↑l ∈ Set.Ico 0 ↑(v.gcd w)
  · simpa [su, show r 0 = 0 from r3 0 (by simp; omega), show s 0 = 0 from s3 0 (by simpa)] using
      (Int.ediv_eq_iff_of_pos sl.gcd_pos).1 b
  --> x : ℕ;  hx : x ∈ range M;  y : ℕ;  hy : y ∈ range (2 * L)
  --> ⊢ ↑(tot ((p x).p y)) - ↑y * (↑w - ↑v) / 2 - ↑x * ↑v / 2 = charge w v (fun x y => u (r x) (s y)) ↑x ↑y
  · have h1 : ((x + y) % 2 : ℤ) = 2 * ((y - x + 1) / 2) + x - y := by omega
    simp only [charge, r3 x hx, s3 y hy, su, h1, Int.emod_def y]; push_cast; /-> ⊢ … = ↑(tot ((p x).p y)) + ↑((↑y - ↑x + 1) / 2) * ↑v - ↑w * ↑(↑y / 2) - ((2 * ↑((↑y - ↑x + 1) / 2) + ↑x - ↑y) * ↑v + (↑y - 2 * ↑(↑y / 2)) * ↑w) / 2 -/ ring

end
end Tube
open Tube Finset

theorem tube : TubeIneq := by
  intro L₁ m L₂ w v l₁ l₃ σ c h1 hm h2 hv hw hσ hc
  --> L₁ m L₂ w v : ℕ;  l₁ l₃ σ c : ℝ;  h1 : 0 < L₁;  hm : 0 < m;  h2 : 0 < L₂;  hv : 0 < v;  hw : v < w
  --> hσ : 0 < σ;  hc : LeLeg l₁ l₃ (↑v / ↑w) c
  --> ⊢ Real.exp (c * ↑(4 * L₁ * m * (2 * L₂) * w)) ≤ Real.pi / (2 * Real.arctan (Real.sinh (σ * ↑(v.gcd w) / 2))) * Zorb (4 * L₁ * m) (2 * L₂) w v (force L₁ L₂ l₁ l₃ σ)
  have w0 := hv.trans hw
  --> w0 : 0 < w
  obtain ⟨_, sl⟩ : ∃ _ : Chr, Slope w v := by
    obtain ⟨p, q, cop, hp, hq⟩ := Nat.exists_coprime v w
    --> p q : ℕ;  cop : p.Coprime q;  hp : v = p * v.gcd w;  hq : w = q * v.gcd w
    obtain ⟨i, j, e⟩ := cop.isCoprime
    --> i j : ℤ;  e : i * ↑p + j * ↑q = 1
    refine ⟨⟨.mk' (fun k => k.1 * p + k.2 * q) fun _ _ => by simp; /-> x✝¹ x✝ : Tr  ⊢ (x✝¹.1 + x✝.1) * ↑p + (x✝¹.2 + x✝.2) * ↑q = x✝¹.1 * ↑p + x✝¹.2 * ↑q + (x✝.1 * ↑p + x✝.2 * ↑q) -/ ring,
      .mk' (fun k => (k * i, k * j)) (by simp [add_mul]), fun k => by simp; linear_combination k * e⟩, ?_⟩
    --> ⊢ Slope w v
    refine @Slope.mk (_) w v w0 fun k => ?_
    --> k : Tr  ⊢ ↑(v.gcd w) * χ k = k.1 * ↑v + k.2 * ↑w
    zify at hp hq
    --> hp : ↑v = ↑p * ↑(v.gcd w);  hq : ↑w = ↑q * ↑(v.gcd w)
    change _ * (k.1 * p + k.2 * q) = _; /-> ⊢ ↑(v.gcd w) * (k.1 * ↑p + k.2 * ↑q) = k.1 * ↑v + k.2 * ↑w -/ linear_combination -k.1 * hp - k.2 * hq
  --> w✝ : Chr;  sl : Slope w v
  by_contra! lt
  --> lt : Real.pi / (2 * Real.arctan (Real.sinh (σ * ↑(v.gcd w) / 2))) * Zorb (4 * L₁ * m) (2 * L₂) w v (force L₁ L₂ l₁ l₃ σ) < Real.exp (c * ↑(4 * L₁ * m * (2 * L₂) * w))
  --> ⊢ False
  rw [← ENNReal.ofReal_lt_ofReal_iff (Real.exp_pos _), ENNReal.ofReal_mul (by positivity)] at lt
  --> lt : ENNReal.ofReal (Real.pi / …) * ENNReal.ofReal (Zorb (4 * L₁ * m) (2 * L₂) w v (force L₁ L₂ l₁ l₃ σ)) < ENNReal.ofReal (Real.exp (c * ↑(4 * L₁ * m * (2 * L₂) * w)))
  obtain ⟨t, a, b⟩ := ex_btwn lt
  --> t : ℝ
  --> a : ENNReal.ofReal (Real.pi / (2 * Real.arctan (Real.sinh (σ * ↑(v.gcd w) / 2)))) * ENNReal.ofReal (Zorb (4 * L₁ * m) (2 * L₂) w v (force L₁ L₂ l₁ l₃ σ)) < ex t
  --> b : ex t < ENNReal.ofReal (Real.exp (c * ↑(4 * L₁ * m * (2 * L₂) * w)))
  obtain ⟨t, rfl⟩ := mul_right_surjective₀ (a := ((4 * L₁ * m * (2 * L₂) * w : ℕ) : ℝ)) (by positivity) t
  --> a : … < ex ((fun g => g * ↑(4 * L₁ * m * (2 * L₂) * w)) t)
  --> b : ex ((fun g => g * ↑(4 * L₁ * m * (2 * L₂) * w)) t) < …
  refine b.not_ge (ex_le.2 (mul_le_mul_of_nonneg_right
    ((lane (c' := t - l₃ / 2 - (l₁ - l₃) / 2 * (v / w)) hv hw hc fun n => ?_).trans_eq (by ring)) (by positivity)))
  --> n : ℕ
  --> ⊢ ∃ X ≥ n, ∃ Y ≥ n, (6 * ↑v) ^ 2 * { X := X, Y := Y, l₁ := l₁, l₃ := l₃, c := t - l₃ / 2 - (l₁ - l₃) / 2 * (↑v / ↑w) }.Zp w v ≤ 1
  obtain ⟨X, hX, a⟩ := (col w v L₂ l₃).fold_sharp (l := l₁) (γ := t * w * (2 * L₂)) (σ := σ * v.gcd w)
    (by positivity) (by simp [col]; omega) h1 hm
    (ENNReal.natCast_ne_top #(Icc 0 (L₂ * χ (-1, 1)))) n (by
      --> ⊢ (cst (σ * ↑(v.gcd w)) * PF (Walks (col w v L₂ l₃).s (4 * L₁ * m) {↑(2 * L₁ * m) * (col w v L₂ l₃).s}) fun p => ∑ i ∈ range (4 * L₁ * m), ((col w v L₂ l₃).U (p i) + (l₁ * ↑(kink L₁ ↑i) + σ * ↑(v.gcd w) / 2 / (col w v L₂ l₃).κ * ↑(kink (2 * L₁) ↑i)) * (col w v L₂ l₃).chg p i)) < ex (t * ↑w * (2 * ↑L₂) * (4 * ↑L₁ * ↑m))
      refine lt_of_le_of_lt ?_ (a.trans_eq (by push_cast; /-> ⊢ ex (t * (4 * ↑L₁ * ↑m * (2 * ↑L₂) * ↑w)) = ex (t * ↑w * (2 * ↑L₂) * (4 * ↑L₁ * ↑m)) -/ ring_nf))
      --> ⊢ … ≤ ENNReal.ofReal (Real.pi / (2 * Real.arctan (Real.sinh (σ * ↑(v.gcd w) / 2)))) * ENNReal.ofReal (Zorb (4 * L₁ * m) (2 * L₂) w v (force L₁ L₂ l₁ l₃ σ))
      grw [← to_reps w v L₂ (K := 2 * L₁ * m) (by ring) (by positivity) h2]
      --> ⊢ … ≤ … * PF (Walks (1, 0) (4 * L₁ * m) {↑(2 * L₁ * m) * (1, 0)}) fun p => ∑ x ∈ range (4 * L₁ * m), ∑ y ∈ range (2 * L₂), force L₁ L₂ l₁ l₃ σ ↑x ↑y * (↑(tot ((p x).p y)) - ↑y * (↑w - ↑v) / 2 - ↑x * ↑v / 2)
      refine (congrArg _ (congrArg _ (funext fun p => sum_congr rfl fun x _ => ?_))).le
      --> p : ℕ → Col w v L₂;  x : ℕ;  x✝ : x ∈ range (4 * L₁ * m)
      --> ⊢ (col w v L₂ l₃).U (p x) + (l₁ * ↑(kink L₁ ↑x) + … * ↑(kink (2 * L₁) ↑x)) * (col w v L₂ l₃).chg p x = …
      have := sum_kink_zero L₂ 1
      --> this : ∑ x ∈ range (2 * L₂ * 1), ↑(kink L₂ ↑x) = 0
      rw [mul_one] at this
      --> this : ∑ x ∈ range (2 * L₂), ↑(kink L₂ ↑x) = 0
      have e : σ * v.gcd w / 2 / (2 * L₂ * v.gcd w) = σ / (4 * L₂) := by field_simp; /-> ⊢ 4 = 2 ^ 2 -/ ring
      simp only [col, e, Par.chg, force, add_mul, sum_add_distrib, mul_assoc l₃, ← mul_sum]
      simp [mul_sub _ _ (x * v / 2 : ℝ), ← sum_mul, this, mul_assoc, sl.real]; ring)
  --> X : ℕ;  hX : X ≥ n
  --> a : ↑(#(Icc 0 (↑L₂ * χ (-1, 1)))) * (col w v L₂ l₃).free l₁ X < ex (t * ↑w * (2 * ↑L₂) * ↑X)
  obtain ⟨Y, hY, a⟩ := (row w v X l₁).fold_crude (l := l₃) (γ := t * w * X)
    (C := (6 * v) ^ 2 * #(Icc 0 (w * v : ℤ))) h2 (by finiteness) n
    ((mul_le_mul_right (to_cols ..) _).trans_lt (a.trans_eq (by ring_nf)))
  --> Y : ℕ;  hY : Y ≥ n
  --> a : (6 * ↑v) ^ 2 * ↑(#(Icc 0 (↑w * ↑v))) * (row w v X l₁).free l₃ Y < ex (t * ↑w * ↑X * ↑Y)
  refine ⟨X, hX, Y, hY, (ENNReal.mul_le_mul_iff_right (ex_ne_zero (t * w * X * Y)) (ex_ne_top _)).1 ?_⟩
  --> ⊢ ex (t * ↑w * ↑X * ↑Y) * ((6 * ↑v) ^ 2 * …) ≤ ex (t * ↑w * ↑X * ↑Y) * 1
  grw [mul_left_comm, to_rows, sum_const, nsmul_eq_mul, ← mul_assoc, a, mul_one]

end SP

end

section -- UTest.Main




/-! The soundness of a test of the upper side. See docs/UTest.md. -/

namespace SP
open Finset Kern _root_.Src SP.Fast Real

namespace UTest

theorem utFirst_eq {n f} (h : utFirst n f = 1) : ∃ a, f a = 1 := by
  simp only [utFirst] at h
  --> h : Lang.fix (fun result a => if a = 0 then 0 else if result (a - 1) = 0 then f (a - 1) else result (a - 1)) n = 1
  induction n <;> rw [Lang.fix_eq] at h <;> simp at h; /-> a✝ : Lang.fix (fun result a => if a = 0 then 0 else if result (a - 1) = 0 then f (a - 1) else result (a - 1)) n✝ = 1 → ∃ a, f a = 1;  h : (if Lang.fix … n✝ = 0 then f n✝ else Lang.fix (fun result a => if a = 0 then 0 else if result (a - 1) = 0 then f (a - 1) else result (a - 1)) n✝) = 1 -/ grind

/-- Run `k` reads `m` blocks from `1 + p k` on, and sweep `s` reads block `code s`. -/
def Apart (code : ℕ → ℕ) (p m : ℕ) : Prop := StrictMono code ∧ (∀ s, m < code s) ∧ ∀ s i, code s = i + 1 → m ≤ i % p

theorem interleave {gap} (h : 0 < gap) (m) : Apart (fun s => 1 + m * (s / gap + 1) + s) (m + gap) m := by
  refine ⟨fun _ _ h => add_lt_add_of_le_of_lt (by gcongr) h, by simp only [mul_add]; omega, fun s i _ => ?_⟩
  --> s i : ℕ;  x✝ : (fun s => 1 + m * (s / gap + 1) + s) s = i + 1  ⊢ m ≤ i % (m + gap)
  rw [show i = m + s % gap + (m + gap) * (s / gap) by linarith [s.mod_add_div gap], (split_eq (by simp [s.mod_lt h]) _).1]; /-> ⊢ m ≤ m + s % gap -/ simp

variable (C : UTest) (F : Prob.Num.Facts) (F' : Fast.Tab.Facts) (E : Est.Score.Facts) {c : ℝ} (c0 : 0 ≤ c) (ok : 0 < C.refs ∧ C.free < C.sweeps ∧ 2 ^ 32 % C.shots = 0)

include F F' E c0 ok in
theorem accept {code p m} (N) (hm : C.runs + C.A.top (2 * C.half) * (C.sweeps + 1) < C.stride * m) (hp : Apart code p m) : ∃ A, Reads .univ A ∧
    (∀ (ω : Src) u, (∀ g ∈ C.S, C.Shown u (C.sample code N g ω)) → let q := if C.every = 0 then C.stride * p else 1
      utRule ω.U C.P (C.stride * code N + q * C.runs)
        (fun i => utRun (rng ω.U ω.V) C.A C.A.top C.P C.x1 C.x3 c u (utClamp C.P C.Q) (utClamp C.P C.R) (C.stride + q * i)) = 0 → A ω) ∧
    Zorb (4 * C.L1) (2 * C.L2) C.w C.v C.φ * Pr A ≤
      exp (((2 * C.half + 1) * (N + C.sweeps + 2) : ℕ) / (10 ^ 12 : ℕ)) * C.v.gcd C.w / (2 * C.w) * C.refs * c / 2 ^ 32 := by
  obtain ⟨inj, pos, hp⟩ := hp
  --> inj : StrictMono code;  pos : ∀ (s : ℕ), m < code s;  hp : ∀ (s i : ℕ), code s = i + 1 → m ≤ i % p
  have sp s k (h : k < C.refs) : C.Spec c (c / 2 ^ 32 * Ex (C.fee c ·)) (utClamp C.P C.Q) (utClamp C.P C.R) (C.shots - (s + 1)) k := by
    by_cases e : C.every = 0
    --> e : C.every = 0
    · rw [show C.fee c = fun _ => 2 ^ 32 from funext fun _ => if_pos (mul_eq_zero_of_right _ e), Ex_const, Nat.cast_pow, Nat.cast_two, div_mul_cancel₀ _ (by positivity)]
      --> ⊢ C.Spec c c (utClamp C.P C.Q) (utClamp C.P C.R) (C.shots - (s + 1)) k
      exact run_spec F F' c0 e (by simp [utClamp, e]) (by simp [utClamp, e]) ok.2.1 h
    --> e : ¬C.every = 0
    exact shot_spec F F' E c0 e fun _ => if_neg e
  choose! W hW le using sp
  --> W : ℕ → ℕ → Cfg → Src → ℝ
  --> hW : ∀ (s k : ℕ), k < C.refs → ∀ g ∈ C.Norm, Reads {i | i.1 ≤ C.A.top (2 * C.half) * (C.sweeps + 1)} (W s k g) ∧ (∀ (ω : Src), 0 ≤ W s k g ω) ∧ ∀ (u : ℕ → ℕ), C.Shown u g → ∀ (ω : Src) (p m : ℕ), ↑(utRun (rng ω.U ω.V) C.A C.A.top C.P C.x1 C.x3 c u (utClamp C.P C.Q) (utClamp C.P C.R) p m k (C.shots - (s + 1)) 0) ≤ W s k g (ω.via fun x => p + x)
  --> le : ∀ (s k : ℕ), k < C.refs → ∀ (s_1 : Finset Cfg), (∀ g ∈ s_1, g ∈ C.Norm) → ∑ g ∈ s_1, C.wt g * Ex (W s k g) ≤ ((1 + 4e-13) ^ (2 * C.half)) ^ C.sweeps * (c / 2 ^ 32 * Ex fun x => ↑(C.fee c x))
  let V g s ω := ⌊∑ k ∈ range C.refs, W s k g ω⌋₊
  have rW {g} G s k h := (hW s k (mem_range.1 h) g G).1
  --> rW : ∀ {g : Cfg}, g ∈ C.Norm → ∀ (s k : ℕ), k ∈ range C.refs → Reads {i | i.1 ≤ C.A.top (2 * C.half) * (C.sweeps + 1)} (W s k g)
  have r {g} G s := Reads.of_finset _ (@rW g G s) fun _ _ => sum_congr rfl
  --> r : ∀ {g : Cfg}, g ∈ C.Norm → ∀ (s : ℕ), Reads {i | i.1 ≤ C.A.top (2 * C.half) * (C.sweeps + 1)} fun x => ∑ i ∈ range C.refs, W s i g x
  have s0 := Nat.pos_of_lt_mul_right hm
  --> s0 : 0 < C.stride
  have dvd := Nat.dvd_of_mod_eq_zero ok.2.2
  --> dvd : C.shots ∣ 2 ^ 32
  have S0 := Nat.pos_of_dvd_of_pos dvd (by simp)
  --> S0 : 0 < C.shots
  generalize hq : ite (C.every = 0) _ 1 = q
  --> q : ℕ;  hq : (if C.every = 0 then C.stride * p else 1) = q
  --> ⊢ ∃ A, Reads Set.univ A ∧ (∀ (ω : Src) (u : ℕ → ℕ), … → let q := q; …) ∧ …
  have R {g} G s : Reads _ (V g s) := (r G s).map _
  --> R : ∀ {g : Cfg}, g ∈ C.Norm → ∀ (s : ℕ), Reads {i | i.1 ≤ C.A.top (2 * C.half) * (C.sweeps + 1)} (V g s)
  have le₁ {k j} (_ : k ≤ C.runs) (_ : j ≤ C.A.top (2 * C.half) * (C.sweeps + 1)) : (q * k + j) / C.stride % p < m := by
    split_ifs at hq <;> simp only [← hq, mul_assoc, Nat.mul_add_div s0, Nat.mul_add_mod] <;> exact (Nat.mod_le ..).trans_lt (Nat.div_lt_of_lt_mul (by omega))
  let B g := Rule (C.fee c) C.shots C.runs q C.stride (C.stride * code N + q * C.runs) (V g)
  have rB g G : Reads _ (B g) ∧ _ := Pr_rule (reads_fee E) (fun _ => (fee_mem _).2) (@R g G) (dvd.trans (by simp)) (by have := C.top_le; /-> g : Cfg;  G : g ∈ C.Norm;  this : C.M.top C.half + 5 ≤ C.stride  ⊢ 2 < C.stride -/ omega)
    (by grw [← Nat.succ_le_of_lt (pos N), C.stride.mul_succ]; /-> g : Cfg;  G : g ∈ C.Norm  ⊢ C.stride + q * C.runs + C.A.top (2 * C.half) * (C.sweeps + 1) ≤ C.stride * m + C.stride + q * C.runs -/ omega)
  --> rB : ∀ g ∈ C.Norm, Reads {i | i.1 = 0 ∨ i.1 = 2 ∨ C.stride * code N + q * C.runs < i.1 ∨ ∃ k ≤ C.runs, ∃ j ≤ C.A.top (2 * C.half) * (C.sweeps + 1), i.1 = C.stride + q * k + j} (B g) ∧ (Ex fun x => ↑(C.fee c x)) * Pr (Rule (C.fee c) C.shots C.runs q C.stride (C.stride * code N + q * C.runs) (V g)) ≤ (∑ s ∈ range C.shots, Ex fun x => ↑(V g s x)) / ↑C.shots
  have F0 : 0 < Ex (C.fee c ·) := by grw [← Ex_mono' (f := fun _ => 1) ((reads_fee E).map _) (by simp) fun _ => Nat.one_le_cast.2 (fee_mem _).1]; /-> ⊢ 0 < Ex fun x => 1 -/ simp
  have PB g (G : g ∈ C.Norm) : Pr (B g) ≤ (∑ s ∈ range C.shots ×ˢ range C.refs, Ex (W s.1 s.2 g)) / C.shots / Ex (C.fee c ·) := by
    rw [sum_product, le_div_iff₀' F0]
    --> ⊢ (Ex fun x => ↑(C.fee c x)) * Pr (B g) ≤ (∑ x ∈ range C.shots, ∑ y ∈ range C.refs, Ex (W (x, y).1 (x, y).2 g)) / ↑C.shots
    refine (rB g G).2.trans (div_le_div_of_nonneg_right (sum_le_sum fun s _ => ?_) (by positivity))
    --> s : ℕ;  x✝ : s ∈ range C.shots
    --> ⊢ (Ex fun x => ↑(V g s x)) ≤ ∑ y ∈ range C.refs, Ex (W (s, y).1 (s, y).2 g)
    exact (Ex_mono' (r G s) (by simp) fun _ => Nat.floor_le (sum_nonneg fun k h => (hW s k (mem_range.1 h) g G).2.1 _)).trans_eq (Ex_sum (rW G s))
  have H := C.sample_step (N := N) F inj.injective fun _ => (pos _).ne_zero
  --> H : Step {i | 0 < i.1 ∧ i.1 ≠ 2 ∧ (i.1 < C.stride ∨ ∃ s < N, i.1 / C.stride = code s)} ((1 + 4e-13) ^ (C.half * (N + 1) + 1) / ↑(8 * C.w)) C.S C.μ C.Norm C.wt (C.sample code N) fun x x_1 => 1
  obtain ⟨s, hs, Z⟩ := C.total
  --> s : Finset Cfg;  hs : ∀ g ∈ s, g ∈ C.S
  --> Z : Zorb (4 * C.L1) (2 * C.L2) C.w C.v C.φ ≤ ↑(4 * C.v.gcd C.w) * ∑ g ∈ s, C.μ g
  have rA g h := (((H.reads g (hs g h)).map (·.1)).mono (Set.subset_univ _)).bind B fun _ => (rB _ (H.mem g (hs g h) _)).1.mono (Set.subset_univ _)
  --> rA : ∀ g ∈ s, Reads Set.univ fun ω => B (C.sample code N g ω, 1).1 ω
  refine ⟨_, .of_finset s rA (g := fun ω => ∀ g ∈ s, B (C.sample code N g ω) ω) (by simp +contextual), fun ω u S e g h => ?_, ?_⟩
  --> ω : Src;  u : ℕ → ℕ;  S : ∀ g ∈ C.S, C.Shown u (C.sample code N g ω)
  --> e : (utRule ω.U C.P (C.stride * code N + q * C.runs) fun i => utRun (rng ω.U ω.V) C.A C.A.top C.P C.x1 C.x3 c u (utClamp C.P C.Q) (utClamp C.P C.R) (C.stride + q * i)) = 0
  --> g : Cfg;  h : g ∈ s  ⊢ B (C.sample code N g ω) ω
  · refine paid S0 ok.1 rfl (fun i _ k l s a => Nat.le_floor ?_) (fun _ _ _ _ => ite_congr rfl (fun _ => rfl) fun e => ?_) e
    --> hs : ∀ g ∈ s✝, g ∈ C.S
    --> Z : Zorb (4 * C.L1) (2 * C.L2) C.w C.v C.φ ≤ ↑(4 * C.v.gcd C.w) * ∑ g ∈ s✝, C.μ g
    --> rA : ∀ g ∈ s✝, Reads Set.univ fun ω => B (C.sample code N g ω, 1).1 ω;  h : g ∈ s✝;  i k : ℕ
    --> l : k < C.refs;  s : ℕ;  a : s < C.shots
    --> ⊢ ↑(utRun (rng ω.U ω.V) C.A C.A.top C.P C.x1 C.x3 c u (utClamp C.P C.Q) (utClamp C.P C.R) (C.stride + q * i) x✝ k (C.shots - (s + 1)) 0) ≤ ∑ k ∈ range C.refs, W ((C.shots * i + s) % C.shots) k (C.sample code N g ω) (ω.via fun x => C.stride + q * ((C.shots * i + s) / C.shots) + x)
    · have this k l := (hW s k l _ (H.mem g (hs g h) ω)).2
      --> this : ∀ k < C.refs, (∀ (ω_1 : Src), 0 ≤ W s k (C.sample code N g ω) ω_1) ∧ ∀ (u : ℕ → ℕ), C.Shown u (C.sample code N g ω) → ∀ (ω_1 : Src) (p m : ℕ), ↑(utRun (rng ω_1.U ω_1.V) C.A C.A.top C.P C.x1 C.x3 c u (utClamp C.P C.Q) (utClamp C.P C.R) p m k (C.shots - (s + 1)) 0) ≤ W s k (C.sample code N g ω) (ω_1.via fun x => p + x)
      simp only [add_comm _ s, split_eq a]
      --> ⊢ … ≤ ∑ x ∈ range C.refs, W s x (C.sample code N g ω) (ω.via fun x => C.stride + q * i + x)
      exact ((this k l).2 u (S g (hs g h)) ω ..).trans (single_le_sum (fun k l => (this k (mem_range.1 l)).1 _) (mem_range.2 l))
    --> e : ¬C.clip * C.every = 0
    --> ⊢ utRun (rng ω.U ω.V) C.A C.A.top C.P C.x1 C.x3 c u (utClamp C.P C.Q) (utClamp C.P C.R) (C.stride + q * x✝³) x✝² x✝¹ 0 (C.stride * code N + q * C.runs + x✝ + 1) = C.clipped c (esPass C.model (2 * C.half) C.w fun j l z => below (((ω.via fun p => if p = 0 then 0 else C.stride * code N + q * C.runs + p).via fun x => x✝ + x).U (1 + (63 * j + l))) (esOdds z))
    simp [utRun, right_ne_zero_of_mul e, utShot, clipped, rng, add_assoc]
  --> ⊢ (… * Pr fun ω => ∀ g ∈ s, B (C.sample code N g ω) ω) ≤ …
  obtain ⟨t, ht, L⟩ := H.sum_le' hs _ (fun g G => (rB g G).1.map ind) (by
    --> ⊢ ∀ i ∈ {i | 0 < i.1 ∧ i.1 ≠ 2 ∧ (i.1 < C.stride ∨ ∃ s < N, i.1 / C.stride = code s)}, i ∉ {i | i.1 = 0 ∨ i.1 = 2 ∨ C.stride * code N + q * C.runs < i.1 ∨ ∃ k ≤ C.runs, ∃ j ≤ C.A.top (2 * C.half) * (C.sweeps + 1), i.1 = C.stride + q * k + j}
    clear * - hp inj pos le₁ s0
    rintro ⟨i, _⟩ ⟨_, _, h⟩ (_ | _ | l | ⟨k, _, j, l, rfl : i = _⟩); omega; /-> i : ℕ;  left✝¹ : 0 < (i, snd✝).1;  left✝ : (i, snd✝).1 ≠ 2;  h : (i, snd✝).1 < C.stride ∨ ∃ s < N, (i, snd✝).1 / C.stride = code s;  h✝ : (i, snd✝).1 = 2  ⊢ False -/ omega
    --> i : ℕ;  left✝¹ : 0 < (i, snd✝).1;  left✝ : (i, snd✝).1 ≠ 2
    --> h : (i, snd✝).1 < C.stride ∨ ∃ s < N, (i, snd✝).1 / C.stride = code s
    --> l : C.stride * code N + q * C.runs < (i, snd✝).1  ⊢ False
    · have : code N ≤ i / C.stride := (Nat.le_div_iff_mul_le s0).2 (by grind)
      have _ := pos N; have := @Nat.div_eq_of_lt i C.stride; /-> x✝ : m < code N;  this : i < C.stride → i / C.stride = 0 -/ grind [StrictMono]
    --> k : ℕ;  left✝² : k ≤ C.runs;  j : ℕ;  l : j ≤ C.A.top (2 * C.half) * (C.sweeps + 1)
    --> left✝¹ : 0 < (C.stride + q * k + j, snd✝).1;  left✝ : (C.stride + q * k + j, snd✝).1 ≠ 2
    --> h : (C.stride + q * k + j, snd✝).1 < C.stride ∨ ∃ s < N, (C.stride + q * k + j, snd✝).1 / C.stride = code s
    --> ⊢ False
    obtain _ | ⟨s, -, e⟩ := h; /-> h✝ : (C.stride + q * k + j, snd✝).1 < C.stride -/ omega
    --> s : ℕ;  e : (C.stride + q * k + j, snd✝).1 / C.stride = code s
    rw [add_assoc, Nat.add_div_left _ s0] at e; exact (hp s _ e.symm).not_gt (le₁ ‹_› l)) fun _ _ => Pr_nonneg
  --> t : Finset Cfg;  ht : ∀ y ∈ t, y ∈ C.Norm
  --> L : (∑ x ∈ s, C.μ x * Ex fun ω => 1 * ind (B (C.sample code N x ω) ω)) ≤ (1 + 4e-13) ^ (C.half * (N + 1) + 1) / ↑(8 * C.w) * ∑ y ∈ t, C.wt y * Ex fun ω => ind (B y ω)
  have k : 1 ≤ (1 + 4e-13 : ℝ) ∧ 1 + 4e-13 ≤ exp (1 / (10 ^ 12 : ℕ)) := by grw [← add_one_le_exp]; /-> ⊢ 1 ≤ 1 + 4e-13 ∧ 1 + 4e-13 ≤ 1 / ↑(10 ^ 12) + 1 -/ norm_num
  generalize (1 + 4e-13 : ℝ) = κ, 10 ^ 12 = d at *
  --> κ : ℝ;  d : ℕ
  --> le : ∀ (s k : ℕ), k < C.refs → ∀ (s_1 : Finset Cfg), (∀ g ∈ s_1, g ∈ C.Norm) → ∑ g ∈ s_1, C.wt g * Ex (W s k g) ≤ (κ ^ (2 * C.half)) ^ C.sweeps * …
  --> H : Step … (κ ^ (C.half * (N + 1) + 1) / ↑(8 * C.w)) C.S C.μ C.Norm C.wt (C.sample code N) fun x x_1 => 1
  --> L : … ≤ κ ^ (C.half * (N + 1) + 1) / ↑(8 * C.w) * …;  k : 1 ≤ κ ∧ κ ≤ rexp (1 / ↑d)
  --> ⊢ … ≤ rexp (… / ↑d) * ↑(C.v.gcd C.w) / (2 * ↑C.w) * ↑C.refs * c / 2 ^ 32
  have κ0 := one_pos.trans_le k.1
  --> κ0 : 0 < κ
  refine (mul_le_mul_of_nonneg_right Z Pr_nonneg).trans ?_
  --> ⊢ ((↑(4 * C.v.gcd C.w) * ∑ g ∈ s, C.μ g) * …) ≤ …
  simp only [one_mul] at L
  --> L : (∑ x ∈ s, C.μ x * Ex fun ω => ind (B (C.sample code N x ω) ω)) ≤ …
  rw [mul_assoc, sum_mul, div_eq_mul_one_div _ (d : ℝ), exp_nat_mul]
  --> ⊢ (↑(4 * C.v.gcd C.w) * ∑ i ∈ s, C.μ i * …) ≤ rexp (1 / ↑d) ^ … * ↑(C.v.gcd C.w) / (2 * ↑C.w) * ↑C.refs * c / 2 ^ 32
  grw [(sum_le_sum fun g h => mul_le_mul_of_nonneg_left (Pr_mono (P := fun ω => ∀ g ∈ s, B (C.sample code N g ω) ω) (rA g h) fun _ a => a g h) μ_nonneg).trans L,
    sum_le_sum (f := fun g => C.wt g * Ex _) fun g h => mul_le_mul_of_nonneg_left (PB g (ht g h)) wt_pos.le]
  --> ⊢ ↑(4 * C.v.gcd C.w) * (κ ^ (C.half * (N + 1) + 1) / ↑(8 * C.w) * ∑ i ∈ t, C.wt i * ((∑ s ∈ range C.shots ×ˢ range C.refs, Ex (W s.1 s.2 i)) / ↑C.shots / Ex fun x => ↑(C.fee c x))) ≤ …
  simp only [← mul_div_assoc, ← sum_div, mul_sum _ _ (C.wt _)]
  --> ⊢ (↑(4 * C.v.gcd C.w) * (… * ∑ i ∈ t, ∑ i_1 ∈ range C.shots ×ˢ range C.refs, C.wt i * Ex (W i_1.1 i_1.2 i)) / ↑C.shots / Ex fun x => ↑(C.fee c x)) ≤ …
  grw [sum_comm, sum_le_sum fun k h => le k.1 k.2 (mem_range.1 (mem_product.1 h).2) t ht, ← k.2,
    ← pow_le_pow_right₀ k.1 (show C.half * (N + 1) + 1 + 2 * C.half * C.sweeps ≤ (2 * C.half + 1) * (N + C.sweeps + 2) by clear * -; ring_nf; /-> ⊢ 1 + C.half + C.half * N + C.half * C.sweeps * 2 ≤ 2 + C.half * 4 + C.half * N * 2 + C.half * C.sweeps * 2 + N + C.sweeps -/ omega)]
  --> ⊢ (↑(4 * C.v.gcd C.w) * (… * ∑ i ∈ range C.shots ×ˢ range C.refs, (κ ^ (2 * C.half)) ^ C.sweeps * (c / 2 ^ 32 * Ex fun x => ↑(C.fee c x))) / ↑C.shots / Ex fun x => ↑(C.fee c x)) ≤ κ ^ (C.half * (N + 1) + 1 + 2 * C.half * C.sweeps) * ↑(C.v.gcd C.w) / (2 * ↑C.w) * ↑C.refs * c / 2 ^ 32
  simp only [sum_const, card_product, card_range, nsmul_eq_mul]; apply le_of_eq; clear * - S0 F0; push_cast; field_simp; /-> ⊢ 4 * ↑(C.v.gcd C.w) * κ ^ (C.half * (N + 1) + 1) * ↑C.refs * (κ ^ (2 * C.half)) ^ C.sweeps * c * 2 / ↑C.w = ↑(C.v.gcd C.w) * 8 * ↑C.refs * c * … / ↑C.w -/ ring

end UTest

theorem utest (F : Prob.Num.Facts) (F' : Fast.Tab.Facts) (E : Est.Score.Facts) (T : Torus) (x₁ x₃ : ℕ) (t : ℝ) (P : Tuning) :
    ∃ A : Src → Prop, Reads .univ A ∧ (∀ ω : Src, utTest (Fast.rng ω.U ω.V) T x₁ x₃ t P = 1 → A ω) ∧
      ∀ c, LeLeg (x₁ / 2 ^ 26) (x₃ / 2 ^ 26) (T.v / T.w) c → Pr A ≤ Real.exp ((t - c) * (8 * T.L1 * T.L2 * T.w)) := by
  by_cases! h : ∀ ω : Src, utTest (rng ω.U ω.V) T x₁ x₃ t P ≠ 1
  --> h : ∀ (ω : Src), utTest (rng ω.U ω.V) T x₁ x₃ t P ≠ 1
  · exact ⟨_, .const False, h, by simp [Pr, exp_nonneg]⟩
  --> h : ∃ ω, utTest (rng ω.U ω.V) T x₁ x₃ t P = 1
  obtain ⟨a1, a2, a3, a4, vw, w, n, G, Gv, Gw, xe, x, gap, ok⟩ := (UTest.of_ite h.choose_spec).1
  --> a1 : 0 < T.L1;  a2 : 0 < P.y0;  a3 : P.y0 < T.L2;  a4 : (T.L1 + P.y0) % 2 = 0;  vw : T.v < T.w
  --> w : T.w < 64;  n : 2 * T.half < 8182
  --> G : 0 < ∑ i ∈ range T.w, if T.v * i % T.w = utGcd T.w T.v then 1 else 0;  Gv : T.v % utGcd T.w T.v = 0
  --> Gw : T.w % utGcd T.w T.v = 0;  xe : 0 < P.xe;  x : x₁ + P.xe + x₃ ≤ 2 ^ 27;  gap : 0 < P.gap
  --> ok : 0 < P.refs ∧ P.free < P.sweeps ∧ 2 ^ 32 % P.shots = 0
  obtain ⟨i, -, e⟩ := exists_ne_zero_of_sum_ne_zero G.ne'
  --> i : ℕ;  e : (if T.v * i % T.w = utGcd T.w T.v then 1 else 0) ≠ 0
  simp only [ite_ne_right_iff, ← Nat.dvd_iff_mod_eq_zero] at e Gv Gw
  --> e : T.v * i % T.w = utGcd T.w T.v ∧ 1 ≠ 0;  Gv : utGcd T.w T.v ∣ T.v;  Gw : utGcd T.w T.v ∣ T.w
  replace G := (Nat.dvd_gcd Gv Gw).antisymm (e.1 ▸ (Nat.dvd_mod_iff (Nat.gcd_dvd_right ..)).2 ((Nat.gcd_dvd_left ..).mul_right _))
  --> G : utGcd T.w T.v = T.v.gcd T.w
  have v : 0 < T.v := Nat.pos_of_ne_zero fun z => by rw [← e.1] at Gw; /-> Gw : T.v * i % T.w ∣ T.w;  z : T.v = 0  ⊢ False -/ simp [z, vw.ne_zero] at Gw
  obtain ⟨C, rfl, rfl, rfl, rfl⟩ : ∃ C : UTest, C.T = T ∧ C.P = P ∧ C.x1 = x₁ ∧ C.x3 = x₃ := ⟨⟨T, P, x₁, x₃, a1, a2, a3, a4, vw, w, n, v, x⟩, rfl, rfl, rfl, rfl⟩
  --> ⊢ ∃ A, Reads Set.univ A ∧ (∀ (ω : Src), utTest (rng ω.U ω.V) C.T C.x1 C.x3 t C.P = 1 → A ω) ∧ ∀ (c : ℝ), LeLeg (↑C.x1 / 2 ^ 26) (↑C.x3 / 2 ^ 26) (↑C.v / ↑C.w) c → Pr A ≤ rexp ((t - c) * (8 * ↑C.L1 * ↑C.L2 * ↑C.w))
  have L2 := a2.trans a3; have w0 := v.trans vw; have G0 := C.v.gcd_pos_of_pos_right w0; have r := ok.1
  --> L2 : 0 < C.L2;  w0 : 0 < C.w;  G0 : 0 < C.v.gcd C.w;  r : 0 < C.refs
  have Z c := tube C.L1 1 C.L2 C.w C.v (C.x1 / 2 ^ 26) (C.x3 / 2 ^ 26) (4 * C.L2 * C.xe / 2 ^ 26) c a1 one_pos L2 v vw (by positivity)
  --> Z : ∀ (c : ℝ), LeLeg (↑C.x1 / 2 ^ 26) (↑C.x3 / 2 ^ 26) (↑C.v / ↑C.w) c → rexp (c * ↑(4 * C.L1 * 1 * (2 * C.L2) * C.w)) ≤ π / (2 * arctan (sinh (4 * ↑C.L2 * ↑C.xe / 2 ^ 26 * ↑(C.v.gcd C.w) / 2))) * Zorb (4 * C.L1 * 1) (2 * C.L2) C.w C.v (force C.L1 C.L2 (↑C.x1 / 2 ^ 26) (↑C.x3 / 2 ^ 26) (4 * ↑C.L2 * ↑C.xe / 2 ^ 26))
  set K := π / _ with hK
  have K0 : 0 < K := by positivity
  obtain ⟨A, rA, hA, le⟩ := @UTest.accept C F F' E (exp (t * (2 * C.half * C.w : ℕ) - ((2 * C.half + 1) * (C.bottom (C.tries - 1) + C.sweeps + 2) : ℕ) / (10 ^ 12 : ℕ)) / K *
    ((2 * C.w : ℕ) / C.v.gcd C.w) / C.refs * (2 ^ 32 : ℕ)) (by positivity) ok _ _ _ (C.bottom (C.tries - 1))
    (Nat.lt_mul_div_succ _ (C.half_le.trans_lt' (by simp [C.pos]))) (UTest.interleave gap _)
  --> A : Src → Prop;  rA : Reads Set.univ A
  --> le : Zorb (4 * C.L1) (2 * C.L2) C.w C.v C.φ * Pr A ≤ rexp (↑((2 * C.half + 1) * (C.bottom (C.tries - 1) + C.sweeps + 2)) / ↑(10 ^ 12)) * ↑(C.v.gcd C.w) / (2 * ↑C.w) * ↑C.refs * (rexp (t * ↑(2 * C.half * C.w) - ↑((2 * C.half + 1) * (C.bottom (C.tries - 1) + C.sweeps + 2)) / ↑(10 ^ 12)) / K * (↑(2 * C.w) / ↑(C.v.gcd C.w)) / ↑C.refs * ↑(2 ^ 32)) / 2 ^ 32
  refine ⟨A, rA, fun ω h => ?_, fun c h => ?_⟩
  --> ω : Src;  h : utTest (rng ω.U ω.V) C.T C.x1 C.x3 t C.P = 1  ⊢ A ω
  · obtain ⟨a, h⟩ := UTest.utFirst_eq (UTest.of_ite h).2
    --> a : ℕ
    obtain ⟨z, h⟩ := UTest.of_ite h
    rw [hK, sinh_eq, ← G, show (4 * C.L2 * C.xe / 2 ^ 26 : ℝ) = (4 * C.L2 * C.xe : ℕ) / (2 ^ 26 : ℕ) by norm_num] at hA
    exact (fun u a b => hA ω u b a) _ (add_eq_left.1 h) fun _ G => (C.couple F rfl (min_le_right ..) (min_le_right ..) z G :)
  --> c : ℝ;  h : LeLeg (↑C.x1 / 2 ^ 26) (↑C.x3 / 2 ^ 26) (↑C.v / ↑C.w) c
  replace Z := mul_one (4 * C.L1) ▸ Z c h
  --> Z : rexp (c * ↑(4 * C.L1 * (2 * C.L2) * C.w)) ≤ K * Zorb (4 * C.L1) (2 * C.L2) C.w C.v …
  refine le_of_mul_le_mul_left ((mul_le_mul_of_nonneg_right Z Pr_nonneg).trans ?_) (exp_pos _)
  --> ⊢ K * Zorb (4 * C.L1) (2 * C.L2) C.w C.v (force C.L1 C.L2 (↑C.x1 / 2 ^ 26) (↑C.x3 / 2 ^ 26) (4 * ↑C.L2 * ↑C.xe / 2 ^ 26)) * Pr A ≤ rexp (c * ↑(4 * C.L1 * (2 * C.L2) * C.w)) * …
  refine (mul_assoc ..).trans_le ((mul_le_mul_of_nonneg_left le K0.le).trans_eq ?_)
  --> ⊢ K * (rexp (↑((2 * C.half + 1) * (C.bottom (C.tries - 1) + C.sweeps + 2)) / ↑(10 ^ 12)) * ↑(C.v.gcd C.w) / (2 * ↑C.w) * ↑C.refs * (rexp (t * ↑(2 * C.half * C.w) - ↑((2 * C.half + 1) * (C.bottom (C.tries - 1) + C.sweeps + 2)) / ↑(10 ^ 12)) / K * (↑(2 * C.w) / ↑(C.v.gcd C.w)) / ↑C.refs * ↑(2 ^ 32)) / 2 ^ 32) = …
  rw [exp_sub, ← exp_add, show c * _ + _ = t * (2 * C.half * C.w : ℕ) by simp only [Torus.half]; push_cast; /-> ⊢ c * (4 * ↑C.L1 * (2 * ↑C.L2) * ↑C.w) + … = t * (2 * (4 * ↑C.L1 * ↑C.L2) * ↑C.w) -/ ring]
  --> ⊢ K * (… * (rexp (t * ↑(2 * C.half * C.w)) / rexp (… / ↑(10 ^ 12)) / K * (↑(2 * C.w) / ↑(C.v.gcd C.w)) / ↑C.refs * ↑(2 ^ 32)) / 2 ^ 32) = rexp (t * ↑(2 * C.half * C.w))
  clear_value K; clear * - K0 w0 G0 r
  generalize C.v.gcd C.w = G at *; push_cast; field_simp; /-> G : ℕ;  G0 : 0 < G  ⊢ 4294967296 = 2 ^ 32 -/ norm_num

-- Left out here: 63 repetitive declarations (sum_paths, sum_cycles, doubling, …, Z3).
end SP
namespace SP.LT
open Finset Kern
open scoped Classical
noncomputable section
abbrev Col := Z4 ⧸ AddSubgroup.zmultiples (1 : Z4)
abbrev Slot := ℕ × ℕ
abbrev Bits := Slot → Bool
abbrev Mach := Bits → Bits × ℝ

def Fair (S : Set (ℕ × ℕ)) (M : Src → Mach) : Prop :=
  Reads S M ∧ Step S 1 .univ (fun _ => 1) .univ (fun _ => 1) (fun x ω => (M ω x).1) fun x ω => (M ω x).2

def red (K : ℕ) (v : Z3) (k : Fin 3) : ZMod K := v k

def lift {K : ℕ} (g : Fin 3 → ZMod K) : Z3 := fun k => (g k).val

@[simp] theorem red_lift {K} [NeZero K] (g) : red K (lift g) = g := by ext; /-> x✝ : Fin 3  ⊢ red K (lift g) x✝ = g x✝ -/ simp [red, lift]

theorem mono_of_step {h : Z4 → ℤ} (H : ∀ x i, h x ≤ h (x + Pi.single i 1)) : Monotone h :=
  (monotone_iff_forall_covBy h).2 fun x y c => by
    --> ⊢ h x ≤ h y
    obtain ⟨i, a, b⟩ := Pi.covBy_iff.1 c
    --> i : Fin 4;  a : x i ⋖ y i;  b : ∀ (j : Fin 4), j ≠ i → x j = y j
    refine (H x i).trans_eq (congrArg h (funext fun j => ?_))
    --> j : Fin 4  ⊢ (x + Pi.single i 1) j = y j
    by_cases e : j = i <;> simp [e, b, Order.covBy_iff_add_one_eq.1 a]

/-- Translate `v` of job `j` reads the columns `pos a v` of its `ok` slots and writes the `act` ones. It depends on the seeds in `[v, v + tau j]`. -/
structure Plan where
  B : Matrix (Fin 4) (Fin 4) ℤ
  h0 : Z4 → ℤ
  pt : Slot → Col
  tau : ℕ → Z3
  (ok act : ℕ → Slot → Prop)

namespace Plan
variable (P : Plan) {β : Type} (j : ℕ)

def lat : Z3 →+ Z4 := .mk' (fun v => ∑ k, v k • P.B k.castSucc) fun _ _ => by simp only [Pi.add_apply, add_smul, sum_add_distrib]

def pos (a : Slot) (v : Z3) : Col := P.pt a + P.lat v

def Wr (x : Col) : Prop := ∃ a v, P.act j a ∧ P.pos a v = x

def Quiet (i j : ℕ) (a : Slot) : Prop := ∀ k < j, i ≤ k → ¬ P.Wr k (P.pt a)

def From (a : Slot) (i : ℕ) (b : Slot) (d : Z3) : Prop :=
  i < j ∧ P.ok i b ∧ P.pos b d = P.pt a ∧ 0 ≤ d ∧ d + P.tau i ≤ P.tau j ∧ P.Quiet (i + 1) j a

def Good (u : Col → ℤ) : Prop := IsSurf fun x => P.h0 x + u x

structure Ok : Prop where
  surf : IsSurf P.h0
  per : ∀ x v, P.h0 (x + P.lat v) = P.h0 x
  tau : ∀ j, 0 ≤ P.tau j ∧ P.tau j ≤ 1
  ok : ∀ {j a}, P.act j a → P.ok j a
  near : ∀ {j a}, P.act j a → ∀ i, ∀ e ∈ [1, -1], ∃ b, P.ok j b ∧ P.pt b = P.pt a + (Pi.single i e : Z4)
  uniq : ∀ {j a b v w}, P.ok j a → P.act j b → P.pos b w = P.pos a v → b = a ∧ w = v
  src : ∀ {j a}, P.ok j a → P.Quiet 0 j a ∨ ∃ i b d, P.From j a i b d

def view (X : Col → Bool) (v : Z3) : Bits := fun a => P.ok j a && X (P.pos a v)

def paste (o : Z3 → Slot → β) (X : Col → β) (x : Col) : β := if h : P.Wr j x then o h.choose_spec.choose h.choose else X x

def next (m : Z3 → Mach) (X : Col → Bool) : Col → Bool := P.paste j (fun v => (m v (P.view j X v)).1) X

def state (m : ℕ → Z3 → Mach) : ℕ → Col → Bool
  | 0 => fun _ => false
  | j + 1 => P.next j (m j) (state m j)

def out (m : ℕ → Z3 → Mach) (v : Z3) : Bits × ℝ := m j v (P.view j (P.state m j) v)

structure Legal (M : Mach) : Prop where
  keep : ∀ x a, ¬ P.act j a → (M x).1 a = x a
  good : ∀ u, P.Good u → (j = 0 → u = 0) → ∃ u', P.Good u' ∧ (∀ a, P.act j a → odd (u' (P.pt a)) = (M (P.view j (odd ∘ u) 0)).1 a) ∧
    (∀ x, u' x ≠ u x → ∃ a, P.act j a ∧ P.pt a = x) ∧ ∀ x, |u' x - u x| ≤ 64

def States (K : ℕ) : Set (Col → Bool) :=
  {X | (∀ x v w, red K v = red K w → X (x + P.lat v) = X (x + P.lat w)) ∧ ∃ u, P.Good u ∧ odd ∘ u = X ∧ ∀ x, |u x| ≤ 64 * j}

variable {P j} {a b : Slot} {v d : Z3} {x : Col} {i J K : ℕ} {m m' : ℕ → Z3 → Mach} {X : Col → Bool} {M : Z3 → Mach}

theorem pos_add : P.pos a d + P.lat v = P.pos a (d + v) := by simp [pos, add_assoc]

theorem wr_add : P.Wr j (x + P.lat v) ↔ P.Wr j x :=
  exists_congr fun _ => (Equiv.addRight v).surjective.exists.trans (by simp [← pos_add])

theorem paste_out {o} {X : Col → β} (h : ¬ P.Wr j x) : P.paste j o X x = X x := dif_neg h

theorem Quiet.eq (h : P.Quiet i j a) (l : i ≤ j) : P.state m j (P.pos a v) = P.state m i (P.pos a v) := by
  induction j, l using Nat.le_induction with
  --> h : P.Quiet i i a  ⊢ P.state m i (P.pos a v) = P.state m i (P.pos a v)
  | base => rfl
  --> ih : P.Quiet i j a → P.state m j (P.pos a v) = P.state m i (P.pos a v);  h : P.Quiet i (j + 1) a
  --> ⊢ P.state m (j + 1) (P.pos a v) = P.state m i (P.pos a v)
  | succ j l ih => rw [state, next, paste_out, ih fun k _ => h k (by omega)]; /-> ⊢ ¬P.Wr j (P.pos a v) -/ exact mt wr_add.1 (h j (by simp) l)

variable (H : P.Ok)
include H

theorem paste_ok {o} {X : Col → β} (h : P.ok j a) (e : ¬ P.act j a → X (P.pos a v) = o v a) : P.paste j o X (P.pos a v) = o v a := by
  unfold paste; split_ifs with w
  --> w : P.Wr j (P.pos a v)  ⊢ o ⋯.choose (Exists.choose w) = o v a
  · exact (w.choose_spec.choose_spec.elim (H.uniq h)).symm.elim (congrArg₂ o)
  --> w : ¬P.Wr j (P.pos a v)  ⊢ X (P.pos a v) = o v a
  · exact e fun k => w ⟨_, _, k, rfl⟩

theorem paste_act {o} {X : Col → β} (h : P.act j a) : P.paste j o X (P.pos a v) = o v a := paste_ok H (H.ok h) (absurd h)

theorem view_next (L : P.Legal j (M v)) : P.view j (P.next j M X) v = (M v (P.view j X v)).1 := by
  ext a
  --> a : Slot  ⊢ P.view j (P.next j M X) v a = (M v (P.view j X v)).1 a
  by_cases h : P.ok j a
  --> h : P.ok j a
  · rw [view, next, paste_ok H h] <;> simp +contextual [h, L.keep, view]
  --> h : ¬P.ok j a
  · simp [view, h, L.keep _ _ (mt H.ok h)]

theorem From.eq (h : P.From j a i b d) (L : ∀ v, P.Legal i (m i v)) : P.state m j (P.pos a v) = (P.out i m (d + v)).1 b := by
  rw [h.2.2.2.2.2.eq h.1, out, ← view_next H (L _), view, ← pos_add, h.2.2.1, decide_eq_true h.2.1]; /-> ⊢ P.state m (i + 1) (P.pos a v) = (true && P.next i (m i) (P.state m i) (P.pt a + ↑(P.lat v))) -/ rfl

theorem out_congr (L : ∀ i < J, ∀ v, P.Legal i (m i v) ∧ P.Legal i (m' i v)) (hj : j < J) {w}
    (e : ∀ i < J, ∀ d, 0 ≤ d → d ≤ P.tau j → m i (d + v) = m' i (d + w)) : P.out j m v = P.out j m' w := by
  induction j using Nat.strong_induction_on generalizing v w with | _ j ih => ?_
  --> ih : ∀ m_1 < j, ∀ {v : Z3}, m_1 < J → ∀ {w : Z3}, (∀ i < J, ∀ (d : Z3), 0 ≤ d → d ≤ P.tau m_1 → m i (d + v) = m' i (d + w)) → P.out m_1 m v = P.out m_1 m' w
  refine congr (f₁ := m j v) (by simpa using e j hj 0 le_rfl (H.tau j).1) (funext fun a => ?_)
  --> a : Slot  ⊢ P.view j (P.state m j) v a = P.view j (P.state m' j) w a
  by_cases h : P.ok j a <;> simp [view, h]
  --> h : P.ok j a  ⊢ P.state m j (P.pos a v) = P.state m' j (P.pos a w)
  obtain h | ⟨i, b, d, h⟩ := H.src h
  --> h : P.Quiet 0 j a
  · simp only [h.eq j.zero_le, state]
  --> i : ℕ;  b : Slot;  d : Z3;  h : P.From j a i b d
  have l := h.1.trans hj
  --> l : i < J
  rw [h.eq H fun v => (L i l v).1, h.eq H fun v => (L i l v).2, ih i h.1 l]
  --> ⊢ ∀ i_1 < J, ∀ (d_1 : Z3), 0 ≤ d_1 → d_1 ≤ P.tau i → m i_1 (d_1 + (d + v)) = m' i_1 (d_1 + (d + w))
  simpa only [add_assoc] using fun k hk c c0 (c1 : c ≤ P.tau i) => e k hk (c + d) (add_nonneg c0 h.2.2.2.1) (by grw [← h.2.2.2.2.1, c1, add_comm])

theorem next_mem (h : X ∈ P.States j K) {M : _ → Mach} (L : ∀ g, P.Legal j (M g)) : P.next j (fun v => M (red K v)) X ∈ P.States (j + 1) K := by
  obtain ⟨per, u, G, rfl, bd⟩ := h
  --> u : Col → ℤ;  G : P.Good u;  bd : ∀ (x : Col), |u x| ≤ 64 * ↑j
  --> per : ∀ (x : Col) (v w : Z3), red K v = red K w → (odd ∘ u) (x + ↑(P.lat v)) = (odd ∘ u) (x + ↑(P.lat w))
  --> ⊢ P.next j (fun v => M (red K v)) (odd ∘ u) ∈ P.States (j + 1) K
  refine ⟨fun x v w e => ?_, ?_⟩
  --> x : Col;  v w : Z3;  e : red K v = red K w
  --> ⊢ P.next j (fun v => M (red K v)) (odd ∘ u) (x + ↑(P.lat v)) = P.next j (fun v => M (red K v)) (odd ∘ u) (x + ↑(P.lat w))
  · obtain ⟨a, d, h, rfl⟩ | h := em (P.Wr j x)
    --> a : Slot;  d : Z3;  h : P.act j a
    --> ⊢ P.next j (fun v => M (red K v)) (odd ∘ u) (P.pos a d + ↑(P.lat v)) = P.next j (fun v => M (red K v)) (odd ∘ u) (P.pos a d + ↑(P.lat w))
    · have : red K (d + v) = red K (d + w) := by simpa [funext_iff, red] using e
      simp only [next, pos_add, paste_act H h, this]
      --> ⊢ (M (red K (d + w)) (P.view j (odd ∘ u) (d + v))).1 a = (M (red K (d + w)) (P.view j (odd ∘ u) (d + w))).1 a
      unfold view pos; /-> ⊢ (M (red K (d + w)) fun a => decide (P.ok j a) && (odd ∘ u) (P.pt a + ↑(P.lat (d + v)))).1 a = (M (red K (d + w)) fun a => decide (P.ok j a) && (odd ∘ u) (P.pt a + ↑(P.lat (d + w)))).1 a -/ simp only [per _ _ _ this]
    --> h : ¬P.Wr j x
    · simp only [next, paste_out (mt wr_add.1 h), per _ _ _ e]
  --> ⊢ ∃ u_1, P.Good u_1 ∧ odd ∘ u_1 = … ∧ ∀ (x : Col), |u_1 x| ≤ 64 * ↑(j + 1)
  choose U G' e f b using fun v => (L (red K v)).good (fun x => u (x + P.lat v))
    (isSurf_iff.2 fun x y k l => by simpa [H.per] using G.le (x + P.lat v) (y + P.lat v) k fun i => by simp; /-> v : Z3;  x y : Z4;  k : ℤ;  l : ∀ (i : Fin 4), x i ≤ y i + k;  i : Fin 4  ⊢ x i + P.lat v i ≤ y i + P.lat v i + k -/ linarith [l i])
    fun e => funext fun _ => by simpa [e] using bd _
  --> U : Z3 → Col → ℤ;  G' : ∀ (v : Z3), P.Good (U v)
  --> e : ∀ (v : Z3) (a : Slot), P.act j a → odd (U v (P.pt a)) = (M (red K v) (P.view j (odd ∘ fun x => u (x + ↑(P.lat v))) 0)).1 a
  --> f : ∀ (v : Z3) (x : Col), U v x ≠ u (x + ↑(P.lat v)) → ∃ a, P.act j a ∧ P.pt a = x
  --> b : ∀ (v : Z3) (x : Col), |U v x - u (x + ↑(P.lat v))| ≤ 64
  let u' := P.paste j (fun v a => U v (P.pt a)) u
  have rd {a v} {x : Z4} (h : P.ok j a) (e : P.pos a v = x) : P.h0 x + u' x = P.h0 (x - P.lat v) + U v ↑(x - P.lat v) := by
    rw [← H.per (x - _) v, sub_add_cancel, QuotientAddGroup.mk_sub, ← e]
    --> ⊢ P.h0 x + u' (P.pos a v) = P.h0 x + U v (P.pos a v - ↑(P.lat v))
    refine congrArg _ ((paste_ok H h (not_imp_comm.1 fun n => ?_)).trans (by simp [pos]))
    --> n : ¬u (P.pos a v) = U v (P.pt a)  ⊢ P.act j a
    obtain ⟨b, k, e⟩ := f v _ (Ne.symm n)
    --> b : Slot;  k : P.act j b;  e : P.pt b = P.pt a
    exact (H.uniq h k (v := 0) (by rw [pos, e, pos])).1 ▸ k
  refine ⟨u', ⟨mono_of_step fun x i => ?_, fun x => by simp [H.surf.shift, add_right_comm]⟩, funext fun x => ?_, fun x => ?_⟩
  --> x : Z4;  i : Fin 4  ⊢ P.h0 x + u' ↑x ≤ P.h0 (x + Pi.single i 1) + u' ↑(x + Pi.single i 1)
  · have both {a b v} (h : P.ok j a ∧ P.pos a v = x) (k : P.ok j b ∧ P.pos b v = (x + Pi.single i 1 : Z4)) :=
      (h.elim rd).trans_le (le_of_le_of_eq ((G' v).mono (b := x + Pi.single i 1 - P.lat v) (by simp)) (k.elim rd).symm)
    --> both : ∀ {a b : Slot} {v : Z3}, P.ok j a ∧ P.pos a v = ↑x → P.ok j b ∧ P.pos b v = ↑(x + Pi.single i 1) → P.h0 x + u' ↑x ≤ P.h0 (x + Pi.single i 1) + u' ↑(x + Pi.single i 1)
    obtain ⟨a, v, h, e⟩ | h := em (P.Wr j x)
    --> a : Slot;  v : Z3;  h : P.act j a;  e : P.pos a v = ↑x
    · obtain ⟨b, k, f⟩ := H.near h i 1 (by simp)
      --> b : Slot;  k : P.ok j b;  f : P.pt b = P.pt a + ↑(Pi.single i 1)
      exact both ⟨H.ok h, e⟩ ⟨k, by simp [← e, pos, f, add_right_comm]⟩
    --> h : ¬P.Wr j ↑x
    obtain ⟨a, v, h, e⟩ | k := em (P.Wr j (x + Pi.single i 1 : Z4))
    --> a : Slot;  v : Z3;  h : P.act j a;  e : P.pos a v = ↑(x + Pi.single i 1)
    · obtain ⟨b, k, f⟩ := H.near h i (-1) (by simp)
      --> b : Slot;  k : P.ok j b;  f : P.pt b = P.pt a + ↑(Pi.single i (-1))
      exact both ⟨k, by rw [pos, f, add_right_comm, ← pos, e]; simp [Pi.single_neg]⟩ ⟨H.ok h, e⟩
    --> k : ¬P.Wr j ↑(x + Pi.single i 1)
    simpa only [u', paste_out h, paste_out k] using G.mono (by simp)
  --> x : Col  ⊢ (odd ∘ u') x = P.next j (fun v => M (red K v)) (odd ∘ u) x
  all_goals obtain ⟨a, v, h, rfl⟩ | h := em (P.Wr j x) <;> simp only [Function.comp, u', next, paste_act H, paste_out, h, not_false_iff]
  --> a : Slot;  v : Z3;  h : P.act j a  ⊢ odd (U v (P.pt a)) = (M (red K v) (P.view j (odd ∘ u) v)).1 a
  · rw [e _ _ h]; unfold view; /-> ⊢ (M (red K v) fun a => decide (P.ok j a) && (odd ∘ fun x => u (x + ↑(P.lat v))) (P.pos a 0)).1 a = (M (red K v) fun a => decide (P.ok j a) && (odd ∘ u) (P.pos a v)).1 a -/ simp [pos]
  --> a : Slot;  v : Z3;  h : P.act j a  ⊢ |U v (P.pt a)| ≤ 64 * ↑(j + 1)
  · linarith! [b v (P.pt a), bd (P.pos a v), abs_sub_abs_le_abs_sub (U v (P.pt a)) (u (P.pos a v)), j.cast_succ (R := ℤ)]
  --> h : ¬P.Wr j x  ⊢ |u x| ≤ 64 * ↑(j + 1)
  · grw [bd]; /-> ⊢ 64 * ↑j ≤ 64 * ↑(j + 1) -/ simp

def spread {Γ : Type} (π : Γ → ℕ → ℕ) (S : Set (ℕ × ℕ)) (g : Γ) : Set (ℕ × ℕ) := (fun i => (π g i.1, i.2)) '' S

theorem stage [NeZero K] {π : (Fin 3 → ZMod K) → ℕ → ℕ} (inj : π.Injective2) {S M} (F : Fair S M) (L : ∀ ω, P.Legal j (M ω)) :
    Step (⋃ g, spread π S g) 1 (P.States j K) 1 (P.States (j + 1) K) 1 (fun X ω => P.next j (fun v => M (ω.via (π (red K v)))) X)
      fun X ω => ∏ g, (M (ω.via (π g)) (P.view j X (lift g))).2 := by
  have r (g) : Reads (spread π S g) _ := F.1.via (π g) fun _ => Set.mem_image_of_mem _
  --> r : ∀ (g : Fin 3 → ZMod K), Reads (spread π S g) fun ω => M (ω.via (π g))
  have R : Reads (⋃ g, spread π S g) fun ω g => M (ω.via (π g)) :=
    .of_finset univ (fun g _ => (r g).mono (Set.subset_iUnion _ g)) fun _ _ e => funext fun g => e g (mem_univ _)
  have w0 (x ω) := F.2.nonneg x trivial ω
  --> w0 : ∀ (x : Bits) (ω : Src), 0 ≤ (M ω x).2
  refine ⟨fun X _ => R.map fun m => (P.next j (fun v => m (red K v)) X, ∏ g, (m g (P.view j X (lift g))).2), fun X h ω => next_mem H h fun g => L (ω.via (π g)),
    fun _ _ _ => prod_nonneg fun _ _ => w0 .., zero_le_one, fun Y _ s hs => ?_⟩
  --> Y : Col → Bool;  x✝ : Y ∈ P.States (j + 1) K;  s : Finset (Col → Bool)
  --> hs : ∀ x ∈ s, x ∈ P.States j K
  --> ⊢ (∑ x ∈ s, 1 x * Ex fun ω => (∏ g, (M (ω.via (π g)) (P.view j x (lift g))).2) * ind (P.next j (fun v => M (ω.via (π (red K v)))) x = Y)) ≤ 1 * 1 Y
  let V (X) (g : Fin 3 → ZMod K) := P.view j X (lift g)
  let φ (g x) (m : Mach) := (m x).2 * ind ((m x).1 = V Y g)
  have φ0 (g x ω) : 0 ≤ φ g x (M ω) := mul_nonneg (w0 ..) ind_nonneg
  let t := {X ∈ s | ∃ m, P.next j m X = Y}
  rw [← sum_filter_of_ne (p := fun X => ∃ m, P.next j m X = Y) fun _ _ => not_imp_comm.1 (by simp +contextual)]
  --> ⊢ (∑ x ∈ s with ∃ m, P.next j m x = Y, …) ≤ 1 * 1 Y
  simp only [Pi.one_apply, one_mul]
  --> ⊢ (∑ x ∈ s with ∃ m, P.next j m x = Y, …) ≤ 1
  trans ∑ x ∈ t.image V, ∏ g, Ex fun ω => φ g (x g) (M ω)
  swap
  --> ⊢ (∑ x ∈ image V t, ∏ g, Ex fun ω => φ g (x g) (M ω)) ≤ 1
  · grw [sum_le_sum_of_subset_of_nonneg (t := Fintype.piFinset fun g => t.image (V · g))
      (image_subset_iff.2 fun _ h => Fintype.mem_piFinset.2 fun _ => mem_image_of_mem _ h)
      fun _ _ _ => prod_nonneg fun _ _ => Ex_nonneg (φ0 _ _), ← prod_univ_sum _ fun g x => Ex fun ω => φ g x (M ω)]
    --> ⊢ (∏ i, ∑ j ∈ image (fun x => V x i) t, Ex fun ω => φ i j (M ω)) ≤ 1
    exact prod_le_one (fun _ _ => sum_nonneg fun _ _ => Ex_nonneg (φ0 _ _)) fun g _ => by simpa using F.2.le (V Y g) trivial _ (by simp)
  --> ⊢ … ≤ ∑ x ∈ image V t, ∏ g, Ex fun ω => φ g (x g) (M ω)
  rw [sum_image]
  --> ⊢ … ≤ ∑ x ∈ t, ∏ g, Ex fun ω => φ g (V x g) (M ω)
  · refine sum_le_sum fun X _ => ?_
    --> X : Col → Bool;  x✝ : X ∈ {x ∈ s | ∃ m, P.next j m x = Y}
    --> ⊢ (Ex fun ω => (∏ g, (M (ω.via (π g)) (P.view j X (lift g))).2) * ind (P.next j (fun v => M (ω.via (π (red K v)))) X = Y)) ≤ ∏ g, Ex fun ω => φ g (V X g) (M ω)
    rw [← prod_congr rfl fun g _ => Ex_via (F.1.map (φ g (V X g))) (inj.right g), ← Ex_prod _ fun g _ => (r g).map _]
    --> ⊢ … ≤ Ex fun ω => ∏ i, φ i (V X i) (M (ω.via (π i)))
    · refine Ex_mono' (R.map fun m => ∏ g, φ g (V X g) (m g)) (fun _ => mul_nonneg (prod_nonneg fun _ _ => w0 ..) ind_nonneg) fun ω => ?_
      --> ω : Src  ⊢ … ≤ ∏ i, φ i (V X i) (M (ω.via (π i)))
      rw [ind_eq, mul_boole]; split_ifs with e
      --> e : P.next j (fun v => M (ω.via (π (red K v)))) X = Y
      --> ⊢ ∏ g, (M (ω.via (π g)) (P.view j X (lift g))).2 ≤ ∏ i, φ i (V X i) (M (ω.via (π i)))
      · simp [φ, V, ← e, view_next H (M := fun _ => M _) (L _)]
      --> e : ¬P.next j (fun v => M (ω.via (π (red K v)))) X = Y  ⊢ 0 ≤ ∏ i, φ i (V X i) (M (ω.via (π i)))
      · exact prod_nonneg fun _ _ => φ0 ..
    --> ⊢ ∀ i ∈ univ, ∀ j ∈ univ, ∀ a ∈ spread π S i, a ∈ spread π S j → i = j
    · rintro g - g' - _ ⟨a, -, rfl⟩ ⟨b, -, e⟩; /-> g g' : Fin 3 → ZMod K;  a b : ℕ × ℕ;  e : (fun i => (π g' i.1, i.2)) b = (fun i => (π g i.1, i.2)) a  ⊢ g = g' -/ exact (inj (congrArg Prod.fst e.symm)).1
  --> ⊢ Set.InjOn V ↑t
  intro X h X' h' e; ext x
  --> X : Col → Bool;  h : X ∈ ↑t;  X' : Col → Bool;  h' : X' ∈ ↑t;  e : V X = V X';  x : Col  ⊢ X x = X' x
  obtain ⟨a, v, k, rfl⟩ | k := em (P.Wr j x)
  --> a : Slot;  v : Z3;  k : P.act j a  ⊢ X (P.pos a v) = X' (P.pos a v)
  · have this (X) (h : X ∈ t) : X (P.pos a v) = V X (red K v) a := by
      simpa [V, view, H.ok k, pos] using (hs X (mem_filter.1 h).1).1 _ _ _ (red_lift _).symm
    rw [this X h, this X' h', e]
  --> k : ¬P.Wr j x
  · have this (X) (h : X ∈ t) : Y x = X x := (mem_filter.1 h).2.elim fun _ e => e ▸ paste_out k
    rw [← this X h, this X' h']

variable {S : ℕ → Set (ℕ × ℕ)} {M : ℕ → Src → Mach} (F : ∀ j < J, Fair (S j) (M j) ∧ ∀ ω, P.Legal j (M j ω))
  (D : ∀ j < J, ∀ i < j, ∀ a ∈ S i, a ∉ S j)
include F D

def seeds (M : ℕ → Src → Mach) (π : (Fin 3 → ZMod K) → ℕ → ℕ) (ω : Src) (j : ℕ) (v : Z3) : Mach := M j (ω.via (π (red K v)))

def weight (P : Plan) (J : ℕ) (m : ℕ → Z3 → Mach) (v : Z3) : ℝ := |∏ j ∈ range J, (P.out j m v).2|

theorem many [NeZero K] {π : (Fin 3 → ZMod K) → ℕ → ℕ} (inj : π.Injective2) :
    ∃ t : Finset _, (∀ X ∈ t, X ∈ P.States J K) ∧ Ex (fun ω => ∏ g : Fin 3 → ZMod K, P.weight J (seeds M π ω) (lift g)) ≤ #t := by
  have := Step.iter (n := J) (A := (P.States · K)) (μ := 1) (by simp) (fun j h => stage H inj (F j h).1 (F j h).2) fun j h i l _ => by
    --> j : ℕ;  h : j < J;  i : ℕ;  l : i < j;  x✝ : ℕ × ℕ
    --> ⊢ x✝ ∈ ⋃ g, spread π (S i) g → x✝ ∉ ⋃ g, spread π (S j) g
    simp only [Set.mem_iUnion]
    --> ⊢ (∃ i_1, x✝ ∈ spread π (S i) i_1) → ¬∃ i, x✝ ∈ spread π (S j) i
    rintro ⟨g, a, ha, rfl⟩ ⟨g', b, hb, e⟩
    --> g : Fin 3 → ZMod K;  a : ℕ × ℕ;  ha : a ∈ S i;  g' : Fin 3 → ZMod K;  b : ℕ × ℕ;  hb : b ∈ S j
    --> e : (fun i => (π g' i.1, i.2)) b = (fun i => (π g i.1, i.2)) a  ⊢ False
    exact D j h i l a ha (Prod.ext (inj (Prod.mk.inj e).1).2 (Prod.mk.inj e).2 ▸ hb)
  --> this : Step {a | ∃ i < J, a ∈ ⋃ g, spread π (S i) g} (∏ i ∈ range J, 1) (P.States 0 K) (1 0) (P.States J K) (1 J) (fun x ω => chain (fun j X ω => P.next j (fun v => M j (ω.via (π (red K v)))) X) ω 0 x J) fun x ω => ∏ i ∈ range J, ∏ g, (M i (ω.via (π g)) (P.view i (chain (fun j X ω => P.next j (fun v => M j (ω.via (π (red K v)))) X) ω 0 x i) (lift g))).2
  refine (this.sum_le (s := {fun _ => false}) (fun _ h => mem_singleton.1 h ▸ ⟨by simp, 0, by simpa [Good] using H.surf, rfl, by simp⟩) 1
    (by simp)).imp fun t h => h.imp_right fun h => ?_
  --> t : Finset (Col → Bool)
  --> h✝ : (∀ y ∈ t, y ∈ P.States J K) ∧ (∑ x ∈ {fun x => false}, 1 0 x * Ex fun ω => (∏ i ∈ range J, ∏ g, (M i (ω.via (π g)) (P.view i (chain (fun j X ω => P.next j (fun v => M j (ω.via (π (red K v)))) X) ω 0 x i) (lift g))).2) * 1 (chain (fun j X ω => P.next j (fun v => M j (ω.via (π (red K v)))) X) ω 0 x J)) ≤ (∏ i ∈ range J, 1) * ∑ y ∈ t, 1 J y * 1 y
  --> h : (∑ x ∈ {fun x => false}, 1 0 x * Ex fun ω => (∏ i ∈ range J, ∏ g, (M i (ω.via (π g)) (P.view i (chain (fun j X ω => P.next j (fun v => M j (ω.via (π (red K v)))) X) ω 0 x i) (lift g))).2) * 1 (chain (fun j X ω => P.next j (fun v => M j (ω.via (π (red K v)))) X) ω 0 x J)) ≤ (∏ i ∈ range J, 1) * ∑ y ∈ t, 1 J y * 1 y
  --> ⊢ (Ex fun ω => ∏ g, P.weight J (seeds M π ω) (lift g)) ≤ ↑(#t)
  have e (ω j) : chain (fun j X ω => P.next j (fun v => M j (ω.via (π (red K v)))) X) ω 0 (fun _ => false) j = P.state (seeds M π ω) j := by
    clear * -; induction j with
    --> ⊢ chain … ω 0 (fun x => false) 0 = P.state (seeds M π ω) 0
    | zero => rfl
    --> ih : chain (fun j X ω => P.next j (fun v => M j (ω.via (π (red K v)))) X) ω 0 (fun x => false) j = P.state (seeds M π ω) j
    --> ⊢ chain … ω 0 (fun x => false) (j + 1) = P.state (seeds M π ω) (j + 1)
    | succ j ih => rw [chain_succ j.zero_le, ih]; /-> ⊢ P.next j (fun v => M j (ω.via (π (red K v)))) (P.state (seeds M π ω) j) = P.state (seeds M π ω) (j + 1) -/ rfl
  --> e : ∀ (ω : Src) (j : ℕ), chain (fun j X ω => P.next j (fun v => M j (ω.via (π (red K v)))) X) ω 0 (fun x => false) j = P.state (seeds M π ω) j
  simp only [sum_singleton, e, Pi.one_apply, one_mul, mul_one, sum_const, nsmul_one, prod_const_one, prod_comm (s := range J)] at h
  --> h : (Ex fun ω => ∏ x, ∏ x_1 ∈ range J, (M x_1 (ω.via (π x)) (P.view x_1 (P.state (seeds M π ω) x_1) (lift x))).2) ≤ ↑(#t)
  convert h using 4
  --> x✝¹ : Src;  x✝ : Fin 3 → ZMod K;  a✝ : x✝ ∈ univ
  --> ⊢ P.weight J (seeds M π x✝¹) (lift x✝) = ∏ x ∈ range J, (M x (x✝¹.via (π x✝)) (P.view x (P.state (seeds M π x✝¹) x) (lift x✝))).2
  rw [weight, abs_of_nonneg]; /-> ⊢ ∏ j ∈ range J, (P.out j (seeds M π x✝¹) (lift x✝)).2 = … -/ simp [out, seeds]
  --> ⊢ 0 ≤ ∏ j ∈ range J, (P.out j (seeds M π x✝¹) (lift x✝)).2
  exact prod_nonneg fun j h => by exact (F j (mem_range.1 h)).1.2.nonneg _ trivial _

theorem bound {π : (Fin 3 → ZMod 2) → ℕ → ℕ} (inj : π.Injective2) {p : R4} (hp : ∀ i, 0 < p i) (h1 : ∑ i, p i = 1) (h3 : P.B 3 = 1)
    (hB : P.B.det ≠ 0) {C : ℝ} (flat : ∀ x, |P.h0 x - LM.dot p x| ≤ C) {T} (hT : ∀ j < J, ∀ g, ∀ i ∈ S j, (π g i.1, i.2) ∈ T) :
    let G ω := (∏ g : Fin 3 → ZMod 2, P.weight J (seeds M π ω) (lift g)) ^ (8⁻¹ : ℝ)
    Reads T G ∧ Ex G ≤ Real.exp (P.B.det.natAbs * Ent p) := by
  intro G
  --> G : Src → ℝ  ⊢ Reads T G ∧ Ex G ≤ Real.exp (↑P.B.det.natAbs * Ent p)
  have loc {ξ η : Z3 → Src} {v w} (e : ∀ j < J, ∀ d, 0 ≤ d → d ≤ 1 → M j (ξ (d + v)) = M j (η (d + w))) :
      P.weight J (fun j v => M j (ξ v)) v = P.weight J (fun j v => M j (η v)) w :=
    congrArg abs (prod_congr rfl fun j h => congrArg _ (out_congr H (fun i h _ => ⟨(F i h).2 _, (F i h).2 _⟩) (mem_range.1 h)
      fun i h d a b => e i h d a (b.trans (H.tau j).2)))
  refine ⟨.of_finset (range J ×ˢ univ) (fun i h => have l : i.1 < J := by simpa using h
    (F _ l).1.1.via _ (hT _ l i.2)) fun _ _ e =>
    congrArg (· ^ _) (prod_congr rfl fun _ _ => loc fun j h _ _ _ => e (j, _) (by simpa)), ?_⟩
  --> ⊢ Ex G ≤ Real.exp (↑P.B.det.natAbs * Ent p)
  obtain ⟨Ω, _, _, σ, iid⟩ := iid (M := fun ω (j : Fin J) => M j ω)
    (.of_finset univ (fun (j : Fin J) _ => (F j j.2).1.1.mono (Set.subset_univ _)) fun _ _ e => funext fun j => e j (mem_univ _))
  --> Ω : Type;  w✝¹ : Fintype Ω;  w✝ : Nonempty Ω;  σ : Ω → Src
  --> iid : ∀ {Γ : Type} [inst : Fintype Γ] [inst_1 : DecidableEq Γ] {π : Γ → ℕ → ℕ}, Function.Injective2 π → ∀ (Φ : (Γ → Src) → ℝ), (∀ (ξ η : Γ → Src), (∀ (g : Γ), (fun j => M (↑j) (ξ g)) = fun j => M (↑j) (η g)) → Φ ξ = Φ η) → (Ex fun ω => Φ fun g => ω.via (π g)) = univ.expect fun η => Φ fun g => σ (η g)
  let f (w : (Fin 3 → ZMod 2) → Src) := P.weight J (fun j v => M j (w (red 2 v))) 0
  have fin {K} [NeZero K] {π : (Fin 3 → ZMod K) → _} (inj : π.Injective2) (c : ℝ) :=
    iid inj (fun η => ∏ g, f (fun δ => η (nb g δ)) ^ c) fun _ _ e =>
      prod_congr rfl fun _ _ => congrArg (· ^ c) (loc fun j h _ _ _ => congrFun (e _) ⟨j, h⟩)
  --> fin : ∀ {K : ℕ} [inst : NeZero K] {π : (Fin 3 → ZMod K) → ℕ → ℕ}, Function.Injective2 π → ∀ (c : ℝ), (Ex fun ω => ∏ g, (f fun δ => (fun g => ω.via (π g)) (nb g δ)) ^ c) = univ.expect fun η => ∏ g, (f fun δ => (fun g => σ (η g)) (nb g δ)) ^ c
  have wt {K} [NeZero K] (π ω) (g : Fin 3 → ZMod K) : f (fun δ => ω.via (π (nb g δ))) = P.weight J (seeds M π ω) (lift g) :=
    loc fun j _ d a b => by
      --> inj : Function.Injective2 π✝;  hT : ∀ j < J, ∀ (g : Fin 3 → ZMod 2), ∀ i ∈ S j, (π✝ g i.1, i.2) ∈ T
      --> K : ℕ;  π : (Fin 3 → ZMod K) → ℕ → ℕ;  ω : Src;  g : Fin 3 → ZMod K;  j : ℕ;  x✝ : j < J;  d : Z3
      --> a : 0 ≤ d;  b : d ≤ 1
      --> ⊢ M j ((fun δ => ω.via (π (nb g δ))) (red 2 (d + 0))) = M j (ω.via (π (red K (d + lift g))))
      refine congrArg (M j ∘ ω.via ∘ π) (funext fun k => ?_)
      --> k : Fin 3  ⊢ nb g (red 2 (d + 0)) k = red K (d + lift g) k
      obtain e | e : d k = 0 ∨ d k = 1 := (by have : 0 ≤ d k ∧ d k ≤ 1 := ⟨a k, b k⟩; /-> ⊢ d k = 0 ∨ d k = 1 -/ omega)
      all_goals simp [nb, red, lift, e, ZMod.val_one, add_comm]
  have f0 (w) : 0 ≤ f w := abs_nonneg _
  have N0 : (0 : ℝ) < P.B.det.natAbs := by positivity
  refine (le_or_gt (Ex G) 0).elim (·.trans (Real.exp_nonneg _)) fun G0 => ?_
  --> G0 : 0 < Ex G
  rw [← Real.log_le_iff_le_exp G0, ← div_le_iff₀' N0]
  --> ⊢ Real.log (Ex G) / ↑P.B.det.natAbs ≤ Ent p
  refine le_Ent hp h1 P.B h3 hB 0 (C + 64 * J) 0 (Filter.frequently_atTop.2 fun n => ⟨2 ^ n * 2, by linarith [n.lt_two_pow_self], ?_⟩)
  --> n : ℕ
  --> ⊢ ∃ F, Real.exp (Real.log (Ex G) / ↑P.B.det.natAbs * ↑P.B.det.natAbs * ↑(2 ^ n * 2) ^ 3 - 0 * ↑(2 ^ n * 2) ^ 2) ≤ ↑(#F) ∧ (∀ h ∈ F, IsSurf h ∧ ∀ (x : Z4), |↑(h x) - ∑ i, p i * ↑(x i)| ≤ C + 64 * ↑J) ∧ ∀ h ∈ F, ∀ h' ∈ F, (∀ x ∈ Prism P.B 0 (2 ^ n * 2), h x = h' x) → h = h'
  generalize hK : 2 ^ n * 2 = K
  --> K : ℕ;  hK : 2 ^ n * 2 = K
  --> ⊢ ∃ F, Real.exp (… * ↑K ^ 3 - 0 * ↑K ^ 2) ≤ ↑(#F) ∧ … ∧ ∀ h ∈ F, ∀ h' ∈ F, (∀ x ∈ Prism P.B 0 K, h x = h' x) → h = h'
  have K0 : 0 < K := hK ▸ by positivity
  have := NeZero.of_pos K0
  --> this : NeZero K
  obtain ⟨π', inj'⟩ : ∃ π : (Fin 3 → ZMod K) → ℕ → ℕ, π.Injective2 := ⟨fun g => (Fintype.equivFin _ g).1.pair, fun _ _ _ _ => by simp [Fin.val_inj]⟩
  obtain ⟨t, ht, le⟩ := many H F D inj'
  --> t : Finset (Col → Bool);  ht : ∀ X ∈ t, X ∈ P.States J K
  --> le : (Ex fun ω => ∏ g, P.weight J (seeds M π' ω) (lift g)) ≤ ↑(#t)
  have sid := sidorenko (d := 3) (Ω := Ω) hK (fun w => f (fun δ => σ (w δ)) ^ (8⁻¹ : ℝ)) fun w => Real.rpow_nonneg (f0 (σ ∘ w)) _
  --> sid : (univ.expect fun η => ∏ g, (f fun δ => σ ((fun δ => η (nb g δ)) δ)) ^ 8⁻¹) ^ K ^ 3 ≤ univ.expect fun ξ => ∏ g, ((f fun δ => σ ((fun δ => ξ (nb g δ)) δ)) ^ 8⁻¹) ^ 2 ^ 3
  simp only [← Real.rpow_mul_natCast (f0 _), ← fin inj, ← fin inj', wt] at sid
  --> sid : (Ex fun ω => ∏ x, P.weight J (seeds M π ω) (lift x) ^ 8⁻¹) ^ K ^ 3 ≤ Ex fun ω => ∏ x, P.weight J (seeds M π' ω) (lift x) ^ (8⁻¹ * ↑(2 ^ 3))
  norm_num only [Real.rpow_one, fun m => Real.finsetProd_rpow univ (fun g : Fin 3 → ZMod 2 => P.weight J m (lift g)) fun _ _ => abs_nonneg _] at sid
  --> sid : (Ex fun ω => (∏ i, P.weight J (seeds M π ω) (lift i)) ^ (1 / 8)) ^ K ^ 3 ≤ Ex fun ω => ∏ x, P.weight J (seeds M π' ω) (lift x)
  choose! per u good bits bd using ht
  --> per : ∀ X ∈ t, ∀ (x : Col) (v w : Z3), red K v = red K w → X (x + ↑(P.lat v)) = X (x + ↑(P.lat w))
  --> u : (Col → Bool) → Col → ℤ;  good : ∀ X ∈ t, P.Good (u X);  bits : ∀ X ∈ t, odd ∘ u X = X
  --> bd : ∀ X ∈ t, ∀ (x : Col), |u X x| ≤ 64 * ↑J
  have sep (X) (hX : X ∈ t) (Y) (hY : Y ∈ t) (e : ∀ x ∈ Prism P.B 0 K, P.h0 x + u X x = P.h0 x + u Y x) : X = Y := by
    ext x; obtain ⟨x, rfl⟩ := QuotientAddGroup.mk_surjective x
    --> x : Z4  ⊢ X ↑x = Y ↑x
    obtain ⟨k, hk⟩ := Matrix.vecMul_surjective_iff_isUnit.2 ((Matrix.isUnit_iff_isUnit_det (P.B.map ((↑) : ℤ → ℝ))).2
      (by rw [← Int.cast_det]; simpa)) (x ·)
    --> k : Fin 4 → ℝ;  hk : (fun v => Matrix.vecMul v (P.B.map Int.cast)) k = fun x_1 => ↑(x x_1)
    let v : Z3 := fun i => ⌊k i.castSucc / K⌋ * K
    have this (X) (h : X ∈ t) : X x = odd (u X ↑(x - P.lat v)) := by
      simpa [← congrFun (bits X h) (_ - _)] using per X h ↑(x - P.lat v) v 0 (by ext; /-> x✝ : Fin 3  ⊢ red K v x✝ = red K 0 x✝ -/ simp [red, v])
    rw [this X hX, this Y hY, add_left_cancel (e _ ⟨fun i => k i - if i = 3 then 0 else (⌊k i / K⌋ * K : ℝ), fun i h => ?_, fun i => ?_⟩)]
    --> i : Fin 4;  h : i ≠ 3
    --> ⊢ 0 ≤ (fun i => k i - if i = 3 then 0 else ↑⌊k i / ↑K⌋ * ↑K) i ∧ (fun i => k i - if i = 3 then 0 else ↑⌊k i / ↑K⌋ * ↑K) i ≤ ↑K
    · simp only [if_neg h]; /-> ⊢ 0 ≤ k i - ↑⌊k i / ↑K⌋ * ↑K ∧ k i - ↑⌊k i / ↑K⌋ * ↑K ≤ ↑K -/ exact ⟨Int.sub_floor_div_mul_nonneg _ (by simpa), (Int.sub_floor_div_mul_lt _ (by simpa)).le⟩
    --> i : Fin 4
    --> ⊢ |↑((x - P.lat v) i) - ∑ j, (fun i => k i - if i = 3 then 0 else ↑⌊k i / ↑K⌋ * ↑K) j * ↑(P.B j i)| ≤ 0
    · simp [lat, ← congrFun hk i, Matrix.vecMul, dotProduct, Fin.sum_univ_four, Fin.sum_univ_three, v]; /-> ⊢ k 0 * ↑(P.B 0 i) + k 1 * ↑(P.B 1 i) + k 2 * ↑(P.B 2 i) + k 3 * ↑(P.B 3 i) - (↑⌊k 0 / ↑K⌋ * ↑K * ↑(P.B 0 i) + ↑⌊k 1 / ↑K⌋ * ↑K * ↑(P.B 1 i) + ↑⌊k 2 / ↑K⌋ * ↑K * ↑(P.B 2 i)) - ((k 0 - ↑⌊k 0 / ↑K⌋ * ↑K) * ↑(P.B 0 i) + (k 1 - ↑⌊k 1 / ↑K⌋ * ↑K) * ↑(P.B 1 i) + (k 2 - ↑⌊k 2 / ↑K⌋ * ↑K) * ↑(P.B 2 i) + k 3 * ↑(P.B 3 i)) = 0 -/ ring
  refine ⟨t.image fun X x => P.h0 x + u X x, ?_, forall_mem_image.2 fun X h => ⟨good X h, fun x => ?_⟩,
    forall_mem_image.2 fun X a => forall_mem_image.2 fun Y b e => by rw [sep X a Y b e]⟩
  --> ⊢ … ≤ ↑(#(image (fun X x => P.h0 x + u X ↑x) t))
  · grw [card_image_of_injOn fun X a Y b e => sep X a Y b fun x _ => congrFun e x, ← le, ← sid, div_mul_cancel₀ _ N0.ne', zero_mul, sub_zero,
      Real.exp_mul, Real.exp_log G0, ← Nat.cast_pow, Real.rpow_natCast, one_div]
  --> X : Col → Bool;  h : X ∈ t;  x : Z4
  --> ⊢ |↑((fun x => P.h0 x + u X ↑x) x) - ∑ i, p i * ↑(x i)| ≤ C + 64 * ↑J
  · grw [Int.cast_add, add_sub_right_comm, abs_add_le]; /-> ⊢ |↑(P.h0 x) - ∑ i, p i * ↑(x i)| + |↑(u X ↑x)| ≤ C + 64 * ↑J -/ exact add_le_add (flat x) (mod_cast bd X h x)

end Plan
end
end SP.LT

end

section -- LTest.Job





/-! Toggling the lines of one job. The state says which slots differ from the plane in parity. -/

namespace SP.LT
open Finset Kern _root_.Src Numerics SP.Fast
noncomputable section

def seq (M : ℕ → Mach) : ℕ → Mach
  | 0, X => (X, 1)
  | n + 1, X => ((M n (seq M n X).1).1, (seq M n X).2 * (M n (seq M n X).1).2)

theorem seq_snd (M n T X) : (seq M (n * T) X).2 = ∏ t ∈ range T, ∏ e ∈ range n, (M (n * t + e) (seq M (n * t + e) X).1).2 := by
  induction T with
  --> ⊢ (seq M (n * 0) X).2 = ∏ t ∈ range 0, ∏ e ∈ range n, (M (n * t + e) (seq M (n * t + e) X).1).2
  | zero => rfl
  | succ T ih =>
    --> ih : (seq M (n * T) X).2 = ∏ t ∈ range T, ∏ e ∈ range n, (M (n * t + e) (seq M (n * t + e) X).1).2
    --> ⊢ (seq M (n * (T + 1)) X).2 = ∏ t ∈ range (T + 1), ∏ e ∈ range n, (M (n * t + e) (seq M (n * t + e) X).1).2
    rw [prod_range_succ, ← ih, mul_add_one]; clear ih
    --> ⊢ (seq M (n * T + n) X).2 = (seq M (n * T) X).2 * ∏ e ∈ range n, (M (n * T + e) (seq M (n * T + e) X).1).2
    generalize n * T = s
    --> s : ℕ  ⊢ (seq M (s + n) X).2 = (seq M s X).2 * ∏ e ∈ range n, (M (s + e) (seq M (s + e) X).1).2
    induction n <;> simp [seq, prod_range_succ, mul_assoc, *]

theorem Fair.mono {S T M} (h : Fair S M) (s : S ⊆ T) : Fair T M := ⟨h.1.mono s, h.2.congr s rfl (fun _ _ _ => rfl) fun _ _ _ => rfl⟩

theorem Fair.seq {T : Set (ℕ × ℕ)} {M : ℕ → Src → Mach} {n} (who : ℕ → ℕ) (H : ∀ s < n, Fair {i ∈ T | who i.1 = s} (M s)) :
    Fair T fun ω => seq (M · ω) n := by
  suffices Fair {i ∈ T | who i.1 < n} _ from this.mono (by simp)
  --> ⊢ Fair {i | i ∈ T ∧ who i.1 < n} fun ω => LT.seq (fun x => M x ω) n
  induction n with
  --> H : ∀ s < 0, Fair {i | i ∈ T ∧ who i.1 = s} (M s)
  --> ⊢ Fair {i | i ∈ T ∧ who i.1 < 0} fun ω => LT.seq (fun x => M x ω) 0
  | zero => exact ⟨.const fun X => (X, 1), .refl (by simp)⟩
  | succ n ih =>
    --> ih : (∀ s < n, Fair {i | i ∈ T ∧ who i.1 = s} (M s)) → Fair {i | i ∈ T ∧ who i.1 < n} fun ω => LT.seq (fun x => M x ω) n
    --> H : ∀ s < n + 1, Fair {i | i ∈ T ∧ who i.1 = s} (M s)
    --> ⊢ Fair {i | i ∈ T ∧ who i.1 < n + 1} fun ω => LT.seq (fun x => M x ω) (n + 1)
    obtain ⟨⟨a, b⟩, c, d⟩ := And.intro (ih fun s _ => H s (by omega)) (H n (by simp))
    --> a : Reads {i | i ∈ T ∧ who i.1 < n} fun ω => LT.seq (fun x => M x ω) n
    --> b : Step {i | i ∈ T ∧ who i.1 < n} 1 Set.univ (fun x => 1) Set.univ (fun x => 1) (fun x ω => ((fun ω => LT.seq (fun x => M x ω) n) ω x).1) fun x ω => ((fun ω => LT.seq (fun x => M x ω) n) ω x).2
    --> c : Reads {i | i ∈ T ∧ who i.1 = n} (M n)
    --> d : Step {i | i ∈ T ∧ who i.1 = n} 1 Set.univ (fun x => 1) Set.univ (fun x => 1) (fun x ω => (M n ω x).1) fun x ω => (M n ω x).2
    exact ⟨(a.mono fun _ => .imp_right Nat.lt_succ_of_lt).map₂ (c.mono (by simp +contextual)) fun m m' X => ((m' (m X).1).1, (m X).2 * (m' (m X).1).2),
      (b.comp d (by grind)).congr (by rintro _ (h | h) <;> exact h.imp_right (by omega)) (by simp) (fun _ _ _ => rfl) fun _ _ _ => rfl⟩

/-- `R s L u` says that the word `u` is right for line `L` after `s` steps. -/
theorem simulate {n T : ℕ} (line period H : ℕ → ℕ) (R : ℕ → ℕ → ℕ → Prop)
    (ap : ∀ e < n, ∀ i < n, line i = line e → i ≡ e [MOD period (line e)] ∧ period (line e) ∣ n) :
    let Now t e := ∀ k M, k < period M → line ((e + n - 1 - k) % n) = M → R (n * t + e) M (H (n * (t + 1) + e - 1 - k))
    (∀ e < n, n ≤ e + period (line e) → R 0 (line e) (H e)) →
    (∀ t < T, ∀ e < n, (∀ i < n, line i ≠ line e → ∀ u, R (n * t + e) (line i) u → R (n * t + e + 1) (line i) u) ∧
      (Now t e → R (n * t + e + 1) (line e) (H (n * (t + 1) + e)))) → ∀ t, ∀ e < n, n * t + e ≤ n * T → Now t e := by
  intro Now init step t e he
  --> Now : ℕ → ℕ → Prop;  init : ∀ e < n, n ≤ e + period (line e) → R 0 (line e) (H e)
  --> step : ∀ t < T, ∀ e < n, (∀ i < n, line i ≠ line e → ∀ (u : ℕ), R (n * t + e) (line i) u → R (n * t + e + 1) (line i) u) ∧ (Now t e → R (n * t + e + 1) (line e) (H (n * (t + 1) + e)))
  --> t e : ℕ;  he : e < n
  have lt (i) : i % n < n := Nat.mod_lt _ he.pos
  let I s := ∀ i < n + s, n + s ≤ i + period (line (i % n)) → R s (line (i % n)) (H i)
  have now {t e} (h : I (n * t + e)) : Now t e := fun k M l f => by
    --> he : e✝ < n;  h : I (n * t + e);  k M : ℕ;  l : k < period M;  f : line ((e + n - 1 - k) % n) = M
    --> ⊢ R (n * t + e) M (H (n * (t + 1) + e - 1 - k))
    have := Nat.le_of_dvd he.pos (f ▸ (ap _ (lt _) _ (lt _) rfl).2)
    --> this : period M ≤ n
    have a : n * (t + 1) + e - 1 - k = n * t + (e + n - 1 - k) := by rw [mul_add]; /-> ⊢ n * t + n * 1 + e - 1 - k = n * t + (e + n - 1 - k) -/ omega
    rw [← Nat.mul_add_mod n t] at f
    --> f : line ((n * t + (e + n - 1 - k)) % n) = M
    exact a ▸ f ▸ h _ (by omega) (by rw [f]; /-> ⊢ n + (n * t + e) ≤ n * t + (e + n - 1 - k) + period M -/ omega)
  suffices ∀ s ≤ n * T, I s from fun h => now (this _ h)
  --> ⊢ ∀ s ≤ n * T, I s
  intro s hs
  --> s : ℕ;  hs : s ≤ n * T
  induction s with intro i a b
  --> hs : 0 ≤ n * T;  i : ℕ;  a : i < n + 0;  b : n + 0 ≤ i + period (line (i % n))
  --> ⊢ R 0 (line (i % n)) (H i)
  | zero => rw [Nat.mod_eq_of_lt (b := n) a] at b ⊢; /-> b : n + 0 ≤ i + period (line i)  ⊢ R 0 (line i) (H i) -/ exact init i a b
  | succ s ih =>
    --> ih : s ≤ n * T → I s;  hs : s + 1 ≤ n * T;  i : ℕ;  a : i < n + (s + 1)
    --> b : n + (s + 1) ≤ i + period (line (i % n))  ⊢ R (s + 1) (line (i % n)) (H i)
    obtain ⟨c, d⟩ := step (s / n) (Nat.div_lt_of_lt_mul hs) _ (lt s)
    --> c : ∀ i < n, line i ≠ line (s % n) → ∀ (u : ℕ), R (n * (s / n) + s % n) (line i) u → R (n * (s / n) + s % n + 1) (line i) u
    --> d : Now (s / n) (s % n) → R (n * (s / n) + s % n + 1) (line (s % n)) (H (n * (s / n + 1) + s % n))
    replace d := d ∘ now
    --> d : I (n * (s / n) + s % n) → R (n * (s / n) + s % n + 1) (line (s % n)) (H (n * (s / n + 1) + s % n))
    simp only [mul_add_one, add_right_comm _ n, Nat.div_add_mod] at c d
    --> c : ∀ i < n, line i ≠ line (s % n) → ∀ (u : ℕ), R s (line i) u → R (s + 1) (line i) u
    --> d : I s → R (s + 1) (line (s % n)) (H (s + n))
    obtain rfl | l := (Nat.le_of_lt_succ a).eq_or_lt
    --> a : n.add s < n + (s + 1);  b : n + (s + 1) ≤ n.add s + period (line (n.add s % n))
    --> ⊢ R (s + 1) (line (n.add s % n)) (H (n.add s))
    · simpa [add_comm] using d (ih (by omega))
    --> l : i < n.add s
    refine c _ (lt _) (fun e => ?_) _ (ih (by omega) i l (by omega))
    --> he : e✝ < n;  e : line (i % n) = line (s % n)  ⊢ False
    obtain ⟨m, p⟩ := ap _ (lt _) _ (lt _) e
    --> m : i % n ≡ s % n [MOD period (line (s % n))];  p : period (line (s % n)) ∣ n
    have : i ≡ n + s [MOD period (line (i % n))] := by
      rw [e, Nat.ModEq, ← Nat.mod_mod_of_dvd i p, m, ← Nat.mod_mod_of_dvd (n + s) p, Nat.add_mod_left]
    have := this.add_le_of_lt l; /-> this : i + period (line (i % n)) ≤ n + s -/ omega

theorem sweeps {n T : ℕ} (H : ℕ → ℕ) (R : ℕ → ℕ → ℕ → Prop) :
    let Now t e := ∀ M < n, R (n * t + e) M (H (n * (t + 1) + e - 1 - ago n e M))
    (∀ e < n, R 0 e (H (n * 0 + e))) → (∀ t < T, ∀ e < n, (∀ M < n, M ≠ e → ∀ u, R (n * t + e) M u → R (n * t + e + 1) M u) ∧
      (Now t e → R (n * t + e + 1) e (H (n * (t + 1) + e)))) → ∀ e < n, (∀ t < T, Now t e) ∧ R (n * T) e (H (n * T + e)) := by
  intro Now init step e he
  --> Now : ℕ → ℕ → Prop;  init : ∀ e < n, R 0 e (H (n * 0 + e))
  --> step : ∀ t < T, ∀ e < n, (∀ M < n, M ≠ e → ∀ (u : ℕ), R (n * t + e) M u → R (n * t + e + 1) M u) ∧ (Now t e → R (n * t + e + 1) e (H (n * (t + 1) + e)))
  --> e : ℕ;  he : e < n
  have a {e M} (h : e < n) (k : M < n) : (e + n - 1 - ago n e M) % n = M := by
    have := ago_eq 0 h k
    --> this : n * (0 + 1) + e - 1 - ago n e M = if M < e then n * (0 + 1) + M else n * 0 + M
    simp only [zero_add, mul_one, add_comm n e] at this
    --> this : e + n - 1 - ago n e M = if M < e then n + M else n * 0 + M
    rw [this]; /-> ⊢ (if M < e then n + M else n * 0 + M) % n = M -/ split_ifs <;> simp [Nat.mod_eq_of_lt k]
  have := simulate (T := T) (n := n) id (fun _ => n) H R (by simp +contextual [Nat.ModEq]) (fun e h _ => by simpa using init e h)
    fun t h e k => (step t h e k).imp_right fun s N => s fun M l => N _ M (Nat.mod_lt _ k.pos) (a k l)
  --> this : ∀ (t e : ℕ), e < n → n * t + e ≤ n * T → (fun t e => ∀ (k M : ℕ), k < n → id ((e + n - 1 - k) % n) = M → R (n * t + e) M (H (n * (t + 1) + e - 1 - k))) t e
  refine ⟨fun t h M l => this t e he (by nlinarith) _ M (Nat.mod_lt _ l.pos) (a he l), ?_⟩
  --> ⊢ R (n * T) e (H (n * T + e))
  simpa [← ago_eq T he.pos he |>.trans (if_neg e.not_lt_zero)] using this T 0 he.pos le_rfl (ago n 0 e) e (Nat.mod_lt _ he.pos) (a he.pos he)

def sheet (w : ℕ) (h : w ≤ 64 := by omega) : Geo := ⟨0, 0, 0, 0, w, by simpa⟩

theorem mask (y : ℕ) : Mask (ones y) y := mask_ones (by omega)

theorem flip_bit {w : ℕ → ℕ} {m o a l k : ℕ} (h : o < 2 ∧ l + o = k + 1 ∧ k < 51) : (ltFlip w m o a).testBit l =
    let f k t := (w 0).testBit k == (w 1).testBit k && (w 2).testBit k == (w 3).testBit k && t == ((w 0).testBit k ^^ (w 2).testBit k ^^ m.testBit k)
    f (k + 1) false && f k true && a.testBit l := by
  have : k < 64 ∧ k + 1 < 64 ∧ (k + 1 + 63) % 64 = k ∧ (k + 1) % 64 = k + 1 := by omega
  have b : ∀ a b p q m : Bool, (!(a != b || p != q)) = (a == b && p == q) ∧ (a != (m && a)) = (a && !m) := by decide
  obtain ⟨rfl, rfl⟩ | ⟨rfl, rfl⟩ : o = 0 ∧ l = k + 1 ∨ o = 1 ∧ l = k := by omega
  --> ⊢ (ltFlip w m 0 a).testBit (k + 1) = let f := …; f (k + 1) false && f k true && a.testBit (k + 1)
  all_goals simp [ltFlip, this, -Bool.not_or, b _ _ _ _ true |>.1, (b _ true true true _).2]; ac_rfl

variable (S : Lines) (j : ℕ)

abbrev Ok (a : Slot) : Prop := a.1 / S.G.n = j ∧ (S.ok a.1).testBit a.2
abbrev Act (a : Slot) : Prop := a.1 / S.G.n = j ∧ (S.act a.1).testBit a.2
abbrev At (a : Slot) (x y l : ℤ) : Prop := S.G.x a.1 = x ∧ S.G.y a.1 = y ∧ a.2 = l

structure Sound : Prop where
  lt : ∀ {L l}, (S.ok L).testBit l → l < 52
  ok : ∀ {a}, Act S j a → Ok S j a
  side : ∀ {L l}, Act S j (L, l) → ∃ k, l + S.G.odd L = k + 1 ∧ ∀ s < 4, Ok S j (S.G.side L s, k) ∧ Ok S j (S.G.side L s, k + 1) ∧
    S.G.x (S.G.side L s) = S.G.x L + (digit 2213 s - 2 : ℤ) ∧ S.G.y (S.G.side L s) = S.G.y L + (digit 1322 s - 2 : ℤ)
  inj : ∀ {a b}, Ok S j a → Act S j b → At S b (S.G.x a.1) (S.G.y a.1) a.2 → b = a

def bits (g : Cfg) : Bits := fun a => Ok S j a && (odd (g (S.G.x a.1) (S.G.y a.1) a.2) ^^ (S.ref a.1).testBit a.2)

def Zone (g₀ : Cfg) : Set Cfg := {g | IsRing 0 0 0 0 g ∧ ∀ x y l, g x y l ≠ g₀ x y l → ∃ a, Act S j a ∧ At S a x y l}

def Valid (M : Mach) : Prop :=
  (∀ X a, ¬ Act S j a → (M X).1 a = X a) ∧ ∀ g₀, Set.MapsTo (M · |>.1) (bits S j '' Zone S j g₀) (bits S j '' Zone S j g₀)

def Sees (X : Bits) (L u : ℕ) : Prop := ∀ l < 52, u.testBit l = (X (L, l) ^^ (S.ref L).testBit l)

def wordOf (X : Bits) (L : ℕ) : ℕ := pack 52 fun l => X (L, l) ^^ (S.ref L).testBit l

def loose (X : Bits) (L : ℕ) : ℕ := ltFlip (fun k => wordOf S X (S.G.side L k)) (ones (S.G.y L)) (S.G.odd L) (S.act L)

def move (X : Bits) (L : ℕ) (m : ℕ → Bool) : Bits := fun a => X a ^^ (a.1 = L && (loose S X L).testBit a.2 && m a.2)

def lane (q r : ℝ) (ann x c : Bool) : ℝ := if ann then if x then r else if c then q⁻¹ else (1 - r) / (1 - q) else 1

def op (L ann : ℕ) (c q r : ℝ) (coin : ℕ) : Mach := fun X => (move S X L fun l => !ann.testBit l || X (L, l) || coin.testBit l,
  c⁻¹ * ∏ l ∈ range 64 with (loose S X L).testBit l, lane q r (ann.testBit l) (X (L, l)) (coin.testBit l))

variable {S j} {X Y : Bits} {L l u : ℕ} {g g' g₀ : Cfg} {a : Slot} {m : ℕ → Bool}

theorem Valid.seq {M : ℕ → Mach} {n} (H : ∀ s < n, Valid S j (M s)) : Valid S j (seq M n) := by
  induction n with
  --> H : ∀ s < 0, Valid S j (M s)  ⊢ Valid S j (LT.seq M 0)
  | zero => exact ⟨fun _ _ _ => rfl, fun _ _ => id⟩
  | succ n ih =>
    --> ih : (∀ s < n, Valid S j (M s)) → Valid S j (LT.seq M n);  H : ∀ s < n + 1, Valid S j (M s)
    --> ⊢ Valid S j (LT.seq M (n + 1))
    obtain ⟨⟨a, b⟩, c, d⟩ := And.intro (ih fun s _ => H s (by omega)) (H n (by simp))
    --> a : ∀ (X : Bits) (a : Slot), ¬Act S j a → (LT.seq M n X).1 a = X a
    --> b : ∀ (g₀ : Cfg), Set.MapsTo (fun x => (LT.seq M n x).1) (bits S j '' Zone S j g₀) (bits S j '' Zone S j g₀)
    --> c : ∀ (X : Bits) (a : Slot), ¬Act S j a → (M n X).1 a = X a
    --> d : ∀ (g₀ : Cfg), Set.MapsTo (fun x => (M n x).1) (bits S j '' Zone S j g₀) (bits S j '' Zone S j g₀)
    exact ⟨fun _ _ h => (c _ _ h).trans (a _ _ h), fun g => (d g).comp (b g)⟩

theorem sees_word : Sees S X L (wordOf S X L) := fun l h => by simp [wordOf, h]

theorem Sees.odd (h : Sees S (bits S j g) L u) (H : Sound S j) (k : Ok S j (L, l)) : u.testBit l = odd (g (S.G.x L) (S.G.y L) l) := by
  rw [h l (H.lt k.2), bits, decide_eq_true k]; /-> ⊢ (true && (Kern.odd (g ↑(S.G.x (L, l).1) ↑(S.G.y (L, l).1) ↑(L, l).2) ^^ (S.ref (L, l).1).testBit (L, l).2) ^^ (S.ref L).testBit l) = … -/ simp

theorem Sees.other {M} (e : M ≠ L) (h : Sees S X M u) : Sees S (move S X L m) M u := by simpa [Sees, move, e] using h

theorem flip_act {w m o a} (h : (ltFlip w m o a).testBit l) : a.testBit l := by
  rw [ltFlip, Nat.testBit_and] at h; exact Bool.and_elim_right h

theorem odd_lt (G : Grid) (L) : G.odd L < 2 := Nat.mod_lt _ two_pos

theorem zone_self (R : IsRing 0 0 0 0 g) : g ∈ Zone S j g := ⟨R, by simp⟩

namespace Sound
variable (H : Sound S j)
include H

theorem zone_le (R : IsRing 0 0 0 0 g₀) (z : g ∈ Zone S j g₀) (x y l) : |g x y l - g₀ x y l| ≤ 64 := by
  have (k : ℕ) : |g x y (-1 + k) - g₀ x y (-1 + k)| ≤ k := by
    induction k with
    --> ⊢ |g x y (-1 + ↑0) - g₀ x y (-1 + ↑0)| ≤ ↑0
    | zero => simpa [At, sub_eq_zero] using z.2 x y (-1)
    | succ k ih =>
      --> ih : |g x y (-1 + ↑k) - g₀ x y (-1 + ↑k)| ≤ ↑k
      --> ⊢ |g x y (-1 + ↑(k + 1)) - g₀ x y (-1 + ↑(k + 1))| ≤ ↑(k + 1)
      have s {g} (R : IsRing 0 0 0 0 g) := And.intro (R.succ_le x y (-1 + k)) (R.mono x y (lt_add_one (-1 + k : ℤ)).le)
      --> s : ∀ {g : ℤ → ℤ → ℤ → ℤ}, IsRing 0 0 0 0 g → g x y (-1 + ↑k + 1) ≤ g x y (-1 + ↑k) + 1 ∧ g x y (-1 + ↑k) ≤ g x y (-1 + ↑k + 1)
      have := And.intro (s R) (s z.1)
      --> this : (g₀ x y (-1 + ↑k + 1) ≤ g₀ x y (-1 + ↑k) + 1 ∧ g₀ x y (-1 + ↑k) ≤ g₀ x y (-1 + ↑k + 1)) ∧ g x y (-1 + ↑k + 1) ≤ g x y (-1 + ↑k) + 1 ∧ g x y (-1 + ↑k) ≤ g x y (-1 + ↑k + 1)
      push_cast [abs_le, ← add_assoc] at ih ⊢; /-> ih : -↑k ≤ g x y (-1 + ↑k) - g₀ x y (-1 + ↑k) ∧ g x y (-1 + ↑k) - g₀ x y (-1 + ↑k) ≤ ↑k  ⊢ -(↑k + 1) ≤ g x y (-1 + ↑k + 1) - g₀ x y (-1 + ↑k + 1) ∧ g x y (-1 + ↑k + 1) - g₀ x y (-1 + ↑k + 1) ≤ ↑k + 1 -/ omega
  by_cases e : g x y l = g₀ x y l; /-> e : g x y l = g₀ x y l -/ simp [e]
  --> e : ¬g x y l = g₀ x y l
  obtain ⟨a, h, -, -, rfl⟩ := z.2 _ _ _ e
  --> a : Slot;  h : Act S j a;  e : ¬g x y ↑a.2 = g₀ x y ↑a.2  ⊢ |g x y ↑a.2 - g₀ x y ↑a.2| ≤ 64
  simpa using (this (1 + a.2)).trans (show _ ≤ 64 by have := H.lt (H.ok h).2; /-> this : a.2 < 52 -/ omega)

theorem zone_eq (z : g ∈ Zone S j g₀) (z' : g' ∈ Zone S j g₀) {x y} (h : ∀ a l, Act S j a → At S a x y l → bits S j g a = bits S j g' a) (l) :
    g x y l = g' x y l := by
  induction l using Int.strongRec (m := 0) with (by_contra e; obtain ⟨a, k, t⟩ := (Ne.ne_or_ne _ e).elim (z.2 _ _ _) (z'.2 _ _ _))
  --> a✝ : n✝ < 0;  e : ¬g x y n✝ = g' x y n✝;  a : Slot;  k : Act S j a;  t : At S a x y n✝  ⊢ False
  | lt => omega
  | ge l _ ih =>
    --> a✝ : l ≥ 0;  ih : ∀ k < l, g x y k = g' x y k;  e : ¬g x y l = g' x y l;  a : Slot;  k : Act S j a
    --> t : At S a x y l  ⊢ False
    have s {g} (R : IsRing 0 0 0 0 g) := And.intro (sub_add_cancel l 1 ▸ R.succ_le x y (l - 1)) (R.mono x y (sub_one_lt l).le)
    --> s : ∀ {g : ℤ → ℤ → ℤ → ℤ}, IsRing 0 0 0 0 g → g x y l ≤ g x y (l - 1) + 1 ∧ g x y (l - 1) ≤ g x y l
    have := And.intro (ih _ (sub_one_lt l)) (And.intro (s z.1) (s z'.1))
    --> this : g x y (l - 1) = g' x y (l - 1) ∧ (g x y l ≤ g x y (l - 1) + 1 ∧ g x y (l - 1) ≤ g x y l) ∧ g' x y l ≤ g' x y (l - 1) + 1 ∧ g' x y (l - 1) ≤ g' x y l
    have := h a l k t
    --> this : bits S j g a = bits S j g' a
    simp [bits, H.ok k, t.1, t.2, Kern.odd] at this; /-> this : g x y l % 2 = 1 ↔ g' x y l % 2 = 1 -/ omega

theorem loose_eq (hL : L / S.G.n = j) {w : ℕ → ℕ} (h : ∀ l, Act S j (L, l) → ∀ k < 4, Sees S X (S.G.side L k) (w k)) :
    ltFlip w (ones (S.G.y L)) (S.G.odd L) (S.act L) = loose S X L := Nat.eq_of_testBit_eq fun l => by
  --> ⊢ (ltFlip w (ones (S.G.y L)) (S.G.odd L) (S.act L)).testBit l = (loose S X L).testBit l
  by_cases a : (S.act L).testBit l
  --> a : (S.act L).testBit l = true
  · obtain ⟨k, e, s⟩ := H.side ⟨hL, a⟩
    --> k : ℕ;  e : l + S.G.odd L = k + 1
    --> s : ∀ s < 4, Ok S j (S.G.side L s, k) ∧ Ok S j (S.G.side L s, k + 1) ∧ ↑(S.G.x (S.G.side L s)) = ↑(S.G.x L) + (↑(digit 2213 s) - 2) ∧ ↑(S.G.y (S.G.side L s)) = ↑(S.G.y L) + (↑(digit 1322 s) - 2)
    have : k + 1 < 52 := H.lt (s 0 (by simp)).2.1.2
    simp (disch := omega) only [loose, flip_bit ⟨odd_lt .., e, by omega⟩, h l ⟨hL, a⟩ _ _ _, sees_word _]
  --> a : ¬(S.act L).testBit l = true
  · exact Bool.eq_iff_iff.2 (iff_of_false (mt flip_act a) (mt flip_act a))

theorem loose_iff (a : Act S j (L, l)) (R : IsRing 0 0 0 0 g) : (loose S (bits S j g) L).testBit l = decide (Free g (S.G.x L) (S.G.y L) l) := by
  obtain ⟨k, e, s⟩ := H.side a
  --> k : ℕ;  e : l + S.G.odd L = k + 1
  --> s : ∀ s < 4, Ok S j (S.G.side L s, k) ∧ Ok S j (S.G.side L s, k + 1) ∧ ↑(S.G.x (S.G.side L s)) = ↑(S.G.x L) + (↑(digit 2213 s) - 2) ∧ ↑(S.G.y (S.G.side L s)) = ↑(S.G.y L) + (↑(digit 1322 s) - 2)
  have : k + 1 < 52 := H.lt (s 0 (by simp)).2.1.2
  rw [(sheet 0).free_eq R _ _ _ k (mod_cast e), loose, flip_bit ⟨odd_lt .., e, by omega⟩]
  simp (disch := omega) only [mask _ _, fun i h => sees_word.odd (g := g) H (s i h).1, fun i h => sees_word.odd (g := g) H (s i h).2.1, s]
  simp [digit, halfLane, sub_eq_add_neg, a.2]

theorem loose_move (hL : L / S.G.n = j) : loose S (move S X L m) L = loose S X L :=
  .symm <| H.loose_eq hL fun l a k h => sees_word.other fun e => by
    --> ⊢ False
    obtain ⟨_, -, s⟩ := H.side a
    --> s : ∀ s < 4, Ok S j (S.G.side L s, w✝) ∧ Ok S j (S.G.side L s, w✝ + 1) ∧ ↑(S.G.x (S.G.side L s)) = ↑(S.G.x L) + (↑(digit 2213 s) - 2) ∧ ↑(S.G.y (S.G.side L s)) = ↑(S.G.y L) + (↑(digit 1322 s) - 2)
    have := (s k h).2.2
    --> this : ↑(S.G.x (S.G.side L k)) = ↑(S.G.x L) + (↑(digit 2213 k) - 2) ∧ ↑(S.G.y (S.G.side L k)) = ↑(S.G.y L) + (↑(digit 1322 k) - 2)
    interval_cases k <;> simp [e, digit] at this

theorem sparse (hL : L / S.G.n = j) : Sparse (loose S X L) := fun l a b => by
  --> ⊢ False
  obtain ⟨⟨k, e, -⟩, k', e', s⟩ := And.intro (H.side ⟨hL, flip_act a⟩) (H.side ⟨hL, flip_act b⟩)
  --> k : ℕ;  e : l + S.G.odd L = k + 1;  k' : ℕ;  e' : l + 1 + S.G.odd L = k' + 1
  --> s : ∀ s < 4, Ok S j (S.G.side L s, k') ∧ Ok S j (S.G.side L s, k' + 1) ∧ ↑(S.G.x (S.G.side L s)) = ↑(S.G.x L) + (↑(digit 2213 s) - 2) ∧ ↑(S.G.y (S.G.side L s)) = ↑(S.G.y L) + (↑(digit 1322 s) - 2)
  have : k' + 1 < 52 := H.lt (s 0 (by simp)).2.1.2
  obtain rfl : k' = k + 1 := by omega
  simp only [loose, flip_bit ⟨odd_lt .., e, by omega⟩, flip_bit ⟨odd_lt .., e', by omega⟩, Bool.and_eq_true, beq_iff_eq] at a b
  cases a.1.1.2.trans b.1.2.2.symm

omit H in
theorem _root_.SP.LT.heat_zone {w h c A} (hL : L / S.G.n = j) (hA : ∀ l < w, Nat.testBit A l → (S.act L).testBit l) (z : g ∈ Zone S j g₀) :
    (sheet w h).heat (S.G.x L) (S.G.y L) A c g ∈ Zone S j g₀ := by
  refine ⟨(sheet w).heat_ok z.1, fun x y l => ?_⟩
  --> x y l : ℤ
  --> ⊢ (sheet w h).heat (↑(S.G.x L)) (↑(S.G.y L)) A c g x y l ≠ g₀ x y l → ∃ a, Act S j a ∧ At S a x y l
  simp [Geo.heat, Geo.put, Geo.Same, sheet, Geo.bit, ite_apply, -Prod.exists]
  --> ⊢ ¬(if x = ↑(S.G.x L) ∧ y = ↑(S.G.y L) then if 0 ≤ l ∧ l < ↑w ∧ A.testBit l.toNat = true then bd g (↑(S.G.x L)) (↑(S.G.y L)) l (decide (0 ≤ l) && (decide (l < ↑w) && c.testBit l.toNat)) else g (↑(S.G.x L)) (↑(S.G.y L)) l else g x y l) = g₀ x y l → ∃ a, Act S j a ∧ At S a x y l
  split_ifs with a b
  --> a : x = ↑(S.G.x L) ∧ y = ↑(S.G.y L);  b : 0 ≤ l ∧ l < ↑w ∧ A.testBit l.toNat = true
  --> ⊢ ¬… = g₀ x y l → ∃ a, Act S j a ∧ At S a x y l
  exacts [fun _ => ⟨(L, l.toNat), ⟨hL, hA _ (by omega) b.2.2⟩, by simp [At, a, b]⟩, a.1 ▸ a.2 ▸ z.2 x y l, z.2 x y l]

theorem heat_else {w h c A M} (hL : L / S.G.n = j) (k : Ok S j (M, l)) (hA : Nat.testBit A l → (S.act L).testBit l ∧ M ≠ L) :
    (sheet w h).heat (S.G.x L) (S.G.y L) A c g (S.G.x M) (S.G.y M) l = g (S.G.x M) (S.G.y M) l := by
  simp [Geo.heat, Geo.put, Geo.Same, sheet, Geo.bit, ite_apply]
  --> ⊢ S.G.x M = S.G.x L → S.G.y M = S.G.y L → (if l < w ∧ A.testBit l = true then bd g (↑(S.G.x L)) (↑(S.G.y L)) (↑l) (decide (l < w) && c.testBit l) else g ↑(S.G.x L) ↑(S.G.y L) ↑l) = g ↑(S.G.x M) ↑(S.G.y M) ↑l
  refine fun x y => (if_neg fun b => (hA b.2).2 ?_).trans (by rw [x, y])
  --> x : S.G.x M = S.G.x L;  y : S.G.y M = S.G.y L;  b : l < w ∧ A.testBit l = true  ⊢ M = L
  cases H.inj k (b := (L, l)) ⟨hL, (hA b.2).1⟩ (by simp [At, x, y]); /-> k : Ok S j (L, l);  hA : A.testBit l = true → (S.act L).testBit l = true ∧ L ≠ L;  x : S.G.x L = S.G.x L;  y : S.G.y L = S.G.y L  ⊢ L = L -/ rfl

theorem valid (hL : L / S.G.n = j) {M : Mach} (h : ∀ X, ∃ m, (M X).1 = move S X L m) : Valid S j M := by
  choose m e using h
  --> m : Bits → ℕ → Bool;  e : ∀ (X : Bits), (M X).1 = move S X L (m X)
  simp only [Valid, e]
  --> ⊢ (∀ (X : Bits) (a : Slot), ¬Act S j a → move S X L (m X) a = X a) ∧ ∀ (g₀ : Cfg), Set.MapsTo (fun x => move S x L (m x)) (bits S j '' Zone S j g₀) (bits S j '' Zone S j g₀)
  refine ⟨fun X a n => ?_, ?_⟩
  --> X : Bits;  a : Slot;  n : ¬Act S j a  ⊢ move S X L (m X) a = X a
  · have : (a.1 = L && (loose S X L).testBit a.2) = false := by
      simpa using fun e : a.1 = L => Bool.eq_false_iff.2 fun f : (loose S X L).testBit a.2 => n ⟨e ▸ hL, e ▸ flip_act f⟩
    simp [move, this]
  --> ⊢ ∀ (g₀ : Cfg), Set.MapsTo (fun x => move S x L (m x)) (bits S j '' Zone S j g₀) (bits S j '' Zone S j g₀)
  rintro g₀ _ ⟨g, z, rfl⟩
  --> g₀ g : Cfg;  z : g ∈ Zone S j g₀
  --> ⊢ (fun x => move S x L (m x)) (bits S j g) ∈ bits S j '' Zone S j g₀
  refine ⟨_, heat_zone (w := 52) (h := by simp) (c := pack 52 fun l => m (bits S j g) l ^^ up g (S.G.x L) (S.G.y L) l) hL (fun _ _ => id) z,
    funext fun ⟨M, l⟩ => ?_⟩
  --> e : ∀ (X : Bits), (M✝ X).1 = move S X L (m X);  x✝ : Slot;  M l : ℕ
  --> ⊢ bits S j ((sheet 52 ⋯).heat (↑(S.G.x L)) (↑(S.G.y L)) (S.act L) (pack 52 fun l => m (bits S j g) l ^^ up g ↑(S.G.x L) ↑(S.G.y L) ↑l) g) (M, l) = (fun x => move S x L (m x)) (bits S j g) (M, l)
  by_cases a : M = L ∧ (S.act L).testBit l
  --> a : M = L ∧ (S.act L).testBit l = true
  · obtain ⟨rfl, a⟩ := a
    --> hL : M / S.G.n = j;  e : ∀ (X : Bits), (M✝ X).1 = move S X M (m X);  a : (S.act M).testBit l = true
    --> ⊢ bits S j ((sheet 52 ⋯).heat (↑(S.G.x M)) (↑(S.G.y M)) (S.act M) (pack 52 fun l => m (bits S j g) l ^^ up g ↑(S.G.x M) ↑(S.G.y M) ↑l) g) (M, l) = (fun x => move S x M (m x)) (bits S j g) (M, l)
    have k := H.ok (a := (M, l)) ⟨hL, a⟩
    --> k : Ok S j (M, l)
    have lt : l < 52 := H.lt k.2
    simp only [move, H.loose_iff ⟨hL, a⟩ z.1, bits, decide_eq_true k, (sheet 52).heat_eq z.1 lt, odd_add]
    --> ⊢ (true && (odd (g ↑(S.G.x M) ↑(S.G.y M) ↑l) ^^ odd (if l ∈ (sheet 52 ⋯).lanes (↑(S.G.x M)) (↑(S.G.y M)) (S.act M) g then (….testBit l).toInt - (up g ↑(S.G.x M) ↑(S.G.y M) ↑l).toInt else 0) ^^ (S.ref M).testBit l)) = (true && (odd (g ↑(S.G.x M) ↑(S.G.y M) ↑l) ^^ (S.ref M).testBit l) ^^ decide True && decide (Free g ↑(S.G.x M) ↑(S.G.y M) ↑l) && m (bits S j g) l)
    by_cases f : Free g (S.G.x M) (S.G.y M) l <;> simp [Geo.lanes, sheet, lt, a, f, show Kern.odd 0 = false from rfl]
    --> f : Free g ↑(S.G.x M) ↑(S.G.y M) ↑l
    --> ⊢ (odd ((m (bits S j g) l ^^ up g ↑(S.G.x M) ↑(S.G.y M) ↑l).toInt - …) != (S.ref M).testBit l) = ((S.ref M).testBit l != m (bits S j g) l)
    generalize m _ l = x, up g _ _ _ = y, Nat.testBit _ l = z; /-> x y z : Bool  ⊢ (odd ((x ^^ y).toInt - y.toInt) != z) = (z != x) -/ decide +revert
  --> a : ¬(M = L ∧ (S.act L).testBit l = true)
  have : ¬ (M = L ∧ (loose S (bits S j g) L).testBit l) := mt (.imp_right flip_act) a
  simp only [move, show (decide (M = L) && (loose S (bits S j g) L).testBit l) = false by simpa using this]
  --> ⊢ … = (bits S j g (M, l) ^^ false && m (bits S j g) l)
  by_cases k : Ok S j (M, l) <;> simp only [bits, k, decide_false, Bool.false_and, Bool.xor_false]
  --> k : Ok S j (M, l)
  --> ⊢ (decide (Ok S j (M, l)) && (odd ((sheet 52 ⋯).heat (↑(S.G.x L)) (↑(S.G.y L)) (S.act L) … g ↑(S.G.x M) ↑(S.G.y M) ↑l) ^^ (S.ref M).testBit l)) = (decide (Ok S j (M, l)) && (odd (g ↑(S.G.x M) ↑(S.G.y M) ↑l) ^^ (S.ref M).testBit l))
  rw [H.heat_else hL k (by tauto)]

theorem fair (hL : L / S.G.n = j) (ann) {T c q r b} (C : Coins T c q b) (hr : 0 ≤ r ∧ r ≤ 1) : Fair T fun ω => op S L ann c q r (b ω) := by
  classical
  obtain ⟨c1, q0⟩ := coins_range C
  --> c1 : 1 ≤ c;  q0 : ∀ (u : Bool), 0 ≤ ber q u
  have l0 (a x u) : 0 ≤ lane q r a x u :=
    ite_nonneg (ite_nonneg hr.1 (ite_nonneg (inv_nonneg.2 (q0 true)) (div_nonneg (sub_nonneg.2 hr.2) (q0 false)))) zero_le_one
  have w0 (X u) : 0 ≤ (op S L ann c q r u X).2 := mul_nonneg (by positivity) (prod_nonneg fun _ _ => l0 ..)
  refine ⟨C.reads.map _, fun _ _ => C.reads.of (by simp +contextual), by simp, fun _ _ _ => w0 .., zero_le_one, fun Y _ s _ => ?_⟩
  --> Y : Bits;  x✝¹ : Y ∈ Set.univ;  s : Finset Bits;  x✝ : ∀ x ∈ s, x ∈ Set.univ
  --> ⊢ (∑ x ∈ s, 1 * Ex fun ω => ((fun ω => op S L ann c q r (b ω)) ω x).2 * ind (((fun ω => op S L ann c q r (b ω)) ω x).1 = Y)) ≤ 1 * 1
  let F := {l ∈ range 64 | (loose S Y L).testBit l}
  let V (l x u) := if (x ^^ (!ann.testBit l || x || u)) = Y (L, l) then lane q r (ann.testBit l) x u else 0
  have V0 (l x u) : 0 ≤ V l x u := ite_nonneg (l0 ..) le_rfl
  let K (l x) := ∑ u, ber q u * V l x u
  have K0 (l x) : 0 ≤ K l x := sum_nonneg fun _ _ => mul_nonneg (q0 _) (V0 ..)
  let key (X : Bits) := {l ∈ F | X (L, l)}
  rw [← sum_filter_of_ne (p := fun X => ∃ m, move S X L m = Y) fun g _ => not_imp_comm.1 (by simp +contextual [op])]
  --> ⊢ (∑ x ∈ s with ∃ m, move S x L m = Y, …) ≤ 1 * 1
  simp only [one_mul]
  --> ⊢ (∑ x ∈ s with ∃ m, move S x L m = Y, Ex fun ω => (op S L ann c q r (b ω) x).2 * ind ((op S L ann c q r (b ω) x).1 = Y)) ≤ 1
  trans ∑ t ∈ {X ∈ s | ∃ m, move S X L m = Y}.image key, ∏ l ∈ F, K l (l ∈ t)
  swap
  --> ⊢ ∑ t ∈ image key ({X ∈ s | ∃ m, move S X L m = Y}), ∏ l ∈ F, K l (decide (l ∈ t)) ≤ 1
  · grw [sum_le_sum_of_subset_of_nonneg (t := F.powerset) (by simp [image_subset_iff, key]) fun _ _ _ => prod_nonneg fun _ _ => K0 .., sum_pats]
    --> ⊢ ∏ l ∈ F, ∑ b, K l b ≤ 1
    refine prod_le_one (fun _ _ => sum_nonneg fun _ _ => K0 ..) fun l _ => ?_
    --> l : ℕ;  x✝ : l ∈ F
    have : (1 - q) * ((1 - r) / (1 - q)) ≤ 1 - r := by grw [mul_div_left_comm, div_self_le_one, mul_one]; /-> ⊢ 0 ≤ 1 - r -/ linarith
    simp only [K, V]
    --> ⊢ (∑ x, ∑ x_1, ber q x_1 * if (x ^^ (!ann.testBit l || x || x_1)) = Y (L, l) then lane q r (ann.testBit l) x x_1 else 0) ≤ 1
    cases ann.testBit l <;> cases Y (L, l) <;> simp [ber, lane, mul_inv_le_one]; /-> ⊢ q * r + (1 - q) * r + (1 - q) * ((1 - r) / (1 - q)) ≤ 1 -/ linarith
  --> ⊢ … ≤ ∑ t ∈ image key ({X ∈ s | ∃ m, move S X L m = Y}), ∏ l ∈ F, K l (decide (l ∈ t))
  rw [sum_image]
  --> ⊢ … ≤ ∑ x ∈ s with ∃ m, move S x L m = Y, ∏ l ∈ F, K l (decide (l ∈ key x))
  · refine sum_le_sum fun X h => ?_
    --> X : Bits;  h : X ∈ {x ∈ s | ∃ m, move S x L m = Y}
    --> ⊢ (Ex fun ω => (op S L ann c q r (b ω) X).2 * ind ((op S L ann c q r (b ω) X).1 = Y)) ≤ ∏ l ∈ F, K l (decide (l ∈ key X))
    obtain ⟨-, m, e⟩ := mem_filter.1 h
    --> m : ℕ → Bool;  e : move S X L m = Y
    replace e : loose S Y L = loose S X L := e ▸ H.loose_move hL
    have := coins_prod C (s := F) (by simpa +contextual [F] using fun l _ a _ => by simpa using H.sparse hL l a) _ fun l => V0 l (X (L, l))
    --> this : (Ex fun ω => ∏ l ∈ F, V l (X (L, l)) ((b ω).testBit l)) ≤ c * ∏ l ∈ F, ∑ u, ber q u * V l (X (L, l)) u
    rw [← inv_mul_le_iff₀ (by positivity), ← Ex_const_mul] at this
    --> this : (Ex fun ω => c⁻¹ * ∏ l ∈ F, V l (X (L, l)) ((b ω).testBit l)) ≤ ∏ l ∈ F, ∑ u, ber q u * V l (X (L, l)) u
    refine le_trans (Ex_mono' (C.reads.of (by simp +contextual)) (fun _ => mul_nonneg (w0 ..) ind_nonneg) fun ω => ?_)
      (this.trans_eq (prod_congr rfl (by simp +contextual [K, key])))
    --> ω : Src  ⊢ … ≤ c⁻¹ * ∏ l ∈ F, V l (X (L, l)) ((b ω).testBit l)
    rw [ind_eq, mul_boole]; split_ifs with a
    --> a : (op S L ann c q r (b ω) X).1 = Y
    --> ⊢ (op S L ann c q r (b ω) X).2 ≤ c⁻¹ * ∏ l ∈ F, V l (X (L, l)) ((b ω).testBit l)
    · simp +contextual only [op, ← e]
      --> ⊢ c⁻¹ * ∏ x ∈ range 64 with (loose S Y L).testBit x = true, lane q r (ann.testBit x) (X (L, x)) ((b ω).testBit x) ≤ …
      refine (congrArg (c⁻¹ * ·) (prod_congr rfl fun l h => if_pos ?_)).ge
      --> l : ℕ;  h : l ∈ {x ∈ range 64 | (loose S Y L).testBit x = true}
      --> ⊢ (X (L, l) ^^ (!ann.testBit l || X (L, l) || (b ω).testBit l)) = Y (L, l)
      simp [← a, op, move, e ▸ (mem_filter.1 h).2]
    --> a : ¬(op S L ann c q r (b ω) X).1 = Y  ⊢ 0 ≤ c⁻¹ * ∏ l ∈ F, V l (X (L, l)) ((b ω).testBit l)
    · exact mul_nonneg (by positivity) (prod_nonneg fun _ _ => V0 ..)
  --> ⊢ Set.InjOn key ↑({X ∈ s | ∃ m, move S X L m = Y})
  have back (X) (h : X ∈ {X ∈ s | ∃ m, move S X L m = Y}) (a) : X a = if a.1 = L ∧ a.2 ∈ F then decide (a.2 ∈ key X) else Y a := by
    obtain ⟨-, m, rfl⟩ := mem_filter.1 h
    --> m : ℕ → Bool;  x✝ : move S X L m ∈ Set.univ
    --> h : X ∈ {X_1 ∈ s | ∃ m_1, move S X_1 L m_1 = move S X L m}
    --> ⊢ X a = if a.1 = L ∧ a.2 ∈ F then decide (a.2 ∈ key X) else move S X L m a
    have (h : (loose S X L).testBit a.2) : a.2 < 64 := (H.lt (H.ok (a := (L, a.2)) ⟨hL, flip_act h⟩).2).trans (by simp)
    simp only [key, F, mem_filter, H.loose_move hL, move, mem_range]
    --> ⊢ X a = if a.1 = L ∧ a.2 < 64 ∧ (loose S X L).testBit a.2 = true then decide ((a.2 < 64 ∧ (loose S X L).testBit a.2 = true) ∧ X (L, a.2) = true) else X a ^^ decide (a.1 = L) && (loose S X L).testBit a.2 && m a.2
    clear * - this; obtain ⟨M, l⟩ := a
    --> M l : ℕ;  this : (loose S X L).testBit (M, l).2 = true → (M, l).2 < 64
    --> ⊢ X (M, l) = if (M, l).1 = L ∧ (M, l).2 < 64 ∧ (loose S X L).testBit (M, l).2 = true then decide (((M, l).2 < 64 ∧ (loose S X L).testBit (M, l).2 = true) ∧ X (L, (M, l).2) = true) else X (M, l) ^^ decide ((M, l).1 = L) && (loose S X L).testBit (M, l).2 && m (M, l).2
    by_cases e : M = L <;> by_cases f : (loose S X L).testBit l <;> simp_all
  exact fun X a X' b e => funext fun _ => by rw [back X a, back X' b, e]

theorem sees_op {ann c q r coin v} (h : Sees S X L u)
    (e : v % 2 ^ 52 = (u ^^^ (loose S X L ^^^ loose S X L &&& ann &&& (u ^^^ Lang.not (S.ref L)) &&& Lang.not coin)) % 2 ^ 52) :
    Sees S (op S L ann c q r coin X).1 L v := fun l k => by
  --> ⊢ v.testBit l = ((op S L ann c q r coin X).1 (L, l) ^^ (S.ref L).testBit l)
  have := congrArg (·.testBit l) e
  --> this : (v % 2 ^ 52).testBit l = ((u ^^^ (loose S X L ^^^ loose S X L &&& ann &&& (u ^^^ Lang.not (S.ref L)) &&& Lang.not coin)) % 2 ^ 52).testBit l
  simp [-Nat.reducePow, k, h l k, show l < 64 by omega] at this
  --> this : v.testBit l = (X (L, l) != ((S.ref L).testBit l != ((loose S X L).testBit l ^^ (loose S X L).testBit l && ann.testBit l && !X (L, l) && !coin.testBit l)))
  simp only [this, op, move, decide_true]
  --> ⊢ (X (L, l) != ((S.ref L).testBit l != ((loose S X L).testBit l ^^ (loose S X L).testBit l && ann.testBit l && !X (L, l) && !coin.testBit l))) = (X (L, l) ^^ true && (loose S X L).testBit l && (!ann.testBit l || X (L, l) || coin.testBit l) ^^ (S.ref L).testBit l)
  generalize (loose S X L).testBit l = a, ann.testBit l = b, coin.testBit l = c, (S.ref L).testBit l = d, X (L, l) = x; /-> a b c d x : Bool  ⊢ (x != (d != (a ^^ a && b && !x && !c))) = (x ^^ true && a && (!b || x || c) ^^ d) -/ decide +revert

end Sound

abbrev Eta : ℝ := 1 + 2e-14

/-- `c` holds the numbers of events of `n` steps whose weight is `w`. -/
def Tally (q r : ℝ) (n c : ℕ) (w : ℝ) : Prop :=
  ∃ a ≤ 64 * n, ∃ b ≤ 64 * n, ∃ d, c = a + 2 ^ 21 * b + 2 ^ 42 * d ∧ w = Eta⁻¹ ^ n * (r ^ a * ((1 - r) / (1 - q)) ^ b * q⁻¹ ^ d)

theorem Sound.anneal (H : Sound S j) (F : Fast.Tab.Facts) (hL : L / S.G.n = j) (ann q r coin) (h : Sees S X L u) :
    let v := ltAnneal (loose S X L) (loose S X L &&& ann) u (Lang.not (S.ref L)) coin
    Sees S (op S L ann Eta q r coin X).1 L v ∧ Tally q r 1 (untag v) (op S L ann Eta q r coin X).2 := by
  refine ⟨H.sees_op h (by simp only [ltAnneal, Nat.or_mod_two_pow, tag_mod, Nat.mod_mod, Nat.or_zero]), ?_⟩
  --> ⊢ Tally q r 1 (untag (ltAnneal (loose S X L) (loose S X L &&& ann) u (Lang.not (S.ref L)) coin)) (op S L ann Eta q r coin X).2
  have lt {x} (h : ∀ l, (loose S X L).testBit l = false → Nat.testBit x l = false) : x < 2 ^ 52 :=
    Nat.lt_pow_two_of_testBit _ fun l k => h l (Bool.eq_false_iff.2 fun e => k.not_gt (H.lt (H.ok (a := (L, l)) ⟨hL, flip_act e⟩).2))
  have p (x) : pop x ≤ 64 * 1 := card_filter_le ..
  simp only [ltAnneal]
  --> ⊢ Tally q r 1 (untag ((u ^^^ (loose S X L ^^^ loose S X L &&& ann &&& (u ^^^ Lang.not (S.ref L)) &&& Lang.not coin)) % 2 ^ 52 ||| tag (events (loose S X L &&& ann ^^^ loose S X L &&& ann &&& (u ^^^ Lang.not (S.ref L)) &&& Lang.not coin) (loose S X L &&& ann &&& (u ^^^ Lang.not (S.ref L)))))) (op S L ann Eta q r coin X).2
  rw [untag_eq F ⟨lt (by simp +contextual), lt (by simp +contextual), by omega⟩ ?s, counts_eq ?s]
  case s => exact fun l a b => H.sparse (X := X) hL l (by contrapose a; simp [a]) (by contrapose b; /-> l : ℕ;  a : (loose S X L &&& ann ^^^ loose S X L &&& ann &&& (u ^^^ Lang.not (S.ref L)) &&& Lang.not coin ||| loose S X L &&& ann &&& (u ^^^ Lang.not (S.ref L))).testBit l = true;  b : ¬(loose S X L).testBit (l + 1) = true  ⊢ ¬(loose S X L &&& ann ^^^ … ||| …).testBit (l + 1) = true -/ simp [b])
  --> ⊢ Tally q r 1 (pop (… &&& Lang.not …) + 2 ^ 21 * pop (loose S X L &&& ann &&& (u ^^^ Lang.not (S.ref L)) &&& Lang.not (loose S X L &&& ann ^^^ loose S X L &&& ann &&& (u ^^^ Lang.not (S.ref L)) &&& Lang.not coin)) + 2 ^ 42 * pop ((loose S X L &&& ann ^^^ loose S X L &&& ann &&& (u ^^^ Lang.not (S.ref L)) &&& Lang.not coin) &&& (loose S X L &&& ann &&& (u ^^^ Lang.not (S.ref L))))) (op S L ann Eta q r coin X).2
  refine ⟨_, p _, _, p _, _, rfl, ?_⟩
  --> ⊢ (op S L ann Eta q r coin X).2 = Eta⁻¹ ^ 1 * (r ^ … * ((1 - r) / (1 - q)) ^ … * q⁻¹ ^ …)
  simp only [op, pop, pow_one, ← prod_const, prod_filter, ← prod_mul_distrib]
  --> ⊢ (Eta⁻¹ * ∏ a ∈ range 64, if (loose S X L).testBit a = true then lane q r (ann.testBit a) (X (L, a)) (coin.testBit a) else 1) = Eta⁻¹ * ∏ x ∈ range 64, ((if ….testBit x = true then r else 1) * if ….testBit x = true then (1 - r) / (1 - q) else 1) * if ….testBit x = true then q⁻¹ else 1
  refine congrArg _ (prod_congr rfl fun l k => ?_)
  --> l : ℕ;  k : l ∈ range 64
  --> ⊢ (if (loose S X L).testBit l = true then lane q r (ann.testBit l) (X (L, l)) (coin.testBit l) else 1) = ((if … l = true then r else 1) * if … l = true then (1 - r) / (1 - q) else 1) * if … l = true then q⁻¹ else 1
  by_cases e : (loose S X L).testBit l <;> simp [e, mem_range.1 k, lane]
  --> e : (loose S X L).testBit l = true  ⊢ (long)
  rw [h l (H.lt (H.ok (a := (L, l)) ⟨hL, flip_act e⟩).2)]
  cases ann.testBit l <;> cases X (L, l) <;> cases coin.testBit l <;> simp

def bias (Q : ℕ) : ℝ := ltClamp Q / 2 ^ 63

theorem clamp_mem (Q) : ltClamp Q ∈ Set.Ioo 0 (2 ^ 63) := by simp [ltClamp]

theorem bias_mem (Q) : 0 ≤ bias Q ∧ bias Q ≤ 1 := ⟨by unfold bias; positivity, (div_le_one (by simp)).2 (mod_cast (clamp_mem Q).2.le)⟩

theorem cost_le {Q R n : ℕ} {c : ℕ → ℕ} {w : ℕ → ℝ} (hn : n < 32768) (H : ∀ i < n, Tally (bias Q) (bias R) 1 (c i) (w i)) :
    Real.exp (1023.999999999 - prCost (∑ i ∈ range n, c i) (ltClamp Q) (ltClamp R) / 2 ^ 32) ≤ ∏ i ∈ range n, w i := by
  obtain ⟨a, _, b, _, d, e, f⟩ : Tally (bias Q) (bias R) n (∑ i ∈ range n, c i) (∏ i ∈ range n, w i) := by
    induction n with
    --> hn : 0 < 32768;  H : ∀ i < 0, Tally (bias Q) (bias R) 1 (c i) (w i)
    --> ⊢ Tally (bias Q) (bias R) 0 (∑ i ∈ range 0, c i) (∏ i ∈ range 0, w i)
    | zero => exact ⟨0, le_rfl, 0, le_rfl, 0, by simp⟩
    | succ n ih =>
      --> ih : n < 32768 → (∀ i < n, Tally (bias Q) (bias R) 1 (c i) (w i)) → Tally (bias Q) (bias R) n (∑ i ∈ range n, c i) (∏ i ∈ range n, w i)
      --> hn : n + 1 < 32768;  H : ∀ i < n + 1, Tally (bias Q) (bias R) 1 (c i) (w i)
      --> ⊢ Tally (bias Q) (bias R) (n + 1) (∑ i ∈ range (n + 1), c i) (∏ i ∈ range (n + 1), w i)
      obtain ⟨⟨a, _, b, _, d, e, f⟩, a', _, b', _, d', e', f'⟩ := And.intro (ih (by omega) fun i _ => H i (by omega)) (H n (by simp))
      --> a : ℕ;  left✝³ : a ≤ 64 * n;  b : ℕ;  left✝² : b ≤ 64 * n;  d : ℕ
      --> e : ∑ i ∈ range n, c i = a + 2 ^ 21 * b + 2 ^ 42 * d
      --> f : ∏ i ∈ range n, w i = Eta⁻¹ ^ n * (bias R ^ a * ((1 - bias R) / (1 - bias Q)) ^ b * (bias Q)⁻¹ ^ d)
      --> a' : ℕ;  left✝¹ : a' ≤ 64 * 1;  b' : ℕ;  left✝ : b' ≤ 64 * 1;  d' : ℕ
      --> e' : c n = a' + 2 ^ 21 * b' + 2 ^ 42 * d'
      --> f' : w n = Eta⁻¹ ^ 1 * (bias R ^ a' * ((1 - bias R) / (1 - bias Q)) ^ b' * (bias Q)⁻¹ ^ d')
      exact ⟨a + a', by omega, b + b', by omega, d + d', by rw [sum_range_succ, e, e']; ring, by rw [prod_range_succ, f, f']; simp only [pow_add]; /-> ⊢ Eta⁻¹ ^ n * (bias R ^ a * ((1 - bias R) / (1 - bias Q)) ^ b * (bias Q)⁻¹ ^ d) * (Eta⁻¹ ^ 1 * (bias R ^ a' * ((1 - bias R) / (1 - bias Q)) ^ b' * (bias Q)⁻¹ ^ d')) = Eta⁻¹ ^ n * Eta⁻¹ ^ 1 * (bias R ^ a * bias R ^ a' * (((1 - bias R) / (1 - bias Q)) ^ b * ((1 - bias R) / (1 - bias Q)) ^ b') * ((bias Q)⁻¹ ^ d * (bias Q)⁻¹ ^ d')) -/ ac_rfl⟩
  grw [e, f, bias, bias, ← prCost_spec (clamp_mem Q) (clamp_mem R) (a := a) (b := b) (c := d) (by omega) (by omega), ← show Real.exp (-3e-14) ≤ Eta⁻¹ by
    rw [Real.exp_neg]; gcongr; grw [← Real.add_one_le_exp]; norm_num, ← Real.exp_nat_mul, ← Real.exp_add, Real.exp_le_exp]
  --> ⊢ 1023.999999999 - ↑(prCost (a + 2 ^ 21 * b + 2 ^ 42 * d) (ltClamp Q) (ltClamp R)) / 2 ^ 32 ≤ ↑n * -3e-14 + (1024 - ↑(prCost (a + 2 ^ 21 * b + 2 ^ 42 * d) (ltClamp Q) (ltClamp R)) / 2 ^ 32)
  rify at hn; /-> hn : ↑n < 32768 -/ linarith

def tape (ω : Src) : Tape := ⟨ω.U, fun Q z => coin Q (ω.U z) (ω.V z), fun s f => f fun k => ω.U (8 * s + (7 - k))⟩

theorem tape_eq (ω : Src) (p) : ltTape (rng ω.U ω.V) p = tape (ω.via (p + ·)) := by
  simp [ltTape, rng, tape, show ∀ s k, p + 7 + 8 * s - min k 7 = p + (8 * s + (7 - k)) by omega]

end
end SP.LT

end

section -- LTest.Geom


/-! The tables of Geo.py describe a plan. -/

namespace SP.LT
open Finset Kern _root_.Src SP.Fast
noncomputable section


def tube (x y l : ℤ) (i : Fin 4) : ℤ :=
  if i < 2 then l + (x + (x + y) % 2 + y % 2) / 2 - (if i = 0 then 0 else x) else (y + 1) / 2 - if i = 2 then 0 else y

def untube (g : Cfg) (q : Z4) : ℤ := g (q 0 - q 1) (q 2 - q 3) ((q 0 + q 1 - q 2 - q 3) / 2) + (q 2 + q 3) / 2

theorem ring_tube {h} (H : IsSurf h) : IsRing 0 0 0 0 fun x y l => h (tube x y l) := by
  refine ⟨by simp, by simp, by simp, fun _ _ _ _ _ => H.mono fun i => ?_, fun _ _ _ _ _ => H.le _ _ _ fun i => ?_⟩ <;>
    unfold tube <;> split_ifs <;> lia

theorem surf_untube {g} (H : IsRing 0 0 0 0 g) : IsSurf (untube g) := by
  have a {x x' y l l'} (h : (x' = x + 1 ∨ x' = x - 1) ∧ l + (x + y) % 2 = l') : g x y l ≤ g x' y l' := h.2 ▸ H.le₁ _ _ _ _ h.1
  have b {x y y' l l' c c'} (h : (y' = y + 1 ∨ y' = y - 1) ∧ l + (x + y) % 2 - 1 = l' ∧ y % 2 + c = c') : g x y l + c ≤ g x y' l' + c' := by
    grw [H.le₂ _ _ _ _ h.1, h.2.1]; /-> ⊢ g x y' l' + y % 2 + c ≤ g x y' l' + c' -/ omega
  refine ⟨mono_of_step fun x i => ?_, fun x => by simp only [untube, Pi.add_apply, Pi.one_apply, add_assoc (g ..)]; congr 1; congr 1; /-> x : Z4  ⊢ x 0 + 1 - (x 1 + 1) = x 0 - x 1 -/ all_goals omega⟩
  --> x : Z4;  i : Fin 4  ⊢ untube g x ≤ untube g (x + Pi.single i 1)
  fin_cases i <;> simp [untube]
  --> ⊢ g (x 0 - x 1) (x 2 - x 3) ((x 0 + x 1 - x 2 - x 3) / 2) ≤ g (x 0 + 1 - x 1) (x 2 - x 3) ((x 0 + 1 + x 1 - x 2 - x 3) / 2)
  exacts [a (by omega), a (by omega), b (by omega), b (by omega)]

def turn (a : ℕ) (i : Fin 4) : Fin 4 := ⟨if i.1 = 0 then 0 else (i + 2 * a + 2) % 3 + 1, by split_ifs <;> omega⟩

@[simp] theorem turn_turn (a i) : turn a (turn (2 * a) i) = i ∧ turn (2 * a) (turn a i) = i := by
  by_cases h : i.1 = 0 <;> simp [turn, h, Fin.ext_iff]; /-> h : ¬↑i = 0  ⊢ ((↑i + 2 * (2 * a) + 2) % 3 + 1 + 2 * a + 2) % 3 + 1 = ↑i ∧ ((↑i + 2 * a + 2) % 3 + 1 + 2 * (2 * a) + 2) % 3 + 1 = ↑i -/ omega

theorem col_eq {x y : Z4} : (x : Col) = y ↔ ∀ i, x i = y i + (x 3 - y 3) := by
  simp only [QuotientAddGroup.eq_iff_sub_mem, AddSubgroup.mem_zmultiples_iff, funext_iff, zsmul_one, Pi.intCast_apply, Int.cast_id, Pi.sub_apply]
  --> ⊢ (∃ k, ∀ (x_1 : Fin 4), k = x x_1 - y x_1) ↔ ∀ (i : Fin 4), x i = y i + (x 3 - y 3)
  exact ⟨fun ⟨k, h⟩ i => by linarith [h i, h 3], fun h => ⟨x 3 - y 3, fun i => by linarith [h i]⟩⟩

def frame (o : Z4) (a : ℕ) (x y l : ℤ) : Z4 := o + tube x y l ∘ turn a

theorem frame_onto (o a) (c : Col) : ∃ x y l, frame o a x y l = c := by
  obtain ⟨q, rfl⟩ : ∃ q : Z4, (o + q ∘ turn a : Z4) = c := ⟨(c.out - o) ∘ turn (2 * a), .trans (congrArg _ (by ext; simp)) c.out_eq⟩
  --> ⊢ ∃ x y l, ↑(frame o a x y l) = ↑(o + q ∘ turn a)
  refine ⟨q 0 - q 1, q 2 - q 3, (q 0 + q 1 - q 2 - q 3) / 2, col_eq.2 fun i => ?_⟩
  --> i : Fin 4
  --> ⊢ frame o a (q 0 - q 1) (q 2 - q 3) ((q 0 + q 1 - q 2 - q 3) / 2) i = (o + q ∘ turn a) i + (frame o a (q 0 - q 1) (q 2 - q 3) ((q 0 + q 1 - q 2 - q 3) / 2) 3 - (o + q ∘ turn a) 3)
  have this (i) : tube (q 0 - q 1) (q 2 - q 3) ((q 0 + q 1 - q 2 - q 3) / 2) i = q i - (q 2 + q 3) / 2 := by fin_cases i <;> simp [tube] <;> omega
  simp [frame, this]; /-> ⊢ o i + (q (turn a i) - (q 2 + q 3) / 2) = o i + q (turn a i) + -((q 2 + q 3) / 2) -/ ring

theorem frame_ring (o a) {h} (H : IsSurf h) : IsRing 0 0 0 0 fun x y l => h (frame o a x y l) :=
  ring_tube (h := fun q => h (o + q ∘ turn a)) (isSurf_iff.2 fun _ _ _ e => H.le _ _ _ (by simp [add_assoc, e]))

theorem frame_surf (o a) {g} (H : IsRing 0 0 0 0 g) : ∃ h, IsSurf h ∧ ∀ x y l, h (frame o a x y l) = g x y l := by
  refine ⟨fun q => untube g ((q - o) ∘ turn (2 * a)), isSurf_iff.2 fun _ _ _ e => (surf_untube H).le _ _ _ (by simp [sub_add_eq_add_sub, e]),
    fun x y l => .trans ?_ (add_zero _)⟩
  --> x y l : ℤ  ⊢ (fun q => untube g ((q - o) ∘ turn (2 * a))) (frame o a x y l) = g x y l + 0
  simp only [untube, frame, add_sub_cancel_left, Function.comp, turn_turn]
  --> ⊢ g (tube x y l 0 - tube x y l 1) (tube x y l 2 - tube x y l 3) ((tube x y l 0 + tube x y l 1 - tube x y l 2 - tube x y l 3) / 2) + (tube x y l 2 + tube x y l 3) / 2 = g x y l + 0
  congr 1; congr 1; /-> ⊢ tube x y l 0 - tube x y l 1 = x -/ all_goals simp [tube] <;> omega

theorem frame_near (o a x y l i) {e : ℤ} (h : e ∈ [1, -1]) : ∃ s < 4, ∃ t < 2,
    (frame o a (x + (digit 2213 s - 2)) (y + (digit 1322 s - 2)) (l + (x + y) % 2 - 1 + (t : ℕ)) : Col) = (frame o a x y l + Pi.single i e : Z4) := by
  obtain ⟨i, rfl⟩ : ∃ k, turn (2 * a) k = i := ⟨_, (turn_turn a i).2⟩
  --> ⊢ ∃ s < 4, ∃ t < 2, … = ↑(frame o a x y l + Pi.single (turn (2 * a) i) e)
  suffices ∃ s < 4, ∃ t < 2, ∃ c, ∀ k, tube (x + (digit 2213 s - 2)) (y + (digit 1322 s - 2)) (l + (x + y) % 2 - 1 + (t : ℕ)) k =
      tube x y l k + (if k = i then e else 0) + c by
    --> this : ∃ s < 4, ∃ t < 2, ∃ c, ∀ (k : Fin 4), tube (x + (↑(digit 2213 s) - 2)) (y + (↑(digit 1322 s) - 2)) (l + (x + y) % 2 - 1 + ↑t) k = (tube x y l k + if k = i then e else 0) + c
    obtain ⟨s, hs, t, ht, c, h⟩ := this
    --> s : ℕ;  hs : s < 4;  t : ℕ;  ht : t < 2;  c : ℤ
    --> h : ∀ (k : Fin 4), tube (x + (↑(digit 2213 s) - 2)) (y + (↑(digit 1322 s) - 2)) (l + (x + y) % 2 - 1 + ↑t) k = (tube x y l k + if k = i then e else 0) + c
    refine ⟨s, hs, t, ht, col_eq.2 fun _ => ?_⟩
    --> ⊢ frame o a (x + (↑(digit 2213 s) - 2)) (y + (↑(digit 1322 s) - 2)) (l + (x + y) % 2 - 1 + ↑t) x✝ = … x✝ + (frame o a (x + (↑(digit 2213 s) - 2)) (y + (↑(digit 1322 s) - 2)) (l + (x + y) % 2 - 1 + ↑t) 3 - (frame o a x y l + Pi.single (turn (2 * a) i) e) 3)
    simp [frame, h, Pi.single_apply, add_assoc, show ∀ k, k = turn (2 * a) i ↔ turn a k = i from fun _ => ⟨by simp +contextual, fun e => by simp [← e]⟩]
  refine ⟨i / 2 * 2 + (i + e.toNat + 1) % 2, by omega, (i / 2 + e.toNat) % 2, by omega, if i < 2 then 0 else 1 - e.toNat - y % 2, ?_⟩
  --> ⊢ ∀ (k : Fin 4), tube (x + (↑(digit 2213 (↑i / 2 * 2 + (↑i + e.toNat + 1) % 2)) - 2)) (y + (↑(digit 1322 (↑i / 2 * 2 + (↑i + e.toNat + 1) % 2)) - 2)) (l + (x + y) % 2 - 1 + ↑((↑i / 2 + e.toNat) % 2)) k = … + if i < 2 then 0 else 1 - ↑e.toNat - y % 2
  fin_cases h <;> fin_cases i <;> simp [tube, digit, Fin.forall_fin_succ] <;> omega

def vec (d : ℕ) : Z3 := fun k => (d / 2 ^ k.1 % 2 : ℕ)

theorem testBit_ltPack (f l) : (ltPack f).testBit l = (l < 52 && (f l).testBit 0) := by
  unfold ltPack; generalize 52 = n
  --> n : ℕ  ⊢ (∑ l ∈ range n, (f l % 2) <<< l).testBit l = (decide (l < n) && (f l).testBit 0)
  induction n generalizing l with
  --> ⊢ (∑ l ∈ range 0, (f l % 2) <<< l).testBit l = (decide (l < 0) && (f l).testBit 0)
  | zero => simp
  | succ n ih =>
    --> ih : ∀ (l : ℕ), (∑ l ∈ range n, (f l % 2) <<< l).testBit l = (decide (l < n) && (f l).testBit 0)
    --> ⊢ (∑ l ∈ range (n + 1), (f l % 2) <<< l).testBit l = (decide (l < n + 1) && (f l).testBit 0)
    rw [sum_range_succ_comm, Nat.shiftLeft_add_eq_or_of_lt (Nat.lt_pow_two_of_testBit _ fun l h => by simp [ih, h.not_gt]), Nat.testBit_or, ih,
      Nat.testBit_shiftLeft, Nat.testBit_mod_two_pow _ 1]
    --> ⊢ (decide (l ≥ n) && (decide (l - n < 1) && (f n).testBit (l - n)) || decide (l < n) && (f l).testBit 0) = …
    clear ih; grind

variable (D : Design)

def row (k : ℕ) : Z4 →+ ℤ := .mk' (fun x => ∑ i : Fin 4, (D.T.A k i - D.T.N) * x i) (by simp [mul_add, sum_add_distrib])

def siteOf (x : Z4) : ℕ := D.Z.site (row D 0 x % D.T.N).toNat (row D 1 x % D.T.N).toNat (row D 2 x % D.T.N).toNat

def point (a : Slot) : Z4 := fun i => (D.Z.origin (a.1 / D.G.n) i + ltPoint (D.Z.axis (a.1 / D.G.n)) (D.G.x a.1) (D.G.y a.1) a.2 i : ℕ)

abbrev chart (j : ℕ) := frame (D.Z.origin j ·) (D.Z.axis j)

def info : ℕ → ℕ := ltInfo D.T D.G D.Z

def lines : Lines := ltLines D.G (D.Z.jobs * D.G.n) (info D)

def plan : Plan where
  B := .of fun k i => D.T.B k i - 256
  h0 x := (row D 3 x + D.Z.level) / D.T.N
  pt a := point D a
  tau j := vec (D.Z.tau j)
  ok j a := j < D.Z.jobs ∧ Ok (lines D) j a
  act j a := j < D.Z.jobs ∧ Act (lines D) j a

variable {D} {j L l : ℕ} {a b : Slot}

@[simp] theorem lines_G : (lines D).G = D.G := rfl

theorem point_eq (a) : point D a = fun i => chart D (a.1 / D.G.n) (D.G.x a.1) (D.G.y a.1) a.2 i + 2 * (D.G.x a.1 + D.G.y a.1) := by
  ext i
  --> i : Fin 4
  --> ⊢ point D a i = chart D (a.1 / D.G.n) (↑(D.G.x a.1)) (↑(D.G.y a.1)) (↑a.2) i + 2 * (↑(D.G.x a.1) + ↑(D.G.y a.1))
  simp only [point, ltPoint, frame, tube, turn, Pi.add_apply, Function.comp, Fin.lt_def, Fin.ext_iff, Fin.val_two, Fin.val_zero]
  split_ifs <;> first | omega | contradiction

theorem pt_eq (h : a.1 / D.G.n = j) : (plan D).pt a = chart D j (D.G.x a.1) (D.G.y a.1) a.2 := col_eq.2 (by simp [point_eq, h])

theorem word_bits (L l) : ((lines D).ok L).testBit l = (l < 52 && info D (L * 64 + l) % 2 = 1) ∧
    ((lines D).own L).testBit l = (l < 52 && info D (L * 64 + l) / 2 % 2 = 1) ∧ ((lines D).ref L).testBit l = (l < 52 && info D (L * 64 + l) / 4 % 2 = 1) := by
  simp [lines, ltLines, testBit_ltPack, Nat.mul_add_div, Nat.shiftRight_eq_div_pow]

theorem act_bit (h : ((lines D).act L).testBit l) : ((lines D).own L).testBit l ∧ ∃ k, l + D.G.odd L = k + 1 ∧ ∀ s < 4,
    D.G.right L (digit 2213 s) (digit 1322 s) = 1 ∧ ((lines D).ok (D.G.side L s)).testBit k ∧ ((lines D).ok (D.G.side L s)).testBit (k + 1) := by
  have f {n x l} {p f : ℕ → ℕ} (h : (Lang.fold n x fun k e => e &&& if p k = 1 then f k else 0).testBit l) : ∀ s < n, p s = 1 ∧ (f s).testBit l := by
    clear * - h; induction n <;> grind [Lang.fold]
  obtain ⟨E, e, f⟩ : ∃ E, (lines D).act L = (lines D).own L &&& E &&& (if D.G.odd L = 0 then E <<< 1 else E >>> 1) ∧ ∀ {l}, E.testBit l → ∀ s < 4,
    D.G.right L (digit 2213 s) (digit 1322 s) = 1 ∧ ((lines D).ok (D.G.side L s)).testBit l := ⟨_, by dsimp only [lines, ltLines], @f _ (2 ^ 52 - 1) (p := _) (f := _)⟩
  simp only [e, Nat.testBit_and, Bool.and_eq_true] at h
  --> h : (((lines D).own L).testBit l = true ∧ E.testBit l = true) ∧ (if D.G.odd L = 0 then E <<< 1 else E >>> 1).testBit l = true
  obtain ⟨⟨a, b⟩, c⟩ := h
  --> c : (if D.G.odd L = 0 then E <<< 1 else E >>> 1).testBit l = true
  --> a : ((lines D).own L).testBit l = true;  b : E.testBit l = true
  have := odd_lt D.G L
  --> this : D.G.odd L < 2
  split_ifs at c with e <;> simp [-Nat.reducePow, add_comm 1] at c
  --> e : D.G.odd L = 0;  c : 1 ≤ l ∧ E.testBit (l - 1) = true
  · obtain ⟨l, rfl⟩ := Nat.exists_eq_add_one.2 c.1
    --> a : ((lines D).own L).testBit (l + 1) = true;  b : E.testBit (l + 1) = true
    --> c : 1 ≤ l + 1 ∧ E.testBit (l + 1 - 1) = true
    --> ⊢ ((lines D).own L).testBit (l + 1) = true ∧ ∃ k, l + 1 + D.G.odd L = k + 1 ∧ …
    exact ⟨a, l, by omega, fun s h => ⟨(f b s h).1, (f c.2 s h).2, (f b s h).2⟩⟩
  --> e : ¬D.G.odd L = 0;  c : E.testBit (l + 1) = true
  · exact ⟨a, l, by omega, fun s h => ⟨(f b s h).1, (f b s h).2, (f c s h).2⟩⟩

theorem right_iff {G : Grid} {dx dy} : G.right L dx dy = 1 ↔
    G.near L dx dy / G.n = L / G.n ∧ G.x (G.near L dx dy) = G.x L + (dx - 2 : ℤ) ∧ G.y (G.near L dx dy) = G.y L + (dy - 2 : ℤ) := by
  simp [Grid.right]; /-> ⊢ G.near L dx dy / G.n = L / G.n → (G.x (G.near L dx dy) + 2 = G.x L + dx ∧ G.y (G.near L dx dy) + 2 = G.y L + dy ↔ …) -/ omega

theorem pos_eq {a k : ℕ} (h : k < 4) : ltPos D.T D.G D.Z a k = (row D k (point D (a / 64, a % 64))).toNat := by
  have this (a x y l i) : ltPoint a x y (l % 64) i = ltPoint a x y 0 i + l % 64 * ltPoint a 0 0 1 i := by simp [ltPoint]; /-> ⊢ (x + y + if i = 0 ∨ (i + 2 * a) % 3 = 1 then l % 64 + (x + (x + y) % 2 + y % 2) / 2 + y + if i = 0 then x else 0 else (y + 1) / 2 + x + if (i + 2 * a) % 3 = 2 then y else 0) = (x + y + if i = 0 ∨ (i + 2 * a) % 3 = 1 then (x + (x + y) % 2 + y % 2) / 2 + y + if i = 0 then x else 0 else (y + 1) / 2 + x + if (i + 2 * a) % 3 = 2 then y else 0) + if i = 0 ∨ (i + 2 * a) % 3 = 1 then l % 64 else 0 -/ split_ifs <;> omega
  have t (a) : 2 = ∑ i : Fin 4, ltPoint a 0 0 1 i := by simp [ltPoint, Fin.sum_univ_four, -sum_boole]; /-> ⊢ 2 = ((1 + if (1 + 2 * a) % 3 = 1 then 1 else 0) + if (2 + 2 * a) % 3 = 1 then 1 else 0) + if 2 * a % 3 = 1 then 1 else 0 -/ split_ifs <;> omega
  simp (disch := omega) only [ltPos, rows_eq, if_pos, if_neg, Nat.add_mod_right, Nat.mod_eq_of_lt h]
  --> ⊢ ∑ x ∈ range 4, D.T.A k x * (D.Z.origin (a / 64 / D.G.n) x + ltPoint (D.Z.axis (a / 64 / D.G.n)) (D.G.x (a / 64)) (D.G.y (a / 64)) 0 x) + a % 64 * ∑ x ∈ range 4, D.T.A k x * ltPoint (D.Z.axis (a / 64 / D.G.n)) 0 0 1 x - (∑ x ∈ range 4, D.T.N * (D.Z.origin (a / 64 / D.G.n) x + ltPoint (D.Z.axis (a / 64 / D.G.n)) (D.G.x (a / 64)) (D.G.y (a / 64)) 0 x) + a % 64 * (2 * D.T.N)) = …
  rw [← Int.toNat_sub, t (D.Z.axis (a / 64 / D.G.n))]
  --> ⊢ (↑(… + …) - ↑(… + a % 64 * ((∑ i, ltPoint (D.Z.axis (a / 64 / D.G.n)) 0 0 1 ↑i) * D.T.N))).toNat = …
  simp only [row, point, this, sum_range, Fin.sum_univ_four, AddMonoidHom.mk'_apply]
  congr 1; push_cast; ring

variable (V : D.T.valid = 1)
include V

theorem lattice : 0 < D.T.N ∧ (plan D).B 3 = 1 ∧ (plan D).B.det.natAbs = D.T.N ∧ (∀ i : Fin 4, 0 < D.T.P i ∧ (D.T.A 3 i - D.T.N : ℤ) = D.T.P i) ∧
    ∀ j < 4, ∀ k, row D j ((plan D).B k) = if j = k then D.T.N else 0 := by
  obtain ⟨a, b, c, d⟩ := (Ne.ite_eq_left_iff one_ne_zero).1 V
  --> a : ∀ i < 4, D.T.B 3 i = 257 ∧ 0 < D.T.P i;  b : 0 < D.T.N
  --> c : |∑ i ∈ range 4, ltCofactor D.T.B 3 i| = ↑D.T.N
  --> d : ∀ j < 4, ∀ k < 4, ∑ i ∈ range 4, (↑(D.T.A j i) - ↑D.T.N) * (↑(D.T.B k i) - 256) = ↑(if j = k then D.T.N else 0)
  have e : (plan D).B 3 = 1 := funext fun i => by simp [plan, a]
  refine ⟨b, e, ?_, fun i => by have := a i i.2; simp only [Lattice4.P] at this ⊢; omega, fun j h k => ?_⟩
  --> ⊢ (plan D).B.det.natAbs = D.T.N
  · rify; rw [← c, Matrix.det_succ_row _ 3, sum_range]; congr! 2 with i
    --> i : Fin (Nat.succ 3);  a✝ : i ∈ univ
    --> ⊢ (-1) ^ (↑3 + ↑i) * ((plan D).B.map fun x => ↑x).map (fun x => ↑x) 3 i * ((((plan D).B.map fun x => ↑x).map fun x => ↑x).submatrix (Fin.succAbove 3) i.succAbove).det = ltCofactor D.T.B 3 ↑i
    simp only [Matrix.map_apply, e, Matrix.det_fin_three]
    fin_cases i <;> simp [ltCofactor, ltMinor, sum_range_succ, plan, Fin.succAbove] <;> ring
  --> j : ℕ;  h : j < 4;  k : Fin 4
  · apply Int.cast_injective (α := ℝ); /-> ⊢ ↑((row D j) ((plan D).B k)) = ↑↑(if j = ↑k then D.T.N else 0) -/ simpa [row, plan, sum_range] using d j h k k.2

theorem row_const (k) (h : k < 4) (c : ℤ) : row D k (fun _ => c) = c * if k = 3 then D.T.N else 0 := by
  rw [show (fun _ => c) = c • (plan D).B 3 by simp [(lattice V).2.1]; rfl, map_zsmul, (lattice V).2.2.2.2 k h]; /-> ⊢ c • ↑(if k = ↑3 then D.T.N else 0) = c * ↑(if k = 3 then D.T.N else 0) -/ rfl

theorem row_lat (v) : row D 3 ((plan D).lat v) = 0 ∧ ∀ k : Fin 3, row D k ((plan D).lat v) = D.T.N * v k := by
  simp (disch := omega) only [Plan.lat, AddMonoidHom.mk'_apply, map_sum, map_zsmul, (lattice V).2.2.2.2]
  --> ⊢ ∑ x, v x • ↑(if 3 = ↑x.castSucc then D.T.N else 0) = 0 ∧ ∀ (k : Fin 3), ∑ x, v x • ↑(if ↑k = ↑x.castSucc then D.T.N else 0) = ↑D.T.N * v k
  simp [Fin.val_inj, Fin.sum_univ_three, mul_comm]

theorem same_iff {x y : Z4} {d} : (y + (plan D).lat d : Col) = x ↔ ∀ k : Fin 3, row D k x = row D k y + D.T.N * d k := by
  obtain ⟨N, -, -, -, e⟩ := lattice V
  --> N : 0 < D.T.N;  e : ∀ j < 4, ∀ (k : Fin 4), (row D j) ((plan D).B k) = ↑(if j = ↑k then D.T.N else 0)
  simp only [← (row_lat V d).2, ← map_add, ← QuotientAddGroup.mk_add]
  --> ⊢ ↑(y + (plan D).lat d) = ↑x ↔ ∀ (k : Fin 3), (row D ↑k) x = (row D ↑k) (y + (plan D).lat d)
  generalize y + _ = y
  --> ⊢ ↑y = ↑x ↔ ∀ (k : Fin 3), (row D ↑k) x = (row D ↑k) y
  rw [eq_comm, col_eq]
  --> ⊢ (∀ (i : Fin 4), x i = y i + (x 3 - y 3)) ↔ ∀ (k : Fin 3), (row D ↑k) x = (row D ↑k) y
  refine ⟨fun h k => ?_, fun h i => ?_⟩
  --> h : ∀ (i : Fin 4), x i = y i + (x 3 - y 3);  k : Fin 3
  · rw [show x = y + fun _ => x 3 - y 3 from funext h, map_add, row_const V _ (by omega)]; /-> ⊢ (row D ↑k) y + (x 3 - y 3) * ↑(if ↑k = 3 then D.T.N else 0) = (row D ↑k) y -/ simp [k.2.ne]
  --> h : ∀ (k : Fin 3), (row D ↑k) x = (row D ↑k) y;  i : Fin 4  ⊢ x i = y i + (x 3 - y 3)
  let A : Matrix (Fin 4) (Fin 4) ℤ := .of fun k i => D.T.A k i - D.T.N
  have : A * (plan D).B.transpose = .diagonal fun _ => D.T.N := by ext j k; /-> j k : Fin 4  ⊢ (A * (plan D).B.transpose) j k = Matrix.diagonal (fun x => ↑D.T.N) j k -/ exact (e j j.2 k).trans (by simp [Matrix.diagonal, Fin.val_inj])
  --> this : A * (plan D).B.transpose = Matrix.diagonal fun x => ↑D.T.N
  have := congrFun (Matrix.mulVec_injective_of_det_ne_zero (M := A) (left_ne_zero_of_mul (b := Matrix.det _) (by rw [← Matrix.det_mul, this]; /-> ⊢ (Matrix.diagonal fun x => ↑D.T.N).det ≠ 0 -/ simp [N.ne']))
    (a₁ := D.T.N • (x - y)) (a₂ := fun _ => row D 3 (x - y)) (funext fun k => show row D k (D.T.N • (x - y)) = row D k (fun _ => row D 3 (x - y)) from by
      --> k : Fin 4  ⊢ (row D ↑k) (D.T.N • (x - y)) = (row D ↑k) fun x_1 => (row D 3) (x - y)
      rw [map_nsmul, row_const V _ k.2]
      --> ⊢ D.T.N • (row D ↑k) (x - y) = (row D 3) (x - y) * ↑(if ↑k = 3 then D.T.N else 0)
      obtain ⟨k, rfl⟩ | rfl := k.eq_castSucc_or_eq_last <;> simp [h, mul_comm, Nat.ne_of_lt]))
  --> this : ∀ (a : Fin 4), (D.T.N • (x - y)) a = (row D 3) (x - y)
  have := (this i).trans (this 3).symm
  --> this : (D.T.N • (x - y)) i = (D.T.N • (x - y)) 3
  simp [N.ne'] at this; /-> this : x i - y i = x 3 - y 3 -/ omega

theorem site_eq {x y : Z4} {v w} (h : (x + (plan D).lat v : Col) = y + (plan D).lat w) : siteOf D y = siteOf D x := by
  have := (same_iff V (x := y) (y := x) (d := v - w)).1 (by rwa [map_sub, QuotientAddGroup.mk_sub, ← add_sub_assoc, sub_eq_iff_eq_add])
  --> this : ∀ (k : Fin 3), (row D ↑k) y = (row D ↑k) x + ↑D.T.N * (v - w) k
  simp [Fin.forall_fin_succ] at this
  --> this : (row D 0) y = (row D 0) x + ↑D.T.N * (v 0 - w 0) ∧ (row D 1) y = (row D 1) x + ↑D.T.N * (v 1 - w 1) ∧ (row D 2) y = (row D 2) x + ↑D.T.N * (v 2 - w 2)
  simp [siteOf, this]

theorem slot (h : info D (L * 64 + l) ≠ 0) (lt : l < 52) :
    let x := info D (L * 64 + l); let q := point D (L, l); let j := L / D.G.n; let last := D.Z.last (siteOf D q)
    (∀ k < 4, 0 < row D k q) ∧ (x / 4 % 2 : ℕ) = (plan D).h0 q % 2 ∧ last j = x / 64 ∧
    (x % 4 = 1 ∧ last (j + 1) = x / 64 ∨ x % 4 = 3 ∧ last (j + 1) = L * 64 + l ∧ x / 64 < L * 64 + l) ∧
    (x % 4 = 3 → ∀ i < D.Z.jobs - j, L * 64 + l ≤ last (j + 1 + i)) ∧ (64 ≤ x → x / 64 / 64 / D.G.n < j ∧ info D (x / 64) % 4 = 3 ∧ ∀ k : Fin 3,
      row D k q = ltPos D.T D.G D.Z (x / 64) k + D.T.N * vec (x / 8) k ∧ vec (x / 8) k + vec (D.Z.tau (x / 64 / 64 / D.G.n)) k ≤ vec (D.Z.tau j) k) := by
  intro x q j last
  --> x : ℕ;  q : Z4;  j : ℕ;  last : ℕ → ℕ  ⊢ (long)
  have e : x = _ := Lang.fix_eq ..
  --> e : x = if (L * 64 + l) % 64 < 52 ∧ D.Z.worth ((L * 64 + l) / 64) ((L * 64 + l) % 64) = 1 then ltSlot D.T D.G D.Z (ltPos D.T D.G D.Z) (Lang.past (Lang.fix fun info a => if a % 64 < 52 ∧ D.Z.worth (a / 64) (a % 64) = 1 then ltSlot D.T D.G D.Z (ltPos D.T D.G D.Z) info a else 0) (L * 64 + l)) (L * 64 + l) else 0
  --> ⊢ (long)
  have dm : (L * 64 + l) / 64 = L ∧ (L * 64 + l) % 64 = l := by omega
  replace e := e.trans (ite_eq_left_iff.2 fun n => absurd (e.trans (if_neg n)) h)
  --> e : x = ltSlot D.T D.G D.Z (ltPos D.T D.G D.Z) (Lang.past (Lang.fix fun info a => if a % 64 < 52 ∧ D.Z.worth (a / 64) (a % 64) = 1 then ltSlot D.T D.G D.Z (ltPos D.T D.G D.Z) info a else 0) (L * 64 + l)) (L * 64 + l)
  --> ⊢ (long)
  unfold ltSlot at e
  extract_lets j' c s b after _ e' old new bit shift d kind at e
  --> j' : ℕ;  c : ℕ → ℕ;  s b after : ℕ;  e' : ℕ → ℕ;  old new : ℕ;  bit : ℕ → ℕ → ℕ;  shift d kind : ℕ
  --> e : x = if d < 8 ∧ 0 < kind ∧ 0 < c 0 ∧ 0 < c 1 ∧ 0 < c 2 ∧ 0 < c 3 then 64 * b + 8 * d + 4 * ((c 3 + D.Z.level) / D.T.N % 2) + kind else 0
  --> ⊢ (long)
  obtain ⟨d8, k0, c0⟩ := (ite_ne_right_iff.1 (e.symm.trans_ne h)).1
  --> d8 : d < 8;  k0 : 0 < kind;  c0 : 0 < c 0 ∧ 0 < c 1 ∧ 0 < c 2 ∧ 0 < c 3  ⊢ (long)
  rw [if_pos ⟨d8, k0, c0⟩] at e
  --> e : x = 64 * b + 8 * d + 4 * ((c 3 + D.Z.level) / D.T.N % 2) + kind  ⊢ (long)
  have hc (k) (h : k < 4) : 0 < row D k q ∧ row D k q = c k := by
    have : c k = (row D k q).toNat := by simp only [c, pos_eq h, dm, q]
    clear * - this c0 h; interval_cases k <;> omega
  have hs : siteOf D q = s := by simp (disch := omega) only [siteOf, (hc _ _).2]; /-> ⊢ D.Z.site (↑(c 0) % ↑D.T.N).toNat (↑(c 1) % ↑D.T.N).toNat (↑(c 2) % ↑D.T.N).toNat = s -/ rfl
  have hj : j = j' := by simp only [j', dm, j]
  have hk : kind = 1 ∧ after = b ∨ kind = 3 ∧ after = L * 64 + l ∧ b < L * 64 + l ∧ ∀ i < D.Z.jobs - j', L * 64 + l ≤ D.Z.last s (j' + 1 + i) := by
    simp only [kind] at k0 ⊢; split_ifs at k0 ⊢ with a b; /-> a : after = b;  k0 : 0 < 1  ⊢ 1 = 1 ∧ after = b ∨ 1 = 3 ∧ … -/ exacts [.inl ⟨rfl, a⟩, .inr ⟨rfl, b⟩, by omega]
  have h0 : (plan D).h0 q = ((c 3 + D.Z.level) / D.T.N : ℕ) := by simp [plan, hc]
  generalize (c 3 + _) / D.T.N = r at e h0
  --> r : ℕ;  e : x = 64 * b + 8 * d + 4 * (r % 2) + kind;  h0 : (plan D).h0 q = ↑r  ⊢ (long)
  obtain ⟨e1, e2, e3⟩ : x / 64 = b ∧ x / 8 = 8 * b + d ∧ x % 4 = kind ∧ x / 4 % 2 = r % 2 := by rcases hk with ⟨_, -⟩ | ⟨_, -⟩ <;> omega
  simp only [last, e1, e2, e3, hs, hj, h0]
  refine ⟨fun k h => (hc k h).1, rfl, rfl, hk.imp_right (by tauto), fun _ => (hk.resolve_left (by omega)).2.2.2, fun _ => ?_⟩
  --> x✝ : 64 ≤ x
  --> ⊢ b / 64 / D.G.n < j' ∧ info D b % 4 = 3 ∧ ∀ (k : Fin 3), (row D ↑k) q = ↑(ltPos D.T D.G D.Z b ↑k) + ↑D.T.N * vec (8 * b + d) k ∧ vec (8 * b + d) k + vec (D.Z.tau (b / 64 / D.G.n)) k ≤ vec (D.Z.tau j') k
  have hd : d = shift := if_neg (by omega)
  obtain ⟨i, p⟩ := (ite_ne_right_iff.1 (hd.symm.trans_ne d8.ne)).1
  --> i : i✝ < j'
  refine ⟨i, by unfold Lang.past at p; split_ifs at p; exact p, fun k => ?_⟩
  --> k : Fin 3
  replace hd := hd.trans (if_pos ⟨i, p⟩)
  --> hd : d = bit 0 1 + bit 1 2 + bit 2 4
  let f (k) := below (ltPos D.T D.G D.Z b k) (c k)
  have f1 (k) : f k ≤ 1 := ite_le_one le_rfl zero_le_one
  simp only [bit, e', show ∀ k, below (ltPos D.T D.G D.Z b k) (c k) = f k from fun _ => rfl] at hd
  --> hd : d = ((if c 0 = ltPos D.T D.G D.Z b 0 + D.T.N * f 0 ∧ f 0 + old / 1 % 2 ≤ new / 1 % 2 then 1 * f 0 else 8) + if c 1 = ltPos D.T D.G D.Z b 1 + D.T.N * f 1 ∧ f 1 + old / 2 % 2 ≤ new / 2 % 2 then 2 * f 1 else 8) + if c 2 = ltPos D.T D.G D.Z b 2 + D.T.N * f 2 ∧ f 2 + old / 4 % 2 ≤ new / 4 % 2 then 4 * f 2 else 8
  simp only [(hc k (by omega)).2, vec]; norm_cast
  --> ⊢ c ↑k = ltPos D.T D.G D.Z b ↑k + D.T.N * ((8 * b + d) / 2 ^ ↑k % 2) ∧ (8 * b + d) / 2 ^ ↑k % 2 + D.Z.tau (b / 64 / D.G.n) / 2 ^ ↑k % 2 ≤ D.Z.tau j' / 2 ^ ↑k % 2
  have := And.intro (f1 0) (And.intro (f1 1) (f1 2))
  --> this : f 0 ≤ 1 ∧ f 1 ≤ 1 ∧ f 2 ≤ 1
  clear_value d f b j' c; clear * - hd d8 this
  split_ifs at hd <;> try omega
  --> h✝² : c 0 = ltPos D.T D.G D.Z b 0 + D.T.N * f 0 ∧ f 0 + old / 1 % 2 ≤ new / 1 % 2
  --> h✝¹ : c 1 = ltPos D.T D.G D.Z b 1 + D.T.N * f 1 ∧ f 1 + old / 2 % 2 ≤ new / 2 % 2
  --> h✝ : c 2 = ltPos D.T D.G D.Z b 2 + D.T.N * f 2 ∧ f 2 + old / 4 % 2 ≤ new / 4 % 2
  --> hd : d = 1 * f 0 + 2 * f 1 + 4 * f 2
  rw [show (8 * b + d) / 2 ^ k.1 % 2 = f k by fin_cases k <;> simp <;> omega]
  --> ⊢ c ↑k = ltPos D.T D.G D.Z b ↑k + D.T.N * f ↑k ∧ f ↑k + … ≤ D.Z.tau j' / 2 ^ ↑k % 2
  fin_cases k <;> assumption

theorem own_ok (h : ((lines D).own L).testBit l) : ((lines D).ok L).testBit l ∧ l < 52 ∧ info D (L * 64 + l) % 4 = 3 := by
  simp only [word_bits, Bool.and_eq_true, decide_eq_true_eq] at h ⊢
  --> h : l < 52 ∧ info D (L * 64 + l) / 2 % 2 = 1
  --> ⊢ (l < 52 ∧ info D (L * 64 + l) % 2 = 1) ∧ l < 52 ∧ info D (L * 64 + l) % 4 = 3
  have := (slot V (L := L) (by omega) h.1).2.2.2.1; /-> this : info D (L * 64 + l) % 4 = 1 ∧ D.Z.last (siteOf D (point D (L, l))) (L / D.G.n + 1) = info D (L * 64 + l) / 64 ∨ info D (L * 64 + l) % 4 = 3 ∧ D.Z.last (siteOf D (point D (L, l))) (L / D.G.n + 1) = L * 64 + l ∧ info D (L * 64 + l) / 64 < L * 64 + l -/ omega

omit V in
theorem ok_ne (h : ((lines D).ok L).testBit l) : info D (L * 64 + l) ≠ 0 ∧ l < 52 := by simp [word_bits] at h; /-> h : l < 52 ∧ info D (L * 64 + l) % 2 = 1 -/ omega

theorem uniq {v w} (ha : Ok (lines D) j a) (hb : Act (lines D) j b) (e : (plan D).pos b w = (plan D).pos a v) : b = a := by
  obtain ⟨o, _⟩ := own_ok V (act_bit hb.2).1
  --> o : ((lines D).ok b.1).testBit b.2 = true;  right✝ : b.2 < 52 ∧ info D (b.1 * 64 + b.2) % 4 = 3
  have l := (ok_ne ha.2).2
  --> l : a.2 < 52
  have := And.intro ((ok_ne ha.2).elim (slot V)).2.2 ((ok_ne o).elim (slot V)).2.2
  simp only [Prod.mk.eta, site_eq V e, show a.1 / D.G.n = b.1 / D.G.n from ha.1.trans hb.1.symm] at this
  obtain ⟨⟨_, _, -⟩, _, _, -⟩ := this
  --> left✝³ : D.Z.last (siteOf D (point D b)) (b.1 / D.G.n) = info D (a.1 * 64 + a.2) / 64
  --> left✝² : info D (a.1 * 64 + a.2) % 4 = 1 ∧ D.Z.last (siteOf D (point D b)) (b.1 / D.G.n + 1) = info D (a.1 * 64 + a.2) / 64 ∨ info D (a.1 * 64 + a.2) % 4 = 3 ∧ D.Z.last (siteOf D (point D b)) (b.1 / D.G.n + 1) = a.1 * 64 + a.2 ∧ info D (a.1 * 64 + a.2) / 64 < a.1 * 64 + a.2
  --> left✝¹ : D.Z.last (siteOf D (point D b)) (b.1 / D.G.n) = info D (b.1 * 64 + b.2) / 64
  --> left✝ : info D (b.1 * 64 + b.2) % 4 = 1 ∧ D.Z.last (siteOf D (point D b)) (b.1 / D.G.n + 1) = info D (b.1 * 64 + b.2) / 64 ∨ info D (b.1 * 64 + b.2) % 4 = 3 ∧ D.Z.last (siteOf D (point D b)) (b.1 / D.G.n + 1) = b.1 * 64 + b.2 ∧ info D (b.1 * 64 + b.2) / 64 < b.1 * 64 + b.2
  ext <;> omega

theorem sound (j) : Sound (lines D) j where
  lt h := (ok_ne h).2
  ok h := ⟨h.1, (own_ok V (act_bit h.2).1).1⟩
  side h := (act_bit h.2).2.imp fun k => .imp_right fun e s l => by
    --> ⊢ Ok (lines D) j ((lines D).G.side L✝ s, k) ∧ Ok (lines D) j ((lines D).G.side L✝ s, k + 1) ∧ ↑((lines D).G.x ((lines D).G.side L✝ s)) = ↑((lines D).G.x L✝) + (↑(digit 2213 s) - 2) ∧ ↑((lines D).G.y ((lines D).G.side L✝ s)) = ↑((lines D).G.y L✝) + (↑(digit 1322 s) - 2)
    obtain ⟨a, b⟩ := e s l
    --> a : D.G.right (L✝, l✝).1 (digit 2213 s) (digit 1322 s) = 1
    --> b : ((lines D).ok (D.G.side (L✝, l✝).1 s)).testBit k = true ∧ ((lines D).ok (D.G.side (L✝, l✝).1 s)).testBit (k + 1) = true
    obtain ⟨c, d⟩ := right_iff.1 a
    --> c : D.G.near (L✝, l✝).1 (digit 2213 s) (digit 1322 s) / D.G.n = (L✝, l✝).1 / D.G.n
    --> d : ↑(D.G.x (D.G.near (L✝, l✝).1 (digit 2213 s) (digit 1322 s))) = ↑(D.G.x (L✝, l✝).1) + (↑(digit 2213 s) - 2) ∧ ↑(D.G.y (D.G.near (L✝, l✝).1 (digit 2213 s) (digit 1322 s))) = ↑(D.G.y (L✝, l✝).1) + (↑(digit 1322 s) - 2)
    simp only [Ok, lines_G, Grid.side, if_pos l] at b ⊢
    --> b : ((lines D).ok (D.G.near L✝ (digit 2213 s) (digit 1322 s))).testBit k = true ∧ ((lines D).ok (D.G.near L✝ (digit 2213 s) (digit 1322 s))).testBit (k + 1) = true
    --> ⊢ (long)
    exact ⟨⟨c.trans h.1, b.1⟩, ⟨c.trans h.1, b.2⟩, d⟩
  inj h k e := uniq V h k (v := 0) (w := 0) (by simp only [At, lines_G] at e; /-> e : ↑(D.G.x b✝.1) = ↑(D.G.x a✝.1) ∧ ↑(D.G.y b✝.1) = ↑(D.G.y a✝.1) ∧ ↑b✝.2 = ↑a✝.2  ⊢ (plan D).pos b✝ 0 = (plan D).pos a✝ 0 -/ simp only [Plan.pos, pt_eq h.1, pt_eq k.1, e])

theorem source (hj : L / D.G.n < D.Z.jobs) (h : ((lines D).ok L).testBit l) : let x := info D (L * 64 + l)
    if x < 64 then (plan D).Quiet 0 (L / D.G.n) (L, l) else ((lines D).own (x / 64 / 64)).testBit (x / 64 % 64) ∧
      (plan D).From (L / D.G.n) (L, l) (x / 64 / 64 / D.G.n) (x / 64 / 64, x / 64 % 64) (vec (x / 8)) := by
  obtain ⟨-, -, e, -, -, s⟩ := (ok_ne h).elim (slot V)
  --> e : D.Z.last (siteOf D (point D (L, l))) (L / D.G.n) = info D (L * 64 + l) / 64
  --> s : 64 ≤ info D (L * 64 + l) → info D (L * 64 + l) / 64 / 64 / D.G.n < L / D.G.n ∧ info D (info D (L * 64 + l) / 64) % 4 = 3 ∧ ∀ (k : Fin 3), (row D ↑k) (point D (L, l)) = ↑(ltPos D.T D.G D.Z (info D (L * 64 + l) / 64) ↑k) + ↑D.T.N * vec (info D (L * 64 + l) / 8) k ∧ vec (info D (L * 64 + l) / 8) k + vec (D.Z.tau (info D (L * 64 + l) / 64 / 64 / D.G.n)) k ≤ vec (D.Z.tau (L / D.G.n)) k
  dsimp only at e s ⊢
  --> ⊢ if info D (L * 64 + l) < 64 then (plan D).Quiet 0 (L / D.G.n) (L, l) else ((lines D).own (info D (L * 64 + l) / 64 / 64)).testBit (info D (L * 64 + l) / 64 % 64) = true ∧ (plan D).From (L / D.G.n) (L, l) (info D (L * 64 + l) / 64 / 64 / D.G.n) (info D (L * 64 + l) / 64 / 64, info D (L * 64 + l) / 64 % 64) (vec (info D (L * 64 + l) / 8))
  generalize info D (L * 64 + l) = x at *
  --> x : ℕ;  e : D.Z.last (siteOf D (point D (L, l))) (L / D.G.n) = x / 64
  --> s : 64 ≤ x → x / 64 / 64 / D.G.n < L / D.G.n ∧ info D (x / 64) % 4 = 3 ∧ ∀ (k : Fin 3), (row D ↑k) (point D (L, l)) = ↑(ltPos D.T D.G D.Z (x / 64) ↑k) + ↑D.T.N * vec (x / 8) k ∧ vec (x / 8) k + vec (D.Z.tau (x / 64 / 64 / D.G.n)) k ≤ vec (D.Z.tau (L / D.G.n)) k
  --> ⊢ if x < 64 then (plan D).Quiet 0 (L / D.G.n) (L, l) else ((lines D).own (x / 64 / 64)).testBit (x / 64 % 64) = true ∧ (plan D).From (L / D.G.n) (L, l) (x / 64 / 64 / D.G.n) (x / 64 / 64, x / 64 % 64) (vec (x / 8))
  have q {k} (lt : k < L / D.G.n) : (plan D).Wr k (point D (L, l)) → 64 ≤ x ∧ k ≤ x / 64 / 64 / D.G.n := by
    rintro ⟨b, v, ⟨-, rfl, h⟩, f⟩
    --> b : Slot;  v : Z3;  f : (plan D).pos b v = ↑(point D (L, l))
    --> h : ((lines D).act b.1).testBit b.2 = true;  lt : b.1 / (lines D).G.n < L / D.G.n
    --> ⊢ 64 ≤ x ∧ b.1 / (lines D).G.n ≤ x / 64 / 64 / D.G.n
    obtain ⟨o, -, t⟩ := own_ok V (act_bit h).1
    --> o : ((lines D).ok b.1).testBit b.2 = true;  t : info D (b.1 * 64 + b.2) % 4 = 3
    obtain ⟨-, -, -, _, m, -⟩ := (ok_ne o).elim (slot V)
    --> left✝ : info D (b.1 * 64 + b.2) % 4 = 1 ∧ D.Z.last (siteOf D (point D (b.1, b.2))) (b.1 / D.G.n + 1) = info D (b.1 * 64 + b.2) / 64 ∨ info D (b.1 * 64 + b.2) % 4 = 3 ∧ D.Z.last (siteOf D (point D (b.1, b.2))) (b.1 / D.G.n + 1) = b.1 * 64 + b.2 ∧ info D (b.1 * 64 + b.2) / 64 < b.1 * 64 + b.2
    --> m : info D (b.1 * 64 + b.2) % 4 = 3 → ∀ i < D.Z.jobs - b.1 / D.G.n, b.1 * 64 + b.2 ≤ D.Z.last (siteOf D (point D (b.1, b.2))) (b.1 / D.G.n + 1 + i)
    rw [lines_G] at lt ⊢
    --> lt : b.1 / D.G.n < L / D.G.n  ⊢ 64 ≤ x ∧ b.1 / D.G.n ≤ x / 64 / 64 / D.G.n
    have := m t (L / D.G.n - (b.1 / D.G.n + 1)) (by omega)
    --> this : b.1 * 64 + b.2 ≤ D.Z.last (siteOf D (point D (b.1, b.2))) (b.1 / D.G.n + 1 + (L / D.G.n - (b.1 / D.G.n + 1)))
    rw [Nat.add_sub_cancel' lt, ← site_eq V (w := 0) (y := point D (L, l)) (f.trans (by simp)), e] at this
    --> this : b.1 * 64 + b.2 ≤ x / 64
    exact ⟨by omega, Nat.div_le_div_right (by omega)⟩
  split_ifs with c
  --> c : x < 64  ⊢ (plan D).Quiet 0 (L / D.G.n) (L, l)
  · exact fun k l _ w => c.not_ge (q l w).1
  --> c : ¬x < 64
  --> ⊢ ((lines D).own (x / 64 / 64)).testBit (x / 64 % 64) = true ∧ (plan D).From (L / D.G.n) (L, l) (x / 64 / 64 / D.G.n) (x / 64 / 64, x / 64 % 64) (vec (x / 8))
  obtain ⟨i, t, p⟩ := s (by omega)
  --> i : x / 64 / 64 / D.G.n < L / D.G.n;  t : info D (x / 64) % 4 = 3
  --> p : ∀ (k : Fin 3), (row D ↑k) (point D (L, l)) = ↑(ltPos D.T D.G D.Z (x / 64) ↑k) + ↑D.T.N * vec (x / 8) k ∧ vec (x / 8) k + vec (D.Z.tau (x / 64 / 64 / D.G.n)) k ≤ vec (D.Z.tau (L / D.G.n)) k
  have lt : x / 64 % 64 < 52 := (ite_ne_right_iff.1 ((Lang.fix_eq ..).symm.trans_ne (show info D (x / 64) ≠ 0 by omega))).1.1
  have o : ((lines D).own (x / 64 / 64)).testBit (x / 64 % 64) := by simp [word_bits, Nat.div_add_mod']; /-> ⊢ x / 64 % 64 < 52 ∧ info D (x / 64) / 2 % 2 = 1 -/ omega
  have k := (own_ok V o).1
  --> k : ((lines D).ok (x / 64 / 64)).testBit (x / 64 % 64) = true
  refine ⟨o, i, ⟨i.trans hj, rfl, k⟩, (same_iff V).2 fun n => ?_, fun _ => Int.natCast_nonneg _, fun k => (p k).2, fun k l m w => (q l w).2.not_gt m⟩
  --> n : Fin 3
  --> ⊢ (row D ↑n) (point D (L, l)) = (row D ↑n) (point D (x / 64 / 64, x / 64 % 64)) + ↑D.T.N * vec (x / 8) n
  rw [(p n).1, pos_eq (by omega), Int.toNat_of_nonneg (((ok_ne k).elim (slot V)).1 n (by omega)).le]

theorem row_three (x) : row D 3 x = ∑ i : Fin 4, D.T.P i * x i := by simp [row, (lattice V).2.2.2.1]

theorem plan_ok : (plan D).Ok := by
  obtain ⟨N, -⟩ := lattice V
  --> N : 0 < D.T.N
  refine ⟨⟨mono_of_step fun x i => Int.ediv_le_ediv (by omega) ?_, fun x => ?_⟩, fun x v => ?_,
    fun j => ⟨fun _ => Int.natCast_nonneg _, fun _ => show ((_ % 2 : ℕ) : ℤ) ≤ 1 by omega⟩, .imp_right (sound V _).ok, ?_, fun a b e => ?_, ?_⟩
  --> x : Z4;  i : Fin 4  ⊢ (row D 3) x + ↑D.Z.level ≤ (row D 3) (x + Pi.single i 1) + ↑D.Z.level
  · simp [row_three V (Pi.single i 1), Pi.single_apply]
  --> x : Z4  ⊢ (plan D).h0 (x + 1) = (plan D).h0 x + 1
  · simp [plan, show row D 3 1 = _ from row_const V 3 (by simp) 1, Int.add_ediv_of_dvd_right, add_right_comm _ (D.T.N : ℤ), N.ne']
  --> x : Z4;  v : Z3  ⊢ (plan D).h0 (x + (plan D).lat v) = (plan D).h0 x
  · exact congrArg (· / _) (by simp [row_lat V])
  --> ⊢ ∀ {j : ℕ} {a : Slot}, (plan D).act j a → ∀ (i : Fin 4), ∀ e ∈ [1, -1], ∃ b, (plan D).ok j b ∧ (plan D).pt b = (plan D).pt a + ↑(Pi.single i e)
  · intro j a h i e he
    --> j : ℕ;  a : Slot;  h : (plan D).act j a;  i : Fin 4;  e : ℤ;  he : e ∈ [1, -1]
    obtain ⟨s, hs, t, ht, f⟩ := frame_near (D.Z.origin j ·) (D.Z.axis j) (D.G.x a.1) (D.G.y a.1) a.2 i he
    --> s : ℕ;  hs : s < 4;  t : ℕ;  ht : t < 2
    --> f : ↑(frame (fun x => ↑(D.Z.origin j ↑x)) (D.Z.axis j) (↑(D.G.x a.1) + (↑(digit 2213 s) - 2)) (↑(D.G.y a.1) + (↑(digit 1322 s) - 2)) (↑a.2 + (↑(D.G.x a.1) + ↑(D.G.y a.1)) % 2 - 1 + ↑t)) = ↑(frame (fun x => ↑(D.Z.origin j ↑x)) (D.Z.axis j) ↑(D.G.x a.1) ↑(D.G.y a.1) ↑a.2 + Pi.single i e)
    obtain ⟨k, e, n⟩ := (sound V j).side h.2
    --> he : e✝ ∈ [1, -1];  f : … = ↑(… + Pi.single i e✝);  k : ℕ;  e : a.2 + (lines D).G.odd a.1 = k + 1
    --> n : ∀ s < 4, Ok (lines D) j ((lines D).G.side a.1 s, k) ∧ Ok (lines D) j ((lines D).G.side a.1 s, k + 1) ∧ ↑((lines D).G.x ((lines D).G.side a.1 s)) = ↑((lines D).G.x a.1) + (↑(digit 2213 s) - 2) ∧ ↑((lines D).G.y ((lines D).G.side a.1 s)) = ↑((lines D).G.y a.1) + (↑(digit 1322 s) - 2)
    --> ⊢ ∃ b, (plan D).ok j b ∧ (plan D).pt b = (plan D).pt a + ↑(Pi.single i e✝)
    obtain ⟨o, o', c⟩ := n s hs
    --> o : Ok (lines D) j ((lines D).G.side a.1 s, k);  o' : Ok (lines D) j ((lines D).G.side a.1 s, k + 1)
    --> c : ↑((lines D).G.x ((lines D).G.side a.1 s)) = ↑((lines D).G.x a.1) + (↑(digit 2213 s) - 2) ∧ ↑((lines D).G.y ((lines D).G.side a.1 s)) = ↑((lines D).G.y a.1) + (↑(digit 1322 s) - 2)
    refine ⟨(D.G.side a.1 s, k + t), ⟨h.1, by interval_cases t; exacts [o, o']⟩, ?_⟩
    --> ⊢ (plan D).pt (D.G.side a.1 s, k + t) = (plan D).pt a + ↑(Pi.single i e✝)
    simp only [lines_G, Grid.odd] at c e
    --> e : a.2 + (D.G.x a.1 + D.G.y a.1) % 2 = k + 1
    --> c : ↑(D.G.x (D.G.side a.1 s)) = ↑(D.G.x a.1) + (↑(digit 2213 s) - 2) ∧ ↑(D.G.y (D.G.side a.1 s)) = ↑(D.G.y a.1) + (↑(digit 1322 s) - 2)
    rw [pt_eq (by exact o.1), pt_eq h.2.1, ← QuotientAddGroup.mk_add, ← f, ← c.1, ← c.2]; congr 2; /-> ⊢ ↑(D.G.side a.1 s, k + t).2 = ↑a.2 + (↑(D.G.x a.1) + ↑(D.G.y a.1)) % 2 - 1 + ↑t -/ omega
  --> j✝ : ℕ;  a✝ b✝ : Slot;  v✝ w✝ : Z3;  a : (plan D).ok j✝ a✝;  b : (plan D).act j✝ b✝
  --> e : (plan D).pos b✝ w✝ = (plan D).pos a✝ v✝  ⊢ b✝ = a✝ ∧ w✝ = v✝
  · obtain rfl := uniq V a.2 b.2 e
    --> a : (plan D).ok j✝ b✝;  e : (plan D).pos b✝ w✝ = (plan D).pos b✝ v✝  ⊢ b✝ = b✝ ∧ w✝ = v✝
    exact ⟨rfl, funext fun k => .symm (by simpa [row_lat V, N.ne'] using (same_iff V (x := _ + _)).1 e k)⟩
  --> ⊢ ∀ {j : ℕ} {a : Slot}, (plan D).ok j a → (plan D).Quiet 0 j a ∨ ∃ i b d, (plan D).From j a i b d
  · rintro _ a ⟨j, rfl, h⟩
    --> a : Slot;  h : ((lines D).ok a.1).testBit a.2 = true;  j : a.1 / (lines D).G.n < D.Z.jobs
    --> ⊢ (plan D).Quiet 0 (a.1 / (lines D).G.n) a ∨ ∃ i b d, (plan D).From (a.1 / (lines D).G.n) a i b d
    have := source V j h
    --> this : have x := info D (a.1 * 64 + a.2); if x < 64 then (plan D).Quiet 0 (a.1 / D.G.n) (a.1, a.2) else ((lines D).own (x / 64 / 64)).testBit (x / 64 % 64) = true ∧ (plan D).From (a.1 / D.G.n) (a.1, a.2) (x / 64 / 64 / D.G.n) (x / 64 / 64, x / 64 % 64) (vec (x / 8))
    dsimp only at this; split_ifs at this; /-> h✝ : info D (a.1 * 64 + a.2) < 64;  this : (plan D).Quiet 0 (a.1 / D.G.n) (a.1, a.2) -/ exacts [.inl this, .inr ⟨_, _, _, this.2⟩]

def cfg (D : Design) (j : ℕ) (u : Col → ℤ) : Cfg := fun x y l => (plan D).h0 (chart D j x y l) + u (chart D j x y l)

theorem view_eq (hj : j < D.Z.jobs) (u) : (plan D).view j (odd ∘ u) 0 = bits (lines D) j (cfg D j u) := by
  ext a
  --> a : Slot  ⊢ (plan D).view j (odd ∘ u) 0 a = bits (lines D) j (cfg D j u) a
  by_cases h : Ok (lines D) j a <;> simp only [Plan.view, bits, show (plan D).ok j a ↔ _ from and_iff_right hj, h] <;> simp [Plan.pos]
  --> h : Ok (lines D) j a
  --> ⊢ (decide (a.1 / D.G.n = j) && ((lines D).ok a.1).testBit a.2 && odd (u ((plan D).pt a))) = (decide (a.1 / D.G.n = j) && ((lines D).ok a.1).testBit a.2 && (odd (cfg D j u ↑(D.G.x a.1) ↑(D.G.y a.1) ↑a.2) ^^ ((lines D).ref a.1).testBit a.2))
  have := ((ok_ne h.2).elim (slot V)).2.1
  --> this : ↑(info D (a.1 * 64 + a.2) / 4 % 2) = (plan D).h0 (point D (a.1, a.2)) % 2
  simp only [point_eq, (plan_ok V).surf.add_const, show a.1 / D.G.n = j from h.1] at this
  --> this : ↑(info D (a.1 * 64 + a.2) / 4 % 2) = ((plan D).h0 (chart D j ↑(D.G.x a.1) ↑(D.G.y a.1) ↑a.2) + 2 * (↑(D.G.x a.1) + ↑(D.G.y a.1))) % 2
  simp [pt_eq h.1, cfg, word_bits, ok_ne h.2, Kern.odd]; clear * - this; /-> ⊢ (decide (a.1 / D.G.n = j) && decide (info D (a.1 * 64 + a.2) % 2 = 1) && decide (u ↑(chart D j ↑(D.G.x a.1) ↑(D.G.y a.1) ↑a.2) % 2 = 1)) = (decide (a.1 / D.G.n = j) && decide (info D (a.1 * 64 + a.2) % 2 = 1) && (decide (((plan D).h0 (chart D j ↑(D.G.x a.1) ↑(D.G.y a.1) ↑a.2) + u ↑(chart D j ↑(D.G.x a.1) ↑(D.G.y a.1) ↑a.2)) % 2 = 1) ^^ decide (info D (a.1 * 64 + a.2) / 4 % 2 = 1))) -/ grind

theorem legal (hj : j < D.Z.jobs) {M : Mach} (keep : ∀ X a, ¬ Act (lines D) j a → (M X).1 a = X a)
    (h : ∀ g, IsRing 0 0 0 0 g → (j = 0 → g = cfg D j 0) → (M (bits (lines D) j g)).1 ∈ bits (lines D) j '' Zone (lines D) j g) : (plan D).Legal j M := by
  refine ⟨fun X a n => keep X a (n ⟨hj, ·⟩), fun u G z => ?_⟩
  --> u : Col → ℤ;  G : (plan D).Good u;  z : j = 0 → u = 0
  --> ⊢ ∃ u', (plan D).Good u' ∧ (∀ (a : Slot), (plan D).act j a → odd (u' ((plan D).pt a)) = (M ((plan D).view j (odd ∘ u) 0)).1 a) ∧ (∀ (x : Col), u' x ≠ u x → ∃ a, (plan D).act j a ∧ (plan D).pt a = x) ∧ ∀ (x : Col), |u' x - u x| ≤ 64
  have R : IsRing 0 0 0 0 (cfg D j u) := frame_ring _ _ G
  obtain ⟨g, z, e⟩ := h _ R fun e => by rw [z e]
  --> g : Cfg;  z : g ∈ Zone (lines D) j (cfg D j u)
  --> e : bits (lines D) j g = (M (bits (lines D) j (cfg D j u))).1
  obtain ⟨h, H, f⟩ := frame_surf (D.Z.origin j ·) (D.Z.axis j) z.1
  --> h : Z4 → ℤ;  H : IsSurf h
  --> f : ∀ (x y l : ℤ), h (frame (fun x => ↑(D.Z.origin j ↑x)) (D.Z.axis j) x y l) = g x y l
  obtain ⟨w, hw⟩ : ∃ w : Col → ℤ, ∀ x, (plan D).h0 x + w x = h x := ⟨fun c => h c.out - (plan D).h0 c.out, fun x => by
    --> x : Z4  ⊢ (plan D).h0 x + (fun c => h (Quotient.out c) - (plan D).h0 (Quotient.out c)) ↑x = h x
    dsimp only; rw [funext (col_eq.1 (QuotientAddGroup.out_eq' (x : Col))), H.add_const, (plan_ok V).surf.add_const]; /-> ⊢ (plan D).h0 x + (h x + (Quotient.out (↑x) 3 - x 3) - ((plan D).h0 x + (Quotient.out (↑x) 3 - x 3))) = h x -/ ring⟩
  obtain rfl : cfg D j w = g := by ext; /-> x✝² x✝¹ x✝ : ℤ  ⊢ cfg D j w x✝² x✝¹ x✝ = g x✝² x✝¹ x✝ -/ rw [cfg, hw, f]
  refine ⟨w, by simpa [Plan.Good, hw], fun a k => ?_, fun c => ?_, fun c => ?_⟩
  --> a : Slot;  k : (plan D).act j a  ⊢ odd (w ((plan D).pt a)) = (M ((plan D).view j (odd ∘ u) 0)).1 a
  · rw [view_eq V hj, ← e, ← view_eq V hj]; /-> ⊢ odd (w ((plan D).pt a)) = (plan D).view j (odd ∘ w) 0 a -/ simp [Plan.view, Plan.pos, (plan_ok V).ok k]
  --> c : Col  ⊢ w c ≠ u c → ∃ a, (plan D).act j a ∧ (plan D).pt a = c
  all_goals obtain ⟨x, y, l, rfl⟩ := frame_onto (D.Z.origin j ·) (D.Z.axis j) c
  --> x y l : ℤ
  --> ⊢ w ↑(frame (fun x => ↑(D.Z.origin j ↑x)) (D.Z.axis j) x y l) ≠ u ↑(frame (fun x => ↑(D.Z.origin j ↑x)) (D.Z.axis j) x y l) → ∃ a, (plan D).act j a ∧ (plan D).pt a = ↑(frame (fun x => ↑(D.Z.origin j ↑x)) (D.Z.axis j) x y l)
  · intro n; obtain ⟨a, k, rfl, rfl, rfl⟩ := z.2 x y l (by simpa [cfg])
    --> a : Slot;  k : Act (lines D) j a
    --> n : w ↑(frame (fun x => ↑(D.Z.origin j ↑x)) (D.Z.axis j) ↑((lines D).G.x a.1) ↑((lines D).G.y a.1) ↑a.2) ≠ u ↑(frame (fun x => ↑(D.Z.origin j ↑x)) (D.Z.axis j) ↑((lines D).G.x a.1) ↑((lines D).G.y a.1) ↑a.2)
    --> ⊢ ∃ a_1, (plan D).act j a_1 ∧ (plan D).pt a_1 = ↑(frame (fun x => ↑(D.Z.origin j ↑x)) (D.Z.axis j) ↑((lines D).G.x a.1) ↑((lines D).G.y a.1) ↑a.2)
    exact ⟨a, ⟨hj, k⟩, pt_eq k.1⟩
  --> x y l : ℤ
  --> ⊢ |w ↑(frame (fun x => ↑(D.Z.origin j ↑x)) (D.Z.axis j) x y l) - u ↑(frame (fun x => ↑(D.Z.origin j ↑x)) (D.Z.axis j) x y l)| ≤ 64
  · simpa [cfg] using (sound V j).zone_le R z x y l

end
end SP.LT

end

section -- LTest.Cftp



/-! Box.py estimates the number of states of the box, and samples them. -/

namespace SP.LT
open Finset Kern _root_.Src Numerics SP.Fast
noncomputable section


theorem div_mod {n e : ℕ} (h : e < n) (t) : (n * t + e) / n = t ∧ (n * t + e) % n = e := by simp [Nat.mul_add_div h.pos, Nat.mod_eq_of_lt, h]

theorem run_spec {n T rule H} (e : run n T rule = H) (i t j) (h : i = n * t + j ∧ j < n := by constructor <;> linarith) :
    H i = rule (fun k => if i = 0 then 0 else H (i - 1 - k)) t j := by rw [← e, h.1, run_eq _ _ _ h.2]

theorem ago_lt {n L : ℕ} (h : L < n) (t M) : ago n L M < n * (t + 1) + L := (Nat.mod_lt _ h.pos).trans_le (by rw [mul_add]; /-> ⊢ n ≤ n * t + n * 1 + L -/ omega)

abbrev plane : Bits := fun _ => false

structure Boxed (S : Lines) (B : Block) (g₀ : Cfg) : Prop extends Sound S 0 where
  checked : B.valid S = 1
  ring : IsRing 0 0 0 0 g₀
  flat : bits S 0 g₀ = plane

namespace Boxed
variable {S : Lines} {B : Block} {g₀ g g' : Cfg} {L l : ℕ} {X : Bits} (H : Boxed S B g₀)
include H

theorem nums : 0 < B.w ∧ B.w < 52 ∧ B.half ≤ B.n ∧ B.n ≤ S.G.n ∧ B.n % 8 = 0 ∧ B.n < 32768 ∧ B.n < 8 * B.half := by
  have := (Ne.ite_eq_left_iff one_ne_zero).1 H.checked; omega

theorem job : L / S.G.n = 0 ↔ L < S.G.n := Nat.div_eq_zero_iff_lt (by have := H.nums; /-> this : 0 < B.w ∧ B.w < 52 ∧ B.half ≤ B.n ∧ B.n ≤ S.G.n ∧ B.n % 8 = 0 ∧ B.n < 32768 ∧ B.n < 8 * B.half  ⊢ 0 < S.G.n -/ omega)

theorem mine (h : L < B.n) : L / S.G.n = 0 := H.job.2 (h.trans_le H.nums.2.2.2.1)

theorem even (h : L < B.half) : (S.G.x L + S.G.y L : ℤ) % 2 = 0 ∧ ∀ l, Ok S 0 (L, l) ↔ l < B.w + 1 := by
  have e := H.mine (h.trans_le H.nums.2.2.1)
  --> e : L / S.G.n = 0
  obtain ⟨a, b⟩ := (((Ne.ite_eq_left_iff one_ne_zero).1 H.checked).2.2.2.2.2.2.2 L (H.job.1 e)).1.resolve_left h.not_ge
  --> a : S.G.odd L = 0;  b : S.ok L = 2 ^ (B.w + 1) - 1
  exact ⟨mod_cast a, by simp only [Ok, e, b]; /-> ⊢ ∀ (l : ℕ), True ∧ (2 ^ (B.w + 1) - 1).testBit l = true ↔ l < B.w + 1 -/ simp⟩

theorem active (h : Act S 0 (L, l)) : L < B.half ∧ S.act L ≤ 2 ^ B.w - 1 ∧ S.act L % 2 = 0 ∧ (∀ k < 4, S.act (S.G.side L k) = 2 ^ B.w - 1) ∧
    (∀ k < 9, S.G.right L (digit 131322042 k) (digit 311304222 k) = 1 ∧ S.G.near L (digit 131322042 k) (digit 311304222 k) < B.half) ∨
    L < B.n ∧ S.G.odd L = 1 ∧ S.act L = 2 ^ B.w - 1 ∧ ∀ k < 4, S.G.side L k < B.half :=
  (((Ne.ite_eq_left_iff one_ne_zero).1 H.checked).2.2.2.2.2.2.2 L (H.job.1 h.1)).2.resolve_left fun e => by simpa [e] using h.2

theorem act_lt {a} (h : Act S 0 a) : a.1 < B.n := (H.active h).elim (·.1.trans_le H.nums.2.2.1) (·.1)

theorem side_lt (h : Act S 0 (L, l)) {k} (hk : k < 4) : S.G.side L k < B.n := by
  obtain ⟨_, -, s⟩ := H.side h
  --> s : ∀ s < 4, Ok S 0 (S.G.side L s, w✝) ∧ Ok S 0 (S.G.side L s, w✝ + 1) ∧ ↑(S.G.x (S.G.side L s)) = ↑(S.G.x L) + (↑(digit 2213 s) - 2) ∧ ↑(S.G.y (S.G.side L s)) = ↑(S.G.y L) + (↑(digit 1322 s) - 2)
  obtain a | a := H.active h
  --> a : L < B.half ∧ S.act L ≤ 2 ^ B.w - 1 ∧ S.act L % 2 = 0 ∧ (∀ k < 4, S.act (S.G.side L k) = 2 ^ B.w - 1) ∧ ∀ k < 9, S.G.right L (digit 131322042 k) (digit 311304222 k) = 1 ∧ S.G.near L (digit 131322042 k) (digit 311304222 k) < B.half
  · exact H.act_lt (a := (S.G.side L k, 0)) ⟨(s k hk).1.1, by simp [a.2.2.2.1, hk, H.nums]⟩
  --> a : L < B.n ∧ S.G.odd L = 1 ∧ S.act L = 2 ^ B.w - 1 ∧ ∀ k < 4, S.G.side L k < B.half
  · exact (a.2.2.2 k hk).trans_le H.nums.2.2.1

theorem finite : (Zone S 0 g₀).Finite :=
  .of_finite_image (f := fun g (a : Fin B.n) (l : Fin 52) => bits S 0 g (a, l)) (Set.toFinite _) fun _ a _ b e =>
    funext₃ fun _ _ => H.zone_eq a b fun _ _ h _ => congrFun₂ e ⟨_, H.act_lt h⟩ ⟨_, H.lt (H.ok h).2⟩

theorem free_row (h : L < B.n) {back : ℕ → ℕ} (now : ∀ M < B.n, Sees S X M (back (ago B.n L M))) :
    ltFree back (B.rows S L) = loose S X L ∧ Sees S X L (back (B.rows S L 4)) := by
  simp (disch := omega) only [ltFree, Block.rows, rows_eq]
  --> ⊢ ltFlip (fun k => back (rows B.n 9 (fun L k => ltRow S (fun M => ago B.n L M) L k) L k)) (ltRow S (fun M => ago B.n L M) L 5) (ltRow S (fun M => ago B.n L M) L 6) (ltRow S (fun M => ago B.n L M) L 7) = loose S X L ∧ Sees S X L (back (ltRow S (fun M => ago B.n L M) L 4))
  exact ⟨H.loose_eq (H.mine h) fun l a k hk => by simpa [rows_eq, hk.trans, ltRow] using now _ (H.side_lt a hk), now L h⟩

theorem count (F : Prob.Num.Facts) (F' : Fast.Tab.Facts) :
    ∃ f, Reads .univ f ∧ Ex f ≤ (Zone S 0 g₀).ncard ∧ ∀ ω, Real.exp (ltCount (tape ω) B (B.rows S)) ≤ f ω := by
  have := H.nums
  --> this : 0 < B.w ∧ B.w < 52 ∧ B.half ≤ B.n ∧ B.n ≤ S.G.n ∧ B.n % 8 = 0 ∧ B.n < 32768 ∧ B.n < 8 * B.half
  have lt (s) : s % B.n < B.n := Nat.mod_lt _ (by omega)
  let Q (s) := B.rate (s / B.n + 1)
  let M (ω s) := op S (s % B.n) (S.act (s % B.n)) Eta (bias (Q s 0)) (bias (Q s 1)) ((tape ω).coin (ltClamp (Q s 0)) (s + B.n))
  obtain ⟨r, st⟩ := Fair.seq (T := .univ) (M := fun s ω => M ω s) (n := B.n * B.anneal) (· - B.n) fun s _ =>
    H.fair (H.mine (lt s)) _ (.nat F (clamp_mem _).2.le (by simp)) (bias_mem _)
  --> r : Reads Set.univ fun ω => seq (fun x => M ω x) (B.n * B.anneal)
  --> st : Step Set.univ 1 Set.univ (fun x => 1) Set.univ (fun x => 1) (fun x ω => ((fun ω => seq (fun x => M ω x) (B.n * B.anneal)) ω x).1) fun x ω => ((fun ω => seq (fun x => M ω x) (B.n * B.anneal)) ω x).2
  refine ⟨_, r.map fun m => (m plane).2, ?_, fun ω => ?_⟩
  --> ⊢ (Ex fun ω => (seq (fun x => M ω x) (B.n * B.anneal) plane).2) ≤ ↑(Zone S 0 g₀).ncard
  · obtain ⟨t, a, b⟩ := (st.within (Set.subset_univ _) (Set.subset_univ _) fun X h ω =>
      (Valid.seq (M := M ω) fun s _ => H.valid (H.mine (lt s)) fun _ => by dsimp only [M, op]; exact ⟨_, rfl⟩).2 g₀ h).sum_le (s := {plane})
      (fun _ h => ⟨_, zone_self H.ring, H.flat.trans (mem_singleton.1 h).symm⟩) 1 (by simp)
    --> t : Finset Bits;  a : ∀ y ∈ t, y ∈ bits S 0 '' Zone S 0 g₀
    --> b : (∑ x ∈ {plane}, 1 * Ex fun ω => ((fun ω => seq (fun x => M ω x) (B.n * B.anneal)) ω x).2 * 1 ((fun ω => seq (fun x => M ω x) (B.n * B.anneal)) ω x).1) ≤ 1 * ∑ y ∈ t, 1 * 1 y
    grw [← Set.ncard_image_le (f := bits S 0) H.finite, ← Set.ncard_le_ncard (s := (t : Set Bits)) a (H.finite.image _)]
    --> ⊢ (Ex fun ω => (seq (fun x => M ω x) (B.n * B.anneal) plane).2) ≤ ↑(↑t).ncard
    simpa using b
  --> ω : Src  ⊢ Real.exp (ltCount (tape ω) B (B.rows S)) ≤ (seq (fun x => M ω x) (B.n * B.anneal) plane).2
  dsimp only [ltCount]; generalize hh : run _ _ _ = h
  --> h : ℕ → ℕ
  --> hh : (run B.n (B.anneal + 1) fun back t L => if t = 0 then Lang.not (B.rows S L 8) else ltAnneal (ltFree back (B.rows S L)) (ltFree back (B.rows S L)) (back (B.rows S L 4)) (B.rows S L 8) ((tape ω).coin (ltClamp (B.rate t 0)) (B.n * t + L))) = h
  --> ⊢ Real.exp (1023.999999999 * ↑B.anneal - ↑(∑ t ∈ range B.anneal, prCost (∑ j ∈ range (B.n / 8), Lang.fold 8 0 fun k s => s + untag (h (B.n * (t + 1) + 7 + j <<< 3 - (7 - k)))) (ltClamp (B.rate (t + 1) 0)) (ltClamp (B.rate (t + 1) 1))) / ↑(2 ^ 32)) ≤ …
  let n := B.n
  have e8 (L) : B.rows S L 8 = Lang.not (S.ref L) := rows_eq _ _ _ (by simp)
  let X (s) := (seq (M ω) s plane).1
  have one {t L} (l : L < n) (now : ∀ K < n, Sees S (X (n * t + L)) K (h (n * (t + 1) + L - 1 - ago n L K))) :
      Sees S (M ω (n * t + L) (X (n * t + L))).1 L (h (n * (t + 1) + L)) ∧
      Tally (bias (B.rate (t + 1) 0)) (bias (B.rate (t + 1) 1)) 1 (untag (h (n * (t + 1) + L))) (M ω (n * t + L) (X (n * t + L))).2 := by
    obtain ⟨a, b⟩ := H.free_row l (back := fun k => h (n * (t + 1) + L - 1 - k)) now
    --> a : ltFree (fun k => h (n * (t + 1) + L - 1 - k)) (B.rows S L) = loose S (X (n * t + L)) L
    --> b : Sees S (X (n * t + L)) L (h (n * (t + 1) + L - 1 - B.rows S L 4))
    rw [run_spec hh _ _ _ ⟨rfl, l⟩, if_neg t.succ_ne_zero]
    simp only [M, Q, n, div_mod l, if_neg (ago_lt l t 0).ne_zero, e8]
    erw [a]
    convert H.anneal F' (H.mine l) _ _ _ _ b using 4 <;> simp [loose, ltFlip, Nat.and_assoc, mul_add, add_right_comm]
  have now := sweeps (n := n) (T := B.anneal) h (fun s => Sees S (X s)) (fun L l => by rw [run_spec hh _ _ _ ⟨rfl, l⟩]; /-> L : ℕ;  l : L < n  ⊢ Sees S (X 0) L (if 0 = 0 then Lang.not (B.rows S L 8) else ltAnneal (ltFree (fun k => if B.n * 0 + L = 0 then 0 else h (B.n * 0 + L - 1 - k)) (B.rows S L)) (ltFree (fun k => if B.n * 0 + L = 0 then 0 else h (B.n * 0 + L - 1 - k)) (B.rows S L)) ((fun k => if B.n * 0 + L = 0 then 0 else h (B.n * 0 + L - 1 - k)) (B.rows S L 4)) (B.rows S L 8) ((tape ω).coin (ltClamp (B.rate 0 0)) (B.n * 0 + L))) -/ simp [e8, Sees, X, seq])
    fun t _ L l => ⟨fun K _ e _ => by dsimp only [X, seq, M, op]; exact .other (by rwa [(div_mod l t).2]), fun now => (one l now).1⟩
  --> now : ∀ e < n, (∀ t < B.anneal, (fun t e => ∀ M < n, Sees S (X (n * t + e)) M (h (n * (t + 1) + e - 1 - ago n e M))) t e) ∧ Sees S (X (n * B.anneal)) e (h (n * B.anneal + e))
  grw [seq_snd, ← prod_le_prod (fun _ _ => Real.exp_nonneg _) fun t k => cost_le (by omega) fun L l => (one l ((now L l).1 t (mem_range.1 k))).2]
  --> ⊢ … ≤ ∏ i ∈ range B.anneal, Real.exp (1023.999999999 - ↑(prCost (∑ i_1 ∈ range n, untag (h (n * (i + 1) + i_1))) (ltClamp (B.rate (i + 1) 0)) (ltClamp (B.rate (i + 1) 1))) / 2 ^ 32)
  have e (i m) : ∑ j ∈ range m, Lang.fold 8 0 (fun k s => s + untag (h (i + 7 + j <<< 3 - (7 - k)))) = ∑ L ∈ range (8 * m), untag (h (i + L)) := by
    induction m with
    --> ⊢ (∑ j ∈ range 0, …) = ∑ L ∈ range (8 * 0), untag (h (i + L))
    | zero => rfl
    --> k : ℕ
    --> ih : (∑ j ∈ range k, Lang.fold 8 0 fun k s => s + untag (h (i + 7 + j <<< 3 - (7 - k)))) = ∑ L ∈ range (8 * k), untag (h (i + L))
    --> ⊢ (∑ j ∈ range (k + 1), …) = ∑ L ∈ range (8 * (k + 1)), untag (h (i + L))
    | succ k ih => rw [sum_range_succ, ih, mul_add_one]; /-> ⊢ (∑ L ∈ range (8 * k), untag (h (i + L)) + Lang.fold 8 0 fun k_1 s => s + untag (h (i + 7 + k <<< 3 - (7 - k_1)))) = ∑ L ∈ range (8 * k + 8), untag (h (i + L)) -/ simp +arith [sum_range_succ, Lang.fold, Nat.shiftLeft_eq, add_right_comm _ 7]
  simp [← Real.exp_sum, e, show 8 * (B.n / 8) = B.n by omega, sum_div, n]; /-> ⊢ 1023.999999999 * ↑B.anneal ≤ ↑B.anneal * 1023.999999999 - ∑ x ∈ range B.anneal, ↑(prCost (∑ x_1 ∈ range B.n, untag (h (B.n * (x + 1) + x_1))) (ltClamp (B.rate (x + 1) 0)) (ltClamp (B.rate (x + 1) 1))) / 2 ^ 32 + ∑ i ∈ range B.anneal, ↑(prCost (∑ x ∈ range B.n, untag (h (B.n * (i + 1) + x))) (ltClamp (B.rate (i + 1) 0)) (ltClamp (B.rate (i + 1) 1))) / 4294967296 -/ norm_num [mul_comm]

theorem climb {top} (ht : top < 2) : ∃ g ∈ Zone S 0 g₀, ∀ L < B.n, Sees S (bits S 0 g) L (ltClimb B (B.rows S) top L) := by
  dsimp only [ltClimb]; generalize hh : run _ _ _ = h
  --> h : ℕ → ℕ
  --> hh : (run (2 * B.n) (B.climb + 1) fun back t j => if t = 0 then Lang.not (B.rows S (j / 2) 8) else back (2 * B.rows S (j / 2) 4 + 1) ^^^ ltRise (fun k => back (2 * k + 1)) (B.rows S (j / 2)) (j % 2)) = h
  --> ⊢ ∃ g ∈ Zone S 0 g₀, ∀ L < B.n, Sees S (bits S 0 g) L (h (2 * (B.n * B.climb + L) + top))
  have := H.nums
  --> this : 0 < B.w ∧ B.w < 52 ∧ B.half ≤ B.n ∧ B.n ≤ S.G.n ∧ B.n % 8 = 0 ∧ B.n < 32768 ∧ B.n < 8 * B.half
  let M (s X) : Bits × ℝ := (move S X (s % B.n) (h (2 * (B.n + s) + top) ^^^ wordOf S X (s % B.n)).testBit, 1)
  obtain ⟨g, z, e⟩ := (Valid.seq (M := M) (n := B.n * B.climb) fun s _ => H.valid (H.mine (s.mod_lt (by omega))) fun _ => by dsimp only [M, op]; exact ⟨_, rfl⟩).2 g₀
    ⟨_, zone_self H.ring, H.flat⟩
  --> g : Cfg;  z : g ∈ Zone S 0 g₀;  e : bits S 0 g = (fun x => (seq M (B.n * B.climb) x).1) plane
  refine ⟨g, z, fun L l => e ▸ (sweeps (fun i => h (2 * i + top)) (fun s => Sees S (seq M s plane).1) (fun L l => ?_)
    (fun t _ L l => ⟨fun K _ e _ => .other (by rwa [(div_mod l t).2]), fun now => ?_⟩) L l).2⟩
  --> l✝ : L✝ < B.n;  L : ℕ;  l : L < B.n  ⊢ Sees S (seq M 0 plane).1 L (h (2 * (B.n * 0 + L) + top))
  · rw [run_spec hh _ 0 (2 * L + top)]; /-> ⊢ Sees S (seq M 0 plane).1 L (if 0 = 0 then Lang.not (B.rows S ((2 * L + top) / 2) 8) else (fun k => if 2 * (B.n * 0 + L) + top = 0 then 0 else h (2 * (B.n * 0 + L) + top - 1 - k)) (2 * B.rows S ((2 * L + top) / 2) 4 + 1) ^^^ ltRise (fun k => (fun k => if 2 * (B.n * 0 + L) + top = 0 then 0 else h (2 * (B.n * 0 + L) + top - 1 - k)) (2 * k + 1)) (B.rows S ((2 * L + top) / 2)) ((2 * L + top) % 2)) -/ simp [Block.rows, rows_eq, ltRow, div_mod ht, Sees, seq]
  --> l✝ : L✝ < B.n;  t : ℕ;  x✝ : t < B.climb;  L : ℕ;  l : L < B.n
  --> now : (fun t e => ∀ M_1 < B.n, Sees S (seq M (B.n * t + e) plane).1 M_1 (h (2 * (B.n * (t + 1) + e - 1 - ago B.n e M_1) + top))) t L
  --> ⊢ Sees S (seq M (B.n * t + L + 1) plane).1 L (h (2 * (B.n * (t + 1) + L) + top))
  obtain ⟨a, b⟩ := H.free_row l (back := fun k => h (2 * (B.n * (t + 1) + L) + top - 1 - (2 * k + 1))) fun K k => by
    --> K : ℕ;  k : K < B.n
    --> ⊢ Sees S ?m.248 K (h (2 * (B.n * (t + 1) + L) + top - 1 - (2 * ago B.n L K + 1)))
    convert now K k using 2; have := ago_lt l t K; /-> this : ago B.n L K < B.n * (t + 1) + L  ⊢ 2 * (B.n * (t + 1) + L) + top - 1 - (2 * ago B.n L K + 1) = 2 * (B.n * (t + 1) + L - 1 - ago B.n L K) + top -/ omega
  --> a : ltFree (fun k => h (2 * (B.n * (t + 1) + L) + top - 1 - (2 * k + 1))) (B.rows S L) = loose S (seq M (B.n * t + L) plane).1 L
  --> b : Sees S (seq M (B.n * t + L) plane).1 L (h (2 * (B.n * (t + 1) + L) + top - 1 - (2 * B.rows S L 4 + 1)))
  have e := run_spec hh (2 * (B.n * (t + 1) + L) + top) (t + 1) (2 * L + top)
  simp (disch := omega) only [if_neg, div_mod ht, ltRise, a, if_neg (show 2 * (B.n * (t + 1) + L) + top ≠ 0 by simp; omega)] at e
  --> e : h (2 * (B.n * (t + 1) + L) + top) = h (2 * (B.n * (t + 1) + L) + top - 1 - (2 * B.rows S L 4 + 1)) ^^^ loose S (seq M (B.n * t + L) plane).1 L &&& (h (2 * (B.n * (t + 1) + L) + top - 1 - (2 * B.rows S L 4 + 1)) ^^^ h (2 * (B.n * (t + 1) + L) + top - 1 - (2 * B.rows S L 2 + 1)) ^^^ B.rows S L 5 ^^^ ones (top + 1))
  simp only [seq, M, div_mod l, show B.n + (B.n * t + L) = B.n * (t + 1) + L by ring, e] at b ⊢
  --> b : Sees S (seq (fun s X => (move S X (s % B.n) (h (2 * (B.n + s) + top) ^^^ wordOf S X (s % B.n)).testBit, 1)) (B.n * t + L) plane).1 L …
  --> ⊢ (long)
  generalize (seq _ _ plane).1 = X, _ ^^^ ones _ = m at b ⊢
  --> X : Bits;  m : ℕ;  b : Sees S X L (h (2 * (B.n * (t + 1) + L) + top - 1 - (2 * B.rows S L 4 + 1)))
  --> ⊢ Sees S (move S X L (h (2 * (B.n * (t + 1) + L) + top - 1 - (2 * B.rows S L 4 + 1)) ^^^ loose S X L &&& m ^^^ wordOf S X L).testBit) L (h (2 * (B.n * (t + 1) + L) + top - 1 - (2 * B.rows S L 4 + 1)) ^^^ loose S X L &&& m)
  intro l k
  --> l : ℕ;  k : l < 52
  --> ⊢ ….testBit l = (move S X L (h (2 * (B.n * (t + 1) + L) + top - 1 - (2 * B.rows S L 4 + 1)) ^^^ loose S X L &&& m ^^^ wordOf S X L).testBit (L, l) ^^ (S.ref L).testBit l)
  simp only [move, Nat.testBit_xor, Nat.testBit_and, b l k, sees_word l k]
  --> ⊢ (X (L, l) ^^ (S.ref L).testBit l ^^ (loose S X L).testBit l && m.testBit l) = (X (L, l) ^^ decide True && (loose S X L).testBit l && (X (L, l) ^^ (S.ref L).testBit l ^^ (loose S X L).testBit l && m.testBit l ^^ (X (L, l) ^^ (S.ref L).testBit l)) ^^ (S.ref L).testBit l)
  cases (loose S X L).testBit l <;> cases m.testBit l <;> simp

theorem extreme (z : g ∈ Zone S 0 g₀) {t : Bool} (h : ∀ L l, Act S 0 (L, l) → bd g (S.G.x L) (S.G.y L) l t = g (S.G.x L) (S.G.y L) l)
    (z' : g' ∈ Zone S 0 g₀) (x y l) : if t then g' x y l ≤ g x y l else g x y l ≤ g' x y l := by
  by_contra e
  --> e : ¬if t = true then g' x y l ≤ g x y l else g x y l ≤ g' x y l  ⊢ False
  let A := {p : ℤ × ℤ × ℤ | ¬ if t then g' p.1 p.2.1 p.2.2 ≤ g p.1 p.2.1 p.2.2 else g p.1 p.2.1 p.2.2 ≤ g' p.1 p.2.1 p.2.2}
  have act {x y l} (h : (x, y, l) ∈ A) := (Ne.ne_or_ne _ fun e => h (by simp [e])).elim (z.2 x y l) (z'.2 x y l)
  --> act : ∀ {x y l : ℤ}, (x, y, l) ∈ A → ∃ a, Act S 0 a ∧ At S a x y l
  obtain ⟨⟨x, y, l⟩, e, m⟩ := A.exists_min_image (fun ⟨x, y, l⟩ => (if t then 1 else -1) * (4 * g x y l - 2 * l - (x + y) % 2 - y % 2 * 2))
    ((Set.finite_range fun a : Fin B.n × Fin 52 => ((S.G.x a.1, S.G.y a.1, a.2) : ℤ × ℤ × ℤ)).subset fun _ h =>
      let ⟨a, k, e⟩ := act h; ⟨(⟨_, H.act_lt k⟩, ⟨_, H.lt (H.ok k).2⟩), by simp [e.1, e.2]⟩) ⟨(x, y, l), e⟩
  --> e✝ : ¬if t = true then g' x✝ y✝ l✝ ≤ g x✝ y✝ l✝ else g x✝ y✝ l✝ ≤ g' x✝ y✝ l✝;  e : (x, y, l) ∈ A
  --> m : ∀ b ∈ A, (match (x, y, l) with | (x, y, l) => (if t = true then 1 else -1) * (4 * g x y l - 2 * l - (x + y) % 2 - y % 2 * 2)) ≤ match b with | (x, y, l) => (if t = true then 1 else -1) * (4 * g x y l - 2 * l - (x + y) % 2 - y % 2 * 2)
  have a : bd g x y l t = g x y l := by obtain ⟨a, k, rfl, rfl, rfl⟩ := act e; /-> a : Slot;  k : Act S 0 a;  e : (↑(S.G.x a.1), ↑(S.G.y a.1), ↑a.2) ∈ A;  m : ∀ b ∈ A, (match (↑(S.G.x a.1), ↑(S.G.y a.1), ↑a.2) with | (x, y, l) => …) ≤ …  ⊢ bd g (↑(S.G.x a.1)) (↑(S.G.y a.1)) (↑a.2) t = g ↑(S.G.x a.1) ↑(S.G.y a.1) ↑a.2 -/ exact h _ _ k
  have b := (sheet 0).bd_le z'.1 x y l
  --> b : bd g' x y l false ≤ g' x y l ∧ g' x y l ≤ bd g' x y l true
  simp only [Prod.forall, A, Set.mem_ofPred_eq] at m e
  --> m : ∀ (a a_1 b : ℤ), (¬if t = true then g' a a_1 b ≤ g a a_1 b else g a a_1 b ≤ g' a a_1 b) → … ≤ (if t = true then 1 else -1) * (4 * g a a_1 b - 2 * b - (a + a_1) % 2 - a_1 % 2 * 2)
  --> e : ¬if t = true then g' x y l ≤ g x y l else g x y l ≤ g' x y l
  clear * - a b e m
  cases t <;> simp only [bd, site, ← min_add_add_right, max_eq_iff, min_eq_iff, max_le_iff, le_min_iff] at a b <;> simp at m e <;>
    obtain ⟨⟨a, -⟩ | ⟨a, -⟩, -⟩ | ⟨⟨a, -⟩ | ⟨a, -⟩, -⟩ := a <;> grind

theorem stuck (s : ltStuck B S (ltClimb B (B.rows S)) = 0) (t : Bool) : ∃ g ∈ Zone S 0 g₀,
    (∀ L < B.n, Sees S (bits S 0 g) L (ltClimb B (B.rows S) t.toNat L)) ∧ ∀ g' ∈ Zone S 0 g₀, ∀ x y l, if t then g' x y l ≤ g x y l else g x y l ≤ g' x y l := by
  obtain ⟨g, z, e⟩ := H.climb t.toNat_lt
  --> g : Cfg;  z : g ∈ Zone S 0 g₀;  e : ∀ L < B.n, Sees S (bits S 0 g) L (ltClimb B (B.rows S) t.toNat L)
  refine ⟨g, z, e, fun _ => H.extreme z fun L l a => ?_⟩
  --> L l : ℕ;  a : Act S 0 (L, l)  ⊢ bd g (↑(S.G.x L)) (↑(S.G.y L)) (↑l) t = g ↑(S.G.x L) ↑(S.G.y L) ↑l
  replace s := sum_eq_zero_iff.1 (sum_eq_zero_iff.1 s _ (mem_range.2 t.toNat_lt)) L (mem_range.2 (H.act_lt a))
  --> s : (if S.act L = 0 then 0 else ltRise (fun M => ltClimb B (B.rows S) t.toNat M) (fun k => ltRow S (fun M => M) L k) t.toNat) = 0
  rw [if_neg fun e => by simpa [e] using a.2, ltRise, show ltFree _ (ltRow S (·) L) = loose S (bits S 0 g) L from H.loose_eq a.1 fun l a k hk => by
    --> a✝ : Act S 0 (L, l✝)
    --> s : (ltFree … fun k => ltRow S (fun M => M) L k) &&& (ltClimb B (B.rows S) t.toNat (ltRow S (fun M => M) L 4) ^^^ ltClimb B (B.rows S) t.toNat (ltRow S (fun M => M) L 2) ^^^ ltRow S (fun M => M) L 5 ^^^ ones (t.toNat + 1)) = 0
    --> a : Act S 0 ((L, l✝).1, l);  k : ℕ;  hk : k < 4
    --> ⊢ Sees S (bits S 0 g) (S.G.side (L, l✝).1 k) (ltClimb B (B.rows S) t.toNat (ltRow S (fun x => x) L k))
    simpa [hk.trans, ltRow] using e _ (H.side_lt a hk)] at s
  --> s : loose S (bits S 0 g) L &&& (ltClimb B (B.rows S) t.toNat (ltRow S (fun M => M) L 4) ^^^ ltClimb B (B.rows S) t.toNat (ltRow S (fun M => M) L 2) ^^^ ltRow S (fun M => M) L 5 ^^^ ones (t.toNat + 1)) = 0
  obtain ⟨k, o, n⟩ := H.side a
  --> k : ℕ;  o : l + S.G.odd L = k + 1
  --> n : ∀ s < 4, Ok S 0 (S.G.side L s, k) ∧ Ok S 0 (S.G.side L s, k + 1) ∧ ↑(S.G.x (S.G.side L s)) = ↑(S.G.x L) + (↑(digit 2213 s) - 2) ∧ ↑(S.G.y (S.G.side L s)) = ↑(S.G.y L) + (↑(digit 1322 s) - 2)
  obtain ⟨n, n', c⟩ := n 2 (by simp)
  --> n : Ok S 0 (S.G.side L 2, k);  n' : Ok S 0 (S.G.side L 2, k + 1)
  --> c : ↑(S.G.x (S.G.side L 2)) = ↑(S.G.x L) + (↑(digit 2213 2) - 2) ∧ ↑(S.G.y (S.G.side L 2)) = ↑(S.G.y L) + (↑(digit 1322 2) - 2)
  replace n : Ok S 0 (S.G.side L 2, l) := by obtain rfl | rfl : l = k ∨ l = k + 1 := (by have := odd_lt S.G L; omega); exacts [n, n']
  replace s := congrArg (·.testBit l) s
  --> s : (loose S (bits S 0 g) L &&& …).testBit l = Nat.testBit 0 l
  simp [ltRow, H.loose_iff a z.1, (e _ (H.side_lt a _)).odd H.1 n, show S.G.side L 4 = L from rfl, (e _ (H.act_lt a)).odd H.1 (H.ok a), c, digit,
    mask _ l ((H.lt n.2).trans (by simp))] at s
  --> s : bd g (↑(S.G.x L)) (↑(S.G.y L)) (↑l) false < bd g (↑(S.G.x L)) (↑(S.G.y L)) (↑l) true → odd (g ↑(S.G.x L) ↑(S.G.y L) ↑l) = (odd (g (↑(S.G.x L)) (↑(S.G.y L) + 1) ↑l) != (odd ↑(S.G.y L) != odd (↑t.toNat + 1)))
  rw [(sheet 0).bd_eq z.1, add_eq_left, ite_eq_right_iff]; intro f
  --> f : Free g ↑(S.G.x L) ↑(S.G.y L) ↑l  ⊢ t.toInt - (up g ↑(S.G.x L) ↑(S.G.y L) ↑l).toInt = 0
  rw [(sheet 0).up_eq z.1 f]; replace s := s f
  --> s : odd (g ↑(S.G.x L) ↑(S.G.y L) ↑l) = (odd (g (↑(S.G.x L)) (↑(S.G.y L) + 1) ↑l) != (odd ↑(S.G.y L) != odd (↑t.toNat + 1)))
  --> ⊢ t.toInt - (odd (g ↑(S.G.x L) ↑(S.G.y L) ↑l) ^^ odd (g (↑(S.G.x L)) (↑(S.G.y L) + 1) ↑l) ^^ !odd ↑(S.G.y L)).toInt = 0
  clear * - s; generalize odd (g _ (_ + 1) _) = a, odd (g _ _ _) = b, odd (S.G.y L) = c at s ⊢; /-> a b c : Bool;  s : b = (a != (c != odd (↑t.toNat + 1)))  ⊢ t.toInt - (b ^^ a ^^ !c).toInt = 0 -/ decide +revert

def geo : Geo := sheet B.w (by have := H.nums; /-> this : 0 < B.w ∧ B.w < 52 ∧ B.half ≤ B.n ∧ B.n ≤ S.G.n ∧ B.n % 8 = 0 ∧ B.n < 32768 ∧ B.n < 8 * B.half  ⊢ B.w ≤ 64 -/ omega)

def pass (s : ℕ) (g : Cfg) (ω : Src) : Cfg :=
  if S.act (s % B.half) = 0 then g else H.geo.fair (S.G.x (s % B.half)) (S.G.y (s % B.half)) (S.act (s % B.half)) (8 * (B.half + s) + 7) g ω

def fill (L : ℕ) (g : Cfg) (ω : Src) : Cfg := H.geo.heat (S.G.x L) (S.G.y L) (if L < B.half then 0 else S.act L) (ω.U L) g

theorem inner (h : L < B.half) (e : S.act L ≠ 0) : ∃ l, Act S 0 (L, l) ∧ S.G.odd L ≠ 1 :=
  (Nat.exists_testBit_of_ne_zero e).imp fun _ a => ⟨⟨H.mine (h.trans_le H.nums.2.2.1), a⟩, by have := (H.even h).1; unfold Grid.odd; /-> this : (↑(S.G.x L) + ↑(S.G.y L)) % 2 = 0  ⊢ (S.G.x L + S.G.y L) % 2 ≠ 1 -/ omega⟩

theorem pass_step (s) : Step (block (8 * (B.half + s) + 7) 8) 1 (Zone S 0 g₀) (fun _ => 1) (Zone S 0 g₀) (fun _ => 1) (H.pass s) fun _ _ => 1 := by
  have lt := s.mod_lt (show 0 < B.half by have := H.nums; /-> this : 0 < B.w ∧ B.w < 52 ∧ B.half ≤ B.n ∧ B.n ≤ S.G.n ∧ B.n % 8 = 0 ∧ B.n < 32768 ∧ B.n < 8 * B.half -/ omega)
  --> lt : s % B.half < B.half
  unfold pass; split_ifs with e; /-> e : S.act (s % B.half) = 0  ⊢ Step (block (8 * (B.half + s) + 7) 8) 1 (Zone S 0 g₀) (fun x => 1) (Zone S 0 g₀) (fun x => 1) (fun g ω => g) fun x x_1 => 1 -/ exact .refl (by simp)
  --> e : ¬S.act (s % B.half) = 0
  --> ⊢ Step (block (8 * (B.half + s) + 7) 8) 1 (Zone S 0 g₀) (fun x => 1) (Zone S 0 g₀) (fun x => 1) (fun g ω => H.geo.fair (↑(S.G.x (s % B.half))) (↑(S.G.y (s % B.half))) (S.act (s % B.half)) (8 * (B.half + s) + 7) g ω) fun x x_1 => 1
  obtain ⟨l, a, o⟩ := H.inner lt e
  --> l : ℕ;  a : Act S 0 (s % B.half, l);  o : S.G.odd (s % B.half) ≠ 1
  obtain ⟨_, -, n⟩ := H.side a
  --> n : ∀ s_1 < 4, Ok S 0 (S.G.side (s % B.half) s_1, w✝) ∧ Ok S 0 (S.G.side (s % B.half) s_1, w✝ + 1) ∧ ↑(S.G.x (S.G.side (s % B.half) s_1)) = ↑(S.G.x (s % B.half)) + (↑(digit 2213 s_1) - 2) ∧ ↑(S.G.y (S.G.side (s % B.half) s_1)) = ↑(S.G.y (s % B.half)) + (↑(digit 1322 s_1) - 2)
  refine (H.geo.fair_step (H.even lt).1 (fun _ _ => Geo.tilt_one) _ (by simp)).within (fun _ => And.left) (fun _ => And.left) fun g z ω =>
    Geo.rounds_rel (h := g) (b := 0) (fun g _ => g ∈ Zone S 0 g₀) z (fun k hk _ _ _ z => ?_) fun _ _ _ _ => heat_zone a.1 (by simp +contextual)
  --> g : Cfg;  z✝ : g ∈ Zone S 0 g₀;  ω : Src;  k : ℕ;  hk : k < 4;  z : x✝¹ ∈ Zone S 0 g₀
  --> ⊢ H.geo.fill (↑(S.G.x (s % B.half)) + off 22213 k) (↑(S.G.y (s % B.half)) + off 21322 k) x✝² x✝¹ ∈ Zone S 0 g₀
  obtain ⟨j, -, x, y⟩ := n k hk
  --> j : Ok S 0 (S.G.side (s % B.half) k, w✝)
  --> x : ↑(S.G.x (S.G.side (s % B.half) k)) = ↑(S.G.x (s % B.half)) + (↑(digit 2213 k) - 2)
  --> y : ↑(S.G.y (S.G.side (s % B.half) k)) = ↑(S.G.y (s % B.half)) + (↑(digit 1322 k) - 2)
  erw [show off 22213 k = digit 2213 k - 2 by clear * - hk; decide +revert, show off 21322 k = digit 1322 k - 2 by clear * - hk; decide +revert, ← x, ← y]
  --> ⊢ H.geo.fill (↑(S.G.x (S.G.side (s % B.half) k))) (↑(S.G.y (S.G.side (s % B.half) k))) x✝² x✝¹ ∈ Zone S 0 g₀
  exact heat_zone j.1 (by simp +contextual [((H.active a).resolve_right (o ·.2.1)).2.2.2.1 k hk]) z

theorem fill_step (h : L < B.n) : Step {i | i.1 = L} 1 (Zone S 0 g₀) (fun _ => 1) (Zone S 0 g₀) (fun _ => 1) (H.fill L) fun _ _ => 1 :=
  (H.geo.heat_step Geo.tilt_one (Geo.suits_fair (coins_U fun _ => rfl)) _).within (fun _ => And.left) (fun _ => And.left) fun _ z _ =>
    heat_zone (H.mine h) (by split_ifs <;> simp) z

theorem fill_eq (ω g) {n} (hn : n ≤ B.n) : (∀ x y, (x + y) % 2 ≠ 1 → chain H.fill ω 0 g n x y = g x y) ∧ ∀ L < n, ∀ l, Act S 0 (L, l) → B.half ≤ L →
    chain H.fill ω 0 g n (S.G.x L) (S.G.y L) l = bd g (S.G.x L) (S.G.y L) l ((ω.U L).testBit l) := by
  have o {L l} (a : Act S 0 (L, l)) (h : B.half ≤ L) : (S.G.x L + S.G.y L : ℤ) % 2 = 1 ∧ l < B.w := by
    obtain ⟨-, b, c, -⟩ := (H.active a).resolve_left (h.not_gt ·.1)
    --> b : S.G.odd L = 1;  c : S.act L = 2 ^ B.w - 1
    exact ⟨mod_cast b, by simpa [c] using a.2⟩
  induction n with
  --> hn : 0 ≤ B.n
  --> ⊢ (∀ (x y : ℤ), (x + y) % 2 ≠ 1 → chain H.fill ω 0 g 0 x y = g x y) ∧ ∀ L < 0, ∀ (l : ℕ), Act S 0 (L, l) → B.half ≤ L → chain H.fill ω 0 g 0 ↑(S.G.x L) ↑(S.G.y L) ↑l = …
  | zero => simp
  | succ n ih =>
    --> ih : n ≤ B.n → (∀ (x y : ℤ), (x + y) % 2 ≠ 1 → chain H.fill ω 0 g n x y = g x y) ∧ ∀ L < n, ∀ (l : ℕ), Act S 0 (L, l) → B.half ≤ L → chain H.fill ω 0 g n ↑(S.G.x L) ↑(S.G.y L) ↑l = bd g (↑(S.G.x L)) (↑(S.G.y L)) (↑l) ((ω.U L).testBit l)
    --> hn : n + 1 ≤ B.n
    --> ⊢ (∀ (x y : ℤ), (x + y) % 2 ≠ 1 → chain H.fill ω 0 g (n + 1) x y = g x y) ∧ ∀ L < n + 1, ∀ (l : ℕ), Act S 0 (L, l) → B.half ≤ L → chain H.fill ω 0 g (n + 1) ↑(S.G.x L) ↑(S.G.y L) ↑l = …
    obtain ⟨e, f⟩ := ih (by omega)
    --> e : ∀ (x y : ℤ), (x + y) % 2 ≠ 1 → chain H.fill ω 0 g n x y = g x y
    --> f : ∀ L < n, ∀ (l : ℕ), Act S 0 (L, l) → B.half ≤ L → chain H.fill ω 0 g n ↑(S.G.x L) ↑(S.G.y L) ↑l = bd g (↑(S.G.x L)) (↑(S.G.y L)) (↑l) ((ω.U L).testBit l)
    rw [chain_succ n.zero_le, fill]
    --> ⊢ (∀ (x y : ℤ), (x + y) % 2 ≠ 1 → H.geo.heat (↑(S.G.x n)) (↑(S.G.y n)) (if n < B.half then 0 else S.act n) (ω.U n) (chain H.fill ω 0 g n) x y = g x y) ∧ ∀ L < n + 1, ∀ (l : ℕ), Act S 0 (L, l) → B.half ≤ L → H.geo.heat (↑(S.G.x n)) (↑(S.G.y n)) (if n < B.half then 0 else S.act n) (ω.U n) (chain H.fill ω 0 g n) ↑(S.G.x L) ↑(S.G.y L) ↑l = …
    refine ⟨fun x y h => .trans (funext fun l => ?_) (e x y h), fun L lt l a h => ?_⟩
    --> x y : ℤ;  h : (x + y) % 2 ≠ 1;  l : ℤ
    --> ⊢ H.geo.heat (↑(S.G.x n)) (↑(S.G.y n)) (if n < B.half then 0 else S.act n) (ω.U n) (chain H.fill ω 0 g n) x y l = chain H.fill ω 0 g n x y l
    · simp [Geo.heat, Geo.put, Geo.Same, geo, sheet, Geo.bit, ite_apply]
      --> ⊢ x = ↑(S.G.x n) → y = ↑(S.G.y n) → (if 0 ≤ l ∧ l < ↑B.w ∧ (if n < B.half then 0 else S.act n).testBit l.toNat = true then bd (chain H.fill ω 0 g n) (↑(S.G.x n)) (↑(S.G.y n)) l (decide (0 ≤ l) && (decide (l < ↑B.w) && (ω.U n).testBit l.toNat)) else chain H.fill ω 0 g n (↑(S.G.x n)) (↑(S.G.y n)) l) = chain H.fill ω 0 g n x y l
      rintro rfl rfl; by_cases k : n < B.half <;> simp [k]
      --> h : (↑(S.G.x n) + ↑(S.G.y n)) % 2 ≠ 1;  k : ¬n < B.half
      --> ⊢ 0 ≤ l → l < ↑B.w → (S.act n).testBit l.toNat = true → … = …
      exact fun _ _ a => (h (o (l := l.toNat) ⟨H.mine hn, a⟩ (by omega)).1).elim
    --> L : ℕ;  lt : L < n + 1;  l : ℕ;  a : Act S 0 (L, l);  h : B.half ≤ L
    obtain rfl | lt := (Nat.le_of_lt_succ lt).eq_or_lt
    --> ih : L ≤ B.n → (∀ (x y : ℤ), (x + y) % 2 ≠ 1 → chain H.fill ω 0 g L x y = g x y) ∧ ∀ L_1 < L, ∀ (l : ℕ), Act S 0 (L_1, l) → B.half ≤ L_1 → chain H.fill ω 0 g L ↑(S.G.x L_1) ↑(S.G.y L_1) ↑l = bd g (↑(S.G.x L_1)) (↑(S.G.y L_1)) (↑l) ((ω.U L_1).testBit l)
    --> hn : L + 1 ≤ B.n;  e : ∀ (x y : ℤ), (x + y) % 2 ≠ 1 → chain H.fill ω 0 g L x y = g x y
    --> f : ∀ L_1 < L, ∀ (l : ℕ), Act S 0 (L_1, l) → B.half ≤ L_1 → chain H.fill ω 0 g L ↑(S.G.x L_1) ↑(S.G.y L_1) ↑l = bd g (↑(S.G.x L_1)) (↑(S.G.y L_1)) (↑l) ((ω.U L_1).testBit l)
    --> lt : L < L + 1
    --> ⊢ H.geo.heat (↑(S.G.x L)) (↑(S.G.y L)) (if L < B.half then 0 else S.act L) (ω.U L) (chain H.fill ω 0 g L) ↑(S.G.x L) ↑(S.G.y L) ↑l = …
    · rw [if_neg h.not_gt, H.geo.heat_at (o a h).2, if_pos a.2, Geo.bd_congr ((o a h).1 ▸ e)]
    --> lt : L < n
    · exact (H.heat_else (H.mine hn) (H.ok a) (by split_ifs <;> simp [lt.ne])).trans (f L lt l a h)

theorem pass_word {T ω γ c} {start : ℕ → ℕ} {row : ℕ → ℕ → ℕ} {h} (hc : γ < 8 ∧ c < 2) (z : g ∈ Zone S 0 g₀)
    (hh : run (16 * B.half) T (fun back t j => if t = 0 then start j else if row (j / 16) 10 = 0 then back (row (j / 16) 0) else
      (tape ω).eight (8 * B.half * t + j / 2) fun c => heatFair (fun k => back (row (j / 16) k)) (row (j / 16) 9) (row (j / 16) 10) (row (j / 16) 11) c) = h)
    (hr : ∀ L, ∀ k < 12, row L k = if k < 9 then 16 * ago B.half L (if k = 0 then L else S.G.near L (digit 131322042 k) (digit 311304222 k)) + 15
      else if k = 9 then ones (S.G.y L + 1) else if k = 10 then S.act L else 2 ^ B.w - 1)
    (h0 : ∀ L < B.half, start (16 * L + (2 * γ + c)) = par (B.w + 1) (g (S.G.x L) (S.G.y L))) (T) (hL : L < B.half) :
    h (16 * (B.half * T + L) + (2 * γ + c)) = par (B.w + 1) (chain H.pass (ω.via (ltWeave γ)) 0 g (B.half * T) (S.G.x L) (S.G.y L)) := by
  refine (sweeps (fun i => h (16 * i + (2 * γ + c))) (fun s L u => u = par _ (chain H.pass _ 0 g s (S.G.x L) (S.G.y L)))
    (fun L l => (run_spec hh _ 0 (16 * L + (2 * γ + c)) (by omega)).trans (h0 L l)) (fun t _ L l => ?_) L hL).2
  --> hL : L✝ < B.half;  t : ℕ;  x✝ : t < T;  l : L < B.half  ⊢ (long)
  replace z := chain_mem (A := fun _ => _) (fun i _ g z => (H.pass_step i).mem g z (ω.via (ltWeave γ))) (B.half * t + L).zero_le z
  --> z : chain H.pass (ω.via (ltWeave γ)) 0 g (B.half * t + L) ∈ Zone S 0 g₀  ⊢ (long)
  have lt := ago_lt l t
  --> lt : ∀ (M : ℕ), ago B.half L M < B.half * (t + 1) + L  ⊢ (long)
  have back (M) : 16 * (B.half * (t + 1) + L) + (2 * γ + c) - 1 - (16 * ago B.half L M + 15) =
    16 * (B.half * (t + 1) + L - 1 - ago B.half L M) + (2 * γ + c) := by have := lt M; /-> this : ago B.half L M < B.half * (t + 1) + L -/ omega
  rw [chain_succ (Nat.zero_le _), run_spec hh (16 * (B.half * (t + 1) + L) + _) (t + 1) (16 * L + (2 * γ + c)) ⟨by ring, by omega⟩]
  dsimp only; generalize chain H.pass _ 0 g _ = g at z ⊢
  --> h0 : ∀ L < B.half, start (16 * L + (2 * γ + c)) = par (B.w + 1) (g✝ ↑(S.G.x L) ↑(S.G.y L))
  --> z : g ∈ Zone S 0 g₀  ⊢ (long)
  have := lt 0
  --> this : ago B.half L 0 < B.half * (t + 1) + L  ⊢ (long)
  simp (disch := omega) only [if_neg, pass, div_mod, hr, if_pos, back, if_true]
  split_ifs with e; /-> e : S.act L = 0  ⊢ (∀ M < B.half, M ≠ L → ∀ (u : ℕ), u = par (B.w + 1) (g ↑(S.G.x M) ↑(S.G.y M)) → u = par (B.w + 1) (g ↑(S.G.x M) ↑(S.G.y M))) ∧ ((∀ M < B.half, h (16 * (B.half * (t + 1) + L - 1 - ago B.half L M) + (2 * γ + c)) = par (B.w + 1) (g ↑(S.G.x M) ↑(S.G.y M))) → h (16 * (B.half * (t + 1) + L - 1 - ago B.half L L) + (2 * γ + c)) = par (B.w + 1) (g ↑(S.G.x L) ↑(S.G.y L))) -/ exact ⟨fun _ _ _ _ => id, (· L l)⟩
  --> e : ¬S.act L = 0  ⊢ (long)
  obtain ⟨_, a, o⟩ := H.inner l e
  --> a : Act S 0 (L, w✝);  o : S.G.odd L ≠ 1  ⊢ (long)
  obtain ⟨-, le, ev, -, n⟩ := (H.active a).resolve_right (o ·.2.1)
  --> le : S.act L ≤ 2 ^ B.w - 1;  ev : S.act L % 2 = 0
  --> n : ∀ k < 9, S.G.right L (digit 131322042 k) (digit 311304222 k) = 1 ∧ S.G.near L (digit 131322042 k) (digit 311304222 k) < B.half
  --> ⊢ (long)
  refine ⟨fun M m ne _ e => e.trans (Nat.eq_of_testBit_eq fun i => ?_), fun now => ?_⟩
  --> M : ℕ;  m : M < B.half;  ne : M ≠ L;  e : x✝ = par (B.w + 1) (g ↑(S.G.x M) ↑(S.G.y M));  i : ℕ
  --> ⊢ (par (B.w + 1) (g ↑(S.G.x M) ↑(S.G.y M))).testBit i = (par (B.w + 1) (H.geo.fair (↑(S.G.x L)) (↑(S.G.y L)) (S.act L) (8 * (B.half + (B.half * t + L)) + 7) g (ω.via (ltWeave γ)) ↑(S.G.x M) ↑(S.G.y M))).testBit i
  · by_cases k : i < B.w + 1 <;> simp only [testBit_par, k, decide_false, Bool.false_and]
    --> k : i < B.w + 1
    --> ⊢ (decide True && odd (g ↑(S.G.x M) ↑(S.G.y M) ↑i)) = (decide True && odd (H.geo.fair (↑(S.G.x L)) (↑(S.G.y L)) (S.act L) … g (ω.via (ltWeave γ)) ↑(S.G.x M) ↑(S.G.y M) ↑i))
    rw [Geo.fair, (H.geo.rounds_moves z.1).even ((H.even m).1.trans (H.even l).1.symm) fun s b => ne ?_]
    --> s : H.geo.Same ↑(S.G.x L) ↑(S.G.y L) ↑(S.G.x M) ↑(S.G.y M);  b : H.geo.bit (S.act L) ↑i = true
    --> ⊢ M = L
    simp [Geo.Same, geo, sheet, Geo.bit] at s b
    --> s : S.G.x M = S.G.x L ∧ S.G.y M = S.G.y L;  b : i < B.w ∧ (S.act L).testBit i = true
    cases H.inj (((H.even m).2 i).2 k) (b := (L, i)) ⟨a.1, b.2⟩ (by simp [At, s]); /-> m : L < B.half;  ne : L ≠ L;  e : x✝ = par (B.w + 1) (g ↑(S.G.x L) ↑(S.G.y L));  s : S.G.x L = S.G.x L ∧ S.G.y L = S.G.y L  ⊢ L = L -/ rfl
  --> now : ∀ M < B.half, h (16 * (B.half * (t + 1) + L - 1 - ago B.half L M) + (2 * γ + c)) = par (B.w + 1) (g ↑(S.G.x M) ↑(S.G.y M))
  --> ⊢ ((tape ω).eight (8 * B.half * (t + 1) + (16 * L + (2 * γ + c)) / 2) fun c_1 => heatFair (fun k => h (16 * (B.half * (t + 1) + L) + (2 * γ + c) - 1 - row L k)) (ones (S.G.y L + 1)) (S.act L) (2 ^ B.w - 1) c_1) = par (B.w + 1) (H.geo.fair (↑(S.G.x L)) (↑(S.G.y L)) (S.act L) (8 * (B.half + (B.half * t + L)) + 7) g (ω.via (ltWeave γ)) ↑(S.G.x L) ↑(S.G.y L))
  refine .trans ?_ (H.geo.fair_word (W := fun k => h (16 * (B.half * (t + 1) + L) + (2 * γ + c) - 1 - row L k))
    ⟨z.1, by have := H.nums; simp [Geo.Wide, geo, sheet]; omega, (H.even l).1, by omega, mask (_ + 1), fun k hk => ?_⟩ _)
  --> ⊢ … = heatFair (fun k => h (16 * (B.half * (t + 1) + L) + (2 * γ + c) - 1 - row L k)) (ones (S.G.y L + 1)) (S.act L) (2 ^ H.geo.w - 1) fun k => (ω.via (ltWeave γ)).U (8 * (B.half + (B.half * t + L)) + 7 - k)
  · have this (w m a f u) : heatFair w m a f (fun k => u (min k 7)) = heatFair w m a f u := by simp [heatFair, Cell.fair, Lang.fold]
    refine .trans ?_ (this ..)
    --> ⊢ … = heatFair … (ones (S.G.y L + 1)) (S.act L) (2 ^ H.geo.w - 1) fun k => (ω.via (ltWeave γ)).U (8 * (B.half + (B.half * t + L)) + 7 - min k 7)
    dsimp only [tape]; congr 1
    --> ⊢ (fun k => ω.U (8 * … + (7 - k))) = …
    ext k; simp only [Src.via_U, ltWeave, mul_assoc, mul_add_one]; congr 1; /-> k : ℕ  ⊢ 8 * (8 * (B.half * t) + 8 * B.half + (16 * L + (2 * γ + c)) / 2) + (7 - k) = … / 8 * 64 + 8 * γ + (8 * (B.half + (B.half * t + L)) + 7 - min k 7) % 8 -/ omega
  --> k : ℕ;  hk : k < 9
  --> ⊢ … = par (H.geo.w + 1) (g (↑(S.G.x L) + off 131322042 k) (↑(S.G.y L) + off 311304222 k))
  rw [hr L k (by omega), if_pos hk, back]
  --> ⊢ h (16 * (B.half * (t + 1) + L - 1 - ago B.half L (if k = 0 then L else S.G.near L (digit 131322042 k) (digit 311304222 k))) + (2 * γ + c)) = …
  split_ifs with e
  --> e : k = 0  ⊢ h (16 * (B.half * (t + 1) + L - 1 - ago B.half L L) + (2 * γ + c)) = …
  · simpa [e, off, geo, sheet] using now L l
  --> e : ¬k = 0
  --> ⊢ h (16 * (B.half * (t + 1) + L - 1 - ago B.half L (S.G.near L (digit 131322042 k) (digit 311304222 k))) + (2 * γ + c)) = …
  · obtain ⟨-, x, y⟩ := right_iff.1 (n k hk).1
    --> x : ↑(S.G.x (S.G.near L (digit 131322042 k) (digit 311304222 k))) = ↑(S.G.x L) + (↑(digit 131322042 k) - 2)
    --> y : ↑(S.G.y (S.G.near L (digit 131322042 k) (digit 311304222 k))) = ↑(S.G.y L) + (↑(digit 311304222 k) - 2)
    rw [now _ (n k hk).2, x, y]; /-> ⊢ par (B.w + 1) (g (↑(S.G.x L) + (↑(digit 131322042 k) - 2)) (↑(S.G.y L) + (↑(digit 311304222 k) - 2))) = … -/ rfl

theorem sample (s : ltStuck B S (ltClimb B (B.rows S)) = 0) : ∃ M, Fair {i | i.1 < 8 * B.half * (B.couple + 1)} M ∧
    (∀ ω, (∀ X a, ¬ Act S 0 a → (M ω X).1 a = X a) ∧ (M ω plane).1 ∈ bits S 0 '' Zone S 0 g₀) ∧
    ∀ ω, let r := ltSample (tape ω) B S (ltClimb B (B.rows S)); r.2 = 0 → ∀ γ < 8, (M (ω.via (ltWeave γ)) plane).2 = (Zone S 0 g₀).ncard ∧
      ∀ L < S.G.n, ∀ l, (r.1 (8 * L + γ)).testBit l = (M (ω.via (ltWeave γ)) plane).1 (L, l) := by
  classical
  choose ext z sees le using H.stuck s
  --> ext : Bool → Cfg;  z : ∀ (t : Bool), ext t ∈ Zone S 0 g₀
  --> sees : ∀ (t : Bool), ∀ L < B.n, Sees S (bits S 0 (ext t)) L (ltClimb B (B.rows S) t.toNat L)
  --> le : ∀ (t : Bool), ∀ g' ∈ Zone S 0 g₀, ∀ (x y l : ℤ), if t = true then g' x y l ≤ ext t x y l else ext t x y l ≤ g' x y l
  have nums := H.nums
  --> nums : 0 < B.w ∧ B.w < 52 ∧ B.half ≤ B.n ∧ B.n ≤ S.G.n ∧ B.n % 8 = 0 ∧ B.n < 32768 ∧ B.n < 8 * B.half
  have s1 := Step.iter (n := B.half * B.couple) (A := fun _ => _) (μ := fun _ _ => 1) (by simp) (fun s _ => H.pass_step s) (by simp; /-> ⊢ ∀ j < B.half * B.couple, ∀ i < j, ∀ a ≤ 8 * (B.half + i) + 7, 8 * (B.half + i) ≤ a → a ≤ 8 * (B.half + j) + 7 → a < 8 * (B.half + j) -/ omega)
  --> s1 : Step {a | ∃ i < B.half * B.couple, a ∈ block (8 * (B.half + i) + 7) 8} (∏ i ∈ range (B.half * B.couple), 1) (Zone S 0 g₀) (fun x => 1) (Zone S 0 g₀) (fun x => 1) (fun x ω => chain H.pass ω 0 x (B.half * B.couple)) fun x ω => ∏ i ∈ range (B.half * B.couple), 1
  have s2 := Step.iter (n := B.n) (A := fun _ => _) (μ := fun _ _ => 1) (by simp) (fun _ => H.fill_step) (by simp; /-> ⊢ ∀ j < B.n, ∀ i < j, ¬i = j -/ omega)
  --> s2 : Step {a | ∃ i < B.n, a ∈ {i_1 | i_1.1 = i}} (∏ i ∈ range B.n, 1) (Zone S 0 g₀) (fun x => 1) (Zone S 0 g₀) (fun x => 1) (fun x ω => chain H.fill ω 0 x B.n) fun x ω => ∏ i ∈ range B.n, 1
  have st := (s1.comp s2 (by simp; omega)).congr (T := {i | i.1 < 8 * B.half * (B.couple + 1)}) (c' := 1) (w' := fun _ _ => 1)
    (fun _ => by simp [mul_add, mul_assoc]; omega) (by simp) (fun _ _ _ => rfl) (by simp)
  --> st : Step {i | i.1 < 8 * B.half * (B.couple + 1)} 1 (Zone S 0 g₀) (fun x => 1) (Zone S 0 g₀) (fun x => 1) (fun x x_1 => chain H.fill x_1 0 (chain H.pass x_1 0 x (B.half * B.couple)) B.n) fun x x_1 => 1
  let mid (ω g) := chain H.pass ω 0 g (B.half * B.couple)
  let f (ω g) := chain H.fill ω 0 (mid ω g) B.n
  let ok (ω) := ∀ g ∈ Zone S 0 g₀, f ω g = f ω (ext false)
  have r : Reads _ fun ω => (f ω (ext false), ok ω) := .of_finset H.finite.toFinset (f := fun g ω => f ω g)
    (fun g h => (st.reads g (by simpa using h)).map Prod.fst) (by simp +contextual [ok, z])
  --> r : Reads {i | i.1 < 8 * B.half * (B.couple + 1)} fun ω => (f ω (ext false), ok ω)
  have law := (st.cftp (s := H.finite.toFinset) (by simp) r (st.mem _ (z _)) fun _ => id).le
  --> law : ∀ y ∈ Zone S 0 g₀, ∀ (s : Finset Unit), (∀ x ∈ s, x ∈ Set.univ) → (∑ x ∈ s, (∑ x ∈ ⋯.toFinset, 1) * Ex fun ω => ind (ok ω) * ind (f ω (ext false) = y)) ≤ 1 * 1
  let M (p : Cfg × Prop) (X : Bits) : Bits × ℝ := (fun a => if Act S 0 a then bits S 0 p.1 a else X a, ind (X = plane) * ((Zone S 0 g₀).ncard * ind p.2))
  have out (ω) : (M (f ω (ext false), ok ω) plane).1 = bits S 0 (f ω (ext false)) := funext fun a => ite_eq_left_iff.2 fun n => by
    --> ω : Src;  a : Slot;  n : ¬Act S 0 a  ⊢ plane a = bits S 0 (f ω (ext false), ok ω).1 a
    rw [← H.flat]
    --> ⊢ bits S 0 g₀ a = bits S 0 (f ω (ext false), ok ω).1 a
    by_cases k : Ok S 0 a <;> simp only [bits, k, decide_false, Bool.false_and]
    --> k : Ok S 0 a
    --> ⊢ (decide (Ok S 0 a) && (odd (g₀ ↑(S.G.x a.1) ↑(S.G.y a.1) ↑a.2) ^^ (S.ref a.1).testBit a.2)) = (decide (Ok S 0 a) && (odd (f ω (ext false) ↑(S.G.x a.1) ↑(S.G.y a.1) ↑a.2) ^^ (S.ref a.1).testBit a.2))
    congr 3; /-> ⊢ g₀ ↑(S.G.x a.1) ↑(S.G.y a.1) ↑a.2 = f ω (ext false) ↑(S.G.x a.1) ↑(S.G.y a.1) ↑a.2 -/ refine .symm (not_imp_comm.1 ((st.mem _ (z _) ω).2 _ _ _) fun ⟨b, h, e⟩ => n (H.inj k h e ▸ h))
  refine ⟨_, ⟨r.map M, fun X _ => r.map (M · X), by simp, fun _ _ _ => by simp [M, mul_nonneg], zero_le_one, fun Y _ s _ => ?_⟩,
    fun ω => ⟨fun _ _ n => if_neg n, _, st.mem _ (z _) ω, (out ω).symm⟩, fun ω => ?_⟩
  --> Y : Bits;  x✝¹ : Y ∈ Set.univ;  s : Finset Bits;  x✝ : ∀ x ∈ s, x ∈ Set.univ
  --> ⊢ (∑ x ∈ s, 1 * Ex fun ω => (M (f ω (ext false), ok ω) x).2 * ind ((M (f ω (ext false), ok ω) x).1 = Y)) ≤ 1 * 1
  · simp only [one_mul]
    --> ⊢ (∑ x ∈ s, Ex fun ω => (M (f ω (ext false), ok ω) x).2 * ind ((M (f ω (ext false), ok ω) x).1 = Y)) ≤ 1
    refine (sum_le_sum_of_subset_of_nonneg (subset_insert plane s) fun _ _ _ => Ex_nonneg fun _ => mul_nonneg (by simp [M, mul_nonneg]) ind_nonneg).trans ?_
    --> ⊢ (∑ i ∈ insert plane s, Ex fun x => (M (f x (ext false), ok x) i).2 * ind ((M (f x (ext false), ok x) i).1 = Y)) ≤ 1
    rw [sum_eq_single plane (by simp +contextual [M]) (by simp)]
    --> ⊢ (Ex fun x => (M (f x (ext false), ok x) plane).2 * ind ((M (f x (ext false), ok x) plane).1 = Y)) ≤ 1
    simp only [out]
    --> ⊢ (Ex fun x => (M (f x (ext false), ok x) plane).2 * ind (bits S 0 (f x (ext false)) = Y)) ≤ 1
    obtain ⟨g, k, rfl⟩ | n := em (Y ∈ bits S 0 '' Zone S 0 g₀)
    --> g : Cfg;  k : g ∈ Zone S 0 g₀;  x✝ : bits S 0 g ∈ Set.univ
    --> ⊢ (Ex fun x => (M (f x (ext false), ok x) plane).2 * ind (bits S 0 (f x (ext false)) = bits S 0 g)) ≤ 1
    · have e (ω) : bits S 0 (f ω (ext false)) = bits S 0 g ↔ f ω (ext false) = g :=
        ⟨fun e => funext₃ fun _ _ => H.zone_eq (st.mem _ (z _) ω) k fun a _ _ _ => congrFun e a, congrArg _⟩
      simpa [M, e, mul_assoc, Ex_const_mul, Set.ncard_eq_toFinset_card _ H.finite] using law g k {()} (by simp)
    --> n : Y ∉ bits S 0 '' Zone S 0 g₀
    · simp [show ∀ ω, bits S 0 (f ω (ext false)) ≠ Y from fun ω e => n ⟨_, st.mem _ (z _) ω, e⟩]
  --> ω : Src
  --> ⊢ let r := …; r.2 = 0 → ∀ γ < 8, (M (f (ω.via (ltWeave γ)) (ext false), ok (ω.via (ltWeave γ))) plane).2 = ↑(Zone S 0 g₀).ncard ∧ ∀ L < S.G.n, ∀ (l : ℕ), (r.1 (8 * L + γ)).testBit l = (M (f (ω.via (ltWeave γ)) (ext false), ok (ω.via (ltWeave γ))) plane).1 (L, l)
  simp only [out]; dsimp only [ltSample]; generalize hh : run _ _ _ = h
  --> h : ℕ → ℕ  ⊢ (long)
  intro met γ hγ
  --> met : (∑ L ∈ range B.half, ∑ g ∈ range 8, if h (16 * (B.half * B.couple + L) + 2 * g) = h (16 * (B.half * B.couple + L) + (2 * g + 1)) then 0 else 1) = 0
  --> γ : ℕ;  hγ : γ < 8  ⊢ (long)
  have word (t : Bool) {L} := H.pass_word (L := L) ⟨hγ, t.toNat_lt⟩ (z t) hh (fun _ _ => rows_eq _ _ _) (fun L l => shows_iff.1 fun i k => by
    --> t : Bool;  L : ℕ;  l : L < B.half;  i : ℕ;  k : i < B.w + 1
    --> ⊢ (ltClimb B (B.rows S) ((16 * L + (2 * γ + t.toNat)) % 2) ((16 * L + (2 * γ + t.toNat)) / 16)).testBit i = odd (ext t ↑(S.G.x L) ↑(S.G.y L) ↑i)
    convert (sees t L (by omega)).odd H.1 (((H.even l).2 i).2 k) using 3 <;> have := t.toNat_lt <;> omega) B.couple
  --> word : ∀ (t : Bool) {L : ℕ}, L < B.half → h (16 * (B.half * B.couple + L) + (2 * γ + t.toNat)) = par (B.w + 1) (chain H.pass (ω.via (ltWeave γ)) 0 (ext t) (B.half * B.couple) ↑(S.G.x L) ↑(S.G.y L))
  --> ⊢ (long)
  have zm (g z) := s1.mem g z (ω.via (ltWeave γ))
  --> zm : ∀ g ∈ Zone S 0 g₀, chain H.pass (ω.via (ltWeave γ)) 0 g (B.half * B.couple) ∈ Zone S 0 g₀
  --> ⊢ (long)
  have fe (g) := H.fill_eq (ω.via (ltWeave γ)) g le_rfl
  --> fe : ∀ (g : Cfg), (∀ (x y : ℤ), (x + y) % 2 ≠ 1 → chain H.fill (ω.via (ltWeave γ)) 0 g B.n x y = g x y) ∧ ∀ L < B.n, ∀ (l : ℕ), Act S 0 (L, l) → B.half ≤ L → chain H.fill (ω.via (ltWeave γ)) 0 g B.n ↑(S.G.x L) ↑(S.G.y L) ↑l = bd g (↑(S.G.x L)) (↑(S.G.y L)) (↑l) (((ω.via (ltWeave γ)).U L).testBit l)
  --> ⊢ (long)
  have half {L l} (a : Act S 0 (L, l)) : L < B.half ↔ (S.G.x L + S.G.y L : ℤ) % 2 ≠ 1 :=
    ⟨fun h => by simp [(H.even h).1], fun o => ((H.active a).resolve_right fun h => o (mod_cast h.2.1)).1⟩
  refine ⟨?_, fun L lt l => ?_⟩
  --> ⊢ (M (f (ω.via (ltWeave γ)) (ext false), ok (ω.via (ltWeave γ))) plane).2 = ↑(Zone S 0 g₀).ncard
  · suffices ok (ω.via (ltWeave γ)) by simp [M, this]
    intro g k
    --> g : Cfg;  k : g ∈ Zone S 0 g₀  ⊢ f (ω.via (ltWeave γ)) g = f (ω.via (ltWeave γ)) (ext false)
    have ev (x y) (o : (x + y) % 2 ≠ 1) : mid (ω.via (ltWeave γ)) g x y = mid (ω.via (ltWeave γ)) (ext false) x y := by
      have mono {g g'} := chain_rel (f := H.pass) (ω := ω.via (ltWeave γ)) (x := g) (y := g') (fun _ g g' => g ∈ Zone S 0 g₀ ∧ g' ∈ Zone S 0 g₀ ∧ g ≤ g')
        (fun i _ g g' ⟨a, b, c⟩ => ⟨(H.pass_step i).mem _ a _, (H.pass_step i).mem _ b _, by
          --> k : g✝¹ ∈ Zone S 0 g₀;  i : ℕ;  x✝¹ : i < B.half * B.couple;  g' : Cfg
          --> x✝ : g ∈ Zone S 0 g₀ ∧ g' ∈ Zone S 0 g₀ ∧ g ≤ g';  a : g ∈ Zone S 0 g₀;  b : g' ∈ Zone S 0 g₀
          --> c : g ≤ g'  ⊢ H.pass i g (ω.via (ltWeave γ)) ≤ H.pass i g' (ω.via (ltWeave γ))
          unfold pass; split_ifs; exacts [c, H.geo.rounds_mono a.1 b.1 c (by tauto)]⟩) (B.half * B.couple).zero_le
      --> mono : ∀ {g g' : Cfg}, g ∈ Zone S 0 g₀ ∧ g' ∈ Zone S 0 g₀ ∧ g ≤ g' → chain H.pass (ω.via (ltWeave γ)) 0 g (B.half * B.couple) ∈ Zone S 0 g₀ ∧ chain H.pass (ω.via (ltWeave γ)) 0 g' (B.half * B.couple) ∈ Zone S 0 g₀ ∧ chain H.pass (ω.via (ltWeave γ)) 0 g (B.half * B.couple) ≤ chain H.pass (ω.via (ltWeave γ)) 0 g' (B.half * B.couple)
      refine le_antisymm (((mono ⟨k, z _, le true g k⟩).2.2 x y).trans_eq (funext (H.zone_eq (zm _ (z _)) (zm _ (z _)) ?_))) ((mono ⟨z _, k, le false g k⟩).2.2 x y)
      --> ⊢ ∀ (a : Slot) (l : ℤ), Act S 0 a → At S a x y l → bits S 0 (chain H.pass (ω.via (ltWeave γ)) 0 (ext true) (B.half * B.couple)) a = bits S 0 (chain H.pass (ω.via (ltWeave γ)) 0 (ext false) (B.half * B.couple)) a
      rintro ⟨L, l⟩ - a ⟨rfl, rfl, -⟩
      --> L l : ℕ;  a : Act S 0 (L, l);  o : (↑(S.G.x (L, l).1) + ↑(S.G.y (L, l).1)) % 2 ≠ 1
      --> ⊢ bits S 0 … (L, l) = bits S 0 … (L, l)
      have lt := (half a).2 o
      --> lt : L < B.half
      simp [-sum_boole] at met
      --> met : ∀ i < B.half, ∀ i_1 < 8, h (16 * (B.half * B.couple + i) + 2 * i_1) = h (16 * (B.half * B.couple + i) + (2 * i_1 + 1))
      have := congrArg (·.testBit l) (((word true lt).symm.trans (met L lt γ hγ).symm).trans (word false lt))
      --> this : (par (B.w + 1) (chain H.pass (ω.via (ltWeave γ)) 0 (ext true) (B.half * B.couple) ↑(S.G.x L) ↑(S.G.y L))).testBit l = (par (B.w + 1) (chain H.pass (ω.via (ltWeave γ)) 0 (ext false) (B.half * B.couple) ↑(S.G.x L) ↑(S.G.y L))).testBit l
      simp only [testBit_par, ((H.even lt).2 l).1 (H.ok a), decide_true, Bool.true_and] at this
      --> this : odd (chain H.pass (ω.via (ltWeave γ)) 0 (ext true) (B.half * B.couple) ↑(S.G.x L) ↑(S.G.y L) ↑l) = odd (chain H.pass (ω.via (ltWeave γ)) 0 (ext false) (B.half * B.couple) ↑(S.G.x L) ↑(S.G.y L) ↑l)
      simp only [bits, this]
    refine funext₃ fun _ _ => H.zone_eq (st.mem _ k _) (st.mem _ (z _) _) fun ⟨L, l⟩ _ a _ => ?_
    --> x✝⁴ x✝³ : ℤ;  x✝² : Slot;  x✝¹ : ℤ;  L l : ℕ;  a : Act S 0 (L, l);  x✝ : At S (L, l) x✝⁴ x✝³ x✝¹
    --> ⊢ bits S 0 (chain H.fill (ω.via (ltWeave γ)) 0 (chain H.pass (ω.via (ltWeave γ)) 0 g (B.half * B.couple)) B.n) (L, l) = bits S 0 (chain H.fill (ω.via (ltWeave γ)) 0 (chain H.pass (ω.via (ltWeave γ)) 0 (ext false) (B.half * B.couple)) B.n) (L, l)
    simp only [bits]; congr 3
    --> ⊢ chain H.fill (ω.via (ltWeave γ)) 0 … B.n ↑(S.G.x L) ↑(S.G.y L) ↑l = chain H.fill (ω.via (ltWeave γ)) 0 … B.n ↑(S.G.x L) ↑(S.G.y L) ↑l
    obtain lt | ge := lt_or_ge L B.half
    --> lt : L < B.half
    · simpa only [(fe _).1 _ _ ((half a).1 lt)] using congrFun (ev _ _ ((half a).1 lt)) l
    --> ge : B.half ≤ L
    · simp only [(fe _).2 L (H.act_lt a) l a ge]
      --> ⊢ bd … (↑(S.G.x L)) (↑(S.G.y L)) (↑l) (((ω.via (ltWeave γ)).U L).testBit l) = bd … (↑(S.G.x L)) (↑(S.G.y L)) (↑l) (((ω.via (ltWeave γ)).U L).testBit l)
      exact congrFun₂ (Geo.bd_congr fun x y _ => ev x y (by have := half a; omega)) ..
  --> L : ℕ;  lt : L < S.G.n;  l : ℕ  ⊢ (long)
  simp only [div_mod hγ]
  by_cases a : (S.act L).testBit l
  swap; rw [← out]; /-> a : ¬(S.act L).testBit l = true  ⊢ (long) -/ split_ifs <;> simp [M, a, Act]
  --> a : (S.act L).testBit l = true  ⊢ (long)
  replace a : Act S 0 (L, l) := ⟨H.job.2 lt, a⟩
  rw [if_neg fun e => by simpa [e] using a.2, bits, decide_eq_true (H.ok a), Nat.testBit_and, a.2, Nat.testBit_xor]
  congr 2
  replace word {L} (lt) : h (16 * (B.half * B.couple + L) + 2 * γ) = _ := word false lt
  --> word : ∀ {L : ℕ}, L < B.half → h (16 * (B.half * B.couple + L) + 2 * γ) = par (B.w + 1) (chain H.pass (ω.via (ltWeave γ)) 0 (ext false) (B.half * B.couple) ↑(S.G.x L) ↑(S.G.y L))
  --> ⊢ (long)
  split_ifs with lt
  --> lt : L < B.half
  --> ⊢ (h (16 * (B.half * B.couple + L) + 2 * γ)).testBit l = odd (f (ω.via (ltWeave γ)) (ext false) ↑(S.G.x (L, l).1) ↑(S.G.y (L, l).1) ↑(L, l).2)
  · simp only [word lt, f, mid, (fe _).1 _ _ ((half a).1 lt), testBit_par, ((H.even lt).2 l).1 (H.ok a)]; /-> ⊢ (decide True && odd (chain H.pass (ω.via (ltWeave γ)) 0 (ext false) (B.half * B.couple) ↑(S.G.x L) ↑(S.G.y L) ↑l)) = odd (chain H.pass (ω.via (ltWeave γ)) 0 (ext false) (B.half * B.couple) ↑(S.G.x L) ↑(S.G.y L) ↑l) -/ rfl
  --> lt : ¬L < B.half
  --> ⊢ (ltFill (h (16 * (B.half * B.couple + S.G.side L 0) + 2 * γ)) (h (16 * (B.half * B.couple + S.G.side L 1) + 2 * γ)) (h (16 * (B.half * B.couple + S.G.side L 2) + 2 * γ) ^^^ ones (S.G.y L)) (h (16 * (B.half * B.couple + S.G.side L 3) + 2 * γ) ^^^ ones (S.G.y L)) ((tape ω).U (ltWeave γ L))).testBit l = odd (f (ω.via (ltWeave γ)) (ext false) ↑(S.G.x (L, l).1) ↑(S.G.y (L, l).1) ↑(L, l).2)
  obtain ⟨⟨_, -, c⟩, n, o, e, s⟩ := And.intro (H.side a) ((H.active a).resolve_left (lt ·.1))
  --> c : ∀ s < 4, Ok S 0 (S.G.side L s, w✝) ∧ Ok S 0 (S.G.side L s, w✝ + 1) ∧ ↑(S.G.x (S.G.side L s)) = ↑(S.G.x L) + (↑(digit 2213 s) - 2) ∧ ↑(S.G.y (S.G.side L s)) = ↑(S.G.y L) + (↑(digit 1322 s) - 2)
  --> n : L < B.n;  o : S.G.odd L = 1;  e : S.act L = 2 ^ B.w - 1;  s : ∀ k < 4, S.G.side L k < B.half
  refine .trans ((sheet 0).fill_word (n := B.w + 1) (x := S.G.x L) (zm _ (z false)).1 ⟨?_, ?_, ?_, ?_, mask _⟩ ⟨mod_cast o, by simpa [e] using a.2, by omega⟩ _)
    (congrArg odd ((fe _).2 L n l a (by omega)).symm)
  --> ⊢ Shows (B.w + 1) … (chain H.pass (ω.via (ltWeave γ)) 0 (ext false) (B.half * B.couple) (↑(S.G.x L) + 1) ↑(S.G.y L))
  all_goals simp (disch := omega) only [word (s _ _), c]; simp +contextual [digit, Shows, sub_eq_add_neg]

end Boxed
end
end SP.LT

end

section -- LTest.Walls


/-! The history of the jobs that release the walls. -/

namespace SP.LT
open Finset Kern _root_.Src Numerics SP.Fast
noncomputable section


variable (S : Lines) (W : Net) (j : ℕ)

def netOp (ω : Src) (s : ℕ) : Mach :=
  let e := s % W.size j; let t := s / W.size j + 1; let L := W.line j e; let Q := W.rate (W.key j e) t
  if W.ann L = 0 then op S L 0 1 1 1 (2 ^ 64 - 1)
  else op S L (W.ann L) Eta (bias (Q 0)) (bias (Q 1)) ((tape ω).coin (ltClamp (Q 0)) (W.coins j * t + (W.tape j + W.rank j e)))

def net (ω : Src) : Mach := seq (netOp S W j ω) (W.size j * W.laps j)

def Loads (sample h : ℕ → ℕ) (γ : ℕ) (X : Bits) : Prop := ∀ out : ℕ → ℕ → ℕ,
  (∀ M, M / S.G.n < j → ∀ g < 8, out M g = if M / S.G.n = 0 then sample (8 * M + g) else h (W.ends S 0 M + g) ^^^ S.ref M) →
  ∀ L, L / S.G.n = j → Sees S X L (ltGather S out L γ)

variable {S W j}

theorem tape_mono : Monotone W.tape := fun _ _ h => sum_le_sum_of_subset (range_mono h)

section
variable (V : W.valid S j = 1)
include V

theorem size_pos : 0 < W.size j := Nat.mul_pos (by simp) ((Ne.ite_eq_left_iff one_ne_zero).1 V).1

theorem fits {e} (h : e < W.size j) : let L := W.line j e
    L / S.G.n = j ∧ W.job (64 * W.start j + e) = j ∧ e % W.period L = W.phase L ∧ W.size j % W.period L = 0 ∧
    (∀ k < 5, k < 4 ∧ S.act L = 0 ∨ W.found j e (S.G.side L k) = S.G.side L k) ∧ (W.ann L = 0 ∨ W.rank j e < W.coins j ∧ W.step j (W.rank j e) = e) :=
  (Ne.ite_eq_left_iff one_ne_zero).1 (((Ne.ite_eq_left_iff one_ne_zero).1 V).2.1 e h)

theorem period_le {e M} (h : W.found j e M = M) : W.ago j e M < W.period M ∧ W.period M ≤ W.size j := by
  have : W.period M ∣ W.size j := h ▸ Nat.dvd_of_mod_eq_zero (fits V (Nat.mod_lt _ (size_pos V))).2.2.2.1
  exact ⟨Nat.mod_lt _ (Nat.pos_of_dvd_of_pos this (size_pos V)), Nat.le_of_dvd (size_pos V) this⟩

variable (H : Sound S j)
include H

theorem net_valid (ω) : Valid S j (net S W j ω) := .seq fun s _ => H.valid (fits V (s.mod_lt (size_pos V))).1 fun _ => by
  --> ⊢ ∃ m, (netOp S W j ω s x✝).1 = move S x✝ (W.line j (s % W.size j)) m
  dsimp only [netOp]; split_ifs <;> dsimp only [op] <;> exact ⟨_, rfl⟩

theorem net_fair (F : Prob.Num.Facts) : Fair {i | W.tape j ≤ i.1 ∧ i.1 < W.tape (j + 1)} (net S W j) := by
  refine .seq (fun z => W.size j * ((z - W.tape j) / W.coins j - 1) + W.step j ((z - W.tape j) % W.coins j)) fun s l => ?_
  --> s : ℕ;  l : s < W.size j * W.laps j
  --> ⊢ Fair {i | i ∈ … ∧ W.size j * ((i.1 - W.tape j) / W.coins j - 1) + W.step j ((i.1 - W.tape j) % W.coins j) = s} fun ω => netOp S W j ω s
  obtain ⟨a, -, -, -, -, b⟩ := fits V (s.mod_lt (size_pos V))
  --> a : W.line j (s % W.size j) / S.G.n = j
  --> b : W.ann (W.line j (s % W.size j)) = 0 ∨ W.rank j (s % W.size j) < W.coins j ∧ W.step j (W.rank j (s % W.size j)) = s % W.size j
  dsimp only [netOp]; split_ifs with e
  --> e : W.ann (W.line j (s % W.size j)) = 0
  --> ⊢ Fair … fun ω => op S (W.line j (s % W.size j)) 0 1 1 1 (2 ^ 64 - 1)
  · exact H.fair a _ coins_ones (by simp)
  --> e : ¬W.ann (W.line j (s % W.size j)) = 0
  --> ⊢ Fair … fun ω => op S (W.line j (s % W.size j)) (W.ann (W.line j (s % W.size j))) Eta (bias (W.rate (W.key j (s % W.size j)) (s / W.size j + 1) 0)) (bias (W.rate (W.key j (s % W.size j)) (s / W.size j + 1) 1)) ((tape ω).coin (ltClamp (W.rate (W.key j (s % W.size j)) (s / W.size j + 1) 0)) (W.coins j * (s / W.size j + 1) + (W.tape j + W.rank j (s % W.size j))))
  obtain ⟨b, c⟩ := b.resolve_left e
  --> b : W.rank j (s % W.size j) < W.coins j;  c : W.step j (W.rank j (s % W.size j)) = s % W.size j
  refine H.fair a _ (.nat F (clamp_mem _).2.le fun _ => ⟨⟨by dsimp only; omega, ?_⟩, ?_⟩) (bias_mem _)
  --> ⊢ (W.coins j * (s / W.size j + 1) + (W.tape j + W.rank j (s % W.size j)), x✝).1 < W.tape (j + 1)
  · simp only [Net.tape, sum_range_succ]; /-> ⊢ W.coins j * (s / W.size j + 1) + (∑ i ∈ range j, W.coins i * (W.laps i + 1) + W.rank j (s % W.size j)) < ∑ i ∈ range j, W.coins i * (W.laps i + 1) + W.coins j * (W.laps j + 1) -/ nlinarith only [b, Nat.div_lt_of_lt_mul l]
  --> ⊢ W.size j * (((W.coins j * (s / W.size j + 1) + …, x✝).1 - W.tape j) / W.coins j - 1) + W.step j (((W.coins j * (s / W.size j + 1) + (W.tape j + W.rank j (s % W.size j)), x✝).1 - W.tape j) % W.coins j) = s
  · simp only [add_left_comm _ (W.tape j), Nat.add_sub_cancel_left, div_mod b, c, Nat.add_sub_cancel, Nat.div_add_mod]

variable (F : Fast.Tab.Facts) (hj : 0 < j) (V1 : W.valid S 1 = 1) {ω J sample h} (hh : ltHistory (tape ω) S W J (W.rows S J) (W.ends S J) sample = h)
include F hj V1 hh

theorem net_word {γ X} (hγ : γ < 8) (hX : Loads S W j sample h γ X) : let M := netOp S W j (ω.via (ltWeave γ)); let n := W.size j
    (∀ L, L / S.G.n = j → S.own L ≠ 0 → Sees S (net S W j (ω.via (ltWeave γ)) X).1 L (h (W.ends S 0 L + γ))) ∧
    ∀ t < W.laps j, ∀ e < n, let w := (M (n * t + e) (seq M (n * t + e) X).1).2; let Q := W.rate (W.key j e) (t + 1)
      if W.ann (W.line j e) = 0 then w = 1 else Tally (bias (Q 0)) (bias (Q 1)) 1 (untag (h (8 * (64 * W.before j + (n * (t + 1) + e)) + γ))) w := by
  intro M n; dsimp only [ltHistory] at hh
  --> M : ℕ → Mach;  n : ℕ
  --> ⊢ (∀ (L : ℕ), L / S.G.n = j → S.own L ≠ 0 → Sees S (net S W j (ω.via (ltWeave γ)) X).1 L (h (W.ends S 0 L + γ))) ∧ ∀ t < W.laps j, ∀ e < n, let w := (M (n * t + e) (seq M (n * t + e) X).1).2; let Q := W.rate (W.key j e) (t + 1); if W.ann (W.line j e) = 0 then w = 1 else Tally (bias (Q 0)) (bias (Q 1)) 1 (untag (h (8 * (64 * W.before j + (n * (t + 1) + e)) + γ))) w
  obtain ⟨-, -, own, blk⟩ := (Ne.ite_eq_left_iff one_ne_zero).1 V
  --> own : ∀ i < S.G.n, S.own (S.G.n * j + i) = 0 ∨ W.found j 0 (S.G.n * j + i) = S.G.n * j + i
  --> blk : ∀ t < W.laps j + 1, ∀ k < W.blocks j, W.lap (W.before j + W.blocks j * t + k) = t ∧ W.row (W.before j + W.blocks j * t + k) = 64 * (W.start j + k)
  have n0 : 0 < n := size_pos V
  have G0 : 0 < S.G.n := (Nat.div_pos_iff.1 (hj.trans_eq (fits V n0).1.symm)).1
  have idx (t e) : 8 * (64 * W.before j + (n * t + e)) + γ = 512 * (W.before j + W.blocks j * t + e / 64) + (8 * (e % 64) + γ) := by
    simp only [n, Net.size, mul_assoc]; /-> ⊢ 8 * (64 * W.before j + (64 * (W.blocks j * t) + e)) + γ = … -/ omega
  have rule (t e) := run_spec hh _ _ _ ⟨idx t e, by omega⟩
  simp only [← idx, div_mod hγ] at rule
  replace blk {t e} (k : t ≤ W.laps j) (l : e < n) := blk t (by omega) _ (Nat.div_lt_of_lt_mul l)
  --> blk : ∀ {t e : ℕ}, t ≤ W.laps j → e < n → W.lap (W.before j + W.blocks j * t + e / 64) = t ∧ W.row (W.before j + W.blocks j * t + e / 64) = 64 * (W.start j + e / 64)
  have row {e} (l : e < n) (k) (h : k < 14) : W.rows S J (64 * (W.start j + e / 64) + e % 64) k = W.entry S j e k := by
    simp [Net.rows, rows_eq, h, mul_add, add_assoc, Nat.div_add_mod, (fits V l).2.1]
  let Y (s) := (seq M s X).1
  have one {t e} (k : t < W.laps j) (l : e < n) (now : ∀ k K, k < W.period K → W.line j ((e + n - 1 - k) % n) = K →
      Sees S (Y (n * t + e)) K (h (8 * (64 * W.before j + (n * (t + 1) + e - 1 - k)) + γ))) :
      let w := M (n * t + e) (Y (n * t + e)); let Q := W.rate (W.key j e) (t + 1); let u := h (8 * (64 * W.before j + (n * (t + 1) + e)) + γ)
      Sees S w.1 (W.line j e) u ∧ if W.ann (W.line j e) = 0 then w.2 = 1 else Tally (bias (Q 0)) (bias (Q 1)) 1 (untag u) w.2 := by
    obtain ⟨a, -, -, -, f, -⟩ := fits V l
    --> a : W.line j e / S.G.n = j
    --> f : ∀ k < 5, k < 4 ∧ S.act (W.line j e) = 0 ∨ W.found j e (S.G.side (W.line j e) k) = S.G.side (W.line j e) k
    replace now {K} (f : W.found j e K = K) : Sees S (Y (n * t + e)) K (h (8 * (64 * W.before j + (n * (t + 1) + e)) + γ - 1 - (8 * W.ago j e K + 7))) := by
      convert now _ _ (period_le V f).1 f using 2
      --> ⊢ … - (8 * W.ago j e K + 7) = 8 * (64 * W.before j + (n * (t + 1) + e - 1 - W.ago j e K)) + γ
      have := period_le V f; rw [mul_add_one]; /-> this : W.ago j e K < W.period K ∧ W.period K ≤ W.size j  ⊢ 8 * (64 * W.before j + (n * t + n + e)) + γ - 1 - (8 * W.ago j e K + 7) = 8 * (64 * W.before j + (n * t + n + e - 1 - W.ago j e K)) + γ -/ omega
    have old := now (K := W.line j e) ((f 4 (by simp)).resolve_left (by simp))
    --> old : Sees S (Y (n * t + e)) (W.line j e) (h (8 * (64 * W.before j + (n * (t + 1) + e)) + γ - 1 - (8 * W.ago j e (W.line j e) + 7)))
    have fr := H.loose_eq a fun _ a k l => now ((f k (by omega)).resolve_left fun e => by simpa [e.2] using a.2)
    --> fr : ltFlip (fun k => h (8 * (64 * W.before j + (n * (t + 1) + e)) + γ - 1 - (8 * W.ago j e (S.G.side (W.line j e) k) + 7))) (ones (S.G.y (W.line j e))) (S.G.odd (W.line j e)) (S.act (W.line j e)) = loose S (Y (n * t + e)) (W.line j e)
    simp (disch := decide) only [rule, blk k l, if_neg t.succ_ne_zero, ltFree, ltFlip, row l,
      if_neg (show 8 * (64 * W.before j + (n * (t + 1) + e)) + γ ≠ 0 by positivity)] at fr ⊢
    simp only [Net.entry, ltRow, Nat.reduceLT, Nat.reduceEqDiff, if_true, if_false, fr, M, netOp, n, div_mod l]
    split_ifs
    --> h✝ : W.ann (W.line j e) = 0
    --> ⊢ Sees S (op S (W.line j e) 0 1 1 1 (2 ^ 64 - 1) (Y (W.size j * t + e))).1 (W.line j e) (h (8 * (64 * W.before j + (W.size j * (t + 1) + e)) + γ - 1 - (8 * W.ago j e (S.G.side (W.line j e) 4) + 7)) ^^^ loose S (Y (W.size j * t + e)) (W.line j e)) ∧ (op S (W.line j e) 0 1 1 1 (2 ^ 64 - 1) (Y (W.size j * t + e))).2 = 1
    exacts [⟨H.sees_op old (by simp [Grid.side, n]), by simp [op, lane]⟩, H.anneal F a _ _ _ _ old]
  have now := simulate (n := n) (T := W.laps j) (W.line j) W.period (fun i => h (8 * (64 * W.before j + i) + γ)) (fun s => Sees S (Y s))
    (fun e a i b c => ⟨Eq.trans (c ▸ (fits V b).2.2.1) (fits V a).2.2.1.symm, Nat.dvd_of_mod_eq_zero (fits V a).2.2.2.1⟩) (fun e l c => ?_)
    fun t k e l => ⟨fun _ _ e _ => by dsimp only [Y, seq, M, netOp]; split_ifs <;> dsimp only [op] <;> exact .other (by rwa [(div_mod l t).2]), (one k l · |>.1)⟩
  --> now : ∀ (t e : ℕ), e < n → n * t + e ≤ n * W.laps j → (fun t e => ∀ (k M : ℕ), k < W.period M → W.line j ((e + n - 1 - k) % n) = M → Sees S (Y (n * t + e)) M (h (8 * (64 * W.before j + (n * (t + 1) + e - 1 - k)) + γ))) t e
  · refine ⟨fun L e o => ?_, fun t k e l => (one k l (now t e l (by nlinarith only [k, l]))).2⟩
    --> L : ℕ;  e : L / S.G.n = j;  o : S.own L ≠ 0
    --> ⊢ Sees S (net S W j (ω.via (ltWeave γ)) X).1 L (h (W.ends S 0 L + γ))
    have f := own _ (L.mod_lt G0)
    --> f : S.own (S.G.n * j + L % S.G.n) = 0 ∨ W.found j 0 (S.G.n * j + L % S.G.n) = S.G.n * j + L % S.G.n
    rw [show S.G.n * j + _ = L from e ▸ L.div_add_mod _, or_iff_right o] at f
    --> f : W.found j 0 L = L
    have := period_le V f
    --> this : W.ago j 0 L < W.period L ∧ W.period L ≤ W.size j
    convert now _ 0 n0 le_rfl _ L this.1 f using 2; /-> ⊢ net S W j (ω.via (ltWeave γ)) X = seq M (n * W.laps j + 0) X -/ rfl
    --> ⊢ W.ends S 0 L + γ = 8 * (64 * W.before j + (n * (W.laps j + 1) + 0 - 1 - W.ago j 0 L)) + γ
    simp only [Net.ends, e, if_neg hj.ne', Net.before, sum_range_succ, n, Net.size, mul_assoc, mul_add_one] at this ⊢; /-> this : W.ago j 0 L < W.period L ∧ W.period L ≤ 64 * W.blocks j  ⊢ 8 * (64 * (∑ x ∈ range j, (W.blocks x * W.laps x + W.blocks x) + (W.blocks j * W.laps j + W.blocks j)) - 1 - W.ago j 0 L) + γ = 8 * (64 * ∑ x ∈ range j, (W.blocks x * W.laps x + W.blocks x) + (64 * (W.blocks j * W.laps j) + 64 * W.blocks j + 0 - 1 - W.ago j 0 L)) + γ -/ omega
  --> e : ℕ;  l : e < n;  c : n ≤ e + W.period (W.line j e)
  --> ⊢ Sees S (Y 0) (W.line j e) (h (8 * (64 * W.before j + e) + γ))
  simp only [show h (8 * (64 * W.before j + e) + γ) = _ from .trans (by simp) (rule 0 e), blk (Nat.zero_le _) l, row l 10 (by simp), if_true,
    show W.entry S j e 10 = W.line j e from if_pos c]
  --> ⊢ Sees S (Y 0) (W.line j e) (if W.line j e = 0 then 0 else ltGather S (fun M g => if M < S.G.n then sample (8 * M + g) else (if 8 * (64 * W.before j + (n * 0 + e)) + γ = 0 then 0 else h (8 * (64 * W.before j + (n * 0 + e)) + γ - 1 - (8 * (64 * W.before j + (n * 0 + e)) + γ - 1 - (W.ends S J M + g)))) ^^^ S.ref M) (W.line j e) γ)
  rw [if_neg fun z => by simpa [z, hj.ne] using (fits V l).1]
  --> ⊢ Sees S (Y 0) (W.line j e) (ltGather S … (W.line j e) γ)
  refine hX _ (fun K k g _ => ite_congr (by simp [G0.ne']) (fun _ => rfl) fun z => ?_) _ (fits V l).1
  --> K : ℕ;  k : K / S.G.n < j;  g : ℕ;  x✝ : g < 8;  z : ¬K / S.G.n = 0
  --> ⊢ (if … then 0 else h (… - (… - (W.ends S J K + g)))) ^^^ S.ref K = h (W.ends S 0 K + g) ^^^ S.ref K
  have m : Monotone W.before := fun _ _ h => sum_le_sum_of_subset (range_mono h)
  have : 0 < W.before 2 := by have := size_pos V1; simp only [Net.before, Net.size, sum_range_succ, mul_add_one] at this ⊢; /-> this : 0 < 64 * W.blocks 1  ⊢ 0 < ∑ x ∈ range 0, (W.blocks x * W.laps x + W.blocks x) + (W.blocks 0 * W.laps 0 + W.blocks 0) + (W.blocks 1 * W.laps 1 + W.blocks 1) -/ omega
  have : W.ends S 0 K + g < 512 * W.before j := by
    have := And.intro (m (Nat.add_one_le_of_lt k)) (m (show 2 ≤ K / S.G.n + 1 by lia))
    --> this : W.before (K / S.G.n + 1) ≤ W.before j ∧ W.before 2 ≤ W.before (K / S.G.n + 1)
    simp only [Net.ends, if_neg z]; /-> ⊢ 8 * (64 * W.before (K / S.G.n + 1) - 1 - W.ago (K / S.G.n) 0 K) + g < 512 * W.before j -/ omega
  rw [if_neg (by omega), show W.ends S J = W.ends S 0 from rfl]; congr 2; /-> ⊢ … - (… - (W.ends S 0 K + g)) = W.ends S 0 K + g -/ omega

theorem net_weight {X : ℕ → Bits} (hX : ∀ γ < 8, Loads S W j sample h γ (X γ)) :
    Real.exp (ltWeight W h j) ≤ ∏ γ ∈ range 8, (net S W j (ω.via (ltWeave γ)) (X γ)).2 := by
  simp only [net, seq_snd, prod_comm (s := range 8), ltWeight, Real.exp_sum]
  rw [prod_comm]
  refine prod_le_prod (fun _ _ => Real.exp_nonneg _) fun e l => ?_
  --> e : ℕ;  l : e ∈ range (W.size j)  ⊢ (long)
  have w (t k γ h) := (net_word V H F hj V1 hh h (hX γ h)).2 t (mem_range.1 k) e (mem_range.1 l)
  --> w : ∀ t ∈ range (W.laps j), ∀ γ < 8, have w := (netOp S W j (ω.via (ltWeave γ)) (W.size j * t + e) (seq (netOp S W j (ω.via (ltWeave γ))) (W.size j * t + e) (X γ)).1).2; have Q := W.rate (W.key j e) (t + 1); if W.ann (W.line j e) = 0 then w = 1 else Tally (bias (Q 0)) (bias (Q 1)) 1 (untag (h (8 * (64 * W.before j + (W.size j * (t + 1) + e)) + γ))) w
  --> ⊢ (long)
  dsimp only at w; split_ifs at w ⊢
  --> h✝ : W.ann (W.line j e) = 0;  w : ∀ t ∈ range (W.laps j), ∀ γ < 8, … = 1
  --> ⊢ Real.exp 0 ≤ ∏ x ∈ range (W.laps j), ∏ x_1 ∈ range 8, (netOp S W j (ω.via (ltWeave x_1)) (W.size j * x + e) (seq (netOp S W j (ω.via (ltWeave x_1))) (W.size j * x + e) (X x_1)).1).2
  · exact Real.exp_zero.trans_le (prod_eq_one fun t k => prod_eq_one fun γ h => w t k γ (mem_range.1 h)).ge
  --> h✝ : ¬W.ann (W.line j e) = 0
  --> w : ∀ t ∈ range (W.laps j), ∀ γ < 8, Tally (bias (W.rate (W.key j e) (t + 1) 0)) (bias (W.rate (W.key j e) (t + 1) 1)) 1 … (netOp S W j (ω.via (ltWeave γ)) (W.size j * t + e) (seq (netOp S W j (ω.via (ltWeave γ))) (W.size j * t + e) (X γ)).1).2
  --> ⊢ (long)
  grw [← prod_le_prod (fun _ _ => Real.exp_nonneg _) fun t k => cost_le (by simp) (w t k)]
  simp [← Real.exp_sum, sum_div]; norm_num [mul_comm]

end
end
end SP.LT

end

section -- LTest.Rule



/-! The sequential rule, by Garsia's proof of the maximal ergodic theorem. -/

namespace SP.LT
open Finset _root_.Src
noncomputable section
variable {P : ℕ} {v : Src → ℝ} {σ : ZMod P → ℕ → ℕ}

/-- The largest debt that can be paid. -/
def credit (v : Src → ℝ) (σ : ZMod P → ℕ → ℕ) : ℕ → ZMod P → Src → ℝ
  | 0, _, _ => 0
  | K + 1, u, ω => v ω + max (credit v σ K (u + 1) (ω.via (σ (u + 1))) - 1) 0

theorem garsia (r : Reads .univ v) (v0 : ∀ ω, 0 ≤ v ω) (inj : ∀ u, (σ u).Injective) (hP : P ∣ 2 ^ 64) (K p) :
    let A (ω : Src) := (ω.U (p + 1) + 1) / 2 ^ 64 ≤ credit v σ K (ω.U p) (ω.via (p + 8 + ·))
    Reads {i | p ≤ i.1} A ∧ Pr A ≤ Ex v := by
  have R (K u) : Reads .univ (credit v σ K u) := by
    induction K generalizing u with
    --> ⊢ Reads Set.univ (credit v σ 0 u)
    | zero => exact .const _
    --> ih : ∀ (u : ZMod P), Reads Set.univ (credit v σ K u)  ⊢ Reads Set.univ (credit v σ (K + 1) u)
    | succ K ih => exact r.map₂ ((ih _).via _ fun _ => id) fun x y => x + max (y - 1) 0
  have mono (K u ω) : credit v σ K u ω ≤ credit v σ (K + 1) u ω := by
    induction K generalizing u ω with
    --> ⊢ credit v σ 0 u ω ≤ credit v σ (0 + 1) u ω
    | zero => exact add_nonneg (v0 _) le_sup_right
    --> ih : ∀ (u : ZMod P) (ω : Src), credit v σ K u ω ≤ credit v σ (K + 1) u ω
    --> ⊢ credit v σ (K + 1) u ω ≤ credit v σ (K + 1 + 1) u ω
    | succ K ih => rw [credit, credit]; gcongr; /-> ⊢ credit v σ K (u + 1) (ω.via (σ (u + 1))) ≤ credit v σ (K + 1) (u + 1) (ω.via (σ (u + 1))) -/ apply ih
  let F (u : ℕ) := Ex fun ω => max (credit v σ K u ω - 1) 0
  let A (u : ℕ) (ω : Src) := (ω.U (p + 1) + 1) / 2 ^ 64 ≤ credit v σ K u (ω.via (p + 8 + ·))
  have RA (u) : Reads {i | p < i.1} (A u) := (Reads.U (by simp)).map₂ ((R K u).via _ (by simp; omega)) fun (x : ℕ) (y : ℝ) => (x + 1) / 2 ^ 64 ≤ y
  have one (u) : Pr (A u) ≤ Ex v + (F (u + 1) - F u) := by
    let φ (y : ℝ) (x : ℕ) := ind ((x + 1) / 2 ^ 64 ≤ y)
    have this (u) := (R K u).map fun y => max (y - 1) 0
    --> this : ∀ (u : ZMod P), Reads Set.univ fun ω => max (credit v σ K u ω - 1) 0
    have s := (this (u + 1)).via (T := .univ) (σ (u + 1)) fun _ => id
    --> s : Reads Set.univ fun ω => max (credit v σ K (↑u + 1) (ω.via (σ (↑u + 1))) - 1) 0
    refine (Ex_bind ((R K u).via (T := {i | i.1 ≠ p + 1}) (p + 8 + ·) (by simp; omega)) (fun y ω => φ y (ω.U (p + 1)))
      (fun _ => (Reads.U (S := {i | i.1 = p + 1}) (by simp)).map _) (by simp)).trans_le ?_
    --> ⊢ (Ex fun ω => Ex fun ω_1 => φ (credit v σ K (↑u) (ω.via fun x => p + 8 + x)) (ω_1.U (p + 1))) ≤ Ex v + (F (u + 1) - F u)
    simp only [F, Ex_U, Nat.cast_succ]
    --> ⊢ (Ex fun ω => (∑ u_1 ∈ range (2 ^ 64), φ … u_1) / 2 ^ 64) ≤ Ex v + ((Ex fun ω => max (credit v σ K (↑u + 1) ω - 1) 0) - Ex fun ω => max (credit v σ K (↑u) ω - 1) 0)
    rw [Ex_via ((R K u).map fun y => (∑ x ∈ range (2 ^ 64), φ y x) / 2 ^ 64) (add_right_injective _), ← Ex_via (this _) (inj (u + 1)), ← add_sub_assoc,
      ← Ex_add r s, ← Ex_sub (r.map₂ s _) (this _)]
    --> ⊢ (Ex fun ω => (∑ x ∈ range (2 ^ 64), φ (credit v σ K (↑u) ω) x) / 2 ^ 64) ≤ Ex fun ω => v ω + max (credit v σ K (↑u + 1) (ω.via (σ (↑u + 1))) - 1) 0 - max (credit v σ K (↑u) ω - 1) 0
    refine Ex_mono' ((R (K + 1) u).map₂ (this _) _) (fun _ => div_nonneg (sum_nonneg fun _ _ => ind_nonneg) (by simp)) fun ω =>
      le_trans ?_ (sub_le_sub_right (mono K u ω) _)
    --> ω : Src  ⊢ … ≤ credit v σ K (↑u) ω - max (credit v σ K (↑u) ω - 1) 0
    have y0 : 0 ≤ credit v σ K u ω := monotone_nat_of_le_succ (mono · u ω) K.zero_le
    generalize credit v σ K u ω = y at y0
    --> y : ℝ;  y0 : 0 ≤ y  ⊢ (∑ x ∈ range (2 ^ 64), φ y x) / 2 ^ 64 ≤ y - max (y - 1) 0
    have this (n : ℕ) : ∑ x ∈ range n, φ y x ≤ min (y * 2 ^ 64) (n : ℝ) := by
      induction n with
      --> ⊢ ∑ x ∈ range 0, φ y x ≤ min (y * 2 ^ 64) ↑0
      | zero => simpa
      --> ih : ∑ x ∈ range n, φ y x ≤ min (y * 2 ^ 64) ↑n
      --> ⊢ ∑ x ∈ range (n + 1), φ y x ≤ min (y * 2 ^ 64) ↑(n + 1)
      | succ n ih => grw [sum_range_succ, ih]; simp only [φ, ind_eq, Nat.cast_succ]; clear * -; /-> ⊢ (min (y * 2 ^ 64) ↑n + if (↑n + 1) / 2 ^ 64 ≤ y then 1 else 0) ≤ min (y * 2 ^ 64) (↑n + 1) -/ grind
    grw [this]; push_cast; clear * -; /-> ⊢ min (y * 2 ^ 64) 18446744073709551616 / 2 ^ 64 ≤ y - max (y - 1) 0 -/ grind
  refine ⟨(Reads.U (by simp)).bind A fun _ => (RA _).mono fun _ => Nat.le_of_lt, ?_⟩
  --> ⊢ (Pr fun ω => (↑(ω.U (p + 1)) + 1) / 2 ^ 64 ≤ credit v σ K (↑(ω.U p)) (ω.via fun x => p + 8 + x)) ≤ Ex v
  refine (Ex_bind (S := {i | i.1 ≤ p}) (.U (by simp)) (fun u ω => ind (A u ω)) (fun _ => (RA _).map _) (by simp)).trans_le ((Ex_U p fun u => Pr (A u)).trans_le ?_)
  --> ⊢ (∑ u ∈ range (2 ^ 64), Pr (A u)) / 2 ^ 64 ≤ Ex v
  grw [sum_le_sum fun u _ => one u, sum_add_distrib, sum_range_sub, sum_const, card_range, nsmul_eq_mul]
  --> ⊢ (↑(2 ^ 64) * Ex v + (F (2 ^ 64) - F 0)) / 2 ^ 64 ≤ Ex v
  simp only [F, (ZMod.natCast_eq_zero_iff ..).2 hP]; /-> ⊢ (↑(2 ^ 64) * Ex v + ((Ex fun ω => max (credit v σ K 0 ω - 1) 0) - Ex fun ω => max (credit v σ K (↑0) ω - 1) 0)) / 2 ^ 64 ≤ Ex v -/ norm_num

theorem rule_le {f g : Src → ℝ} {b} (rf : Reads .univ f) (rg : Reads {i | i.1 < b} g) {box walls : Src → ℝ}
    (hf : ∀ ω, box ω ∈ Set.Icc 0 (f ω)) (hg : ∀ ω, walls ω ∈ Set.Icc 0 (g ω)) (R p a) : ∃ A, (Reads {i | p ≤ i.1} A ∧ Pr A ≤ Ex g * Ex f) ∧
    ∀ ω : Src, ltRule R ω.U p (fun p => box (ω.via (p + ·))) a (fun p => walls (ω.via (p + ·))) b = 1 → A ω := by
  have r := rf.via (T := {i | b ≤ i.1}) (b + ·) (by simp)
  --> r : Reads {i | b ≤ i.1} fun ω => f (ω.via fun x => b + x)
  rw [← Ex_via rf (add_right_injective b), ← Ex_mul rg r (by simp)]
  --> ⊢ ∃ A, (Reads {i | p ≤ i.1} A ∧ Pr A ≤ Ex fun ω => g ω * f (ω.via fun x => b + x)) ∧ …
  let v (ω) := g ω * f (ω.via (b + ·))
  let σ (u : ZMod (2 ^ min R.share 8)) (z) := (if z < b then if u = 0 then a + b else 0 else if u = 0 then a + b else a) + z
  refine ⟨_, garsia (v := v) (σ := σ) ((rg.mono (by simp)).map₂ (r.mono (by simp)) _) (fun _ => mul_nonneg ((hg _).elim le_trans) ((hf _).elim le_trans))
    (fun _ _ _ => by simp only [σ]; split_ifs <;> omega) (pow_dvd_pow _ (by simp)) R.runs p, fun ω => ?_⟩
  --> ω : Src
  --> ⊢ … → (↑(ω.U (p + 1)) + 1) / 2 ^ 64 ≤ credit v σ R.runs (↑(ω.U p)) (ω.via fun x => p + 8 + x)
  unfold ltRule; extract_lets P u pos pay s
  --> P u : ℕ;  pos : ℕ → ℕ;  pay : ℝ → ℝ → ℕ → ℝ;  s : ℕ → ℝ
  --> ⊢ (if s (2 * R.runs) = 0 then 1 else 0) = 1 → …
  simp only [Ne.ite_eq_left_iff (one_ne_zero' ℕ)]; intro z
  --> z : s (2 * R.runs) = 0
  have e (i) : s i = _ := Lang.fix_eq ..
  rw [show Lang.fix _ = s from rfl] at e; clear_value s
  --> e : ∀ (i : ℕ), s i = have k := (i - 1) / 2; if i = 0 then (↑(ω.U (p + 1)) + 1) / 2 ^ 64 else if Lang.past s i (2 * k) = 0 then 0 else if i % 2 = 0 then pay (Lang.past s i (2 * k)) (Lang.past s i (2 * k + 1)) k else if k = 0 ∨ (k + u) % P = 0 then (fun p => walls (ω.via fun x => p + x)) (pos k) else Lang.past s i (i - 2)
  have odd (k) (h : s (2 * k) ≠ 0) : s (2 * k + 1) = if k = 0 ∨ P ∣ k + u then walls (ω.via (pos k + ·)) else s (2 * k - 1) :=
    (e _).trans (by simp [Lang.past, h, Nat.dvd_iff_mod_eq_zero])
  have key (n k w) (hk : k + n = R.runs) (h : s (2 * k) ≠ 0) (hw : s (2 * k + 1) = walls (ω.via (w + ·))) :
      s (2 * k) ≤ credit v σ n (k + u : ℕ) (ω.via fun z => (if z < b then w else pos k) + z) := by
    induction n generalizing k w with
    --> hk : k + 0 = R.runs
    --> ⊢ s (2 * k) ≤ credit v σ 0 (↑(k + u)) (ω.via fun z => (if z < b then w else pos k) + z)
    | zero => exact (h (by rwa [← hk] at z)).elim
    | succ n ih =>
      --> ih : ∀ (k w : ℕ), k + n = R.runs → s (2 * k) ≠ 0 → s (2 * k + 1) = walls (ω.via fun x => w + x) → s (2 * k) ≤ credit v σ n (↑(k + u)) (ω.via fun z => (if z < b then w else pos k) + z)
      --> hk : k + (n + 1) = R.runs
      --> ⊢ s (2 * k) ≤ credit v σ (n + 1) (↑(k + u)) (ω.via fun z => (if z < b then w else pos k) + z)
      have even : s (2 * (k + 1)) = pay (s (2 * k)) (s (2 * k + 1)) k :=
        (e _).trans (by simp [Lang.past, h, mul_add, Nat.mul_add_div])
      have : s (2 * k + 1) * box (ω.via (pos k + b + ·)) ≤ v (ω.via fun z => (if z < b then w else pos k) + z) := by
        obtain ⟨T, l, c⟩ := rg
        --> T : Finset (ℕ × ℕ);  l : ∀ i ∈ T, i ∈ {i | i.1 < b}
        --> c : ∀ (ω ω' : Src), (∀ i ∈ T, ω i = ω' i) → g ω = g ω'
        refine hw ▸ mul_le_mul ((hg _).2.trans_eq (c _ _ fun i h => ?_)) ((hf _).2.trans_eq ?_) (hf _).1 ((hg _).elim le_trans) <;> unfold Src.via
        --> i : ℕ × ℕ;  h : i ∈ T
        --> ⊢ ω ((fun x => w + x) i.1, i.2) = ω ((fun z => (if z < b then w else pos k) + z) i.1, i.2)
        exacts [by simp [show i.1 < b from l i h], by simp [add_assoc]]
      grw [credit, ← this]
      --> ⊢ s (2 * k) ≤ s (2 * k + 1) * box (ω.via fun x => pos k + b + x) + max (credit v σ n (↑(k + u) + 1) (….via (σ (↑(k + u) + 1))) - 1) 0
      simp only [pay] at even; split_ifs at even with l
      --> l : s (2 * k) ≤ s (2 * k + 1) * box (ω.via fun x => pos k + b + x);  even : s (2 * (k + 1)) = 0
      · exact le_add_of_le_of_nonneg l le_sup_right
      --> l : ¬s (2 * k) ≤ s (2 * k + 1) * box (ω.via fun x => pos k + b + x)
      --> even : s (2 * (k + 1)) = s (2 * k) - s (2 * k + 1) * box (ω.via fun x => pos k + b + x) + 1
      have h : s (2 * (k + 1)) ≠ 0 := fun _ => by linarith
      replace ih := ih (k + 1) (if P ∣ k + 1 + u then pos (k + 1) else w) (by omega) h (by rw [odd _ h]; /-> ⊢ (if k + 1 = 0 ∨ P ∣ k + 1 + u then walls (ω.via fun x => pos (k + 1) + x) else s (2 * (k + 1) - 1)) = walls (ω.via fun x => (if P ∣ k + 1 + u then pos (k + 1) else w) + x) -/ by_cases d : P ∣ k + 1 + u <;> simp [d, mul_add, hw])
      --> ih : s (2 * (k + 1)) ≤ credit v σ n (↑(k + 1 + u)) (ω.via fun z => (if z < b then if P ∣ k + 1 + u then pos (k + 1) else w else pos (k + 1)) + z)
      grw [← le_max_left, ← sub_le_iff_le_add', le_sub_iff_add_le, ← even]
      --> ⊢ s (2 * (k + 1)) ≤ …
      refine ih.trans_eq ?_
      --> ⊢ credit v σ n (↑(k + 1 + u)) (ω.via fun z => (if z < b then if P ∣ k + 1 + u then pos (k + 1) else w else pos (k + 1)) + z) = …
      simp only [← Nat.cast_add_one, add_right_comm k 1, σ, ZMod.natCast_eq_zero_iff, pos, Nat.succ_div, P, mul_add]
      congr 1; ext; simp only [Src.via]; congr 2; /-> x✝ : ℕ × ℕ  ⊢ (long) -/ split_ifs <;> omega
  have s0 := (e 0).trans (if_pos rfl)
  --> s0 : s 0 = (↑(ω.U (p + 1)) + 1) / 2 ^ 64
  have h : s (2 * 0) ≠ 0 := s0 ▸ by positivity
  simpa [u, P, s0, pos] using key _ 0 (p + 8) (zero_add _) h ((odd 0 h).trans (by simp [pos, u]))

end
end SP.LT

end

section -- LTest.Main



/-! Soundness of the lower test. -/

namespace SP.LT
open Finset Kern _root_.Src SP.Fast
noncomputable section


def code (g : Fin 3 → ZMod 2) : ℕ := (g 0).val + 2 * (g 1).val + 4 * (g 2).val

theorem code_spec : ∀ g, code g < 8 ∧ vec (code g) = lift g ∧ ∀ d < 8, code (red 2 (vec d) + g) = code g ^^^ d := by decide

variable {D : Design} {W : Net} (F : Prob.Num.Facts) (F' : Fast.Tab.Facts) (V : D.T.valid = 1) (B : D.B.valid (lines D) = 1) (J : 0 < D.Z.jobs)
include V B J

theorem boxed : Boxed (lines D) D.B (cfg D 0 0) := ⟨sound V 0, B, by unfold cfg; /-> ⊢ IsRing 0 0 0 0 fun x y l => (plan D).h0 (chart D 0 x y l) + 0 ↑(chart D 0 x y l) -/ simpa using frame_ring _ _ (plan_ok V).surf,
  view_eq V J 0 ▸ funext fun _ => Bool.and_false _⟩

include F F' in
theorem walls_le (s : ltStuck D.B (lines D) (ltClimb D.B (D.B.rows (lines D))) = 0) (room : 8 * D.B.half * (D.B.couple + 1) ≤ W.tape 1)
    (N : ∀ j < D.Z.jobs - 1, W.valid (lines D) (j + 1) = 1) : ∃ G,
    (Reads {i | i.1 < W.tape D.Z.jobs / 8 * 64 + 64} G ∧ Ex G ≤ Real.exp (Ent (D.T.P ·))) ∧ ∀ ω,
    let S := lines D; let r := ltSample (tape ω) D.B S (ltClimb D.B (D.B.rows S)); let J := D.Z.jobs
    (if r.2 = 0 then Real.exp ((∑ j ∈ range (J - 1), ltWeight W (ltHistory (tape ω) S W J (W.rows S J) (W.ends S J) r.1) (j + 1)) / 8) else 0) *
      (Zone S 0 (cfg D 0 0)).ncard ≤ G ω := by
  obtain ⟨M₀, fair, valid, sample⟩ := (boxed V B J).sample s
  --> M₀ : Src → Mach;  fair : Fair {i | i.1 < 8 * D.B.half * (D.B.couple + 1)} M₀
  --> valid : ∀ (ω : Src), (∀ (X : Bits) (a : Slot), ¬Act (lines D) 0 a → (M₀ ω X).1 a = X a) ∧ (M₀ ω plane).1 ∈ bits (lines D) 0 '' Zone (lines D) 0 (cfg D 0 0)
  --> sample : ∀ (ω : Src), have r := ltSample (tape ω) D.B (lines D) (ltClimb D.B (D.B.rows (lines D))); r.2 = 0 → ∀ γ < 8, (M₀ (ω.via (ltWeave γ)) plane).2 = ↑(Zone (lines D) 0 (cfg D 0 0)).ncard ∧ ∀ L < (lines D).G.n, ∀ (l : ℕ), (r.1 (8 * L + γ)).testBit l = (M₀ (ω.via (ltWeave γ)) plane).1 (L, l)
  let M (j : ℕ) := if j = 0 then M₀ else net (lines D) W j
  replace N {j} (h : j < D.Z.jobs) (e : j ≠ 0) : W.valid (lines D) j = 1 := Nat.sub_one_add_one e ▸ N _ (by omega)
  have ok (j) (h : j < D.Z.jobs) : Fair {i | W.tape j ≤ i.1 ∧ i.1 < W.tape (j + 1)} (M j) ∧ ∀ ω, (plan D).Legal j (M j ω) := by
    dsimp only [M]; split_ifs with e
    --> e : j = 0
    --> ⊢ Fair {i | W.tape j ≤ i.1 ∧ i.1 < W.tape (j + 1)} M₀ ∧ ∀ (ω : Src), (plan D).Legal j (M₀ ω)
    · subst e
      --> h : 0 < D.Z.jobs
      --> ⊢ Fair {i | W.tape 0 ≤ i.1 ∧ i.1 < W.tape (0 + 1)} M₀ ∧ ∀ (ω : Src), (plan D).Legal 0 (M₀ ω)
      exact ⟨fair.mono fun _ h => ⟨Nat.zero_le _, room.trans_lt' h⟩, fun ω => legal V h (valid ω).1 fun _ _ e => e rfl ▸ (boxed V B J).flat ▸ (valid ω).2⟩
    --> e : ¬j = 0  ⊢ Fair … (net (lines D) W j) ∧ ∀ (ω : Src), (plan D).Legal j (net (lines D) W j ω)
    have v := net_valid (N h e) (sound V j)
    --> v : ∀ (ω : Src), Valid (lines D) j (net (lines D) W j ω)
    exact ⟨net_fair (N h e) (sound V j) F, fun ω => legal V h (v ω).1 fun g R _ => (v ω).2 g ⟨g, zone_self R, rfl⟩⟩
  obtain ⟨N0, h3, det, pos, -⟩ := lattice V
  --> N0 : 0 < D.T.N;  h3 : (plan D).B 3 = 1;  det : (plan D).B.det.natAbs = D.T.N
  --> pos : ∀ (i : Fin 4), 0 < D.T.P ↑i ∧ ↑(D.T.A 3 ↑i) - ↑D.T.N = ↑(D.T.P ↑i)
  have N1 : (0 : ℝ) < D.T.N := mod_cast N0
  have bound := Plan.bound (plan_ok V) ok (fun _ _ _ l _ a b => (a.2.trans_le (tape_mono l)).not_ge b.1) (π := ltWeave ∘ code)
    (T := {i | i.1 < W.tape D.Z.jobs / 8 * 64 + 64}) (p := (D.T.N : ℝ)⁻¹ • fun i : Fin 4 => (D.T.P i : ℝ)) (C := 1 + D.Z.level / D.T.N)
    (fun g h _ _ e => ?_) (by simp [N0, pos]) ?_ h3 (by omega) (fun x => ?_) fun j h g i a => ?_
  rotate_left
  --> g h : Fin 3 → ZMod 2;  x✝¹ x✝ : ℕ;  e : (ltWeave ∘ code) g x✝¹ = (ltWeave ∘ code) h x✝
  --> ⊢ g = h ∧ x✝¹ = x✝
  · obtain ⟨⟨_, a, -⟩, _, b, -⟩ := And.intro (code_spec g) (code_spec h)
    --> left✝¹ : code g < 8;  a : vec (code g) = lift g;  left✝ : code h < 8;  b : vec (code h) = lift h
    simp only [Function.comp, ltWeave] at e
    --> e : x✝¹ / 8 * 64 + 8 * code g + x✝¹ % 8 = x✝ / 8 * 64 + 8 * code h + x✝ % 8
    exact ⟨by rw [← red_lift g, ← a, show code g = code h by omega, b, red_lift], by omega⟩
  --> ⊢ ∑ i, ((↑D.T.N)⁻¹ • fun i => ↑(D.T.P ↑i)) i = 1
  · have := (row_three V _).symm.trans (row_const V 3 (by simp) 1)
    --> this : ∑ i, ↑(D.T.P ↑i) * 1 = 1 * ↑(if 3 = 3 then D.T.N else 0)
    simpa [← mul_sum, inv_mul_eq_one₀ N1.ne', eq_comm] using congrArg (Int.cast (R := ℝ)) this
  --> x : Z4  ⊢ |↑((plan D).h0 x) - LM.dot ((↑D.T.N)⁻¹ • fun i => ↑(D.T.P ↑i)) x| ≤ 1 + ↑D.Z.level / ↑D.T.N
  · have : (plan D).h0 x = ⌊LM.dot ((D.T.N : ℝ)⁻¹ • fun i : Fin 4 => (D.T.P i : ℝ)) x + D.Z.level / D.T.N⌋ := by
      refine ((congrArg (· / _) (Int.floor_intCast (R := ℝ) _).symm).trans (Int.floor_div_natCast ..).symm).trans ?_
      --> ⊢ ⌊↑((row D 3) x + ↑D.Z.level) / ↑D.T.N⌋ = ⌊LM.dot ((↑D.T.N)⁻¹ • fun i => ↑(D.T.P ↑i)) x + ↑D.Z.level / ↑D.T.N⌋
      simp [row_three V, LM.dot, div_eq_inv_mul, mul_add, mul_sum, mul_assoc]
    grw [this, abs_sub_le, abs_sub_comm, Int.self_sub_floor, Int.abs_fract, (Int.fract_lt_one _).le, add_sub_cancel_left,
      abs_of_nonneg (by positivity)]
  --> j : ℕ;  h : j < D.Z.jobs;  g : Fin 3 → ZMod 2;  i : ℕ × ℕ
  --> a : i ∈ {i | W.tape j ≤ i.1 ∧ i.1 < W.tape (j + 1)}
  --> ⊢ ((ltWeave ∘ code) g i.1, i.2) ∈ {i | i.1 < W.tape D.Z.jobs / 8 * 64 + 64}
  · have := And.intro (a.2.trans_le (tape_mono h)) (code_spec g).1
    --> this : i.1 < W.tape D.Z.jobs ∧ code g < 8
    simp [ltWeave]; /-> ⊢ i.1 / 8 * 64 + 8 * code g + i.1 % 8 < W.tape D.Z.jobs / 8 * 64 + 64 -/ omega
  --> bound : have G := fun ω => (∏ g, (plan D).weight D.Z.jobs (Plan.seeds M (ltWeave ∘ code) ω) (lift g)) ^ 8⁻¹; Reads {i | i.1 < W.tape D.Z.jobs / 8 * 64 + 64} G ∧ Ex G ≤ Real.exp (↑(plan D).B.det.natAbs * Ent ((↑D.T.N)⁻¹ • fun i => ↑(D.T.P ↑i)))
  rw [det, Ent_smul, mul_inv_cancel_left₀ N1.ne'] at bound
  --> bound : have G := …; … ∧ Ex G ≤ Real.exp (Ent fun i => ↑(D.T.P ↑i))
  refine ⟨_, bound, fun ω => ?_⟩; intro S r J'
  --> ω : Src;  S : Lines;  r : (ℕ → ℕ) × ℕ;  J' : ℕ
  --> ⊢ (if r.2 = 0 then Real.exp ((∑ j ∈ range (J' - 1), ltWeight W (ltHistory (tape ω) S W J' (W.rows S J') (W.ends S J') r.1) (j + 1)) / 8) else 0) * ↑(Zone S 0 (cfg D 0 0)).ncard ≤ (∏ g, (plan D).weight D.Z.jobs (Plan.seeds M (ltWeave ∘ code) ω) (lift g)) ^ 8⁻¹
  generalize hm : Plan.seeds M (ltWeave ∘ code) ω = m, hh : ltHistory _ S W _ _ _ _ = h
  --> m : ℕ → Z3 → Mach;  h : ℕ → ℕ;  hm : Plan.seeds M (ltWeave ∘ code) ω = m
  --> hh : ltHistory (tape ω) S W J' (W.rows S J') (W.ends S J') r.1 = h
  --> ⊢ (if r.2 = 0 then Real.exp ((∑ j ∈ range (J' - 1), ltWeight W h (j + 1)) / 8) else 0) * ↑(Zone S 0 (cfg D 0 0)).ncard ≤ (∏ g, (plan D).weight D.Z.jobs m (lift g)) ^ 8⁻¹
  split_ifs with met; swap; rw [zero_mul]; unfold Plan.weight; /-> met : ¬r.2 = 0  ⊢ 0 ≤ (∏ g, |∏ j ∈ range D.Z.jobs, ((plan D).out j m (lift g)).2|) ^ 8⁻¹ -/ positivity
  --> met : r.2 = 0  ⊢ … * ↑(Zone S 0 (cfg D 0 0)).ncard ≤ …
  replace hm (j v) : m j v = M j (ω.via (ltWeave (code (red 2 v)))) := hm ▸ rfl
  have first (v) : (plan D).out 0 m v = M₀ (ω.via (ltWeave (code (red 2 v)))) plane := congr (hm 0 v) (funext fun _ => Bool.and_false _)
  replace sample (g) := sample ω met _ (code_spec g).1
  --> sample : ∀ (g : Fin 3 → ZMod 2), (M₀ (ω.via (ltWeave (code g))) plane).2 = … ∧ ∀ L < (lines D).G.n, ∀ (l : ℕ), ((ltSample (tape ω) D.B (lines D) (ltClimb D.B (D.B.rows (lines D)))).1 (8 * L + code g)).testBit l = (M₀ (ω.via (ltWeave (code g))) plane).1 (L, l)
  have loads (j) (hj : j < J') (v) : Loads S W j r.1 h (code (red 2 v)) ((plan D).view j ((plan D).state m j) v) := by
    induction j using Nat.strong_induction_on generalizing v with | _ j ih => ?_
    --> ih : ∀ m_1 < j, m_1 < J' → ∀ (v : Z3), Loads S W m_1 r.1 h (code (red 2 v)) ((plan D).view m_1 ((plan D).state m m_1) v)
    rintro out e L rfl l lt
    --> out : ℕ → ℕ → ℕ;  L : ℕ;  ih : ∀ m_1 < L / S.G.n, …;  hj : L / S.G.n < J'
    --> e : ∀ (M : ℕ), M / S.G.n < L / S.G.n → ∀ g < 8, out M g = if M / S.G.n = 0 then r.1 (8 * M + g) else h (W.ends S 0 M + g) ^^^ S.ref M
    --> l : ℕ;  lt : l < 52
    --> ⊢ (ltGather S out L (code (red 2 v))).testBit l = ((plan D).view (L / S.G.n) ((plan D).state m (L / S.G.n)) v (L, l) ^^ (S.ref L).testBit l)
    simp only [ltGather, Nat.testBit_xor, testBit_ltPack, lt, decide_true, Bool.true_and, Bool.xor_left_inj, show S.info = info D from rfl, Plan.view,
      show (plan D).ok (L / S.G.n) (L, l) ↔ (S.ok L).testBit l from (and_iff_right hj).trans (and_iff_right rfl)]
    --> ⊢ (if info D (L * 64 + l) < 64 then 0 else out (info D (L * 64 + l) / 4096) (code (red 2 v) ^^^ info D (L * 64 + l) / 8 % 8) >>> (info D (L * 64 + l) / 64 % 64)).testBit 0 = (decide ((S.ok L).testBit l = true) && (plan D).state m (L / S.G.n) ((plan D).pos (L, l) v))
    by_cases k : (S.ok L).testBit l
    swap
    --> k : ¬(S.ok L).testBit l = true
    · rw [decide_eq_false k, if_pos]; /-> ⊢ Nat.testBit 0 0 = (false && (plan D).state m (L / S.G.n) ((plan D).pos (L, l) v)) -/ simp
      --> ⊢ info D (L * 64 + l) < 64
      by_contra; have := (slot V (L := L) (by omega) lt).2.2.2.1
      --> this✝ : ¬info D (L * 64 + l) < 64
      --> this : info D (L * 64 + l) % 4 = 1 ∧ D.Z.last (siteOf D (point D (L, l))) (L / D.G.n + 1) = info D (L * 64 + l) / 64 ∨ info D (L * 64 + l) % 4 = 3 ∧ D.Z.last (siteOf D (point D (L, l))) (L / D.G.n + 1) = L * 64 + l ∧ info D (L * 64 + l) / 64 < L * 64 + l
      --> ⊢ False
      simp [S, word_bits] at k; /-> k : l < 52 → info D (L * 64 + l) % 2 = 0 -/ omega
    --> k : (S.ok L).testBit l = true
    have s := source V hj k
    --> s : have x := info D (L * 64 + l); if x < 64 then (plan D).Quiet 0 (L / D.G.n) (L, l) else ((lines D).own (x / 64 / 64)).testBit (x / 64 % 64) = true ∧ (plan D).From (L / D.G.n) (L, l) (x / 64 / 64 / D.G.n) (x / 64 / 64, x / 64 % 64) (vec (x / 8))
    rw [decide_eq_true k, Bool.true_and]
    --> ⊢ (if info D (L * 64 + l) < 64 then 0 else out (info D (L * 64 + l) / 4096) (code (red 2 v) ^^^ info D (L * 64 + l) / 8 % 8) >>> (info D (L * 64 + l) / 64 % 64)).testBit 0 = (plan D).state m (L / S.G.n) ((plan D).pos (L, l) v)
    dsimp only at s; generalize info D _ = x at s ⊢
    --> x : ℕ
    --> s : if x < 64 then (plan D).Quiet 0 (L / D.G.n) (L, l) else ((lines D).own (x / 64 / 64)).testBit (x / 64 % 64) = true ∧ (plan D).From (L / D.G.n) (L, l) (x / 64 / 64 / D.G.n) (x / 64 / 64, x / 64 % 64) (vec (x / 8))
    --> ⊢ (if x < 64 then 0 else out (x / 4096) (code (red 2 v) ^^^ x / 8 % 8) >>> (x / 64 % 64)).testBit 0 = …
    split_ifs at s ⊢; /-> h✝ : x < 64;  s : (plan D).Quiet 0 (L / D.G.n) (L, l)  ⊢ Nat.testBit 0 0 = (plan D).state m (L / S.G.n) ((plan D).pos (L, l) v) -/ exact (s.eq (Nat.zero_le _)).symm
    --> h✝ : ¬x < 64
    --> s : ((lines D).own (x / 64 / 64)).testBit (x / 64 % 64) = true ∧ (plan D).From (L / D.G.n) (L, l) (x / 64 / 64 / D.G.n) (x / 64 / 64, x / 64 % 64) (vec (x / 8))
    --> ⊢ (… >>> (x / 64 % 64)).testBit 0 = …
    obtain ⟨o, s⟩ := s
    --> o : ((lines D).own (x / 64 / 64)).testBit (x / 64 % 64) = true
    --> s : (plan D).From (L / D.G.n) (L, l) (x / 64 / 64 / D.G.n) (x / 64 / 64, x / 64 % 64) (vec (x / 8))
    have hi := s.1.trans hj
    --> hi : x / 64 / 64 / D.G.n < J'
    have c : code (red 2 v) ^^^ x / 8 % 8 = code (red 2 (vec (x / 8) + v)) := by
      rw [← (code_spec _).2.2 _ (by omega)]; congr 1; ext k
      --> k : Fin 3  ⊢ (red 2 (vec (x / 8 % 8)) + red 2 v) k = red 2 (vec (x / 8) + v) k
      simp only [red, Pi.add_apply, Int.cast_add, vec]; congr 3; /-> ⊢ x / 8 % 8 / 2 ^ ↑k % 2 = x / 8 / 2 ^ ↑k % 2 -/ fin_cases k <;> dsimp <;> omega
    refine .trans ?_ (s.eq (plan_ok V) fun _ => hm .. ▸ (ok _ hi).2 _).symm
    --> ⊢ … = ((plan D).out (x / 64 / 64 / D.G.n) m (vec (x / 8) + v)).1 (x / 64 / 64, x / 64 % 64)
    rw [c, ← x.div_div_eq_div_mul 64 64, e _ s.1 _ (code_spec _).1, Nat.testBit_shiftRight, add_zero]
    --> ⊢ (if x / 64 / 64 / S.G.n = 0 then r.1 (8 * (x / 64 / 64) + code (red 2 (vec (x / 8) + v))) else h (W.ends S 0 (x / 64 / 64) + code (red 2 (vec (x / 8) + v))) ^^^ S.ref (x / 64 / 64)).testBit (x / 64 % 64) = …
    split_ifs with z <;> dsimp only [S, lines_G] at hj z
    --> hj : L / D.G.n < J';  z : x / 64 / 64 / D.G.n = 0  ⊢ (r.1 …).testBit (x / 64 % 64) = …
    · erw [z, first]; /-> ⊢ … = (M₀ (ω.via (ltWeave (code (red 2 (vec (x / 8) + v))))) plane).1 (x / 64 / 64, x / 64 % 64) -/ exact (sample _).2 _ ((boxed V B J).job.1 z) _
    --> hj : L / D.G.n < J';  z : ¬x / 64 / 64 / D.G.n = 0
    --> ⊢ (… ^^^ S.ref (x / 64 / 64)).testBit (x / 64 % 64) = …
    rw [Nat.testBit_xor, (net_word (N hi z) (sound V _) F' (Nat.pos_of_ne_zero z) (N (hi.trans_le' (Nat.pos_of_ne_zero z)) one_ne_zero) hh (code_spec _).1 (ih _ s.1 hi _)).1 _ rfl
      (fun e => by simp [e] at o) _ (own_ok V o).2.1, Plan.out, hm, show M _ = _ from if_neg z]
    exact Bool.bne_self_right ..
  rw [← Real.pow_rpow_inv_natCast (x := _ * _) (n := 8) (by positivity) (by simp)]
  --> ⊢ ((… * ↑(Zone S 0 (cfg D 0 0)).ncard) ^ 8) ^ (↑8)⁻¹ ≤ …
  refine Real.rpow_le_rpow (by positivity) ?_ (by simp)
  --> ⊢ … ^ 8 ≤ ∏ g, (plan D).weight D.Z.jobs m (lift g)
  simp only [Plan.weight, ← abs_prod]
  --> ⊢ … ≤ |∏ x, ∏ j ∈ range D.Z.jobs, ((plan D).out j m (lift x)).2|
  grw [← le_abs_self, prod_comm, ← Nat.sub_add_cancel J, prod_range_succ', mul_pow, ← Real.exp_nat_mul, Nat.cast_ofNat, mul_div_cancel₀ _ (by simp), Real.exp_sum]
  --> ⊢ (∏ x ∈ range (J' - 1), Real.exp (ltWeight W h (x + 1))) * ↑(Zone S 0 (cfg D 0 0)).ncard ^ 8 ≤ (∏ k ∈ range (D.Z.jobs - Nat.succ 0), ∏ x, ((plan D).out (k + 1) m (lift x)).2) * ∏ x, ((plan D).out 0 m (lift x)).2
  simp only [first, sample, prod_const]
  --> ⊢ … ≤ … * ↑(Zone (lines D) 0 (cfg D 0 0)).ncard ^ #univ
  refine mul_le_mul_of_nonneg_right (prod_le_prod (fun _ _ => Real.exp_nonneg _) fun j l => ?_) (by simp)
  --> j : ℕ;  l : j ∈ range (J' - 1)
  --> ⊢ Real.exp (ltWeight W h (j + 1)) ≤ ∏ x, ((plan D).out (j + 1) m (lift x)).2
  replace l : j + 1 < J' := by simp at l; /-> l : j < J' - 1 -/ omega
  refine (net_weight (N l (by simp)) (sound V _) F' (by simp) (N (by omega) (by simp)) hh
    (X := fun γ => (plan D).view _ ((plan D).state m _) (vec γ)) fun γ k => by convert loads _ l (vec γ); clear * - k; decide +revert).trans_eq ?_
  --> ⊢ ∏ γ ∈ range 8, (net (lines D) W (j + 1) (ω.via (ltWeave γ)) ((plan D).view (j + 1) ((plan D).state m (j + 1)) (vec γ))).2 = …
  rw [show range 8 = univ.image code by decide, prod_image (Function.Injective.injOn (by decide))]
  --> ⊢ ∏ x, (net (lines D) W (j + 1) (ω.via (ltWeave (code x))) ((plan D).view (j + 1) ((plan D).state m (j + 1)) (vec (code x)))).2 = …
  simp only [code_spec, Plan.out, hm, red_lift]; /-> ⊢ ∏ x, (net (lines D) W (j + 1) (ω.via (ltWeave (code x))) ((plan D).view (j + 1) ((plan D).state m (j + 1)) (lift x))).2 = ∏ x, (M (j + 1) (ω.via (ltWeave (code x))) ((plan D).view (j + 1) ((plan D).state m (j + 1)) (lift x))).2 -/ rfl

end
end LT
open _root_.Src SP.LT

theorem ltest (F : Prob.Num.Facts) (F' : Fast.Tab.Facts) (p : ℕ) (D : Design) (t : ℝ) : ∃ A, Reads {i | p ≤ i.1} A ∧
    (∀ ω : Src, ltTest (Fast.rng ω.U ω.V) p D t = 1 → A ω) ∧ Pr A ≤ Real.exp (Ent (D.T.P ·) - t) := by
  obtain ⟨_, e⟩ | e := em (∃ ω : Src, ltTest (Fast.rng ω.U ω.V) p D t = 1)
  swap; /-> e : ¬∃ ω, ltTest (Fast.rng ω.U ω.V) p D t = 1 -/ exact ⟨_, .const False, not_exists.1 e, by simp [Pr, Real.exp_nonneg]⟩
  --> w✝ : Src;  e : ltTest (Fast.rng w✝.U w✝.V) p D t = 1
  have ok := (ite_ne_right_iff.1 (e.trans_ne one_ne_zero)).1
  have ⟨V, B, s, J, room, N⟩ := ok
  --> V : D.T.valid = 1;  B : D.B.valid (ltLines D.G (D.Z.jobs * D.G.n) (ltInfo D.T D.G D.Z)) = 1
  --> s : ltStuck D.B (ltLines D.G (D.Z.jobs * D.G.n) (ltInfo D.T D.G D.Z)) (ltClimb D.B (D.B.rows (ltLines D.G (D.Z.jobs * D.G.n) (ltInfo D.T D.G D.Z)))) = 0
  --> J : 0 < D.Z.jobs
  --> room : 8 * D.B.half * (D.B.couple + 1) ≤ (D.net (ltLines D.G (D.Z.jobs * D.G.n) (ltInfo D.T D.G D.Z))).tape 1
  --> N : ∀ j < D.Z.jobs - 1, (D.net (ltLines D.G (D.Z.jobs * D.G.n) (ltInfo D.T D.G D.Z))).valid (ltLines D.G (D.Z.jobs * D.G.n) (ltInfo D.T D.G D.Z)) (j + 1) = 1
  obtain ⟨f, rf, ef, hf⟩ := (boxed V B J).count F F'
  --> f : Src → ℝ;  rf : Reads Set.univ f;  ef : Ex f ≤ ↑(Zone (lines D) 0 (cfg D 0 0)).ncard
  --> hf : ∀ (ω : Src), Real.exp (ltCount (tape ω) D.B (D.B.rows (lines D))) ≤ f ω
  obtain ⟨g, ⟨rg, eg⟩, hg⟩ := walls_le F F' V B J s room N
  --> g : Src → ℝ
  --> rg : Reads {i | i.1 < (D.net (ltLines D.G (D.Z.jobs * D.G.n) (ltInfo D.T D.G D.Z))).tape D.Z.jobs / 8 * 64 + 64} g
  --> eg : Ex g ≤ Real.exp (Ent fun x => ↑(D.T.P ↑x))
  have Z := (Nat.cast_pos (α := ℝ)).2 ((Set.ncard_pos (boxed V B J).finite).2 ⟨_, zone_self (boxed V B J).ring⟩)
  --> Z : 0 < ↑(Zone (lines D) 0 (cfg D 0 0)).ncard
  obtain ⟨A, ⟨r, l⟩, a⟩ := rule_le (rf.map (· / Real.exp t)) (rg.map (· / _))
    (fun ω => ⟨Real.exp_nonneg _, (Real.exp_sub _ t).trans_le (div_le_div_of_nonneg_right (hf ω) t.exp_nonneg)⟩)
    (fun ω => And.symm ⟨(le_div_iff₀ Z).2 (hg ω), by positivity⟩) D.R p (D.B.n * (D.B.anneal + 1))
  --> A : Src → Prop;  r : Reads {i | p ≤ i.1} A
  --> l : Pr A ≤ (Ex fun ω => g ω / ↑(Zone (lines D) 0 (cfg D 0 0)).ncard) * Ex fun ω => f ω / Real.exp t
  refine ⟨A, r, fun ω e => a ω (.trans (.trans (by simp only [tape_eq]; rfl) (if_pos ok).symm) e), ?_⟩
  --> ⊢ Pr A ≤ Real.exp ((Ent fun x => ↑(D.T.P ↑x)) - t)
  simp only [div_eq_mul_inv, Ex_mul_const] at l
  --> l : Pr A ≤ Ex g * (↑(Zone (lines D) 0 (cfg D 0 0)).ncard)⁻¹ * (Ex f * (Real.exp t)⁻¹)
  have := Ex_nonneg fun ω => (Real.exp_nonneg _).trans (hf ω)
  --> this : 0 ≤ Ex f
  grw [l, eg, ef, Real.exp_sub]; field_simp; rfl

end SP

end

section -- Base.Dual



/-! The easy half of the Legendre duality between `Ent` and `Press`. -/

namespace SP
open Finset Filter
namespace LM
variable {p : R4} {h : Z4 → ℤ} {C : ℝ}

theorem Flat.surf {J} (H : Flat p C J) (hp : ∑ i, p i = 1) :
    ∃ h, IsSurf h ∧ (∀ x, x ∈ J ↔ h x < 0) ∧ ∀ x, |h x - dot p x| ≤ C + 1 := by
  have a (x) (k : ℤ) := H.2 (x - (k : Z4))
  --> a : ∀ (x : Z4) (k : ℤ), (x - ↑k ∈ J → dot p (x - ↑k) ≤ C) ∧ (x - ↑k ∉ J → -C ≤ dot p (x - ↑k))
  simp only [dot_sub, dot_int hp] at a
  --> a : ∀ (x : Z4) (k : ℤ), (x - ↑k ∈ J → dot p x - ↑k ≤ C) ∧ (x - ↑k ∉ J → -C ≤ dot p x - ↑k)
  choose h b c using fun x : Z4 => Int.exists_greatest_of_bdd (P := fun k => x - k ∉ J)
    ⟨⌊dot p x + C⌋, fun k e => Int.le_floor.2 (by linarith [(a x k).2 e])⟩
    ((exists_int_lt (dot p x - C)).imp fun k l e => by linarith [(a x k).1 e])
  --> h : Z4 → ℤ;  b : ∀ (x : Z4), x - ↑(h x) ∉ J;  c : ∀ (x : Z4) (z : ℤ), x - ↑z ∉ J → z ≤ h x
  refine ⟨h, isSurf_iff.2 fun x y k e => sub_le_iff_le_add.1 (c _ _ (mt (H.1 fun i => ?_) (b x))),
    fun x => ⟨fun e => not_le.1 fun l => b x (H.1 (fun i => by simpa) e), fun l => by_contra fun e => l.not_ge (c _ _ (by simpa))⟩, fun x => ?_⟩
  --> x y : Z4;  k : ℤ;  e : ∀ (i : Fin 4), x i ≤ y i + k;  i : Fin 4
  --> ⊢ (x - ↑(h x)) i ≤ (y - ↑(h x - k)) i
  · simp; /-> ⊢ x i ≤ y i - (h x - k) + h x -/ linarith [e i]
  --> x : Z4
  · have := (a x (h x + 1)).1 (not_imp_comm.1 (c _ _) (by simp))
    --> this : dot p x - ↑(h x + 1) ≤ C
    push_cast [abs_le] at this ⊢
    --> this : dot p x - (↑(h x) + 1) ≤ C  ⊢ -(C + 1) ≤ ↑(h x) - dot p x ∧ ↑(h x) - dot p x ≤ C + 1
    constructor <;> linarith [(a x _).2 (b x)]

theorem flat_energy (hp : ∑ i, p i = 1) (C m : ℝ) (i) : ∃ e : ℕ → ℝ, Tendsto (fun n => e n / n ^ 3) atTop (nhds (m * p i)) ∧
    ∀ n h, IsSurf h → (∀ x, |h x - dot p x| ≤ C) → ∑ x ∈ UM.box 0 n, m * (h (x + Pi.single i 1) - h x : ℝ) ≤ e n := by
  obtain ⟨D, hD⟩ := (UM.near (Pi.single i 1)).exists
  --> D : ℕ;  hD : ∀ (n : ℕ), ∀ x ∈ UM.box 0 n, x + UM.pr (Pi.single i 1) ∈ UM.box D n
  refine ⟨fun n => m * p i * n ^ 3 + 2 * (|m| * C) * #(UM.box D n \ UM.box 0 n), ?_, fun n h H b => ?_⟩
  --> ⊢ Tendsto (fun n => (fun n => m * p i * ↑n ^ 3 + 2 * (|m| * C) * ↑(#(UM.box D n \ UM.box 0 n))) n / ↑n ^ 3) atTop (nhds (m * p i))
  · have := ((UM.rim D).const_mul (2 * (|m| * C))).const_add (m * p i)
    --> this : Tendsto (fun x => m * p i + 2 * (|m| * C) * (↑(#(UM.box D x \ UM.box 0 x)) / ↑x ^ 3)) atTop (nhds (m * p i + 2 * (|m| * C) * 0))
    rw [mul_zero, add_zero] at this
    --> this : Tendsto (fun x => m * p i + 2 * (|m| * C) * (↑(#(UM.box D x \ UM.box 0 x)) / ↑x ^ 3)) atTop (nhds (m * p i))
    exact this.congr' ((eventually_gt_atTop 0).mono fun n hn => by field_simp)
  --> n : ℕ;  h : Z4 → ℤ;  H : IsSurf h;  b : ∀ (x : Z4), |↑(h x) - dot p x| ≤ C
  --> ⊢ … ≤ (fun n => m * p i * ↑n ^ 3 + 2 * (|m| * C) * ↑(#(UM.box D n \ UM.box 0 n))) n
  let f (x) := m * (h x - dot p x) + |m| * C
  have l (x) : |m * (h x - dot p x)| ≤ |m| * C := by grw [abs_mul, b]
  have h1 := sum_le_sum_of_subset_of_nonneg (f := f) (image_subset_iff.2 (hD n)) fun x _ _ => neg_le_iff_add_nonneg.1 (abs_le.1 (l x)).1
  --> h1 : ∑ i ∈ image (fun x => x + UM.pr (Pi.single i 1)) (UM.box 0 n), f i ≤ ∑ i ∈ UM.box D n, f i
  have h2 := sum_le_card_nsmul (UM.box D n \ UM.box 0 n) f _ fun x _ => add_le_add (abs_le.1 (l x)).2 le_rfl
  --> h2 : (UM.box D n \ UM.box 0 n).sum f ≤ #(UM.box D n \ UM.box 0 n) • (|m| * C + |m| * C)
  have e (x r : Z4) : f (x + UM.pr r) = m * (h (x + r) - h x) + f x - m * dot p r := by
    have : h (x + UM.pr r) = h (x + r) + -r 3 := by rw [← H.add_const]; congr 1; ext; simp [UM.pr]; /-> ⊢ x x✝ + (r x✝ - r 3) = x x✝ + r x✝ + -r 3 -/ ring
    simp only [f, this]; simp [show UM.pr r = r - r 3 from rfl, dot_int hp]; /-> ⊢ m * (↑(h (x + r)) + -↑(r 3) - (dot p x + (dot p r - ↑(r 3)))) + |m| * C = m * (↑(h (x + r)) - ↑(h x)) + (m * (↑(h x) - dot p x) + |m| * C) - m * dot p r -/ ring
  rw [sum_image (by simp), ← sum_sdiff (UM.box_sub D n)] at h1
  --> h1 : ∑ x ∈ UM.box 0 n, f (x + UM.pr (Pi.single i 1)) ≤ ∑ x ∈ UM.box D n \ UM.box 0 n, f x + ∑ x ∈ UM.box 0 n, f x
  simp [e, sum_add_distrib, UM.card_box] at h1 h2
  --> h1 : ∑ x ∈ UM.box 0 n, m * (↑(h (x + Pi.single i 1)) - ↑(h x)) + ∑ x ∈ UM.box 0 n, f x ≤ … + ↑n ^ 3 * (m * p i)
  --> h2 : (UM.box D n \ UM.box 0 n).sum f ≤ ↑(#(UM.box D n \ UM.box 0 n)) * (|m| * C) + ↑(#(UM.box D n \ UM.box 0 n)) * (|m| * C)
  linarith

theorem Good.le_Press {s} (H : Good p s) (hp : p ∈ stdSimplex ℝ _) (μ : R4) : s - ∑ i, μ i * p i ≤ Press μ := by
  obtain ⟨r, H⟩ := H.exists
  --> r : ℕ;  H : GoodAt p s r
  choose e he le using fun i => flat_energy hp.2 (r + 1 + 1) (μ i) i
  --> e : Fin 4 → ℕ → ℝ;  he : ∀ (i : Fin 4), Tendsto (fun n => e i n / ↑n ^ 3) atTop (nhds (μ i * p i))
  --> le : ∀ (i : Fin 4) (n : ℕ) (h : Z4 → ℤ), IsSurf h → (∀ (x : Z4), |↑(h x) - dot p x| ≤ ↑r + 1 + 1) → ∑ x ∈ UM.box 0 n, μ i * (↑(h (x + Pi.single i 1)) - ↑(h x)) ≤ e i n
  have t := tendsto_add_atTop_nat (4 * r + 1)
  --> t : Tendsto (fun a => a + (4 * r + 1)) atTop atTop
  have l := (((tendsto_natCast_div_add_atTop (4 * r + 1 : ℝ)).pow 3).const_mul s).sub (tendsto_finsetSum univ fun i _ => (he i).comp t)
  --> l : Tendsto (fun x => s * (↑x / (↑x + (4 * ↑r + 1))) ^ 3 - ∑ c, ((fun n => e c n / ↑n ^ 3) ∘ fun a => a + (4 * r + 1)) x) atTop (nhds (s * 1 ^ 3 - ∑ c, μ c * p c))
  rw [one_pow, mul_one] at l
  --> l : Tendsto … atTop (nhds (s - ∑ c, μ c * p c))
  refine le_of_tendsto_of_tendsto' l ((UM.tendsto_Fr μ).comp t) fun n => ?_
  --> n : ℕ
  --> ⊢ s * (↑n / (↑n + (4 * ↑r + 1))) ^ 3 - ∑ c, ((fun n => e c n / ↑n ^ 3) ∘ fun a => a + (4 * r + 1)) n ≤ ((fun n => UM.Fr (UM.box 0 n) μ) ∘ fun a => a + (4 * r + 1)) n
  let o : Z4 := fun i => if i = 3 then 0 else 2 * r + 1
  let In (z : Z4) := ∀ i ≠ 3, 0 < z i - z 3 ∧ z i - z 3 ≤ n + 4 * r
  obtain ⟨F, hc, hF⟩ := H {x | dot p x < 0} {z | In z ∧ |dot p z| ≤ r + 1} ((Cube n).image (· + o)) (dot p)
    (forall_mem_image.2 fun x hx => forall_mem_image.2 fun y hy k e => distinct_cube le_rfl x hx y hy k fun i => by
      --> he : ∀ (i : Fin 4), Tendsto (fun n => e✝ i n / ↑n ^ 3) atTop (nhds (μ i * p i))
      --> le : ∀ (i : Fin 4) (n : ℕ) (h : Z4 → ℤ), IsSurf h → … → … ≤ e✝ i n
      --> l : Tendsto (fun x => s * (↑x / (↑x + (4 * ↑r + 1))) ^ 3 - ∑ c, ((fun n => e✝ c n / ↑n ^ 3) ∘ fun a => a + (4 * r + 1)) x) atTop (nhds (s - ∑ c, μ c * p c))
      --> x : Z4;  hx : x ∈ Cube n;  y : Z4;  hy : y ∈ Cube n;  k : ℤ
      --> e : ∀ (i : Fin 4), (y + o) i = (x + o) i + k;  i : Fin 4  ⊢ y i = x i + k
      have := e i; dsimp only [Pi.add_apply] at this; /-> this : y i + o i = x i + o i + k -/ omega)
    (forall_mem_image.2 fun x hx y hy => ⟨⟨fun i hi => by
      --> x : Z4;  hx : x ∈ Cube n;  y : Z4;  hy : y ∈ Small r;  i : Fin 4;  hi : i ≠ 3
      --> ⊢ 0 < (x + o - ↑⌊dot p (x + o)⌋ + y) i - (x + o - ↑⌊dot p (x + o)⌋ + y) 3 ∧ (x + o - ↑⌊dot p (x + o)⌋ + y) i - (x + o - ↑⌊dot p (x + o)⌋ + y) 3 ≤ ↑n + 4 * ↑r
      have a := And.intro (And.intro (mem_cube hx i) (mem_cube hx 3)) (And.intro (abs_le.1 (hy i)) (abs_le.1 (hy 3)))
      --> a : ((0 ≤ x i ∧ x i < if i = 3 then 1 else ↑n) ∧ 0 ≤ x 3 ∧ x 3 < if 3 = 3 then 1 else ↑n) ∧ (-↑r ≤ y i ∧ y i ≤ ↑r) ∧ -↑r ≤ y 3 ∧ y 3 ≤ ↑r
      fin_cases i <;> simp [o] at a hi ⊢ <;> omega, by
      --> x : Z4;  hx : x ∈ Cube n;  y : Z4;  hy : y ∈ Small r
      --> ⊢ |dot p (x + o - ↑⌊dot p (x + o)⌋ + y)| ≤ ↑r + 1
      generalize x + o = x
      --> hx : x✝ ∈ Cube n  ⊢ |dot p (x - ↑⌊dot p x⌋ + y)| ≤ ↑r + 1
      rw [dot_add, dot_sub, dot_int hp.2, abs_le]
      --> ⊢ -(↑r + 1) ≤ dot p x - ↑⌊dot p x⌋ + dot p y ∧ dot p x - ↑⌊dot p x⌋ + dot p y ≤ ↑r + 1
      constructor <;> linarith only [Int.floor_le (dot p x), Int.lt_floor_add_one (dot p x), abs_le.1 (abs_dot_le hp hy)]⟩,
      by simp [dot_int hp.2]⟩) {x | dot p x < 0} (fun x y h => (dot_mono hp.1 h).trans_lt) (by simp)
  --> F : Finset (Set Z4);  hc : Real.exp (s * ↑(#(image (fun x => x + o) (Cube n)))) ≤ ↑(#F)
  --> hF : ∀ K ∈ F, IsLowerSet K ∧ ∀ x ∉ {z | In z ∧ |dot p z| ≤ ↑r + 1}, x ∈ K ↔ x ∈ {x | dot p x < 0}
  choose! h a b c using fun J hJ => Flat.surf (p := p) (C := r + 1) ⟨(hF J hJ).1, fun x => by
    --> J : Set Z4;  hJ : J ∈ F;  x : Z4  ⊢ (x ∈ J → dot p x ≤ ↑r + 1) ∧ (x ∉ J → -(↑r + 1) ≤ dot p x)
    have a : ¬ |dot p x| ≤ r + 1 → (x ∈ J ↔ dot p x < 0) := fun e => (hF J hJ).2 x (e ·.2)
    have := r.cast_nonneg (α := ℝ); clear * - a this; grind⟩ hp.2
  --> h : Set Z4 → Z4 → ℤ;  a : ∀ J ∈ F, IsSurf (h J);  b : ∀ J ∈ F, ∀ (x : Z4), x ∈ J ↔ h J x < 0
  --> c : ∀ J ∈ F, ∀ (x : Z4), |↑(h J x) - dot p x| ≤ ↑r + 1 + 1
  classical
  have : Real.exp (s * n ^ 3 + -∑ i, e i (n + (4 * r + 1))) ≤ Zfree μ (UM.box 0 (n + (4 * r + 1))) := by
    rw [card_image_of_injective _ (add_left_injective _), card_cube, Nat.cast_pow] at hc
    --> hc : Real.exp (s * ↑n ^ 3) ≤ ↑(#F)
    grw [Real.exp_add, hc, Zfree, ← sum_le_sum_of_subset_of_nonneg (t := Pat _) (s := F.image fun J (x : UM.box 0 _) => tiles (h J) x)
      (image_subset_iff.2 fun J hJ => mem_Pat.2 ⟨_, a J hJ, fun _ => rfl⟩) fun _ _ _ => Real.exp_nonneg _, sum_image, ← nsmul_eq_mul]
    --> ⊢ #F • Real.exp (-∑ i, e i (n + (4 * r + 1))) ≤ ∑ x ∈ F, Real.exp (-∑ x_1, ∑ i ∈ (fun x_2 => tiles (h x) ↑x_2) x_1, μ i)
    · refine card_nsmul_le_sum _ _ _ fun J hJ => Real.exp_le_exp.2 (neg_le_neg ?_)
      --> J : Set Z4;  hJ : J ∈ F  ⊢ ∑ x, ∑ i ∈ (fun x => tiles (h J) ↑x) x, μ i ≤ ∑ i, e i (n + (4 * r + 1))
      simp only [(a J hJ).sum_tiles]
      --> ⊢ ∑ x, ∑ i, μ i * (↑(h J (↑x + Pi.single i 1)) - ↑(h J ↑x)) ≤ ∑ i, e i (n + (4 * r + 1))
      exact sum_comm.trans_le (sum_le_sum fun i _ => by grw [← le i _ _ (a J hJ) (c J hJ), ← sum_coe_sort (UM.box _ _)])
    --> ⊢ Set.InjOn (fun J x => tiles (h J) ↑x) ↑F
    intro J hJ K hK e
    --> he : ∀ (i : Fin 4), Tendsto (fun n => e✝ i n / ↑n ^ 3) atTop (nhds (μ i * p i))
    --> le : ∀ (i : Fin 4) (n : ℕ) (h : Z4 → ℤ), IsSurf h → … → … ≤ e✝ i n
    --> l : Tendsto (fun x => s * (↑x / (↑x + (4 * ↑r + 1))) ^ 3 - ∑ c, ((fun n => e✝ c n / ↑n ^ 3) ∘ fun a => a + (4 * r + 1)) x) atTop (nhds (s - ∑ c, μ c * p c))
    --> J : Set Z4;  hJ : J ∈ ↑F;  K : Set Z4;  hK : K ∈ ↑F
    --> e : (fun J x => tiles (h J) ↑x) J = (fun J x => tiles (h J) ↑x) K  ⊢ J = K
    have out (x) (o : ¬ In x) : h J x = h K x := by
      have (k : ℤ) := (hF J hJ).2 (x · + k) (by simp [In] at o ⊢; grind) |>.trans ((hF K hK).2 _ (by simp [In] at o ⊢; grind)).symm
      --> this : ∀ (k : ℤ), (fun x_1 => x x_1 + k) ∈ J ↔ (fun x_1 => x x_1 + k) ∈ K
      simp only [b J hJ, b K hK, (a J hJ).add_const, (a K hK).add_const] at this
      --> this : ∀ (k : ℤ), h J x + k < 0 ↔ h K x + k < 0
      have := And.intro (this (-h J x)) (this (-h K x)); /-> this : (h J x + -h J x < 0 ↔ h K x + -h J x < 0) ∧ (h J x + -h K x < 0 ↔ h K x + -h K x < 0) -/ omega
    suffices ∀ (k : ℕ) (x : Z4), x 0 - x 3 ≤ k → h J x = h K x from
      Set.ext fun x => by rw [b J hJ, b K hK, this _ x (Int.self_le_toNat _)]
    intro k
    --> k : ℕ  ⊢ ∀ (x : Z4), x 0 - x 3 ≤ ↑k → h J x = h K x
    induction k with (refine fun x l => not_not.1 fun ne => ne (out x fun o => ne ?_); simp [In, Fin.forall_fin_succ] at o)
    --> x : Z4;  l : x 0 - x 3 ≤ ↑0;  ne : ¬h J x = h K x
    --> o : (x 3 < x 0 ∧ x 0 ≤ ↑n + 4 * ↑r + x 3) ∧ (x 3 < x 1 ∧ x 1 ≤ ↑n + 4 * ↑r + x 3) ∧ x 3 < x 2 ∧ x 2 ≤ ↑n + 4 * ↑r + x 3
    | zero => omega
    | succ k ih =>
      --> ih : ∀ (x : Z4), x 0 - x 3 ≤ ↑k → h J x = h K x;  x : Z4;  l : x 0 - x 3 ≤ ↑(k + 1)
      --> ne : ¬h J x = h K x
      --> o : (x 3 < x 0 ∧ x 0 ≤ ↑n + 4 * ↑r + x 3) ∧ (x 3 < x 1 ∧ x 1 ≤ ↑n + 4 * ↑r + x 3) ∧ x 3 < x 2 ∧ x 2 ≤ ↑n + 4 * ↑r + x 3
      have := congrFun e ⟨UM.pr x - Pi.single 0 1, by simp [UM.mem_box, UM.pr]; /-> ⊢ 1 ≤ x 0 - x 3 ∧ x 3 ≤ x 1 ∧ x 3 ≤ x 2 ∧ x 0 ≤ ↑n + (4 * ↑r + 1) + x 3 ∧ x 1 - x 3 < ↑n + (4 * ↑r + 1) ∧ x 2 - x 3 < ↑n + (4 * ↑r + 1) -/ omega⟩
      --> this : (fun J x => tiles (h J) ↑x) J ⟨UM.pr x - Pi.single 0 1, ⋯⟩ = (fun J x => tiles (h J) ↑x) K ⟨UM.pr x - Pi.single 0 1, ⋯⟩
      rw [show x = fun i => (UM.pr x - Pi.single 0 1 + Pi.single 0 1 : Z4) i + x 3 by simp [UM.pr],
        (a J hJ).add_const, (a K hK).add_const, (a J hJ).step, (a K hK).step, ih _ (by simp [UM.pr]; /-> ⊢ x 0 ≤ ↑k + 1 + x 3 -/ omega)]
      --> ⊢ (h K (UM.pr x - Pi.single 0 1) + if 0 ∈ tiles (h J) (UM.pr x - Pi.single 0 1) then 1 else 0) + x 3 = (h K (UM.pr x - Pi.single 0 1) + if 0 ∈ tiles (h K) (UM.pr x - Pi.single 0 1) then 1 else 0) + x 3
      simp only [] at this; /-> this : tiles (h J) (UM.pr x - Pi.single 0 1) = tiles (h K) (UM.pr x - Pi.single 0 1) -/ rw [this]
  dsimp only [Function.comp, UM.Fr]
  --> ⊢ s * (↑n / (↑n + (4 * ↑r + 1))) ^ 3 - ∑ c, e c (n + (4 * r + 1)) / ↑(n + (4 * r + 1)) ^ 3 ≤ Real.log (Zfree μ (UM.box 0 (n + (4 * r + 1)))) / ↑(#(UM.box 0 (n + (4 * r + 1))))
  grw [← this, Real.log_exp, UM.card_box, ← sum_div]
  --> ⊢ s * (↑n / (↑n + (4 * ↑r + 1))) ^ 3 - (∑ i, e i (n + (4 * r + 1))) / ↑(n + (4 * r + 1)) ^ 3 ≤ (s * ↑n ^ 3 + -∑ i, e i (n + (4 * r + 1))) / ↑((n + (4 * r + 1) + 2 * 0) ^ 3)
  apply le_of_eq; push_cast; field_simp; /-> ⊢ (s * ↑n ^ 3 - ∑ i, e i (n + (4 * r + 1))) * (↑n + (4 * ↑r + 1) + 0) ^ 3 = (↑n + (4 * ↑r + 1)) ^ 3 * … -/ ring

end LM

theorem Ent_le_Press {p : R4} (hp : 0 ≤ p) (h1 : ∑ i, p i = 1) (μ : R4) : Ent p - ∑ i, μ i * p i ≤ Press μ := by
  rw [LM.Ent_eq h1, sub_le_iff_le_add]
  --> ⊢ LM.ent p ≤ Press μ + ∑ i, μ i * p i
  exact csSup_le ⟨0, LM.zero_rate⟩ fun s h => sub_le_iff_le_add.1 (h.2.2.le_Press ⟨hp, h1⟩ μ)

end SP

end

section -- Cusp.Main






namespace SP.Cusp
open Finset _root_.Src Numerics Real

/-- The passing of `f` implies an ideal event whose probability has the property `Q`. -/
def Ideal (f : Rng → ℕ) (Q : ℝ → Prop) : Prop := ∃ A : Src → Prop, Reads .univ A ∧ (∀ ω : Src, f (Fast.rng ω.U ω.V) = 1 → A ω) ∧ Q (Pr A)

theorem Ideal.mono {f} {Q R : ℝ → Prop} (h : Ideal f Q) (H : ∀ A, Q (Pr A) → R (Pr A)) : Ideal f R := h.imp fun _ h => ⟨h.1, h.2.1, H _ h.2.2⟩

theorem ideal_const (n) : Ideal (fun _ => n) (· = 0 ∨ n = 1) :=
  ⟨fun _ => n = 1, ⟨∅, by simp⟩, by simp, by by_cases h : n = 1 <;> simp [h, Pr, ind]⟩

theorem ideal_zero (J X) : Ideal (fun _ => 0) (Tested J X) := (ideal_const 0).mono (by simp +contextual [Tested, exp_nonneg])

/-- Likewise for passing either of two independent stages. -/
def Either (f : Rng → ℕ → ℕ) (Q : ℝ → Prop) : Prop := Ideal (f · 0) fun p => Ideal (f · 1) fun q => Q (1 - (1 - p) * (1 - q))

def half (e : ℕ) (ω : Src) : Src := fun i => ω (i.1, if i.2 < 320 then i.2 + 320 * e else 2 * i.2 + e)

theorem half_eq (e ω) : Fast.rng (half e ω).U (half e ω).V = Fast.rng (ω.word · (0 + 5 * e)) fun p j => ω.word p (j % 4 + 1 + 5 * e) := by
  refine congrArg₂ _ (funext fun p => ?_) (funext₂ fun p j => ?_)
  --> p : ℕ  ⊢ (half e ω).U p = ω.word p (0 + 5 * e)
  all_goals
    refine Src.word_eq (ω.word_lt ..) fun k h => ?_
    simp only [ω.testBit_word, h, half, decide_true, Bool.true_and]
    rw [if_pos (by omega)]; congr 2; omega

theorem Either.event (F : Prob.Num.Facts) {f Q} (h : Either f Q) : ∃ A : Src → Prop, Reads .univ A ∧ Q (Pr A) ∧ ∀ {d K n t l} {ω : Src}, ω.U = rU d K t l → ω.V = rV d K t →
    Second d K t ω → ∀ e < 2, f (source (pool d K n) d (K + 15 * e * K) (t + 15 * e * K) ((1 - e) * l)) e = 1 → A ω := by
  obtain ⟨A, r, a, B, s, b, q⟩ := h
  --> A : Src → Prop;  r : Reads Set.univ A;  a : ∀ (ω : Src), (fun x => f x 0) (Fast.rng ω.U ω.V) = 1 → A ω
  --> B : Src → Prop;  s : Reads Set.univ B;  b : ∀ (ω : Src), (fun x => f x 1) (Fast.rng ω.U ω.V) = 1 → B ω
  --> q : Q (1 - (1 - Pr A) * (1 - Pr B))
  have R {A : Src → Prop} (r : Reads .univ A) e (h : e < 2) : Reads {i | e = if i.2 < 640 then i.2 / 320 else i.2 % 2} fun ω => ¬A (half e ω) :=
    (r.map Not).subst _ fun i _ => .bit (by clear * - h; /-> e : ℕ;  h : e < 2;  i : ℕ × ℕ  ⊢ (i.1, if i.2 < 320 then i.2 + 320 * e else 2 * i.2 + e) ∈ {i | e = if i.2 < 640 then i.2 / 320 else i.2 % 2} -/ grind)
  have N {S} {A : Src → Prop} (r : Reads S A) : Pr (¬A ·) = 1 - Pr A := by
    rw [← Ex_const 1, Pr, Pr, ← Ex_sub (S := ∅) (.const _) (r.map _)]; congr 1; ext ω; /-> ω : Src  ⊢ (ind ¬A ω) = 1 - ind (A ω) -/ by_cases h : A ω <;> simp [h]
  have P {A : Src → Prop} (r : Reads .univ A) e (h : e < 2) : Pr (fun ω => ¬A (half e ω)) = 1 - Pr A :=
    (Ex_comp (r.map (ind ¬·)) fun i _ j _ => by clear * - h; grind).trans (N r)
  have c := (R r 0 two_pos).univ.map₂ (R s 1 one_lt_two).univ And
  --> c : Reads Set.univ fun ω => ¬A (half 0 ω) ∧ ¬B (half 1 ω)
  refine ⟨_, c.map Not, ?_, fun {d K n t l ω} U V W e h x y => ?_⟩
  --> ⊢ Q (Pr fun ω => ¬(¬A (half 0 ω) ∧ ¬B (half 1 ω)))
  · rwa [N c, Pr_and (R r 0 two_pos) (R s 1 one_lt_two) (fun _ a b => zero_ne_one (a.trans b.symm)), P r 0 two_pos, P s 1 one_lt_two]
  --> d : Chance.Draw;  K n t l : ℕ;  ω : Src;  U : ω.U = rU d K t l;  V : ω.V = rV d K t
  --> W : Second d K t ω;  e : ℕ;  h : e < 2
  --> x : f (source (pool d K n) d (K + 15 * e * K) (t + 15 * e * K) ((1 - e) * l)) e = 1
  --> y : ¬A (half 0 ω) ∧ ¬B (half 1 ω)  ⊢ False
  interval_cases e
  --> h : 0 < 2;  x : f (source (pool d K n) d (K + 15 * 0 * K) (t + 15 * 0 * K) ((1 - 0) * l)) 0 = 1
  · refine y.1 (a _ ?_)
    --> ⊢ (fun x => f x 0) (Fast.rng (half 0 ω).U (half 0 ω).V) = 1
    simp [Fast.source_eq F, ← U, ← V] at x
    --> x : f (Fast.rng ω.U ω.V) 0 = 1
    rwa [half_eq]
  --> h : 1 < 2;  x : f (source (pool d K n) d (K + 15 * 1 * K) (t + 15 * 1 * K) ((1 - 1) * l)) 1 = 1
  have this X K t : source X d K t 0 = Fast.rng (rU d K t 0) (rV d K t) := by rw [← Fast.source_eq F d K 0]; /-> ⊢ source X d K t 0 = source (pool d K 0) d K t 0 -/ simp [source, below]
  refine y.2 (b _ ?_)
  --> ⊢ (fun x => f x 1) (Fast.rng (half 1 ω).U (half 1 ω).V) = 1
  rw [Nat.sub_self, zero_mul, this] at x
  --> x : f (Fast.rng (rU d (K + 15 * 1 * K) (t + 15 * 1 * K) 0) (rV d (K + 15 * 1 * K) (t + 15 * 1 * K))) 1 = 1
  simp (disch := omega) only [half_eq, mul_one, W _ _]
  --> ⊢ f (Fast.rng (fun x => rWord d (K + 15 * K) (t + 15 * K) 0 x) fun p j => rWord d (K + 15 * K) (t + 15 * K) (j % 4 + 1) p) 1 = 1
  exact x

theorem handicap {p q x d k : ℝ} (q0 : 0 ≤ q) (q1 : q ≤ 1) (d0 : 0 < d) (k1 : 1 < k) (a : p ≤ exp (x - d)) (b : q ≤ exp (k * x - cuHandicap 1 d k)) :
    1 - (1 - p) * (1 - q) ≤ exp x := by
  have k0 : 0 < 1 - 1 / k := by bound
  have e : 0 < 1 - exp (-d) := by simpa
  have : 1 - exp (x - d) ≤ exp ((1 - k) * (x - d - log (1 - 1 / k))) / k := by
    have := add_one_le_exp (x - d - log (1 - 1 / k))
    --> this : x - d - log (1 - 1 / k) + 1 ≤ rexp (x - d - log (1 - 1 / k))
    rw [exp_sub, exp_log k0, le_div_iff₀ k0] at this
    --> this : (x - d - log (1 - 1 / k) + 1) * (1 - 1 / k) ≤ rexp (x - d)
    grw [← this, ← add_one_le_exp]; field_simp; /-> ⊢ k - (k - 1) * (x - d - log ((k - 1) / k) + 1) ≤ (x - d - log ((k - 1) / k)) * (1 - k) + 1 -/ linarith
  grw [a, show 1 - (1 - exp (x - d)) * (1 - q) = exp (x - d) + (1 - exp (x - d)) * q by ring, this, b, div_mul_eq_mul_div, ← exp_add,
    show _ + (k * x - _) = x + log (k * (1 - exp (-d))) by simp [cuHandicap]; ring, exp_add, exp_log (by positivity), exp_sub, exp_neg]
  --> ⊢ rexp x / rexp d + rexp x * (k * (1 - (rexp d)⁻¹)) / k ≤ rexp x
  · field_simp; /-> ⊢ 1 + (rexp d - 1) ≤ rexp d -/ simp
  --> ⊢ 0 ≤ 1 - q
  · simpa

seal cuTiles cuArea in
theorem tested_lower {J X n} (hn : cuLattice J = n) (s : X.side ≠ 0) (h : ¬ (X.N = 0 ∨ X.w = 0)) (e : X.N ≤ cuArea n ∧ (cuTiles n 0 + cuTiles n 1) * X.w = X.v * cuArea n) {A}
    (H : Pr A ≤ exp (Ent (cuTiles n ·) - (X.t + cuShift n X.x1 X.x3) * cuArea n)) : Tested J X (Pr A) := by
  obtain ⟨N0, w0⟩ : cuArea n ≠ 0 ∧ X.w ≠ 0 := by omega
  have {z} (H : Pr A ≤ exp (z * cuArea n)) : Pr A ≤ exp (z * X.N) := (le_total z 0).elim
    (fun z => H.trans (exp_le_exp.2 (mul_le_mul_of_nonpos_left (mod_cast e.1) z))) fun _ => Pr_le_one.trans (one_le_exp (by positivity))
  rw [Tested, if_neg s, hn]
  --> ⊢ ∀ (x y : ℕ) (ν : ℝ), Pr A ≤ rexp ((Press (fld (↑x / 2 ^ 26) (↑y / 2 ^ 26) ν) + ν * (↑X.v / ↑X.w) + cuShift n x y - cuShift n X.x1 X.x3 - X.t) * ↑X.N)
  refine fun x y ν => this (H.trans (exp_le_exp.2 ?_))
  --> x y : ℕ;  ν : ℝ
  --> ⊢ (Ent fun x => ↑(cuTiles n ↑x)) - (X.t + cuShift n X.x1 X.x3) * ↑(cuArea n) ≤ … * ↑(cuArea n)
  grw [← Ent_le_Press (p := (cuArea n : ℝ)⁻¹ • fun i : Fin 4 => (cuTiles n i : ℝ)) (fun _ => by simp; /-> x✝ : Fin 4  ⊢ 0 ≤ (↑(cuArea n))⁻¹ * ↑(cuTiles n ↑x✝) -/ positivity)
    (by simp only [Pi.smul_apply, ← smul_sum, ← Nat.cast_sum, ← sum_range, ← Src.cuArea.eq_1]; simp [N0]), Ent_smul,
    show (X.v / X.w : ℝ) = (cuTiles n 0 + cuTiles n 1) / cuArea n by rw [div_eq_div_iff] <;> norm_cast; /-> ⊢ X.v * cuArea n = (cuTiles n 0 + cuTiles n 1) * X.w -/ exact e.2.symm]
  --> ⊢ … ≤ (((↑(cuArea n))⁻¹ * Ent fun i => ↑(cuTiles n ↑i)) - ∑ i, fld (↑x / 2 ^ 26) (↑y / 2 ^ 26) ν i * ((↑(cuArea n))⁻¹ • fun i => ↑(cuTiles n ↑i)) i + ν * ((↑(cuTiles n 0) + ↑(cuTiles n 1)) / ↑(cuArea n)) + cuShift n x y - cuShift n X.x1 X.x3 - X.t) * ↑(cuArea n)
  simp [Fin.sum_univ_four, fld, cuShift]
  field_simp; linarith

variable (F : Prob.Num.Facts) (F' : Fast.Tab.Facts) (E : Est.Score.Facts)
include F F' E

theorem ideal_upper (J e) {X : CuClaim} (s : X.side = 0) : Ideal (cuTry · J e X) fun p => p = 0 ∨ 0 < X.N ∧ X.N = cuVolume J 0 ∧ (e = 0 ∨ 0 < cuSpec J 10 ∧ X.N < cuVolume J e) ∧
    ∀ c, LeLeg (X.x1 / 2 ^ 26) (X.x3 / 2 ^ 26) (X.v / X.w) c → p ≤ exp ((X.t - c) * cuVolume J e - cuHandicap e (cuSpec J 10 / 1024) (cuVolume J e / X.N)) := by
  simp only [cuTry, s, if_true]
  split_ifs with h g
  --> h : X.N = 0 ∨ X.w = 0  ⊢ Ideal (fun x => 0) …
  any_goals with_reducible exact (ideal_const 0).mono fun _ h => .inl (by simpa using h)
  --> h : ¬(X.N = 0 ∨ X.w = 0)
  --> g : X.N = cuVolume J 0 ∧ (e = 0 ∨ 0 < cuSpec J 10 ∧ X.N < cuVolume J e) ∧ (cuTorus J e).v * X.w = X.v * (cuTorus J e).w
  --> ⊢ Ideal (fun x => utTest x (cuTorus J e) X.x1 X.x3 (X.t - … / ↑(cuVolume J e)) (cuTuning J e (cuTorus J e))) fun p => p = 0 ∨ 0 < X.N ∧ X.N = cuVolume J 0 ∧ (e = 0 ∨ 0 < cuSpec J 10 ∧ X.N < cuVolume J e) ∧ ∀ (c : ℝ), LeLeg (↑X.x1 / 2 ^ 26) (↑X.x3 / 2 ^ 26) (↑X.v / ↑X.w) c → p ≤ rexp ((X.t - c) * ↑(cuVolume J e) - cuHandicap e (↑(cuSpec J 10) / 1024) (↑(cuVolume J e) / ↑X.N))
  have N := Src.cuVolume.eq_1 J e
  --> N : cuVolume J e = 8 * (cuTorus J e).L1 * (cuTorus J e).L2 * (cuTorus J e).w
  have N0 : cuVolume J e ≠ 0 := by obtain ⟨_, rfl | _, -⟩ := g <;> omega
  generalize cuTorus J e = T at *
  --> T : Torus
  --> g : X.N = cuVolume J 0 ∧ (e = 0 ∨ 0 < cuSpec J 10 ∧ X.N < cuVolume J e) ∧ T.v * X.w = X.v * T.w
  --> N : cuVolume J e = 8 * T.L1 * T.L2 * T.w
  --> ⊢ Ideal (fun x => utTest x T X.x1 X.x3 … (cuTuning J e T)) …
  refine (utest F F' E T ..).imp fun A ⟨r, a, H⟩ => ⟨r, a, .inr ⟨by omega, g.1, g.2.1, fun c l => ?_⟩⟩
  --> A : Src → Prop
  --> x✝ : Reads Set.univ A ∧ (∀ (ω : Src), utTest (Fast.rng ω.U ω.V) T X.x1 X.x3 (X.t - cuHandicap e (↑(cuSpec J 10) / 1024) (↑(cuVolume J e) / ↑X.N) / ↑(cuVolume J e)) (cuTuning J e T) = 1 → A ω) ∧ ∀ (c : ℝ), LeLeg (↑X.x1 / 2 ^ 26) (↑X.x3 / 2 ^ 26) (↑T.v / ↑T.w) c → Pr A ≤ rexp ((X.t - cuHandicap e (↑(cuSpec J 10) / 1024) (↑(cuVolume J e) / ↑X.N) / ↑(cuVolume J e) - c) * (8 * ↑T.L1 * ↑T.L2 * ↑T.w))
  --> r : Reads Set.univ A
  --> a : ∀ (ω : Src), utTest (Fast.rng ω.U ω.V) T X.x1 X.x3 (X.t - cuHandicap e (↑(cuSpec J 10) / 1024) (↑(cuVolume J e) / ↑X.N) / ↑(cuVolume J e)) (cuTuning J e T) = 1 → A ω
  --> H : ∀ (c : ℝ), LeLeg (↑X.x1 / 2 ^ 26) (↑X.x3 / 2 ^ 26) (↑T.v / ↑T.w) c → Pr A ≤ rexp ((X.t - cuHandicap e (↑(cuSpec J 10) / 1024) (↑(cuVolume J e) / ↑X.N) / ↑(cuVolume J e) - c) * (8 * ↑T.L1 * ↑T.L2 * ↑T.w))
  --> c : ℝ;  l : LeLeg (↑X.x1 / 2 ^ 26) (↑X.x3 / 2 ^ 26) (↑X.v / ↑X.w) c
  --> ⊢ Pr A ≤ rexp ((X.t - c) * ↑(cuVolume J e) - cuHandicap e (↑(cuSpec J 10) / 1024) (↑(cuVolume J e) / ↑X.N))
  have : T.w ≠ 0 := right_ne_zero_of_mul (N ▸ N0)
  rw [show (X.v / X.w : ℝ) = T.v / T.w by rw [div_eq_div_iff] <;> norm_cast <;> omega] at l
  --> l : LeLeg (↑X.x1 / 2 ^ 26) (↑X.x3 / 2 ^ 26) (↑T.v / ↑T.w) c
  grw [H c l, show (8 * T.L1 * T.L2 * T.w : ℝ) = cuVolume J e from mod_cast N.symm]; field_simp; ring_nf; /-> ⊢ rexp (X.t * ↑(cuVolume J e) - ↑(cuVolume J e) * c - cuHandicap e (↑(cuSpec J 10) * (1 / 1024)) (↑(cuVolume J e) * (↑X.N)⁻¹)) ≤ rexp (X.t * ↑(cuVolume J e) - ↑(cuVolume J e) * c - cuHandicap e (↑(cuSpec J 10) * (1 / 1024)) (↑(cuVolume J e) * (↑X.N)⁻¹)) -/ rfl

theorem ideal_lower (J) {X : CuClaim} (s : X.side ≠ 0) : Ideal (cuTry · J 0 X) (Tested J X) := by
  simp only [cuTry, s, if_true, if_false]
  --> ⊢ Ideal (fun x => if X.N = 0 ∨ X.w = 0 then 0 else if (∀ i < 4, (cuDesign J (cuLattice J)).T.P i = cuTiles (cuLattice J) i) ∧ X.N ≤ cuArea (cuLattice J) ∧ (cuTiles (cuLattice J) 0 + cuTiles (cuLattice J) 1) * X.w = X.v * cuArea (cuLattice J) then ltTest x 0 (cuDesign J (cuLattice J)) ((X.t + cuShift (cuLattice J) X.x1 X.x3) * ↑(cuArea (cuLattice J))) else 0) (Tested J X)
  split_ifs with h e
  --> h : X.N = 0 ∨ X.w = 0  ⊢ Ideal (fun x => 0) (Tested J X)
  any_goals with_reducible exact ideal_zero J X
  --> h : ¬(X.N = 0 ∨ X.w = 0)
  --> e : (∀ i < 4, (cuDesign J (cuLattice J)).T.P i = cuTiles (cuLattice J) i) ∧ X.N ≤ cuArea (cuLattice J) ∧ (cuTiles (cuLattice J) 0 + cuTiles (cuLattice J) 1) * X.w = X.v * cuArea (cuLattice J)
  --> ⊢ Ideal (fun x => …) (Tested J X)
  · obtain ⟨A, r, a, H⟩ := ltest F F' 0 (cuDesign J (cuLattice J)) ((X.t + cuShift (cuLattice J) X.x1 X.x3) * cuArea (cuLattice J))
    --> A : Src → Prop;  r : Reads {i | 0 ≤ i.1} A
    --> a : ∀ (ω : Src), ltTest (Fast.rng ω.U ω.V) 0 (cuDesign J (cuLattice J)) ((X.t + cuShift (cuLattice J) X.x1 X.x3) * ↑(cuArea (cuLattice J))) = 1 → A ω
    --> H : Pr A ≤ rexp ((Ent fun x => ↑((cuDesign J (cuLattice J)).T.P ↑x)) - (X.t + cuShift (cuLattice J) X.x1 X.x3) * ↑(cuArea (cuLattice J)))
    exact ⟨A, r.mono (by simp), a, tested_lower rfl s h e.2 (by simpa only [e.1 _ (Fin.is_lt _)] using H)⟩

theorem either_try (J X) : Either (cuTry · J · X) (Tested J X) := by
  by_cases s : X.side = 0
  swap
  --> s : ¬X.side = 0
  · refine (ideal_lower F F' E J s).mono fun _ h => ?_
    --> x✝ : Src → Prop;  h : Tested J X (Pr x✝)
    --> ⊢ Ideal (fun x => (fun x1 x2 => cuTry x1 J x2 X) x 1) fun q => Tested J X (1 - (1 - Pr x✝) * (1 - q))
    simp only [cuTry, s, one_ne_zero, if_false, ite_self]
    --> ⊢ Ideal (fun x => 0) fun q => Tested J X (1 - (1 - Pr x✝) * (1 - q))
    exact (ideal_const 0).mono (by simp +contextual [h])
  --> s : X.side = 0
  refine (ideal_upper F F' E J 0 s).mono fun A a => (ideal_upper F F' E J 1 s).mono fun B b => (if_pos s).mpr fun c l => ?_
  --> A : Src → Prop
  --> a : Pr A = 0 ∨ 0 < X.N ∧ X.N = cuVolume J 0 ∧ (0 = 0 ∨ 0 < cuSpec J 10 ∧ X.N < cuVolume J 0) ∧ ∀ (c : ℝ), LeLeg (↑X.x1 / 2 ^ 26) (↑X.x3 / 2 ^ 26) (↑X.v / ↑X.w) c → Pr A ≤ rexp ((X.t - c) * ↑(cuVolume J 0) - cuHandicap 0 (↑(cuSpec J 10) / 1024) (↑(cuVolume J 0) / ↑X.N))
  --> B : Src → Prop
  --> b : Pr B = 0 ∨ 0 < X.N ∧ X.N = cuVolume J 0 ∧ (1 = 0 ∨ 0 < cuSpec J 10 ∧ X.N < cuVolume J 1) ∧ ∀ (c : ℝ), LeLeg (↑X.x1 / 2 ^ 26) (↑X.x3 / 2 ^ 26) (↑X.v / ↑X.w) c → Pr B ≤ rexp ((X.t - c) * ↑(cuVolume J 1) - cuHandicap 1 (↑(cuSpec J 10) / 1024) (↑(cuVolume J 1) / ↑X.N))
  --> c : ℝ;  l : LeLeg (↑X.x1 / 2 ^ 26) (↑X.x3 / 2 ^ 26) (↑X.v / ↑X.w) c
  --> ⊢ 1 - (1 - Pr A) * (1 - Pr B) ≤ rexp ((X.t - c) * ↑X.N)
  replace a : Pr A ≤ exp ((X.t - c) * X.N - cuSpec J 10 / 1024) := a.elim (·.trans_le (exp_nonneg _)) fun a => a.2.1 ▸ a.2.2.2 c l
  obtain b | ⟨N, -, ⟨⟨⟩⟩ | ⟨d, k⟩, b⟩ := b
  --> b : Pr B = 0
  · simpa [b] using a.trans (exp_le_exp.2 (sub_le_self _ (by positivity)))
  --> N : 0 < X.N
  --> b : ∀ (c : ℝ), LeLeg (↑X.x1 / 2 ^ 26) (↑X.x3 / 2 ^ 26) (↑X.v / ↑X.w) c → Pr B ≤ rexp ((X.t - c) * ↑(cuVolume J 1) - cuHandicap 1 (↑(cuSpec J 10) / 1024) (↑(cuVolume J 1) / ↑X.N))
  --> d : 0 < cuSpec J 10;  k : X.N < cuVolume J 1
  refine handicap (k := cuVolume J 1 / X.N) Pr_nonneg Pr_le_one (by positivity) ((one_lt_div (by simpa)).2 (by simpa)) a ((b c l).trans_eq ?_)
  --> ⊢ rexp ((X.t - c) * ↑(cuVolume J 1) - cuHandicap 1 (↑(cuSpec J 10) / 1024) (↑(cuVolume J 1) / ↑X.N)) = rexp (↑(cuVolume J 1) / ↑X.N * ((X.t - c) * ↑X.N) - cuHandicap 1 (↑(cuSpec J 10) / 1024) (↑(cuVolume J 1) / ↑X.N))
  field_simp

theorem exists_odds (S : Cusp.Slots.Facts) {P : Chance.Draw → Prop} (h : 1 / 10 ^ 9 < Chance.law.real {d | P d}) (H : ∀ d, P d → cuBatch d < 1) : ∃ p, Odds p := by
  have (J : ℕ) : Either (cuTest · J ·) fun p => let k := J - cuFixed; let l := cuSite k / (cuF + 1); let g := cuSite k % (cuF + 1)
      if J < cuFixed then Tested J (cuPoint J) p else if g = cuF then p = 0 ∨ cuLine l (k - cuFirst (cuSite k)) = 1 else Tested J (cuType l g k) p := by
    simp only [cuTest]
    split_ifs
    --> h✝ : J < cuFixed
    --> ⊢ Either (fun x1 x2 => cuTry x1 J x2 { side := (cuPoint J).side, v := (cuPoint J).v, w := (cuPoint J).w, x1 := (cuPoint J).x1, x3 := (cuPoint J).x3, N := (cuPoint J).N, t := (cuPoint J).t }) fun p => Tested J (cuPoint J) p
    exacts [either_try F F' E .., (ideal_const _).mono fun _ a => (ideal_const _).mono fun _ b => a.elim (fun a => by simpa [a] using b) .inr, either_try F F' E ..]
  choose A r b a using fun J => (this J).event F
  --> A : ℕ → Src → Prop;  r : ∀ (J : ℕ), Reads Set.univ (A J)
  --> b : ∀ (J : ℕ), let k := J - cuFixed; let l := cuSite k / (cuF + 1); let g := cuSite k % (cuF + 1); if J < cuFixed then Tested J (cuPoint J) (Pr (A J)) else if g = cuF then Pr (A J) = 0 ∨ cuLine l (k - cuFirst (cuSite k)) = 1 else Tested J (cuType l g k) (Pr (A J))
  --> a : ∀ (J : ℕ) {d : Chance.Draw} {K n t l : ℕ} {ω : Src}, ω.U = rU d K t l → ω.V = rV d K t → Second d K t ω → ∀ e < 2, cuTest (source (pool d K n) d (K + 15 * e * K) (t + 15 * e * K) ((1 - e) * l)) J e = 1 → A J ω
  refine ⟨fun J => Pr (A J), fun _ => Pr_nonneg, fun _ => Pr_le_one, fun J h => by simpa [h] using b J, fun {l g k} hg e => ?_,
    Batch.prod (lim := fun t s => cuReach t (cuJob t s)) ⟨h, fun t _ h _ => if_neg h.not_gt, fun _ _ _ _ => r _, fun d hd t ht ω U V W => ?_⟩⟩
  --> l g k : ℕ;  hg : g < cuF + 1;  e : cuSite k = l * (cuF + 1) + g
  --> ⊢ if g = cuF then Pr (A (cuFixed + k)) = 0 ∨ cuLine l (k - cuFirst (cuSite k)) = 1 else Tested (cuFixed + k) (cuType l g k) (Pr (A (cuFixed + k)))
  · simpa [(Nat.div_mod_unique hg.pos (a := cuSite k) (d := l)).2 ⟨by rw [e]; ring, hg⟩] using b (cuFixed + k)
  --> d : Chance.Draw;  hd : P d;  t : ℕ;  ht : t < cuK;  ω : Src
  --> U : ω.U = rU d cuK t (cuReach t (cuJob t (rSeed d cuK t)));  V : ω.V = rV d cuK t
  --> W : Second d cuK t ω  ⊢ A (cuJob t (rSeed d cuK t)) ω
  have := H d hd
  --> this : cuBatch d < 1
  replace a := @a (cuJob t (rSeed d cuK t)) _ _ (cuSize 7) _ _ _ U V W
  --> a : ∀ e < 2, cuTest (source (pool d cuK (cuSize 7)) d (cuK + 15 * e * cuK) (t + 15 * e * cuK) ((1 - e) * cuReach t (cuJob t (rSeed d cuK t)))) (cuJob t (rSeed d cuK t)) e = 1 → A (cuJob t (rSeed d cuK t)) ω
  unfold cuBatch at this
  --> this : (have X := pool d cuK (cuSize 7); have slot := fun t => have J := cuJob t (hashWord d cuK t 7 0); have stage := fun e => cuTest (source X d (cuK + 15 * e * cuK) (t + 15 * e * cuK) ((1 - e) * cuReach t J)) J e; if stage 0 = 1 then 0 else ↑(J + 1) * ↑(if stage 1 = 1 then 0 else 1); have task := fun i => ∑ k ∈ range (cuLoad i), slot (cuTasks i + k); ∑ i ∈ range 100, task i) < 1
  extract_lets +onlyGivenNames X slot at this
  --> X : ℕ → ℕ;  slot : ℕ → ℝ
  --> this : (have task := fun i => ∑ k ∈ range (cuLoad i), slot (cuTasks i + k); ∑ i ∈ range 100, task i) < 1
  rw [show cuTasks = cuSums 0 cuLoad from rfl] at this
  --> this : (have task := fun i => ∑ k ∈ range (cuLoad i), slot (cuSums 0 cuLoad i + k); ∑ i ∈ range 100, task i) < 1
  grw [← sum_sums 0, ← show cuK = cuSums 0 cuLoad 100 from S.2.2.2.2.1, ← single_le_sum (a := t) (fun _ _ => by dsimp only [slot]; positivity) (mem_range.2 ht)] at this
  --> this : slot t < 1
  dsimp only [slot] at this
  --> this : (if cuTest (source X d (cuK + 15 * 0 * cuK) (t + 15 * 0 * cuK) ((1 - 0) * cuReach t (cuJob t (hashWord d cuK t 7 0)))) (cuJob t (hashWord d cuK t 7 0)) 0 = 1 then 0 else ↑(cuJob t (hashWord d cuK t 7 0) + 1) * ↑(if cuTest (source X d (cuK + 15 * 1 * cuK) (t + 15 * 1 * cuK) ((1 - 1) * cuReach t (cuJob t (hashWord d cuK t 7 0)))) (cuJob t (hashWord d cuK t 7 0)) 1 = 1 then 0 else 1)) < 1
  split_ifs at this with e e
  --> e : cuTest (source X d (cuK + 15 * 0 * cuK) (t + 15 * 0 * cuK) ((1 - 0) * cuReach t (cuJob t (hashWord d cuK t 7 0)))) (cuJob t (hashWord d cuK t 7 0)) 0 = 1
  --> this : 0 < 1
  · exact a 0 two_pos e
  --> e✝ : ¬cuTest (source X d (cuK + 15 * 0 * cuK) (t + 15 * 0 * cuK) ((1 - 0) * cuReach t (cuJob t (hashWord d cuK t 7 0)))) (cuJob t (hashWord d cuK t 7 0)) 0 = 1
  --> e : cuTest (source X d (cuK + 15 * 1 * cuK) (t + 15 * 1 * cuK) ((1 - 1) * cuReach t (cuJob t (hashWord d cuK t 7 0)))) (cuJob t (hashWord d cuK t 7 0)) 1 = 1
  --> this : ↑(cuJob t (hashWord d cuK t 7 0) + 1) * ↑0 < 1
  · exact a 1 one_lt_two e
  --> e✝ : ¬cuTest (source X d (cuK + 15 * 0 * cuK) (t + 15 * 0 * cuK) ((1 - 0) * cuReach t (cuJob t (hashWord d cuK t 7 0)))) (cuJob t (hashWord d cuK t 7 0)) 0 = 1
  --> e : ¬cuTest (source X d (cuK + 15 * 1 * cuK) (t + 15 * 1 * cuK) ((1 - 1) * cuReach t (cuJob t (hashWord d cuK t 7 0)))) (cuJob t (hashWord d cuK t 7 0)) 1 = 1
  --> this : ↑(cuJob t (hashWord d cuK t 7 0) + 1) * ↑1 < 1
  · exact absurd this (by simp)

theorem upper (D : UMacro.Data.Facts) (N : UMacro.Num.Facts) (L : Cusp.Line.Facts) (S : Cusp.Slots.Facts) {P : Chance.Draw → Prop}
    (h : 1 / 10 ^ 9 < Chance.law.real {d | P d}) (H : ∀ d, P d → umPrint d = umHist d ∧ cuBatch d < 1 ∧ True) : value ≤ cuTotal :=
  let ⟨_, O⟩ := exists_odds F F' E S h fun d h => (H d h).2.1
  (upper_macro D N h fun d h => (H d h).1).trans (O.total S D L)

end SP.Cusp

end

section -- Cusp.Final



theorem final : Prob.Num.Facts → Fast.Tab.Facts → Est.Score.Facts → UMacro.Data.Facts → UMacro.Num.Facts → Cusp.Line.Facts → Cusp.Slots.Facts → Cusp.Bound.Facts → Upper (0.582972532) :=
  fun F T E D N L S B => (SP.Cusp.upper F T E D N L S B.2.1 fun _ => id).trans B.1

end

theorem main : Facts → Upper (0.582972532) := by
  rw [Facts.clean]; rintro ⟨h0, h1, h2, h3, h4, h5, h6, h7, h8, h9, h10, h11, h12, h13, h14, h15, h16, h17, h18, _⟩
  --> h0 : ∀ l < Numerics.umL, 0 < Numerics.umDens l ∧ Numerics.dmR (Numerics.umNu l 0 + Numerics.umL1 l / 2) (Numerics.umNu l 0 - Numerics.umL1 l / 2) (Numerics.umL3 l / 2) ≤ Numerics.umL3 l / 2 + 5e-9
  --> h1 : ∀ k < 9, ∀ i < Numerics.prBin k, ∀ j < Numerics.prBin k, Numerics.prPat k i < 256 ∧ Numerics.prPop (Numerics.prPat k i) = k ∧ (Numerics.prPat k i ≠ Numerics.prPat k j ∨ i = j)
  --> h2 : ∀ b < 2049, 0 < Numerics.prRes b ∧ ∑ x ∈ Finset.range 256, Numerics.prCells b (Numerics.prPop x) + 2 * Numerics.prRes b = 65536
  --> h3 : ∀ b < 2049, ∀ x < 256, Numerics.prAlias b x < 256 ∧ Numerics.prThr b x < 256 ∧ ∑ i ∈ Finset.range 256, Numerics.prCount b i x ≤ Numerics.prCells b (Numerics.prPop x)
  --> h4 : ∀ b < 2049, ∀ k < 9, ∀ e < 2, ↑(Numerics.prCells b k) / 65536 ≤ Numerics.prPmf (↑(min (b + e) 2048) / 2048) k
  --> h5 : ∀ c < 131072, 26 < c % 64 + c / 64 % 64 + c / 4096 ∨ Numerics.fxUnrank (Numerics.fxRank c) = c
  --> h6 : 0 < Numerics.umM ∧ ∀ y < Numerics.umG3, ∀ x < Numerics.umG1, Numerics.umFits (Numerics.umAt x y) x y = 1
  --> h7 : ∀ l < Numerics.umL, ∀ g < Src.cuF + 1, 0 < Src.cuW l g ∧ Src.cuV l g ≤ Src.cuW l g ∧ Src.cuV l (g - 1) * Src.cuW l g ≤ Src.cuV l g * Src.cuW l (g - 1)
  --> h8 : ∀ i < 10001, Numerics.cuDet i = 0 ∨ ↑(Numerics.cuDet i) / 16384 ≤ 1 - Real.exp (-(↑i / 1024))
  --> h9 : 0 < Numerics.umM
  --> h10 : ∀ l < Numerics.umL, Src.cuLine l (Numerics.cuCount (l * (Src.cuF + 1) + Src.cuF)) = 1
  --> h11 : ∀ z < 16384, z % 16383 = 0 ∨ Real.exp (-↑(Src.esCost z) / ↑(2 ^ 32)) ≤ ↑(Src.esOdds z) / 2 ^ 64 ∧ Real.exp (-↑(Src.esCost (16383 - z)) / ↑(2 ^ 32)) ≤ 1 - ↑(Src.esOdds z) / 2 ^ 64
  --> h12 : ∀ k < Src.cuTypes, Src.cuSound (Src.cuSite k / (Src.cuF + 1)) (Src.cuSite k % (Src.cuF + 1)) k = 1
  --> h13 : ∀ l < Numerics.umL, ∀ j < Src.cuCaps, ∀ i < 3, Numerics.cuCorner l j i < Src.cuFixed
  --> h14 : ∀ J < Src.cuFixed, 4 * ∑ l ∈ Finset.range Numerics.umL, ∑ j ∈ Finset.range Src.cuCaps, (Src.cuMix l j fun I => if I = J then 1 else 0) * Src.cuHeap l j ≤ Src.cuKappa * Src.cuPower J
  --> h15 : Src.cuHeaps (Src.cuClasses * Numerics.umL) ≤ Src.cuEnds Src.cuRandom ∧ ∀ t < Src.cuRandom, 0 < Numerics.cuDiv t
  --> h16 : Src.cuK = Src.cuTasks 100;  h17 : Src.cuTotal ≤ 0.582972532
  --> h18 : 1 / 10 ^ 9 < Chance.law.real {d | Src.Passes d};  right✝ : True
  exact final ⟨h1, h2, h3, h4, trivial⟩ ⟨h5, trivial⟩ ⟨h11, trivial⟩ ⟨h0, trivial⟩ ⟨h6, trivial⟩ ⟨h7, h8, h9, h10, trivial⟩ ⟨h12, h13, h14, h15, h16, trivial⟩ ⟨h17, h18, trivial⟩
```
